# Ground-state energy of the Fröhlich polaron: bounds proved in Lean

## Problem

An electron in a polar crystal, at total momentum 0, has the following Hamiltonian on the bosonic Fock space of phonons with momenta k in R³:

H = |∫ k a†(k) a(k) dk|² + ∫ a†(k) a(k) dk − (1/3) ∫ (a(k) + a†(k)) / |k| dk.

The usual coupling constant is α = 2π²/9. The number is the infimum of its spectrum.

## Result

The exact value is between -2.2797969798994 and -2.2797969640601. The gap is 6.9e-9 of its size. The lower bound is probabilistic: some of the numerical facts use random numbers, and the proof shows that the chance of a false bound passing is at most 10⁻⁹.

## The claim in Lean 4

```lean
import Mathlib

namespace Problem

noncomputable section

abbrev Momentum := EuclideanSpace ℝ (Fin 3)

/-- A state has, for each `n`, a wave function of the momenta of `n` phonons. The Hamiltonian is
real, so real amplitudes suffice. -/
abbrev State := (n : ℕ) → (Fin n → Momentum) → ℝ

/-- A normalised state with fewer than `N` phonons. For `n = 0`, the integral is over one point, of
measure 1. -/
structure Admissible (N : ℕ) (ψ : State) : Prop where
  continuous : ∀ n, Continuous (ψ n)
  compact : ∀ n, HasCompactSupport (ψ n)
  symmetric : ∀ n (σ : Equiv.Perm (Fin n)) k, ψ n (k ∘ σ) = ψ n k
  few : ∀ n, N ≤ n → ψ n = 0
  normalised : (∑ n ∈ Finset.range N, ∫ k, ψ n k ^ 2) = 1

def free (ψ : State) (n : ℕ) : ℝ := ∫ k : Fin n → Momentum, (‖∑ i, k i‖ ^ 2 + n) * ψ n k ^ 2

def emission (ψ : State) (n : ℕ) : ℝ :=
  √(n + 1) * ∫ k : Fin (n + 1) → Momentum, ψ (n + 1) k * ψ n (Fin.tail k) / ‖k 0‖

def energy (N : ℕ) (ψ : State) : ℝ := ∑ n ∈ Finset.range N, (free ψ n - 2 / 3 * emission ψ n)

end

end Problem

noncomputable def value : ℝ :=
  sInf {e : ℝ | ∃ N ψ, Problem.Admissible N ψ ∧ e = Problem.energy N ψ}

def Lower (b : ℝ) : Prop := b ≤ value

def Upper (b : ℝ) : Prop := value ≤ b
```

## Numerical facts

The proof assumes some finite numerical facts, as the proposition `Facts`, with their definitions in the namespace `Numerics`. They were checked in ball arithmetic by a generated program, which isn't shown.

Some assertions are random. `Passes d` says that those hold for a draw `d` of independent uniform numbers, whose law is `Chance.law`. Of them, `Facts` says only that they hold with probability above 10⁻⁹.

## Proof

These are the proof's source modules, each compiled separately. Generated modules, and some other modules and declarations, are left out, often including the final theorem. Some of these lemmas weren't needed in the end, and some belong to baselines or tests with numerical facts of their own. Only the facts behind the result above were checked. Comments that start with `-->` or `/->` are Lean's own output: what is new in the first goal and its hypotheses before the next tactic, apart from very long entries. In them, … is a subterm that hasn't changed since that goal or hypothesis was last shown.

```lean
section -- Engine.Dag
/-! What the engine bounds: a network of quadratic forms, each a positive combination of pull-backs of earlier ones. -/

open Finset

noncomputable section

namespace Engine

/-- The number coded as `(2 * mantissa + sign) * 1024 + exponent`. -/
def flt (v : ℕ) : ℝ := (-1) ^ (v / 1024) * (v / 2048 : ℕ) * 2 ^ ((v % 1024 : ℕ) - 512 : ℤ)

structure Dag where
  (zsl zcol zoff : ℕ → ℕ)
  (val : (B i : ℕ) → ℝ)
  (nodes root bond : ℕ)
  (groups nsrc : (σ : ℕ) → ℕ)
  (start : (w σ : ℕ) → ℕ)
  (src nedge : (σ u : ℕ) → ℕ)
  (np : (σ u e : ℕ) → ℕ)
  (weight : (w σ u e p : ℕ) → ℕ)
  (nlink : (σ u e h g : ℕ) → ℕ)
  (blk rid : (σ u e h g k : ℕ) → ℕ)
  (ang : (σ u e h g k : ℕ) → ℝ)
  (rlo rhi : (r p : ℕ) → ℕ)
  (rad : (r p q : ℕ) → ℝ)

namespace Dag

variable (D : Dag)

/-- Block 0 is zero, block 1 is the identity, and block `B + 2` is block `B` of the data. -/
def entry : (B a q c : ℕ) → ℝ
  | 0, _, _, _ => 0
  | 1, a, q, c => if a = c ∧ q = 0 then 1 else 0
  | B + 2, a, q, c =>
    let s := D.zsl B + q
    let f := D.zcol s + c
    let i := D.zoff f + a
    if s < D.zsl (B + 1) ∧ f < D.zcol (s + 1) ∧ i < D.zoff (f + 1) then D.val B i else 0

/-- The amplitude from state `a` of group `h` of the source to state `c` of group `g` of `σ`, in slice `p` of edge `e`. -/
def amp (σ u e p h a g c : ℕ) : ℝ := ∑ k ∈ range (D.nlink σ u e h g), D.ang σ u e h g k *
  ∑ q ∈ Ico (D.rlo (D.rid σ u e h g k) p) (D.rhi (D.rid σ u e h g k) p),
    D.rad (D.rid σ u e h g k) p q * D.entry (D.blk σ u e h g k) a q c

def pull (σ u e p : ℕ) (x : ℕ → ℕ → ℝ) (h a : ℕ) : ℝ :=
  if h < D.groups (D.src σ u) ∧ a < D.bond then
    ∑ g ∈ range (D.groups σ), ∑ c ∈ range D.bond, D.amp σ u e p h a g c * x g c
  else 0

/-- `Q σ` is at most the quadratic form of node `σ` in pass `w`. `start` is 1, except at the nodes where a chain starts. -/
def Below (w : ℕ) (Q : ℕ → (ℕ → ℕ → ℝ) → ℝ) : Prop := ∀ σ < D.nodes, ∀ x,
  Q σ x ≤ (D.start w σ - 1 : ℝ) * x 0 0 ^ 2 + ∑ u ∈ range (D.nsrc σ), ∑ e ∈ range (D.nedge σ u),
    ∑ p ∈ range (D.np σ u e), D.weight w σ u e p / 65536 * Q (D.src σ u) (D.pull σ u e p x)

/-- What the engine proves. -/
def Bounded (w : ℕ) (b : ℝ) : Prop := ∀ Q, D.Below w Q → Q D.root (fun g c => if g = 0 ∧ c = 0 then 1 else 0) ≤ b

end Dag

end Engine

end
end

section -- Fock.Basic
/-! The algebraic bosonic Fock space over a real inner product space. See docs/fock.md. -/

open scoped RealInnerProductSpace

noncomputable section

/-- The free module with commuting creation operators. -/
structure Fock.Pkg (D : Type) [NormedAddCommGroup D] [InnerProductSpace ℝ D] : Type 1 where
  V : Type
  [grp : AddCommGroup V]
  [mod : Module ℝ V]
  vac : V
  cre : D →ₗ[ℝ] V →ₗ[ℝ] V
  comm : ∀ f g φ, cre f (cre g φ) = cre g (cre f φ)
  ind : ∀ p : V → Prop, p vac → (∀ g φ, p φ → p (cre g φ)) → (∀ φ ψ, p φ → p ψ → p (φ + ψ)) →
    (∀ (c : ℝ) φ, p φ → p (c • φ)) → ∀ φ, p φ
  fold : ∀ (M : Type) [AddCommGroup M] [Module ℝ M] (m : M) (T : D →ₗ[ℝ] M →ₗ[ℝ] M),
    (∀ f g x, T f (T g x) = T g (T f x)) → ∃ L : V →ₗ[ℝ] M, L vac = m ∧ ∀ g φ, L (cre g φ) = T g (L φ)

open scoped IsMulCommutative in
theorem Fock.Pkg.nonempty (D : Type) [NormedAddCommGroup D] [InnerProductSpace ℝ D] :
    Nonempty (Fock.Pkg D) := by
  refine ⟨{ V := SymmetricAlgebra ℝ D, vac := 1, cre := LinearMap.mul ℝ _ ∘ₗ SymmetricAlgebra.ι ℝ D,
            comm := fun f g φ => mul_left_comm _ _ φ, ind := ?_, fold := ?_ }⟩
  --> ⊢ ∀ (p : SymmetricAlgebra ℝ D → Prop), p 1 → (∀ (g : D) (φ : SymmetricAlgebra ℝ D), p φ → p (((LinearMap.mul ℝ (SymmetricAlgebra ℝ D) ∘ₗ SymmetricAlgebra.ι ℝ D) g) φ)) → (∀ (φ ψ : SymmetricAlgebra ℝ D), p φ → p ψ → p (φ + ψ)) → (∀ (c : ℝ) (φ : SymmetricAlgebra ℝ D), p φ → p (c • φ)) → ∀ (φ : SymmetricAlgebra ℝ D), p φ
  · intro p h1 hc ha hs φ
    --> p : SymmetricAlgebra ℝ D → Prop;  h1 : p 1
    --> hc : ∀ (g : D) (φ : SymmetricAlgebra ℝ D), p φ → p (((LinearMap.mul ℝ (SymmetricAlgebra ℝ D) ∘ₗ SymmetricAlgebra.ι ℝ D) g) φ)
    --> ha : ∀ (φ ψ : SymmetricAlgebra ℝ D), p φ → p ψ → p (φ + ψ)
    --> hs : ∀ (c : ℝ) (φ : SymmetricAlgebra ℝ D), p φ → p (c • φ);  φ : SymmetricAlgebra ℝ D
    suffices h : ∀ ψ, p ψ → p (φ * ψ) by simpa using h 1 h1
    induction φ using SymmetricAlgebra.induction with
    --> r : ℝ  ⊢ ∀ (ψ : SymmetricAlgebra ℝ D), p ψ → p ((algebraMap ℝ (SymmetricAlgebra ℝ D)) r * ψ)
    | algebraMap r => intro ψ h; rw [← Algebra.smul_def]; /-> ψ : SymmetricAlgebra ℝ D;  h : p ψ  ⊢ p (r • ψ) -/ exact hs _ _ h
    --> x : D  ⊢ ∀ (ψ : SymmetricAlgebra ℝ D), p ψ → p ((SymmetricAlgebra.ι ℝ D) x * ψ)
    | ι x => exact hc x
    --> a b : SymmetricAlgebra ℝ D;  h1 : ∀ (ψ : SymmetricAlgebra ℝ D), p ψ → p (a * ψ)
    --> h2 : ∀ (ψ : SymmetricAlgebra ℝ D), p ψ → p (b * ψ)
    --> ⊢ ∀ (ψ : SymmetricAlgebra ℝ D), p ψ → p (a * b * ψ)
    | mul a b h1 h2 => intro ψ h; rw [mul_assoc]; /-> ψ : SymmetricAlgebra ℝ D;  h : p ψ  ⊢ p (a * (b * ψ)) -/ exact h1 _ (h2 _ h)
    --> a b : SymmetricAlgebra ℝ D;  h1 : ∀ (ψ : SymmetricAlgebra ℝ D), p ψ → p (a * ψ)
    --> h2 : ∀ (ψ : SymmetricAlgebra ℝ D), p ψ → p (b * ψ)
    --> ⊢ ∀ (ψ : SymmetricAlgebra ℝ D), p ψ → p ((a + b) * ψ)
    | add a b h1 h2 => intro ψ h; rw [add_mul]; /-> ψ : SymmetricAlgebra ℝ D;  h : p ψ  ⊢ p (a * ψ + b * ψ) -/ exact ha _ _ (h1 _ h) (h2 _ h)
  --> ⊢ ∀ (M : Type) [inst : AddCommGroup M] [inst_1 : Module ℝ M] (m : M) (T : D →ₗ[ℝ] M →ₗ[ℝ] M), (∀ (f g : D) (x : M), (T f) ((T g) x) = (T g) ((T f) x)) → ∃ L, L 1 = m ∧ ∀ (g : D) (φ : SymmetricAlgebra ℝ D), L (((LinearMap.mul ℝ (SymmetricAlgebra ℝ D) ∘ₗ SymmetricAlgebra.ι ℝ D) g) φ) = (T g) (L φ)
  · intro M _ _ m T hT
    --> M : Type;  m : M;  T : D →ₗ[ℝ] M →ₗ[ℝ] M;  hT : ∀ (f g : D) (x : M), (T f) ((T g) x) = (T g) ((T f) x)
    let A := Algebra.adjoin ℝ (Set.range T)
    have : IsMulCommutative A := Algebra.isMulCommutative_adjoin ℝ (by
      --> ⊢ ∀ x ∈ Set.range ⇑T, ∀ y ∈ Set.range ⇑T, x * y = y * x
      rintro _ ⟨f, rfl⟩ _ ⟨g, rfl⟩; ext x; /-> f g : D;  x : M  ⊢ (T f * T g) x = (T g * T f) x -/ exact hT f g x)
    let T' : D →ₗ[ℝ] A := T.codRestrict A.toSubmodule fun g => Algebra.subset_adjoin ⟨g, rfl⟩
    obtain ⟨F, hF⟩ : ∃ F : SymmetricAlgebra ℝ D →ₐ[ℝ] M →ₗ[ℝ] M,
        ∀ g, F (SymmetricAlgebra.ι ℝ D g) = T g :=
      ⟨A.val.comp (SymmetricAlgebra.lift T'), fun g => by
        --> g : D  ⊢ (A.val.comp (SymmetricAlgebra.lift T')) ((SymmetricAlgebra.ι ℝ D) g) = T g
        rw [AlgHom.comp_apply, SymmetricAlgebra.lift_ι_apply]; /-> ⊢ A.val (T' g) = T g -/ rfl⟩
    exact ⟨F.toLinearMap.flip m, by simp, fun g φ => by simp [hF]⟩

@[irreducible] def Fock.pkg (D : Type) [NormedAddCommGroup D] [InnerProductSpace ℝ D] : Fock.Pkg D :=
  Classical.choice (Fock.Pkg.nonempty D)

/-- Polynomials in creation operators, applied to the vacuum. -/
def Fock (D : Type) [NormedAddCommGroup D] [InnerProductSpace ℝ D] : Type := (Fock.pkg D).V

namespace Fock

variable {D D' : Type} [NormedAddCommGroup D] [InnerProductSpace ℝ D]
  [NormedAddCommGroup D'] [InnerProductSpace ℝ D']

instance instAddCommGroup : AddCommGroup (Fock D) := (pkg D).grp
instance instAddCommMonoid : AddCommMonoid (Fock D) := AddCommGroup.toAddCommMonoid
instance instModule : Module ℝ (Fock D) := (pkg D).mod

/-- The vacuum. -/
def vac : Fock D := (pkg D).vac

/-- `cre` as a bilinear map. -/
def creL : D →ₗ[ℝ] Fock D →ₗ[ℝ] Fock D := (pkg D).cre

/-- The creation operator a†(f). -/
def cre (f : D) : Fock D →ₗ[ℝ] Fock D := creL f

@[simp] theorem creL_apply (f : D) : creL f = cre f := rfl

theorem cre_comm (f g : D) (φ : Fock D) : cre f (cre g φ) = cre g (cre f φ) := (pkg D).comm f g φ

@[elab_as_elim, induction_eliminator]
theorem induction {p : Fock D → Prop} (vac : p vac) (cre : ∀ g φ, p φ → p (cre g φ))
    (add : ∀ φ ψ, p φ → p ψ → p (φ + ψ)) (smul : ∀ (c : ℝ) φ, p φ → p (c • φ)) (φ : Fock D) : p φ :=
  (pkg D).ind p vac cre add smul φ

/-- The universal property. -/
theorem exists_fold {M : Type} [AddCommGroup M] [Module ℝ M] (m : M) (T : D → M →ₗ[ℝ] M)
    (hadd : ∀ f g x, T (f + g) x = T f x + T g x) (hsmul : ∀ (c : ℝ) f x, T (c • f) x = c • T f x)
    (hcomm : ∀ f g x, T f (T g x) = T g (T f x)) :
    ∃ L : Fock D →ₗ[ℝ] M, L vac = m ∧ ∀ g φ, L (cre g φ) = T g (L φ) :=
  (pkg D).fold M m ⟨⟨T, fun f g => LinearMap.ext (hadd f g)⟩, fun c f => LinearMap.ext (hsmul c f)⟩ hcomm

attribute [irreducible] Fock vac creL cre

@[simp] theorem cre_add (f g : D) (φ : Fock D) : cre (f + g) φ = cre f φ + cre g φ := by
  simpa only [creL_apply] using LinearMap.map_add₂ creL f g φ
@[simp] theorem cre_smul (c : ℝ) (f : D) (φ : Fock D) : cre (c • f) φ = c • cre f φ := by
  simpa only [creL_apply] using LinearMap.map_smul₂ creL c f φ
@[simp] theorem cre_sub (f g : D) (φ : Fock D) : cre (f - g) φ = cre f φ - cre g φ := by
  simpa only [creL_apply] using LinearMap.map_sub₂ creL f g φ
@[simp] theorem cre_neg (f : D) (φ : Fock D) : cre (-f) φ = -cre f φ := by
  simpa only [creL_apply] using LinearMap.map_neg₂ creL f φ
@[simp] theorem cre_zero (φ : Fock D) : cre 0 φ = 0 := by
  simpa only [creL_apply] using LinearMap.map_zero₂ creL φ
@[simp] theorem cre_sum {ι : Type*} (s : Finset ι) (f : ι → D) (φ : Fock D) :
    cre (∑ i ∈ s, f i) φ = ∑ i ∈ s, cre (f i) φ := by
  simpa only [creL_apply] using LinearMap.map_sum₂ creL s f φ

theorem exists_der (d : D → Fock D →ₗ[ℝ] Fock D)
    (hadd : ∀ f g x, d (f + g) x = d f x + d g x) (hsmul : ∀ (c : ℝ) f x, d (c • f) x = c • d f x)
    (hcomm : ∀ f g x, d f (cre g x) = cre g (d f x)) :
    ∃ L : Fock D →ₗ[ℝ] Fock D, L vac = 0 ∧ ∀ g φ, L (cre g φ) = cre g (L φ) + d g φ := by
  obtain ⟨L, h0, h⟩ := exists_fold ((vac, 0) : Fock D × Fock D)
    (fun g : D => (cre g ∘ₗ LinearMap.fst ℝ _ _).prod ((d g).coprod (cre g)))
    (fun f g x => by simp [hadd]; abel) (fun c f x => by simp [hsmul])
    (fun f g x => by simp [hcomm, cre_comm f g]; /-> f g : D;  x : Fock D × Fock D  ⊢ (cre g) ((d f) x.1) + ((cre f) ((d g) x.1) + (cre g) ((cre f) x.2)) = (cre f) ((d g) x.1) + ((cre g) ((d f) x.1) + (cre g) ((cre f) x.2)) -/ abel)
  --> L : Fock D →ₗ[ℝ] Fock D × Fock D;  h0 : L vac = (vac, 0)
  --> h : ∀ (g : D) (φ : Fock D), L ((cre g) φ) = ((cre g ∘ₗ LinearMap.fst ℝ (Fock D) (Fock D)).prod ((d g).coprod (cre g))) (L φ)
  have h1 (φ) : (L φ).1 = φ := by induction φ <;> simp [*]
  exact ⟨LinearMap.snd ℝ _ _ ∘ₗ L, by simp [h0], fun g φ => by simp [h, h1, add_comm]⟩

/-! ### Annihilation -/

theorem exists_ann (f : D) :
    ∃ L : Fock D →ₗ[ℝ] Fock D, L vac = 0 ∧ ∀ g φ, L (cre g φ) = cre g (L φ) + ⟪f, g⟫ • φ :=
  exists_der (fun g => ⟪f, g⟫ • LinearMap.id) (by simp [inner_add_right, add_smul])
    (by simp [inner_smul_right, mul_smul]) (by simp)

/-- The annihilation operator a(f). -/
def ann (f : D) : Fock D →ₗ[ℝ] Fock D := (exists_ann f).choose

@[simp] theorem ann_vac (f : D) : ann f vac = 0 := (exists_ann f).choose_spec.1
@[simp] theorem ann_cre (f g : D) (φ : Fock D) : ann f (cre g φ) = cre g (ann f φ) + ⟪f, g⟫ • φ :=
  (exists_ann f).choose_spec.2 g φ

attribute [irreducible] ann

@[simp] theorem ann_add (f g : D) (φ : Fock D) : ann (f + g) φ = ann f φ + ann g φ := by
  induction φ <;> simp [*, inner_add_left, add_smul] <;> abel
@[simp] theorem ann_smul (c : ℝ) (f : D) (φ : Fock D) : ann (c • f) φ = c • ann f φ := by
  induction φ <;> simp [*, real_inner_smul_left, mul_smul]; /-> a✝ : (ann (c • f)) φ✝ = c • (ann f) φ✝  ⊢ c✝ • c • (ann f) φ✝ = c • c✝ • (ann f) φ✝ -/ exact smul_comm _ _ _

/-- `ann` as a bilinear map. -/
def annL : D →ₗ[ℝ] Fock D →ₗ[ℝ] Fock D :=
  ⟨⟨ann, fun f g => LinearMap.ext (ann_add f g)⟩, fun c f => LinearMap.ext (ann_smul c f)⟩

@[simp] theorem annL_apply (f : D) : annL f = ann f := rfl
@[simp] theorem ann_sub (f g : D) (φ : Fock D) : ann (f - g) φ = ann f φ - ann g φ :=
  LinearMap.map_sub₂ annL f g φ
@[simp] theorem ann_neg (f : D) (φ : Fock D) : ann (-f) φ = -ann f φ := LinearMap.map_neg₂ annL f φ
@[simp] theorem ann_zero (φ : Fock D) : ann 0 φ = 0 := LinearMap.map_zero₂ annL φ
@[simp] theorem ann_sum {ι : Type*} (s : Finset ι) (f : ι → D) (φ : Fock D) :
    ann (∑ i ∈ s, f i) φ = ∑ i ∈ s, ann (f i) φ := LinearMap.map_sum₂ annL s f φ

theorem ann_comm (f g : D) (φ : Fock D) : ann f (ann g φ) = ann g (ann f φ) := by
  induction φ <;> simp [*]; /-> a✝ : (ann f) ((ann g) φ✝) = (ann g) ((ann f) φ✝)  ⊢ (cre g✝) ((ann g) ((ann f) φ✝)) + ⟪f, g✝⟫ • (ann g) φ✝ + ⟪g, g✝⟫ • (ann f) φ✝ = (cre g✝) ((ann g) ((ann f) φ✝)) + ⟪g, g✝⟫ • (ann f) φ✝ + ⟪f, g✝⟫ • (ann g) φ✝ -/ abel

/-! ### Second quantisation -/

theorem exists_dΓ (A : D →ₗ[ℝ] D) :
    ∃ L : Fock D →ₗ[ℝ] Fock D, L vac = 0 ∧ ∀ g φ, L (cre g φ) = cre g (L φ) + cre (A g) φ :=
  exists_der (fun g => cre (A g)) (by simp) (by simp) fun _ _ _ => cre_comm ..

/-- The additive second quantisation dΓ(A). -/
def dΓ (A : D →ₗ[ℝ] D) : Fock D →ₗ[ℝ] Fock D := (exists_dΓ A).choose

@[simp] theorem dΓ_vac (A : D →ₗ[ℝ] D) : dΓ A vac = 0 := (exists_dΓ A).choose_spec.1
@[simp] theorem dΓ_cre (A : D →ₗ[ℝ] D) (g : D) (φ : Fock D) :
    dΓ A (cre g φ) = cre g (dΓ A φ) + cre (A g) φ := (exists_dΓ A).choose_spec.2 g φ

attribute [irreducible] dΓ

@[simp] theorem dΓ_add (A B : D →ₗ[ℝ] D) (φ : Fock D) : dΓ (A + B) φ = dΓ A φ + dΓ B φ := by
  induction φ <;> simp [*] <;> abel
@[simp] theorem dΓ_smul (c : ℝ) (A : D →ₗ[ℝ] D) (φ : Fock D) : dΓ (c • A) φ = c • dΓ A φ := by
  induction φ <;> simp [*]; /-> a✝ : (dΓ (c • A)) φ✝ = c • (dΓ A) φ✝  ⊢ c✝ • c • (dΓ A) φ✝ = c • c✝ • (dΓ A) φ✝ -/ exact smul_comm _ _ _

/-- `dΓ` as a bilinear map. -/
def dΓL : (D →ₗ[ℝ] D) →ₗ[ℝ] Fock D →ₗ[ℝ] Fock D :=
  ⟨⟨dΓ, fun f g => LinearMap.ext (dΓ_add f g)⟩, fun c f => LinearMap.ext (dΓ_smul c f)⟩

@[simp] theorem dΓL_apply (A : D →ₗ[ℝ] D) : dΓL A = dΓ A := rfl
@[simp] theorem dΓ_sub (A B : D →ₗ[ℝ] D) (φ : Fock D) : dΓ (A - B) φ = dΓ A φ - dΓ B φ :=
  LinearMap.map_sub₂ dΓL A B φ
@[simp] theorem dΓ_neg (A : D →ₗ[ℝ] D) (φ : Fock D) : dΓ (-A) φ = -dΓ A φ := LinearMap.map_neg₂ dΓL A φ
@[simp] theorem dΓ_zero (φ : Fock D) : dΓ 0 φ = 0 := LinearMap.map_zero₂ dΓL φ
@[simp] theorem dΓ_sum {ι : Type*} (s : Finset ι) (A : ι → D →ₗ[ℝ] D) (φ : Fock D) :
    dΓ (∑ i ∈ s, A i) φ = ∑ i ∈ s, dΓ (A i) φ := LinearMap.map_sum₂ dΓL s A φ

/-- `[a(f), dΓ(A)] = a(A† f)`. -/
theorem ann_dΓ {A : D →ₗ[ℝ] D} {f f' : D} (h : ∀ g, ⟪f', g⟫ = ⟪f, A g⟫) (φ : Fock D) :
    ann f (dΓ A φ) = dΓ A (ann f φ) + ann f' φ := by
  induction φ <;> simp [*] <;> abel

theorem dΓ_dΓ (A B : D →ₗ[ℝ] D) (φ : Fock D) :
    dΓ A (dΓ B φ) = dΓ B (dΓ A φ) + dΓ (A ∘ₗ B) φ - dΓ (B ∘ₗ A) φ := by
  induction φ <;> simp [*, smul_sub] <;> abel

theorem dΓ_comm {A B : D →ₗ[ℝ] D} (h : ∀ g, A (B g) = B (A g)) (φ : Fock D) :
    dΓ A (dΓ B φ) = dΓ B (dΓ A φ) := by
  rw [dΓ_dΓ, show A ∘ₗ B = B ∘ₗ A from LinearMap.ext h, add_sub_cancel_right]

/-- `dΓ(|f><g|) = a†(f) a(g)`. -/
theorem dΓ_rankOne (f g : D) (φ : Fock D) : dΓ ((innerₗ D g).smulRight f) φ = cre f (ann g φ) := by
  induction φ <;> simp [*]; /-> a✝ : (dΓ (((innerₗ D) g).smulRight f)) φ✝ = (cre f) ((ann g) φ✝)  ⊢ (cre g✝) ((cre f) ((ann g) φ✝)) = (cre f) ((cre g✝) ((ann g) φ✝)) -/ exact cre_comm ..

/-- The multiplicative second quantisation Γ(U). -/
theorem exists_Γ (U : D →ₗ[ℝ] D') :
    ∃ L : Fock D →ₗ[ℝ] Fock D', L vac = vac ∧ ∀ g φ, L (cre g φ) = cre (U g) (L φ) :=
  exists_fold vac (fun g => cre (U g)) (by simp) (by simp) fun _ _ _ => cre_comm ..

def Γ (U : D →ₗ[ℝ] D') : Fock D →ₗ[ℝ] Fock D' := (exists_Γ U).choose

@[simp] theorem Γ_vac (U : D →ₗ[ℝ] D') : Γ U vac = vac := (exists_Γ U).choose_spec.1
@[simp] theorem Γ_cre (U : D →ₗ[ℝ] D') (g : D) (φ : Fock D) : Γ U (cre g φ) = cre (U g) (Γ U φ) :=
  (exists_Γ U).choose_spec.2 g φ

attribute [irreducible] Γ

theorem ann_Γ {U : D →ₗ[ℝ] D'} {f : D} {f' : D'} (h : ∀ g, ⟪f', U g⟫ = ⟪f, g⟫) (φ : Fock D) :
    ann f' (Γ U φ) = Γ U (ann f φ) := by
  induction φ <;> simp [*]

theorem dΓ_Γ {U : D →ₗ[ℝ] D'} {A : D →ₗ[ℝ] D} {A' : D' →ₗ[ℝ] D'} (h : ∀ g, A' (U g) = U (A g))
    (φ : Fock D) : dΓ A' (Γ U φ) = Γ U (dΓ A φ) := by
  induction φ <;> simp [*]

/-! ### Functions of the number operator -/

/-- The number operator. -/
def num : Fock D →ₗ[ℝ] Fock D := dΓ LinearMap.id

@[simp] theorem dΓ_id : dΓ (LinearMap.id : D →ₗ[ℝ] D) = num := rfl
@[simp] theorem num_vac : num (vac : Fock D) = 0 := dΓ_vac _
@[simp] theorem num_cre (g : D) (φ : Fock D) : num (cre g φ) = cre g (num φ) + cre g φ := dΓ_cre ..
@[simp] theorem ann_num (f : D) (φ : Fock D) : ann f (num φ) = num (ann f φ) + ann f φ :=
  ann_dΓ (fun _ => rfl) φ
@[simp] theorem num_dΓ (A : D →ₗ[ℝ] D) (φ : Fock D) : num (dΓ A φ) = dΓ A (num φ) :=
  dΓ_comm (A := .id) (B := A) (fun _ => rfl) φ
@[simp] theorem Γ_num (U : D →ₗ[ℝ] D') (φ : Fock D) : Γ U (num φ) = num (Γ U φ) :=
  (dΓ_Γ (U := U) (A := .id) (A' := .id) (fun _ => rfl) φ).symm

attribute [irreducible] num

theorem exists_fN : ∃ L : Fock D →ₗ[ℝ] (ℕ → ℝ) → Fock D, (L vac = fun b => b 0 • vac) ∧
    ∀ g φ, L (cre g φ) = fun b => cre g (L φ fun n => b (n + 1)) :=
  exists_fold (M := (ℕ → ℝ) → Fock D) _ (fun g : D => LinearMap.pi fun b : ℕ → ℝ => cre g ∘ₗ LinearMap.proj fun n => b (n + 1))
    (fun _ _ _ => by ext; simp) (fun _ _ _ => by ext; simp) fun _ _ _ => funext fun _ => cre_comm ..

/-- The operator b(N). -/
def fN (b : ℕ → ℝ) : Fock D →ₗ[ℝ] Fock D := LinearMap.proj b ∘ₗ exists_fN.choose

@[simp] theorem fN_vac (b : ℕ → ℝ) : fN b (vac : Fock D) = b 0 • vac :=
  congrFun exists_fN.choose_spec.1 b
@[simp] theorem fN_cre (b : ℕ → ℝ) (g : D) (φ : Fock D) :
    fN b (cre g φ) = cre g (fN (fun n => b (n + 1)) φ) := congrFun (exists_fN.choose_spec.2 g φ) b

attribute [irreducible] fN

@[simp] theorem ann_fN (b : ℕ → ℝ) (f : D) (φ : Fock D) :
    ann f (fN b φ) = fN (fun n => b (n + 1)) (ann f φ) := by
  induction φ generalizing b <;> simp [*]
@[simp] theorem fN_dΓ (b : ℕ → ℝ) (A : D →ₗ[ℝ] D) (φ : Fock D) : fN b (dΓ A φ) = dΓ A (fN b φ) := by
  induction φ generalizing b <;> simp [*]
@[simp] theorem Γ_fN (b : ℕ → ℝ) (U : D →ₗ[ℝ] D') (φ : Fock D) : Γ U (fN b φ) = fN b (Γ U φ) := by
  induction φ generalizing b <;> simp [*]
theorem fN_fN (b c : ℕ → ℝ) (φ : Fock D) : fN b (fN c φ) = fN (fun n => b n * c n) φ := by
  induction φ generalizing b c <;> simp [*]; /-> ⊢ c 0 • b 0 • vac = (b 0 * c 0) • vac -/ rw [smul_smul, mul_comm]
theorem fN_add (b c : ℕ → ℝ) (φ : Fock D) : fN (fun n => b n + c n) φ = fN b φ + fN c φ := by
  induction φ generalizing b c <;> simp [*, add_smul]; /-> a✝¹ : ∀ (b c : ℕ → ℝ), (fN fun n => b n + c n) φ✝ = (fN b) φ✝ + (fN c) φ✝;  a✝ : ∀ (b c : ℕ → ℝ), (fN fun n => b n + c n) ψ✝ = (fN b) ψ✝ + (fN c) ψ✝  ⊢ (fN b) φ✝ + (fN c) φ✝ + ((fN b) ψ✝ + (fN c) ψ✝) = (fN b) φ✝ + (fN b) ψ✝ + ((fN c) φ✝ + (fN c) ψ✝) -/ abel
@[simp] theorem fN_const (c : ℝ) (φ : Fock D) : fN (fun _ => c) φ = c • φ := by
  induction φ <;> simp [*]; /-> a✝ : (fN fun x => c) φ✝ = c • φ✝  ⊢ c✝ • c • φ✝ = c • c✝ • φ✝ -/ exact smul_comm _ _ _
theorem fN_const_mul (c : ℝ) (b : ℕ → ℝ) (φ : Fock D) : fN (fun n => c * b n) φ = c • fN b φ := by
  rw [← fN_fN, fN_const]
theorem fN_sub (b c : ℕ → ℝ) (φ : Fock D) : fN (fun n => b n - c n) φ = fN b φ - fN c φ := by
  rw [eq_sub_iff_add_eq, ← fN_add]; /-> ⊢ (fN fun n => b n - c n + c n) φ = (fN b) φ -/ simp
theorem fN_congr {b c : ℕ → ℝ} (h : ∀ n, b n = c n) (φ : Fock D) : fN b φ = fN c φ := by
  rw [funext h]
theorem num_eq_fN (φ : Fock D) : num φ = fN (fun n => n) φ := by
  induction φ <;> simp [*, fN_add]

/-- The projection on the sector with `n` phonons. -/
def proj (n : ℕ) : Fock D →ₗ[ℝ] Fock D := fN fun m => if m = n then 1 else 0

@[simp] theorem proj_zero_vac : proj 0 (vac : Fock D) = vac := by simp [proj]
@[simp] theorem proj_succ_vac (n : ℕ) : proj (n + 1) (vac : Fock D) = 0 := by simp [proj]
@[simp] theorem proj_zero_cre (g : D) (φ : Fock D) : proj 0 (cre g φ) = 0 := by simp [proj]
@[simp] theorem proj_succ_cre (n : ℕ) (g : D) (φ : Fock D) :
    proj (n + 1) (cre g φ) = cre g (proj n φ) := by simp [proj]
@[simp] theorem proj_ann (n : ℕ) (f : D) (φ : Fock D) : proj n (ann f φ) = ann f (proj (n + 1) φ) := by
  simp [proj]
@[simp] theorem ann_proj_zero (f : D) (φ : Fock D) : ann f (proj 0 φ) = 0 := by simp [proj]
@[simp] theorem proj_dΓ (n : ℕ) (A : D →ₗ[ℝ] D) (φ : Fock D) : proj n (dΓ A φ) = dΓ A (proj n φ) :=
  fN_dΓ ..
@[simp] theorem Γ_proj (n : ℕ) (U : D →ₗ[ℝ] D') (φ : Fock D) : Γ U (proj n φ) = proj n (Γ U φ) :=
  Γ_fN ..
@[simp] theorem fN_proj (b : ℕ → ℝ) (n : ℕ) (φ : Fock D) : fN b (proj n φ) = b n • proj n φ := by
  rw [proj, fN_fN, ← fN_const_mul]; /-> ⊢ (fN fun n_1 => b n_1 * if n_1 = n then 1 else 0) φ = (fN fun n_1 => b n * if n_1 = n then 1 else 0) φ -/ exact fN_congr (fun m => by split_ifs with h <;> simp [h]) φ
@[simp] theorem proj_fN (b : ℕ → ℝ) (n : ℕ) (φ : Fock D) : proj n (fN b φ) = b n • proj n φ := by
  rw [← fN_proj, proj, fN_fN, fN_fN]; /-> ⊢ (fN fun n_1 => (if n_1 = n then 1 else 0) * b n_1) φ = (fN fun n_1 => b n_1 * if n_1 = n then 1 else 0) φ -/ exact fN_congr (fun m => mul_comm ..) φ
@[simp] theorem num_proj (n : ℕ) (φ : Fock D) : num (proj n φ) = (n : ℝ) • proj n φ := by
  rw [num_eq_fN, fN_proj]
@[simp] theorem proj_num (n : ℕ) (φ : Fock D) : proj n (num φ) = (n : ℝ) • proj n φ := by
  rw [num_eq_fN, proj_fN]
theorem proj_proj (m n : ℕ) (φ : Fock D) : proj m (proj n φ) = if n = m then proj n φ else 0 := by
  rw [proj, fN_proj]; /-> ⊢ (if n = m then 1 else 0) • (proj n) φ = if n = m then (proj n) φ else 0 -/ simp

/-- Fewer than `d` phonons. -/
def Few (d : ℕ) (φ : Fock D) : Prop := ∀ n, d ≤ n → proj n φ = 0

theorem Few.mono {d d' : ℕ} {φ : Fock D} (h : Few d φ) (hd : d ≤ d') : Few d' φ :=
  fun n hn => h n (hd.trans hn)

theorem eventually_sum_proj (φ : Fock D) : ∀ᶠ d in Filter.atTop, ∑ n ∈ Finset.range d, proj n φ = φ := by
  induction φ with
  --> ⊢ ∀ᶠ (d : ℕ) in Filter.atTop, ∑ n ∈ Finset.range d, (proj n) vac = vac
  | vac => rw [← Filter.map_add_atTop_eq_nat 1, Filter.eventually_map]; /-> ⊢ ∀ᶠ (a : ℕ) in Filter.atTop, ∑ n ∈ Finset.range (a + 1), (proj n) vac = vac -/ simp [Finset.sum_range_succ']
  | cre g φ h =>
    --> g : D;  h : ∀ᶠ (d : ℕ) in Filter.atTop, ∑ n ∈ Finset.range d, (proj n) φ = φ
    --> ⊢ ∀ᶠ (d : ℕ) in Filter.atTop, ∑ n ∈ Finset.range d, (proj n) ((cre g) φ) = (cre g) φ
    rw [← Filter.map_add_atTop_eq_nat 1, Filter.eventually_map]
    --> ⊢ ∀ᶠ (a : ℕ) in Filter.atTop, ∑ n ∈ Finset.range (a + 1), (proj n) ((cre g) φ) = (cre g) φ
    filter_upwards [h] with d h
    --> d : ℕ;  h : ∑ n ∈ Finset.range d, (proj n) φ = φ
    --> ⊢ ∑ n ∈ Finset.range (d + 1), (proj n) ((cre g) φ) = (cre g) φ
    simp [Finset.sum_range_succ', ← map_sum, h]
  --> ψ : Fock D;  h1 : ∀ᶠ (d : ℕ) in Filter.atTop, ∑ n ∈ Finset.range d, (proj n) φ = φ
  --> h2 : ∀ᶠ (d : ℕ) in Filter.atTop, ∑ n ∈ Finset.range d, (proj n) ψ = ψ
  --> ⊢ ∀ᶠ (d : ℕ) in Filter.atTop, ∑ n ∈ Finset.range d, (proj n) (φ + ψ) = φ + ψ
  | add φ ψ h1 h2 => filter_upwards [h1, h2] with d h1 h2; /-> d : ℕ;  h1 : ∑ n ∈ Finset.range d, (proj n) φ = φ;  h2 : ∑ n ∈ Finset.range d, (proj n) ψ = ψ -/ simp [Finset.sum_add_distrib, h1, h2]
  --> c : ℝ;  h : ∀ᶠ (d : ℕ) in Filter.atTop, ∑ n ∈ Finset.range d, (proj n) φ = φ
  --> ⊢ ∀ᶠ (d : ℕ) in Filter.atTop, ∑ n ∈ Finset.range d, (proj n) (c • φ) = c • φ
  | smul c φ h => filter_upwards [h] with d h; /-> d : ℕ;  h : ∑ n ∈ Finset.range d, (proj n) φ = φ -/ simp [← Finset.smul_sum, h]

theorem exists_few (φ : Fock D) : ∃ d, Few d φ := by
  obtain ⟨d, h⟩ := Filter.eventually_atTop.1 (eventually_sum_proj φ)
  --> d : ℕ;  h : ∀ (b : ℕ), d ≤ b → ∑ n ∈ Finset.range b, (proj n) φ = φ
  refine ⟨d, fun n hn => ?_⟩
  --> n : ℕ;  hn : d ≤ n  ⊢ (proj n) φ = 0
  simpa [Finset.sum_range_succ, h n hn] using h (n + 1) (by omega)

theorem Few.sum_proj {d : ℕ} {φ : Fock D} (h : Few d φ) : ∑ n ∈ Finset.range d, proj n φ = φ := by
  obtain ⟨m, h1, h2⟩ := ((eventually_sum_proj φ).and (Filter.eventually_ge_atTop d)).exists
  --> m : ℕ;  h1 : ∑ n ∈ Finset.range m, (proj n) φ = φ;  h2 : d ≤ m
  refine Eq.trans (Finset.sum_subset (Finset.range_mono h2) fun n _ hn => h n ?_) h1
  --> n : ℕ;  x✝ : n ∈ Finset.range m;  hn : n ∉ Finset.range d  ⊢ d ≤ n
  simpa using hn

theorem Few.fN_eq {d : ℕ} {φ : Fock D} (h : Few d φ) (b : ℕ → ℝ) :
    fN b φ = ∑ n ∈ Finset.range d, b n • proj n φ := by
  simpa using congrArg (fN b) h.sum_proj.symm

theorem ext_proj {φ ψ : Fock D} (h : ∀ n, proj n φ = proj n ψ) : φ = ψ := by
  have : Few 0 (φ - ψ) := fun n _ => by simp [h]
  exact sub_eq_zero.1 (by simpa using this.sum_proj.symm)

/-! ### Polynomials in the vectors of a set -/

inductive IsOver (S : Set D) : Fock D → Prop
  | vac : IsOver S vac
  | cre {g φ} : g ∈ S → IsOver S φ → IsOver S (cre g φ)
  | add {φ ψ} : IsOver S φ → IsOver S ψ → IsOver S (φ + ψ)
  | smul (c : ℝ) {φ} : IsOver S φ → IsOver S (c • φ)

namespace IsOver
variable {S T : Set D} {φ ψ : Fock D}

theorem zero : IsOver S (0 : Fock D) := by simpa using (IsOver.vac (S := S)).smul 0
theorem neg (h : IsOver S φ) : IsOver S (-φ) := by simpa using h.smul (-1)
theorem sub (h : IsOver S φ) (h' : IsOver S ψ) : IsOver S (φ - ψ) := sub_eq_add_neg φ ψ ▸ h.add h'.neg
theorem sum {ι : Type*} {s : Finset ι} {φ : ι → Fock D} (h : ∀ i ∈ s, IsOver S (φ i)) :
    IsOver S (∑ i ∈ s, φ i) := Finset.sum_induction _ _ (fun _ _ => .add) .zero h

theorem mono (h : IsOver S φ) (hST : S ⊆ T) : IsOver T φ := by
  induction h with
  --> ⊢ IsOver T Fock.vac
  | vac => exact .vac
  --> g✝ : D;  hg : g✝ ∈ S;  a✝ : IsOver S φ✝;  ih : IsOver T φ✝  ⊢ IsOver T ((Fock.cre g✝) φ✝)
  | cre hg _ ih => exact .cre (hST hg) ih
  --> a✝¹ : IsOver S φ✝;  a✝ : IsOver S ψ✝;  h1 : IsOver T φ✝;  h2 : IsOver T ψ✝  ⊢ IsOver T (φ✝ + ψ✝)
  | add _ _ h1 h2 => exact h1.add h2
  --> c : ℝ;  a✝ : IsOver S φ✝;  ih : IsOver T φ✝  ⊢ IsOver T (c • φ✝)
  | smul c _ ih => exact ih.smul c

protected theorem ann (h : IsOver S φ) (f : D) : IsOver S (ann f φ) := by
  induction h with
  --> ⊢ IsOver S ((ann f) Fock.vac)
  | vac => simpa using .zero
  --> hg : g✝ ∈ S;  h : IsOver S φ✝;  ih : IsOver S ((ann f) φ✝)  ⊢ IsOver S ((ann f) ((Fock.cre g✝) φ✝))
  | cre hg h ih => rw [ann_cre]; /-> ⊢ IsOver S ((Fock.cre g✝) ((ann f) φ✝) + ⟪f, g✝⟫ • φ✝) -/ exact (ih.cre hg).add (h.smul _)
  --> a✝¹ : IsOver S φ✝;  a✝ : IsOver S ψ✝;  h1 : IsOver S ((ann f) φ✝);  h2 : IsOver S ((ann f) ψ✝)
  --> ⊢ IsOver S ((ann f) (φ✝ + ψ✝))
  | add _ _ h1 h2 => simpa using h1.add h2
  --> c : ℝ;  a✝ : IsOver S φ✝;  ih : IsOver S ((ann f) φ✝)  ⊢ IsOver S ((ann f) (c • φ✝))
  | smul c _ ih => simpa using ih.smul c

protected theorem dΓ (h : IsOver S φ) {A : D →ₗ[ℝ] D} (hA : ∀ g ∈ S, A g ∈ S) : IsOver S (dΓ A φ) := by
  induction h with
  --> ⊢ IsOver S ((dΓ A) Fock.vac)
  | vac => simpa using .zero
  --> g✝ : D;  hg : g✝ ∈ S;  h : IsOver S φ✝;  ih : IsOver S ((dΓ A) φ✝)
  --> ⊢ IsOver S ((dΓ A) ((Fock.cre g✝) φ✝))
  | cre hg h ih => rw [dΓ_cre]; /-> ⊢ IsOver S ((Fock.cre g✝) ((dΓ A) φ✝) + (Fock.cre (A g✝)) φ✝) -/ exact (ih.cre hg).add (h.cre (hA _ hg))
  --> a✝¹ : IsOver S φ✝;  a✝ : IsOver S ψ✝;  h1 : IsOver S ((dΓ A) φ✝);  h2 : IsOver S ((dΓ A) ψ✝)
  --> ⊢ IsOver S ((dΓ A) (φ✝ + ψ✝))
  | add _ _ h1 h2 => simpa using h1.add h2
  --> c : ℝ;  a✝ : IsOver S φ✝;  ih : IsOver S ((dΓ A) φ✝)  ⊢ IsOver S ((dΓ A) (c • φ✝))
  | smul c _ ih => simpa using ih.smul c

protected theorem fN (h : IsOver S φ) (b : ℕ → ℝ) : IsOver S (fN b φ) := by
  induction h generalizing b with
  --> ⊢ IsOver S ((fN b) Fock.vac)
  | vac => simpa using .smul _ .vac
  --> g✝ : D;  hg : g✝ ∈ S;  h : IsOver S φ✝;  ih : ∀ (b : ℕ → ℝ), IsOver S ((fN b) φ✝)
  --> ⊢ IsOver S ((fN b) ((Fock.cre g✝) φ✝))
  | cre hg h ih => rw [fN_cre]; /-> ⊢ IsOver S ((Fock.cre g✝) ((fN fun n => b (n + 1)) φ✝)) -/ exact (ih _).cre hg
  --> a✝¹ : IsOver S φ✝;  a✝ : IsOver S ψ✝;  h1 : ∀ (b : ℕ → ℝ), IsOver S ((fN b) φ✝)
  --> h2 : ∀ (b : ℕ → ℝ), IsOver S ((fN b) ψ✝)  ⊢ IsOver S ((fN b) (φ✝ + ψ✝))
  | add _ _ h1 h2 => simpa using (h1 b).add (h2 b)
  --> c : ℝ;  a✝ : IsOver S φ✝;  ih : ∀ (b : ℕ → ℝ), IsOver S ((fN b) φ✝)  ⊢ IsOver S ((fN b) (c • φ✝))
  | smul c _ ih => simpa using (ih b).smul c

protected theorem num (h : IsOver S φ) : IsOver S (num φ) := num_eq_fN φ ▸ h.fN _

theorem ann_congr (h : IsOver S φ) {f f' : D} (hf : ∀ g ∈ S, ⟪f, g⟫ = ⟪f', g⟫) :
    ann f φ = ann f' φ := by
  induction h <;> simp [*]

theorem ann_eq_zero (h : IsOver S φ) {f : D} (hf : ∀ g ∈ S, ⟪f, g⟫ = 0) : ann f φ = 0 := by
  simpa using h.ann_congr (f := f) (f' := 0) (by simpa using hf)

theorem dΓ_congr (h : IsOver S φ) {A B : D →ₗ[ℝ] D} (hA : ∀ g ∈ S, A g = B g) : dΓ A φ = dΓ B φ := by
  induction h <;> simp [*]

variable {ι : Type*} [Fintype ι] {e : ι → D}

theorem dΓ_eq_sum (h : IsOver S φ) (he : ∀ g ∈ S, ∑ i, ⟪e i, g⟫ • e i = g) (A : D →ₗ[ℝ] D) :
    dΓ A φ = ∑ i, Fock.cre (A (e i)) (ann (e i) φ) := by
  simp only [← dΓ_rankOne, ← dΓ_sum]
  --> ⊢ (dΓ A) φ = (dΓ (∑ i, ((innerₗ D) (e i)).smulRight (A (e i)))) φ
  exact h.dΓ_congr fun g hg => by simpa using congrArg A (he g hg).symm

theorem ann_eq_sum (h : IsOver S φ) (he : ∀ g ∈ S, ∑ i, ⟪e i, g⟫ • e i = g) (f : D) :
    ann f φ = ∑ i, ⟪f, e i⟫ • ann (e i) φ := by
  simp only [← ann_smul, ← ann_sum]
  --> ⊢ (ann f) φ = (ann (∑ i, ⟪f, e i⟫ • e i)) φ
  refine h.ann_congr fun g hg => ?_
  --> g : D;  hg : g ∈ S  ⊢ ⟪f, g⟫ = ⟪∑ i, ⟪f, e i⟫ • e i, g⟫
  nth_rw 1 [← he g hg]
  --> ⊢ ⟪f, ∑ i, ⟪e i, g⟫ • e i⟫ = ⟪∑ i, ⟪f, e i⟫ • e i, g⟫
  simp [inner_sum, sum_inner, real_inner_smul_left, real_inner_smul_right, mul_comm]

end IsOver

theorem exists_isOver (φ : Fock D) : ∃ S : Set D, S.Finite ∧ IsOver S φ := by
  induction φ with
  --> ⊢ ∃ S, S.Finite ∧ IsOver S vac
  | vac => exact ⟨∅, by simp, .vac⟩
  --> g : D;  h : ∃ S, S.Finite ∧ IsOver S φ  ⊢ ∃ S, S.Finite ∧ IsOver S ((cre g) φ)
  | cre g φ h => obtain ⟨S, hS, h⟩ := h; /-> S : Set D;  hS : S.Finite;  h : IsOver S φ -/ exact ⟨_, hS.insert g, .cre (by simp) (h.mono (by simp))⟩
  | add φ ψ h h' =>
    --> ψ : Fock D;  h : ∃ S, S.Finite ∧ IsOver S φ;  h' : ∃ S, S.Finite ∧ IsOver S ψ
    --> ⊢ ∃ S, S.Finite ∧ IsOver S (φ + ψ)
    obtain ⟨S, hS, h⟩ := h; obtain ⟨T, hT, h'⟩ := h'
    --> S : Set D;  hS : S.Finite;  h : IsOver S φ;  T : Set D;  hT : T.Finite;  h' : IsOver T ψ
    exact ⟨_, hS.union hT, (h.mono (by simp)).add (h'.mono (by simp))⟩
  --> c : ℝ;  h : ∃ S, S.Finite ∧ IsOver S φ  ⊢ ∃ S, S.Finite ∧ IsOver S (c • φ)
  | smul c φ h => obtain ⟨S, hS, h⟩ := h; exact ⟨S, hS, h.smul c⟩

theorem exists_orthonormal {S : Set D} (hS : S.Finite) :
    ∃ (m : ℕ) (e : Fin m → D), Orthonormal ℝ e ∧ ∀ g ∈ S, ∑ i, ⟪e i, g⟫ • e i = g := by
  have := FiniteDimensional.span_of_finite ℝ hS
  --> this : FiniteDimensional ℝ ↥(Submodule.span ℝ S)
  let b := stdOrthonormalBasis ℝ (Submodule.span ℝ S)
  refine ⟨_, fun i => b i, b.orthonormal.comp_linearIsometry (Submodule.span ℝ S).subtypeₗᵢ, fun g hg => ?_⟩
  --> g : D;  hg : g ∈ S  ⊢ ∑ i, ⟪(fun i => ↑(b i)) i, g⟫ • (fun i => ↑(b i)) i = g
  simpa using congrArg Subtype.val (b.sum_repr' ⟨g, Submodule.subset_span hg⟩)

/-- Every polynomial lives in finitely many orthonormal modes. -/
theorem exists_modes (φ : Fock D) : ∃ (m : ℕ) (e : Fin m → D), Orthonormal ℝ e ∧
    (∀ f, ann f φ = ∑ i, ⟪f, e i⟫ • ann (e i) φ) ∧ ∀ A, dΓ A φ = ∑ i, cre (A (e i)) (ann (e i) φ) := by
  obtain ⟨S, hS, h⟩ := exists_isOver φ
  --> S : Set D;  hS : S.Finite;  h : IsOver S φ
  obtain ⟨m, e, ho, he⟩ := exists_orthonormal hS
  --> m : ℕ;  e : Fin m → D;  ho : Orthonormal ℝ e;  he : ∀ g ∈ S, ∑ i, ⟪e i, g⟫ • e i = g
  exact ⟨m, e, ho, h.ann_eq_sum he, h.dΓ_eq_sum he⟩

/-! ### The inner product -/

variable (D) in
theorem exists_core : ∃ c : InnerProductSpace.Core ℝ (Fock D), c.inner vac vac = 1 ∧
    (∀ f φ ψ, c.inner (cre f φ) ψ = c.inner φ (ann f ψ)) ∧
    ∀ b φ ψ, c.inner (fN b φ) ψ = c.inner φ (fN b ψ) := by
  obtain ⟨ε, ε0, ε1⟩ := exists_fold (D := D) (1 : ℝ) (fun _ => 0) (by simp) (by simp) (by simp)
  --> ε : Fock D →ₗ[ℝ] ℝ;  ε0 : ε vac = 1;  ε1 : ∀ (g : D) (φ : Fock D), ε ((cre g) φ) = 0 (ε φ)
  obtain ⟨B, B0, B1⟩ : ∃ B : Fock D →ₗ[ℝ] Fock D →ₗ[ℝ] ℝ, B vac = ε ∧ ∀ g φ, B (cre g φ) = B φ ∘ₗ ann g :=
    exists_fold ε (fun g : D => (ann g).dualMap) (fun _ _ _ => by ext; simp) (fun _ _ _ => by ext; /-> x✝³ : ℝ;  x✝² : D;  x✝ : Fock D  ⊢ ((ann (x✝³ • x✝²)).dualMap x✝¹) x✝ = (x✝³ • (ann x✝²).dualMap x✝¹) x✝ -/ simp)
      fun f g _ => by ext; /-> f g : D;  x✝ : Fock D  ⊢ ((ann f).dualMap ((ann g).dualMap x✝¹)) x✝ = ((ann g).dualMap ((ann f).dualMap x✝¹)) x✝ -/ simp [ann_comm f g]
  have B2 (g φ ψ) : B φ (cre g ψ) = B (ann g φ) ψ := by
    induction φ generalizing ψ <;> simp [*, real_inner_comm g]
  have B3 (φ) : B φ vac = ε φ := by induction φ <;> simp [*]
  have symm (φ ψ) : B φ ψ = B ψ φ := by induction φ generalizing ψ <;> simp [*]
  have εN (b ψ) : ε (fN b ψ) = b 0 * ε ψ := by induction ψ <;> simp [*] <;> ring
  have BN (b φ ψ) : B (fN b φ) ψ = B φ (fN b ψ) := by
    clear symm; induction φ generalizing ψ b <;> simp [*]
  have pos (n φ) : 0 ≤ B (proj n φ) (proj n φ) ∧ (B (proj n φ) (proj n φ) = 0 → proj n φ = 0) := by
    induction n generalizing φ with
    | zero =>
      --> ⊢ 0 ≤ (B ((proj 0) φ)) ((proj 0) φ) ∧ ((B ((proj 0) φ)) ((proj 0) φ) = 0 → (proj 0) φ = 0)
      have : proj 0 φ = ε φ • vac := by clear symm; induction φ <;> simp [*, add_smul, mul_smul]
      simp +contextual [this, B0, ε0, mul_self_nonneg]
    | succ n ih =>
      --> ih : ∀ (φ : Fock D), 0 ≤ (B ((proj n) φ)) ((proj n) φ) ∧ ((B ((proj n) φ)) ((proj n) φ) = 0 → (proj n) φ = 0)
      --> ⊢ 0 ≤ (B ((proj (n + 1)) φ)) ((proj (n + 1)) φ) ∧ ((B ((proj (n + 1)) φ)) ((proj (n + 1)) φ) = 0 → (proj (n + 1)) φ = 0)
      obtain ⟨m, e, -, -, he⟩ := exists_modes (proj (n + 1) φ)
      --> m : ℕ;  e : Fin m → D
      --> he : ∀ (A : D →ₗ[ℝ] D), (dΓ A) ((proj (n + 1)) φ) = ∑ i, (cre (A (e i))) ((ann (e i)) ((proj (n + 1)) φ))
      have h1 : ((n : ℝ) + 1) • proj (n + 1) φ = ∑ i, cre (e i) (proj n (ann (e i) φ)) := by
        simpa using he .id
      have h2 : (n + 1) * B (proj (n + 1) φ) (proj (n + 1) φ) =
          ∑ i, B (proj n (ann (e i) φ)) (proj n (ann (e i) φ)) := by
        simpa [B1] using congrArg (B · (proj (n + 1) φ)) h1
      refine ⟨nonneg_of_mul_nonneg_right (h2 ▸ Finset.sum_nonneg fun i _ => (ih _).1) (by positivity),
        fun h => ?_⟩
      --> h : (B ((proj (n + 1)) φ)) ((proj (n + 1)) φ) = 0  ⊢ (proj (n + 1)) φ = 0
      rw [h, mul_zero, eq_comm, Finset.sum_eq_zero_iff_of_nonneg fun i _ => (ih _).1] at h2
      --> h2 : ∀ i ∈ Finset.univ, (B ((proj n) ((ann (e i)) φ))) ((proj n) ((ann (e i)) φ)) = 0
      rw [Finset.sum_eq_zero fun i hi => by rw [(ih _).2 (h2 i hi), map_zero]] at h1
      --> h1 : (↑n + 1) • (proj (n + 1)) φ = 0
      exact (smul_eq_zero.1 h1).resolve_left (by positivity)
  have sum {d φ} (h : Few d φ) : B φ φ = ∑ n ∈ Finset.range d, B (proj n φ) (proj n φ) := by
    nth_rw 2 [← h.sum_proj]
    --> ⊢ (B φ) (∑ n ∈ Finset.range d, (proj n) φ) = ∑ n ∈ Finset.range d, (B ((proj n) φ)) ((proj n) φ)
    rw [map_sum]
    --> ⊢ ∑ x ∈ Finset.range d, (B φ) ((proj x) φ) = ∑ n ∈ Finset.range d, (B ((proj n) φ)) ((proj n) φ)
    exact Finset.sum_congr rfl fun n _ => by nth_rw 2 [proj]; rw [BN, fN_proj]; /-> n : ℕ;  x✝ : n ∈ Finset.range d  ⊢ (B φ) ((proj n) φ) = (B φ) ((if n = n then 1 else 0) • (proj n) φ) -/ simp
  refine ⟨{ inner := fun φ ψ => B φ ψ, conj_inner_symm := fun φ ψ => symm ψ φ, add_left := by simp,
            smul_left := by simp, re_inner_nonneg := fun φ => ?_, definite := fun φ h0 => ?_ },
    show B vac vac = 1 by rw [B0, ε0], fun f φ ψ => LinearMap.congr_fun (B1 f φ) ψ, BN⟩
  --> φ : Fock D  ⊢ 0 ≤ RCLike.re ((B φ) φ)
  · obtain ⟨d, h⟩ := exists_few φ
    --> d : ℕ;  h : Few d φ
    exact (Finset.sum_nonneg fun n _ => (pos n φ).1).trans_eq (sum h).symm
  --> φ : Fock D;  h0 : (B φ) φ = 0  ⊢ φ = 0
  · obtain ⟨d, h⟩ := exists_few φ
    --> d : ℕ;  h : Few d φ
    have := (Finset.sum_eq_zero_iff_of_nonneg fun n _ => (pos n φ).1).1 ((sum h).symm.trans h0)
    --> this : ∀ i ∈ Finset.range d, (B ((proj i) φ)) ((proj i) φ) = 0
    rw [← h.sum_proj]
    --> ⊢ ∑ n ∈ Finset.range d, (proj n) φ = 0
    exact Finset.sum_eq_zero fun n hn => (pos n φ).2 (this n hn)

instance instNormedAddCommGroup : NormedAddCommGroup (Fock D) :=
  { (exists_core D).choose.toNormedAddCommGroup with toAddCommGroup := instAddCommGroup }

instance instInnerProductSpace : InnerProductSpace ℝ (Fock D) :=
  { InnerProductSpace.ofCore (exists_core D).choose.toCore with toModule := instModule }

theorem inner_vac_vac : ⟪(vac : Fock D), vac⟫ = 1 := (exists_core D).choose_spec.1

@[simp] theorem norm_vac : ‖(vac : Fock D)‖ = 1 := by
  rw [norm_eq_sqrt_real_inner, inner_vac_vac, Real.sqrt_one]

theorem inner_cre_left (f : D) (φ ψ : Fock D) : ⟪cre f φ, ψ⟫ = ⟪φ, ann f ψ⟫ :=
  (exists_core D).choose_spec.2.1 f φ ψ

theorem inner_fN_left (b : ℕ → ℝ) (φ ψ : Fock D) : ⟪fN b φ, ψ⟫ = ⟪φ, fN b ψ⟫ :=
  (exists_core D).choose_spec.2.2 b φ ψ

theorem inner_cre_right (f : D) (φ ψ : Fock D) : ⟪φ, cre f ψ⟫ = ⟪ann f φ, ψ⟫ := by
  rw [real_inner_comm, inner_cre_left, real_inner_comm]

theorem inner_ann_left (f : D) (φ ψ : Fock D) : ⟪ann f φ, ψ⟫ = ⟪φ, cre f ψ⟫ := (inner_cre_right ..).symm
theorem inner_ann_right (f : D) (φ ψ : Fock D) : ⟪φ, ann f ψ⟫ = ⟪cre f φ, ψ⟫ := (inner_cre_left ..).symm

theorem inner_proj_left (n : ℕ) (φ ψ : Fock D) : ⟪proj n φ, ψ⟫ = ⟪φ, proj n ψ⟫ := inner_fN_left ..

theorem inner_num_left (φ ψ : Fock D) : ⟪num φ, ψ⟫ = ⟪φ, num ψ⟫ := by
  rw [num_eq_fN, num_eq_fN, inner_fN_left]

theorem inner_dΓ_left {A B : D →ₗ[ℝ] D} (h : ∀ f g, ⟪A f, g⟫ = ⟪f, B g⟫) (φ ψ : Fock D) :
    ⟪dΓ A φ, ψ⟫ = ⟪φ, dΓ B ψ⟫ := by
  have h0 (ψ : Fock D) : ⟪vac, dΓ B ψ⟫ = 0 := by
    induction ψ <;> simp [*, inner_add_right, inner_smul_right, inner_cre_right]
  induction φ generalizing ψ <;>
    simp [*, inner_add_left, inner_add_right, real_inner_smul_left, inner_cre_left, ann_dΓ (h _)]

theorem inner_Γ_left {U : D →ₗ[ℝ] D'} {V : D' →ₗ[ℝ] D} (h : ∀ f g, ⟪U f, g⟫ = ⟪f, V g⟫)
    (φ : Fock D) (ψ : Fock D') : ⟪Γ U φ, ψ⟫ = ⟪φ, Γ V ψ⟫ := by
  have h0 (ψ : Fock D') : ⟪vac, Γ V ψ⟫ = ⟪vac, ψ⟫ := by
    induction ψ <;> simp [*, inner_add_right, inner_smul_right, inner_cre_right]
  induction φ generalizing ψ <;>
    simp [*, inner_add_left, real_inner_smul_left, inner_cre_left, ann_Γ fun g => (h _ g).symm]

theorem inner_Γ_Γ {U : D →ₗ[ℝ] D'} (h : ∀ f g, ⟪U f, U g⟫ = ⟪f, g⟫) (φ ψ : Fock D) :
    ⟪Γ U φ, Γ U ψ⟫ = ⟪φ, ψ⟫ := by
  have h0 (ψ : Fock D) : ⟪vac, Γ U ψ⟫ = ⟪vac, ψ⟫ := by
    induction ψ <;> simp [*, inner_add_right, inner_smul_right, inner_cre_right]
  induction φ generalizing ψ <;>
    simp [*, inner_add_left, real_inner_smul_left, inner_cre_left, ann_Γ (h _)]

theorem proj_zero_eq (φ : Fock D) : proj 0 φ = ⟪vac, φ⟫ • vac := by
  induction φ <;> simp [*, add_smul, mul_smul, inner_add_right, inner_smul_right, inner_cre_right]

theorem inner_proj_proj_of_ne {m n : ℕ} (h : m ≠ n) (φ ψ : Fock D) : ⟪proj m φ, proj n ψ⟫ = 0 := by
  simp [inner_proj_left, proj_proj, h.symm]

theorem inner_proj_proj (n : ℕ) (φ ψ : Fock D) : ⟪proj n φ, proj n ψ⟫ = ⟪φ, proj n ψ⟫ := by
  simp [inner_proj_left, proj_proj]

theorem Few.inner_eq {d : ℕ} {φ : Fock D} (h : Few d φ) (ψ : Fock D) :
    ⟪φ, ψ⟫ = ∑ n ∈ Finset.range d, ⟪proj n φ, proj n ψ⟫ := by
  nth_rw 1 [← h.sum_proj]
  --> ⊢ ⟪∑ n ∈ Finset.range d, (proj n) φ, ψ⟫ = ∑ n ∈ Finset.range d, ⟪(proj n) φ, (proj n) ψ⟫
  rw [sum_inner]
  --> ⊢ ∑ i ∈ Finset.range d, ⟪(proj i) φ, ψ⟫ = ∑ n ∈ Finset.range d, ⟪(proj n) φ, (proj n) ψ⟫
  exact Finset.sum_congr rfl fun n _ => by rw [inner_proj_proj, inner_proj_left]

theorem Few.inner_fN {d : ℕ} {φ : Fock D} (h : Few d φ) (b : ℕ → ℝ) (ψ : Fock D) :
    ⟪φ, fN b ψ⟫ = ∑ n ∈ Finset.range d, b n * ⟪proj n φ, proj n ψ⟫ := by
  rw [h.inner_eq]; /-> ⊢ ∑ n ∈ Finset.range d, ⟪(proj n) φ, (proj n) ((fN b) ψ)⟫ = ∑ n ∈ Finset.range d, b n * ⟪(proj n) φ, (proj n) ψ⟫ -/ simp [inner_smul_right]

theorem inner_fN_mono {b c : ℕ → ℝ} (h : ∀ n, b n ≤ c n) (φ : Fock D) : ⟪φ, fN b φ⟫ ≤ ⟪φ, fN c φ⟫ := by
  obtain ⟨d, hd⟩ := exists_few φ
  --> d : ℕ;  hd : Few d φ
  rw [hd.inner_fN, hd.inner_fN]
  --> ⊢ ∑ n ∈ Finset.range d, b n * ⟪(proj n) φ, (proj n) φ⟫ ≤ ∑ n ∈ Finset.range d, c n * ⟪(proj n) φ, (proj n) φ⟫
  exact Finset.sum_le_sum fun n _ => mul_le_mul_of_nonneg_right (h n) real_inner_self_nonneg

theorem inner_fN_nonneg {b : ℕ → ℝ} (h : ∀ n, 0 ≤ b n) (φ : Fock D) : 0 ≤ ⟪φ, fN b φ⟫ := by
  simpa using inner_fN_mono h φ

theorem inner_num_nonneg (φ : Fock D) : 0 ≤ ⟪φ, num φ⟫ :=
  num_eq_fN φ ▸ inner_fN_nonneg Nat.cast_nonneg φ

theorem inner_cre_cre (f g : D) (φ ψ : Fock D) :
    ⟪cre f φ, cre g ψ⟫ = ⟪f, g⟫ * ⟪φ, ψ⟫ + ⟪ann g φ, ann f ψ⟫ := by
  rw [inner_cre_left, ann_cre, inner_add_right, inner_cre_right, inner_smul_right, add_comm]

/-- The one-body density matrix `∑ |u i><u i|`. It lifts every one-body inequality to Fock space. -/
theorem exists_density (φ : Fock D) : ∃ (m : ℕ) (u : Fin m → D),
    (∀ A, ⟪φ, dΓ A φ⟫ = ∑ i, ⟪u i, A (u i)⟫) ∧ ⟪φ, num φ⟫ = ∑ i, ⟪u i, u i⟫ ∧
    ∀ f g, ⟪ann f φ, ann g φ⟫ = ∑ i, ⟪f, u i⟫ * ⟪g, u i⟫ := by
  obtain ⟨n, e, -, ha, hd⟩ := exists_modes φ
  --> n : ℕ;  e : Fin n → D;  ha : ∀ (f : D), (ann f) φ = ∑ i, ⟪f, e i⟫ • (ann (e i)) φ
  --> hd : ∀ (A : D →ₗ[ℝ] D), (dΓ A) φ = ∑ i, (cre (A (e i))) ((ann (e i)) φ)
  obtain ⟨m, χ, -, hχ⟩ := exists_orthonormal (Set.finite_range fun i => ann (e i) φ)
  --> m : ℕ;  χ : Fin m → Fock D;  hχ : ∀ g ∈ Set.range fun i => (ann (e i)) φ, ∑ i, ⟪χ i, g⟫ • χ i = g
  obtain ⟨u, hu⟩ : ∃ u : Fin m → D, ∀ A, ⟪φ, dΓ A φ⟫ = ∑ i, ⟪u i, A (u i)⟫ := by
    refine ⟨fun p => ∑ i, ⟪χ p, ann (e i) φ⟫ • e i, fun A => ?_⟩
    --> A : D →ₗ[ℝ] D
    --> ⊢ ⟪φ, (dΓ A) φ⟫ = ∑ i, ⟪(fun p => ∑ i, ⟪χ p, (ann (e i)) φ⟫ • e i) i, A ((fun p => ∑ i, ⟪χ p, (ann (e i)) φ⟫ • e i) i)⟫
    simp only [hd, inner_sum, inner_cre_right, map_sum, map_smul, inner_smul_right]
    --> ⊢ ∑ x, ⟪(ann (A (e x))) φ, (ann (e x)) φ⟫ = ∑ x, ∑ x_1, ⟪χ x, (ann (e x_1)) φ⟫ * ⟪∑ i, ⟪χ x, (ann (e i)) φ⟫ • e i, A (e x_1)⟫
    rw [Finset.sum_comm]
    --> ⊢ … = ∑ y, ∑ x, ⟪χ x, (ann (e y)) φ⟫ * ⟪∑ i, ⟪χ x, (ann (e i)) φ⟫ • e i, A (e y)⟫
    refine Finset.sum_congr rfl fun i _ => ?_
    --> i : Fin n;  x✝ : i ∈ Finset.univ
    --> ⊢ ⟪(ann (A (e i))) φ, (ann (e i)) φ⟫ = ∑ x, ⟪χ x, (ann (e i)) φ⟫ * ⟪∑ i, ⟪χ x, (ann (e i)) φ⟫ • e i, A (e i)⟫
    nth_rw 1 [← hχ (ann (e i) φ) ⟨i, rfl⟩]
    --> ⊢ ⟪(ann (A (e i))) φ, ∑ i_1, ⟪χ i_1, (ann (e i)) φ⟫ • χ i_1⟫ = …
    rw [ha (A (e i)), inner_sum]
    --> ⊢ ∑ i_1, ⟪∑ i_2, ⟪A (e i), e i_2⟫ • (ann (e i_2)) φ, ⟪χ i_1, (ann (e i)) φ⟫ • χ i_1⟫ = …
    simp only [inner_smul_right, sum_inner, real_inner_smul_left]
    --> ⊢ ∑ x, ⟪χ x, (ann (e i)) φ⟫ * ∑ x_1, ⟪A (e i), e x_1⟫ * ⟪(ann (e x_1)) φ, χ x⟫ = ∑ x, ⟪χ x, (ann (e i)) φ⟫ * ∑ x_1, ⟪χ x, (ann (e x_1)) φ⟫ * ⟪e x_1, A (e i)⟫
    congr! 3
    --> x✝¹ : Fin m;  a✝¹ : x✝¹ ∈ Finset.univ;  a✝ : x✝ ∈ Finset.univ
    --> ⊢ ⟪A (e i), e x✝⟫ * ⟪(ann (e x✝)) φ, χ x✝¹⟫ = ⟪χ x✝¹, (ann (e x✝)) φ⟫ * ⟪e x✝, A (e i)⟫
    rw [mul_comm, real_inner_comm (χ _), real_inner_comm (A _)]
  refine ⟨m, u, hu, by simpa using hu .id, fun f g => ?_⟩
  --> f g : D
  rw [inner_ann_left, ← dΓ_rankOne, hu]
  --> ⊢ ∑ i, ⟪u i, (((innerₗ D) g).smulRight f) (u i)⟫ = ∑ i, ⟪f, u i⟫ * ⟪g, u i⟫
  simp [inner_smul_right, mul_comm, real_inner_comm f]

theorem inner_dΓ_nonneg {A : D →ₗ[ℝ] D} (h : ∀ u, 0 ≤ ⟪u, A u⟫) (φ : Fock D) : 0 ≤ ⟪φ, dΓ A φ⟫ := by
  obtain ⟨m, u, hu, -⟩ := exists_density φ
  --> m : ℕ;  u : Fin m → D;  hu : ∀ (A : D →ₗ[ℝ] D), ⟪φ, (dΓ A) φ⟫ = ∑ i, ⟪u i, A (u i)⟫
  exact hu A ▸ Finset.sum_nonneg fun i _ => h _

/-- Second-quantised Bessel inequality. -/
theorem sum_norm_ann_sq_le {ι : Type*} (s : Finset ι) (f : ι → D) {C : ℝ}
    (h : ∀ u, ∑ i ∈ s, ⟪f i, u⟫ ^ 2 ≤ C * ‖u‖ ^ 2) (φ : Fock D) :
    ∑ i ∈ s, ‖ann (f i) φ‖ ^ 2 ≤ C * ⟪φ, num φ⟫ := by
  obtain ⟨m, u, -, hn, ha⟩ := exists_density φ
  --> m : ℕ;  u : Fin m → D;  hn : ⟪φ, num φ⟫ = ∑ i, ⟪u i, u i⟫
  --> ha : ∀ (f g : D), ⟪(ann f) φ, (ann g) φ⟫ = ∑ i, ⟪f, u i⟫ * ⟪g, u i⟫
  simp only [← real_inner_self_eq_norm_sq, ha, hn, Finset.mul_sum] at h ⊢
  --> h : ∀ (u : D), ∑ i ∈ s, ⟪f i, u⟫ ^ 2 ≤ C * ⟪u, u⟫
  --> ⊢ ∑ x ∈ s, ∑ i, ⟪f x, u i⟫ * ⟪f x, u i⟫ ≤ ∑ i, C * ⟪u i, u i⟫
  rw [Finset.sum_comm]
  --> ⊢ ∑ y, ∑ x ∈ s, ⟪f x, u y⟫ * ⟪f x, u y⟫ ≤ ∑ i, C * ⟪u i, u i⟫
  exact Finset.sum_le_sum fun p _ => by simpa only [sq] using h (u p)

theorem norm_ann_sq_le (f : D) (φ : Fock D) : ‖ann f φ‖ ^ 2 ≤ ‖f‖ ^ 2 * ⟪φ, num φ⟫ := by
  simpa using sum_norm_ann_sq_le {()} (fun _ => f) (C := ‖f‖ ^ 2) (fun u => by
    --> u : D  ⊢ ∑ i ∈ {()}, ⟪f, u⟫ ^ 2 ≤ ‖f‖ ^ 2 * ‖u‖ ^ 2
    simpa [← sq] using real_inner_mul_inner_self_le f u) φ

theorem norm_cre_sq (f : D) (φ : Fock D) : ‖cre f φ‖ ^ 2 = ‖f‖ ^ 2 * ‖φ‖ ^ 2 + ‖ann f φ‖ ^ 2 := by
  simp only [← real_inner_self_eq_norm_sq, inner_cre_cre]

end Fock
end
end

section -- Fock.Free
/-! The full Fock space: linear combinations of words, without any symmetry. -/

open scoped RealInnerProductSpace
open Filter

noncomputable section

namespace Fock

variable {L : Type} [NormedAddCommGroup L] [InnerProductSpace ℝ L]

theorem exists_linear {V M : Type} [AddCommGroup V] [Module ℝ V] [AddCommGroup M] [Module ℝ M] (T : V → M)
    (h : ∀ (c : ℝ) x z, T (c • x + z) = c • T x + T z) : ∃ Φ : V →ₗ[ℝ] M, ∀ x, Φ x = T x :=
  have : T 0 = 0 := by simpa using h 1 0 0
  ⟨⟨⟨T, by simpa using h 1⟩, fun c x => by simpa [this] using h c x 0⟩, fun _ => rfl⟩

structure IsFree {V : Type} [AddCommGroup V] [Module ℝ V] (nil : V) (cons : L →ₗ[ℝ] V →ₗ[ℝ] V) : Prop where
  ind {p : V → Prop} (nil : p nil) (cons : ∀ u x, p x → p (cons u x)) (add : ∀ x z, p x → p z → p (x + z))
    (smul : ∀ (c : ℝ) x, p x → p (c • x)) (x : V) : p x
  fold {M : Type} [AddCommGroup M] [Module ℝ M] (m : M) (T : L → V → M → M)
    (h1 : ∀ (c : ℝ) u v x m, T (c • u + v) x m = c • T u x m + T v x m)
    (h2 : ∀ (c : ℝ) u x z m n, T u (c • x + z) (c • m + n) = c • T u x m + T u z n) :
    ∃ Φ : V →ₗ[ℝ] M, Φ nil = m ∧ ∀ u x, Φ (cons u x) = T u x (Φ x)

variable (L) in
theorem exists_isFree : ∃ (V : Type) (_ : AddCommGroup V) (_ : Module ℝ V) (nil : V) (cons : L →ₗ[ℝ] V →ₗ[ℝ] V),
    IsFree nil cons := by
  have ind {p : TensorAlgebra ℝ L → Prop} (h1 : p 1) (hc : ∀ u x, p x → p (TensorAlgebra.ι ℝ u * x))
      (ha : ∀ x z, p x → p z → p (x + z)) (hs : ∀ (c : ℝ) x, p x → p (c • x)) (x) : p x := by
    suffices h : ∀ z, p z → p (x * z) by simpa using h 1 h1
    induction x using TensorAlgebra.induction with
    --> r : ℝ  ⊢ ∀ (z : TensorAlgebra ℝ L), p z → p ((algebraMap ℝ (TensorAlgebra ℝ L)) r * z)
    | algebraMap r => intro z h; rw [← Algebra.smul_def]; /-> z : TensorAlgebra ℝ L;  h : p z  ⊢ p (r • z) -/ exact hs _ _ h
    --> x : L  ⊢ ∀ (z : TensorAlgebra ℝ L), p z → p ((TensorAlgebra.ι ℝ) x * z)
    | ι x => exact hc x
    --> a b : TensorAlgebra ℝ L;  h1 : ∀ (z : TensorAlgebra ℝ L), p z → p (a * z)
    --> h2 : ∀ (z : TensorAlgebra ℝ L), p z → p (b * z)  ⊢ ∀ (z : TensorAlgebra ℝ L), p z → p (a * b * z)
    | mul a b h1 h2 => intro z h; rw [mul_assoc]; /-> z : TensorAlgebra ℝ L;  h : p z  ⊢ p (a * (b * z)) -/ exact h1 _ (h2 _ h)
    --> a b : TensorAlgebra ℝ L;  h1 : ∀ (z : TensorAlgebra ℝ L), p z → p (a * z)
    --> h2 : ∀ (z : TensorAlgebra ℝ L), p z → p (b * z)  ⊢ ∀ (z : TensorAlgebra ℝ L), p z → p ((a + b) * z)
    | add a b h1 h2 => intro z h; rw [add_mul]; /-> z : TensorAlgebra ℝ L;  h : p z  ⊢ p (a * z + b * z) -/ exact ha _ _ (h1 _ h) (h2 _ h)
  refine ⟨TensorAlgebra ℝ L, inferInstance, inferInstance, 1, LinearMap.mul ℝ _ ∘ₗ TensorAlgebra.ι ℝ, ind,
    fun {M} _ _ m T h1 h2 => ?_⟩
  --> M : Type;  x✝¹ : AddCommGroup M;  x✝ : Module ℝ M;  m : M;  T : L → TensorAlgebra ℝ L → M → M
  --> h1 : ∀ (c : ℝ) (u v : L) (x : TensorAlgebra ℝ L) (m : M), T (c • u + v) x m = c • T u x m + T v x m
  --> h2 : ∀ (c : ℝ) (u : L) (x z : TensorAlgebra ℝ L) (m n : M), T u (c • x + z) (c • m + n) = c • T u x m + T u z n
  --> ⊢ ∃ Φ, Φ 1 = m ∧ ∀ (u : L) (x : TensorAlgebra ℝ L), Φ (((LinearMap.mul ℝ (TensorAlgebra ℝ L) ∘ₗ TensorAlgebra.ι ℝ) u) x) = T u x (Φ x)
  choose A hA using fun u => exists_linear (fun x : _ × M => (TensorAlgebra.ι ℝ u * x.1, T u x.1 x.2))
    fun _ _ _ => by simp [h2, mul_add]
  --> A : L → TensorAlgebra ℝ L × M →ₗ[ℝ] TensorAlgebra ℝ L × M
  --> hA : ∀ (u : L) (x : TensorAlgebra ℝ L × M), (A u) x = ((TensorAlgebra.ι ℝ) u * x.1, T u x.1 x.2)
  obtain ⟨B, hB⟩ := exists_linear A fun _ _ _ => LinearMap.ext fun _ => by simp [hA, h1, add_mul]
  --> B : L →ₗ[ℝ] TensorAlgebra ℝ L × M →ₗ[ℝ] TensorAlgebra ℝ L × M;  hB : ∀ (x : L), B x = A x
  obtain ⟨Φ, Φ0, Φ1⟩ : ∃ Φ : TensorAlgebra ℝ L →ₗ[ℝ] _ × M, Φ 1 = (1, m) ∧ ∀ u x, Φ (TensorAlgebra.ι ℝ u * x) = A u (Φ x) :=
    ⟨(TensorAlgebra.lift ℝ B).toLinearMap.flip (1, m), by simp, by simp [hB]⟩
  --> Φ : TensorAlgebra ℝ L →ₗ[ℝ] TensorAlgebra ℝ L × M;  Φ0 : Φ 1 = (1, m)
  --> Φ1 : ∀ (u : L) (x : TensorAlgebra ℝ L), Φ ((TensorAlgebra.ι ℝ) u * x) = (A u) (Φ x)
  have this (x) : (Φ x).1 = x := by induction x using ind <;> clear ind <;> simp [*]
  exact ⟨.snd ℝ _ _ ∘ₗ Φ, by simp [Φ0], by simp [Φ1, hA, this]⟩

variable (L) in
structure FreePkg : Type 1 where
  V : Type
  [grp : NormedAddCommGroup V]
  [ips : InnerProductSpace ℝ V]
  nil : V
  cons : L →ₗ[ℝ] V →ₗ[ℝ] V
  free : IsFree nil cons
  inner : ⟪nil, nil⟫ = 1 ∧ ∀ u x, ⟪nil, cons u x⟫ = 0 ∧ ∀ v z, ⟪cons u x, cons v z⟫ = ⟪u, v⟫ * ⟪x, z⟫

theorem FreePkg.nonempty : Nonempty (FreePkg L) := by
  obtain ⟨V, _, _, nil, cons, h⟩ := exists_isFree L
  --> V : Type;  w✝¹ : AddCommGroup V;  w✝ : Module ℝ V;  nil : V;  cons : L →ₗ[ℝ] V →ₗ[ℝ] V
  --> h : IsFree nil cons
  obtain ⟨ε, ε0, ε1⟩ := h.fold (1 : ℝ) (fun _ _ _ => 0) (by simp) (by simp)
  --> ε : V →ₗ[ℝ] ℝ;  ε0 : ε nil = 1;  ε1 : ∀ (u : L) (x : V), ε ((cons u) x) = 0
  choose q q0 q1 using fun f : L => h.fold 0 (fun u x _ => ⟪f, u⟫ • x)
    (by simp [inner_add_right, inner_smul_right, add_smul, mul_smul]) (by intros; /-> f : L;  c✝ : ℝ;  u✝ : L  ⊢ ⟪f, u✝⟫ • (c✝ • x✝ + z✝) = c✝ • ⟪f, u✝⟫ • x✝ + ⟪f, u✝⟫ • z✝ -/ module)
  --> q : L → V →ₗ[ℝ] V;  q0 : ∀ (f : L), (q f) nil = 0
  --> q1 : ∀ (f u : L) (x : V), (q f) ((cons u) x) = ⟪f, u⟫ • x
  obtain ⟨B, B0, B1⟩ := h.fold ε (fun u _ b => b ∘ₗ q u) (fun _ _ _ _ _ => LinearMap.ext fun x => by
    --> x✝⁴ : ℝ;  x✝³ x✝² : L;  x : V  ⊢ (x✝ ∘ₗ q (x✝⁴ • x✝³ + x✝²)) x = (x✝⁴ • x✝ ∘ₗ q x✝³ + x✝ ∘ₗ q x✝²) x
    simp only [LinearMap.add_apply, LinearMap.smul_apply, LinearMap.comp_apply]
    --> ⊢ x✝ ((q (x✝⁴ • x✝³ + x✝²)) x) = x✝⁴ • x✝ ((q x✝³) x) + x✝ ((q x✝²) x)
    induction x using h.ind <;> simp [*, inner_add_left, inner_smul_left] <;> ring) fun _ _ _ _ _ _ => rfl
  --> B : V →ₗ[ℝ] V →ₗ[ℝ] ℝ;  B0 : B nil = ε;  B1 : ∀ (u : L) (x : V), B ((cons u) x) = B x ∘ₗ q u
  have symm (x z) : B x z = B z x := by
    induction x using h.ind generalizing z with
    | add | smul => simp [*]
    | _ => induction z using h.ind with
      | add _ _ a b => simp only [map_add, LinearMap.add_apply, a, b]
      | smul _ _ a => simp only [map_smul, LinearMap.smul_apply, a]
      | _ => simp [*, real_inner_comm]
  have exp (x) : ∀ᶠ S : Finset L in atTop, ∀ m (e : Fin m → L), (∀ g ∈ S, ∑ i, ⟪e i, g⟫ • e i = g) →
      ∑ i, cons (e i) (q (e i) x) = x - ε x • nil := by
    induction x using h.ind with
    --> ⊢ ∀ᶠ (S : Finset L) in atTop, ∀ (m : ℕ) (e : Fin m → L), (∀ g ∈ S, ∑ i, ⟪e i, g⟫ • e i = g) → ∑ i, (cons (e i)) ((q (e i)) nil) = nil - ε nil • nil
    | nil => simp [ε0, q0, -eventually_atTop]
    | cons u x =>
      --> u : L
      --> a✝ : ∀ᶠ (S : Finset L) in atTop, ∀ (m : ℕ) (e : Fin m → L), (∀ g ∈ S, ∑ i, ⟪e i, g⟫ • e i = g) → ∑ i, (cons (e i)) ((q (e i)) x) = x - ε x • nil
      --> ⊢ ∀ᶠ (S : Finset L) in atTop, ∀ (m : ℕ) (e : Fin m → L), (∀ g ∈ S, ∑ i, ⟪e i, g⟫ • e i = g) → ∑ i, (cons (e i)) ((q (e i)) ((cons u) x)) = (cons u) x - ε ((cons u) x) • nil
      filter_upwards [eventually_ge_atTop {u}] with S hS m e he
      --> S : Finset L;  hS : {u} ⊆ S;  m : ℕ;  e : Fin m → L;  he : ∀ g ∈ S, ∑ i, ⟪e i, g⟫ • e i = g
      simpa [q1, ε1] using congrArg (cons · x) (he u (hS (by simp)))
    --> z : V
    --> a : ∀ᶠ (S : Finset L) in atTop, ∀ (m : ℕ) (e : Fin m → L), (∀ g ∈ S, ∑ i, ⟪e i, g⟫ • e i = g) → ∑ i, (cons (e i)) ((q (e i)) x) = x - ε x • nil
    --> b : ∀ᶠ (S : Finset L) in atTop, ∀ (m : ℕ) (e : Fin m → L), (∀ g ∈ S, ∑ i, ⟪e i, g⟫ • e i = g) → ∑ i, (cons (e i)) ((q (e i)) z) = z - ε z • nil
    --> ⊢ ∀ᶠ (S : Finset L) in atTop, ∀ (m : ℕ) (e : Fin m → L), (∀ g ∈ S, ∑ i, ⟪e i, g⟫ • e i = g) → ∑ i, (cons (e i)) ((q (e i)) (x + z)) = x + z - ε (x + z) • nil
    | add x z a b => filter_upwards [a, b] with S a b m e he; simp [Finset.sum_add_distrib, a m e he, b m e he]; /-> S : Finset L;  a : ∀ (m : ℕ) (e : Fin m → L), (∀ g ∈ S, ∑ i, ⟪e i, g⟫ • e i = g) → ∑ i, (cons (e i)) ((q (e i)) x) = x - ε x • nil;  b : ∀ (m : ℕ) (e : Fin m → L), (∀ g ∈ S, ∑ i, ⟪e i, g⟫ • e i = g) → ∑ i, (cons (e i)) ((q (e i)) z) = z - ε z • nil;  m : ℕ;  e : Fin m → L;  he : ∀ g ∈ S, ∑ i, ⟪e i, g⟫ • e i = g  ⊢ x - ε x • nil + (z - ε z • nil) = x + z - (ε x + ε z) • nil -/ module
    --> c : ℝ
    --> a : ∀ᶠ (S : Finset L) in atTop, ∀ (m : ℕ) (e : Fin m → L), (∀ g ∈ S, ∑ i, ⟪e i, g⟫ • e i = g) → ∑ i, (cons (e i)) ((q (e i)) x) = x - ε x • nil
    --> ⊢ ∀ᶠ (S : Finset L) in atTop, ∀ (m : ℕ) (e : Fin m → L), (∀ g ∈ S, ∑ i, ⟪e i, g⟫ • e i = g) → ∑ i, (cons (e i)) ((q (e i)) (c • x)) = c • x - ε (c • x) • nil
    | smul c x a => filter_upwards [a] with S a m e he; simp [← Finset.smul_sum, a m e he]; /-> S : Finset L;  a : ∀ (m : ℕ) (e : Fin m → L), (∀ g ∈ S, ∑ i, ⟪e i, g⟫ • e i = g) → ∑ i, (cons (e i)) ((q (e i)) x) = x - ε x • nil;  m : ℕ;  e : Fin m → L;  he : ∀ g ∈ S, ∑ i, ⟪e i, g⟫ • e i = g  ⊢ c • (x - ε x • nil) = c • x - (c * ε x) • nil -/ module
  obtain ⟨N, N0, N1⟩ : ∃ N : ℕ → Submodule ℝ V, N 0 = ⊥ ∧ ∀ n x, x ∈ N (n + 1) ↔ ∀ u, q u x ∈ N n :=
    ⟨Nat.rec ⊥ fun _ N => ⨅ u, N.comap (q u), rfl, by simp⟩
  have few (x) : ∀ᶠ n in atTop, x ∈ N n := by
    induction x using h.ind with
    --> ⊢ ∀ᶠ (n : ℕ) in atTop, nil ∈ N n
    | nil => rw [← map_add_atTop_eq_nat 1, eventually_map]; /-> ⊢ ∀ᶠ (a : ℕ) in atTop, nil ∈ N (a + 1) -/ simp [N1, q0]
    --> u : L;  a : ∀ᶠ (n : ℕ) in atTop, x ∈ N n  ⊢ ∀ᶠ (n : ℕ) in atTop, (cons u) x ∈ N n
    | cons u x a => rw [← map_add_atTop_eq_nat 1]; /-> ⊢ ∀ᶠ (n : ℕ) in map (fun a => a + 1) atTop, (cons u) x ∈ N n -/ exact a.mono fun _ a => (N1 ..).2 fun _ => q1 .. ▸ Submodule.smul_mem _ _ a
    --> z : V;  a : ∀ᶠ (n : ℕ) in atTop, x ∈ N n;  b : ∀ᶠ (n : ℕ) in atTop, z ∈ N n
    --> ⊢ ∀ᶠ (n : ℕ) in atTop, x + z ∈ N n
    | add x z a b => filter_upwards [a, b] with n using add_mem
    --> c : ℝ;  a : ∀ᶠ (n : ℕ) in atTop, x ∈ N n  ⊢ ∀ᶠ (n : ℕ) in atTop, c • x ∈ N n
    | smul c x a => exact a.mono fun _ => Submodule.smul_mem _ _
  have pos (x) : 0 ≤ B x x ∧ (B x x = 0 → x = 0) := by
    obtain ⟨n, hn⟩ := (few x).exists
    --> n : ℕ;  hn : x ∈ N n
    induction n generalizing x with
    --> hn : x ∈ N 0
    | zero => obtain rfl : x ∈ (⊥ : Submodule ℝ V) := N0 ▸ hn; /-> ⊢ 0 ≤ (B 0) 0 ∧ ((B 0) 0 = 0 → 0 = 0) -/ simp
    | succ n ih =>
      --> ih : ∀ x ∈ N n, 0 ≤ (B x) x ∧ ((B x) x = 0 → x = 0);  hn : x ∈ N (n + 1)
      replace ih u := ih _ ((N1 ..).1 hn u)
      --> ih : ∀ (u : L), 0 ≤ (B ((q u) x)) ((q u) x) ∧ ((B ((q u) x)) ((q u) x) = 0 → (q u) x = 0)
      obtain ⟨S, hS⟩ := (exp x).exists
      --> S : Finset L
      --> hS : ∀ (m : ℕ) (e : Fin m → L), (∀ g ∈ S, ∑ i, ⟪e i, g⟫ • e i = g) → ∑ i, (cons (e i)) ((q (e i)) x) = x - ε x • nil
      obtain ⟨m, e, -, he⟩ := exists_orthonormal S.finite_toSet
      --> m : ℕ;  e : Fin m → L;  he : ∀ g ∈ ↑S, ∑ i, ⟪e i, g⟫ • e i = g
      have a := add_eq_of_eq_sub (hS m e he)
      --> a : ∑ i, (cons (e i)) ((q (e i)) x) + ε x • nil = x
      have b : ∑ i, B (q (e i) x) (q (e i) x) + ε x * ε x = B x x := by simpa [B0, B1] using congrArg (B · x) a
      have c := Finset.univ.sum_nonneg fun i _ => (ih (e i)).1
      --> c : 0 ≤ ∑ i, (B ((q (e i)) x)) ((q (e i)) x)
      rw [← b, add_eq_zero_iff_of_nonneg c (mul_self_nonneg _), Finset.sum_eq_zero_iff_of_nonneg fun i _ => (ih _).1]
      --> ⊢ 0 ≤ ∑ i, (B ((q (e i)) x)) ((q (e i)) x) + ε x * ε x ∧ ((∀ i ∈ Finset.univ, (B ((q (e i)) x)) ((q (e i)) x) = 0) ∧ ε x * ε x = 0 → x = 0)
      exact ⟨add_nonneg c (mul_self_nonneg _), fun k => a.symm.trans <| by
        --> k : (∀ i ∈ Finset.univ, (B ((q (e i)) x)) ((q (e i)) x) = 0) ∧ ε x * ε x = 0
        --> ⊢ ∑ i, (cons (e i)) ((q (e i)) x) + ε x • nil = 0
        simp [mul_self_eq_zero.1 k.2, (ih _).2 (k.1 _ (Finset.mem_univ _))]⟩
  let c : InnerProductSpace.Core ℝ V :=
    ⟨⟨⟨fun x z => B x z⟩, fun x z => symm z x, fun x => (pos x).1, by simp, by simp⟩, fun x => (pos x).2⟩
  let _ := c.toNormedAddCommGroup
  let _ := InnerProductSpace.ofCore c.toCore
  exact ⟨V, nil, cons, h, by simp only [show ∀ x z : V, ⟪x, z⟫ = B x z from fun _ _ => rfl]; /-> ⊢ (B nil) nil = 1 ∧ ∀ (u : L) (x : V), (B nil) ((cons u) x) = 0 ∧ ∀ (v : L) (z : V), (B ((cons u) x)) ((cons v) z) = ⟪u, v⟫ * (B x) z -/ simp [B0, B1, ε0, ε1, q1]⟩

variable (L) in
@[irreducible] def freePkg : FreePkg L := Classical.choice FreePkg.nonempty

variable (L) in
def Free : Type := (freePkg L).V

namespace Free

instance instNormedAddCommGroup : NormedAddCommGroup (Free L) := (freePkg L).grp
instance instInnerProductSpace : InnerProductSpace ℝ (Free L) := (freePkg L).ips

def nil : Free L := (freePkg L).nil
def cons : L →ₗ[ℝ] Free L →ₗ[ℝ] Free L := (freePkg L).cons

theorem isFree : IsFree (nil : Free L) cons := (freePkg L).free

variable (u v : L) (x z : Free L)

theorem inner_nil_nil : ⟪(nil : Free L), nil⟫ = 1 := (freePkg L).inner.1
@[simp] theorem inner_nil_cons : ⟪nil, cons u x⟫ = 0 := ((freePkg L).inner.2 u x).1
@[simp] theorem inner_cons_cons : ⟪cons u x, cons v z⟫ = ⟪u, v⟫ * ⟪x, z⟫ := ((freePkg L).inner.2 u x).2 v z

attribute [irreducible] Free nil cons

@[simp] theorem inner_cons_nil : ⟪cons u x, nil⟫ = 0 := by rw [real_inner_comm, inner_nil_cons]
@[simp] theorem norm_nil : ‖(nil : Free L)‖ = 1 := by rw [norm_eq_sqrt_real_inner, inner_nil_nil, Real.sqrt_one]

@[elab_as_elim, induction_eliminator]
protected theorem induction {p : Free L → Prop} (nil : p nil) (cons : ∀ u x, p x → p (cons u x))
    (add : ∀ x z, p x → p z → p (x + z)) (smul : ∀ (c : ℝ) x, p x → p (c • x)) (x : Free L) : p x :=
  isFree.ind nil cons add smul x

theorem exists_map (A : L →ₗ[ℝ] L) : ∃ Φ : Free L →ₗ[ℝ] Free L, Φ nil = nil ∧ ∀ u x, Φ (cons u x) = cons (A u) (Φ x) :=
  isFree.fold nil (fun u _ m => cons (A u) m) (by simp) (by simp)

variable (A : L →ₗ[ℝ] L)

def map : Free L →ₗ[ℝ] Free L := (exists_map A).choose

@[simp] theorem map_nil : map A nil = nil := (exists_map A).choose_spec.1
@[simp] theorem map_cons : map A (cons u x) = cons (A u) (map A x) := (exists_map A).choose_spec.2 u x

attribute [irreducible] map

@[simp] theorem map_id : map .id x = x := by induction x <;> simp [*]

/-- Induction on a pair of words. -/
@[elab_as_elim] theorem induction₂ {p : Free L → Free L → Prop} (h0 : p nil nil) (h1 : ∀ v z, p nil z → p nil (cons v z))
    (h2 : ∀ u x, (∀ z, p x z) → p (cons u x) nil) (h3 : ∀ u x, (∀ z, p x z) → ∀ v z, p (cons u x) z → p (cons u x) (cons v z))
    (al : ∀ x x' z, p x z → p x' z → p (x + x') z) (ar : ∀ x z z', p x z → p x z' → p x (z + z'))
    (sl : ∀ (c : ℝ) x z, p x z → p (c • x) z) (sr : ∀ x (c : ℝ) z, p x z → p x (c • z)) (x z : Free L) : p x z := by
  induction x generalizing z with
  --> ⊢ p nil z
  | nil => exact z.induction h0 h1 (ar _) (sr _)
  --> u : L;  h : ∀ (z : Free L), p x z  ⊢ p ((cons u) x) z
  | cons u x h => exact z.induction (h2 u x h) (h3 u x h) (ar _) (sr _)
  --> a : ∀ (z : Free L), p x✝ z;  b : ∀ (z : Free L), p z✝ z  ⊢ p (x✝ + z✝) z
  | add _ _ a b => exact al _ _ _ (a z) (b z)
  --> c✝ : ℝ;  a : ∀ (z : Free L), p x✝ z  ⊢ p (c✝ • x✝) z
  | smul _ _ a => exact sl _ _ _ (a z)

theorem inner_map {A B : L →ₗ[ℝ] L} (h : ∀ u v, ⟪u, A v⟫ = ⟪B u, B v⟫) : ⟪x, map A z⟫ = ⟪map B x, map B z⟫ := by
  induction x, z using induction₂ <;> simp only [*, map_add, map_smul, map_nil, map_cons, inner_cons_cons, inner_cons_nil,
    inner_nil_cons, inner_add_left, inner_add_right, real_inner_smul_left, inner_smul_right]

end Free

end Fock
end
end

section -- Fock.Ham
/-! The abstract one-body structure, the shifted Hamiltonian and the Lieb-Yamazaki identity. -/

open scoped RealInnerProductSpace

noncomputable section

namespace Fock

/-- Three commuting symmetric momenta, and a parity. -/
class OneBody (D : Type) [NormedAddCommGroup D] [InnerProductSpace ℝ D] where
  mom : Fin 3 → D →ₗ[ℝ] D
  par : D →ₗ[ℝ] D
  inner_mom_left : ∀ j f g, ⟪mom j f, g⟫ = ⟪f, mom j g⟫
  mom_comm : ∀ i j f, mom i (mom j f) = mom j (mom i f)
  inner_par_left : ∀ f g, ⟪par f, g⟫ = ⟪f, par g⟫
  par_par : ∀ f, par (par f) = f
  par_mom : ∀ j f, par (mom j f) = -mom j (par f)

export OneBody (mom par inner_mom_left mom_comm inner_par_left par_par par_mom)

attribute [simp] par_par par_mom

variable {D D' : Type} [NormedAddCommGroup D] [InnerProductSpace ℝ D] [OneBody D]
  [NormedAddCommGroup D'] [InnerProductSpace ℝ D'] [OneBody D']

/-- The one-body operator k². -/
def ksq : D →ₗ[ℝ] D := ∑ j, mom j ∘ₗ mom j

theorem ksq_apply (f : D) : ksq f = ∑ j, mom j (mom j f) := by simp [ksq]

theorem inner_ksq_left (f g : D) : ⟪ksq f, g⟫ = ⟪f, ksq g⟫ := by
  simp only [ksq_apply, sum_inner, inner_sum, inner_mom_left]

theorem mom_ksq (j : Fin 3) (f : D) : mom j (ksq f) = ksq (mom j f) := by
  simp only [ksq_apply, map_sum, mom_comm j]

@[simp] theorem par_ksq (f : D) : par (ksq f) = ksq (par f) := by simp [ksq_apply]

@[simp] theorem ann_P (f : D) (j : Fin 3) (φ : Fock D) :
    ann f (dΓ (mom j) φ) = dΓ (mom j) (ann f φ) + ann (mom j f) φ := ann_dΓ (inner_mom_left j f) φ

theorem P_comm (i j : Fin 3) (φ : Fock D) : dΓ (mom i) (dΓ (mom j) φ) = dΓ (mom j) (dΓ (mom i) φ) :=
  dΓ_comm (mom_comm i j) φ

theorem inner_P_left (j : Fin 3) (φ ψ : Fock D) : ⟪dΓ (mom j) φ, ψ⟫ = ⟪φ, dΓ (mom j) ψ⟫ :=
  inner_dΓ_left (inner_mom_left j) φ ψ

/-! ### Parity -/

theorem inner_par_par (f g : D) : ⟪par f, par g⟫ = ⟪f, g⟫ := by rw [inner_par_left, par_par]

theorem inner_eq_zero_of_par {f g : D} (hf : par f = f) (hg : par g = -g) : ⟪f, g⟫ = 0 := by
  have := inner_par_par f g
  --> this : ⟪par f, par g⟫ = ⟪f, g⟫
  rw [hf, hg, inner_neg_right] at this
  --> this : -⟪f, g⟫ = ⟪f, g⟫
  linarith

@[simp] theorem Γ_par_ann (f : D) (φ : Fock D) : Γ par (ann f φ) = ann (par f) (Γ par φ) :=
  (ann_Γ (inner_par_par f) φ).symm

@[simp] theorem Γ_par_P (j : Fin 3) (φ : Fock D) : Γ par (dΓ (mom j) φ) = -dΓ (mom j) (Γ par φ) := by
  rw [← dΓ_neg]; /-> ⊢ (Γ par) ((dΓ (mom j)) φ) = (dΓ (-mom j)) ((Γ par) φ) -/ exact (dΓ_Γ (by simp) φ).symm

@[simp] theorem Γ_par_par (φ : Fock D) : Γ par (Γ par φ) = φ := by induction φ <;> simp [*]

theorem inner_Γ_par_left (φ ψ : Fock D) : ⟪Γ par φ, ψ⟫ = ⟪φ, Γ par ψ⟫ := inner_Γ_left inner_par_left φ ψ

/-! ### The full momentum -/

/-- `P_j + a†(F_j) + a(F_j)`. -/
def Pf (F : Fin 3 → D) (j : Fin 3) : Fock D →ₗ[ℝ] Fock D := dΓ (mom j) + cre (F j) + ann (F j)

variable (F G : Fin 3 → D)

theorem Pf_apply (j : Fin 3) (φ : Fock D) : Pf F j φ = dΓ (mom j) φ + cre (F j) φ + ann (F j) φ := rfl

theorem Pf_vac (j : Fin 3) : Pf F j vac = cre (F j) vac := by simp [Pf_apply]

theorem Pf_cre (j : Fin 3) (u : D) (φ : Fock D) :
    Pf F j (cre u φ) = cre u (Pf F j φ) + cre (mom j u) φ + ⟪F j, u⟫ • φ := by
  simp [Pf_apply, cre_comm u]; /-> ⊢ (cre u) ((dΓ (mom j)) φ) + (cre ((mom j) u)) φ + (cre (F j)) ((cre u) φ) + ((cre u) ((ann (F j)) φ) + ⟪F j, u⟫ • φ) = (cre u) ((dΓ (mom j)) φ) + (cre (F j)) ((cre u) φ) + (cre u) ((ann (F j)) φ) + (cre ((mom j) u)) φ + ⟪F j, u⟫ • φ -/ abel

theorem ann_Pf (j : Fin 3) (u : D) (φ : Fock D) :
    ann u (Pf F j φ) = Pf F j (ann u φ) + ann (mom j u) φ + ⟪u, F j⟫ • φ := by
  simp [Pf_apply, ann_comm u]; /-> ⊢ (dΓ (mom j)) ((ann u) φ) + (ann ((mom j) u)) φ + ((cre (F j)) ((ann u) φ) + ⟪u, F j⟫ • φ) + (ann (F j)) ((ann u) φ) = (dΓ (mom j)) ((ann u) φ) + (cre (F j)) ((ann u) φ) + (ann (F j)) ((ann u) φ) + (ann ((mom j) u)) φ + ⟪u, F j⟫ • φ -/ abel

theorem inner_Pf_left (j : Fin 3) (φ ψ : Fock D) : ⟪Pf F j φ, ψ⟫ = ⟪φ, Pf F j ψ⟫ := by
  simp only [Pf_apply, inner_add_left, inner_add_right, inner_P_left, inner_cre_left, inner_ann_left]; /-> ⊢ ⟪φ, (dΓ (mom j)) ψ⟫ + ⟪φ, (ann (F j)) ψ⟫ + ⟪φ, (cre (F j)) ψ⟫ = ⟪φ, (dΓ (mom j)) ψ⟫ + ⟪φ, (cre (F j)) ψ⟫ + ⟪φ, (ann (F j)) ψ⟫ -/ ring

theorem Pf_add (j : Fin 3) (φ : Fock D) : Pf (F + G) j φ = Pf F j φ + cre (G j) φ + ann (G j) φ := by
  simp [Pf_apply]; /-> ⊢ (dΓ (mom j)) φ + ((cre (F j)) φ + (cre (G j)) φ) + ((ann (F j)) φ + (ann (G j)) φ) = (dΓ (mom j)) φ + (cre (F j)) φ + (ann (F j)) φ + (cre (G j)) φ + (ann (G j)) φ -/ abel

theorem Pf_comm (hF : ∀ i j, mom i (F j) = mom j (F i)) (i j : Fin 3) (φ : Fock D) :
    Pf F i (Pf F j φ) = Pf F j (Pf F i φ) := by
  simp [Pf_apply, P_comm i j, hF i j, cre_comm (F i), ann_comm (F i), real_inner_comm (F i)]; abel

/-! ### The shifted Hamiltonian, without the constant -α -/

def Ham : Fock D →ₗ[ℝ] Fock D := num + ∑ j, (dΓ (mom j) ∘ₗ dΓ (mom j) + (2 : ℝ) • cre (F j) ∘ₗ dΓ (mom j) +
  (2 : ℝ) • dΓ (mom j) ∘ₗ ann (F j) + cre (F j) ∘ₗ cre (F j) + ann (F j) ∘ₗ ann (F j) +
  (2 : ℝ) • cre (F j) ∘ₗ ann (F j))

theorem Ham_apply (φ : Fock D) : Ham F φ = num φ + ∑ j, (dΓ (mom j) (dΓ (mom j) φ) +
    (2 : ℝ) • cre (F j) (dΓ (mom j) φ) + (2 : ℝ) • dΓ (mom j) (ann (F j) φ) + cre (F j) (cre (F j) φ) +
    ann (F j) (ann (F j) φ) + (2 : ℝ) • cre (F j) (ann (F j) φ)) := by
  simp only [Ham, LinearMap.add_apply, LinearMap.sum_apply, LinearMap.smul_apply, LinearMap.comp_apply]

attribute [irreducible] ksq Pf Ham

theorem Ham_vac : Ham F vac = ∑ j, cre (F j) (cre (F j) vac) := by simp [Ham_apply]

theorem Ham_cre (u : D) (φ : Fock D) : Ham F (cre u φ) = cre u (Ham F φ) + cre (u + ksq u) φ +
    (2 : ℝ) • ∑ j, (cre (mom j u) (Pf F j φ) + ⟪F j, u⟫ • Pf F j φ) := by
  simp only [Ham_apply, Pf_apply, ksq_apply, num_cre, dΓ_cre, ann_cre, map_add, map_smul, map_sum, cre_add,
    cre_sum, cre_comm (F _) u, cre_comm (F _) (mom _ u)]
  simp only [Fin.sum_univ_three]
  module

theorem inner_Ham_left (φ ψ : Fock D) : ⟪Ham F φ, ψ⟫ = ⟪φ, Ham F ψ⟫ := by
  simp only [Ham_apply, inner_add_left, inner_add_right, inner_P_left, inner_cre_left, inner_ann_left,
    inner_num_left, inner_sum, sum_inner, real_inner_smul_left, real_inner_smul_right]
  congr! 2; /-> x✝ : Fin 3;  a✝ : x✝ ∈ Finset.univ  ⊢ (long) -/ ring

/-- The pull-through formula. -/
theorem ann_Ham (u : D) (φ : Fock D) : ann u (Ham F φ) = Ham F (ann u φ) + ann (u + ksq u) φ +
    (2 : ℝ) • ∑ j, (Pf F j (ann (mom j u) φ) + ⟪F j, u⟫ • Pf F j φ) := by
  refine ext_inner_right ℝ fun ψ => ?_
  --> ψ : Fock D  ⊢ ⟪(ann u) ((Ham F) φ), ψ⟫ = ⟪…, ψ⟫
  simp only [inner_add_left, inner_add_right, inner_Pf_left, inner_Ham_left, inner_ann_left, Ham_cre,
    inner_sum, sum_inner, real_inner_smul_left, real_inner_smul_right]

theorem Ham_add (φ : Fock D) : Ham (F + G) φ = Ham F φ + ∑ j, ((2 : ℝ) • cre (G j) (Pf F j φ) +
    (2 : ℝ) • Pf F j (ann (G j) φ) + cre (G j) (cre (G j) φ) + ann (G j) (ann (G j) φ) +
    (2 : ℝ) • cre (G j) (ann (G j) φ)) := by
  rw [Ham_apply, Ham_apply, add_assoc, ← Finset.sum_add_distrib]
  congr! 2 with j
  --> j : Fin 3;  a✝ : j ∈ Finset.univ  ⊢ (long)
  simp only [Pf_apply, Pi.add_apply, cre_add, ann_add, map_add, cre_comm (F j) (G j), ann_comm (F j) (G j)]
  module

theorem Ham_eq_Pf (φ : Fock D) : Ham F φ = num φ +
    ∑ j, (Pf F j (Pf F j φ) - cre (mom j (F j)) φ - ann (mom j (F j)) φ - ⟪F j, F j⟫ • φ) := by
  rw [Ham_apply]
  --> ⊢ num φ + ∑ j, ((dΓ (mom j)) ((dΓ (mom j)) φ) + 2 • (cre (F j)) ((dΓ (mom j)) φ) + 2 • (dΓ (mom j)) ((ann (F j)) φ) + (cre (F j)) ((cre (F j)) φ) + (ann (F j)) ((ann (F j)) φ) + 2 • (cre (F j)) ((ann (F j)) φ)) = …
  congr! 2 with j
  --> j : Fin 3;  a✝ : j ∈ Finset.univ  ⊢ … + 2 • (cre (F j)) ((ann (F j)) φ) = … - ⟪F j, F j⟫ • φ
  simp only [Pf_apply, map_add, dΓ_cre, ann_cre, ann_P]
  module

theorem inner_Ham_self (φ : Fock D) : ⟪φ, Ham F φ⟫ = ⟪φ, num φ⟫ + ∑ j, (‖dΓ (mom j) φ‖ ^ 2 +
    4 * ⟪ann (F j) φ, dΓ (mom j) φ⟫ + 2 * ⟪φ, ann (F j) (ann (F j) φ)⟫ + 2 * ‖ann (F j) φ‖ ^ 2) := by
  simp only [Ham_apply, inner_add_right, inner_sum, real_inner_smul_right, inner_cre_right,
    ← real_inner_self_eq_norm_sq, ← inner_P_left _ φ]
  --> ⊢ ⟪φ, num φ⟫ + ∑ x, (⟪(dΓ (mom x)) φ, (dΓ (mom x)) φ⟫ + 2 * ⟪(ann (F x)) φ, (dΓ (mom x)) φ⟫ + 2 * ⟪(dΓ (mom x)) φ, (ann (F x)) φ⟫ + ⟪(ann (F x)) ((ann (F x)) φ), φ⟫ + ⟪φ, (ann (F x)) ((ann (F x)) φ)⟫ + 2 * ⟪(ann (F x)) φ, (ann (F x)) φ⟫) = ⟪φ, num φ⟫ + ∑ x, (⟪(dΓ (mom x)) φ, (dΓ (mom x)) φ⟫ + 4 * ⟪(ann (F x)) φ, (dΓ (mom x)) φ⟫ + 2 * ⟪φ, (ann (F x)) ((ann (F x)) φ)⟫ + 2 * ⟪(ann (F x)) φ, (ann (F x)) φ⟫)
  congr! 2 with j
  --> j : Fin 3;  a✝ : j ∈ Finset.univ
  --> ⊢ ⟪(dΓ (mom j)) φ, (dΓ (mom j)) φ⟫ + 2 * ⟪(ann (F j)) φ, (dΓ (mom j)) φ⟫ + 2 * ⟪(dΓ (mom j)) φ, (ann (F j)) φ⟫ + ⟪(ann (F j)) ((ann (F j)) φ), φ⟫ + ⟪φ, (ann (F j)) ((ann (F j)) φ)⟫ + 2 * ⟪(ann (F j)) φ, (ann (F j)) φ⟫ = ⟪(dΓ (mom j)) φ, (dΓ (mom j)) φ⟫ + 4 * ⟪(ann (F j)) φ, (dΓ (mom j)) φ⟫ + 2 * ⟪φ, (ann (F j)) ((ann (F j)) φ)⟫ + 2 * ⟪(ann (F j)) φ, (ann (F j)) φ⟫
  rw [real_inner_comm φ, real_inner_comm (ann _ _) (dΓ _ _)]; /-> ⊢ … + 2 * ⟪(ann (F j)) φ, (dΓ (mom j)) φ⟫ + ⟪φ, (ann (F j)) ((ann (F j)) φ)⟫ + ⟪φ, (ann (F j)) ((ann (F j)) φ)⟫ + 2 * ⟪(ann (F j)) φ, (ann (F j)) φ⟫ = … -/ ring

theorem Γ_par_Pf (hF : ∀ j, par (F j) = -F j) (j : Fin 3) (φ : Fock D) :
    Γ par (Pf F j φ) = -Pf F j (Γ par φ) := by simp [Pf_apply, hF]; /-> ⊢ -(dΓ (mom j)) ((Γ par) φ) + -(cre (F j)) ((Γ par) φ) + -(ann (F j)) ((Γ par) φ) = -(ann (F j)) ((Γ par) φ) + (-(cre (F j)) ((Γ par) φ) + -(dΓ (mom j)) ((Γ par) φ)) -/ abel

theorem Γ_par_Ham (hF : ∀ j, par (F j) = -F j) (φ : Fock D) : Γ par (Ham F φ) = Ham F (Γ par φ) := by
  simp [Ham_apply, hF]

/-- The form of `Ham` only sees the projection of `F'` on an invariant subspace. -/
theorem inner_Γ_Ham_Γ {U : D →ₗ[ℝ] D'} {F : Fin 3 → D} {F' : Fin 3 → D'} (hU : ∀ f g, ⟪U f, U g⟫ = ⟪f, g⟫)
    (hk : ∀ j g, mom j (U g) = U (mom j g)) (hF : ∀ j g, ⟪F' j, U g⟫ = ⟪F j, g⟫) (φ ψ : Fock D) :
    ⟪Γ U φ, Ham F' (Γ U ψ)⟫ = ⟪φ, Ham F ψ⟫ := by
  simp only [Ham_apply, inner_add_right, inner_sum, real_inner_smul_right, inner_cre_right, ← Γ_num,
    dΓ_Γ (hk _), ann_Γ (hF _), inner_Γ_Γ hU]

/-! ### Lieb-Yamazaki -/

/-- `T_j = P_j + a†(F_j - G_j) + a(F_j + G_j)`. Its adjoint is `TLY F (-G) j`. -/
def TLY (j : Fin 3) : Fock D →ₗ[ℝ] Fock D := Pf F j - (cre (G j) - ann (G j))

theorem TLY_apply (j : Fin 3) (φ : Fock D) : TLY F G j φ = Pf F j φ - (cre (G j) φ - ann (G j) φ) := rfl

theorem inner_TLY_right (j : Fin 3) (φ ψ : Fock D) : ⟪φ, TLY F G j ψ⟫ = ⟪TLY F (-G) j φ, ψ⟫ := by
  simp [TLY_apply, inner_sub_left, inner_add_left, inner_sub_right, inner_Pf_left, inner_cre_left, inner_ann_left]
  --> ⊢ ⟪φ, (cre (G j)) ψ⟫ - ⟪φ, (ann (G j)) ψ⟫ = -⟪φ, (ann (G j)) ψ⟫ + ⟪φ, (cre (G j)) ψ⟫
  ring

/-- The linear term k·(G - F) of `hLY`. -/
def sLY : D := ∑ j, mom j (G j - F j)

/-- The constant term of `hLY`, which is normally ordered. -/
def cLY : ℝ := ∑ j, ⟪G j - F j, G j - F j⟫

/-- The quadratic Hamiltonian `Ham - T†·T`. -/
def hLY : Fock D →ₗ[ℝ] Fock D := num + cre (sLY F G) + ann (sLY F G) - cLY F G • LinearMap.id +
  ∑ j, (cre (G j) ∘ₗ cre (G j) + ann (G j) ∘ₗ ann (G j) - (2 : ℝ) • cre (G j) ∘ₗ ann (G j))

theorem hLY_apply (φ : Fock D) : hLY F G φ = num φ + cre (sLY F G) φ + ann (sLY F G) φ - cLY F G • φ +
    ∑ j, (cre (G j) (cre (G j) φ) + ann (G j) (ann (G j) φ) - (2 : ℝ) • cre (G j) (ann (G j) φ)) := by
  simp only [hLY, LinearMap.add_apply, LinearMap.sub_apply, LinearMap.sum_apply, LinearMap.smul_apply,
    LinearMap.comp_apply, LinearMap.id_apply]

attribute [irreducible] TLY hLY

theorem inner_hLY_left (φ ψ : Fock D) : ⟪hLY F G φ, ψ⟫ = ⟪φ, hLY F G ψ⟫ := by
  simp only [hLY_apply, inner_add_left, inner_add_right, inner_sub_left, inner_sub_right, inner_cre_left,
    inner_ann_left, inner_num_left, Fin.sum_univ_three, real_inner_smul_left, real_inner_smul_right]
  ring

/-- The Lieb-Yamazaki identity, for arbitrary `G`. -/
theorem Ham_eq_LY (φ : Fock D) : Ham F φ = ∑ j, TLY F (-G) j (TLY F G j φ) + hLY F G φ := by
  simp only [Ham_eq_Pf, hLY_apply, sLY, cLY, TLY_apply, map_sub, Pi.neg_apply, cre_neg, ann_neg, Pf_cre, ann_Pf,
    ann_cre, cre_sum, ann_sum, cre_sub, ann_sub, inner_sub_left, inner_sub_right, inner_neg_left,
    map_neg, real_inner_comm (F _) (G _)]
  simp only [Fin.sum_univ_three]
  module

theorem inner_Ham_eq_LY (φ : Fock D) : ⟪φ, Ham F φ⟫ = ∑ j, ‖TLY F G j φ‖ ^ 2 + ⟪φ, hLY F G φ⟫ := by
  simp only [Ham_eq_LY F G, inner_add_right, inner_sum, inner_TLY_right F (-G), neg_neg,
    real_inner_self_eq_norm_sq]

theorem Γ_par_TLY (hF : ∀ j, par (F j) = -F j) (hG : ∀ j, par (G j) = -G j) (j : Fin 3) (φ : Fock D) :
    Γ par (TLY F G j φ) = -TLY F G j (Γ par φ) := by simp [TLY_apply, Γ_par_Pf F hF, hG]; /-> ⊢ -(Pf F j) ((Γ par) φ) - (-(cre (G j)) ((Γ par) φ) + (ann (G j)) ((Γ par) φ)) = (cre (G j)) ((Γ par) φ) - (ann (G j)) ((Γ par) φ) - (Pf F j) ((Γ par) φ) -/ abel

/-- `Ham F ≥ -c` on even polynomials. The true `c` is about 0.0865. -/
def EvenBound (c : ℝ) : Prop := ∀ φ : Fock D, Γ par φ = φ → 0 ≤ ⟪φ, Ham F φ⟫ + c * ‖φ‖ ^ 2

end Fock
end
end

section -- Fock.Fuse
/-! The fusion rule of (1, P, H), and the space of labels. -/

open scoped RealInnerProductSpace

noncomputable section

namespace Fock

/-- The operators 1, P_j, H of a subsystem. -/
inductive Ch
  | S
  | P (j : Fin 3)
  | H
  deriving Fintype

/-- The operators of a union, from products `X α β` of the operators of its two parts. -/
def fuse {V : Type} [AddCommMonoid V] [Module ℝ V] (X : Ch → Ch → V) : Ch → V
  | .S => X .S .S
  | .P j => X (.P j) .S + X .S (.P j)
  | .H => X .H .S + X .S .H + (2 : ℝ) • ∑ j, X (.P j) (.P j)

theorem map_fuse {V V' : Type} [AddCommMonoid V] [Module ℝ V] [AddCommMonoid V'] [Module ℝ V'] (L : V →ₗ[ℝ] V')
    (X : Ch → Ch → V) (μ : Ch) : L (fuse X μ) = fuse (fun α β => L (X α β)) μ := by
  cases μ <;> simp only [fuse, L.map_add, L.map_smul, map_sum]

def Ch.deg : Ch → ℕ
  | .S => 0
  | .P _ => 1
  | .H => 2

structure LabPkg : Type 1 where
  V : Type
  [grp : NormedAddCommGroup V]
  [ips : InnerProductSpace ℝ V]
  [cpl : CompleteSpace V]
  e : ℕ → V
  inner : ∀ t t', ⟪e t, e t'⟫ = if t = t' then 1 else 0

theorem LabPkg.nonempty : Nonempty LabPkg :=
  ⟨⟨lp (fun _ : ℕ => ℝ) 2, fun t => lp.single 2 t 1, fun t t' => by simp [lp.inner_single_left, Pi.single_apply]⟩⟩

@[irreducible] def labPkg : LabPkg := Classical.choice LabPkg.nonempty

/-- The space of labels, ℓ². -/
def Lab : Type := labPkg.V

instance Lab.instNormedAddCommGroup : NormedAddCommGroup Lab := labPkg.grp
instance Lab.instInnerProductSpace : InnerProductSpace ℝ Lab := labPkg.ips
instance Lab.instCompleteSpace : CompleteSpace Lab := labPkg.cpl

def Lab.e : ℕ → Lab := labPkg.e

theorem Lab.inner_e (t t' : ℕ) : ⟪e t, e t'⟫ = if t = t' then 1 else 0 := labPkg.inner t t'

attribute [irreducible] Lab Lab.e

def Lab.mean (M : ℕ) : Lab := ∑ t ∈ Finset.range M, √(M : ℝ)⁻¹ • e t

theorem Lab.norm_mean {M : ℕ} (h : M ≠ 0) : ‖mean M‖ = 1 := by
  rw [norm_eq_sqrt_real_inner, mean, (orthonormal_iff_ite.2 inner_e).inner_sum]
  --> ⊢ √(∑ i ∈ Finset.range M, (starRingEnd ℝ) √(↑M)⁻¹ * √(↑M)⁻¹) = 1
  simp [← mul_inv, h]

end Fock
end
end

section -- Fock.Word
/-! Words of phonons and end-of-element marks, and the recursion for the compressed operators 1, P, H. -/

open scoped RealInnerProductSpace Nat

noncomputable section

namespace Fock

variable {D : Type} [NormedAddCommGroup D] [InnerProductSpace ℝ D]

variable (D) in
structure WordPkg : Type 1 where
  V : Type
  [grp : NormedAddCommGroup V]
  [ips : InnerProductSpace ℝ V]
  nil : V
  app : D →ₗ[ℝ] V →ₗ[ℝ] V
  mark : ℕ → V →ₗ[ℝ] V
  wt : (D →ₗ[ℝ] D) → V →ₗ[ℝ] V
  nn : ‖nil‖ = 1
  na u x : ⟪nil, app u x⟫ = 0
  ma m u x z : ⟪mark m x, app u z⟫ = 0
  aa u v x z : ⟪app u x, app v z⟫ = ⟪u, v⟫ * ⟪x, z⟫
  mm m n x z : ⟪mark m x, mark n z⟫ = if m = n then ⟪x, z⟫ else 0
  wn y : wt y nil = nil
  wa y u x : wt y (app u x) = app (y u) (wt y x)
  wm y m x : wt y (mark m x) = mark m (wt y x)
  wi x : wt .id x = x
  ww y y' x z : (∀ u v, ⟪u, y v⟫ = ⟪y' u, y' v⟫) → ⟪x, wt y z⟫ = ⟪wt y' x, wt y' z⟫

theorem WordPkg.nonempty : Nonempty (WordPkg D) := by
  refine ⟨Free (WithLp 2 (D × Lab)), .nil, Free.cons ∘ₗ (WithLp.linearEquiv 2 ℝ _).symm.toLinearMap ∘ₗ .inl ℝ D Lab,
    fun m => Free.cons (.toLp 2 (0, Lab.e m)), fun y => Free.map ((y.prodMap .id).withLpMap 2), ?_, ?_, ?_, ?_, ?_, ?_, ?_, ?_, ?_,
    fun y y' x z h => Free.inner_map x z (by simp [h])⟩ <;> simp [Lab.inner_e]

variable (D) in
@[irreducible] def wordPkg : WordPkg D := Classical.choice WordPkg.nonempty

variable (D) in
def Word : Type := (wordPkg D).V

namespace Word

instance instNormedAddCommGroup : NormedAddCommGroup (Word D) := (wordPkg D).grp
instance instInnerProductSpace : InnerProductSpace ℝ (Word D) := (wordPkg D).ips

/-- The empty word. -/
def nil : Word D := (wordPkg D).nil
/-- Appends a phonon. -/
def app : D →ₗ[ℝ] Word D →ₗ[ℝ] Word D := (wordPkg D).app
/-- Closes an element that has `m` phonons. -/
def mark : ℕ → Word D →ₗ[ℝ] Word D := (wordPkg D).mark
/-- Applies an operator to every phonon. -/
def wt : (D →ₗ[ℝ] D) → Word D →ₗ[ℝ] Word D := (wordPkg D).wt

section
variable (y : D →ₗ[ℝ] D) (m n : ℕ) (u v : D) (x z : Word D)

@[simp] theorem norm_nil : ‖(nil : Word D)‖ = 1 := (wordPkg D).nn
@[simp] theorem inner_nil_app : ⟪nil, app u x⟫ = 0 := (wordPkg D).na u x
@[simp] theorem inner_mark_app : ⟪mark m x, app u z⟫ = 0 := (wordPkg D).ma m u x z
@[simp] theorem inner_app_app : ⟪app u x, app v z⟫ = ⟪u, v⟫ * ⟪x, z⟫ := (wordPkg D).aa u v x z
@[simp] theorem inner_mark_mark : ⟪mark m x, mark n z⟫ = if m = n then ⟪x, z⟫ else 0 := (wordPkg D).mm m n x z
@[simp] theorem wt_nil : wt y nil = nil := (wordPkg D).wn y
@[simp] theorem wt_app : wt y (app u x) = app (y u) (wt y x) := (wordPkg D).wa y u x
@[simp] theorem wt_mark : wt y (mark m x) = mark m (wt y x) := (wordPkg D).wm y m x
@[simp] theorem wt_id : wt .id x = x := (wordPkg D).wi x

theorem inner_wt {y y' : D →ₗ[ℝ] D} (h : ∀ u v, ⟪u, y v⟫ = ⟪y' u, y' v⟫) (x z : Word D) :
    ⟪x, wt y z⟫ = ⟪wt y' x, wt y' z⟫ := (wordPkg D).ww y y' x z h

attribute [irreducible] Word nil app mark wt

@[simp] theorem inner_app_nil : ⟪app u x, nil⟫ = 0 := by rw [real_inner_comm, inner_nil_app]
@[simp] theorem inner_app_mark : ⟪app u x, mark m z⟫ = 0 := by rw [real_inner_comm, inner_mark_app]

end

variable (D) in
/-- `X μ cr an` is the part of `O_μ χ` in which `cr` phonons of the current element were created, and `an` annihilated. -/
abbrev Mid := Ch → ℕ → ℕ → Word D

def obs (μ : Ch) (cr an : ℕ) : Mid D →ₗ[ℝ] Word D := ⟨⟨(· μ cr an), fun _ _ => rfl⟩, fun _ _ => rfl⟩

theorem fuse_apply (X : Ch → Ch → Mid D →ₗ[ℝ] Word D) (μ : Ch) (Y : Mid D) : fuse X μ Y = fuse (X · · Y) μ :=
  map_fuse (LinearMap.applyₗ Y) X μ

variable (s : Ch → D) (u : D) (X : Mid D) (Y : Ch → Word D) (j : ℕ) (μ : Ch) (cr an : ℕ)

def emitAux (an : ℕ) : ℕ → Ch → Mid D →ₗ[ℝ] Word D
  | 0, μ => obs μ 0 an
  | cr + 1, μ => obs μ (cr + 1) an + fuse (fun α β => app (s β) ∘ₗ emitAux an cr α) μ

def emit : Mid D →ₗ[ℝ] Mid D := .pi fun μ => .pi fun cr => .pi fun an => emitAux s an cr μ

theorem emit_apply : emit s X μ cr an =
    X μ cr an + if cr = 0 then 0 else fuse (fun α β => app (s β) (emit s X α (cr - 1) an)) μ := by
  cases cr
  --> ⊢ (emit s) X μ 0 an = X μ 0 an + if 0 = 0 then 0 else fuse (fun α β => (app (s β)) ((emit s) X α (0 - 1) an)) μ
  exacts [(add_zero _).symm, congrArg (X μ _ an + ·) (fuse_apply ..)]

/-- The empty state. -/
def init : Ch → Word D
  | .S => nil
  | .P _ => 0
  | .H => 0

/-- Adds `t` to H. -/
def addConst (t : ℝ) : (Ch → Word D) →ₗ[ℝ] Ch → Word D := .pi fun
  | .H => .proj Ch.H + t • .proj Ch.S
  | μ => .proj μ

@[simp] theorem addConst_S (t : ℝ) : addConst t Y .S = Y .S := rfl
@[simp] theorem addConst_P (t : ℝ) (i : Fin 3) : addConst t Y (.P i) = Y (.P i) := rfl
@[simp] theorem addConst_H (t : ℝ) : addConst t Y .H = Y .H + t • Y .S := rfl

/-- Opens an element with the sources `s`. -/
def enter : (Ch → Word D) →ₗ[ℝ] Mid D :=
  emit s ∘ₗ .pi fun μ => .pi fun cr => .pi fun an => if cr = 0 ∧ an = 0 then .proj μ else 0

theorem enter_apply : enter s Y μ cr an = (if cr = 0 ∧ an = 0 then Y μ else 0) +
    if cr = 0 then 0 else fuse (fun α β => app (s β) (enter s Y α (cr - 1) an)) μ :=
  (emit_apply ..).trans (congrArg (· + _) (by simp only [LinearMap.pi_apply, DFunLike.ite_apply]; /-> ⊢ (if cr = 0 ∧ an = 0 then (LinearMap.proj μ) Y else 0 Y) = if cr = 0 ∧ an = 0 then Y μ else 0 -/ rfl))

/-- Closes an element in which the state has `j` phonons. -/
def leave : Mid D →ₗ[ℝ] Ch → Word D := .pi fun μ => ∑ cr ∈ Finset.range 3, ∑ an ∈ Finset.range 3,
  (√(j + cr - an)! / (j + cr)!) • mark (j + cr - an) ∘ₗ obs μ cr an

theorem leave_apply : leave j X μ = ∑ cr ∈ Finset.range 3, ∑ an ∈ Finset.range 3,
    (√(j + cr - an)! / (j + cr)!) • mark (j + cr - an) (X μ cr an) := rfl

variable [OneBody D]

/-- The one-body parts of 1, P, H. -/
def oneOp : Ch → D →ₗ[ℝ] D
  | .S => .id
  | .P j => mom j
  | .H => .id + ksq

/-- Appends the phonon `u` to the state. -/
def push : Mid D →ₗ[ℝ] Mid D := emit s ∘ₗ .pi fun μ => .pi fun cr => .pi fun an =>
  fuse (fun α β => app (oneOp β u) ∘ₗ obs α cr an) μ + if an = 0 then 0 else fuse (fun α β => ⟪s β, u⟫ • obs α cr (an - 1)) μ

theorem push_apply : push s u X μ cr an = fuse (fun α β => app (oneOp β u) (X α cr an)) μ +
    (if an = 0 then 0 else fuse (fun α β => ⟪s β, u⟫ • X α cr (an - 1)) μ) +
    if cr = 0 then 0 else fuse (fun α β => app (s β) (push s u X α (cr - 1) an)) μ :=
  (emit_apply ..).trans (congrArg (· + _) (by
    --> ⊢ (LinearMap.pi fun μ => LinearMap.pi fun cr => LinearMap.pi fun an => fuse (fun α β => app ((oneOp β) u) ∘ₗ obs α cr an) μ + if an = 0 then 0 else fuse (fun α β => ⟪s β, u⟫ • obs α cr (an - 1)) μ) X μ cr an = fuse (fun α β => (app ((oneOp β) u)) (X α cr an)) μ + if an = 0 then 0 else fuse (fun α β => ⟪s β, u⟫ • X α cr (an - 1)) μ
    simp only [LinearMap.pi_apply, LinearMap.add_apply, DFunLike.ite_apply, fuse_apply]; /-> ⊢ (fuse (fun x1 x2 => (app ((oneOp x2) u) ∘ₗ obs x1 cr an) X) μ + if an = 0 then 0 X else fuse (fun x1 x2 => (⟪s x2, u⟫ • obs x1 cr (an - 1)) X) μ) = … -/ rfl))

/-- The sources when the cloud `f` is shifted away (`θ = 0`) or not (`θ = 1`). -/
def source (θ : ℝ) (f : D) (β : Ch) : D := (if β.deg = 0 then 0 else if β.deg = 1 then 1 - θ else -θ) • oneOp β f

attribute [irreducible] enter leave push addConst

theorem exists_pushL : ∃ Φ : D →ₗ[ℝ] Mid D →ₗ[ℝ] Mid D, ∀ u, Φ u = push s u := exists_linear _ fun c u v => by
  --> ⊢ push s (c • u + v) = c • push s u + push s v
  refine LinearMap.ext fun X => funext₃ fun μ cr an => ?_
  --> X : Mid D;  μ : Ch;  cr an : ℕ
  --> ⊢ (push s (c • u + v)) X μ cr an = (c • push s u + push s v) X μ cr an
  change _ = c • push s u X μ cr an + push s v X μ cr an
  --> ⊢ (push s (c • u + v)) X μ cr an = c • (push s u) X μ cr an + (push s v) X μ cr an
  have lin (A B : Ch → Ch → Word D) (μ) : fuse (fun α β => c • A α β + B α β) μ = c • fuse A μ + fuse B μ := by
    cases μ <;> simp only [fuse, Fin.sum_univ_three] <;> module
  induction cr generalizing μ <;> rw [push_apply, push_apply s u, push_apply s v] <;>
    simp only [*, Nat.succ_ne_zero, Nat.add_sub_cancel, if_true, if_false, map_add, map_smul, LinearMap.add_apply,
      LinearMap.smul_apply, inner_add_right, inner_smul_right, add_smul, mul_smul] <;> split <;> module

/-- `push` as a bilinear map. -/
def pushL : D →ₗ[ℝ] Mid D →ₗ[ℝ] Mid D := (exists_pushL s).choose

@[simp] theorem pushL_apply : pushL s u = push s u := (exists_pushL s).choose_spec u

end Word

end Fock
end
end

section -- Energy.Forms
/-! Three bilinear forms that are closed under adding a phonon and leaving an unshifted element. They give H - P². -/

namespace Energy
open Finset Fock Fock.Word
open scoped RealInnerProductSpace Nat
noncomputable section
set_option maxHeartbeats 200000

variable {D : Type} [NormedAddCommGroup D] [InnerProductSpace ℝ D] {X Y : Mid D} {s : Ch → D} {i j : ℕ} {c : ℝ}

def pair (α β : Ch) (cr an : ℕ) : Mid D →ₗ[ℝ] Mid D →ₗ[ℝ] ℝ := (innerₗ _).compl₁₂ (obs α cr 0) (obs β 0 an)

@[simp] theorem pair_apply (α β cr an) : pair α β cr an X Y = ⟪X α cr 0, Y β 0 an⟫ := rfl

/-- The part of H - P² + c that keeps the number of phonons. -/
def rest (c : ℝ) : Mid D →ₗ[ℝ] Mid D →ₗ[ℝ] ℝ := (2⁻¹ : ℝ) • (pair .S .H 0 0 + pair .H .S 0 0) - ∑ j, pair (.P j) (.P j) 0 0 + c • pair .S .S 0 0

/-- Twice the part that lowers it. -/
def cross : Mid D →ₗ[ℝ] Mid D →ₗ[ℝ] ℝ := pair .S .H 0 1 + pair .H .S 1 0

theorem rest_apply : rest c X Y = 2⁻¹ * (⟪X .S 0 0, Y .H 0 0⟫ + ⟪X .H 0 0, Y .S 0 0⟫) - ∑ j, ⟪X (.P j) 0 0, Y (.P j) 0 0⟫ + c * ⟪X .S 0 0, Y .S 0 0⟫ := rfl

theorem cross_apply : cross X Y = ⟪X .S 0 0, Y .H 0 1⟫ + ⟪X .H 1 0, Y .S 0 0⟫ := rfl

def lower : Mid D →ₗ[ℝ] Mid D := .pi fun _ => .pi fun _ => .pi fun an => (2 * an : ℝ) • obs .S 0 0

theorem cross_lower : cross X (lower Y) = 2 * pair .S .S 0 0 X Y := by simp [cross_apply, lower, obs, inner_smul_right]

def Thin (j : ℕ) (X : Mid D) : Prop := ∀ x cr an, x.deg < 2 * (cr + an) ∨ j < an → X x cr an = 0

theorem Thin.leave_eq (h : Thin j X) (x : Ch) : leave j X x = (√j ! / j !) • mark j (X x 0 0) +
    (√(j - 1)! / j !) • mark (j - 1) (X x 0 1) + (√(j + 1)! / (j + 1)!) • mark (j + 1) (X x 1 0) := by
  have this (cr an) (k : 1 < cr + an) := h x cr an (.inl (by cases x <;> rw [Ch.deg] <;> omega))
  --> this : ∀ (cr an : ℕ), 1 < cr + an → X x cr an = 0
  simp [leave_apply, sum_range_succ, this]

theorem inner_leave {X Y : ℕ → Mid D} {N : ℕ} (hX : ∀ j, Thin j (X j)) (hY : ∀ j, Thin j (Y j)) (X0 : X N = 0) (Y0 : Y N = 0) (α β : Ch) (h : α.deg < 2) :
    ⟪∑ j ∈ range N, leave j (X j) α, ∑ j ∈ range N, leave j (Y j) β⟫ = ∑ j ∈ range N, √j ! / j ! *
      (√j ! / j ! * ⟪X j α 0 0, Y j β 0 0⟫ + √j ! / (j + 1)! * (⟪X j α 0 0, Y (j + 1) β 0 1⟫ + ⟪X (j + 1) α 0 0, Y j β 1 0⟫)) := by
  have a (i j v) : ⟪mark i v, mark (j - 1) (Y j β 0 1)⟫ = if j = i + 1 then ⟪v, Y j β 0 1⟫ else 0 := by
    cases j
    --> ⊢ ⟪(mark i) v, (mark (0 - 1)) (Y 0 β 0 1)⟫ = if 0 = i + 1 then ⟪v, Y 0 β 0 1⟫ else 0
    · simp [hY 0 β 0 1]
    --> ⊢ ⟪(mark i) v, (mark (n✝ + 1 - 1)) (Y (n✝ + 1) β 0 1)⟫ = if n✝ + 1 = i + 1 then ⟪v, Y (n✝ + 1) β 0 1⟫ else 0
    · simp [eq_comm]
  have b {F : ℕ → ℝ} (h : F N = 0) {i} (hi : i ∈ range N) : (∑ j ∈ range N, if j = i + 1 then F j else 0) = F (i + 1) := by
    rw [sum_ite_eq', ite_eq_left_iff]
    --> ⊢ i + 1 ∉ range N → 0 = F (i + 1)
    exact fun t => by rw [← h]; congr 1; rw [mem_range] at hi t; /-> hi : i < N;  t : ¬i + 1 < N  ⊢ N = i + 1 -/ omega
  simp only [(hX _).leave_eq, (hY _).leave_eq, hX _ α 0 1 (.inl h), hX _ α 1 0 (.inl h), map_zero, smul_zero, add_zero, sum_inner]
  --> ⊢ ∑ i ∈ range N, ⟪(√↑i ! / ↑i !) • (mark i) (X i α 0 0), ∑ x ∈ range N, ((√↑x ! / ↑x !) • (mark x) (Y x β 0 0) + (√↑(x - 1)! / ↑x !) • (mark (x - 1)) (Y x β 0 1) + (√↑(x + 1)! / ↑(x + 1)!) • (mark (x + 1)) (Y x β 1 0))⟫ = …
  simp only [inner_sum, inner_add_right, real_inner_smul_left, inner_smul_right, a]
  --> ⊢ ∑ x ∈ range N, ∑ x_1 ∈ range N, (√↑x_1 ! / ↑x_1 ! * (√↑x ! / ↑x ! * ⟪(mark x) (X x α 0 0), (mark x_1) (Y x_1 β 0 0)⟫) + √↑(x_1 - 1)! / ↑x_1 ! * (√↑x ! / ↑x ! * if x_1 = x + 1 then ⟪X x α 0 0, Y x_1 β 0 1⟫ else 0) + √↑(x_1 + 1)! / ↑(x_1 + 1)! * (√↑x ! / ↑x ! * ⟪(mark x) (X x α 0 0), (mark (x_1 + 1)) (Y x_1 β 1 0)⟫)) = …
  simp only [inner_mark_mark, mul_ite, mul_zero, sum_add_distrib, mul_add, ← add_assoc]
  refine congrArg₂ _ (congrArg₂ _ ?_ ?_) (sum_comm.trans ?_) <;> refine sum_congr rfl fun i hi => ?_
  --> i : ℕ;  hi : i ∈ range N
  --> ⊢ (∑ x ∈ range N, if i = x then √↑x ! / ↑x ! * (√↑i ! / ↑i ! * ⟪X i α 0 0, Y x β 0 0⟫) else 0) = √↑i ! / ↑i ! * (√↑i ! / ↑i ! * ⟪X i α 0 0, Y i β 0 0⟫)
  · rw [sum_ite_eq, if_pos hi]
  --> i : ℕ;  hi : i ∈ range N
  --> ⊢ (∑ x ∈ range N, if x = i + 1 then √↑(x - 1)! / ↑x ! * (√↑i ! / ↑i ! * ⟪X i α 0 0, Y x β 0 1⟫) else 0) = √↑i ! / ↑i ! * (√↑i ! / ↑(i + 1)! * ⟪X i α 0 0, Y (i + 1) β 0 1⟫)
  · rw [b (by simp [Y0]) hi, mul_left_comm]; /-> ⊢ √↑i ! / ↑i ! * (√↑(i + 1 - 1)! / ↑(i + 1)! * ⟪X i α 0 0, Y (i + 1) β 0 1⟫) = … -/ rfl
  --> i : ℕ;  hi : i ∈ range N
  --> ⊢ (∑ x ∈ range N, if x = i + 1 then √↑(i + 1)! / ↑(i + 1)! * (√↑x ! / ↑x ! * ⟪X x α 0 0, Y i β 1 0⟫) else 0) = √↑i ! / ↑i ! * (√↑i ! / ↑(i + 1)! * ⟪X (i + 1) α 0 0, Y i β 1 0⟫)
  · rw [b (by simp [X0]) hi]
    --> ⊢ √↑(i + 1)! / ↑(i + 1)! * (√↑(i + 1)! / ↑(i + 1)! * ⟪X (i + 1) α 0 0, Y i β 1 0⟫) = …
    simp only [← mul_assoc, div_mul_div_comm, Real.mul_self_sqrt (Nat.cast_nonneg _)]
    --> ⊢ ↑(i + 1)! / (↑(i + 1)! * ↑(i + 1)!) * ⟪X (i + 1) α 0 0, Y i β 1 0⟫ = ↑i ! / (↑i ! * ↑(i + 1)!) * ⟪X (i + 1) α 0 0, Y i β 1 0⟫
    field_simp

variable [OneBody D] {u v : D}

/-- `push`, without the part of `cross` in which the new phonon is the annihilated one. -/
def spare (s : Ch → D) (u : D) : Mid D →ₗ[ℝ] Mid D := push s u - ⟪s .H, u⟫ • lower

theorem push_zero (x : Ch) : push s u X x 0 0 = fuse (fun α β => app (oneOp β u) (X α 0 0)) x := by rw [push_apply]; /-> ⊢ ((… + if 0 = 0 then 0 else fuse (fun α β => ⟪s β, u⟫ • X α 0 (0 - 1)) x) + if 0 = 0 then 0 else fuse (fun α β => (app (s β)) ((push s u) X α (0 - 1) 0)) x) = fuse (fun α β => (app ((oneOp β) u)) (X α 0 0)) x -/ simp

omit [OneBody D] in
theorem enter_zero (Z x) : enter s Z x 0 0 = Z x := by rw [enter_apply]; /-> ⊢ ((if 0 = 0 ∧ 0 = 0 then Z x else 0) + if 0 = 0 then 0 else fuse (fun α β => (app (s β)) ((enter s) Z α (0 - 1) 0)) x) = Z x -/ simp

theorem pair_push : pair .S .S 0 0 (push s u X) (push s v Y) = ⟪u, v⟫ * pair .S .S 0 0 X Y := by simp [push_zero, fuse, oneOp]

theorem rest_push : rest c (push s u X) (push s v Y) = ⟪u, v⟫ * rest (c + 1) X Y := by
  simp only [rest_apply, push_zero, fuse, oneOp, Fin.sum_univ_three, inner_add_left, inner_add_right, real_inner_smul_left, inner_smul_right,
    inner_app_app, LinearMap.add_apply, LinearMap.id_apply, ksq_apply, inner_mom_left]
  ring

variable (hs : s .S = 0 ∧ ∀ j, s (.P j) = 0)
include hs

theorem cross_spare (h : Thin j Y) : cross X (spare s v Y) =
    ⟪X .S 0 0, app v (Y .H 0 1)⟫ + ⟪X .H 1 0 - app (s .H) (X .S 0 0), app v (Y .S 0 0)⟫ := by
  rw [spare, LinearMap.sub_apply, map_sub, LinearMap.smul_apply, map_smul, cross_lower, cross_apply, push_zero, push_apply]
  --> ⊢ ⟪X Ch.S 0 0, (fuse (fun α β => (app ((oneOp β) v)) (Y α 0 1)) Ch.H + if 1 = 0 then 0 else fuse (fun α β => ⟪s β, v⟫ • Y α 0 (1 - 1)) Ch.H) + if 0 = 0 then 0 else fuse (fun α β => (app (s β)) ((push s v) Y α (0 - 1) 1)) Ch.H⟫ + ⟪X Ch.H 1 0, fuse (fun α β => (app ((oneOp β) v)) (Y α 0 0)) Ch.S⟫ - ⟪s Ch.H, v⟫ • (2 * ((pair Ch.S Ch.S 0 0) X) Y) = …
  simp [fuse, oneOp, hs, h .S 0 1 (.inl two_pos), h (.P _) 0 1 (.inl one_lt_two), inner_add_right, inner_smul_right, inner_sub_left]
  --> ⊢ ⟪X Ch.S 0 0, (app v) (Y Ch.H 0 1)⟫ + ⟪s Ch.H, v⟫ * ⟪X Ch.S 0 0, Y Ch.S 0 0⟫ + ⟪X Ch.H 1 0, (app v) (Y Ch.S 0 0)⟫ - ⟪s Ch.H, v⟫ * (2 * ⟪X Ch.S 0 0, Y Ch.S 0 0⟫) = ⟪X Ch.S 0 0, (app v) (Y Ch.H 0 1)⟫ + (⟪X Ch.H 1 0, (app v) (Y Ch.S 0 0)⟫ - ⟪s Ch.H, v⟫ * ⟪X Ch.S 0 0, Y Ch.S 0 0⟫)
  ring

theorem cross_push (h : Thin i X) (h' : Thin j Y) : cross (push s u X) (spare s v Y) = ⟪u, v⟫ * cross X Y := by
  rw [cross_spare hs h', push_apply _ _ _ _ 1]
  --> ⊢ ⟪(push s u) X Ch.S 0 0, (app v) (Y Ch.H 0 1)⟫ + ⟪((fuse (fun α β => (app ((oneOp β) u)) (X α 1 0)) Ch.H + if 0 = 0 then 0 else fuse (fun α β => ⟪s β, u⟫ • X α 1 (0 - 1)) Ch.H) + if 1 = 0 then 0 else fuse (fun α β => (app (s β)) ((push s u) X α (1 - 1) 0)) Ch.H) - (app (s Ch.H)) ((push s u) X Ch.S 0 0), (app v) (Y Ch.S 0 0)⟫ = ⟪u, v⟫ * (cross X) Y
  simp [push_zero, fuse, oneOp, hs, h .S 1 0 (.inl two_pos), h (.P _) 1 0 (.inl one_lt_two), cross_apply, mul_add]

theorem cross_enter (Z) (h : Thin 0 Y) : cross (enter s Z) (spare s v Y) = 0 := by
  rw [cross_spare hs h, enter_apply _ _ _ 1]
  --> ⊢ ⟪(enter s) Z Ch.S 0 0, (app v) (Y Ch.H 0 1)⟫ + ⟪((if 1 = 0 ∧ 0 = 0 then Z Ch.H else 0) + if 1 = 0 then 0 else fuse (fun α β => (app (s β)) ((enter s) Z α (1 - 1) 0)) Ch.H) - (app (s Ch.H)) ((enter s) Z Ch.S 0 0), (app v) (Y Ch.S 0 0)⟫ = 0
  simp [fuse, hs, h .H 0 1]

end
end Energy
end

section -- Front.Fixed
/-! The two-word fixed-point arithmetic of front.py. -/

namespace Front
open Finset
open Engine (flt)
set_option maxHeartbeats 200000

local macro:max "two^" n:num : term => pure (Lean.quote (2 ^ n.getNat))

theorem of_ite_one {p : Prop} [Decidable p] (h : (if p then 1 else 0) = 1) : p := (ite_ne_right_iff.1 (h.trans_ne one_ne_zero)).1

theorem exists_rem (a : ℕ) {b : ℕ} (h : 0 < b) : ∃ r : ℝ, a = b * (a / b : ℕ) + r ∧ (a % b : ℕ) = r ∧ 0 ≤ r ∧ r ≤ b :=
  ⟨(a % b : ℕ), mod_cast (Nat.div_add_mod a b).symm, rfl, Nat.cast_nonneg _, Nat.cast_le.2 (Nat.mod_lt a h).le⟩

theorem flt_small {v : ℕ} (h : v < 2048) : flt v = 0 := by rw [flt, Nat.div_eq_of_lt h, Nat.cast_zero, mul_zero, zero_mul]

theorem flt_word (m : ℕ) {s e : ℕ} (hs : s < 2) (he : e < 1024) : flt (m * 2048 + s * 1024 + e) = (-1) ^ s * m * 2 ^ (e - 512 : ℤ) := by
  have : (m * 2048 + s * 1024 + e) / 1024 = s + 2 * m ∧ (m * 2048 + s * 1024 + e) % 1024 = e := (Nat.div_mod_unique (by norm_num)).2 ⟨by ring, he⟩
  rw [flt, ← Nat.div_div_eq_div_mul _ 1024 2, this.1, this.2, Nat.add_mul_div_left _ _ two_pos, Nat.div_eq_of_lt hs, zero_add, pow_add, pow_mul,
    neg_one_sq, one_pow, mul_one]

/-- The words `h` and `l` stand for `x` to within `ε` units, unless it is out of range. -/
structure Rep (x : ℝ) (ε h l : ℕ) : Prop where
  pos : 0 < h
  low : l ≤ two^54
  near : h = two^126 ∨ h < two^54 ∧ |((x + 1) * two^53 - h) * two^54 - l| ≤ ε

theorem abs_words {h l : ℕ} (hh : h < two^54) (hl : l ≤ two^54) : |(h * two^54 + l - two^107 : ℝ)| ≤ two^107 := by
  rw [← Nat.add_one_le_iff] at hh
  --> hh : h + 1 ≤ 18014398509481984
  rify at hh hl
  --> hh : ↑h + 1 ≤ 18014398509481984;  hl : ↑l ≤ 18014398509481984
  exact abs_le.2 ⟨by linear_combination two^54 * h.cast_nonneg (α := ℝ) + l.cast_nonneg (α := ℝ), by linear_combination two^54 * hh + hl⟩

variable [Prog] [Spec] {x y : ℝ} {ε δ h l H L n : ℕ}

theorem Rep.ite {p : Prop} [Decidable p] (hl : l ≤ two^54) (k : p → 0 < h ∧ h < two^54 ∧ |((x + 1) * two^53 - h) * two^54 - l| ≤ ε) :
    Rep x ε (if p then h else fwild) l := by
  split_ifs with t
  --> t : p  ⊢ Rep x ε h l
  exacts [⟨(k t).1, hl, .inr (k t).2⟩, fwild_eq ▸ ⟨by decide, hl, .inl rfl⟩]

theorem Rep.gauged (v a b : ℕ) : Rep (flt v * 2 ^ a / 2 ^ b) 0 (fgauged v a b 0) (fgauged v a b 1) := by
  simp only [fgauged_eq, ffix_eq, fbit_eq, zero_ne_one, if_false, if_true]
  generalize ht : v % 1024 + a - (b + 405) = t
  --> t : ℕ;  ht : v % 1024 + a - (b + 405) = t  ⊢ (long)
  have e1 : 2 ^ (54 - t) * 2 ^ min 54 t = two^54 := by rw [← pow_add, Nat.sub_add_min_cancel]; /-> ⊢ 2 ^ 54 = 18014398509481984 -/ rfl
  have e2 : 2 ^ (t - 54) * 2 ^ min 54 t = 2 ^ t := by rw [← pow_add, min_comm, Nat.sub_add_min_cancel]
  have e3 := Nat.div_add_mod (v / 2048 * 2 ^ (t - 54)) (2 ^ (54 - t))
  --> e3 : 2 ^ (54 - t) * (v / 2048 * 2 ^ (t - 54) / 2 ^ (54 - t)) + v / 2048 * 2 ^ (t - 54) % 2 ^ (54 - t) = v / 2048 * 2 ^ (t - 54)
  --> ⊢ (long)
  have hl := (Nat.mul_le_mul_right _ (Nat.mod_lt (v / 2048 * 2 ^ (t - 54)) (Nat.two_pow_pos _)).le).trans e1.le
  --> hl : v / 2048 * 2 ^ (t - 54) % 2 ^ (54 - t) * 2 ^ min 54 t ≤ 18014398509481984  ⊢ (long)
  generalize v / 2048 * 2 ^ (t - 54) / _ = h, v / 2048 * 2 ^ (t - 54) % _ = l at e3 hl
  --> h l : ℕ;  e3 : 2 ^ (54 - t) * h + l = v / 2048 * 2 ^ (t - 54)
  --> hl : l * 2 ^ min 54 t ≤ 18014398509481984
  --> ⊢ Rep (flt v * 2 ^ a / 2 ^ b) 0 (if h + 1 < 9007199254740992 ∧ (0 < t ∨ v < 2048) then if v / 1024 % 2 = 0 then 9007199254740992 + h else 9007199254740992 - (h + 1) else fwild) (if v / 1024 % 2 = 0 then l * 2 ^ min 54 t else 18014398509481984 - l * 2 ^ min 54 t)
  have e : (h * two^54 + (l * 2 ^ min 54 t : ℕ) : ℝ) = (v / 2048 : ℕ) * 2 ^ t := by norm_cast; rw [← e1, ← e2, ← mul_assoc (v / _), ← e3]; /-> ⊢ h * (2 ^ (54 - t) * 2 ^ min 54 t) + l * 2 ^ min 54 t = (2 ^ (54 - t) * h + l) * 2 ^ min 54 t -/ ring
  refine .ite ((ite_le_sup ..).trans (sup_le hl (Nat.sub_le ..))) fun ⟨hh, z⟩ => ?_
  --> x✝ : h + 1 < 9007199254740992 ∧ (0 < t ∨ v < 2048);  hh : h + 1 < 9007199254740992
  --> z : 0 < t ∨ v < 2048
  --> ⊢ (0 < …) ∧ (if v / 1024 % 2 = 0 then 9007199254740992 + h else 9007199254740992 - (h + 1)) < 18014398509481984 ∧ |((flt v * 2 ^ a / 2 ^ b + 1) * 9007199254740992 - ↑(if v / 1024 % 2 = 0 then 9007199254740992 + h else 9007199254740992 - (h + 1))) * 18014398509481984 - ↑…| ≤ ↑0
  have k : flt v * 2 ^ a / 2 ^ b = (-1) ^ (v / 1024 % 2) * ((v / 2048 : ℕ) * 2 ^ t) / 2 ^ 107 := by
    obtain z | z := z
    --> z : 0 < t
    · rw [flt, ← neg_one_pow_eq_pow_mod_two, show ((v % 1024 : ℕ) - 512 : ℤ) = (t + b : ℕ) - (a + 107 : ℕ) by clear * - ht z; omega,
        zpow_natCast_sub_natCast₀ two_ne_zero]
      --> ⊢ (-1) ^ (v / 1024) * ↑(v / 2048) * (2 ^ (t + b) / 2 ^ (a + 107)) * 2 ^ a / 2 ^ b = (-1) ^ (v / 1024) * (↑(v / 2048) * 2 ^ t) / 2 ^ 107
      field_simp; /-> ⊢ ↑(v / 2048) * 2 ^ (t + b) * 2 ^ a * 2 ^ 107 = ↑(v / 2048) * 2 ^ (a + 107) * 2 ^ b * 2 ^ t -/ ring
    --> z : v < 2048
    · simp [flt_small z, Nat.div_eq_of_lt z]
  rw [k, ← e, Nat.cast_zero, abs_nonpos_iff]
  --> ⊢ … ∧ … ∧ (((-1) ^ (v / 1024 % 2) * (↑h * 18014398509481984 + ↑(l * 2 ^ min 54 t)) / 2 ^ 107 + 1) * 9007199254740992 - …) * 18014398509481984 - … = 0
  rcases Nat.mod_two_eq_zero_or_one (v / 1024) with s | s <;> simp only [s, one_ne_zero, if_false, if_true]
  --> s : v / 1024 % 2 = 0
  --> ⊢ 0 < 9007199254740992 + h ∧ 9007199254740992 + h < 18014398509481984 ∧ (((-1) ^ 0 * … / 2 ^ 107 + 1) * 9007199254740992 - ↑(9007199254740992 + h)) * 18014398509481984 - ↑(l * 2 ^ min 54 t) = 0
  · exact ⟨by positivity, by linear_combination hh, by push_cast; /-> ⊢ (((-1) ^ 0 * (↑h * 18014398509481984 + ↑l * 2 ^ min 54 t) / 2 ^ 107 + 1) * 9007199254740992 - (9007199254740992 + ↑h)) * 18014398509481984 - ↑l * 2 ^ min 54 t = 0 -/ ring⟩
  --> s : v / 1024 % 2 = 1
  --> ⊢ 0 < 9007199254740992 - (h + 1) ∧ 9007199254740992 - (h + 1) < 18014398509481984 ∧ (((-1) ^ 1 * … / 2 ^ 107 + 1) * 9007199254740992 - ↑(9007199254740992 - (h + 1))) * 18014398509481984 - ↑(18014398509481984 - l * 2 ^ min 54 t) = 0
  · exact ⟨Nat.sub_pos_of_lt hh, Nat.sub_lt_of_lt (by decide), by rw [Nat.cast_sub hh.le, Nat.cast_sub hl]; push_cast; /-> ⊢ (((-1) ^ 1 * (↑h * 18014398509481984 + ↑l * 2 ^ min 54 t) / 2 ^ 107 + 1) * 9007199254740992 - (9007199254740992 - (↑h + 1))) * 18014398509481984 - (18014398509481984 - ↑l * 2 ^ min 54 t) = 0 -/ ring⟩

theorem fup_spec (a b : ℕ) : ∃ r : ℝ, 2 * a * b = two^54 * fup a b + r ∧
    (fmid a b % two^26 * two^28 + 2 * (a % two^27 * (b % two^27)) : ℕ) = r ∧ 0 ≤ r ∧ r ≤ 3 * two^54 := by
  obtain ⟨p, ha, hp, p0, p1⟩ := exists_rem a (b := two^27) (by decide)
  --> p : ℝ;  ha : ↑a = ↑134217728 * ↑(a / 134217728) + p;  hp : ↑(a % 134217728) = p;  p0 : 0 ≤ p
  --> p1 : p ≤ ↑134217728
  obtain ⟨q, hb, hq, q0, q1⟩ := exists_rem b (b := two^27) (by decide)
  --> q : ℝ;  hb : ↑b = ↑134217728 * ↑(b / 134217728) + q;  hq : ↑(b % 134217728) = q;  q0 : 0 ≤ q
  --> q1 : q ≤ ↑134217728
  obtain ⟨r, hm, hr, r0, r1⟩ := exists_rem (fmid a b) (b := two^26) (by decide)
  --> r : ℝ;  hm : ↑(fmid a b) = ↑67108864 * ↑(fmid a b / 67108864) + r;  hr : ↑(fmid a b % 67108864) = r
  --> r0 : 0 ≤ r;  r1 : r ≤ ↑67108864
  nth_rw 1 [fmid_eq] at hm
  --> hm : ↑(a / 134217728 * (b % 134217728) + a % 134217728 * (b / 134217728)) = ↑67108864 * ↑(fmid a b / 67108864) + r
  push_cast only [Nat.cast_add, Nat.cast_mul, Nat.cast_ofNat, fup_eq, hp, hq, hr] at ha hb hm p1 q1 r1 ⊢
  --> ha : ↑a = 134217728 * ↑(a / 134217728) + p;  p1 : p ≤ 134217728
  --> hb : ↑b = 134217728 * ↑(b / 134217728) + q;  q1 : q ≤ 134217728;  r1 : r ≤ 67108864
  --> hm : ↑(a / 134217728) * q + p * ↑(b / 134217728) = 67108864 * ↑(fmid a b / 67108864) + r
  --> ⊢ ∃ r_1, 2 * ↑a * ↑b = 18014398509481984 * (2 * (↑(a / 134217728) * ↑(b / 134217728)) + ↑(fmid a b / 67108864)) + r_1 ∧ r * 268435456 + 2 * (p * q) = r_1 ∧ 0 ≤ r_1 ∧ r_1 ≤ 3 * 18014398509481984
  exact ⟨_, by rw [ha, hb]; linear_combination two^28 * hm, rfl, by positivity, by grw [p1, q1, r1]; /-> ⊢ 67108864 * 268435456 + 2 * (134217728 * 134217728) ≤ 3 * 18014398509481984 -/ norm_num⟩

theorem Rep.mul (a : Rep x ε h l) (b : Rep y δ H L) (le : fhigh h H ≤ 18446744073709551615) :
    |(x * y * two^53 + 27021597764222978 - fhigh h H) * two^54 - flow h l H L| ≤ (δ + δ * ε + ε + 4 : ℕ) := by
  obtain ⟨p, hp, ep, -, p1⟩ := fup_spec h H
  --> p : ℝ;  hp : 2 * ↑h * ↑H = 18014398509481984 * ↑(fup h H) + p
  --> ep : ↑(fmid h H % 67108864 * 268435456 + 2 * (h % 134217728 * (H % 134217728))) = p
  --> p1 : p ≤ 3 * 18014398509481984
  obtain ⟨q, hq, -, q0, q1⟩ := fup_spec h L
  --> q : ℝ;  hq : 2 * ↑h * ↑L = 18014398509481984 * ↑(fup h L) + q;  q0 : 0 ≤ q
  --> q1 : q ≤ 3 * 18014398509481984
  obtain ⟨r, hr, -, r0, r1⟩ := fup_spec l H
  --> r : ℝ;  hr : 2 * ↑l * ↑H = 18014398509481984 * ↑(fup l H) + r;  r0 : 0 ≤ r
  --> r1 : r ≤ 3 * 18014398509481984
  have lt : h * H < two^126 := by
    have := le_of_add_le_left (fhigh_eq h H ▸ le)
    --> this : fup h H ≤ 18446744073709551615
    rify at this ⊢; /-> this : ↑(fup h H) ≤ 18446744073709551615  ⊢ ↑h * ↑H < 85070591730234615865843651857942052864 -/ linear_combination (hp + p1 + two^54 * this) / 2
  obtain ⟨hh, ha⟩ := a.near.resolve_left ((Nat.le_mul_of_pos_right _ b.pos).trans_lt lt).ne
  --> hh : h < 18014398509481984;  ha : |((x + 1) * 9007199254740992 - ↑h) * 18014398509481984 - ↑l| ≤ ↑ε
  obtain ⟨hH, hb⟩ := b.near.resolve_left ((Nat.le_mul_of_pos_left _ a.pos).trans_lt lt).ne
  --> hH : H < 18014398509481984;  hb : |((y + 1) * 9007199254740992 - ↑H) * 18014398509481984 - ↑L| ≤ ↑δ
  have m {x y a b : ℝ} (hx : |x| ≤ a) (hy : |y| ≤ b) := abs_le.1 (norm_mul_le_of_le hx hy (a₁ := x) (a₂ := y))
  --> m : ∀ {x y a b : ℝ}, |x| ≤ a → |y| ≤ b → -(a * b) ≤ x * y ∧ x * y ≤ a * b
  have m1 := m ha (abs_words hH b.low)
  --> m1 : -(↑ε * 162259276829213363391578010288128) ≤ (((x + 1) * 9007199254740992 - ↑h) * 18014398509481984 - ↑l) * (↑H * 18014398509481984 + ↑L - 162259276829213363391578010288128) ∧ (((x + 1) * 9007199254740992 - ↑h) * 18014398509481984 - ↑l) * (↑H * 18014398509481984 + ↑L - 162259276829213363391578010288128) ≤ ↑ε * 162259276829213363391578010288128
  have m2 := m hb (abs_words hh a.low)
  --> m2 : -(↑δ * 162259276829213363391578010288128) ≤ (((y + 1) * 9007199254740992 - ↑H) * 18014398509481984 - ↑L) * (↑h * 18014398509481984 + ↑l - 162259276829213363391578010288128) ∧ (((y + 1) * 9007199254740992 - ↑H) * 18014398509481984 - ↑L) * (↑h * 18014398509481984 + ↑l - 162259276829213363391578010288128) ≤ ↑δ * 162259276829213363391578010288128
  have m3 := m ha (hb.trans (le_mul_of_one_le_right δ.cast_nonneg (Nat.one_le_ofNat (n := two^107))))
  --> m3 : -(↑ε * (↑δ * OfNat.ofNat 162259276829213363391578010288128)) ≤ (((x + 1) * 9007199254740992 - ↑h) * 18014398509481984 - ↑l) * (((y + 1) * 9007199254740992 - ↑H) * 18014398509481984 - ↑L) ∧ (((x + 1) * 9007199254740992 - ↑h) * 18014398509481984 - ↑l) * (((y + 1) * 9007199254740992 - ↑H) * 18014398509481984 - ↑L) ≤ ↑ε * (↑δ * OfNat.ofNat 162259276829213363391578010288128)
  rw [flow_eq, fhigh_eq]
  --> ⊢ |(… - ↑(fup h H + (36028797018963968 - (h + H)))) * 18014398509481984 - ↑(fmid h H % 67108864 * 268435456 + 2 * (h % 134217728 * (H % 134217728)) + fup h L + fup l H + 4 + (36028797018963968 - (l + L)))| ≤ ↑(δ + δ * ε + ε + 4)
  simp only [Nat.cast_add, Nat.cast_mul, Nat.cast_ofNat, ↓ep, Nat.cast_sub (n := two^55) (Nat.add_le_add hh.le hH.le),
    Nat.cast_sub (n := two^55) (Nat.add_le_add a.low b.low)]
  --> ⊢ |(… - (↑(fup h H) + (36028797018963968 - (↑h + ↑H)))) * 18014398509481984 - (p + ↑(fup h L) + ↑(fup l H) + 4 + (36028797018963968 - (↑l + ↑L)))| ≤ ↑δ + ↑δ * ↑ε + ↑ε + 4
  exact abs_le.2 ⟨by linear_combination (m1.1 + m2.1 + m3.1 + (by positivity : (0 : ℝ) ≤ l * L)) / two^107 - hp + (q0 + r0 - hq - hr) / two^54,
    by linear_combination (m1.2 + m2.2 + m3.2 + (mod_cast Nat.mul_le_mul a.low b.low : (l * L : ℝ) ≤ two^54 * two^54)) / two^107 + hp + (q1 + r1 + hq + hr) / two^54⟩

theorem Rep.dot {x y : ℕ → ℝ} {h l H L : ℕ → ℕ} {z : ℝ} (a : ∀ i < n, Rep (x i) ε (h i) (l i)) (b : ∀ i < n, Rep (y i) δ (H i) (L i))
    (e : z = ∑ i ∈ range n, x i * y i) : Rep z (n * (δ + δ * ε + ε + 4))
      (fcarry n (∑ i ∈ range n, fhigh (h i) (H i)) (∑ i ∈ range n, flow (h i) (l i) (H i) (L i))) ((∑ i ∈ range n, flow (h i) (l i) (H i) (L i)) % two^54) := by
  rw [fcarry_eq]
  --> ⊢ Rep z (n * (δ + δ * ε + ε + 4)) (let h_1 := ∑ i ∈ range n, fhigh (h i) (H i) + … / 18014398509481984 + 9007199254740992 - n * 27021597764222978; if 0 < h_1 ∧ h_1 < 18014398509481984 ∧ ∑ i ∈ range n, fhigh (h i) (H i) ≤ 18446744073709551615 then h_1 else fwild) …
  refine .ite (Nat.mod_lt _ (by decide)).le fun ⟨h0, h1, h2⟩ => ⟨h0, h1, ?_⟩
  --> x✝ : 0 < ∑ i ∈ range n, fhigh (h i) (H i) + (∑ i ∈ range n, flow (h i) (l i) (H i) (L i)) / 18014398509481984 + 9007199254740992 - n * 27021597764222978 ∧ ∑ i ∈ range n, fhigh (h i) (H i) + (∑ i ∈ range n, flow (h i) (l i) (H i) (L i)) / 18014398509481984 + 9007199254740992 - n * 27021597764222978 < 18014398509481984 ∧ ∑ i ∈ range n, fhigh (h i) (H i) ≤ 18446744073709551615
  --> h0 : 0 < ∑ i ∈ range n, fhigh (h i) (H i) + (∑ i ∈ range n, flow (h i) (l i) (H i) (L i)) / 18014398509481984 + 9007199254740992 - n * 27021597764222978
  --> h1 : ∑ i ∈ range n, fhigh (h i) (H i) + (∑ i ∈ range n, flow (h i) (l i) (H i) (L i)) / 18014398509481984 + 9007199254740992 - n * 27021597764222978 < 18014398509481984
  --> h2 : ∑ i ∈ range n, fhigh (h i) (H i) ≤ 18446744073709551615
  --> ⊢ |((z + 1) * 9007199254740992 - ↑(… - n * 27021597764222978)) * 18014398509481984 - ↑…| ≤ ↑(n * (δ + δ * ε + ε + 4))
  obtain ⟨r, hr, er, -⟩ := exists_rem (∑ i ∈ range n, flow (h i) (l i) (H i) (L i)) (b := two^54) (by decide)
  --> r : ℝ
  --> hr : ↑(∑ i ∈ range n, flow (h i) (l i) (H i) (L i)) = ↑18014398509481984 * ↑((∑ i ∈ range n, flow (h i) (l i) (H i) (L i)) / 18014398509481984) + r
  --> er : ↑((∑ i ∈ range n, flow (h i) (l i) (H i) (L i)) % 18014398509481984) = r
  refine ((congrArg _ ?_).trans_le <| (abs_sum_le_sum_abs ..).trans <| sum_le_card_nsmul (range n) _ _ fun i hi => (a i (mem_range.1 hi)).mul
    (b i (mem_range.1 hi)) (h2.trans' (single_le_sum_of_canonicallyOrdered (f := fun i => fhigh (h i) (H i)) hi))).trans_eq ?_
  --> ⊢ … = ∑ i ∈ range n, ((x i * y i * 9007199254740992 + 27021597764222978 - ↑(fhigh (h i) (H i))) * 18014398509481984 - ↑(flow (h i) (l i) (H i) (L i)))
  · rw [Nat.cast_sub (Nat.lt_of_sub_pos h0).le, er]
    --> ⊢ ((z + 1) * 9007199254740992 - (↑(… + 9007199254740992) - ↑(n * 27021597764222978))) * 18014398509481984 - r = …
    simp only [sum_sub_distrib, sum_add_distrib, ← sum_mul, ← e, sum_const, card_range, nsmul_eq_mul, ← Nat.cast_sum, hr]
    --> ⊢ … = (z * 9007199254740992 + ↑n * 27021597764222978 - ↑(∑ i ∈ range n, fhigh (h i) (H i))) * 18014398509481984 - (↑18014398509481984 * ↑((∑ i ∈ range n, flow (h i) (l i) (H i) (L i)) / 18014398509481984) + r)
    push_cast; /-> ⊢ ((z + 1) * 9007199254740992 - (∑ x ∈ range n, ↑(fhigh (h x) (H x)) + … + 9007199254740992 - ↑n * 27021597764222978)) * 18014398509481984 - r = (z * 9007199254740992 + ↑n * 27021597764222978 - ∑ x ∈ range n, ↑(fhigh (h x) (H x))) * 18014398509481984 - (18014398509481984 * ↑((∑ i ∈ range n, flow (h i) (l i) (H i) (L i)) / 18014398509481984) + r) -/ ring
  --> ⊢ #(range n) • ↑(δ + δ * ε + ε + 4) = ↑(n * (δ + δ * ε + ε + 4))
  · rw [card_range, nsmul_eq_mul, Nat.cast_mul]

theorem close_pack {s a b : ℕ} (hs : s < 2) (k : |x * 2 ^ a / 2 ^ b * two^107 - (-1) ^ s * (h * two^54 + l)| ≤ n) (ne : fpack s h l n a b ≠ 1) :
    Close x (fpack s h l n a b) := by
  simp only [fpack_eq, fbit_eq] at ne ⊢
  --> ne : (if flog h ≤ 53 ∧ n ≤ 2 ^ flog h ∧ 4503599627370496 ≤ h * 2 ^ (53 - flog h) + (l + 2 ^ flog h) / (2 * 2 ^ flog h) ∧ h * 2 ^ (53 - flog h) + (l + 2 ^ flog h) / (2 * 2 ^ flog h) < 9007199254740992 ∧ 0 < flog h + b + 406 - a ∧ flog h + b + 406 - a < 1024 then (h * 2 ^ (53 - flog h) + (l + 2 ^ flog h) / (2 * 2 ^ flog h)) * 2048 + s * 1024 + (flog h + b + 406 - a) else 1) ≠ 1
  --> ⊢ Close x (if flog h ≤ 53 ∧ n ≤ 2 ^ flog h ∧ 4503599627370496 ≤ h * 2 ^ (53 - flog h) + (l + 2 ^ flog h) / (2 * 2 ^ flog h) ∧ h * 2 ^ (53 - flog h) + (l + 2 ^ flog h) / (2 * 2 ^ flog h) < 9007199254740992 ∧ 0 < flog h + b + 406 - a ∧ flog h + b + 406 - a < 1024 then (h * 2 ^ (53 - flog h) + (l + 2 ^ flog h) / (2 * 2 ^ flog h)) * 2048 + s * 1024 + (flog h + b + 406 - a) else 1)
  have ok := (ite_ne_right_iff.1 ne).1
  --> ok : flog h ≤ 53 ∧ n ≤ 2 ^ flog h ∧ 4503599627370496 ≤ h * 2 ^ (53 - flog h) + (l + 2 ^ flog h) / (2 * 2 ^ flog h) ∧ h * 2 ^ (53 - flog h) + (l + 2 ^ flog h) / (2 * 2 ^ flog h) < 9007199254740992 ∧ 0 < flog h + b + 406 - a ∧ flog h + b + 406 - a < 1024
  rw [if_pos ok]
  --> ⊢ Close x (… + (flog h + b + 406 - a))
  clear ne
  generalize flog h = z at ok
  --> z : ℕ
  --> ok : z ≤ 53 ∧ n ≤ 2 ^ z ∧ 4503599627370496 ≤ h * 2 ^ (53 - z) + (l + 2 ^ z) / (2 * 2 ^ z) ∧ h * 2 ^ (53 - z) + (l + 2 ^ z) / (2 * 2 ^ z) < 9007199254740992 ∧ 0 < z + b + 406 - a ∧ z + b + 406 - a < 1024
  --> ⊢ Close x ((h * 2 ^ (53 - z) + (l + 2 ^ z) / (2 * 2 ^ z)) * 2048 + s * 1024 + (z + b + 406 - a))
  obtain ⟨hz, hn, hm, -, e0, e1⟩ := ok
  --> hz : z ≤ 53;  hn : n ≤ 2 ^ z;  hm : 4503599627370496 ≤ h * 2 ^ (53 - z) + (l + 2 ^ z) / (2 * 2 ^ z)
  --> e0 : 0 < z + b + 406 - a;  e1 : z + b + 406 - a < 1024
  obtain ⟨r, hr, -, r0, r1⟩ := exists_rem (l + 2 ^ z) (b := 2 * 2 ^ z) (by positivity)
  --> r : ℝ;  hr : ↑(l + 2 ^ z) = ↑(2 * 2 ^ z) * ↑((l + 2 ^ z) / (2 * 2 ^ z)) + r;  r0 : 0 ≤ r
  --> r1 : r ≤ ↑(2 * 2 ^ z)
  have near : |(h * two^54 + l : ℝ) - (h * 2 ^ (53 - z) + (l + 2 ^ z) / (2 * 2 ^ z) : ℕ) * (2 * 2 ^ z)| ≤ 2 ^ z := by
    have := pow_sub_mul_pow (2 : ℝ) hz
    --> this : 2 ^ (53 - z) * 2 ^ z = 2 ^ 53
    push_cast at hr r1 ⊢
    --> hr : ↑l + 2 ^ z = 2 * 2 ^ z * ↑((l + 2 ^ z) / (2 * 2 ^ z)) + r;  r1 : r ≤ 2 * 2 ^ z
    --> ⊢ |↑h * 18014398509481984 + ↑l - (↑h * 2 ^ (53 - z) + ↑((l + 2 ^ z) / (2 * 2 ^ z))) * (2 * 2 ^ z)| ≤ 2 ^ z
    exact abs_le.2 ⟨by linear_combination r0 - hr + 2 * h * this, by linear_combination r1 + hr - 2 * h * this⟩
  generalize h * 2 ^ (53 - z) + _ = m at near hm
  --> m : ℕ;  near : |↑h * 18014398509481984 + ↑l - ↑m * (2 * 2 ^ z)| ≤ 2 ^ z;  hm : 4503599627370496 ≤ m
  --> ⊢ Close x (m * 2048 + s * 1024 + (z + b + 406 - a))
  rify at hn hm
  --> hn : ↑n ≤ 2 ^ z;  hm : 4503599627370496 ≤ ↑m
  rw [← one_mul |_|, ← abs_neg_one_pow s, ← abs_mul] at near
  --> near : |(-1) ^ s * (↑h * 18014398509481984 + ↑l - ↑m * (2 * 2 ^ z))| ≤ 2 ^ z
  have := mul_le_mul_of_nonneg_right ((abs_add_le ..).trans (add_le_add (k.trans hn) near)) (abs_nonneg (2 ^ b / 2 ^ a / two^107))
  --> this : |x * 2 ^ a / 2 ^ b * 162259276829213363391578010288128 - (-1) ^ s * (↑h * 18014398509481984 + ↑l) + (-1) ^ s * (↑h * 18014398509481984 + ↑l - ↑m * (2 * 2 ^ z))| * |2 ^ b / 2 ^ a / 162259276829213363391578010288128| ≤ (2 ^ z + 2 ^ z) * |2 ^ b / 2 ^ a / 162259276829213363391578010288128|
  rw [Close, flt_word m hs e1, show ((z + b + 406 - a : ℕ) - 512 : ℤ) = (z + b : ℕ) - (a + 106 : ℕ) by clear * - e0; omega, zpow_natCast_sub_natCast₀ two_ne_zero]
  --> ⊢ |x - (-1) ^ s * ↑m * (2 ^ (z + b) / 2 ^ (a + 106))| ≤ |(-1) ^ s * ↑m * (2 ^ (z + b) / 2 ^ (a + 106))| / 2 ^ 52
  rw [← abs_mul, abs_of_pos (a := _ / _) (by positivity)] at this
  --> this : |(… + …) * (2 ^ b / 2 ^ a / 162259276829213363391578010288128)| ≤ (2 ^ z + 2 ^ z) * (2 ^ b / 2 ^ a / 162259276829213363391578010288128)
  refine (congrArg _ (by field_simp; ring)).trans_le (this.trans ?_)
  --> ⊢ (2 ^ z + 2 ^ z) * (2 ^ b / 2 ^ a / 162259276829213363391578010288128) ≤ …
  rw [abs_mul, abs_mul, abs_neg_one_pow, Nat.abs_cast, abs_of_pos (by positivity)]
  --> ⊢ … ≤ 1 * ↑m * (2 ^ (z + b) / 2 ^ (a + 106)) / 2 ^ 52
  grw [← hm]
  --> ⊢ … ≤ 1 * 4503599627370496 * (2 ^ (z + b) / 2 ^ (a + 106)) / 2 ^ 52
  exact le_of_eq (by ring)

theorem Rep.close {a b v : ℕ} (k : Rep (x * 2 ^ a / 2 ^ b) n h l) (ne : v ≠ 1)
    (e : v = if h < two^53 then fpack 1 (two^53 - (h + 1)) (two^54 - l) n a b else if h < two^54 then fpack 0 (h - two^53) l n a b else 1) : Close x v := by
  have near (t : h < two^54) := (k.near.resolve_left (t.trans (by decide)).ne).2
  --> near : h < 18014398509481984 → |((x * 2 ^ a / 2 ^ b + 1) * 9007199254740992 - ↑h) * 18014398509481984 - ↑l| ≤ ↑n
  split_ifs at e with t u <;> subst e
  --> t : h < 9007199254740992;  ne : fpack 1 (9007199254740992 - (h + 1)) (18014398509481984 - l) n a b ≠ 1
  --> ⊢ Close x (fpack 1 (9007199254740992 - (h + 1)) (18014398509481984 - l) n a b)
  · refine close_pack one_lt_two ((congrArg _ ?_).trans_le (near (t.trans (by decide)))) ne
    --> ⊢ x * 2 ^ a / 2 ^ b * 162259276829213363391578010288128 - (-1) ^ 1 * (↑(9007199254740992 - (h + 1)) * 18014398509481984 + ↑(18014398509481984 - l)) = ((x * 2 ^ a / 2 ^ b + 1) * 9007199254740992 - ↑h) * 18014398509481984 - ↑l
    rw [Nat.cast_sub t, Nat.cast_sub k.low]; push_cast; /-> ⊢ … - (-1) ^ 1 * ((9007199254740992 - (↑h + 1)) * 18014398509481984 + (18014398509481984 - ↑l)) = … -/ ring
  --> t : ¬h < 9007199254740992;  u : h < 18014398509481984
  --> ne : fpack 0 (h - 9007199254740992) l n a b ≠ 1  ⊢ Close x (fpack 0 (h - 9007199254740992) l n a b)
  · refine close_pack two_pos ((congrArg _ ?_).trans_le (near u)) ne
    --> ⊢ x * 2 ^ a / 2 ^ b * 162259276829213363391578010288128 - (-1) ^ 0 * (↑(h - 9007199254740992) * 18014398509481984 + ↑l) = ((x * 2 ^ a / 2 ^ b + 1) * 9007199254740992 - ↑h) * 18014398509481984 - ↑l
    rw [Nat.cast_sub (not_lt.1 t)]; push_cast; /-> ⊢ … - (-1) ^ 0 * ((↑h - 9007199254740992) * 18014398509481984 + ↑l) = … -/ ring
  --> t : ¬h < 9007199254740992;  u : ¬h < 18014398509481984;  ne : 1 ≠ 1  ⊢ Close x 1
  · exact (ne rfl).elim

theorem fflt_spec (v : ℕ) : fflt v = flt v := by
  rw [fflt_eq, ftwo_eq, flt, zpow_sub₀ two_ne_zero, neg_one_pow_eq_pow_mod_two (v / 1024), zpow_natCast, zpow_ofNat,
    Nat.mod_mul_right_div_self v 1024 2, Nat.mod_mul_right_mod v 1024 2, mul_div_assoc, mul_left_comm, mul_assoc]

theorem close_word (ne : fword x ≠ 1) : Close x (fword x) := by
  simp only [fword_eq, fflt_spec] at ne ⊢
  --> ne : (if |x - flt (fround x)| ≤ |flt (fround x)| / 4503599627370496 then fround x else 1) ≠ 1
  --> ⊢ Close x (if |x - flt (fround x)| ≤ |flt (fround x)| / 4503599627370496 then fround x else 1)
  have := (ite_ne_right_iff.1 ne).1
  --> this : |x - flt (fround x)| ≤ |flt (fround x)| / 4503599627370496
  rw [if_pos this, Close]; /-> ⊢ |x - flt (fround x)| ≤ |flt (fround x)| / 2 ^ 52 -/ norm_num [this]

end Front
end

section -- Front.Links
/-! The blocks `F = M (R v) M` that front.py appends to the data. -/

namespace Front
open Finset
open Engine (flt)
set_option maxHeartbeats 200000

theorem sum_range_of_le {m n : ℕ} {f g : ℕ → ℝ} (h : m ≤ n) (h0 : ∀ i, ¬i < m → g i = 0) (h1 : ∀ i < m, f i = g i) :
    ∑ i ∈ range m, f i = ∑ i ∈ range n, g i :=
  sum_subset_zero_on_sdiff (range_mono h) (fun i e => h0 i (mt mem_range.2 (mem_sdiff.1 e).2)) fun i e => h1 i (mem_range.1 e)

variable [Prog] {b q m n d e j s a c : ℕ}

noncomputable def ramp (b r i k p : ℕ) : ℝ := ∑ q ∈ Ico (frlo r p) (frhi r p), frad r p q * dag.entry b i q k

noncomputable def fdata (b a q c : ℕ) : ℝ := flt (fitem b a q c)

noncomputable def waved (e j s a c : ℕ) : ℝ := ∑ q ∈ range (fwaves e), frV e q * fdata (fwave e j s) a q c

noncomputable def triple (e j s a c : ℕ) : ℝ := ∑ k ∈ range (fspace e (j + 1) s), fdata (zM e (j + 1) s) k 0 c *
  ∑ i ∈ range (fspace e j s), waved e j s i k * fdata (zM e j s) a 0 i

@[simp] theorem entry_none : dag.entry 0 a q c = 0 := rfl

theorem val_data {i : ℕ} (h : b < zblocks ∨ i < zN) : val b i = flt (fval i) := if_pos (.inl h)

theorem val_near (b i : ℕ) : |val b i - flt (fval i)| ≤ if b < zblocks ∨ i < zN then 0 else |flt (fval i)| / 2 ^ 52 := by
  rw [val]; split <;> rename_i h
  --> h : (b < zblocks ∨ i < zN) ∨ ¬Close (fexact (fkey (i - zN))) (fval i)
  --> ⊢ |flt (fval i) - flt (fval i)| ≤ if b < zblocks ∨ i < zN then 0 else |flt (fval i)| / 2 ^ 52
  · rw [sub_self, abs_zero]; /-> ⊢ 0 ≤ if b < zblocks ∨ i < zN then 0 else |flt (fval i)| / 2 ^ 52 -/ positivity
  --> h : ¬((b < zblocks ∨ i < zN) ∨ ¬Close (fexact (fkey (i - zN))) (fval i))
  --> ⊢ |fexact (fkey (i - zN)) - flt (fval i)| ≤ if b < zblocks ∨ i < zN then 0 else |flt (fval i)| / 2 ^ 52
  · rw [if_neg (h ∘ .inl)]; /-> ⊢ |fexact (fkey (i - zN)) - flt (fval i)| ≤ |flt (fval i)| / 2 ^ 52 -/ exact of_not_not (h ∘ .inr)

variable [Spec]

theorem of_fspace (h : 0 < fspace e j s) : j ≤ zdepth e ∧ s < fmaxs := (ite_ne_right_iff.1 (fspace_eq e j s ▸ h.ne')).1

theorem fdata_eq : fdata b a q c = if a < flen b q c then flt (zval (ffibre b q c + a)) else 0 := by
  rw [fdata, fitem_eq, apply_ite flt, flt_small (v := 0) (by decide)]

theorem of_slice (h : fokSlice b q m n = 1) : (∀ a c, dag.entry b a q c = fdata b a q c) ∧ fwide b q ≤ n ∧ ∀ c, flen b q c ≤ m := by
  obtain ⟨h, h1, h2⟩ := of_ite_one (fokSlice_eq .. ▸ h)
  --> h : b = 0 ∨ 1 < b ∧ b - 2 < zblocks ∧ zsl (b - 1) ≤ zslices;  h1 : fwide b q ≤ n
  --> h2 : ∀ c < fwide b q, zcol (zsl (b - 2) + q) + c < zcols ∧ ffibre b q (c + 1) ≤ zN ∧ flen b q c ≤ m
  refine ⟨fun a c => ?_, h1, fun c => if t : c < fwide b q then (h2 c t).2.2 else by simp [flen_eq, t]⟩
  --> a c : ℕ  ⊢ dag.entry b a q c = fdata b a q c
  obtain rfl | ⟨hb, h3, h4⟩ := h
  --> h : fokSlice 0 q m n = 1;  h1 : fwide 0 q ≤ n
  --> h2 : ∀ c < fwide 0 q, zcol (zsl (0 - 2) + q) + c < zcols ∧ ffibre 0 q (c + 1) ≤ zN ∧ flen 0 q c ≤ m
  --> ⊢ dag.entry 0 a q c = fdata 0 a q c
  · simp [fdata_eq, flen_eq, fwide_eq]
  --> h : fokSlice b q m n = 1;  hb : 1 < b;  h3 : b - 2 < zblocks;  h4 : zsl (b - 1) ≤ zslices
  obtain ⟨b, rfl⟩ : ∃ B, b = B + 2 := ⟨b - 2, by omega⟩
  --> ⊢ dag.entry (b + 2) a q c = fdata (b + 2) a q c
  replace h2 := fun t => (h2 c t).imp_right And.left
  --> h2 : c < fwide (b + 2) q → zcol (zsl (b + 2 - 2) + q) + c < zcols ∧ ffibre (b + 2) q (c + 1) ≤ zN
  clear h1 h
  simp only [fdata_eq, flen_eq, fwide_eq, ffibre_eq, Nat.add_sub_cancel, Nat.add_succ_sub_one, Engine.Dag.entry, dag_zsl, dag_zcol,
    dag_zoff, dag_val, ← add_assoc, hb] at h2 h3 h4 ⊢
  --> h4 : zsl (b + 1) ≤ zslices
  --> h2 : (c < if True ∧ zsl b + q < zsl (b + 1) then zcol (zsl b + q + 1) - zcol (zsl b + q) else 0) → zcol (zsl b + q) + c < zcols ∧ zoff (zcol (zsl b + q) + c + 1) ≤ zN
  --> h3 : b < zblocks  ⊢ (long)
  simp (disch := omega) only [fsl_eq, if_pos]
  by_cases t : zsl b + q < zsl (b + 1)
  swap
  --> t : ¬zsl b + q < zsl (b + 1)  ⊢ (long)
  · simp [t]
  --> t : zsl b + q < zsl (b + 1)  ⊢ (long)
  simp only [fcol_eq, t, (t.trans_le h4).le, Nat.add_one_le_iff, t.trans_le h4, if_true, true_and, lt_tsub_iff_left] at h2 ⊢
  --> h2 : zcol (zsl b + q) + c < zcol (zsl b + q + 1) → …
  --> ⊢ (if zcol (zsl b + q) + c < zcol (zsl b + q + 1) ∧ foff (zcol (zsl b + q) + c) + a < foff (zcol (zsl b + q) + c + 1) then val b (foff (zcol (zsl b + q) + c) + a) else 0) = if a < if zcol (zsl b + q) + c < zcol (zsl b + q + 1) then zoff (zcol (zsl b + q) + c + 1) - zoff (zcol (zsl b + q) + c) else 0 then flt (zval (zoff (zcol (zsl b + q) + c) + a)) else 0
  by_cases t : zcol (zsl b + q) + c < zcol (zsl b + q + 1)
  swap
  --> t : ¬zcol (zsl b + q) + c < zcol (zsl b + q + 1)
  · simp [t]
  --> t : zcol (zsl b + q) + c < zcol (zsl b + q + 1)
  simp only [foff_eq, t, (h2 t).1.le, Nat.add_one_le_iff, (h2 t).1, if_true, true_and, lt_tsub_iff_left]
  --> ⊢ (if zoff (zcol (zsl b + q) + c) + a < zoff (zcol (zsl b + q) + c + 1) then val b (zoff (zcol (zsl b + q) + c) + a) else 0) = if zoff (zcol (zsl b + q) + c) + a < zoff (zcol (zsl b + q) + c + 1) then … else 0
  exact ite_congr rfl (fun k => by rw [val_data (.inl h3), fval_eq, if_pos (k.trans_le (h2 t).2)]) fun _ => rfl

theorem fdata_out (h : fokSlice b q m n = 1) (t : ¬a < m ∨ ¬c < n) : fdata b a q c = 0 := by
  obtain ⟨-, h1, h2⟩ := of_slice h
  --> h1 : fwide b q ≤ n;  h2 : ∀ (c : ℕ), flen b q c ≤ m
  refine fdata_eq.trans (if_neg fun k => t.elim (· (k.trans_le (h2 c))) (· (h1.trans' ?_)))
  --> k : a < flen b q c;  x✝ : ¬c < n  ⊢ c.succ ≤ fwide b q
  exact (ite_ne_right_iff.1 (flen_eq .. ▸ k.ne_bot)).1

/-- The parts of `fokF`. -/
structure Sector (e j s : ℕ) : Prop where
  le : fspace e j s ≤ fbond
  M : fokSlice (zM e j s) 0 (fspace e j s) (fspace e j s) = 1
  keys : ∀ i < fspace e j s * max (fspace e j s) (fspace e (j + 1) s),
    fokKey (fkey (fat e j s + i)) e j s (i % fspace e j s) (i / fspace e j s) = 1 ∧ fextra (fat e j s + i) ≠ 1
  few : fwaves e < 8
  R : ∀ q < fwaves e, fokSlice (fwave e j s) q (fspace e j s) (fspace e (j + 1) s) = 1 ∧ fokV (frV e q / 2 ^ fscale e) (fV e q 0) (fV e q 1) = 1
  F : let f := fsl (zblocks + fnum e j s); f < fsl (zblocks + fnum e j s + 1) ∧ fcol (f + 1) = fcol f + fspace e (j + 1) s ∧
    ∀ c < fspace e (j + 1) s + 1, foff (fcol f + c) = zN + (fat e j s + fspace e j s * c)

theorem sector (he : e < znel) (h2 : fnu e = 2) (h : 0 < fspace e j s) : Sector e j s :=
  have ⟨a, b, c, d, f, g⟩ := of_ite_one <| (fokF_eq ..).symm.trans <|
    ((facts.2.2.2.2.2.2.2.2.2 s (of_fspace h).2 e he j (Nat.lt_succ_of_le (of_fspace h).1)).resolve_left (h2 ▸ nofun)).resolve_left h.ne'
  ⟨a, b, c, d, f, g⟩

local notation "pos(" e ", " j ", " s ", " a ", " c ")" => fat e j s + (fspace e j s * c + a)

namespace Sector

variable (S : Sector e j s) (ha : a < fspace e j s)
include S ha

theorem key (hc : c < fspace e j s ∨ c < fspace e (j + 1) s) : letI x := fkey pos(e, j, s, a, c)
    (farg x 0 = e ∧ farg x 1 = j ∧ farg x 2 = s ∧ farg x 3 = a ∧ farg x 4 = c) ∧ fextra pos(e, j, s, a, c) ≠ 1 := by
  have := S.keys _ ((Nat.mul_add_lt_mul_of_lt_of_lt (lt_max_iff.2 hc) ha).trans_eq (mul_comm ..))
  --> this : fokKey (fkey (fat e j s + (fspace e j s * c + a))) e j s ((fspace e j s * c + a) % fspace e j s) ((fspace e j s * c + a) / fspace e j s) = 1 ∧ fextra (fat e j s + (fspace e j s * c + a)) ≠ 1
  rw [Nat.mul_add_mod, Nat.mod_eq_of_lt ha, Nat.mul_add_div ha.pos, Nat.div_eq_of_lt ha, fokKey_eq] at this
  --> this : (if farg … 0 = e ∧ farg (fkey …) 1 = j ∧ farg (fkey (fat e j s + (fspace e j s * c + a))) 2 = s ∧ farg (fkey (fat e j s + (fspace e j s * c + a))) 3 = a ∧ farg (fkey (fat e j s + (fspace e j s * c + a))) 4 = c + 0 then 1 else 0) = 1 ∧ fextra (fat e j s + (fspace e j s * c + a)) ≠ 1
  exact this.imp_left of_ite_one

theorem rep_M (hc : c < fspace e j s) : Rep (fdata (zM e j s) a 0 c * 2 ^ fgauge e j s 0 a / 2 ^ fgauge e j s 1 c) 0
    (fW pos(e, j, s, a, c) 0) (fW pos(e, j, s, a, c) 1) := by
  simp only [fW_eq, S.key ha (.inl hc), ffirst_eq]
  exact .gauged ..

theorem rep_R (hc : c < fspace e (j + 1) s) : Rep (waved e j s a c * 2 ^ fgauge e j s 1 a / 2 ^ fgauge e (j + 1) s 0 c / 2 ^ fscale e) (fwaves e * 5)
    (fW pos(e, j, s, a, c) 2) (fW pos(e, j, s, a, c) 3) := by
  simp only [fW_eq, S.key ha (.inr hc), ffirst_eq, Nat.mod_eq_of_lt S.few]
  refine Rep.dot (ε := 1) (x := fun q => frV e q / 2 ^ fscale e) (fun q hq => ?_) (fun q _ => .gauged (fitem (fwave e j s) a q c) ..) ?_
  --> q : ℕ;  hq : q < fwaves e  ⊢ Rep (frV e q / 2 ^ fscale e) 1 (fV e q 0) (fV e q 1)
  · obtain ⟨a, b, c, d⟩ := of_ite_one (fokV_eq .. ▸ (S.R q hq).2)
    --> ha : a✝ < fspace e j s;  hc : c✝ < fspace e (j + 1) s;  a : 0 < fV e q 0
    --> b : fV e q 1 ≤ 18014398509481984;  c : fV e q 0 < 18014398509481984
    --> d : |((frV e q / 2 ^ fscale e + 1) * 9007199254740992 - ↑(fV e q 0)) * 18014398509481984 - ↑(fV e q 1)| ≤ 1
    exact ⟨a, b, .inr ⟨c, d.trans Nat.cast_one.ge⟩⟩
  --> ⊢ … / 2 ^ fscale e = ∑ i ∈ range (fwaves e), frV e i / 2 ^ fscale e * (flt (fitem (fwave e j s) a i c) * 2 ^ fgauge e j s 1 a / 2 ^ fgauge e (j + 1) s 0 c)
  · simp only [waved, fdata, sum_mul, sum_div]
    --> ⊢ ∑ i ∈ range (fwaves e), frV e i * flt (fitem (fwave e j s) a i c) * 2 ^ fgauge e j s 1 a / 2 ^ fgauge e (j + 1) s 0 c / 2 ^ fscale e = …
    exact sum_congr rfl fun _ _ => by ring

theorem rep_T (hc : c < fspace e (j + 1) s) :
    Rep ((∑ i ∈ range (fspace e j s), waved e j s i c * fdata (zM e j s) a 0 i) * 2 ^ fgauge e j s 0 a / 2 ^ fgauge e (j + 1) s 0 c / 2 ^ fscale e)
      (fspace e j s * (fwaves e * 5 + 4)) (fHi pos(e, j, s, a, c)) (fLo pos(e, j, s, a, c) % 18014398509481984) := by
  simp only [fHi_eq, fLo_eq, fsecond_eq, S.key ha (.inr hc), zero_ne_one, if_true, if_false]
  refine Rep.dot (fun i hi => S.rep_M ha hi) (fun i hi => S.rep_R hi hc) ?_
  --> ⊢ … / 2 ^ fscale e = ∑ i ∈ range (fspace e j s), fdata (zM e j s) a 0 i * 2 ^ fgauge e j s 0 a / 2 ^ fgauge e j s 1 i * (waved e j s i c * 2 ^ fgauge e j s 1 i / 2 ^ fgauge e (j + 1) s 0 c / 2 ^ fscale e)
  simp only [sum_mul, sum_div]
  --> ⊢ ∑ i ∈ range (fspace e j s), … * 2 ^ fgauge e j s 0 a / 2 ^ fgauge e (j + 1) s 0 c / 2 ^ fscale e = …
  exact sum_congr rfl fun _ _ => by field_simp

theorem exact (T : Sector e (j + 1) s) (hc : c < fspace e (j + 1) s) : fexact (fkey pos(e, j, s, a, c)) = triple e j s a c := by
  have ext {b q m n c} (h : fokSlice b q m n = 1) (f : ℕ → ℝ) : ∑ i ∈ range (flen b q c), flt (fitem b i q c) * f i = ∑ i ∈ range m, fdata b i q c * f i :=
    sum_range_of_le ((of_slice h).2.2 c) (fun i t => by rw [fdata_eq, if_neg t, zero_mul]) fun _ _ => rfl
  have skip (v x) : (if v < 2048 then 0 else flt v * x) = flt v * x := ite_eq_right_iff.2 fun h => by rw [flt_small h, zero_mul]
  simp only [fexact_eq, S.key ha (.inr hc), fproduct_eq, fflt_spec, skip, ext T.M, triple, waved, fhalf_eq, mul_comm (flt (fitem (zM e j s) ..))]
  --> ⊢ ∑ x ∈ range (fwaves e), frV e x * ∑ i ∈ range (fspace e (j + 1) s), fdata (zM e (j + 1) s) i 0 c * ∑ x_1 ∈ range (flen (fwave e j s) x i), flt (fitem (fwave e j s) x_1 x i) * flt (fitem (zM e j s) a 0 x_1) = ∑ k ∈ range (fspace e (j + 1) s), fdata (zM e (j + 1) s) k 0 c * ∑ i ∈ range (fspace e j s), (∑ q ∈ range (fwaves e), frV e q * fdata (fwave e j s) i q k) * fdata (zM e j s) a 0 i
  simp only [sum_mul, mul_sum, sum_comm (t := range (fwaves e))]
  --> ⊢ ∑ x ∈ range (fwaves e), ∑ x_1 ∈ range (fspace e (j + 1) s), ∑ i ∈ range (flen (fwave e j s) x x_1), frV e x * (fdata (zM e (j + 1) s) x_1 0 c * (flt (fitem (fwave e j s) i x x_1) * flt (fitem (zM e j s) a 0 i))) = ∑ y ∈ range (fwaves e), ∑ x ∈ range (fspace e (j + 1) s), ∑ i ∈ range (fspace e j s), fdata (zM e (j + 1) s) x 0 c * (frV e y * fdata (fwave e j s) i y x * fdata (zM e j s) a 0 i)
  refine sum_congr rfl fun q hq => sum_congr rfl fun k _ => ?_
  --> q : ℕ;  hq : q ∈ range (fwaves e);  k : ℕ;  x✝ : k ∈ range (fspace e (j + 1) s)
  --> ⊢ ∑ i ∈ range (flen (fwave e j s) q k), frV e q * (fdata (zM e (j + 1) s) k 0 c * (flt (fitem (fwave e j s) i q k) * flt (fitem (zM e j s) a 0 i))) = ∑ i ∈ range (fspace e j s), fdata (zM e (j + 1) s) k 0 c * (frV e q * fdata (fwave e j s) i q k * fdata (zM e j s) a 0 i)
  simp only [mul_assoc, ← mul_sum, ext (S.R q (mem_range.1 hq)).1]
  --> ⊢ frV e q * (fdata (zM e (j + 1) s) k 0 c * ∑ i ∈ range (fspace e j s), fdata (fwave e j s) i q k * flt (fitem (zM e j s) a 0 i)) = fdata (zM e (j + 1) s) k 0 c * (frV e q * ∑ i ∈ range (fspace e j s), fdata (fwave e j s) i q k * fdata (zM e j s) a 0 i)
  exact mul_left_comm ..

theorem close (T : Sector e (j + 1) s) (hc : c < fspace e (j + 1) s) (b : fwave e j s ≠ 0) : Close (triple e j s a c) (fextra pos(e, j, s, a, c)) := by
  obtain ⟨k, ne⟩ := S.key ha (.inr hc)
  --> k : farg (fkey (fat e j s + (fspace e j s * c + a))) 0 = e ∧ farg (fkey (fat e j s + (fspace e j s * c + a))) 1 = j ∧ farg (fkey (fat e j s + (fspace e j s * c + a))) 2 = s ∧ farg (fkey (fat e j s + (fspace e j s * c + a))) 3 = a ∧ farg (fkey (fat e j s + (fspace e j s * c + a))) 4 = c
  --> ne : fextra (fat e j s + (fspace e j s * c + a)) ≠ 1
  simp only [fextra_eq, k, if_pos (And.intro hc b), S.exact ha T hc] at ne ⊢
  --> ne : (if fthird e j s a c = 1 then fword (triple e j s a c) else fthird e j s a c) ≠ 1
  --> ⊢ Close (triple e j s a c) (if fthird e j s a c = 1 then fword (triple e j s a c) else fthird e j s a c)
  split_ifs at ne ⊢ with t
  --> t : fthird e j s a c = 1;  ne : fword (triple e j s a c) ≠ 1
  --> ⊢ Close (triple e j s a c) (fword (triple e j s a c))
  · exact close_word ne
  --> t : ¬fthird e j s a c = 1;  ne : fthird e j s a c ≠ 1  ⊢ Close (triple e j s a c) (fthird e j s a c)
  refine (Rep.dot (fun i hi => T.rep_M hi hc) (fun i hi => S.rep_T ha hi) ?_).close t (fthird_eq ..)
  --> ⊢ triple e j s a c * 2 ^ fgauge e j s 0 a / 2 ^ (fgauge e (j + 1) s 1 c + fscale e) = ∑ i ∈ range (fspace e (j + 1) s), fdata (zM e (j + 1) s) i 0 c * 2 ^ fgauge e (j + 1) s 0 i / 2 ^ fgauge e (j + 1) s 1 c * ((∑ i_1 ∈ range (fspace e j s), waved e j s i_1 i * fdata (zM e j s) a 0 i_1) * 2 ^ fgauge e j s 0 a / 2 ^ fgauge e (j + 1) s 0 i / 2 ^ fscale e)
  rw [triple, sum_mul, sum_div]
  exact sum_congr rfl fun _ _ => by rw [pow_add]; field_simp

end Sector

theorem entry_made (S : Sector e j s) (T : Sector e (j + 1) s) (b : fwave e j s ≠ 0) : dag.entry (zblocks + fnum e j s + 2) a 0 c = triple e j s a c := by
  obtain ⟨h1, h2, h⟩ := S.F
  --> h1 : fsl (zblocks + fnum e j s) < fsl (zblocks + fnum e j s + 1)
  --> h2 : fcol (fsl (zblocks + fnum e j s) + 1) = fcol (fsl (zblocks + fnum e j s)) + fspace e (j + 1) s
  --> h : ∀ c < fspace e (j + 1) s + 1, foff (fcol (fsl (zblocks + fnum e j s)) + c) = zN + (fat e j s + fspace e j s * c)
  simp only [Engine.Dag.entry, dag_zsl, dag_zcol, dag_zoff, dag_val, add_zero, h1, h2, true_and, add_lt_add_iff_left]
  --> ⊢ (if c < fspace e (j + 1) s ∧ foff (fcol (fsl (zblocks + fnum e j s)) + c) + a < foff (fcol (fsl (zblocks + fnum e j s)) + c + 1) then val (zblocks + fnum e j s) (foff (fcol (fsl (zblocks + fnum e j s)) + c) + a) else 0) = triple e j s a c
  by_cases hc : c < fspace e (j + 1) s
  swap
  --> hc : ¬c < fspace e (j + 1) s
  · simp [hc, triple, fdata_out T.M (.inr hc)]
  --> hc : c < fspace e (j + 1) s
  simp only [hc, add_assoc, h c (Nat.lt_succ_of_lt hc), h (c + 1) (Nat.succ_lt_succ hc), true_and, mul_add_one, add_lt_add_iff_left]
  --> ⊢ (if a < fspace e j s then val (zblocks + fnum e j s) (zN + (fat e j s + (fspace e j s * c + a))) else 0) = triple e j s a c
  split_ifs with ha
  swap
  --> ha : ¬a < fspace e j s  ⊢ 0 = triple e j s a c
  · simp [triple, fdata_out S.M (.inl ha)]
  --> ha : a < fspace e j s
  --> ⊢ val (zblocks + fnum e j s) (zN + (fat e j s + (fspace e j s * c + a))) = triple e j s a c
  simp [val, fval_eq, S.exact ha T hc, S.close ha T hc b]

omit [Spec] in
theorem id_spec (he : e < znel) (c) : (e + znel * c) / znel = c ∧ (e + znel * c) % znel = e := (Nat.div_mod_unique he.pos).2 ⟨rfl, he⟩

theorem entry_fF (he : e < znel) (h2 : fnu e = 2) (h : 0 < fspace e j s) (h' : 0 < fspace e (j + 1) s) (i k : ℕ) :
    dag.entry (fF e j s) i 0 k = ∑ c ∈ range fbond, dag.entry (zM e (j + 1) s) c 0 k *
      ∑ a ∈ range fbond, ramp (fwave e j s) (fid e 4 0 0) a c 0 * dag.entry (zM e j s) i 0 a := by
  have S := sector he h2 h
  --> S : Sector e j s
  have T := sector he h2 h'
  --> T : Sector e (j + 1) s
  rw [fF_eq]; split_ifs with b0
  --> b0 : fwave e j s = 0  ⊢ dag.entry 0 i 0 k = …
  · simp [b0, ramp]
  --> b0 : ¬fwave e j s = 0  ⊢ dag.entry (zblocks + fnum e j s + 2) i 0 k = …
  simp only [entry_made S T b0, (of_slice S.M).1, (of_slice T.M).1, ramp, frlo_eq, frad_eq, fid_eq, id_spec he, Nat.reduceEqDiff, Nat.reduceSub,
    Nat.reduceLT, false_or, if_true, if_false, zero_add, Nat.Ico_zero_eq_range, ← fwaves_eq]
  --> ⊢ triple e j s i k = ∑ x ∈ range fbond, fdata (zM e (j + 1) s) x 0 k * ∑ x_1 ∈ range fbond, (∑ x_2 ∈ range (fwaves e), frV e x_2 * dag.entry (fwave e j s) x_1 x_2 x) * fdata (zM e j s) i 0 x_1
  refine sum_range_of_le T.le (fun c t => by rw [fdata_out T.M (.inl t), zero_mul]) fun c _ => congrArg _ ?_
  --> c : ℕ;  x✝ : c < fspace e (j + 1) s
  --> ⊢ ∑ i_1 ∈ range (fspace e j s), waved e j s i_1 c * fdata (zM e j s) i 0 i_1 = ∑ x ∈ range fbond, (∑ x_1 ∈ range (fwaves e), frV e x_1 * dag.entry (fwave e j s) x x_1 c) * fdata (zM e j s) i 0 x
  refine sum_range_of_le S.le (fun a t => by rw [fdata_out S.M (.inr t), mul_zero]) fun a _ => congrArg (· * _) ?_
  --> a : ℕ;  x✝ : a < fspace e j s
  --> ⊢ waved e j s a c = ∑ x ∈ range (fwaves e), frV e x * dag.entry (fwave e j s) a x c
  exact sum_congr rfl fun q hq => by rw [(of_slice (S.R q (mem_range.1 hq)).1).1]

end Front
end

section -- SU2.Sum
/-! `sum_ring`: proves that two nested finite sums agree up to the order of summation and `ring`. -/

namespace SU2
open Finset

section
variable {M β α1 α2 α3 α4 α5 α6 α7 α8 α9 α10 : Type*} [AddCommMonoid M] {t : Finset β} {g : β → M}
  {s1 : Finset α1} {s2 : α1 → Finset α2} {s3 : α1 → α2 → Finset α3} {s4 : α1 → α2 → α3 → Finset α4}
  {s5 : α1 → α2 → α3 → α4 → Finset α5} {s6 : α1 → α2 → α3 → α4 → α5 → Finset α6}
  {s7 : α1 → α2 → α3 → α4 → α5 → α6 → Finset α7} {s8 : α1 → α2 → α3 → α4 → α5 → α6 → α7 → Finset α8}
  {s9 : α1 → α2 → α3 → α4 → α5 → α6 → α7 → α8 → Finset α9}
  {s10 : α1 → α2 → α3 → α4 → α5 → α6 → α7 → α8 → α9 → Finset α10}

theorem pull0 {f : β → M} (h : ∀ b ∈ t, f b = g b) : ∑ b ∈ t, f b = ∑ b ∈ t, g b := sum_congr rfl h

theorem pull1 {f : α1 → β → M}
    (h : ∀ b ∈ t, ∑ a1 ∈ s1, f a1 b = g b) :
    ∑ a1 ∈ s1, ∑ b ∈ t, f a1 b = ∑ b ∈ t, g b := by
  rw [← sum_congr rfl h, sum_comm (s := t)]

theorem pull2 {f : α1 → α2 → β → M}
    (h : ∀ b ∈ t, ∑ a1 ∈ s1, ∑ a2 ∈ s2 a1, f a1 a2 b = g b) :
    ∑ a1 ∈ s1, ∑ a2 ∈ s2 a1, ∑ b ∈ t, f a1 a2 b = ∑ b ∈ t, g b := by
  rw [← sum_congr rfl h, sum_comm (s := t)]
  --> ⊢ ∑ a1 ∈ s1, ∑ a2 ∈ s2 a1, ∑ b ∈ t, f a1 a2 b = ∑ y ∈ s1, ∑ x ∈ t, ∑ a2 ∈ s2 y, f y a2 x
  exact sum_congr rfl fun _ _ => pull1 fun _ _ => rfl

theorem pull3 {f : α1 → α2 → α3 → β → M}
    (h : ∀ b ∈ t, ∑ a1 ∈ s1, ∑ a2 ∈ s2 a1, ∑ a3 ∈ s3 a1 a2, f a1 a2 a3 b = g b) :
    ∑ a1 ∈ s1, ∑ a2 ∈ s2 a1, ∑ a3 ∈ s3 a1 a2, ∑ b ∈ t, f a1 a2 a3 b = ∑ b ∈ t, g b := by
  rw [← sum_congr rfl h, sum_comm (s := t)]
  --> ⊢ … = ∑ y ∈ s1, ∑ x ∈ t, ∑ a2 ∈ s2 y, ∑ a3 ∈ s3 y a2, f y a2 a3 x
  exact sum_congr rfl fun _ _ => pull2 fun _ _ => rfl

theorem pull4 {f : α1 → α2 → α3 → α4 → β → M}
    (h : ∀ b ∈ t, ∑ a1 ∈ s1, ∑ a2 ∈ s2 a1, ∑ a3 ∈ s3 a1 a2, ∑ a4 ∈ s4 a1 a2 a3, f a1 a2 a3 a4 b = g b) :
    ∑ a1 ∈ s1, ∑ a2 ∈ s2 a1, ∑ a3 ∈ s3 a1 a2, ∑ a4 ∈ s4 a1 a2 a3, ∑ b ∈ t, f a1 a2 a3 a4 b = ∑ b ∈ t, g b := by
  rw [← sum_congr rfl h, sum_comm (s := t)]
  --> ⊢ … = ∑ y ∈ s1, ∑ x ∈ t, ∑ a2 ∈ s2 y, ∑ a3 ∈ s3 y a2, ∑ a4 ∈ s4 y a2 a3, f y a2 a3 a4 x
  exact sum_congr rfl fun _ _ => pull3 fun _ _ => rfl

theorem pull5 {f : α1 → α2 → α3 → α4 → α5 → β → M}
    (h : ∀ b ∈ t, ∑ a1 ∈ s1, ∑ a2 ∈ s2 a1, ∑ a3 ∈ s3 a1 a2, ∑ a4 ∈ s4 a1 a2 a3, ∑ a5 ∈ s5 a1 a2 a3 a4, f a1 a2 a3 a4 a5 b = g b) :
    ∑ a1 ∈ s1, ∑ a2 ∈ s2 a1, ∑ a3 ∈ s3 a1 a2, ∑ a4 ∈ s4 a1 a2 a3, ∑ a5 ∈ s5 a1 a2 a3 a4, ∑ b ∈ t, f a1 a2 a3 a4 a5 b = ∑ b ∈ t, g b := by
  rw [← sum_congr rfl h, sum_comm (s := t)]
  --> ⊢ … = ∑ y ∈ s1, ∑ x ∈ t, ∑ a2 ∈ s2 y, ∑ a3 ∈ s3 y a2, ∑ a4 ∈ s4 y a2 a3, ∑ a5 ∈ s5 y a2 a3 a4, f y a2 a3 a4 a5 x
  exact sum_congr rfl fun _ _ => pull4 fun _ _ => rfl

theorem pull6 {f : α1 → α2 → α3 → α4 → α5 → α6 → β → M}
    (h : ∀ b ∈ t, ∑ a1 ∈ s1, ∑ a2 ∈ s2 a1, ∑ a3 ∈ s3 a1 a2, ∑ a4 ∈ s4 a1 a2 a3, ∑ a5 ∈ s5 a1 a2 a3 a4, ∑ a6 ∈ s6 a1 a2 a3 a4 a5, f a1 a2 a3 a4 a5 a6 b = g b) :
    ∑ a1 ∈ s1, ∑ a2 ∈ s2 a1, ∑ a3 ∈ s3 a1 a2, ∑ a4 ∈ s4 a1 a2 a3, ∑ a5 ∈ s5 a1 a2 a3 a4, ∑ a6 ∈ s6 a1 a2 a3 a4 a5, ∑ b ∈ t, f a1 a2 a3 a4 a5 a6 b = ∑ b ∈ t, g b := by
  rw [← sum_congr rfl h, sum_comm (s := t)]
  --> ⊢ … = ∑ y ∈ s1, ∑ x ∈ t, ∑ a2 ∈ s2 y, ∑ a3 ∈ s3 y a2, ∑ a4 ∈ s4 y a2 a3, ∑ a5 ∈ s5 y a2 a3 a4, ∑ a6 ∈ s6 y a2 a3 a4 a5, f y a2 a3 a4 a5 a6 x
  exact sum_congr rfl fun _ _ => pull5 fun _ _ => rfl

theorem pull7 {f : α1 → α2 → α3 → α4 → α5 → α6 → α7 → β → M}
    (h : ∀ b ∈ t, ∑ a1 ∈ s1, ∑ a2 ∈ s2 a1, ∑ a3 ∈ s3 a1 a2, ∑ a4 ∈ s4 a1 a2 a3, ∑ a5 ∈ s5 a1 a2 a3 a4, ∑ a6 ∈ s6 a1 a2 a3 a4 a5, ∑ a7 ∈ s7 a1 a2 a3 a4 a5 a6, f a1 a2 a3 a4 a5 a6 a7 b = g b) :
    ∑ a1 ∈ s1, ∑ a2 ∈ s2 a1, ∑ a3 ∈ s3 a1 a2, ∑ a4 ∈ s4 a1 a2 a3, ∑ a5 ∈ s5 a1 a2 a3 a4, ∑ a6 ∈ s6 a1 a2 a3 a4 a5, ∑ a7 ∈ s7 a1 a2 a3 a4 a5 a6, ∑ b ∈ t, f a1 a2 a3 a4 a5 a6 a7 b = ∑ b ∈ t, g b := by
  rw [← sum_congr rfl h, sum_comm (s := t)]
  --> ⊢ … = ∑ y ∈ s1, ∑ x ∈ t, ∑ a2 ∈ s2 y, ∑ a3 ∈ s3 y a2, ∑ a4 ∈ s4 y a2 a3, ∑ a5 ∈ s5 y a2 a3 a4, ∑ a6 ∈ s6 y a2 a3 a4 a5, ∑ a7 ∈ s7 y a2 a3 a4 a5 a6, f y a2 a3 a4 a5 a6 a7 x
  exact sum_congr rfl fun _ _ => pull6 fun _ _ => rfl

theorem pull8 {f : α1 → α2 → α3 → α4 → α5 → α6 → α7 → α8 → β → M}
    (h : ∀ b ∈ t, ∑ a1 ∈ s1, ∑ a2 ∈ s2 a1, ∑ a3 ∈ s3 a1 a2, ∑ a4 ∈ s4 a1 a2 a3, ∑ a5 ∈ s5 a1 a2 a3 a4, ∑ a6 ∈ s6 a1 a2 a3 a4 a5, ∑ a7 ∈ s7 a1 a2 a3 a4 a5 a6, ∑ a8 ∈ s8 a1 a2 a3 a4 a5 a6 a7, f a1 a2 a3 a4 a5 a6 a7 a8 b = g b) :
    ∑ a1 ∈ s1, ∑ a2 ∈ s2 a1, ∑ a3 ∈ s3 a1 a2, ∑ a4 ∈ s4 a1 a2 a3, ∑ a5 ∈ s5 a1 a2 a3 a4, ∑ a6 ∈ s6 a1 a2 a3 a4 a5, ∑ a7 ∈ s7 a1 a2 a3 a4 a5 a6, ∑ a8 ∈ s8 a1 a2 a3 a4 a5 a6 a7, ∑ b ∈ t, f a1 a2 a3 a4 a5 a6 a7 a8 b = ∑ b ∈ t, g b := by
  rw [← sum_congr rfl h, sum_comm (s := t)]
  --> ⊢ … = ∑ y ∈ s1, ∑ x ∈ t, ∑ a2 ∈ s2 y, ∑ a3 ∈ s3 y a2, ∑ a4 ∈ s4 y a2 a3, ∑ a5 ∈ s5 y a2 a3 a4, ∑ a6 ∈ s6 y a2 a3 a4 a5, ∑ a7 ∈ s7 y a2 a3 a4 a5 a6, ∑ a8 ∈ s8 y a2 a3 a4 a5 a6 a7, f y a2 a3 a4 a5 a6 a7 a8 x
  exact sum_congr rfl fun _ _ => pull7 fun _ _ => rfl

theorem pull9 {f : α1 → α2 → α3 → α4 → α5 → α6 → α7 → α8 → α9 → β → M}
    (h : ∀ b ∈ t, ∑ a1 ∈ s1, ∑ a2 ∈ s2 a1, ∑ a3 ∈ s3 a1 a2, ∑ a4 ∈ s4 a1 a2 a3, ∑ a5 ∈ s5 a1 a2 a3 a4, ∑ a6 ∈ s6 a1 a2 a3 a4 a5, ∑ a7 ∈ s7 a1 a2 a3 a4 a5 a6, ∑ a8 ∈ s8 a1 a2 a3 a4 a5 a6 a7, ∑ a9 ∈ s9 a1 a2 a3 a4 a5 a6 a7 a8, f a1 a2 a3 a4 a5 a6 a7 a8 a9 b = g b) :
    ∑ a1 ∈ s1, ∑ a2 ∈ s2 a1, ∑ a3 ∈ s3 a1 a2, ∑ a4 ∈ s4 a1 a2 a3, ∑ a5 ∈ s5 a1 a2 a3 a4, ∑ a6 ∈ s6 a1 a2 a3 a4 a5, ∑ a7 ∈ s7 a1 a2 a3 a4 a5 a6, ∑ a8 ∈ s8 a1 a2 a3 a4 a5 a6 a7, ∑ a9 ∈ s9 a1 a2 a3 a4 a5 a6 a7 a8, ∑ b ∈ t, f a1 a2 a3 a4 a5 a6 a7 a8 a9 b = ∑ b ∈ t, g b := by
  rw [← sum_congr rfl h, sum_comm (s := t)]
  --> ⊢ … = ∑ y ∈ s1, ∑ x ∈ t, ∑ a2 ∈ s2 y, ∑ a3 ∈ s3 y a2, ∑ a4 ∈ s4 y a2 a3, ∑ a5 ∈ s5 y a2 a3 a4, ∑ a6 ∈ s6 y a2 a3 a4 a5, ∑ a7 ∈ s7 y a2 a3 a4 a5 a6, ∑ a8 ∈ s8 y a2 a3 a4 a5 a6 a7, ∑ a9 ∈ s9 y a2 a3 a4 a5 a6 a7 a8, f y a2 a3 a4 a5 a6 a7 a8 a9 x
  exact sum_congr rfl fun _ _ => pull8 fun _ _ => rfl

theorem pull10 {f : α1 → α2 → α3 → α4 → α5 → α6 → α7 → α8 → α9 → α10 → β → M}
    (h : ∀ b ∈ t, ∑ a1 ∈ s1, ∑ a2 ∈ s2 a1, ∑ a3 ∈ s3 a1 a2, ∑ a4 ∈ s4 a1 a2 a3, ∑ a5 ∈ s5 a1 a2 a3 a4, ∑ a6 ∈ s6 a1 a2 a3 a4 a5, ∑ a7 ∈ s7 a1 a2 a3 a4 a5 a6, ∑ a8 ∈ s8 a1 a2 a3 a4 a5 a6 a7, ∑ a9 ∈ s9 a1 a2 a3 a4 a5 a6 a7 a8, ∑ a10 ∈ s10 a1 a2 a3 a4 a5 a6 a7 a8 a9, f a1 a2 a3 a4 a5 a6 a7 a8 a9 a10 b = g b) :
    ∑ a1 ∈ s1, ∑ a2 ∈ s2 a1, ∑ a3 ∈ s3 a1 a2, ∑ a4 ∈ s4 a1 a2 a3, ∑ a5 ∈ s5 a1 a2 a3 a4, ∑ a6 ∈ s6 a1 a2 a3 a4 a5, ∑ a7 ∈ s7 a1 a2 a3 a4 a5 a6, ∑ a8 ∈ s8 a1 a2 a3 a4 a5 a6 a7, ∑ a9 ∈ s9 a1 a2 a3 a4 a5 a6 a7 a8, ∑ a10 ∈ s10 a1 a2 a3 a4 a5 a6 a7 a8 a9, ∑ b ∈ t, f a1 a2 a3 a4 a5 a6 a7 a8 a9 a10 b = ∑ b ∈ t, g b := …  -- left out, as it's much like another proof

end

open Lean Meta Elab Tactic in
/-- The `pull` lemmas whose sum on the left has the range of the outermost sum on the right. -/
def pullCandidates : TacticM (List Ident) := withMainContext do
  let some (_, l, r) := (← instantiateMVars (← getMainTarget)).cleanupAnnotations.eq? | return []
  let r := r.cleanupAnnotations.headBeta
  unless r.isAppOfArity ``Finset.sum 5 do return []
  let mut l := l
  let mut found := []
  for n in [0:11] do
    l := l.cleanupAnnotations.headBeta
    unless l.isAppOfArity ``Finset.sum 5 do break
    if ← pure (!(l.getArg! 3).hasLooseBVars) <&&> withReducibleAndInstances (isDefEq (l.getArg! 3) (r.getArg! 3)) then
      found := mkCIdent (.str `SU2 s!"pull{n}") :: found
    let .lam _ _ b _ := l.getArg! 4 | break
    l := b
  return found.reverse

/-- Matches the sums on the right with those on the left, by their ranges and with backtracking,
and closes the equation between the summands with the given tactic. -/
syntax "sum_match " tacticSeq : tactic
open Lean Elab Tactic in
elab_rules : tactic
  | `(tactic| sum_match $t) => do
    let c := (← pullCandidates).toArray
    if c.isEmpty then evalTactic (← `(tactic| (($t); done))) else
    let alts ← c.mapM fun p => `(tacticSeq| (with_reducible_and_instances refine $p fun _ _ => ?_); (sum_match $t))
    evalTactic (← `(tactic| first $[| $alts]*))

theorem mul_sumR {ι : Type} (s : Finset ι) (f : ι → ℝ) (a : ℝ) : a * ∑ i ∈ s, f i = ∑ i ∈ s, a * f i := mul_sum ..
theorem sum_mulR {ι : Type} (s : Finset ι) (f : ι → ℝ) (a : ℝ) : (∑ i ∈ s, f i) * a = ∑ i ∈ s, f i * a := sum_mul ..

/-- Moves all sums to the front of a product. -/
macro "sum_front" : tactic => `(tactic| (try simp only [↓mul_sumR, ↓sum_mulR, mul_sumR, sum_mulR]) <;>
  try simp only [Finset.mul_sum, Finset.sum_mul, Finset.sum_div, Finset.smul_sum, Finset.sum_smul])

/-- Two products of sums that agree up to the order of summation and `ring`. -/
macro "sum_ring" : tactic => `(tactic| sum_front <;> (sum_match ring1))

open Lean Elab Tactic in
/-- `sum_pull i hi` strips the outermost sum on the right and the first sum with the same range on the left. -/
elab "sum_pull " i:Parser.Term.funBinder h:Parser.Term.funBinder : tactic => do
  let p := (← pullCandidates).headD (mkCIdent ``pull0)
  evalTactic (← `(tactic| with_reducible_and_instances refine $p fun $i $h => ?_))

example (A B : ℕ → ℕ → ℝ) (n m : ℕ) (x : ℕ → ℝ) :
    ∑ i ∈ range n, x i * ∑ j ∈ range m, A i j * ∑ k ∈ range n, B j k =
    ∑ k ∈ range n, ∑ j ∈ range m, B j k * ∑ i ∈ range n, A i j * x i := by sum_ring

end SU2
end

section -- SU2.Trace
/-! The trace of three vertex operators on binary forms is Racah's sum. Internal. -/

namespace SU2
open Finset
noncomputable section
set_option maxHeartbeats 200000

/-- `1 / k!`, which is zero for negative `k`. -/
def ifac (k : ℤ) : ℝ := if 0 ≤ k then (k.toNat.factorial : ℝ)⁻¹ else 0

theorem ifac_neg {k : ℤ} (h : k < 0) : ifac k = 0 := if_neg (by omega)

theorem ifac_nat (n : ℕ) : ifac n = (n.factorial : ℝ)⁻¹ := by simp [ifac]

theorem ifac_eq {k : ℤ} (n : ℕ) (h : k = n) : ifac k = (n.factorial : ℝ)⁻¹ := h ▸ ifac_nat n

@[simp] theorem ifac_zero : ifac 0 = 1 := by simp [ifac]

theorem ifac_nonneg (k : ℤ) : 0 ≤ ifac k := by unfold ifac; /-> ⊢ 0 ≤ if 0 ≤ k then (↑k.toNat.factorial)⁻¹ else 0 -/ split_ifs <;> positivity

theorem int_cases (k : ℤ) : k < 0 ∨ k = 0 ∨ ∃ n : ℕ, k = (n + 1 : ℕ) ∧ k - 1 = n := by
  rcases lt_trichotomy k 0 with h | h | h
  --> h : k < 0
  · exact .inl h
  --> h : k = 0
  · exact .inr (.inl h)
  --> h : 0 < k
  · exact .inr (.inr ⟨(k - 1).toNat, by omega, by omega⟩)

theorem mul_ifac (k : ℤ) : k * ifac k = ifac (k - 1) := by
  rcases int_cases k with h | rfl | ⟨n, h, h'⟩
  --> h : k < 0
  · rw [ifac_neg h, ifac_neg (by omega), mul_zero]
  --> ⊢ ↑0 * ifac 0 = ifac (0 - 1)
  · simp [ifac_neg]
  --> n : ℕ;  h : k = ↑(n + 1);  h' : k - 1 = ↑n
  · rw [h', h, ifac_nat, ifac_nat, Nat.factorial_succ]; push_cast; /-> ⊢ (↑n + 1) * ((↑n + 1) * ↑n.factorial)⁻¹ = (↑n.factorial)⁻¹ -/ field_simp

namespace Aux

section
variable {A : Type*} [Ring A] [Algebra ℂ A]

/-- Divided powers. -/
def dp (t : A) (k : ℤ) : A := (ifac k : ℂ) • t ^ k.toNat

theorem dp_neg (t : A) {k : ℤ} (h : k < 0) : dp t k = 0 := by simp [dp, ifac_neg h]

@[simp] theorem dp_zero (t : A) : dp t 0 = 1 := by simp [dp]

theorem smul_dp (t : A) (k : ℤ) : (k : ℂ) • dp t k = t * dp t (k - 1) := by
  rcases int_cases k with h | rfl | ⟨n, h, h'⟩
  --> h : k < 0
  · rw [dp_neg t h, dp_neg t (by omega)]; /-> ⊢ ↑k • 0 = t * 0 -/ simp
  --> ⊢ ↑0 • dp t 0 = t * dp t (0 - 1)
  · simp [dp_neg]
  --> n : ℕ;  h : k = ↑(n + 1);  h' : k - 1 = ↑n
  · rw [dp, dp, ← mul_ifac, smul_smul, mul_smul_comm, ← pow_succ', show (k - 1).toNat + 1 = k.toNat by omega]
    --> ⊢ (↑k * ↑(ifac k)) • t ^ k.toNat = ↑(↑k * ifac k) • t ^ k.toNat
    push_cast; /-> ⊢ (↑k * ↑(ifac k)) • t ^ k.toNat = (↑k * ↑(ifac k)) • t ^ k.toNat -/ rfl

theorem dp_comm {D X : A} {c : ℂ} (h : D * X = X * D + c • 1) (k : ℤ) :
    dp D k * X = X * dp D k + c • dp D (k - 1) := by
  rcases lt_or_ge k 0 with hk | hk
  --> hk : k < 0
  · rw [dp_neg D hk, dp_neg D (by omega)]; /-> ⊢ 0 * X = X * 0 + c • 0 -/ simp
  --> hk : 0 ≤ k
  lift k to ℕ using hk
  --> k : ℕ  ⊢ dp D ↑k * X = X * dp D ↑k + c • dp D (↑k - 1)
  induction k with
  --> ⊢ dp D ↑0 * X = X * dp D ↑0 + c • dp D (↑0 - 1)
  | zero => simp [dp_neg]
  | succ n ih =>
    --> n : ℕ;  ih : dp D ↑n * X = X * dp D ↑n + c • dp D (↑n - 1)
    --> ⊢ dp D ↑(n + 1) * X = X * dp D ↑(n + 1) + c • dp D (↑(n + 1) - 1)
    apply smul_right_injective A (r := (((n + 1 : ℕ) : ℤ) : ℂ)) (by exact_mod_cast n.succ_ne_zero)
    --> ⊢ (fun x => ↑↑(n + 1) • x) (dp D ↑(n + 1) * X) = (fun x => ↑↑(n + 1) • x) (X * dp D ↑(n + 1) + c • dp D (↑(n + 1) - 1))
    dsimp only
    --> ⊢ ↑↑(n + 1) • (dp D ↑(n + 1) * X) = ↑↑(n + 1) • (X * dp D ↑(n + 1) + c • dp D (↑(n + 1) - 1))
    rw [smul_add, ← smul_mul_assoc, ← mul_smul_comm, smul_dp]
    --> ⊢ D * dp D (↑(n + 1) - 1) * X = X * (D * dp D (↑(n + 1) - 1)) + ↑↑(n + 1) • c • dp D (↑(n + 1) - 1)
    push_cast
    --> ⊢ D * dp D (↑n + 1 - 1) * X = X * (D * dp D (↑n + 1 - 1)) + (↑n + 1) • c • dp D (↑n + 1 - 1)
    rw [add_sub_cancel_right, mul_assoc, ih, mul_add, ← mul_assoc, h, mul_smul_comm, ← smul_dp, add_mul,
      mul_assoc, smul_mul_assoc, one_mul]
    --> ⊢ X * (D * dp D ↑n) + c • dp D ↑n + c • ↑↑n • dp D ↑n = X * (D * dp D ↑n) + (↑n + 1) • c • dp D ↑n
    module

theorem map_dp {B : Type*} [Ring B] [Algebra ℂ B] (f : A →ₐ[ℂ] B) (t : A) (k : ℤ) :
    f (dp t k) = dp (f t) k := by simp only [dp, map_smul, map_pow]

end

theorem dp_eq (t : ℂ) (k : ℤ) : dp t k = ifac k * t ^ k.toNat := rfl

theorem mul_dp (t : ℂ) (k : ℤ) : k * dp t k = t * dp t (k - 1) := smul_dp t k

theorem deriv_dp {A : Type*} [CommRing A] [Algebra ℂ A] (D : Derivation ℂ A A) (t : A) (k : ℤ) :
    D (dp t k) = D t * dp t (k - 1) := by
  rcases lt_or_ge k 0 with hk | hk
  --> hk : k < 0
  · rw [dp_neg t hk, dp_neg t (by omega)]; /-> ⊢ D 0 = D t * 0 -/ simp
  --> hk : 0 ≤ k
  lift k to ℕ using hk
  --> k : ℕ  ⊢ D (dp t ↑k) = D t * dp t (↑k - 1)
  rw [dp, dp, D.map_smul, D.leibniz_pow, ← mul_ifac, show ((k : ℤ) - 1).toNat = k - 1 by omega]
  --> ⊢ ↑(ifac ↑k) • (↑k).toNat • t ^ ((↑k).toNat - 1) • D t = D t * ↑(↑↑k * ifac ↑k) • t ^ (k - 1)
  simp only [Int.toNat_natCast, Algebra.smul_def]
  --> ⊢ (algebraMap ℂ A) ↑(ifac ↑k) * ((algebraMap ℕ A) k * ((algebraMap A A) (t ^ (k - 1)) * D t)) = D t * ((algebraMap ℂ A) ↑(↑↑k * ifac ↑k) * t ^ (k - 1))
  simp; /-> ⊢ (algebraMap ℂ A) ↑(ifac ↑k) * (↑k * (t ^ (k - 1) * D t)) = D t * (↑k * (algebraMap ℂ A) ↑(ifac ↑k) * t ^ (k - 1)) -/ ring

open MvPolynomial

abbrev Sp := Fin 2 → ℂ
abbrev P := MvPolynomial (Fin 2) ℂ
abbrev Op := Module.End ℂ P

def br (x y : Sp) : ℂ := x 0 * y 1 - x 1 * y 0

theorem br_swap (x y : Sp) : br x y = -br y x := by unfold br; /-> ⊢ x 0 * y 1 - x 1 * y 0 = -(y 0 * x 1 - y 1 * x 0) -/ ring

@[simp] theorem br_self (x : Sp) : br x x = 0 := by unfold br; /-> ⊢ x 0 * x 1 - x 1 * x 0 = 0 -/ ring

def lin (x : Sp) : P := x 0 • X 1 - x 1 • X 0

def der (x : Sp) : Derivation ℂ P P := x 0 • pderiv 0 + x 1 • pderiv 1

theorem der_lin (x y : Sp) : der y (lin x) = br x y • 1 := by
  simp [der, lin, br]; /-> ⊢ -(y 0 • x 1 • 1) + y 1 • x 0 • 1 = (x 0 * y 1 - x 1 * y 0) • 1 -/ module

theorem aeval_lin (x y : Sp) : aeval y (lin x) = br x y := by simp [lin, br]

def up (x : Sp) : Op := Algebra.lmul ℂ P (lin x)

def dn (x : Sp) : Op := (der x).toLinearMap

theorem dp_up (x : Sp) (r : ℤ) (f : P) : dp (up x) r f = dp (lin x) r * f := by
  rw [up, ← map_dp]; /-> ⊢ ((Algebra.lmul ℂ P) (dp (lin x) r)) f = dp (lin x) r * f -/ rfl

theorem dn_up (x y : Sp) : dn y * up x = up x * dn y + br x y • 1 := by
  refine LinearMap.ext fun f => ?_
  --> f : P  ⊢ (dn y * up x) f = (up x * dn y + br x y • 1) f
  simp [dn, up, der_lin]

def vop (x : Sp) (r q : ℤ) : Op := dp (up x) r * dp (dn x) q

theorem vop_up (x y : Sp) (r q : ℤ) : vop y r q * up x = up x * vop y r q + br x y • vop y r (q - 1) := by
  have : dp (up y) r * up x = up x * dp (up y) r := by
    simp only [up, ← map_dp, ← map_mul, mul_comm]
  rw [vop, vop, mul_assoc, dp_comm (dn_up x y), mul_add, ← mul_assoc, this, mul_assoc, mul_smul_comm]

theorem smul_vop (x : Sp) (r q : ℤ) : (r : ℂ) • vop x r q = up x * vop x (r - 1) q := by
  rw [vop, vop, ← smul_mul_assoc, smul_dp, mul_assoc]

theorem vop_neg (x : Sp) (r : ℤ) {q : ℤ} (h : q < 0) : vop x r q = 0 := by rw [vop, dp_neg _ h, mul_zero]

/-- Forms of degree `n`. -/
def V (n : ℤ) : Submodule ℂ P := weightedHomogeneousSubmodule ℂ (fun _ => (1 : ℤ)) n

theorem mul_mem_V {f g : P} {m n k : ℤ} (hf : f ∈ V m) (hg : g ∈ V n) (h : m + n = k) : f * g ∈ V k :=
  h ▸ IsWeightedHomogeneous.mul hf hg

theorem pow_mem_V {f : P} (hf : f ∈ V 1) (n : ℕ) : f ^ n ∈ V n := by
  simpa [V] using IsWeightedHomogeneous.pow hf n

theorem X_mem_V (i : Fin 2) : X i ∈ V 1 := isWeightedHomogeneous_X ℂ (fun _ => (1 : ℤ)) i

theorem lin_mem_V (x : Sp) : lin x ∈ V 1 :=
  sub_mem (Submodule.smul_mem _ _ (X_mem_V _)) (Submodule.smul_mem _ _ (X_mem_V _))

theorem dp_mem_V {f : P} (hf : f ∈ V 1) (k : ℤ) : dp f k ∈ V k := by
  rcases lt_or_ge k 0 with hk | hk
  --> hk : k < 0
  · simp [dp_neg _ hk]
  --> hk : 0 ≤ k
  lift k to ℕ using hk
  --> k : ℕ  ⊢ dp f ↑k ∈ V ↑k
  exact Submodule.smul_mem _ _ (pow_mem_V hf k)

theorem dn_mem_V (x : Sp) {f : P} {n : ℤ} (hf : f ∈ V n) : dn x f ∈ V (n - 1) :=
  add_mem (Submodule.smul_mem _ _ (IsWeightedHomogeneous.pderiv hf (by simp)))
    (Submodule.smul_mem _ _ (IsWeightedHomogeneous.pderiv hf (by simp)))

theorem vop_mem_V (x : Sp) {f : P} {n r q m : ℤ} (hf : f ∈ V n) (h : r + (n - q) = m) : vop x r q f ∈ V m := by
  rw [vop, Module.End.mul_apply, dp_up]
  --> ⊢ dp (lin x) r * (dp (dn x) q) f ∈ V m
  refine mul_mem_V (dp_mem_V (lin_mem_V x) r) ?_ h
  --> ⊢ (dp (dn x) q) f ∈ V (n - q)
  clear h
  rcases lt_or_ge q 0 with hk | hk
  --> hk : q < 0
  · simp [dp_neg _ hk]
  --> hk : 0 ≤ q
  lift q to ℕ using hk
  --> q : ℕ  ⊢ (dp (dn x) ↑q) f ∈ V (n - ↑q)
  refine Submodule.smul_mem _ _ (?_ : (dn x ^ q) f ∈ _)
  --> ⊢ (dn x ^ q) f ∈ V (n - ↑q)
  induction q with
  --> ⊢ (dn x ^ 0) f ∈ V (n - ↑0)
  | zero => simpa using hf
  --> ih : (dn x ^ q) f ∈ V (n - ↑q)  ⊢ (dn x ^ (q + 1)) f ∈ V (n - ↑(q + 1))
  | succ q ih => simpa [pow_succ', sub_sub] using dn_mem_V x ih

def mons (n : ℤ) : Finset (Fin 2 →₀ ℕ) :=
  (range (n + 1).toNat).image fun i => Finsupp.single 0 i + Finsupp.single 1 (n.toNat - i)

theorem mem_mons {n : ℤ} {d : Fin 2 →₀ ℕ} : d ∈ mons n ↔ Finsupp.weight (fun _ => (1 : ℤ)) d = n := by
  simp [mons, Finsupp.weight_apply, Finsupp.sum_fintype, Finsupp.ext_iff, Fin.forall_fin_two]
  --> ⊢ ↑(d 0) ≤ n ∧ n.toNat - d 0 = d 1 ↔ ↑(d 0) + ↑(d 1) = n
  omega

theorem card_mons (n : ℤ) : (mons n).card = (n + 1).toNat := by
  rw [mons, card_image_of_injective _ fun i j h => by simpa using congrArg (· 0) h, card_range]

theorem monomial_mem_V {n : ℤ} {d : Fin 2 →₀ ℕ} (h : d ∈ mons n) : monomial d 1 ∈ V n :=
  isWeightedHomogeneous_monomial _ _ _ (mem_mons.1 h)

theorem expand_V {n : ℤ} {f : P} (hf : f ∈ V n) : ∑ d ∈ mons n, coeff d f • monomial d 1 = f := by
  simp only [smul_monomial, smul_eq_mul, mul_one]
  --> ⊢ ∑ x ∈ mons n, (monomial x) (coeff x f) = f
  conv_rhs => rw [f.as_sum]
  --> ⊢ ∑ x ∈ mons n, (monomial x) (coeff x f) = ∑ v ∈ support f, (monomial v) (coeff v f)
  exact (sum_subset (fun d hd => mem_mons.2 (hf (mem_support_iff.1 hd))) (by simp)).symm

/-- The trace on forms of degree `n`. -/
def tr (n : ℤ) : Op →ₗ[ℂ] ℂ where
  toFun A := ∑ d ∈ mons n, coeff d (A (monomial d 1))
  map_add' A B := by simp [sum_add_distrib]
  map_smul' c A := by simp [mul_sum]

theorem tr_apply (n : ℤ) (A : Op) : tr n A = ∑ d ∈ mons n, coeff d (A (monomial d 1)) := rfl

theorem tr_one (n : ℤ) : tr n 1 = (n + 1).toNat := by simp [tr_apply, card_mons]

theorem tr_neg {n : ℤ} (h : n < 0) (A : Op) : tr n A = 0 := by
  rw [tr_apply, card_eq_zero.1 ((card_mons n).trans (by omega)), sum_empty]

theorem tr_eq {ι : Type*} {n : ℤ} {A : Op} (s : Finset ι) (φ : ι → P →ₗ[ℂ] ℂ) (v : ι → P)
    (hv : ∀ k ∈ s, v k ∈ V n) (h : ∀ f ∈ V n, A f = ∑ k ∈ s, φ k f • v k) :
    tr n A = ∑ k ∈ s, φ k (v k) := by
  rw [tr_apply, sum_congr rfl fun d hd => by rw [h _ (monomial_mem_V hd), coeff_sum]]
  --> ⊢ ∑ d ∈ mons n, ∑ x ∈ s, coeff d ((φ x) ((monomial d) 1) • v x) = ∑ k ∈ s, (φ k) (v k)
  sum_pull k hk
  --> k : ι;  hk : k ∈ s  ⊢ ∑ a1 ∈ mons n, coeff a1 ((φ k) ((monomial a1) 1) • v k) = (φ k) (v k)
  conv_rhs => rw [← expand_V (hv k hk)]
  --> ⊢ ∑ a1 ∈ mons n, coeff a1 ((φ k) ((monomial a1) 1) • v k) = (φ k) (∑ d ∈ mons n, coeff d (v k) • (monomial d) 1)
  simp [mul_comm]

theorem tr_comm {m n : ℤ} {A B : Op} (hA : ∀ f ∈ V m, A f ∈ V n) (hB : ∀ f ∈ V n, B f ∈ V m) :
    tr n (A * B) = tr m (B * A) := by
  refine tr_eq (mons m) (fun d => lcoeff ℂ d ∘ₗ B) (fun d => A (monomial d 1))
    (fun d hd => hA _ (monomial_mem_V hd)) fun f hf => ?_
  --> f : P;  hf : f ∈ V n  ⊢ (A * B) f = ∑ k ∈ mons m, (lcoeff ℂ k ∘ₗ B) f • A ((monomial k) 1)
  conv_lhs => rw [Module.End.mul_apply, ← expand_V (hB f hf)]
  --> ⊢ A (∑ d ∈ mons m, coeff d (B f) • (monomial d) 1) = ∑ k ∈ mons m, (lcoeff ℂ k ∘ₗ B) f • A ((monomial k) 1)
  simp

def F (x y z : Sp) (p1 p2 p3 s1 s2 s3 : ℤ) : ℂ :=
  tr (p1 + p3 + s2) (vop x (s2 + p3) (s3 + p2) * (vop y (s3 + p1) (s1 + p3) * vop z (s1 + p2) (s2 + p1)))

theorem F_cyc (x y z : Sp) (p1 p2 p3 s1 s2 s3 : ℤ) : F x y z p1 p2 p3 s1 s2 s3 = F y z x p2 p3 p1 s2 s3 s1 := by
  rw [F, F, ← mul_assoc (vop y _ _)]
  --> ⊢ (tr (p1 + p3 + s2)) (vop x (s2 + p3) (s3 + p2) * (vop y (s3 + p1) (s1 + p3) * vop z (s1 + p2) (s2 + p1))) = (tr (p2 + p1 + s3)) (vop y (s3 + p1) (s1 + p3) * vop z (s1 + p2) (s2 + p1) * vop x (s2 + p3) (s3 + p2))
  refine tr_comm (fun f hf => vop_mem_V x hf (by ring)) fun f hf => ?_
  --> f : P;  hf : f ∈ V (p1 + p3 + s2)
  --> ⊢ (vop y (s3 + p1) (s1 + p3) * vop z (s1 + p2) (s2 + p1)) f ∈ V (p2 + p1 + s3)
  rw [Module.End.mul_apply]
  --> ⊢ (vop y (s3 + p1) (s1 + p3)) ((vop z (s1 + p2) (s2 + p1)) f) ∈ V (p2 + p1 + s3)
  exact vop_mem_V y (vop_mem_V z hf rfl) (by ring)

theorem F_rec (x y z : Sp) (p1 p2 p3 s1 s2 s3 : ℤ) :
    (s2 + p3 : ℤ) * F x y z p1 p2 p3 s1 s2 s3 =
      (s2 + p3 : ℤ) * F x y z (p1 - 1) (p2 - 1) (p3 - 1) (s1 + 1) (s2 + 1) (s3 + 1)
      + br x y * F x y z p1 p2 (p3 - 1) s1 s2 s3 - br z x * F x y z p1 p2 p3 s1 (s2 - 1) s3 := by
  rw [F, ← smul_eq_mul, ← map_smul, ← smul_mul_assoc, smul_vop, mul_assoc,
    tr_comm (m := p1 + p3 + s2 - 1) (A := up x) (fun f hf => mul_mem_V (lin_mem_V x) hf (by ring))]
  swap
  --> ⊢ ∀ f ∈ V (p1 + p3 + s2), (vop x (s2 + p3 - 1) (s3 + p2) * (vop y (s3 + p1) (s1 + p3) * vop z (s1 + p2) (s2 + p1))) f ∈ V (p1 + p3 + s2 - 1)
  · intro f hf
    --> f : P;  hf : f ∈ V (p1 + p3 + s2)
    rw [Module.End.mul_apply, Module.End.mul_apply]
    --> ⊢ (vop x (s2 + p3 - 1) (s3 + p2)) ((vop y (s3 + p1) (s1 + p3)) ((vop z (s1 + p2) (s2 + p1)) f)) ∈ V (p1 + p3 + s2 - 1)
    exact vop_mem_V x (vop_mem_V y (vop_mem_V z hf rfl) rfl) (by ring)
  --> ⊢ (tr (p1 + p3 + s2 - 1)) (vop x (s2 + p3 - 1) (s3 + p2) * (vop y (s3 + p1) (s1 + p3) * vop z (s1 + p2) (s2 + p1)) * up x) = …
  have h (y : Sp) (r q : ℤ) (B : Op) :
      vop y r q * (up x * B) = up x * (vop y r q * B) + br x y • (vop y r (q - 1) * B) := by
    rw [← mul_assoc, vop_up, add_mul, mul_assoc, smul_mul_assoc]
  simp only [mul_assoc, vop_up, mul_add, h, mul_smul_comm, br_self, zero_smul, add_zero]
  --> ⊢ (tr (p1 + p3 + s2 - 1)) (up x * (vop x (s2 + p3 - 1) (s3 + p2) * …) + br x y • (vop x (s2 + p3 - 1) (s3 + p2) * (vop y (s3 + p1) (s1 + p3 - 1) * vop z (s1 + p2) (s2 + p1))) + br x z • (vop x (s2 + p3 - 1) (s3 + p2) * (vop y (s3 + p1) (s1 + p3) * vop z (s1 + p2) (s2 + p1 - 1)))) = …
  rw [← mul_assoc (up x), ← smul_vop, br_swap x z]
  --> ⊢ (tr (p1 + p3 + s2 - 1)) (↑(s2 + p3) • vop x (s2 + p3) (s3 + p2) * … + … + -br z x • …) = …
  simp only [smul_mul_assoc, map_add, map_smul, smul_eq_mul, F]
  ring_nf

def term (t1 t2 t3 : ℂ) (p1 p2 p3 s1 s2 s3 : ℤ) : ℂ :=
  dp t1 p1 * dp (-t1) s1 * (dp t2 p2 * dp (-t2) s2) * (dp t3 p3 * dp (-t3) s3)

def G (N : ℕ) (m : ℤ) (t1 t2 t3 : ℂ) (p1 p2 p3 s1 s2 s3 : ℤ) : ℂ :=
  ∑ k ∈ range N, (Ring.multichoose m k : ℤ) * term t1 t2 t3 (p1 - k) (p2 - k) (p3 - k) (s1 + k) (s2 + k) (s3 + k)

theorem term_eq_zero {t1 t2 t3 : ℂ} {p1 p2 p3 s1 s2 s3 : ℤ}
    (h : p1 < 0 ∨ p2 < 0 ∨ p3 < 0 ∨ s1 < 0 ∨ s2 < 0 ∨ s3 < 0) : term t1 t2 t3 p1 p2 p3 s1 s2 s3 = 0 := by
  rcases h with h | h | h | h | h | h <;> simp [term, dp_neg _ h]

theorem G_cyc (N : ℕ) (m : ℤ) (t1 t2 t3 : ℂ) (p1 p2 p3 s1 s2 s3 : ℤ) :
    G N m t1 t2 t3 p1 p2 p3 s1 s2 s3 = G N m t2 t3 t1 p2 p3 p1 s2 s3 s1 := by
  unfold G term; /-> ⊢ ∑ k ∈ range N, ↑(Ring.multichoose m k) * (dp t1 (p1 - ↑k) * dp (-t1) (s1 + ↑k) * (dp t2 (p2 - ↑k) * dp (-t2) (s2 + ↑k)) * (dp t3 (p3 - ↑k) * dp (-t3) (s3 + ↑k))) = ∑ k ∈ range N, ↑(Ring.multichoose m k) * (dp t2 (p2 - ↑k) * dp (-t2) (s2 + ↑k) * (dp t3 (p3 - ↑k) * dp (-t3) (s3 + ↑k)) * (dp t1 (p1 - ↑k) * dp (-t1) (s1 + ↑k))) -/ sum_ring

theorem G_euler (N : ℕ) (m : ℤ) (t1 t2 t3 : ℂ) (p1 p2 p3 s1 s2 s3 : ℤ) :
    (s2 + p3 : ℤ) * G N m t1 t2 t3 p1 p2 p3 s1 s2 s3 =
      t3 * G N m t1 t2 t3 p1 p2 (p3 - 1) s1 s2 s3 - t2 * G N m t1 t2 t3 p1 p2 p3 s1 (s2 - 1) s3 := by
  simp only [G, mul_sum, ← sum_sub_distrib, term]
  sum_pull k _
  --> k : ℕ;  x✝ : k ∈ range N  ⊢ (long)
  have h3 := mul_dp t3 (p3 - k)
  --> h3 : ↑(p3 - ↑k) * dp t3 (p3 - ↑k) = t3 * dp t3 (p3 - ↑k - 1)  ⊢ (long)
  have h2 := mul_dp (-t2) (s2 + k)
  --> h2 : ↑(s2 + ↑k) * dp (-t2) (s2 + ↑k) = -t2 * dp (-t2) (s2 + ↑k - 1)  ⊢ (long)
  rw [sub_right_comm p3 1, sub_add_eq_add_sub s2]
  push_cast at h2 h3 ⊢
  --> h2 : (↑s2 + ↑k) * dp (-t2) (s2 + ↑k) = -t2 * dp (-t2) (s2 + ↑k - 1)
  --> h3 : (↑p3 - ↑k) * dp t3 (p3 - ↑k) = t3 * dp t3 (p3 - ↑k - 1)  ⊢ (long)
  linear_combination ((Ring.multichoose m k : ℤ) * dp t1 (p1 - k) * dp (-t1) (s1 + k) * dp t2 (p2 - k) *
    dp (-t3) (s3 + k)) * (dp (-t2) (s2 + k) * h3 + dp t3 (p3 - k) * h2)

theorem G_pascal (N : ℕ) (m : ℤ) (t1 t2 t3 : ℂ) (p1 p2 p3 s1 s2 s3 : ℤ) (h : p1 ≤ N) :
    G (N + 1) (m + 1) t1 t2 t3 p1 p2 p3 s1 s2 s3 = G (N + 1) m t1 t2 t3 p1 p2 p3 s1 s2 s3 +
      G (N + 1) (m + 1) t1 t2 t3 (p1 - 1) (p2 - 1) (p3 - 1) (s1 + 1) (s2 + 1) (s3 + 1) := by
  rw [G, sum_range_succ', G, sum_range_succ', G, sum_range_succ, term_eq_zero (p1 := p1 - 1 - N) (by omega),
    mul_zero, add_zero, add_right_comm, ← sum_add_distrib]
  congr 1
  · sum_pull k _
    --> k : ℕ;  x✝ : k ∈ range N  ⊢ (long)
    rw [Ring.multichoose_succ_succ]; push_cast; ring_nf
  --> ⊢ ↑(Ring.multichoose (m + 1) 0) * term t1 t2 t3 (p1 - ↑0) (p2 - ↑0) (p3 - ↑0) (s1 + ↑0) (s2 + ↑0) (s3 + ↑0) = ↑(Ring.multichoose m 0) * term t1 t2 t3 (p1 - ↑0) (p2 - ↑0) (p3 - ↑0) (s1 + ↑0) (s2 + ↑0) (s3 + ↑0)
  · simp

theorem F_eq_G (N : ℕ) (x y z : Sp) (p1 p2 p3 s1 s2 s3 m : ℤ) (h1 : p1 ≤ N) (h2 : p2 ≤ N) (h3 : p3 ≤ N)
    (hm : m = p1 + p2 + p3 + s1 + s2 + s3 + 2) :
    F x y z p1 p2 p3 s1 s2 s3 = G (N + 1) m (br y z) (br z x) (br x y) p1 p2 p3 s1 s2 s3 := by
  obtain ⟨n, hn⟩ : ∃ n : ℕ, 2 * (p1 + p2 + p3) + s1 + s2 + s3 < n := exists_nat_gt _
  induction n generalizing x y z p1 p2 p3 s1 s2 s3 m with
  | zero =>
    --> hn : 2 * (p1 + p2 + p3) + s1 + s2 + s3 < ↑0
    have key (x y z : Sp) (p1 p2 p3 s1 s2 s3 : ℤ) (h : p1 + p3 + s2 < 0) :
        F x y z p1 p2 p3 s1 s2 s3 = G (N + 1) m (br y z) (br z x) (br x y) p1 p2 p3 s1 s2 s3 := by
      rw [F, tr_neg h, G, sum_eq_zero fun k _ => by rw [term_eq_zero (by omega), mul_zero]]
    obtain h | h | h : p1 + p3 + s2 < 0 ∨ p2 + p1 + s3 < 0 ∨ p3 + p2 + s1 < 0 := by omega
    · exact key _ _ _ _ _ _ _ _ _ h
    · rw [F_cyc, G_cyc]; /-> ⊢ F y z x p2 p3 p1 s2 s3 s1 = G (N + 1) m (br z x) (br x y) (br y z) p2 p3 p1 s2 s3 s1 -/ exact key _ _ _ _ _ _ _ _ _ h
    · rw [← F_cyc, ← G_cyc]; /-> ⊢ F z x y p3 p1 p2 s3 s1 s2 = G (N + 1) m (br x y) (br y z) (br z x) p3 p1 p2 s3 s1 s2 -/ exact key _ _ _ _ _ _ _ _ _ h
  | succ n ih =>
    --> ih : ∀ (x y z : Sp) (p1 p2 p3 s1 s2 s3 m : ℤ), p1 ≤ ↑N → p2 ≤ ↑N → p3 ≤ ↑N → m = p1 + p2 + p3 + s1 + s2 + s3 + 2 → 2 * (p1 + p2 + p3) + s1 + s2 + s3 < ↑n → F x y z p1 p2 p3 s1 s2 s3 = G (N + 1) m (br y z) (br z x) (br x y) p1 p2 p3 s1 s2 s3
    --> hn : 2 * (p1 + p2 + p3) + s1 + s2 + s3 < ↑(n + 1)
    have key (x y z : Sp) (p1 p2 p3 s1 s2 s3 : ℤ) (h1 : p1 ≤ N) (h2 : p2 ≤ N) (h3 : p3 ≤ N)
        (hm : m = p1 + p2 + p3 + s1 + s2 + s3 + 2) (hn : 2 * (p1 + p2 + p3) + s1 + s2 + s3 ≤ n)
        (h : s2 + p3 ≠ 0) :
        F x y z p1 p2 p3 s1 s2 s3 = G (N + 1) m (br y z) (br z x) (br x y) p1 p2 p3 s1 s2 s3 := by
      apply mul_left_cancel₀ (Int.cast_ne_zero.2 h)
      --> ⊢ ↑(s2 + p3) * F x y z p1 p2 p3 s1 s2 s3 = ↑(s2 + p3) * G (N + 1) m (br y z) (br z x) (br x y) p1 p2 p3 s1 s2 s3
      have := G_pascal N (m - 1) (br y z) (br z x) (br x y) p1 p2 p3 s1 s2 s3 h1
      --> this : G (N + 1) (m - 1 + 1) (br y z) (br z x) (br x y) p1 p2 p3 s1 s2 s3 = G (N + 1) (m - 1) (br y z) (br z x) (br x y) p1 p2 p3 s1 s2 s3 + G (N + 1) (m - 1 + 1) (br y z) (br z x) (br x y) (p1 - 1) (p2 - 1) (p3 - 1) (s1 + 1) (s2 + 1) (s3 + 1)
      rw [sub_add_cancel] at this
      --> this : G (N + 1) m (br y z) (br z x) (br x y) p1 p2 p3 s1 s2 s3 = … + G (N + 1) m (br y z) (br z x) (br x y) (p1 - 1) (p2 - 1) (p3 - 1) (s1 + 1) (s2 + 1) (s3 + 1)
      rw [F_rec, this, mul_add, G_euler, ih _ _ _ _ _ _ _ _ _ m (by omega) (by omega) (by omega) (by omega) (by omega),
        ih _ _ _ _ _ _ _ _ _ (m - 1) h1 h2 (by omega) (by omega) (by omega),
        ih _ _ _ _ _ _ _ _ _ (m - 1) h1 h2 h3 (by omega) (by omega)]
      ring
    by_cases ha : s2 + p3 ≠ 0
    --> ha : s2 + p3 ≠ 0
    · exact key _ _ _ _ _ _ _ _ _ h1 h2 h3 hm (by omega) ha
    --> ha : ¬s2 + p3 ≠ 0
    by_cases hb : s3 + p1 ≠ 0
    --> hb : s3 + p1 ≠ 0
    · rw [F_cyc, G_cyc]; exact key _ _ _ _ _ _ _ _ _ h2 h3 h1 (by omega) (by omega) hb
    --> hb : ¬s3 + p1 ≠ 0
    by_cases hc : s1 + p2 ≠ 0
    --> hc : s1 + p2 ≠ 0
    · rw [← F_cyc, ← G_cyc]; exact key _ _ _ _ _ _ _ _ _ h3 h1 h2 (by omega) (by omega) hc
    --> hc : ¬s1 + p2 ≠ 0
    clear key ih
    by_cases hd : p1 + p3 + s2 < 0 ∨ s3 + p2 < 0 ∨ s1 + p3 < 0 ∨ s2 + p1 < 0
    --> hd : p1 + p3 + s2 < 0 ∨ s3 + p2 < 0 ∨ s1 + p3 < 0 ∨ s2 + p1 < 0
    · rw [G, sum_eq_zero fun k _ => by rw [term_eq_zero (by omega), mul_zero]]
      --> ⊢ F x y z p1 p2 p3 s1 s2 s3 = 0
      rcases hd with h | h | h | h
      --> h : p1 + p3 + s2 < 0
      · exact tr_neg h _
      --> h : s3 + p2 < 0
      all_goals simp [F, vop_neg _ _ h]
    --> hd : ¬(p1 + p3 + s2 < 0 ∨ s3 + p2 < 0 ∨ s1 + p3 < 0 ∨ s2 + p1 < 0)
    obtain ⟨k, rfl, rfl, rfl, rfl, rfl, rfl, rfl⟩ :
      ∃ k : ℕ, p1 = k ∧ p2 = k ∧ p3 = k ∧ s1 = -k ∧ s2 = -k ∧ s3 = -k ∧ m = 2 := ⟨p1.toNat, by omega⟩
    --> ⊢ F x y z (↑k) (↑k) (↑k) (-↑k) (-↑k) (-↑k) = G (N + 1) 2 (br y z) (br z x) (br x y) (↑k) (↑k) (↑k) (-↑k) (-↑k) (-↑k)
    rw [G, sum_eq_single_of_mem k (mem_range.2 (by omega)) fun j _ _ => by rw [term_eq_zero (by omega), mul_zero]]
    --> ⊢ … = ↑(Ring.multichoose 2 k) * term (br y z) (br z x) (br x y) (↑k - ↑k) (↑k - ↑k) (↑k - ↑k) (-↑k + ↑k) (-↑k + ↑k) (-↑k + ↑k)
    simp [F, vop, tr_one, term, Ring.multichoose_two]

end Aux
end
end SU2
end

section -- SU2.Basis
/-! A real orthonormal basis of the binary forms of degree `2a`, and the invariant 3-tensor in it. Internal. -/

namespace SU2
open Finset
noncomputable section
set_option maxHeartbeats 200000

/-- The magnetic indices `0, …, 2a` of spin `a`, in a real orthonormal basis. -/
def ms (a : ℕ) : Finset ℕ := range (2 * a + 1)

theorem mem_ms {a i : ℕ} : i ∈ ms a ↔ i < 2 * a + 1 := mem_range

@[simp] theorem card_ms (a : ℕ) : (ms a).card = 2 * a + 1 := card_range _

@[simp] theorem ms_zero : ms 0 = {0} := rfl

@[simp] theorem zero_mem_ms (a : ℕ) : 0 ∈ ms a := mem_ms.2 (by omega)

@[simp] theorem fin_mem_ms_one (i : Fin 3) : (i : ℕ) ∈ ms 1 := mem_ms.2 i.2

theorem sum_ms_one {M : Type*} [AddCommMonoid M] (f : ℕ → M) : ∑ i ∈ ms 1, f i = ∑ i : Fin 3, f i :=
  sum_range f

/-- The triangle inequalities. -/
abbrev Tri (a b c : ℕ) : Prop := a ≤ b + c ∧ b ≤ c + a ∧ c ≤ a + b

theorem Tri.cyc {a b c : ℕ} (h : Tri a b c) : Tri b c a := by omega

theorem Tri.swap {a b c : ℕ} (h : Tri a b c) : Tri b a c := by omega

theorem Tri.exists {a b c : ℕ} (h : Tri a b c) : ∃ p q r, b + c = a + p ∧ c + a = b + q ∧ a + b = c + r :=
  ⟨b + c - a, c + a - b, a + b - c, by omega⟩

/-- The triangle coefficient `Δ(abc)`. -/
def del (a b c : ℕ) : ℝ :=
  if Tri a b c then √((b + c - a).factorial * (c + a - b).factorial * (a + b - c).factorial /
    (a + b + c + 1).factorial) else 0

theorem del_cyc (a b c : ℕ) : del a b c = del b c a := by
  refine if_congr (by omega) ?_ rfl
  --> ⊢ √(↑(b + c - a).factorial * ↑(c + a - b).factorial * ↑(a + b - c).factorial / ↑(a + b + c + 1).factorial) = √(↑(c + a - b).factorial * ↑(a + b - c).factorial * ↑(b + c - a).factorial / ↑(b + c + a + 1).factorial)
  ring_nf

theorem del_swap (a b c : ℕ) : del a b c = del b a c := by
  refine if_congr (by omega) ?_ rfl
  --> ⊢ √(↑(b + c - a).factorial * ↑(c + a - b).factorial * ↑(a + b - c).factorial / ↑(a + b + c + 1).factorial) = √(↑(a + c - b).factorial * ↑(c + b - a).factorial * ↑(b + a - c).factorial / ↑(b + a + c + 1).factorial)
  ring_nf

theorem del_eq_zero {a b c : ℕ} (h : ¬Tri a b c) : del a b c = 0 := if_neg h

theorem del_nonneg (a b c : ℕ) : 0 ≤ del a b c := by unfold del; /-> ⊢ 0 ≤ if Tri a b c then √(↑(b + c - a).factorial * ↑(c + a - b).factorial * ↑(a + b - c).factorial / ↑(a + b + c + 1).factorial) else 0 -/ split_ifs <;> positivity

theorem del_sq {a b c : ℕ} (p q r : ℕ) (hp : b + c = a + p) (hq : c + a = b + q) (hr : a + b = c + r) :
    del a b c ^ 2 = p.factorial * q.factorial * r.factorial / (p + q + r + 1).factorial := by
  rw [del, if_pos (by omega), Real.sq_sqrt (by positivity), show a + b + c = p + q + r by omega,
    hp, hq, hr]
  --> ⊢ ↑(a + p - a).factorial * ↑(b + q - b).factorial * ↑(c + r - c).factorial / ↑(p + q + r + 1).factorial = …
  simp

theorem neg_one_pow_eq {R : Type*} [Ring R] {m n : ℕ} (h : m % 2 = n % 2) : (-1 : R) ^ m = (-1) ^ n := by
  rw [neg_one_pow_eq_pow_mod_two, h, ← neg_one_pow_eq_pow_mod_two]

namespace Aux
open MvPolynomial ComplexConjugate

def wt (n m : ℕ) : ℝ := √((m.factorial : ℝ)⁻¹ * ((n - m).factorial : ℝ)⁻¹)

theorem wt_ne (n m : ℕ) : (wt n m : ℂ) ≠ 0 := by
  rw [Complex.ofReal_ne_zero, wt]; /-> ⊢ √((↑m.factorial)⁻¹ * (↑(n - m).factorial)⁻¹) ≠ 0 -/ positivity

def fb (n m : ℕ) : P := (wt n m : ℂ) • (X 0 ^ m * X 1 ^ (n - m))

def cf (n m : ℕ) : P →ₗ[ℂ] ℂ := (wt n m : ℂ)⁻¹ • lcoeff ℂ (Finsupp.single 0 m + Finsupp.single 1 (n - m))

theorem fb_eq (n m : ℕ) : fb n m = monomial (Finsupp.single 0 m + Finsupp.single 1 (n - m)) (wt n m : ℂ) := by
  simp [fb, X_pow_eq_monomial, smul_monomial]

theorem aeval_fb (n m : ℕ) (x : Sp) : aeval x (fb n m) = wt n m * (x 0 ^ m * x 1 ^ (n - m)) := by
  simp only [fb, map_smul, map_mul, map_pow, aeval_X, smul_eq_mul]

theorem fb_sum (n : ℕ) (x y : Sp) :
    ∑ m ∈ range (n + 1), aeval x (fb n m) * aeval y (fb n m) = dp (x 0 * y 0 + x 1 * y 1) n := by
  rw [dp_eq, Int.toNat_natCast, add_pow, mul_sum]
  --> ⊢ … = ∑ i ∈ range (n + 1), ↑(ifac ↑n) * ((x 0 * y 0) ^ i * (x 1 * y 1) ^ (n - i) * ↑(n.choose i))
  sum_pull m hm
  --> m : ℕ;  hm : m ∈ range (n + 1)
  --> ⊢ … = ↑(ifac ↑n) * ((x 0 * y 0) ^ m * (x 1 * y 1) ^ (n - m) * ↑(n.choose m))
  have : wt n m * wt n m = ifac n * n.choose m := by
    rw [wt, Real.mul_self_sqrt (by positivity), ifac_nat, Nat.cast_choose _ (mem_range_succ_iff.1 hm)]
    --> ⊢ (↑m.factorial)⁻¹ * (↑(n - m).factorial)⁻¹ = (↑n.factorial)⁻¹ * (↑n.factorial / (↑m.factorial * ↑(n - m).factorial))
    field_simp
  have : (wt n m * wt n m : ℂ) = ifac n * n.choose m := by exact_mod_cast this
  rw [aeval_fb, aeval_fb]
  --> ⊢ ↑(wt n m) * (x 0 ^ m * x 1 ^ (n - m)) * (↑(wt n m) * (y 0 ^ m * y 1 ^ (n - m))) = …
  linear_combination ((x 0 * y 0) ^ m * (x 1 * y 1) ^ (n - m)) * this

theorem cf_fb (n m k : ℕ) : cf n m (fb n k) = if m = k then 1 else 0 := by
  simp only [cf, fb_eq, LinearMap.smul_apply, lcoeff_apply, coeff_monomial, smul_eq_mul]
  --> ⊢ ((↑(wt n m))⁻¹ * if ((fun₀ | 0 => k) + fun₀ | 1 => n - k) = (fun₀ | 0 => m) + fun₀ | 1 => n - m then ↑(wt n k) else 0) = if m = k then 1 else 0
  by_cases h : m = k
  --> h : m = k
  · simp [h, inv_mul_cancel₀ (wt_ne n k)]
  --> h : ¬m = k
  · rw [if_neg h, if_neg fun e => h (by simpa using congrArg (· 0) e.symm), mul_zero]

theorem expand_fb {n : ℕ} {f : P} (hf : f ∈ V n) : ∑ m ∈ range (n + 1), cf n m f • fb n m = f := by
  refine Eq.trans ?_ (expand_V hf)
  --> ⊢ ∑ m ∈ range (n + 1), (cf n m) f • fb n m = ∑ d ∈ mons ↑n, coeff d f • (monomial d) 1
  rw [mons, sum_image fun i _ j _ h => by simpa using congrArg (· 0) h]
  --> ⊢ … = ∑ x ∈ range (↑n + 1).toNat, coeff ((fun₀ | 0 => x) + fun₀ | 1 => (↑n).toNat - x) f • (monomial ((fun₀ | 0 => x) + fun₀ | 1 => (↑n).toNat - x)) 1
  refine sum_congr rfl fun m _ => ?_
  --> m : ℕ;  x✝ : m ∈ range (↑n + 1).toNat
  --> ⊢ (cf n m) f • fb n m = coeff ((fun₀ | 0 => m) + fun₀ | 1 => (↑n).toNat - m) f • (monomial ((fun₀ | 0 => m) + fun₀ | 1 => (↑n).toNat - m)) 1
  simp only [cf, fb_eq, smul_monomial, LinearMap.smul_apply, lcoeff_apply, smul_eq_mul, Int.toNat_natCast]
  --> ⊢ (monomial ((fun₀ | 0 => m) + fun₀ | 1 => n - m)) ((↑(wt n m))⁻¹ * coeff ((fun₀ | 0 => m) + fun₀ | 1 => n - m) f * ↑(wt n m)) = (monomial ((fun₀ | 0 => m) + fun₀ | 1 => n - m)) (coeff ((fun₀ | 0 => m) + fun₀ | 1 => n - m) f * 1)
  have := wt_ne n m
  --> this : ↑(wt n m) ≠ 0
  congr 1; /-> ⊢ … * ↑(wt n m) = … * 1 -/ field_simp

def rot (x : Sp) : Sp := ![x 1, -x 0]

def Rot : P →ₐ[ℂ] P := aeval ![X 1, -X 0]

theorem Rot_fb (n m : ℕ) : Rot (fb n m) = (wt n m : ℂ) • (X 1 ^ m * (-X 0) ^ (n - m)) := by
  simp only [fb, Rot, map_smul, map_mul, map_pow, aeval_X]; /-> ⊢ ↑(wt n m) • (![X 1, -X 0] 0 ^ m * ![X 1, -X 0] 1 ^ (n - m)) = ↑(wt n m) • (X 1 ^ m * (-X 0) ^ (n - m)) -/ rfl

theorem aeval_Rot (x : Sp) (f : P) : aeval x (Rot f) = aeval (rot x) f := by
  rw [Rot, comp_aeval_apply]
  --> ⊢ (aeval fun i => (aeval x) (![X 1, -X 0] i)) f = (aeval (rot x)) f
  congr 2; ext i; /-> i : Fin 2  ⊢ (aeval x) (![X 1, -X 0] i) = rot x i -/ fin_cases i <;> simp [rot]

theorem fb_mem {n m : ℕ} (h : m ∈ range (n + 1)) : fb n m ∈ V n :=
  Submodule.smul_mem _ _ (mul_mem_V (pow_mem_V (X_mem_V _) _) (pow_mem_V (X_mem_V _) _)
    (by have := mem_range.1 h; /-> this : m < n + 1  ⊢ ↑m + ↑(n - m) = ↑n -/ omega))

theorem Rot_mem {n : ℕ} {f : P} (hf : f ∈ V n) : Rot f ∈ V n := by
  rw [← expand_fb hf, map_sum]
  --> ⊢ ∑ x ∈ range (n + 1), Rot ((cf n x) f • fb n x) ∈ V ↑n
  refine sum_mem fun m h => ?_
  --> m : ℕ;  h : m ∈ range (n + 1)  ⊢ Rot ((cf n m) f • fb n m) ∈ V ↑n
  rw [map_smul, Rot_fb]
  --> ⊢ (cf n m) f • ↑(wt n m) • (X 1 ^ m * (-X 0) ^ (n - m)) ∈ V ↑n
  exact Submodule.smul_mem _ _ (Submodule.smul_mem _ _ (mul_mem_V (pow_mem_V (X_mem_V _) _)
    (pow_mem_V (neg_mem (X_mem_V _)) _) (by have := mem_range.1 h; omega)))

theorem Rot_Rot {a : ℕ} {f : P} (hf : f ∈ V (2 * a : ℕ)) : Rot (Rot f) = f := by
  rw [← expand_fb hf, map_sum, map_sum]
  --> ⊢ ∑ x ∈ range (2 * a + 1), Rot (Rot ((cf (2 * a) x) f • fb (2 * a) x)) = ∑ m ∈ range (2 * a + 1), (cf (2 * a) m) f • fb (2 * a) m
  refine sum_congr rfl fun m h => ?_
  --> m : ℕ;  h : m ∈ range (2 * a + 1)
  --> ⊢ Rot (Rot ((cf (2 * a) m) f • fb (2 * a) m)) = (cf (2 * a) m) f • fb (2 * a) m
  have e (i : Fin 2) : Rot (Rot (X i)) = -X i := by fin_cases i <;> simp [Rot]
  simp only [fb, map_smul, map_mul, map_pow, e]
  --> ⊢ (cf (2 * a) m) f • ↑(wt (2 * a) m) • ((-X 0) ^ m * (-X 1) ^ (2 * a - m)) = (cf (2 * a) m) f • ↑(wt (2 * a) m) • (X 0 ^ m * X 1 ^ (2 * a - m))
  rw [neg_pow, neg_pow (X 1 : P), mul_mul_mul_comm, ← pow_add,
    neg_one_pow_eq (n := 0) (by have := mem_range.1 h; omega), pow_zero, one_mul]

def mix (s : ℂ) : Op := ((1 - s) / 2) • 1 + ((1 + s) / 2) • Rot.toLinearMap

theorem mix_apply (s : ℂ) (f : P) : mix s f = ((1 - s) / 2) • f + ((1 + s) / 2) • Rot f := rfl

theorem mix_mem (s : ℂ) {n : ℕ} {f : P} (hf : f ∈ V n) : mix s f ∈ V n :=
  add_mem (Submodule.smul_mem _ _ hf) (Submodule.smul_mem _ _ (Rot_mem hf))

theorem mix_mix {s t : ℂ} (h : s * t = 1) {a : ℕ} {f : P} (hf : f ∈ V (2 * a : ℕ)) : mix s (mix t f) = f := by
  rw [mix_apply, mix_apply, map_add, map_smul, map_smul, Rot_Rot hf]
  --> ⊢ ((1 - s) / 2) • (((1 - t) / 2) • f + ((1 + t) / 2) • Rot f) + ((1 + s) / 2) • (((1 - t) / 2) • Rot f + ((1 + t) / 2) • f) = f
  linear_combination (norm := module) (h / 2) • (f - Rot f)

def eb (a m : ℕ) : P := mix Complex.I (fb (2 * a) m)

def co (a m : ℕ) : P →ₗ[ℂ] ℂ := cf (2 * a) m ∘ₗ mix (-Complex.I)

def E (a m : ℕ) (x : Sp) : ℂ := aeval x (eb a m)

theorem eb_mem {a m : ℕ} (h : m ∈ ms a) : eb a m ∈ V (2 * a : ℕ) := mix_mem _ (fb_mem h)

theorem co_sum {a m : ℕ} (h : m ∈ ms a) (v : ℕ → ℂ) : co a m (∑ k ∈ ms a, v k • eb a k) = v m := by
  rw [map_sum, sum_congr rfl fun k hk => by
    --> k : ℕ;  hk : k ∈ ms a  ⊢ (co a m) (v k • eb a k) = ?m.34 k
    rw [map_smul, co, LinearMap.comp_apply, eb, mix_mix (by simp) (fb_mem hk), cf_fb]]
  --> ⊢ (∑ k ∈ ms a, v k • if m = k then 1 else 0) = v m
  simp [h]

theorem expand_eb {a : ℕ} {f : P} (hf : f ∈ V (2 * a : ℕ)) : ∑ m ∈ ms a, co a m f • eb a m = f := by
  conv_rhs => rw [← mix_mix (s := Complex.I) (t := -Complex.I) (by simp) hf, ← expand_fb (mix_mem _ hf)]
  --> ⊢ ∑ m ∈ ms a, (co a m) f • eb a m = (mix Complex.I) (∑ m ∈ range (2 * a + 1), (cf (2 * a) m) ((mix (-Complex.I)) f) • fb (2 * a) m)
  simp only [map_sum, map_smul]; /-> ⊢ ∑ m ∈ ms a, (co a m) f • eb a m = ∑ x ∈ range (2 * a + 1), (cf (2 * a) x) ((mix (-Complex.I)) f) • (mix Complex.I) (fb (2 * a) x) -/ rfl

theorem aeval_sum_eb (a : ℕ) (v : ℕ → ℂ) (x : Sp) :
    aeval x (∑ k ∈ ms a, v k • eb a k) = ∑ k ∈ ms a, v k * E a k x := by
  simp only [map_sum, map_smul]; /-> ⊢ ∑ x_1 ∈ ms a, v x_1 • (aeval x) (eb a x_1) = ∑ k ∈ ms a, v k * E a k x -/ rfl

theorem expand_E {a : ℕ} {f : P} (hf : f ∈ V (2 * a : ℕ)) (x : Sp) :
    ∑ m ∈ ms a, co a m f * E a m x = aeval x f := by rw [← aeval_sum_eb, expand_eb hf]

theorem P_ext {f g : P} (h : ∀ x : Sp, aeval x f = aeval x g) : f = g := MvPolynomial.funext h

theorem E_inj {a : ℕ} {v w : ℕ → ℂ} (h : ∀ x, ∑ m ∈ ms a, v m * E a m x = ∑ m ∈ ms a, w m * E a m x)
    {m : ℕ} (hm : m ∈ ms a) : v m = w m := by
  rw [← co_sum hm v, ← co_sum hm w]
  --> ⊢ (co a m) (∑ k ∈ ms a, v k • eb a k) = (co a m) (∑ k ∈ ms a, w k • eb a k)
  exact congrArg _ (P_ext fun x => by rw [aeval_sum_eb, aeval_sum_eb, h])

theorem E_eq (a m : ℕ) (x : Sp) :
    E a m x = (1 - Complex.I) / 2 * aeval x (fb (2 * a) m) + (1 + Complex.I) / 2 * aeval (rot x) (fb (2 * a) m) := by
  simp only [E, eb, mix_apply, map_add, map_smul, aeval_Rot, smul_eq_mul]

@[simp] theorem E_zero (x : Sp) : E 0 0 x = 1 := by
  simp only [E_eq, aeval_fb]; simp [wt]; /-> ⊢ (1 - Complex.I) / 2 + (1 + Complex.I) / 2 = 1 -/ ring

theorem fb_br (n : ℕ) (x y : Sp) :
    ∑ m ∈ range (n + 1), aeval x (fb n m) * aeval (rot y) (fb n m) = dp (br x y) n := by
  rw [fb_sum]; /-> ⊢ dp (x 0 * rot y 0 + x 1 * rot y 1) ↑n = dp (br x y) ↑n -/ simp [rot, br, sub_eq_add_neg]

theorem dp_neg_left (t : ℂ) (k : ℤ) : dp (-t) k = (-1) ^ k.toNat * dp t k := by
  rw [dp_eq, dp_eq, neg_pow]; /-> ⊢ ↑(ifac k) * ((-1) ^ k.toNat * t ^ k.toNat) = (-1) ^ k.toNat * (↑(ifac k) * t ^ k.toNat) -/ ring

theorem E_sum (a : ℕ) (x y : Sp) : ∑ m ∈ ms a, E a m x * E a m y = dp (br x y) (2 * a : ℕ) := by
  have h1 := fb_br (2 * a) x y
  --> h1 : ∑ m ∈ range (2 * a + 1), (aeval x) (fb (2 * a) m) * (aeval (rot y)) (fb (2 * a) m) = dp (br x y) ↑(2 * a)
  have h2 := fb_br (2 * a) y x
  --> h2 : ∑ m ∈ range (2 * a + 1), (aeval y) (fb (2 * a) m) * (aeval (rot x)) (fb (2 * a) m) = dp (br y x) ↑(2 * a)
  have h3 := fb_sum (2 * a) x y
  --> h3 : ∑ m ∈ range (2 * a + 1), (aeval x) (fb (2 * a) m) * (aeval y) (fb (2 * a) m) = dp (x 0 * y 0 + x 1 * y 1) ↑(2 * a)
  have h4 := fb_sum (2 * a) (rot x) (rot y)
  --> h4 : ∑ m ∈ range (2 * a + 1), (aeval (rot x)) (fb (2 * a) m) * (aeval (rot y)) (fb (2 * a) m) = dp (rot x 0 * rot y 0 + rot x 1 * rot y 1) ↑(2 * a)
  rw [br_swap, dp_neg_left, neg_one_pow_eq (n := 0) (by omega)] at h2
  --> h2 : … = (-1) ^ 0 * dp (br x y) ↑(2 * a)
  rw [show rot x 0 * rot y 0 + rot x 1 * rot y 1 = x 0 * y 0 + x 1 * y 1 by simp [rot, add_comm]] at h4
  --> h4 : … = dp (x 0 * y 0 + x 1 * y 1) ↑(2 * a)
  have e (p q r s : ℂ) : ((1 - Complex.I) / 2 * p + (1 + Complex.I) / 2 * q) *
      ((1 - Complex.I) / 2 * r + (1 + Complex.I) / 2 * s) = (p * s + r * q) / 2 + Complex.I / 2 * (q * s - p * r) := by
    linear_combination ((p - q) * (r - s) / 4) * Complex.I_sq
  simp only [E_eq, e, ms, sum_add_distrib, ← sum_div, ← mul_sum, sum_sub_distrib, h1, h2, h3, h4]
  --> ⊢ (dp (br x y) ↑(2 * a) + (-1) ^ 0 * dp (br x y) ↑(2 * a)) / 2 + Complex.I / 2 * (dp (x 0 * y 0 + x 1 * y 1) ↑(2 * a) - dp (x 0 * y 0 + x 1 * y 1) ↑(2 * a)) = dp (br x y) ↑(2 * a)
  ring

def th (x : Sp) : Sp := rot fun i => conj (x i)

theorem conj_br (x y : Sp) : conj (br (th x) (th y)) = br x y := by simp [br, th, rot]; /-> ⊢ -(x 1 * y 0) + x 0 * y 1 = x 0 * y 1 - x 1 * y 0 -/ ring

theorem conj_dp (t : ℂ) (k : ℤ) : conj (dp t k) = dp (conj t) k := by simp [dp_eq]

theorem conj_E {a m : ℕ} (h : m ∈ ms a) (x : Sp) : conj (E a m (th x)) = E a m x := by
  rw [E_eq, E_eq, th, ← aeval_Rot (rot _), ← aeval_Rot _ (Rot _), Rot_Rot (fb_mem h)]
  --> ⊢ (starRingEnd ℂ) ((1 - Complex.I) / 2 * (aeval (rot fun i => (starRingEnd ℂ) (x i))) (fb (2 * a) m) + (1 + Complex.I) / 2 * (aeval fun i => (starRingEnd ℂ) (x i)) (fb (2 * a) m)) = (1 - Complex.I) / 2 * (aeval x) (fb (2 * a) m) + (1 + Complex.I) / 2 * (aeval (rot x)) (fb (2 * a) m)
  simp only [aeval_fb]
  simp [rot, map_ofNat]; /-> ⊢ (1 + Complex.I) / 2 * (↑(wt (2 * a) m) * (x 1 ^ m * (-x 0) ^ (2 * a - m))) + (1 + -Complex.I) / 2 * (↑(wt (2 * a) m) * (x 0 ^ m * x 1 ^ (2 * a - m))) = (1 - Complex.I) / 2 * (↑(wt (2 * a) m) * (x 0 ^ m * x 1 ^ (2 * a - m))) + (1 + Complex.I) / 2 * (↑(wt (2 * a) m) * (x 1 ^ m * (-x 0) ^ (2 * a - m))) -/ ring

theorem conj_sum_E (a : ℕ) (v : ℕ → ℂ) (x : Sp) :
    conj (∑ m ∈ ms a, v m * E a m (th x)) = ∑ m ∈ ms a, conj (v m) * E a m x := by
  rw [map_sum]; sum_pull m h; /-> m : ℕ;  h : m ∈ ms a  ⊢ (starRingEnd ℂ) (v m * E a m (th x)) = (starRingEnd ℂ) (v m) * E a m x -/ rw [map_mul, conj_E h]

def gen3 (a b c : ℕ) : (ℕ → ℕ → ℕ → ℂ) →ₗ[ℂ] Sp → Sp → Sp → ℂ where
  toFun T x y z := ∑ i ∈ ms a, (∑ j ∈ ms b, (∑ k ∈ ms c, T i j k * E c k z) * E b j y) * E a i x
  map_add' T S := by ext; /-> x✝² x✝¹ x✝ : Sp  ⊢ ∑ i ∈ ms a, (∑ j ∈ ms b, (∑ k ∈ ms c, (T + S) i j k * E c k x✝) * E b j x✝¹) * E a i x✝² = ((fun x y z => ∑ i ∈ ms a, (∑ j ∈ ms b, (∑ k ∈ ms c, T i j k * E c k z) * E b j y) * E a i x) + fun x y z => ∑ i ∈ ms a, (∑ j ∈ ms b, (∑ k ∈ ms c, S i j k * E c k z) * E b j y) * E a i x) x✝² x✝¹ x✝ -/ simp only [Pi.add_apply, add_mul, sum_add_distrib]
  map_smul' r T := by ext; simp only [Pi.smul_apply, smul_eq_mul, RingHom.id_apply]; /-> x✝² x✝¹ x✝ : Sp  ⊢ ∑ x ∈ ms a, (∑ x_1 ∈ ms b, (∑ x_2 ∈ ms c, r * T x x_1 x_2 * E c x_2 x✝) * E b x_1 x✝¹) * E a x x✝² = r * ∑ i ∈ ms a, (∑ j ∈ ms b, (∑ k ∈ ms c, T i j k * E c k x✝) * E b j x✝¹) * E a i x✝² -/ sum_ring

theorem gen3_apply (a b c : ℕ) (T : ℕ → ℕ → ℕ → ℂ) (x y z : Sp) : gen3 a b c T x y z =
    ∑ i ∈ ms a, (∑ j ∈ ms b, (∑ k ∈ ms c, T i j k * E c k z) * E b j y) * E a i x := rfl

/-- The generating function of a real tensor. -/
def gen (a b c : ℕ) (T : ℕ → ℕ → ℕ → ℝ) (x y z : Sp) : ℂ :=
  ∑ i ∈ ms a, (∑ j ∈ ms b, (∑ k ∈ ms c, T i j k * E c k z) * E b j y) * E a i x

theorem gen_inj {a b c : ℕ} (T S : ℕ → ℕ → ℕ → ℝ) (h : ∀ x y z, gen a b c T x y z = gen a b c S x y z)
    {i j k : ℕ} (hi : i ∈ ms a) (hj : j ∈ ms b) (hk : k ∈ ms c) : T i j k = S i j k := by
  have h1 (y z : Sp) := E_inj (h · y z) hi
  --> h1 : ∀ (y z : Sp), ∑ j ∈ ms b, (∑ k ∈ ms c, ↑(T i j k) * E c k z) * E b j y = ∑ j ∈ ms b, (∑ k ∈ ms c, ↑(S i j k) * E c k z) * E b j y
  have h2 (z : Sp) := E_inj (h1 · z) hj
  --> h2 : ∀ (z : Sp), ∑ k ∈ ms c, ↑(T i j k) * E c k z = ∑ k ∈ ms c, ↑(S i j k) * E c k z
  exact_mod_cast E_inj h2 hk

theorem gen_mul (a b c : ℕ) (r : ℝ) (T : ℕ → ℕ → ℕ → ℝ) (x y z : Sp) :
    gen a b c (fun i j k => r * T i j k) x y z = r * gen a b c T x y z := by
  unfold gen; push_cast; /-> ⊢ ∑ x_1 ∈ ms a, (∑ x ∈ ms b, (∑ x_2 ∈ ms c, ↑r * ↑(T x_1 x x_2) * E c x_2 z) * E b x y) * E a x_1 x = ↑r * ∑ i ∈ ms a, (∑ j ∈ ms b, (∑ k ∈ ms c, ↑(T i j k) * E c k z) * E b j y) * E a i x -/ sum_ring

def vert (a b c : ℕ) (x y z : Sp) : ℂ :=
  del a b c * (dp (br y z) (b + c - a : ℕ) * dp (br z x) (c + a - b : ℕ) * dp (br x y) (a + b - c : ℕ))

theorem vert_mem (a b c : ℕ) : vert a b c ∈ LinearMap.range (gen3 a b c) := by
  by_cases h : Tri a b c
  swap
  --> h : ¬Tri a b c
  · exact ⟨0, by ext; /-> x✝² x✝¹ x✝ : Sp  ⊢ (gen3 a b c) 0 x✝² x✝¹ x✝ = vert a b c x✝² x✝¹ x✝ -/ simp [vert, del_eq_zero h]⟩
  --> h : Tri a b c
  have key {f g h : P} (hf : f ∈ V (2 * a : ℕ)) (hg : g ∈ V (2 * b : ℕ)) (hh : h ∈ V (2 * c : ℕ)) :
      (fun x y z : Sp => aeval x f * aeval y g * aeval z h) ∈ LinearMap.range (gen3 a b c) := by
    refine ⟨fun i j k => co a i f * co b j g * co c k h, ?_⟩
    --> ⊢ ((gen3 a b c) fun i j k => (co a i) f * (co b j) g * (co c k) h) = fun x y z => …
    ext x y z
    --> x y z : Sp  ⊢ (gen3 a b c) (fun i j k => …) x y z = …
    rw [gen3_apply, ← expand_E hf, ← expand_E hg, ← expand_E hh]; /-> ⊢ ∑ i ∈ ms a, (∑ j ∈ ms b, (∑ k ∈ ms c, … * E c k z) * E b j y) * E a i x = ((∑ m ∈ ms a, (co a m) f * E a m x) * ∑ m ∈ ms b, (co b m) g * E b m y) * ∑ m ∈ ms c, (co c m) h * E c m z -/ sum_ring
  unfold vert
  --> ⊢ (fun x y z => ↑(del a b c) * (dp (br y z) ↑(b + c - a) * dp (br z x) ↑(c + a - b) * dp (br x y) ↑(a + b - c))) ∈ (gen3 a b c).range
  generalize hp : b + c - a = p, hq : c + a - b = q, hr : a + b - c = r
  --> p q r : ℕ;  hp : b + c - a = p;  hq : c + a - b = q;  hr : a + b - c = r
  --> ⊢ (fun x y z => ↑(del a b c) * (dp (br y z) ↑p * dp (br z x) ↑q * dp (br x y) ↑r)) ∈ (gen3 a b c).range
  obtain ⟨h1, h2, h3⟩ := h
  --> h1 : a ≤ b + c;  h2 : b ≤ c + a;  h3 : c ≤ a + b
  convert Submodule.smul_mem _ (del a b c : ℂ) (sum_mem (t := range (p + 1)) fun u hu =>
    sum_mem (t := range (q + 1)) fun v hv => sum_mem (t := range (r + 1)) fun w hw =>
    key (mul_mem_V (fb_mem hw) (Rot_mem (fb_mem hv)) (by omega))
      (mul_mem_V (fb_mem hu) (Rot_mem (fb_mem hw)) (by omega))
      (mul_mem_V (fb_mem hv) (Rot_mem (fb_mem hu)) (by omega))) using 1
  --> ⊢ … = ↑(del a b c) • ∑ c ∈ range (p + 1), ∑ c_1 ∈ range (q + 1), ∑ c_2 ∈ range (r + 1), fun x y z => (aeval x) (fb r c_2 * Rot (fb q c_1)) * (aeval y) (fb p c * Rot (fb r c_2)) * (aeval z) (fb q c_1 * Rot (fb p c))
  ext x y z
  --> x y z : Sp  ⊢ … = (↑(del a b c) • …) x y z
  simp only [← fb_br, Pi.smul_apply, Finset.sum_apply, smul_eq_mul, map_mul, aeval_Rot]
  sum_ring

theorem exists_tj (a b c : ℕ) : ∃ T : ℕ → ℕ → ℕ → ℝ, (∀ x y z, gen a b c T x y z = vert a b c x y z) ∧
    ∀ i j k, ¬(i ∈ ms a ∧ j ∈ ms b ∧ k ∈ ms c) → T i j k = 0 := by
  obtain ⟨T, hT⟩ := vert_mem a b c
  --> T : ℕ → ℕ → ℕ → ℂ;  hT : (gen3 a b c) T = vert a b c
  refine ⟨fun i j k => if i ∈ ms a ∧ j ∈ ms b ∧ k ∈ ms c then (T i j k).re else 0, fun x y z => ?_,
    fun i j k h => if_neg h⟩
  --> x y z : Sp
  --> ⊢ gen a b c (fun i j k => if i ∈ ms a ∧ j ∈ ms b ∧ k ∈ ms c then (T i j k).re else 0) x y z = vert a b c x y z
  have : vert a b c x y z = (vert a b c x y z + conj (vert a b c (th x) (th y) (th z))) / 2 := by
    simp only [vert, map_mul, conj_dp, conj_br, Complex.conj_ofReal]; /-> ⊢ ↑(del a b c) * (dp (br y z) ↑(b + c - a) * dp (br z x) ↑(c + a - b) * dp (br x y) ↑(a + b - c)) = (↑(del a b c) * (dp (br y z) ↑(b + c - a) * dp (br z x) ↑(c + a - b) * dp (br x y) ↑(a + b - c)) + ↑(del a b c) * (dp (br y z) ↑(b + c - a) * dp (br z x) ↑(c + a - b) * dp (br x y) ↑(a + b - c))) / 2 -/ ring
  rw [this, ← hT]
  --> ⊢ … = ((gen3 a b c) T x y z + (starRingEnd ℂ) ((gen3 a b c) T (th x) (th y) (th z))) / 2
  simp only [gen3_apply, conj_sum_E, gen]
  --> ⊢ ∑ x_1 ∈ ms a, (∑ x ∈ ms b, (∑ x_2 ∈ ms c, ↑(if x_1 ∈ ms a ∧ x ∈ ms b ∧ x_2 ∈ ms c then (T x_1 x x_2).re else 0) * E c x_2 z) * E b x y) * E a x_1 x = (∑ i ∈ ms a, (∑ j ∈ ms b, (∑ k ∈ ms c, T i j k * E c k z) * E b j y) * E a i x + ∑ x_1 ∈ ms a, (∑ x ∈ ms b, (∑ m ∈ ms c, (starRingEnd ℂ) (T x_1 x m) * E c m z) * E b x y) * E a x_1 x) / 2
  simp only [sum_mul, ← sum_add_distrib, sum_div]
  --> ⊢ ∑ x_1 ∈ ms a, ∑ x_2 ∈ ms b, ∑ i ∈ ms c, ↑(if x_1 ∈ ms a ∧ x_2 ∈ ms b ∧ i ∈ ms c then (T x_1 x_2 i).re else 0) * E c i z * E b x_2 y * E a x_1 x = ∑ x_1 ∈ ms a, ∑ x_2 ∈ ms b, ∑ i ∈ ms c, (T x_1 x_2 i * E c i z * E b x_2 y * E a x_1 x + (starRingEnd ℂ) (T x_1 x_2 i) * E c i z * E b x_2 y * E a x_1 x) / 2
  sum_pull i hi; sum_pull j hj; sum_pull k hk
  --> i : ℕ;  hi : i ∈ ms a;  j : ℕ;  hj : j ∈ ms b;  k : ℕ;  hk : k ∈ ms c
  --> ⊢ ↑(if i ∈ ms a ∧ j ∈ ms b ∧ k ∈ ms c then (T i j k).re else 0) * E c k z * E b j y * E a i x = (T i j k * E c k z * E b j y * E a i x + (starRingEnd ℂ) (T i j k) * E c k z * E b j y * E a i x) / 2
  rw [if_pos ⟨hi, hj, hk⟩, Complex.re_eq_add_conj]; /-> ⊢ (T i j k + (starRingEnd ℂ) (T i j k)) / 2 * E c k z * E b j y * E a i x = … -/ ring

end Aux

/-- Wigner's 3j symbol in a real orthonormal basis: spins `a b c`, magnetic indices `i j k`. -/
@[irreducible] def tj (a b c : ℕ) : ℕ → ℕ → ℕ → ℝ := (Aux.exists_tj a b c).choose

namespace Aux

theorem gen_tj (a b c : ℕ) (x y z : Sp) : gen a b c (tj a b c) x y z = vert a b c x y z := by
  unfold tj; /-> ⊢ gen a b c ⋯.choose x y z = vert a b c x y z -/ exact (exists_tj a b c).choose_spec.1 x y z

theorem tj_out {a b c i j k : ℕ} (h : ¬(i ∈ ms a ∧ j ∈ ms b ∧ k ∈ ms c)) : tj a b c i j k = 0 := by
  unfold tj; /-> ⊢ ⋯.choose i j k = 0 -/ exact (exists_tj a b c).choose_spec.2 i j k h

theorem eq_mul_tj {a b c : ℕ} (T : ℕ → ℕ → ℕ → ℝ) (r : ℝ)
    (h0 : ∀ i j k, i ∉ ms a ∨ j ∉ ms b ∨ k ∉ ms c → T i j k = 0)
    (h : ∀ x y z, gen a b c T x y z = r * vert a b c x y z) (i j k : ℕ) : T i j k = r * tj a b c i j k := by
  by_cases hm : i ∈ ms a ∧ j ∈ ms b ∧ k ∈ ms c
  --> hm : i ∈ ms a ∧ j ∈ ms b ∧ k ∈ ms c
  · exact gen_inj T (fun i j k => r * tj a b c i j k) (fun x y z => by rw [h, gen_mul, gen_tj]) hm.1 hm.2.1 hm.2.2
  --> hm : ¬(i ∈ ms a ∧ j ∈ ms b ∧ k ∈ ms c)
  · rw [tj_out hm, h0 _ _ _ (by tauto), mul_zero]

end Aux
end
end SU2
end

section -- SU2.Triangle
/-! Symmetries of the real 3j symbol, and the triangle identity with Racah's formula for the 6j symbol. -/

namespace SU2
open Finset
noncomputable section
set_option maxHeartbeats 200000

/-- `√(2a+1)`. -/
def sd (a : ℕ) : ℝ := √(2 * a + 1)

theorem sd_pos (a : ℕ) : 0 < sd a := by unfold sd; /-> ⊢ 0 < √(2 * ↑a + 1) -/ positivity

@[simp] theorem sd_ne (a : ℕ) : sd a ≠ 0 := (sd_pos a).ne'

theorem sd_sq (a : ℕ) : sd a ^ 2 = 2 * a + 1 := Real.sq_sqrt (by positivity)

theorem sd_mul_self (a : ℕ) : sd a * sd a = 2 * a + 1 := Real.mul_self_sqrt (by positivity)

@[simp] theorem sd_zero : sd 0 = 1 := by simp [sd]

theorem sd_mul_del (a : ℕ) : sd a * del a a 0 = 1 := by
  rw [← pow_eq_one_iff_of_nonneg (mul_nonneg (sd_pos a).le (del_nonneg ..)) two_ne_zero, mul_pow, sd_sq,
    del_sq 0 0 (2 * a) (by omega) (by omega) (by omega)]
  --> ⊢ (2 * ↑a + 1) * (↑(Nat.factorial 0) * ↑(Nat.factorial 0) * ↑(2 * a).factorial / ↑(0 + 0 + 2 * a + 1).factorial) = 1
  simp [Nat.factorial_succ]; /-> ⊢ (2 * ↑a + 1) * (↑(2 * a).factorial / ((2 * ↑a + 1) * ↑(2 * a).factorial)) = 1 -/ field_simp

/-- A term of Racah's sum. -/
def racah (a b c d e f z : ℕ) : ℝ :=
  (-1) ^ z * (z + 1).factorial * (ifac (z - (a + b + c)) * ifac (z - (a + e + f)) * ifac (z - (d + b + f)) *
    ifac (z - (d + e + c)) * ifac (b + c + e + f - z) * ifac (a + c + d + f - z) * ifac (a + b + d + e - z))

/-- Wigner's 6j symbol `{a b c; d e f}`, with its standard sign. -/
@[irreducible] def sixj (a b c d e f : ℕ) : ℝ :=
  del a b c * (del a e f * del b f d * del c d e) * ∑ z ∈ range (a + b + c + (d + e + f + 1)), racah a b c d e f z

section
open Aux
variable {a b c i j k : ℕ}

theorem tj_out₁ (h : i ∉ ms a) : tj a b c i j k = 0 := tj_out (by tauto)
theorem tj_out₂ (h : j ∉ ms b) : tj a b c i j k = 0 := tj_out (by tauto)
theorem tj_out₃ (h : k ∉ ms c) : tj a b c i j k = 0 := tj_out (by tauto)

theorem tj_eq_zero (h : ¬Tri a b c) : tj a b c i j k = 0 := by
  simpa using (eq_mul_tj (a := a) (b := b) (c := c) 0 1 (by simp) (by simp [gen, vert, del_eq_zero h]) i j k).symm

variable (a b c i j k)

theorem tj_cyc : tj a b c i j k = tj b c a j k i := by
  rw [eq_mul_tj (a := a) (b := b) (c := c) (fun i j k => tj b c a j k i) 1 (fun i j k h => tj_out (by tauto)), one_mul]
  --> ⊢ ∀ (x y z : Sp), gen a b c (fun i j k => tj b c a j k i) x y z = ↑1 * vert a b c x y z
  intro x y z
  --> x y z : Sp
  trans gen b c a (tj b c a) y z x
  --> ⊢ gen a b c (fun i j k => tj b c a j k i) x y z = gen b c a (tj b c a) y z x
  · unfold gen; /-> ⊢ ∑ i ∈ ms a, (∑ j ∈ ms b, (∑ k ∈ ms c, ↑((fun i j k => tj b c a j k i) i j k) * E c k z) * E b j y) * E a i x = ∑ i ∈ ms b, (∑ j ∈ ms c, (∑ k ∈ ms a, ↑(tj b c a i j k) * E a k x) * E c j z) * E b i y -/ sum_ring
  --> ⊢ gen b c a (tj b c a) y z x = ↑1 * vert a b c x y z
  · rw [gen_tj, vert, vert, del_cyc a]; push_cast; /-> ⊢ ↑(del b c a) * (dp (br z x) ↑(c + a - b) * dp (br x y) ↑(a + b - c) * dp (br y z) ↑(b + c - a)) = 1 * (↑(del b c a) * (dp (br y z) ↑(b + c - a) * dp (br z x) ↑(c + a - b) * dp (br x y) ↑(a + b - c))) -/ ring

theorem tj_swap₁₂ : tj a b c i j k = (-1) ^ (a + b + c) * tj b a c j i k := by
  by_cases h : Tri a b c
  swap
  --> h : ¬Tri a b c
  · rw [tj_eq_zero h, tj_eq_zero (by omega), mul_zero]
  --> h : Tri a b c
  refine eq_mul_tj (fun j i k => tj a b c i j k) _ (fun i j k h => tj_out (by tauto)) (fun y x z => ?_) j i k
  --> y x z : Sp
  --> ⊢ gen b a c (fun j i k => tj a b c i j k) y x z = ↑((-1) ^ (a + b + c)) * vert b a c y x z
  trans gen a b c (tj a b c) x y z
  --> ⊢ gen b a c (fun j i k => tj a b c i j k) y x z = gen a b c (tj a b c) x y z
  · unfold gen; /-> ⊢ ∑ i ∈ ms b, (∑ j ∈ ms a, (∑ k ∈ ms c, ↑((fun j i k => tj a b c i j k) i j k) * E c k z) * E a j x) * E b i y = ∑ i ∈ ms a, (∑ j ∈ ms b, (∑ k ∈ ms c, ↑(tj a b c i j k) * E c k z) * E b j y) * E a i x -/ sum_ring
  --> ⊢ gen a b c (tj a b c) x y z = ↑((-1) ^ (a + b + c)) * vert b a c y x z
  · rw [gen_tj, vert, vert, del_swap a, br_swap y z, br_swap z x, br_swap x y,
      neg_one_pow_eq (n := (b + c - a) + (c + a - b) + (a + b - c)) (by omega)]
    --> ⊢ ↑(del b a c) * (dp (-br z y) ↑(b + c - a) * dp (-br x z) ↑(c + a - b) * dp (-br y x) ↑(a + b - c)) = ↑((-1) ^ (b + c - a + (c + a - b) + (a + b - c))) * (↑(del b a c) * (dp (br x z) ↑(a + c - b) * dp (br z y) ↑(c + b - a) * dp (br y x) ↑(b + a - c)))
    simp only [dp_neg_left, Int.toNat_natCast, add_comm c, add_comm b a]
    --> ⊢ ↑(del b a c) * ((-1) ^ (b + c - a) * dp (br z y) ↑(b + c - a) * ((-1) ^ (a + c - b) * dp (br x z) ↑(a + c - b)) * ((-1) ^ (a + b - c) * dp (br y x) ↑(a + b - c))) = ↑((-1) ^ (b + c - a + (a + c - b) + (a + b - c))) * (↑(del b a c) * (dp (br x z) ↑(a + c - b) * dp (br z y) ↑(b + c - a) * dp (br y x) ↑(a + b - c)))
    push_cast; /-> ⊢ ↑(del b a c) * ((-1) ^ (b + c - a) * dp (br z y) ↑(b + c - a) * ((-1) ^ (a + c - b) * dp (br x z) ↑(a + c - b)) * ((-1) ^ (a + b - c) * dp (br y x) ↑(a + b - c))) = (-1) ^ (b + c - a + (a + c - b) + (a + b - c)) * (↑(del b a c) * (dp (br x z) ↑(a + c - b) * dp (br z y) ↑(b + c - a) * dp (br y x) ↑(a + b - c))) -/ ring

theorem tj_swap₂₃ : tj a b c i j k = (-1) ^ (a + b + c) * tj a c b i k j := by rw [tj_swap₁₂, tj_cyc]

theorem tj_swap₁₃ : tj a b c i j k = (-1) ^ (a + b + c) * tj c b a k j i := by rw [tj_swap₁₂, ← tj_cyc]

/-- The Kronecker delta between the basis vectors `(a, i)` and `(b, j)`. -/
def kd (a b i j : ℕ) : ℝ := if a = b ∧ i = j ∧ i ∈ ms a then 1 else 0

theorem kd_comm : kd a b i j = kd b a j i := if_congr (by simp only [mem_ms]; omega) rfl rfl

theorem kd_of_mem {a i : ℕ} (h : i ∈ ms a) (b j : ℕ) : kd a b i j = if a = b ∧ i = j then 1 else 0 := by simp [kd, h]

theorem kd_self {a i : ℕ} (h : i ∈ ms a) (j : ℕ) : kd a a i j = if i = j then 1 else 0 := by simp [kd, h]

theorem kd_ne {a b : ℕ} (h : a ≠ b) (i j : ℕ) : kd a b i j = 0 := by simp [kd, h]

theorem tj_zero₃ : tj a b 0 i j 0 = kd a b i j / sd a := by
  by_cases h : a = b
  swap
  --> h : ¬a = b
  · rw [kd_ne h, tj_eq_zero (by omega), zero_div]
  --> h : a = b
  subst h
  --> ⊢ tj a a 0 i j 0 = kd a a i j / sd a
  have := eq_mul_tj (a := a) (b := a) (c := 0) (fun i j k => if k = 0 then kd a a i j else 0) (sd a) ?_ ?_ i j 0
  --> this : (if 0 = 0 then kd a a i j else 0) = sd a * tj a a 0 i j 0
  · rw [if_pos rfl] at this; /-> this : kd a a i j = sd a * tj a a 0 i j 0 -/ simp [this]
  --> ⊢ ∀ (i j k : ℕ), i ∉ ms a ∨ j ∉ ms a ∨ k ∉ ms 0 → (if k = 0 then kd a a i j else 0) = 0
  · intro i j k h
    --> k : ℕ;  h : i ∉ ms a ∨ j ∉ ms a ∨ k ∉ ms 0
    rw [kd, ← ite_and, if_neg]
    --> ⊢ ¬(k = 0 ∧ a = a ∧ i = j ∧ i ∈ ms a)
    simp only [mem_ms] at *; /-> h : ¬i < 2 * a + 1 ∨ ¬j < 2 * a + 1 ∨ ¬k < 2 * 0 + 1  ⊢ ¬(k = 0 ∧ True ∧ i = j ∧ i < 2 * a + 1) -/ omega
  --> ⊢ ∀ (x y z : Sp), gen a a 0 (fun i j k => if k = 0 then kd a a i j else 0) x y z = ↑(sd a) * vert a a 0 x y z
  · intro x y z
    --> x y z : Sp
    rw [vert, ← mul_assoc, ← Complex.ofReal_mul, sd_mul_del, show a + a - 0 = 2 * a by omega, ← E_sum, gen]
    --> ⊢ ∑ i ∈ ms a, (∑ j ∈ ms a, (∑ k ∈ ms 0, ↑(if k = 0 then kd a a i j else 0) * E 0 k z) * E a j y) * E a i x = ↑1 * (dp (br y z) ↑(a + 0 - a) * dp (br z x) ↑(0 + a - a) * ∑ m ∈ ms a, E a m x * E a m y)
    sum_front; sum_pull i hi
    --> hi : i ∈ ms a
    --> ⊢ ∑ x_1 ∈ ms a, ∑ i_1 ∈ ms 0, ↑(if i_1 = 0 then kd a a i x_1 else 0) * E 0 i_1 z * E a x_1 y * E a i x = ↑1 * (… * (E a i x * E a i y))
    simp [kd_self hi, apply_ite Complex.ofReal, hi, mul_comm]

theorem tj_zero₂ : tj a 0 b i 0 j = kd a b i j / sd a := by
  rw [tj_swap₂₃, tj_zero₃]
  --> ⊢ (-1) ^ (a + 0 + b) * (kd a b i j / sd a) = kd a b i j / sd a
  by_cases h : a = b <;> simp [h, kd_ne]

theorem tj_zero₁ : tj 0 a b 0 i j = kd a b i j / sd a := by rw [tj_cyc, tj_zero₃]

end

namespace Aux
open MvPolynomial

theorem vop_lin (x z : Sp) (r : ℤ) (q : ℕ) (n : ℤ) :
    vop x r q (dp (lin z) n) = dp (lin x) r * dp (br z x) q • dp (lin z) (n - q) := by
  rw [vop, Module.End.mul_apply, dp_up, dp_eq, mul_smul, dp.eq_1 (dn x), LinearMap.smul_apply, Int.toNat_natCast]
  --> ⊢ dp (lin x) r * ↑(ifac ↑q) • (dn x ^ q) (dp (lin z) n) = dp (lin x) r * ↑(ifac ↑q) • br z x ^ q • dp (lin z) (n - ↑q)
  congr 2
  --> ⊢ (dn x ^ q) (dp (lin z) n) = br z x ^ q • dp (lin z) (n - ↑q)
  induction q with
  --> ⊢ (dn x ^ 0) (dp (lin z) n) = br z x ^ 0 • dp (lin z) (n - ↑0)
  | zero => simp
  | succ q ih =>
    --> ih : (dn x ^ q) (dp (lin z) n) = br z x ^ q • dp (lin z) (n - ↑q)
    --> ⊢ (dn x ^ (q + 1)) (dp (lin z) n) = br z x ^ (q + 1) • dp (lin z) (n - ↑(q + 1))
    rw [pow_succ', Module.End.mul_apply, ih, map_smul, dn, Derivation.coeFn_coe, deriv_dp, der_lin]
    --> ⊢ br z x ^ q • (br z x • 1 * dp (lin z) (n - ↑q - 1)) = br z x ^ (q + 1) • dp (lin z) (n - ↑(q + 1))
    simp [pow_succ, mul_smul, sub_sub]

def vo (a b c : ℕ) (x : Sp) : Op := ((-1) ^ (a + b + c) * del a b c : ℂ) • vop x (a + b - c) (c + a - b)

theorem vo_eb (a b : ℕ) {c k : ℕ} (x : Sp) (hk : k ∈ ms c) :
    vo a b c x (eb c k) = ∑ j ∈ ms b, (∑ i ∈ ms a, tj a b c i j k * E a i x) • eb b j := by
  by_cases h : Tri a b c
  swap
  --> h : ¬Tri a b c
  · simp [vo, del_eq_zero h, tj_eq_zero h]
  --> h : Tri a b c
  unfold Tri at h
  --> h : a ≤ b + c ∧ b ≤ c + a ∧ c ≤ a + b
  refine P_ext fun y => ?_
  --> y : Sp
  --> ⊢ (aeval y) ((vo a b c x) (eb c k)) = (aeval y) (∑ j ∈ ms b, (∑ i ∈ ms a, ↑(tj a b c i j k) * E a i x) • eb b j)
  rw [aeval_sum_eb]
  --> ⊢ (aeval y) ((vo a b c x) (eb c k)) = ∑ k_1 ∈ ms b, (∑ i ∈ ms a, ↑(tj a b c i k_1 k) * E a i x) * E b k_1 y
  refine E_inj (v := fun k => aeval y (vo a b c x (eb c k)))
    (w := fun k => ∑ j ∈ ms b, (∑ i ∈ ms a, tj a b c i j k * E a i x) * E b j y) (fun z => ?_) hk
  --> z : Sp
  --> ⊢ ∑ m ∈ ms c, (aeval y) ((vo a b c x) (eb c m)) * E c m z = ∑ m ∈ ms c, (∑ j ∈ ms b, (∑ i ∈ ms a, ↑(tj a b c i j m) * E a i x) * E b j y) * E c m z
  have : dp (lin z) (2 * c : ℕ) = ∑ k ∈ ms c, E c k z • eb c k :=
    P_ext fun y => by rw [aeval_sum_eb, E_sum, map_dp, aeval_lin]
  calc _ = aeval y (vo a b c x (dp (lin z) (2 * c : ℕ))) := by
        simp only [this, map_sum, map_smul, smul_eq_mul]; /-> ⊢ … = ∑ x_1 ∈ ms c, E c x_1 z * (aeval y) ((vo a b c x) (eb c x_1)) -/ sum_ring
    _ = vert a b c x y z := by
        rw [vo, LinearMap.smul_apply, show (c + a - b : ℤ) = (c + a - b : ℕ) by omega, vop_lin,
          show (a + b - c : ℤ) = (a + b - c : ℕ) by omega,
          show ((2 * c : ℕ) - (c + a - b : ℕ) : ℤ) = (b + c - a : ℕ) by omega,
          neg_one_pow_eq (n := b + c - a) (by omega), vert, br_swap y z, dp_neg_left]
        --> ⊢ (aeval y) (((-1) ^ (b + c - a) * ↑(del a b c)) • (dp (lin x) ↑(a + b - c) * dp (br z x) ↑(c + a - b) • dp (lin z) ↑(b + c - a))) = ↑(del a b c) * ((-1) ^ (↑(b + c - a)).toNat * dp (br z y) ↑(b + c - a) * dp (br z x) ↑(c + a - b) * dp (br x y) ↑(a + b - c))
        simp only [map_smul, map_mul, map_dp, aeval_lin, smul_eq_mul, Int.toNat_natCast]
        --> ⊢ (-1) ^ (b + c - a) * ↑(del a b c) * (dp (br x y) ↑(a + b - c) * (dp (br z x) ↑(c + a - b) * dp (br z y) ↑(b + c - a))) = ↑(del a b c) * ((-1) ^ (b + c - a) * dp (br z y) ↑(b + c - a) * dp (br z x) ↑(c + a - b) * dp (br x y) ↑(a + b - c))
        ring
    _ = _ := by rw [← gen_tj, gen]; /-> ⊢ ∑ i ∈ ms a, (∑ j ∈ ms b, (∑ k ∈ ms c, ↑(tj a b c i j k) * E c k z) * E b j y) * E a i x = … -/ sum_ring

theorem vo_sum (a b c : ℕ) (x : Sp) (v : ℕ → ℂ) : vo a b c x (∑ k ∈ ms c, v k • eb c k) =
    ∑ j ∈ ms b, (∑ k ∈ ms c, v k * ∑ i ∈ ms a, tj a b c i j k * E a i x) • eb b j := by
  simp only [map_sum, map_smul, sum_smul]
  --> ⊢ ∑ x_1 ∈ ms c, v x_1 • (vo a b c x) (eb c x_1) = ∑ x_1 ∈ ms b, ∑ i ∈ ms c, (v i * ∑ i_1 ∈ ms a, ↑(tj a b c i_1 x_1 i) * E a i_1 x) • eb b x_1
  symm; sum_pull k hk
  --> k : ℕ;  hk : k ∈ ms c
  --> ⊢ ∑ a1 ∈ ms b, (v k * ∑ i ∈ ms a, ↑(tj a b c i a1 k) * E a i x) • eb b a1 = v k • (vo a b c x) (eb c k)
  simp only [vo_eb a b x hk, smul_sum, smul_smul]

theorem tr_eb {a : ℕ} {A : Op} (h : ∀ m ∈ ms a, A (eb a m) ∈ V (2 * a : ℕ)) :
    tr (2 * a : ℕ) A = ∑ m ∈ ms a, co a m (A (eb a m)) := by
  refine tr_eq _ _ _ h fun f hf => ?_
  --> f : P;  hf : f ∈ V ↑(2 * a)  ⊢ A f = ∑ k ∈ ms a, (co a k) f • A (eb a k)
  conv_lhs => rw [← expand_eb hf]
  --> ⊢ A (∑ m ∈ ms a, (co a m) f • eb a m) = ∑ k ∈ ms a, (co a k) f • A (eb a k)
  simp only [map_sum, map_smul]

theorem term_eq (t1 t2 t3 : ℂ) {p1 p2 p3 s1 s2 s3 : ℤ} (n1 n2 n3 n : ℕ) (h1 : p1 + s1 = n1) (h2 : p2 + s2 = n2)
    (h3 : p3 + s3 = n3) (hn : (s1 + s2 + s3) % 2 = n % 2) :
    term t1 t2 t3 p1 p2 p3 s1 s2 s3 =
      (-1) ^ n * (ifac p1 * ifac p2 * ifac p3 * ifac s1 * ifac s2 * ifac s3) * (t1 ^ n1 * t2 ^ n2 * t3 ^ n3) := by
  by_cases h : p1 < 0 ∨ p2 < 0 ∨ p3 < 0 ∨ s1 < 0 ∨ s2 < 0 ∨ s3 < 0
  --> h : p1 < 0 ∨ p2 < 0 ∨ p3 < 0 ∨ s1 < 0 ∨ s2 < 0 ∨ s3 < 0
  · rw [term_eq_zero h]
    --> ⊢ 0 = (-1) ^ n * (↑(ifac p1) * ↑(ifac p2) * ↑(ifac p3) * ↑(ifac s1) * ↑(ifac s2) * ↑(ifac s3)) * (t1 ^ n1 * t2 ^ n2 * t3 ^ n3)
    rcases h with h | h | h | h | h | h <;> simp [ifac_neg h]
  --> h : ¬(p1 < 0 ∨ p2 < 0 ∨ p3 < 0 ∨ s1 < 0 ∨ s2 < 0 ∨ s3 < 0)
  simp only [not_or, not_lt] at h
  --> h : 0 ≤ p1 ∧ 0 ≤ p2 ∧ 0 ≤ p3 ∧ 0 ≤ s1 ∧ 0 ≤ s2 ∧ 0 ≤ s3
  obtain ⟨a1, a2, a3, a4, a5, a6⟩ := h
  --> a1 : 0 ≤ p1;  a2 : 0 ≤ p2;  a3 : 0 ≤ p3;  a4 : 0 ≤ s1;  a5 : 0 ≤ s2;  a6 : 0 ≤ s3
  lift p1 to ℕ using a1; lift p2 to ℕ using a2; lift p3 to ℕ using a3
  --> p1 : ℕ;  h1 : ↑p1 + s1 = ↑n1;  p2 : ℕ;  h2 : ↑p2 + s2 = ↑n2;  p3 : ℕ;  h3 : ↑p3 + s3 = ↑n3
  --> ⊢ term t1 t2 t3 (↑p1) (↑p2) (↑p3) s1 s2 s3 = (-1) ^ n * (↑(ifac ↑p1) * ↑(ifac ↑p2) * ↑(ifac ↑p3) * ↑(ifac s1) * ↑(ifac s2) * ↑(ifac s3)) * (t1 ^ n1 * t2 ^ n2 * t3 ^ n3)
  lift s1 to ℕ using a4; lift s2 to ℕ using a5; lift s3 to ℕ using a6
  --> s1 : ℕ;  h1 : ↑p1 + ↑s1 = ↑n1;  s2 : ℕ;  h2 : ↑p2 + ↑s2 = ↑n2;  s3 : ℕ;  h3 : ↑p3 + ↑s3 = ↑n3
  --> hn : (↑s1 + ↑s2 + ↑s3) % 2 = ↑n % 2
  --> ⊢ term t1 t2 t3 ↑p1 ↑p2 ↑p3 ↑s1 ↑s2 ↑s3 = (-1) ^ n * (… * ↑(ifac ↑s1) * ↑(ifac ↑s2) * ↑(ifac ↑s3)) * (t1 ^ n1 * t2 ^ n2 * t3 ^ n3)
  obtain ⟨rfl, rfl, rfl⟩ : n1 = p1 + s1 ∧ n2 = p2 + s2 ∧ n3 = p3 + s3 := by omega
  --> ⊢ … = … * (t1 ^ (p1 + s1) * t2 ^ (p2 + s2) * t3 ^ (p3 + s3))
  rw [neg_one_pow_eq (n := s1 + s2 + s3) (by omega)]
  --> ⊢ … = (-1) ^ (s1 + s2 + s3) * … * …
  simp only [term, dp_eq, Int.toNat_natCast]
  --> ⊢ ↑(ifac ↑p1) * t1 ^ p1 * (↑(ifac ↑s1) * (-t1) ^ s1) * (↑(ifac ↑p2) * t2 ^ p2 * (↑(ifac ↑s2) * (-t2) ^ s2)) * (↑(ifac ↑p3) * t3 ^ p3 * (↑(ifac ↑s3) * (-t3) ^ s3)) = …
  ring

theorem multichoose_eq (n k : ℕ) :
    ((Ring.multichoose (n + 2 : ℤ) k : ℤ) : ℂ) = (n + k + 1).factorial * ifac k / (n + 1).factorial := by
  rw [Ring.multichoose_eq, show (n + 2 + k - 1 : ℤ) = (k + (n + 1) : ℕ) by omega, Ring.choose_natCast,
    Int.cast_natCast, Nat.cast_add_choose, ifac_nat, show k + (n + 1) = n + k + 1 by omega]
  --> ⊢ ↑(n + k + 1).factorial / (↑k.factorial * ↑(n + 1).factorial) = ↑(n + k + 1).factorial * ↑(↑k.factorial)⁻¹ / ↑(n + 1).factorial
  push_cast; /-> ⊢ … = ↑(n + k + 1).factorial * (↑k.factorial)⁻¹ / ↑(n + 1).factorial -/ ring

theorem del_mul_vert {a b c p q r : ℕ} (hp : b + c = a + p) (hq : c + a = b + q) (hr : a + b = c + r) (x y z : Sp) :
    del a b c * vert a b c x y z = br y z ^ p * br z x ^ q * br x y ^ r / (a + b + c + 1).factorial := by
  rw [vert, ← mul_assoc, ← Complex.ofReal_mul, ← sq, del_sq p q r hp hq hr, show a + b + c = p + q + r by omega,
    hp, hq, hr]
  --> ⊢ ↑(↑p.factorial * ↑q.factorial * ↑r.factorial / ↑(p + q + r + 1).factorial) * (dp (br y z) ↑(a + p - a) * dp (br z x) ↑(b + q - b) * dp (br x y) ↑(c + r - c)) = … / ↑(p + q + r + 1).factorial
  have h (n : ℕ) : (n.factorial : ℂ) ≠ 0 := by simp [Nat.factorial_ne_zero]
  simp [dp_eq, ifac_nat]
  --> ⊢ … / ↑(p + q + r + 1).factorial * ((↑p.factorial)⁻¹ * br y z ^ p * ((↑q.factorial)⁻¹ * br z x ^ q) * ((↑r.factorial)⁻¹ * br x y ^ r)) = …
  field_simp [h p, h q, h r]

theorem G_eq (a b c d e f : ℕ) (x y z : Sp) :
    (-1) ^ (a + b + c) * G (d + e + f + 1) ((a + b + c : ℕ) + 2) (br y z) (br z x) (br x y)
      (e + f - a) (f + d - b) (d + e - c) (b + c - e - f) (c + a - f - d) (a + b - d - e) =
    (∑ z ∈ range (a + b + c + (d + e + f + 1)), racah a b c d e f z : ℝ) * (del a b c * vert a b c x y z) := by
  by_cases h : Tri a b c
  swap
  --> h : ¬Tri a b c
  · rw [G, sum_eq_zero fun k _ => by rw [term_eq_zero (by omega), mul_zero]]
    --> ⊢ (-1) ^ (a + b + c) * 0 = …
    simp [del_eq_zero h]
  --> h : Tri a b c
  obtain ⟨p, q, r, hp, hq, hr⟩ := h.exists
  --> p q r : ℕ;  hp : b + c = a + p;  hq : c + a = b + q;  hr : a + b = c + r
  rw [del_mul_vert hp hq hr, sum_range_add, sum_eq_zero fun z hz => by rw [racah, ifac_neg (by have := mem_range.1 hz; omega)]; /-> z : ℕ;  hz : z ∈ range (a + b + c)  ⊢ (-1) ^ z * ↑(z + 1).factorial * (0 * ifac (↑z - (↑a + ↑e + ↑f)) * ifac (↑z - (↑d + ↑b + ↑f)) * ifac (↑z - (↑d + ↑e + ↑c)) * ifac (↑b + ↑c + ↑e + ↑f - ↑z) * ifac (↑a + ↑c + ↑d + ↑f - ↑z) * ifac (↑a + ↑b + ↑d + ↑e - ↑z)) = 0 -/ simp,
    zero_add, G, Complex.ofReal_sum]
  --> ⊢ (-1) ^ (a + b + c) * ∑ k ∈ range (d + e + f + 1), ↑(Ring.multichoose (↑(a + b + c) + 2) k) * term (br y z) (br z x) (br x y) (↑e + ↑f - ↑a - ↑k) (↑f + ↑d - ↑b - ↑k) (↑d + ↑e - ↑c - ↑k) (↑b + ↑c - ↑e - ↑f + ↑k) (↑c + ↑a - ↑f - ↑d + ↑k) (↑a + ↑b - ↑d - ↑e + ↑k) = (∑ i ∈ range (d + e + f + 1), ↑(racah a b c d e f (a + b + c + i))) * (br y z ^ p * br z x ^ q * br x y ^ r / ↑(a + b + c + 1).factorial)
  sum_front; sum_pull k _
  --> k : ℕ;  x✝ : k ∈ range (d + e + f + 1)
  --> ⊢ (-1) ^ (a + b + c) * (… * …) = ↑(racah a b c d e f (a + b + c + k)) * …
  rw [multichoose_eq, term_eq _ _ _ p q r k (by omega) (by omega) (by omega) (by omega), racah]
  push_cast; ring_nf

end Aux

open Aux in
/-- The triangle identity (Edmonds 6.2.8). -/
theorem triangle (a b c d e f i j k : ℕ) :
    ∑ l ∈ ms d, ∑ m ∈ ms e, ∑ n ∈ ms f, tj a e f i m n * tj b f d j n l * tj c d e k l m =
      sixj a b c d e f * tj a b c i j k := by
  refine eq_mul_tj (fun i j k => ∑ l ∈ ms d, ∑ m ∈ ms e, ∑ n ∈ ms f, tj a e f i m n * tj b f d j n l * tj c d e k l m)
    _ ?_ (fun x y z => ?_) i j k
  --> ⊢ ∀ (i j k : ℕ), i ∉ ms a ∨ j ∉ ms b ∨ k ∉ ms c → … = 0
  · rintro i j k (h | h | h) <;> simp [tj_out₁ h]
  --> x y z : Sp  ⊢ gen a b c (fun i j k => …) x y z = ↑(sixj a b c d e f) * vert a b c x y z
  calc _ = tr (2 * e : ℕ) (vo a e f x * (vo b f d y * vo c d e z)) := by
        have h (m) (hm : m ∈ ms e) := congrArg (fun g => vo a e f x (vo b f d y g)) (vo_eb c d z hm)
        --> h : ∀ m ∈ ms e, (vo a e f x) ((vo b f d y) ((vo c d e z) (eb e m))) = (vo a e f x) ((vo b f d y) (∑ j ∈ ms d, (∑ i ∈ ms c, ↑(tj c d e i j m) * E c i z) • eb d j))
        simp only [vo_sum] at h
        --> h : ∀ m ∈ ms e, … = ∑ j ∈ ms e, (∑ k ∈ ms f, (∑ k_1 ∈ ms d, (∑ i ∈ ms c, ↑(tj c d e i k_1 m) * E c i z) * ∑ i ∈ ms b, ↑(tj b f d i k k_1) * E b i y) * ∑ i ∈ ms a, ↑(tj a e f i j k) * E a i x) • eb e j
        simp only [← Module.End.mul_apply] at h
        --> h : ∀ m ∈ ms e, (vo a e f x * (vo b f d y * vo c d e z)) (eb e m) = …
        rw [tr_eb fun m hm => by rw [h m hm]; exact sum_mem fun _ h => Submodule.smul_mem _ _ (eb_mem h), gen]
        --> ⊢ ∑ i ∈ ms a, (∑ j ∈ ms b, (∑ k ∈ ms c, ↑(∑ l ∈ ms d, …) * E c k z) * E b j y) * E a i x = ∑ m ∈ ms e, (co e m) (… (eb e m))
        push_cast; sum_front; sum_pull m hm
        --> m : ℕ;  hm : m ∈ ms e
        --> ⊢ ∑ a1 ∈ ms a, ∑ a2 ∈ ms b, ∑ a3 ∈ ms c, ∑ a4 ∈ ms d, ∑ i ∈ ms f, ↑(tj a e f a1 m i) * ↑(tj b f d a2 i a4) * ↑(tj c d e a3 a4 m) * E c a3 z * E b a2 y * E a a1 x = …
        rw [h m hm, co_sum hm]; /-> ⊢ … = ∑ k ∈ ms f, (∑ k_1 ∈ ms d, (∑ i ∈ ms c, ↑(tj c d e i k_1 m) * E c i z) * ∑ i ∈ ms b, ↑(tj b f d i k k_1) * E b i y) * ∑ i ∈ ms a, ↑(tj a e f i m k) * E a i x -/ sum_ring
    _ = (del a e f * del b f d * del c d e) * ((-1) ^ ((a + e + f) + (b + f + d) + (c + d + e)) *
          F x y z (e + f - a) (f + d - b) (d + e - c) (b + c - e - f) (c + a - f - d) (a + b - d - e)) := by
        simp only [vo, F, smul_mul_assoc, mul_smul_comm, map_smul, smul_eq_mul, pow_add]
        generalize (-1 : ℂ) = s
        --> s : ℂ  ⊢ (long)
        push_cast; ring_nf
    _ = _ := by
        rw [F_eq_G (d + e + f) _ _ _ _ _ _ _ _ _ ((a + b + c : ℕ) + 2) (by omega) (by omega) (by omega) (by omega),
          neg_one_pow_eq (n := a + b + c) (by omega), G_eq, sixj]
        --> ⊢ … * (↑(∑ z ∈ range (a + b + c + (d + e + f + 1)), racah a b c d e f z) * (↑(del a b c) * vert a b c x y z)) = ↑(del a b c * (del a e f * del b f d * del c d e) * ∑ z ∈ range (a + b + c + (d + e + f + 1)), racah a b c d e f z) * vert a b c x y z
        simp only [Complex.ofReal_mul]; /-> ⊢ … = ↑(del a b c) * (↑(del a e f) * ↑(del b f d) * ↑(del c d e)) * ↑(∑ z ∈ range (a + b + c + (d + e + f + 1)), racah a b c d e f z) * vert a b c x y z -/ ring

end
end SU2
end

section -- SU2.Racah
/-! Racah algebra for all integer spins: orthogonality, completeness, recoupling, 6j and 9j symbols. -/

namespace SU2
open Finset
noncomputable section
set_option maxHeartbeats 200000

/-- `1` on triangles and `0` otherwise. -/
def tri (a b c : ℕ) : ℝ := if Tri a b c then 1 else 0

theorem Tri.tri {a b c : ℕ} (h : Tri a b c) : tri a b c = 1 := if_pos h

theorem tri_eq_zero {a b c : ℕ} (h : ¬Tri a b c) : tri a b c = 0 := if_neg h

theorem tri_cyc (a b c : ℕ) : tri a b c = tri b c a := if_congr (by omega) rfl rfl

theorem tri_swap (a b c : ℕ) : tri a b c = tri b a c := if_congr (by omega) rfl rfl

/-- The spins in `a ⊗ b`. -/
def tris (a b : ℕ) : Finset ℕ := Ico (a - b + (b - a)) (a + b + 1)

theorem mem_tris {a b c : ℕ} : c ∈ tris a b ↔ Tri a b c := by rw [tris, mem_Ico]; /-> ⊢ a - b + (b - a) ≤ c ∧ c < a + b + 1 ↔ Tri a b c -/ omega

theorem sum_tris (a b : ℕ) : ∑ c ∈ tris a b, (2 * c + 1) = (2 * a + 1) * (2 * b + 1) := by
  have h (n : ℕ) : ∑ c ∈ range n, (2 * c + 1) = n ^ 2 := sum_range_induction _ (· ^ 2) rfl n fun _ _ => by ring
  apply Nat.add_left_cancel (n := ∑ c ∈ range (a - b + (b - a)), (2 * c + 1))
  --> ⊢ ∑ c ∈ range (a - b + (b - a)), (2 * c + 1) + ∑ c ∈ tris a b, (2 * c + 1) = ∑ c ∈ range (a - b + (b - a)), (2 * c + 1) + (2 * a + 1) * (2 * b + 1)
  rw [tris, sum_range_add_sum_Ico _ (by omega), h, h]
  --> ⊢ (a + b + 1) ^ 2 = (a - b + (b - a)) ^ 2 + (2 * a + 1) * (2 * b + 1)
  obtain ⟨c, rfl | rfl⟩ : ∃ c, a = b + c ∨ b = a + c := ⟨a - b + (b - a), by omega⟩ <;> simp <;> ring

theorem sum_eq_of_support {ι M : Type*} [AddCommMonoid M] {s t : Finset ι} {f : ι → M}
    (h : ∀ x, f x ≠ 0 → (x ∈ s ↔ x ∈ t)) : ∑ x ∈ s, f x = ∑ x ∈ t, f x := by
  classical
  rw [← sum_filter_ne_zero s, ← sum_filter_ne_zero t]
  --> ⊢ ∑ x ∈ s with f x ≠ 0, f x = ∑ x ∈ t with f x ≠ 0, f x
  congr 1; ext x; /-> x : ι  ⊢ x ∈ {x ∈ s | f x ≠ 0} ↔ x ∈ {x ∈ t | f x ≠ 0} -/ simpa using h x

@[simp] theorem sgn_mul_self (n : ℕ) : (-1 : ℝ) ^ n * (-1) ^ n = 1 := by rw [← mul_pow]; /-> ⊢ (-1 * -1) ^ n = 1 -/ simp

@[simp] theorem sgn_sq (n : ℕ) : ((-1 : ℝ) ^ n) ^ 2 = 1 := by rw [sq, sgn_mul_self]

theorem sgn_mul (n k : ℕ) [k.AtLeastTwo] :
    (-1 : ℝ) ^ (n * (ofNat(k) : ℕ)) = if (ofNat(k) : ℕ) % 2 = 0 then 1 else (-1) ^ n := by
  rw [pow_mul', neg_one_pow_eq_pow_mod_two]
  --> ⊢ ((-1) ^ (OfNat.ofNat k % 2)) ^ n = if OfNat.ofNat k % 2 = 0 then 1 else (-1) ^ n
  rcases Nat.mod_two_eq_zero_or_one (OfNat.ofNat k) with h | h <;> simp [h]

/-- `ring` that knows `(-1) ^ (2 * n) = 1`. -/
macro "sgn_ring" : tactic => `(tactic| (ring_nf <;>
  (try simp only [sgn_mul, Nat.reduceMod, Nat.reduceEqDiff, one_ne_zero, if_true, if_false]) <;> ring1))

section kd
variable {M : Type*} [AddCommMonoid M] [Module ℝ M] {a b i j : ℕ}

theorem sum_kd_smul (h : i ∈ ms a) (f : ℕ → M) : ∑ j ∈ ms b, kd a b i j • f j = if a = b then f i else 0 := by
  split_ifs with e
  --> e : a = b  ⊢ ∑ j ∈ ms b, kd a b i j • f j = f i
  · simp [← e, kd_self h, h]
  --> e : ¬a = b  ⊢ ∑ j ∈ ms b, kd a b i j • f j = 0
  · simp [kd_ne e]

theorem sum_kd_mul (h : i ∈ ms a) (f : ℕ → ℝ) : ∑ j ∈ ms a, kd a a i j * f j = f i := by simp [kd_self h, h]

theorem sum_kd_mul' (h : j ∈ ms a) (f : ℕ → ℝ) : ∑ i ∈ ms a, kd a a i j * f i = f j := by
  simp only [kd_comm a a _ j, sum_kd_mul h]

theorem kd_out₁ (h : i ∉ ms a) : kd a b i j = 0 := by simp [kd, h]

theorem kd_out₂ (h : j ∉ ms b) : kd a b i j = 0 := by rw [kd_comm, kd_out₁ h]

theorem sum_kd_mul_of (f : ℕ → ℝ) (h : i ∉ ms a → f i = 0) : ∑ j ∈ ms a, kd a a i j * f j = f i := by
  by_cases e : i ∈ ms a
  --> e : i ∈ ms a
  · exact sum_kd_mul e f
  --> e : i ∉ ms a
  · simp [h e, kd_out₁ e]

theorem sum_kd_self (a : ℕ) : ∑ i ∈ ms a, kd a a i i = 2 * a + 1 := by
  rw [sum_congr rfl fun i h => kd_self h i]; /-> ⊢ (∑ i ∈ ms a, if i = i then 1 else 0) = 2 * ↑a + 1 -/ simp

end kd

/-! ### The 6j symbol -/

section
variable (a b c d e f : ℕ)

theorem sixj_cyc : sixj a b c d e f = sixj b c a e f d := by
  rw [sixj, sixj, del_cyc a b]
  --> ⊢ del b c a * (del a e f * del b f d * del c d e) * ∑ z ∈ range (a + b + c + (d + e + f + 1)), racah a b c d e f z = del b c a * (del b f d * del c d e * del a e f) * ∑ z ∈ range (b + c + a + (e + f + d + 1)), racah b c a e f d z
  refine congrArg₂ _ (by ring) (sum_congr (by ring_nf) fun z _ => ?_)
  --> z : ℕ;  x✝ : z ∈ range (b + c + a + (e + f + d + 1))  ⊢ racah a b c d e f z = racah b c a e f d z
  unfold racah; ring_nf

theorem sixj_swap : sixj a b c d e f = sixj b a c e d f := by
  have h (a b c : ℕ) : del a b c = del a c b := by rw [del_swap, del_cyc]
  rw [sixj, sixj, del_swap a b, h a e, h b f, h c d]
  --> ⊢ del b a c * (del a f e * del b d f * del c e d) * ∑ z ∈ range (a + b + c + (d + e + f + 1)), racah a b c d e f z = del b a c * (del b d f * del a f e * del c e d) * ∑ z ∈ range (b + a + c + (e + d + f + 1)), racah b a c e d f z
  refine congrArg₂ _ (by ring) (sum_congr (by ring_nf) fun z _ => ?_)
  --> z : ℕ;  x✝ : z ∈ range (b + a + c + (e + d + f + 1))  ⊢ racah a b c d e f z = racah b a c e d f z
  unfold racah; ring_nf

theorem sixj_flip : sixj a b c d e f = sixj d e c a b f := by
  rw [sixj, sixj, del_cyc c d, del_cyc a e, del_cyc b f, del_cyc c a, del_swap e f, del_cyc f e, del_swap e a,
    del_cyc a e, del_cyc d b, del_cyc b f]
  --> ⊢ del a b c * (del e f a * del f d b * del d e c) * ∑ z ∈ range (a + b + c + (d + e + f + 1)), racah a b c d e f z = del d e c * (del f d b * del e f a * del a b c) * ∑ z ∈ range (d + e + c + (a + b + f + 1)), racah d e c a b f z
  refine congrArg₂ _ (by ring) (sum_congr (by ring_nf) fun z _ => ?_)
  --> z : ℕ;  x✝ : z ∈ range (d + e + c + (a + b + f + 1))  ⊢ racah a b c d e f z = racah d e c a b f z
  unfold racah; ring_nf

theorem sixj_swap₂₃ : sixj a b c d e f = sixj a c b d f e := by rw [sixj_swap, sixj_cyc]
theorem sixj_swap₁₃ : sixj a b c d e f = sixj c b a f e d := by rw [sixj_swap, ← sixj_cyc]
theorem sixj_flip₂₃ : sixj a b c d e f = sixj a e f d b c := by rw [sixj_cyc, sixj_flip, ← sixj_cyc]
theorem sixj_flip₁₃ : sixj a b c d e f = sixj d b f a e c := by rw [sixj_flip, sixj_flip₂₃]

variable {a b c d e f} in
theorem sixj_eq_zero (h : ¬(Tri a b c ∧ Tri a e f ∧ Tri b f d ∧ Tri c d e)) : sixj a b c d e f = 0 := by
  obtain h | h | h | h : ¬Tri a b c ∨ ¬Tri a e f ∨ ¬Tri b f d ∨ ¬Tri c d e := by
    simpa only [not_and_or (a := Tri _ _ _)] using h
  all_goals simp [sixj, del_eq_zero h]

variable {a b c d e f} in
theorem tri_of_sixj (h : sixj a b c d e f ≠ 0) : Tri a b c ∧ Tri a e f ∧ Tri b f d ∧ Tri c d e :=
  not_imp_comm.1 sixj_eq_zero h

variable {a b c d e f} in
theorem racah_support {z : ℕ} (h : racah a b c d e f z ≠ 0) : a + b + c ≤ z ∧ a + e + f ≤ z ∧ d + b + f ≤ z ∧
    d + e + c ≤ z ∧ z ≤ b + c + e + f ∧ z ≤ a + c + d + f ∧ z ≤ a + b + d + e := by
  have (k : ℤ) : ifac k ≠ 0 ↔ 0 ≤ k := by simp [ifac, Nat.factorial_ne_zero]
  have h := right_ne_zero_of_mul h
  --> h : ifac (↑z - (↑a + ↑b + ↑c)) * ifac (↑z - (↑a + ↑e + ↑f)) * ifac (↑z - (↑d + ↑b + ↑f)) * ifac (↑z - (↑d + ↑e + ↑c)) * ifac (↑b + ↑c + ↑e + ↑f - ↑z) * ifac (↑a + ↑c + ↑d + ↑f - ↑z) * ifac (↑a + ↑b + ↑d + ↑e - ↑z) ≠ 0
  simp only [mul_ne_zero_iff, this] at h
  --> h : (((((0 ≤ ↑z - (↑a + ↑b + ↑c) ∧ 0 ≤ ↑z - (↑a + ↑e + ↑f)) ∧ 0 ≤ ↑z - (↑d + ↑b + ↑f)) ∧ 0 ≤ ↑z - (↑d + ↑e + ↑c)) ∧ 0 ≤ ↑b + ↑c + ↑e + ↑f - ↑z) ∧ 0 ≤ ↑a + ↑c + ↑d + ↑f - ↑z) ∧ 0 ≤ ↑a + ↑b + ↑d + ↑e - ↑z
  omega

theorem sixj_zero : sixj a b 0 d e f = if a = b ∧ d = e then (-1) ^ (a + d + f) * tri a d f / (sd a * sd d) else 0 := by
  split_ifs with h
  swap
  --> h : ¬(a = b ∧ d = e)  ⊢ sixj a b 0 d e f = 0
  · exact sixj_eq_zero (by omega)
  --> h : a = b ∧ d = e  ⊢ sixj a b 0 d e f = (-1) ^ (a + d + f) * tri a d f / (sd a * sd d)
  obtain ⟨rfl, rfl⟩ := h
  --> ⊢ sixj a a 0 d d f = (-1) ^ (a + d + f) * tri a d f / (sd a * sd d)
  by_cases h : Tri a d f
  swap
  --> h : ¬Tri a d f
  · rw [sixj_eq_zero (by omega), tri_eq_zero h]; /-> ⊢ 0 = (-1) ^ (a + d + f) * 0 / (sd a * sd d) -/ simp
  --> h : Tri a d f
  obtain ⟨p, q, r, hp, hq, hr⟩ := h.exists
  --> p q r : ℕ;  hp : d + f = a + p;  hq : f + a = d + q;  hr : a + d = f + r
  have h0 (a : ℕ) : del a a 0 = (sd a)⁻¹ := eq_inv_of_mul_eq_one_right (sd_mul_del a)
  rw [sixj, del_cyc 0, h0, h0, del_cyc a f, del_swap f, ← del_cyc a d f, ← sq, del_sq p q r hp hq hr, h.tri,
    sum_eq_of_support (t := {a + d + f}) fun z hz => by have := racah_support hz; simp; omega, sum_singleton, racah,
    ifac_eq p (by omega), ifac_eq 0 (by omega), ifac_eq 0 (by omega), ifac_eq q (by omega), ifac_eq 0 (by omega),
    ifac_eq r (by omega), show p + q + r = a + d + f by omega, Nat.factorial_zero]
  --> ⊢ (sd a)⁻¹ * (↑p.factorial * ↑q.factorial * ↑r.factorial / ↑(a + d + f + 1).factorial * (sd d)⁻¹) * ((-1) ^ (a + d + f) * ↑(a + d + f + 1).factorial * ((↑p.factorial)⁻¹ * (↑1)⁻¹ * (↑1)⁻¹ * (↑q.factorial)⁻¹ * (↑1)⁻¹ * (↑1)⁻¹ * (↑r.factorial)⁻¹)) = (-1) ^ (a + d + f) * 1 / (sd a * sd d)
  push_cast; /-> ⊢ … * (… * ((↑p.factorial)⁻¹ * 1⁻¹ * 1⁻¹ * (↑q.factorial)⁻¹ * 1⁻¹ * 1⁻¹ * (↑r.factorial)⁻¹)) = … -/ field_simp

end

/-! ### Orthogonality and completeness -/

theorem tj_orth (a b c c' k k' : ℕ) :
    ∑ i ∈ ms a, ∑ j ∈ ms b, tj a b c i j k * tj a b c' i j k' = tri a b c * kd c c' k k' / (2 * c + 1) := by
  trans (-1) ^ (a + b + c') * sd a * (sixj c c' 0 a a b * tj c c' 0 k k' 0)
  --> ⊢ … = (-1) ^ (a + b + c') * sd a * (sixj c c' 0 a a b * tj c c' 0 k k' 0)
  · rw [← triangle, mul_sum]
    --> ⊢ … = ∑ i ∈ ms a, (-1) ^ (a + b + c') * sd a * ∑ m ∈ ms a, ∑ n ∈ ms b, tj c a b k m n * tj c' b a k' n i * tj 0 a a 0 i m
    sum_pull i hi
    --> i : ℕ;  hi : i ∈ ms a
    --> ⊢ ∑ j ∈ ms b, tj a b c i j k * tj a b c' i j k' = (-1) ^ (a + b + c') * sd a * ∑ m ∈ ms a, ∑ n ∈ ms b, tj c a b k m n * tj c' b a k' n i * tj 0 a a 0 i m
    rw [← sum_kd_mul hi fun m => ∑ j ∈ ms b, tj a b c m j k * tj a b c' i j k']
    --> ⊢ ∑ j ∈ ms a, kd a a i j * ∑ j_1 ∈ ms b, tj a b c j j_1 k * tj a b c' i j_1 k' = …
    simp only [tj_zero₁, tj_cyc c a b, tj_swap₁₃ a b c']
    --> ⊢ ∑ x ∈ ms a, kd a a i x * ∑ x_1 ∈ ms b, tj a b c x x_1 k * ((-1) ^ (a + b + c') * tj c' b a k' x_1 i) = (-1) ^ (a + b + c') * sd a * ∑ x ∈ ms a, ∑ x_1 ∈ ms b, tj a b c x x_1 k * tj c' b a k' x_1 i * (kd a a i x / sd a)
    have := sd_ne a
    --> this : sd a ≠ 0
    sum_front; /-> ⊢ ∑ x ∈ ms a, ∑ i_1 ∈ ms b, kd a a i x * (tj a b c x i_1 k * ((-1) ^ (a + b + c') * tj c' b a k' i_1 i)) = ∑ x ∈ ms a, ∑ i_1 ∈ ms b, (-1) ^ (a + b + c') * sd a * (tj a b c x i_1 k * tj c' b a k' i_1 i * (kd a a i x / sd a)) -/ sum_match field_simp
  --> ⊢ (-1) ^ (a + b + c') * sd a * (sixj c c' 0 a a b * tj c c' 0 k k' 0) = tri a b c * kd c c' k k' / (2 * ↑c + 1)
  rw [sixj_zero, tj_zero₃]
  --> ⊢ (-1) ^ (a + b + c') * sd a * ((if c = c' ∧ a = a then (-1) ^ (c + a + b) * tri c a b / (sd c * sd a) else 0) * (kd c c' k k' / sd c)) = …
  by_cases h : c = c'
  --> h : c = c'
  · subst h
    --> ⊢ (-1) ^ (a + b + c) * sd a * ((if c = c ∧ a = a then … else 0) * (kd c c k k' / sd c)) = tri a b c * kd c c k k' / (2 * ↑c + 1)
    have := sd_ne a
    --> this : sd a ≠ 0
    rw [if_pos ⟨rfl, rfl⟩, tri_cyc, ← sd_sq]
    --> ⊢ (-1) ^ (a + b + c) * sd a * ((-1) ^ (c + a + b) * tri a b c / (sd c * sd a) * (kd c c k k' / sd c)) = tri a b c * kd c c k k' / sd c ^ 2
    field_simp; /-> ⊢ (-1) ^ (a + b + c) * (-1) ^ (c + a + b) * tri a b c * kd c c k k' = tri a b c * kd c c k k' -/ sgn_ring
  --> h : ¬c = c'
  · simp [kd_ne h]

theorem tj_orth₁ (a a' b c i i' : ℕ) :
    ∑ j ∈ ms b, ∑ k ∈ ms c, tj a b c i j k * tj a' b c i' j k = tri a b c * kd a a' i i' / (2 * a + 1) := by
  rw [tri_cyc, ← tj_orth]; /-> ⊢ … = ∑ i_1 ∈ ms b, ∑ j ∈ ms c, tj b c a i_1 j i * tj b c a' i_1 j i' -/ sum_match rw [tj_cyc a, tj_cyc a']

theorem tj_orth₂ (a b b' c j j' : ℕ) :
    ∑ i ∈ ms a, ∑ k ∈ ms c, tj a b c i j k * tj a b' c i j' k = tri a b c * kd b b' j j' / (2 * b + 1) := by
  rw [tri_cyc, ← tj_orth₁]; /-> ⊢ … = ∑ j_1 ∈ ms c, ∑ k ∈ ms a, tj b c a j j_1 k * tj b' c a j' j_1 k -/ sum_match rw [tj_cyc a, tj_cyc a b']

theorem tj_norm (a b c : ℕ) : ∑ i ∈ ms a, ∑ j ∈ ms b, ∑ k ∈ ms c, tj a b c i j k * tj a b c i j k = tri a b c := by
  simp only [tj_orth₁, ← sum_div, ← mul_sum, sum_kd_self]; /-> ⊢ tri a b c * (2 * ↑a + 1) / (2 * ↑a + 1) = tri a b c -/ field_simp

theorem complete_of_card {ι κ : Type*} [DecidableEq ι] [DecidableEq κ] {s : Finset ι} {t : Finset κ}
    (u : κ → ι → ℝ) (hc : t.card = s.card) (h : ∀ x ∈ t, ∀ y ∈ t, ∑ i ∈ s, u x i * u y i = if x = y then 1 else 0)
    {i j : ι} (hi : i ∈ s) (hj : j ∈ s) : ∑ x ∈ t, u x i * u x j = if i = j then 1 else 0 := by
  let U : Matrix t s ℝ := .of fun x i => u x i
  have : U * U.transpose = 1 := by
    ext x y
    --> x y : ↥t  ⊢ (U * U.transpose) x y = 1 x y
    simpa [Matrix.mul_apply, Matrix.one_apply, U, ← sum_attach s] using h x x.2 y y.2
  rw [Matrix.mul_eq_one_comm_of_equiv (equivOfCardEq hc)] at this
  --> this : U.transpose * U = 1
  simpa [Matrix.mul_apply, Matrix.one_apply, U, ← sum_attach t] using congrFun₂ this ⟨i, hi⟩ ⟨j, hj⟩

theorem tj_complete {a b : ℕ} {s : Finset ℕ} (hs : ∀ c, Tri a b c → c ∈ s) (i j i' j' : ℕ) :
    ∑ c ∈ s, (2 * c + 1) * ∑ k ∈ ms c, tj a b c i j k * tj a b c i' j' k = kd a a i i' * kd b b j j' := by
  by_cases h : i ∉ ms a ∨ j ∉ ms b ∨ i' ∉ ms a ∨ j' ∉ ms b
  --> h : i ∉ ms a ∨ j ∉ ms b ∨ i' ∉ ms a ∨ j' ∉ ms b
  · rcases h with h | h | h | h <;> simp [tj_out₁ h, tj_out₂ h, kd_out₁ h, kd_out₂ h]
  --> h : ¬(i ∉ ms a ∨ j ∉ ms b ∨ i' ∉ ms a ∨ j' ∉ ms b)
  simp only [not_or, not_not] at h
  --> h : i ∈ ms a ∧ j ∈ ms b ∧ i' ∈ ms a ∧ j' ∈ ms b
  obtain ⟨h1, h2, h3, h4⟩ := h
  --> h1 : i ∈ ms a;  h2 : j ∈ ms b;  h3 : i' ∈ ms a;  h4 : j' ∈ ms b
  have := complete_of_card (s := ms a ×ˢ ms b) (t := (tris a b).sigma ms) (fun x i => sd x.1 * tj a b x.1 i.1 i.2 x.2)
    (by simp [sum_tris]) ?_ (mk_mem_product h1 h2) (mk_mem_product h3 h4)
  --> this : ∑ x ∈ (tris a b).sigma ms, sd x.fst * tj a b x.fst (i, j).1 (i, j).2 x.snd * (sd x.fst * tj a b x.fst (i', j').1 (i', j').2 x.snd) = if (i, j) = (i', j') then 1 else 0
  · rw [← sum_subset (fun c h => hs c (mem_tris.1 h)) fun c _ h => by simp [tj_eq_zero (mem_tris.not.1 h)],
      kd_self h1, kd_self h2, ite_zero_mul_ite_zero, mul_one]
    --> ⊢ ∑ x ∈ tris a b, (2 * ↑x + 1) * ∑ k ∈ ms x, tj a b x i j k * tj a b x i' j' k = if i = i' ∧ j = j' then 1 else 0
    simp only [Prod.mk.injEq, sum_sigma] at this
    --> this : ∑ x ∈ tris a b, ∑ x_1 ∈ ms x, sd x * tj a b x i j x_1 * (sd x * tj a b x i' j' x_1) = if i = i' ∧ j = j' then 1 else 0
    simp only [← this, ← sd_sq]; /-> ⊢ ∑ x ∈ tris a b, sd x ^ 2 * … = ∑ x ∈ tris a b, ∑ x_1 ∈ ms x, sd x * tj a b x i j x_1 * (sd x * tj a b x i' j' x_1) -/ sum_ring
  --> ⊢ ∀ x ∈ (tris a b).sigma ms, ∀ y ∈ (tris a b).sigma ms, ∑ i ∈ ms a ×ˢ ms b, sd x.fst * tj a b x.fst i.1 i.2 x.snd * (sd y.fst * tj a b y.fst i.1 i.2 y.snd) = if x = y then 1 else 0
  · rintro ⟨c, k⟩ h ⟨c', k'⟩ _
    --> c k : ℕ;  h : ⟨c, k⟩ ∈ (tris a b).sigma ms;  c' k' : ℕ;  a✝ : ⟨c', k'⟩ ∈ (tris a b).sigma ms
    --> ⊢ ∑ i ∈ ms a ×ˢ ms b, sd ⟨c, k⟩.fst * tj a b ⟨c, k⟩.fst i.1 i.2 ⟨c, k⟩.snd * (sd ⟨c', k'⟩.fst * tj a b ⟨c', k'⟩.fst i.1 i.2 ⟨c', k'⟩.snd) = if ⟨c, k⟩ = ⟨c', k'⟩ then 1 else 0
    rw [mem_sigma, mem_tris] at h
    --> h : Tri a b ⟨c, k⟩.fst ∧ ⟨c, k⟩.snd ∈ ms ⟨c, k⟩.fst
    simp only [sum_product, mul_mul_mul_comm (sd c), ← mul_sum, tj_orth, h.1.tri, kd_of_mem h.2, Sigma.mk.injEq,
      heq_eq_eq]
    --> ⊢ sd c * sd c' * ((1 * if c = c' ∧ k = k' then 1 else 0) / (2 * ↑c + 1)) = if c = c' ∧ k = k' then 1 else 0
    split_ifs with e
    --> e : c = c' ∧ k = k'  ⊢ sd c * sd c' * (1 * 1 / (2 * ↑c + 1)) = 1
    · rw [← e.1, sd_mul_self]; /-> ⊢ (2 * ↑c + 1) * (1 * 1 / (2 * ↑c + 1)) = 1 -/ field_simp
    --> e : ¬(c = c' ∧ k = k')  ⊢ sd c * sd c' * (1 * 0 / (2 * ↑c + 1)) = 0
    · simp

theorem tj_expand {a b i j : ℕ} {s : Finset ℕ} (hs : ∀ c, Tri a b c → c ∈ s) (X : ℕ → ℕ → ℝ)
    (hi : i ∈ ms a) (hj : j ∈ ms b) : X i j =
    ∑ c ∈ s, (2 * c + 1) * ∑ k ∈ ms c, tj a b c i j k * ∑ i' ∈ ms a, ∑ j' ∈ ms b, X i' j' * tj c a b k i' j' := by
  rw [← sum_kd_mul hi (X · j), sum_congr rfl fun i' _ => by rw [← sum_kd_mul hj (X i'), mul_sum]]
  --> ⊢ ∑ i' ∈ ms a, ∑ i_1 ∈ ms b, kd a a i i' * (kd b b j i_1 * X i' i_1) = …
  simp only [← mul_assoc, ← tj_complete hs]
  --> ⊢ ∑ x ∈ ms a, ∑ x_1 ∈ ms b, (∑ c ∈ s, (2 * ↑c + 1) * ∑ k ∈ ms c, tj a b c i j k * tj a b c x x_1 k) * X x x_1 = …
  sum_front; /-> ⊢ ∑ x ∈ ms a, ∑ x_1 ∈ ms b, ∑ x_2 ∈ s, ∑ i_1 ∈ ms x_2, (2 * ↑x_2 + 1) * (tj a b x_2 i j i_1 * tj a b x_2 x x_1 i_1) * X x x_1 = ∑ x ∈ s, ∑ x_1 ∈ ms x, ∑ x_2 ∈ ms a, ∑ i_1 ∈ ms b, (2 * ↑x + 1) * (tj a b x i j x_1 * (X x_2 i_1 * tj x a b x_1 x_2 i_1)) -/ sum_match (rw [tj_cyc _ a b]; /-> x✝⁶ : x✝⁷ ∈ s;  x✝⁴ : x✝⁵ ∈ ms x✝⁷;  x✝² : x✝³ ∈ ms a;  x✝ : x✝¹ ∈ ms b  ⊢ (2 * ↑x✝⁷ + 1) * (tj a b x✝⁷ i j x✝⁵ * tj a b x✝⁷ x✝³ x✝¹ x✝⁵) * X x✝³ x✝¹ = (2 * ↑x✝⁷ + 1) * (tj a b x✝⁷ i j x✝⁵ * (X x✝³ x✝¹ * tj a b x✝⁷ x✝³ x✝¹ x✝⁵)) -/ ring1)

theorem tj_parseval {a b : ℕ} {s : Finset ℕ} (hs : ∀ c, Tri a b c → c ∈ s) (X Y : ℕ → ℕ → ℝ) :
    ∑ i ∈ ms a, ∑ j ∈ ms b, X i j * Y i j = ∑ c ∈ s, (2 * c + 1) * ∑ k ∈ ms c,
      (∑ i ∈ ms a, ∑ j ∈ ms b, X i j * tj c a b k i j) * ∑ i ∈ ms a, ∑ j ∈ ms b, Y i j * tj c a b k i j := by
  rw [sum_congr rfl fun i hi => sum_congr rfl fun j hj => by rw [tj_expand hs Y hi hj]]
  --> ⊢ ∑ i ∈ ms a, ∑ j ∈ ms b, X i j * ∑ c ∈ s, (2 * ↑c + 1) * ∑ k ∈ ms c, tj a b c i j k * ∑ i' ∈ ms a, ∑ j' ∈ ms b, Y i' j' * tj c a b k i' j' = …
  simp only [tj_cyc _ a b]; /-> ⊢ ∑ x ∈ ms a, ∑ x_1 ∈ ms b, X x x_1 * ∑ x_2 ∈ s, (2 * ↑x_2 + 1) * ∑ x_3 ∈ ms x_2, tj a b x_2 x x_1 x_3 * ∑ x ∈ ms a, ∑ x_4 ∈ ms b, Y x x_4 * tj a b x_2 x x_4 x_3 = ∑ x ∈ s, (2 * ↑x + 1) * ∑ x_1 ∈ ms x, (∑ x_2 ∈ ms a, ∑ x_3 ∈ ms b, X x_2 x_3 * tj a b x x_2 x_3 x_1) * ∑ x_2 ∈ ms a, ∑ x_3 ∈ ms b, Y x_2 x_3 * tj a b x x_2 x_3 x_1 -/ sum_ring

/-- Recoupling (Edmonds 6.2.6). -/
theorem recouple {a b d e f : ℕ} {s : Finset ℕ} (hs : ∀ c, Tri a b c → Tri c d e → c ∈ s) (i j l m : ℕ) :
    ∑ n ∈ ms f, tj a e f i m n * tj b f d j n l =
      ∑ c ∈ s, (2 * c + 1) * sixj a b c d e f * ∑ k ∈ ms c, tj a b c i j k * tj c d e k l m := by
  by_cases hl : l ∈ ms d
  swap
  --> hl : l ∉ ms d
  · simp [tj_out₂ hl, tj_out₃ hl]
  --> hl : l ∈ ms d
  by_cases hm : m ∈ ms e
  swap
  --> hm : m ∉ ms e
  · simp [tj_out₂ hm, tj_out₃ hm]
  --> hm : m ∈ ms e
  rw [tj_expand (fun _ => mem_tris.2) (fun l m => ∑ n ∈ ms f, tj a e f i m n * tj b f d j n l) hl hm,
    sum_eq_of_support (s := s) (t := tris d e)]
  --> ⊢ ∑ c ∈ tris d e, (2 * ↑c + 1) * ∑ k ∈ ms c, tj d e c l m k * ∑ i' ∈ ms d, ∑ j' ∈ ms e, (∑ n ∈ ms f, tj a e f i j' n * tj b f d j n i') * tj c d e k i' j' = ∑ x ∈ tris d e, (2 * ↑x + 1) * sixj a b x d e f * ∑ k ∈ ms x, tj a b x i j k * tj x d e k l m
  · simp only [sum_mul, triangle]
    --> ⊢ ∑ x ∈ tris d e, (2 * ↑x + 1) * ∑ x_1 ∈ ms x, tj d e x l m x_1 * (sixj a b x d e f * tj a b x i j x_1) = …
    simp only [tj_cyc _ d e]; /-> ⊢ … = ∑ x ∈ tris d e, (2 * ↑x + 1) * sixj a b x d e f * ∑ x_1 ∈ ms x, tj a b x i j x_1 * tj d e x l m x_1 -/ sum_ring
  --> ⊢ ∀ (x : ℕ), (2 * ↑x + 1) * sixj a b x d e f * ∑ k ∈ ms x, tj a b x i j k * tj x d e k l m ≠ 0 → (x ∈ s ↔ x ∈ tris d e)
  · intro c h
    --> c : ℕ;  h : (2 * ↑c + 1) * sixj a b c d e f * ∑ k ∈ ms c, tj a b c i j k * tj c d e k l m ≠ 0
    --> ⊢ c ∈ s ↔ c ∈ tris d e
    have := tri_of_sixj (right_ne_zero_of_mul (left_ne_zero_of_mul h))
    --> this : Tri a b c ∧ Tri a e f ∧ Tri b f d ∧ Tri c d e
    exact iff_of_true (hs c this.1 this.2.2.2) (mem_tris.2 (by omega))

/-! ### The 9j symbol -/

/-- Wigner's 9j symbol `{a b c; d e f; g h k}`, with its standard sign. -/
@[irreducible] def ninej (a b c d e f g h k : ℕ) : ℝ :=
  ∑ x ∈ tris f b, (2 * x + 1) * (sixj a k x f b c * sixj d x h b e f * sixj g h k x a d)

theorem ninej_eq_sum {a b c d e f g h k : ℕ} (s : Finset ℕ) (hs : ∀ x, Tri a k x → Tri d x h → Tri f b x → x ∈ s) :
    ninej a b c d e f g h k = ∑ x ∈ s, (2 * x + 1) * (sixj a k x f b c * sixj d x h b e f * sixj g h k x a d) := by
  rw [ninej]
  --> ⊢ ∑ x ∈ tris f b, … = ∑ x ∈ s, (2 * ↑x + 1) * (sixj a k x f b c * sixj d x h b e f * sixj g h k x a d)
  refine sum_eq_of_support fun x hx => ?_
  --> x : ℕ;  hx : (2 * ↑x + 1) * (sixj a k x f b c * sixj d x h b e f * sixj g h k x a d) ≠ 0
  --> ⊢ x ∈ tris f b ↔ x ∈ s
  simp only [mul_ne_zero_iff] at hx
  --> hx : 2 * ↑x + 1 ≠ 0 ∧ (sixj a k x f b c ≠ 0 ∧ sixj d x h b e f ≠ 0) ∧ sixj g h k x a d ≠ 0
  have h1 := tri_of_sixj hx.2.1.1
  --> h1 : Tri a k x ∧ Tri a b c ∧ Tri k c f ∧ Tri x f b
  exact iff_of_true (mem_tris.2 (by omega)) (hs x h1.1 (tri_of_sixj hx.2.1.2).1 (by omega))

theorem tri_of_ninej {a b c d e f g h k : ℕ} (h0 : ninej a b c d e f g h k ≠ 0) :
    Tri a b c ∧ Tri d e f ∧ Tri g h k ∧ Tri a d g ∧ Tri b e h ∧ Tri c f k := by
  rw [ninej] at h0
  --> h0 : ∑ x ∈ tris f b, (2 * ↑x + 1) * (sixj a k x f b c * sixj d x h b e f * sixj g h k x a d) ≠ 0
  obtain ⟨x, -, hx⟩ := exists_ne_zero_of_sum_ne_zero h0
  --> x : ℕ;  hx : (2 * ↑x + 1) * (sixj a k x f b c * sixj d x h b e f * sixj g h k x a d) ≠ 0
  simp only [mul_ne_zero_iff] at hx
  --> hx : 2 * ↑x + 1 ≠ 0 ∧ (sixj a k x f b c ≠ 0 ∧ sixj d x h b e f ≠ 0) ∧ sixj g h k x a d ≠ 0
  have h1 := tri_of_sixj hx.2.1.1
  --> h1 : Tri a k x ∧ Tri a b c ∧ Tri k c f ∧ Tri x f b
  have h2 := tri_of_sixj hx.2.1.2
  --> h2 : Tri d x h ∧ Tri d e f ∧ Tri x f b ∧ Tri h b e
  have h3 := tri_of_sixj hx.2.2
  --> h3 : Tri g h k ∧ Tri g a d ∧ Tri h d x ∧ Tri k x a
  omega

theorem ninej_eq_zero {a b c d e f g h k : ℕ}
    (h0 : ¬(Tri a b c ∧ Tri d e f ∧ Tri g h k ∧ Tri a d g ∧ Tri b e h ∧ Tri c f k)) : ninej a b c d e f g h k = 0 :=
  not_imp_comm.1 tri_of_ninej h0

section
variable (a b c d e f g h k : ℕ)

/-- Two rows and three columns of 3j symbols contract to the 9j symbol times the third row. -/
theorem tj_ninej (ig ih ik : ℕ) :
    ∑ ia ∈ ms a, ∑ ib ∈ ms b, ∑ ic ∈ ms c, ∑ jd ∈ ms d, ∑ je ∈ ms e, ∑ jf ∈ ms f,
      tj a b c ia ib ic * tj d e f jd je jf * (tj a d g ia jd ig * tj b e h ib je ih * tj c f k ic jf ik) =
    ninej a b c d e f g h k * tj g h k ig ih ik := by
  have h1 (x ix ia : ℕ) : ∑ jf ∈ ms f, ∑ ib ∈ ms b, (∑ ic ∈ ms c, tj a b c ia ib ic * tj k c f ik ic jf) *
      tj x f b ix jf ib = sixj a k x f b c * tj k x a ik ix ia := by
    rw [← tj_cyc a, ← triangle]; /-> ⊢ … = ∑ l ∈ ms f, ∑ m ∈ ms b, ∑ n ∈ ms c, tj a b c ia m n * tj k c f ik n l * tj x f b ix l m -/ sum_ring
  have h2 (x ix jd : ℕ) : ∑ jf ∈ ms f, ∑ ib ∈ ms b, (∑ je ∈ ms e, tj d e f jd je jf * tj h b e ih ib je) *
      tj x f b ix jf ib = sixj d x h b e f * tj h d x ih jd ix := by
    rw [tj_cyc h, ← triangle]; /-> ⊢ … = ∑ l ∈ ms b, ∑ m ∈ ms e, ∑ n ∈ ms f, tj d e f jd m n * tj x f b ix n l * tj h b e ih l m -/ sum_ring
  trans ∑ ia ∈ ms a, ∑ jd ∈ ms d, tj g a d ig ia jd * ∑ jf ∈ ms f, ∑ ib ∈ ms b,
    (∑ ic ∈ ms c, tj a b c ia ib ic * tj k c f ik ic jf) * ∑ je ∈ ms e, tj d e f jd je jf * tj h b e ih ib je
  --> ⊢ … = ∑ ia ∈ ms a, ∑ jd ∈ ms d, tj g a d ig ia jd * ∑ jf ∈ ms f, ∑ ib ∈ ms b, (∑ ic ∈ ms c, tj a b c ia ib ic * tj k c f ik ic jf) * ∑ je ∈ ms e, tj d e f jd je jf * tj h b e ih ib je
  · simp only [tj_cyc g, tj_cyc k, tj_cyc h]; /-> ⊢ … = ∑ x ∈ ms a, ∑ x_1 ∈ ms d, tj a d g x x_1 ig * ∑ x_2 ∈ ms f, ∑ x_3 ∈ ms b, (∑ x_4 ∈ ms c, tj a b c x x_3 x_4 * tj c f k x_4 x_2 ik) * ∑ x ∈ ms e, tj d e f x_1 x x_2 * tj b e h x_3 x ih -/ sum_ring
  --> ⊢ ∑ ia ∈ ms a, ∑ jd ∈ ms d, tj g a d ig ia jd * ∑ jf ∈ ms f, ∑ ib ∈ ms b, (∑ ic ∈ ms c, tj a b c ia ib ic * tj k c f ik ic jf) * ∑ je ∈ ms e, tj d e f jd je jf * tj h b e ih ib je = …
  conv_lhs => enter [2, ia, 2, jd]; rw [tj_parseval fun _ => mem_tris.2]
  --> ⊢ ∑ ia ∈ ms a, ∑ jd ∈ ms d, tj g a d ig ia jd * ∑ c_1 ∈ tris f b, (2 * ↑c_1 + 1) * ∑ k_1 ∈ ms c_1, (∑ i ∈ ms f, ∑ j ∈ ms b, (∑ ic ∈ ms c, tj a b c ia j ic * tj k c f ik ic i) * tj c_1 f b k_1 i j) * ∑ i ∈ ms f, ∑ j ∈ ms b, (∑ je ∈ ms e, tj d e f jd je i * tj h b e ih j je) * tj c_1 f b k_1 i j = …
  simp only [h1, h2]
  --> ⊢ ∑ x ∈ ms a, ∑ x_1 ∈ ms d, tj g a d ig x x_1 * ∑ x_2 ∈ tris f b, (2 * ↑x_2 + 1) * ∑ x_3 ∈ ms x_2, sixj a k x_2 f b c * tj k x_2 a ik x_3 x * (sixj d x_2 h b e f * tj h d x_2 ih x_1 x_3) = …
  simp only [ninej, sum_mul, mul_assoc, ← triangle g h k]
  --> ⊢ ∑ x ∈ ms a, ∑ x_1 ∈ ms d, tj g a d ig x x_1 * ∑ x_2 ∈ tris f b, (2 * ↑x_2 + 1) * ∑ x_3 ∈ ms x_2, sixj a k x_2 f b c * (tj k x_2 a ik x_3 x * …) = ∑ x ∈ tris f b, (2 * ↑x + 1) * (sixj a k x f b c * (sixj d x h b e f * ∑ x_1 ∈ ms x, ∑ x_2 ∈ ms a, ∑ x_3 ∈ ms d, tj g a d ig x_2 x_3 * (tj h d x ih x_3 x_1 * tj k x a ik x_1 x_2)))
  sum_ring

theorem ninej_eq_contraction : ninej a b c d e f g h k =
    ∑ ig ∈ ms g, ∑ ih ∈ ms h, ∑ ik ∈ ms k, (∑ ia ∈ ms a, ∑ ib ∈ ms b, ∑ ic ∈ ms c, ∑ jd ∈ ms d, ∑ je ∈ ms e, ∑ jf ∈ ms f,
      tj a b c ia ib ic * tj d e f jd je jf * (tj a d g ia jd ig * tj b e h ib je ih * tj c f k ic jf ik)) *
      tj g h k ig ih ik := by
  simp only [tj_ninej]
  --> ⊢ ninej a b c d e f g h k = ∑ x ∈ ms g, ∑ x_1 ∈ ms h, ∑ x_2 ∈ ms k, ninej a b c d e f g h k * tj g h k x x_1 x_2 * tj g h k x x_1 x_2
  simp only [mul_assoc, ← mul_sum, tj_norm]
  --> ⊢ ninej a b c d e f g h k = ninej a b c d e f g h k * tri g h k
  by_cases t : Tri g h k
  --> t : Tri g h k
  · rw [t.tri, mul_one]
  --> t : ¬Tri g h k
  · rw [ninej_eq_zero fun x => t x.2.2.1, zero_mul]

theorem ninej_transpose : ninej a b c d e f g h k = ninej a d g b e h c f k := by
  simp only [ninej_eq_contraction]; sum_ring

theorem ninej_cyc_rows : ninej a b c d e f g h k = ninej d e f g h k a b c := by
  simp only [ninej_eq_contraction, tj_cyc a d, tj_cyc b e, tj_cyc c f]; sum_ring

theorem ninej_swap_rows :
    ninej a b c d e f g h k = (-1) ^ (a + b + c + d + e + f + g + h + k) * ninej d e f a b c g h k := by
  simp only [ninej_eq_contraction, tj_swap₁₂ a d, tj_swap₁₂ b e, tj_swap₁₂ c f]; sum_ring

theorem ninej_cyc_cols : ninej a b c d e f g h k = ninej b c a e f d h k g := by
  rw [ninej_transpose, ninej_cyc_rows, ninej_transpose]

theorem ninej_swap_cols :
    ninej a b c d e f g h k = (-1) ^ (a + b + c + d + e + f + g + h + k) * ninej b a c e d f h g k := by
  rw [ninej_transpose, ninej_swap_rows, ninej_transpose]; /-> ⊢ (-1) ^ (a + d + g + b + e + h + c + f + k) * ninej b a c e d f h g k = … -/ ring

/-- Edmonds 6.4.14. -/
theorem ninej_zero : ninej a b c d e c g g 0 = (-1) ^ (b + c + d + g) * sixj a b c e d g / (sd c * sd g) := by
  have e1 : sixj d a g b e c = sixj a b c e d g := by rw [sixj_swap, sixj_flip₂₃]
  rw [ninej_eq_sum {a} fun x _ _ _ => mem_singleton.2 (by omega), sum_singleton, e1, sixj_swap₂₃, sixj_zero, sixj_zero]
  --> ⊢ (2 * ↑a + 1) * ((if a = a ∧ c = c then (-1) ^ (a + c + b) * tri a c b / (sd a * sd c) else 0) * sixj a b c e d g * if g = g ∧ a = a then (-1) ^ (g + a + d) * tri g a d / (sd g * sd a) else 0) = …
  by_cases h : sixj a b c e d g = 0
  --> h : sixj a b c e d g = 0
  · simp [h]
  --> h : ¬sixj a b c e d g = 0
  have := tri_of_sixj h
  --> this : Tri a b c ∧ Tri a d g ∧ Tri b g e ∧ Tri c e d
  have := sd_ne a
  --> this : sd a ≠ 0
  rw [if_pos ⟨rfl, rfl⟩, if_pos ⟨rfl, rfl⟩, Tri.tri (by omega), Tri.tri (by omega), ← sd_sq]
  --> ⊢ sd a ^ 2 * ((-1) ^ (a + c + b) * 1 / (sd a * sd c) * sixj a b c e d g * ((-1) ^ (g + a + d) * 1 / (sd g * sd a))) = …
  field_simp; /-> ⊢ (-1) ^ (a + c + b) * (-1) ^ (g + a + d) = (-1) ^ (b + c + d + g) -/ sgn_ring

end

end
end SU2
end

section -- SU2.Six
/-! The closed form of a 6j symbol with a spin 1. -/

namespace SU2
open Finset
open scoped Nat
noncomputable section
set_option maxHeartbeats 200000

def rho (x y : ℕ) : ℝ := √(∏ i ∈ range (max x y - min x y), (min x y + 1 + i) : ℕ)

theorem rho_eq (x y : ℕ) : rho x y = √x ! * √y ! / (min x y)! ∧ rho x y = (max x y)! / (√x ! * √y !) := by
  wlog h : x ≤ y
  --> this : ∀ (x y : ℕ), x ≤ y → rho x y = √↑x ! * √↑y ! / ↑(min x y)! ∧ rho x y = ↑(max x y)! / (√↑x ! * √↑y !)
  --> h : ¬x ≤ y
  · simpa only [rho, max_comm x, min_comm x, mul_comm √x !] using this y x (by omega)
  --> h : x ≤ y
  have : rho x y = √y ! / √x ! := by
    obtain ⟨d, rfl⟩ := exists_add_of_le h
    --> d : ℕ;  h : x ≤ x + d  ⊢ rho x (x + d) = √↑(x + d)! / √↑x !
    rw [← Real.sqrt_div (by positivity), ← Nat.factorial_mul_ascFactorial, Nat.ascFactorial_eq_prod_range]
    --> ⊢ rho x (x + d) = √(↑(x ! * ∏ i ∈ range d, (x + 1 + i)) / ↑x !)
    simp [rho, Nat.factorial_ne_zero]
  rw [this, min_eq_left h, max_eq_right h]
  --> ⊢ √↑y ! / √↑x ! = √↑x ! * √↑y ! / ↑x ! ∧ √↑y ! / √↑x ! = ↑y ! / (√↑x ! * √↑y !)
  field_simp
  --> ⊢ ↑x ! = √↑x ! ^ 2 ∧ √↑y ! ^ 2 = ↑y !
  simp

theorem Tri.del_eq {a b c : ℕ} (h : Tri a b c) :
    del a b c = √(b + c - a)! * √(c + a - b)! * √(a + b - c)! / √(a + b + c + 1)! := by
  simp [del, if_pos h]

theorem Tri.del_one {a b : ℕ} (h : Tri a 1 b) :
    del a 1 b = √((1 + (a + b) % 2 : ℕ) / ((a + b) * (a + b + 1) * (a + b + 2) : ℕ)) := by
  obtain ⟨p, q, r, hp, hq, hr⟩ := h.exists
  --> p q r : ℕ;  hp : 1 + b = a + p;  hq : b + a = 1 + q;  hr : a + 1 = b + r
  have e : p ! * r ! = 1 + (1 + q) % 2 := by
    rw [show r = 2 - p by omega, show (1 + q) % 2 = (1 + p) % 2 by omega]
    --> ⊢ p ! * (2 - p)! = 1 + (1 + p) % 2
    exact (by decide : ∀ p < 3, p ! * (2 - p)! = 1 + (1 + p) % 2) p (by omega)
  rw [← Real.sqrt_sq (del_nonneg a 1 b), del_sq p q r hp hq hr, add_comm a, hq, ← e, show p + q + r = q + 2 by omega]
  --> ⊢ √(↑p ! * ↑q ! * ↑r ! / ↑(q + 2 + 1)!) = √(↑(p ! * r !) / ↑((1 + q) * (1 + q + 1) * (1 + q + 2)))
  congr 1
  --> ⊢ ↑p ! * ↑q ! * ↑r ! / ↑(q + 2 + 1)! = ↑(p ! * r !) / ↑((1 + q) * (1 + q + 1) * (1 + q + 2))
  push_cast [Nat.factorial_succ]
  --> ⊢ ↑p ! * ↑q ! * ↑r ! / ((↑q + 2 + 1) * ((↑q + 1 + 1) * ((↑q + 1) * ↑q !))) = ↑p ! * ↑r ! / ((1 + ↑q) * (1 + ↑q + 1) * (1 + ↑q + 2))
  field_simp
  --> ⊢ (1 + ↑q) * (1 + ↑q + 1) * (1 + ↑q + 2) = (↑q + 2 + 1) * (↑q + 1) * (↑q + 1 + 1)
  ring

theorem sixj_one_diag {a b c : ℕ} (h : Tri a b c) : (-1) ^ (a + b + c + 1) * sixj a b c 1 c b =
    del b 1 b * del c 1 c * (((a + b + c + 2) * (b + c - a) : ℕ) - ((c + a - b) * (a + b - c) : ℕ)) := by
  obtain ⟨p, q, r, hp, hq, hr⟩ := h.exists
  --> p q r : ℕ;  hp : b + c = a + p;  hq : c + a = b + q;  hr : a + b = c + r
  have e {k : ℤ} (n : ℕ) (h : k = n - 1) : ifac k = n / n ! := by
    cases n <;> simp [h, ifac_neg, ifac_nat, Nat.factorial_succ]
    --> h : k = ↑(n✝ + 1) - 1  ⊢ (↑n✝!)⁻¹ = (↑n✝ + 1) / ((↑n✝ + 1) * ↑n✝!)
    field_simp
  rw [sixj, del_swap a c, del_cyc c a, del_cyc b b, sum_eq_of_support (t := {a + b + c, a + b + c + 1})
    fun z hz => by have := racah_support hz; simp; omega, sum_pair (by omega), racah,
    ifac_eq 0 (by omega), ifac_eq 0 (by omega), e q (by omega), e r (by omega), ifac_eq p (by omega),
    ifac_eq 1 (by omega), ifac_eq 1 (by omega), racah, ifac_eq 1 (by omega), ifac_eq 1 (by omega), ifac_eq q (by omega),
    ifac_eq r (by omega), e p (by omega), ifac_eq 0 (by omega), ifac_eq 0 (by omega), mul_assoc _ (del b 1 b),
    ← mul_assoc (del a b c), ← sq, del_sq p q r hp hq hr, show a + b + c = p + q + r by omega, hp, hq, hr,
    Nat.factorial_succ (p + q + r + 1)]
  push_cast [Nat.add_sub_cancel_left, Nat.factorial_zero, Nat.factorial_one]
  --> ⊢ (-1) ^ (p + q + r + 1) * (↑p ! * ↑q ! * ↑r ! / ↑(p + q + r + 1)! * (del b 1 b * del c 1 c) * ((-1) ^ (p + q + r) * ↑(p + q + r + 1)! * (1⁻¹ * 1⁻¹ * (↑q / ↑q !) * (↑r / ↑r !) * (↑p !)⁻¹ * 1⁻¹ * 1⁻¹) + (-1) ^ (p + q + r + 1) * ((↑p + ↑q + ↑r + 1 + 1) * ↑(p + q + r + 1)!) * (1⁻¹ * 1⁻¹ * (↑q !)⁻¹ * (↑r !)⁻¹ * (↑p / ↑p !) * 1⁻¹ * 1⁻¹))) = del b 1 b * del c 1 c * ((↑p + ↑q + ↑r + 2) * ↑p - ↑q * ↑r)
  field_simp
  --> ⊢ (-1) ^ (p + q + r + 1) * del b 1 b * del c 1 c * ((-1) ^ (p + q + r) * ↑q * ↑r + (-1) ^ (p + q + r + 1) * ↑p * (↑p + ↑q + ↑r + 1 + 1)) = del b 1 b * del c 1 c * (↑p * (↑p + ↑q + ↑r + 2) - ↑q * ↑r)
  sgn_ring

theorem sixj_one {a b c B C : ℕ} (h : Tri a b c) (h' : Tri a B C) (hb : Tri b 1 B) (hc : Tri c 1 C) (e : ¬(b = B ∧ c = C)) :
    sixj a b c 1 C B = del b 1 B * del c 1 C * ((-1) ^ (a + max (b + c) (B + C)) / ((b + B) % 2 * ((c + C) % 2) + 1 : ℕ) *
      rho (a + b + c + 1) (a + B + C + 1) * rho (b + c - a) (B + C - a) * rho (c + a - b) (C + a - B) * rho (a + b - c) (a + B - C)) := by
  obtain ⟨x, y, hx, hy⟩ : ∃ x y, B + 1 = b + x ∧ C + 1 = c + y := ⟨B + 1 - b, C + 1 - c, by omega⟩
  have k := (by decide : ∀ x < 3, ∀ y < 3, ¬(x = 1 ∧ y = 1) →
    (x + 1) % 2 * ((y + 1) % 2) + 1 = (x + y - 2)! * (2 - (x + y))! * (x - (x + y - 2))! * (y - (x + y - 2))!)
    x (by omega) y (by omega) (by omega)
  --> k : (x + 1) % 2 * ((y + 1) % 2) + 1 = (x + y - 2)! * (2 - (x + y))! * (x - (x + y - 2))! * (y - (x + y - 2))!
  rw [sixj, sum_eq_of_support (t := {a + max (b + c) (B + C)}) fun z hz => by have := racah_support hz; simp; /-> z : ℕ;  hz : racah a b c 1 C B z ≠ 0;  this : a + b + c ≤ z ∧ a + C + B ≤ z ∧ 1 + b + B ≤ z ∧ 1 + C + c ≤ z ∧ z ≤ b + c + C + B ∧ z ≤ a + c + 1 + B ∧ z ≤ a + b + 1 + C  ⊢ z < a + b + c + (1 + C + B + 1) ↔ z = a + max (b + c) (B + C) -/ omega,
    sum_singleton, racah, ifac_eq (x + y - 2) (by omega), ifac_eq (2 - (x + y)) (by omega),
    ifac_eq (min (c + a - b) (C + a - B)) (by omega), ifac_eq (min (a + b - c) (a + B - C)) (by omega),
    ifac_eq (min (b + c - a) (B + C - a)) (by omega), ifac_eq (x - (x + y - 2)) (by omega), ifac_eq (y - (x + y - 2)) (by omega),
    show (b + B) % 2 = (x + 1) % 2 by omega, show (c + C) % 2 = (y + 1) % 2 by omega, k, del_swap a C, del_cyc C, h.del_eq, h'.del_eq,
    del_swap b B, del_cyc B, (rho_eq ..).2, show max (a + b + c + 1) (a + B + C + 1) = a + max (b + c) (B + C) + 1 by omega]
  simp only [(rho_eq _ _).1, Nat.cast_mul]
  generalize a + max (b + c) (B + C) = z
  --> z : ℕ  ⊢ (long)
  ring

end
end SU2
end

section -- SU2.Couple
/-! Clebsch-Gordan coupling of multiplets in any real vector space, and the node formula. -/

namespace SU2
open Finset
open scoped RealInnerProductSpace
noncomputable section
set_option maxHeartbeats 200000

/-- The Clebsch-Gordan coefficient `<a i b j|c m>` in the real basis. -/
def cg (a b c i j m : ℕ) : ℝ := (-1) ^ (a + b + c) * sd c * tj a b c i j m

theorem cg_eq (a b c i j m : ℕ) : cg a b c i j m = sd c * tj b a c j i m := by rw [cg, tj_swap₁₂ b]; /-> ⊢ (-1) ^ (a + b + c) * sd c * tj a b c i j m = sd c * ((-1) ^ (b + a + c) * tj a b c i j m) -/ ring

theorem cg_swap (a b c i j m : ℕ) : cg a b c i j m = (-1) ^ (a + b + c) * cg b a c j i m := by
  rw [cg, cg_eq, mul_assoc]

theorem cg_orth (a b c c' m m' : ℕ) :
    ∑ i ∈ ms a, ∑ j ∈ ms b, cg a b c i j m * cg a b c' i j m' = tri a b c * kd c c' m m' := by
  rw [sum_comm]
  --> ⊢ ∑ y ∈ ms b, ∑ x ∈ ms a, cg a b c x y m * cg a b c' x y m' = tri a b c * kd c c' m m'
  simp only [cg_eq, mul_mul_mul_comm (sd c), ← mul_sum, tj_orth, tri_swap b]
  --> ⊢ sd c * sd c' * (tri a b c * kd c c' m m' / (2 * ↑c + 1)) = tri a b c * kd c c' m m'
  by_cases h : c = c'
  --> h : c = c'
  · rw [← h, sd_mul_self]; /-> ⊢ (2 * ↑c + 1) * (tri a b c * kd c c m m' / (2 * ↑c + 1)) = tri a b c * kd c c m m' -/ field_simp
  --> h : ¬c = c'
  · simp [kd_ne h]

theorem cg_complete {a b : ℕ} {s : Finset ℕ} (hs : ∀ c, Tri a b c → c ∈ s) (i j i' j' : ℕ) :
    ∑ c ∈ s, ∑ m ∈ ms c, cg a b c i j m * cg a b c i' j' m = kd a a i i' * kd b b j j' := by
  simp only [← tj_complete hs, cg, ← sd_sq]
  --> ⊢ ∑ c ∈ s, ∑ m ∈ ms c, (-1) ^ (a + b + c) * sd c * tj a b c i j m * ((-1) ^ (a + b + c) * sd c * tj a b c i' j' m) = ∑ x ∈ s, sd x ^ 2 * ∑ k ∈ ms x, tj a b x i j k * tj a b x i' j' k
  sum_front; /-> ⊢ … = ∑ x ∈ s, ∑ i_1 ∈ ms x, sd x ^ 2 * (tj a b x i j i_1 * tj a b x i' j' i_1) -/ sum_match sgn_ring

section cpl
variable {M N : Type*} [AddCommGroup M] [Module ℝ M] [AddCommGroup N] [Module ℝ N] {a b c : ℕ}

/-- `cpl a b c X m` couples the two indices of `X`, of spins `a` and `b`, to spin `c`. -/
def cpl (a b c : ℕ) (X : ℕ → ℕ → M) (m : ℕ) : M := ∑ i ∈ ms a, ∑ j ∈ ms b, cg a b c i j m • X i j

theorem cpl_congr {X Y : ℕ → ℕ → M} (h : ∀ i ∈ ms a, ∀ j ∈ ms b, X i j = Y i j) (m : ℕ) :
    cpl a b c X m = cpl a b c Y m := sum_congr rfl fun i hi => sum_congr rfl fun j hj => by rw [h i hi j hj]

variable (X Y : ℕ → ℕ → M) (m : ℕ)

theorem map_cpl (f : M →ₗ[ℝ] N) : f (cpl a b c X m) = cpl a b c (fun i j => f (X i j)) m := by simp [cpl]

theorem cpl_apply (A : ℕ → ℕ → M →ₗ[ℝ] N) (v : M) : cpl a b c A m v = cpl a b c (fun i j => A i j v) m := by simp [cpl]

theorem inner_cpl_left {H : Type*} [NormedAddCommGroup H] [InnerProductSpace ℝ H] (X : ℕ → ℕ → H) (v : H) :
    ⟪cpl a b c X m, v⟫ = cpl a b c (fun i j => ⟪X i j, v⟫) m := by simp [cpl, sum_inner, real_inner_smul_left]

theorem inner_cpl_right {H : Type*} [NormedAddCommGroup H] [InnerProductSpace ℝ H] (X : ℕ → ℕ → H) (v : H) :
    ⟪v, cpl a b c X m⟫ = cpl a b c (fun i j => ⟪v, X i j⟫) m := by simp [cpl, inner_sum, real_inner_smul_right]

@[simp] theorem cpl_zero : cpl a b c (fun _ _ => (0 : M)) m = 0 := by simp [cpl]

theorem cpl_add : cpl a b c (fun i j => X i j + Y i j) m = cpl a b c X m + cpl a b c Y m := by
  simp [cpl, sum_add_distrib]

theorem cpl_sub : cpl a b c (fun i j => X i j - Y i j) m = cpl a b c X m - cpl a b c Y m := by simp [cpl, smul_sub]

theorem cpl_neg : cpl a b c (fun i j => -X i j) m = -cpl a b c X m := by simp [cpl]

theorem cpl_smul (r : ℝ) : cpl a b c (fun i j => r • X i j) m = r • cpl a b c X m := by
  simp only [cpl, smul_sum, smul_comm r]

theorem cpl_smul_const (x : ℕ → ℕ → ℝ) (v : M) : cpl a b c (fun i j => x i j • v) m = cpl a b c x m • v := by
  simp only [cpl, sum_smul, smul_assoc]

theorem cpl_const_mul (x : ℕ → ℕ → ℝ) (r : ℝ) : cpl a b c (fun i j => r * x i j) m = r * cpl a b c x m := cpl_smul x m r

theorem cpl_mul_const (x : ℕ → ℕ → ℝ) (r : ℝ) : cpl a b c (fun i j => x i j * r) m = cpl a b c x m * r :=
  cpl_smul_const m x r

theorem cpl_sum {ι : Type*} (s : Finset ι) (X : ι → ℕ → ℕ → M) :
    cpl a b c (fun i j => ∑ x ∈ s, X x i j) m = ∑ x ∈ s, cpl a b c (X x) m := by
  unfold cpl; sum_front; /-> ⊢ ∑ x ∈ ms a, ∑ x_1 ∈ ms b, ∑ x_2 ∈ s, cg a b c x x_1 m • X x_2 x x_1 = ∑ x ∈ s, ∑ i ∈ ms a, ∑ j ∈ ms b, cg a b c i j m • X x i j -/ sum_match with_reducible rfl

theorem cpl_comm {d e f : ℕ} (X : ℕ → ℕ → ℕ → ℕ → M) (n : ℕ) :
    cpl a b c (fun i j => cpl d e f (X i j) n) m = cpl d e f (fun k l => cpl a b c (fun i j => X i j k l) m) n := by
  unfold cpl; sum_front; /-> ⊢ ∑ x ∈ ms a, ∑ x_1 ∈ ms b, ∑ x_2 ∈ ms d, ∑ x_3 ∈ ms e, cg a b c x x_1 m • cg d e f x_2 x_3 n • X x x_1 x_2 x_3 = ∑ x ∈ ms d, ∑ x_1 ∈ ms e, ∑ x_2 ∈ ms a, ∑ x_3 ∈ ms b, cg d e f x x_1 n • cg a b c x_2 x_3 m • X x_2 x_3 x x_1 -/ sum_match rw [smul_comm]

theorem cpl_eq_zero (h : ¬Tri a b c) : cpl a b c X m = 0 := by simp [cpl, cg, tj_eq_zero h]

theorem cpl_swap : cpl a b c X m = (-1 : ℝ) ^ (a + b + c) • cpl b a c (fun j i => X i j) m := by
  unfold cpl; sum_front; /-> ⊢ ∑ i ∈ ms a, ∑ j ∈ ms b, cg a b c i j m • X i j = ∑ x ∈ ms b, ∑ x_1 ∈ ms a, (-1) ^ (a + b + c) • cg b a c x x_1 m • X x_1 x -/ sum_match rw [cg_swap, mul_smul]

theorem cpl_odd (h : ∀ i ∈ ms a, ∀ j ∈ ms a, X j i = X i j) (hc : c % 2 = 1) : cpl a a c X m = 0 := by
  have := cpl_swap (a := a) (b := a) (c := c) X m
  --> this : cpl a a c X m = (-1) ^ (a + a + c) • cpl a a c (fun j i => X i j) m
  rw [cpl_congr h, neg_one_pow_eq (n := 1) (by omega)] at this
  --> this : cpl a a c X m = (-1) ^ 1 • cpl a a c X m
  linear_combination (norm := module) (2⁻¹ : ℝ) • this

variable {m}

theorem cpl_out (h : m ∉ ms c) : cpl a b c X m = 0 := by simp [cpl, cg, tj_out₃ h]

theorem cpl_zero_left (h : m ∈ ms b) : cpl 0 b b X m = X 0 m := by
  simp [cpl, cg_eq, tj_zero₂, kd_comm b b _ m, mul_div_cancel₀, sum_kd_smul h]

theorem cpl_zero_right (h : m ∈ ms a) : cpl a 0 a X m = X m 0 := by
  rw [cpl_swap, cpl_zero_left _ h]; /-> ⊢ (-1) ^ (a + 0 + a) • X m 0 = X m 0 -/ simp

theorem cpl_scalar : cpl a a 0 X 0 = (sd a)⁻¹ • ∑ i ∈ ms a, X i i := by
  rw [cpl, smul_sum]; sum_pull i h
  --> i : ℕ;  h : i ∈ ms a  ⊢ ∑ j ∈ ms a, cg a a 0 i j 0 • X i j = (sd a)⁻¹ • X i i
  simp [cg, tj_zero₃, div_eq_mul_inv, mul_smul, sum_kd_smul h]

/-- Decoupling. -/
theorem cpl_inv {s : Finset ℕ} (hs : ∀ c, Tri a b c → c ∈ s) {i j : ℕ} (hi : i ∈ ms a) (hj : j ∈ ms b) :
    X i j = ∑ c ∈ s, ∑ m ∈ ms c, cg a b c i j m • cpl a b c X m := by
  trans ∑ i' ∈ ms a, ∑ j' ∈ ms b, (kd a a i i' * kd b b j j') • X i' j'
  --> ⊢ X i j = ∑ i' ∈ ms a, ∑ j' ∈ ms b, (kd a a i i' * kd b b j j') • X i' j'
  · simp [mul_smul, ← smul_sum, sum_kd_smul hi, sum_kd_smul hj]
  --> ⊢ ∑ i' ∈ ms a, ∑ j' ∈ ms b, (kd a a i i' * kd b b j j') • X i' j' = …
  · simp only [← cg_complete hs, cpl]; sum_front; /-> ⊢ ∑ x ∈ ms a, ∑ x_1 ∈ ms b, ∑ x_2 ∈ s, ∑ i_1 ∈ ms x_2, (cg a b x_2 i j i_1 * cg a b x_2 x x_1 i_1) • X x x_1 = ∑ x ∈ s, ∑ x_1 ∈ ms x, ∑ x_2 ∈ ms a, ∑ x_3 ∈ ms b, cg a b x i j x_1 • cg a b x x_2 x_3 x_1 • X x_2 x_3 -/ sum_match rw [mul_smul]

/-- `∑ A_ij B_ij = ∑_c [A]_c · [B]_c`. -/
theorem cpl_parseval {s : Finset ℕ} (hs : ∀ c, Tri a b c → c ∈ s) (X : ℕ → ℕ → ℕ → ℕ → M) :
    ∑ i ∈ ms a, ∑ j ∈ ms b, X i j i j = ∑ c ∈ s, ∑ m ∈ ms c, cpl a b c (fun i j => cpl a b c (X i j) m) m := by
  rw [sum_congr rfl fun i hi => sum_congr rfl fun j hj => cpl_inv (X i j) hs hi hj]
  --> ⊢ ∑ i ∈ ms a, ∑ j ∈ ms b, ∑ c ∈ s, ∑ m ∈ ms c, cg a b c i j m • cpl a b c (X i j) m = …
  unfold cpl; /-> ⊢ ∑ i ∈ ms a, ∑ j ∈ ms b, ∑ c ∈ s, ∑ m ∈ ms c, cg a b c i j m • ∑ i_1 ∈ ms a, ∑ j_1 ∈ ms b, cg a b c i_1 j_1 m • X i j i_1 j_1 = ∑ c ∈ s, ∑ m ∈ ms c, ∑ i ∈ ms a, ∑ j ∈ ms b, cg a b c i j m • (fun i j => ∑ i_1 ∈ ms a, ∑ j_1 ∈ ms b, cg a b c i_1 j_1 m • X i j i_1 j_1) i j -/ sum_match with_reducible rfl

/-- `∑_j A_ij v_j = ∑_c ± (sd c / sd a) [[A]_c v]_a`. -/
theorem cpl_contract {s : Finset ℕ} (hs : ∀ c, Tri a b c → c ∈ s) (X : ℕ → ℕ → ℕ → M) {i : ℕ} (hi : i ∈ ms a) :
    ∑ j ∈ ms b, X i j j =
      ∑ c ∈ s, ((-1) ^ (a + b + c) * sd c / sd a) • cpl c b a (fun m k => cpl a b c (fun i j => X i j k) m) i := by
  rw [sum_congr rfl fun j hj => cpl_inv (X · · j) hs hi hj]
  --> ⊢ ∑ j ∈ ms b, ∑ c ∈ s, ∑ m ∈ ms c, cg a b c i j m • cpl a b c (fun x1 x2 => X x1 x2 j) m = …
  sum_pull c _
  --> c : ℕ;  x✝ : c ∈ s
  --> ⊢ ∑ a1 ∈ ms b, ∑ m ∈ ms c, cg a b c i a1 m • cpl a b c (fun x1 x2 => X x1 x2 a1) m = …
  rw [cpl]; sum_front; sum_pull m _; sum_pull j _
  --> m : ℕ;  x✝¹ : m ∈ ms c;  j : ℕ;  x✝ : j ∈ ms b
  --> ⊢ cg a b c i j m • cpl a b c (fun x1 x2 => X x1 x2 j) m = ((-1) ^ (a + b + c) * sd c / sd a) • cg c b a m j i • cpl a b c (fun i j_1 => X i j_1 j) m
  have := sd_ne a
  --> this : sd a ≠ 0
  rw [smul_smul, cg, cg_eq, tj_cyc a]; congr 1; /-> ⊢ (-1) ^ (a + b + c) * sd c * tj b c a j m i = (-1) ^ (a + b + c) * sd c / sd a * (sd a * tj b c a j m i) -/ field_simp

/-- `[[a b]_e c]_d` in terms of `[a [b c]_f]_d` (Edmonds 6.1.5). -/
theorem cpl_assoc {d e : ℕ} {s : Finset ℕ} (hs : ∀ f, Tri b c f → Tri a f d → f ∈ s) (X : ℕ → ℕ → ℕ → M) (m : ℕ) :
    cpl e c d (fun n k => cpl a b e (fun i j => X i j k) n) m =
      ∑ f ∈ s, ((-1) ^ (a + b + c + d) * sd e * sd f * sixj a b e c d f) •
        cpl a f d (fun i n => cpl b c f (X i) n) m := by
  have (i j k : ℕ) : ∑ n ∈ ms e, cg e c d n k m * cg a b e i j n = ∑ f ∈ s,
      (-1) ^ (a + b + c + d) * sd e * sd f * sixj a b e c d f * ∑ n ∈ ms f, cg a f d i n m * cg b c f j k n := by
    trans (-1) ^ (a + b + c + d) * sd d * sd e * ∑ n ∈ ms e, tj a b e i j n * tj d e c m n k
    --> ⊢ … = (-1) ^ (a + b + c + d) * sd d * sd e * ∑ n ∈ ms e, tj a b e i j n * tj d e c m n k
    · sum_front; /-> ⊢ … = ∑ i_1 ∈ ms e, … * (tj a b e i j i_1 * tj d e c m i_1 k) -/ sum_match (rw [cg, cg, tj_cyc d e]; /-> x✝ : x✝¹ ∈ ms e  ⊢ (-1) ^ (e + c + d) * sd d * tj e c d x✝¹ k m * ((-1) ^ (a + b + e) * sd e * tj a b e i j x✝¹) = … * (tj a b e i j x✝¹ * tj e c d x✝¹ k m) -/ sgn_ring)
    --> ⊢ (-1) ^ (a + b + c + d) * sd d * sd e * ∑ n ∈ ms e, tj a b e i j n * tj d e c m n k = …
    rw [recouple fun f _ _ => hs f (by omega) (by omega)]
    --> ⊢ … * ∑ c_1 ∈ s, (2 * ↑c_1 + 1) * sixj a d c_1 c b e * ∑ k_1 ∈ ms c_1, tj a d c_1 i m k_1 * tj c_1 c b k_1 k j = …
    sum_front; sum_pull f _; sum_pull n _
    --> f : ℕ;  x✝¹ : f ∈ s;  n : ℕ;  x✝ : n ∈ ms f
    --> ⊢ … * ((2 * ↑f + 1) * sixj a d f c b e * (tj a d f i m n * tj f c b n k j)) = … * (cg a f d i n m * cg b c f j k n)
    rw [cg_eq, cg_eq, tj_cyc f a, tj_cyc f c, sixj_flip₂₃ a b, ← sd_sq]; /-> ⊢ … * (sd f ^ 2 * sixj a d f c b e * (tj a d f i m n * tj c b f k j n)) = … * sixj a d f c b e * (sd d * tj a d f i m n * (sd f * tj c b f k j n)) -/ ring
  trans ∑ i ∈ ms a, ∑ j ∈ ms b, ∑ k ∈ ms c, (∑ n ∈ ms e, cg e c d n k m * cg a b e i j n) • X i j k
  --> ⊢ … = ∑ i ∈ ms a, ∑ j ∈ ms b, ∑ k ∈ ms c, (∑ n ∈ ms e, cg e c d n k m * cg a b e i j n) • X i j k
  · unfold cpl; sum_front; /-> ⊢ ∑ x ∈ ms e, ∑ x_1 ∈ ms c, ∑ x_2 ∈ ms a, ∑ x_3 ∈ ms b, cg e c d x x_1 m • cg a b e x_2 x_3 x • X x_2 x_3 x_1 = ∑ x ∈ ms a, ∑ x_1 ∈ ms b, ∑ x_2 ∈ ms c, ∑ i ∈ ms e, (cg e c d i x_2 m * cg a b e x x_1 i) • X x x_1 x_2 -/ sum_match module
  --> ⊢ ∑ i ∈ ms a, ∑ j ∈ ms b, ∑ k ∈ ms c, (∑ n ∈ ms e, cg e c d n k m * cg a b e i j n) • X i j k = …
  · simp only [this, cpl]; sum_front; /-> ⊢ ∑ x ∈ ms a, ∑ x_1 ∈ ms b, ∑ x_2 ∈ ms c, ∑ x_3 ∈ s, ∑ i ∈ ms x_3, ((-1) ^ (a + b + c + d) * sd e * sd x_3 * sixj a b e c d x_3 * (cg a x_3 d x i m * cg b c x_3 x_1 x_2 i)) • X x x_1 x_2 = ∑ x ∈ s, ∑ x_1 ∈ ms a, ∑ x_2 ∈ ms x, ∑ x_3 ∈ ms b, ∑ x_4 ∈ ms c, ((-1) ^ (a + b + c + d) * sd e * sd x * sixj a b e c d x) • cg a x d x_1 x_2 m • cg b c x x_3 x_4 x_2 • X x_1 x_3 x_4 -/ sum_match module

/-- Exchanging the last two of three coupled multiplets. -/
theorem cpl_exchange {d e : ℕ} {s : Finset ℕ} (hs : ∀ f, Tri a c f → Tri f b d → f ∈ s) (X : ℕ → ℕ → ℕ → M) (m : ℕ) :
    cpl e c d (fun n k => cpl a b e (fun i j => X i j k) n) m =
      ∑ f ∈ s, ((-1) ^ (b + c + e + f) * sd e * sd f * sixj b a e c d f) •
        cpl f b d (fun n j => cpl a c f (fun i k => X i j k) n) m := by
  simp only [cpl_swap (a := a) (b := b), cpl_smul]
  --> ⊢ (-1) ^ (a + b + e) • cpl e c d (fun i j => cpl b a e (fun j_1 i => X i j_1 j) i) m = …
  rw [cpl_assoc (fun f h _ => hs f h (by omega)) fun j i k => X i j k, smul_sum]
  --> ⊢ ∑ x ∈ s, (-1) ^ (a + b + e) • ((-1) ^ (b + a + c + d) * sd e * sd x * sixj b a e c d x) • cpl b x d (fun i n => cpl a c x (fun i_1 k => X i_1 i k) n) m = …
  sum_pull f _
  --> f : ℕ;  x✝ : f ∈ s
  --> ⊢ (-1) ^ (a + b + e) • ((-1) ^ (b + a + c + d) * sd e * sd f * sixj b a e c d f) • cpl b f d (fun i n => cpl a c f (fun i_1 k => X i_1 i k) n) m = …
  rw [cpl_swap, smul_smul, smul_smul]; congr 1; /-> ⊢ (-1) ^ (a + b + e) * … * (-1) ^ (b + f + d) = … * sixj b a e c d f -/ sgn_ring

end cpl

/-- The coefficient of the node formula (Edmonds 7.1.5). -/
def node (a' a k1 b' b k2 c' c k : ℕ) : ℝ := sd c' * sd c * sd k * ninej a' a k1 b' b k2 c' c k

theorem tri_of_node {a' a k1 b' b k2 c' c k : ℕ} (h : node a' a k1 b' b k2 c' c k ≠ 0) :
    Tri a' a k1 ∧ Tri b' b k2 ∧ Tri c' c k ∧ Tri a' b' c' ∧ Tri a b c ∧ Tri k1 k2 k :=
  tri_of_ninej (right_ne_zero_of_mul h)

theorem node_eq_zero {a' a k1 b' b k2 c' c k : ℕ}
    (h : ¬(Tri a' a k1 ∧ Tri b' b k2 ∧ Tri c' c k ∧ Tri a' b' c' ∧ Tri a b c ∧ Tri k1 k2 k)) :
    node a' a k1 b' b k2 c' c k = 0 := not_imp_comm.1 tri_of_node h

section
variable (a' a k1 b' b k2 c' c k : ℕ)

/-- The node formula: `<(a' b')c' m'|[T_k1 ⊗ U_k2]_kq|(a b)c m>` for unit reduced matrix elements. -/
theorem cpl_node (m' q m : ℕ) :
    cpl a' b' c' (fun i' j' => cpl k1 k2 k (fun q1 q2 => cpl a b c (fun i j =>
      tj a' k1 a i' q1 i * tj b' k2 b j' q2 j) m) q) m' = tj c' k c m' q m * node a' a k1 b' b k2 c' c k := by
  trans (-1) ^ (c' + k + c) * sd c' * sd c * sd k * (ninej a' a k1 b' b k2 c' c k * tj c' c k m' m q)
  --> ⊢ … = (-1) ^ (c' + k + c) * sd c' * sd c * sd k * (ninej a' a k1 b' b k2 c' c k * tj c' c k m' m q)
  · simp only [← tj_ninej, cpl, cg, smul_eq_mul, tj_swap₂₃ a' k1, tj_swap₂₃ b' k2]
    sum_front; sum_match sgn_ring
  --> ⊢ (-1) ^ (c' + k + c) * sd c' * sd c * sd k * (ninej a' a k1 b' b k2 c' c k * tj c' c k m' m q) = …
  · rw [tj_swap₂₃ c' k, node]; /-> ⊢ … = (-1) ^ (c' + k + c) * tj c' c k m' m q * (sd c' * sd c * sd k * ninej a' a k1 b' b k2 c' c k) -/ ring

theorem node_transpose : node a' a k1 b' b k2 c' c k =
    (-1) ^ (a' + a + k1 + b' + b + k2 + c' + c + k) * node a a' k1 b b' k2 c c' k := by
  rw [node, node, ninej_swap_cols]; /-> ⊢ sd c' * sd c * sd k * (… * ninej a a' k1 b b' k2 c c' k) = (-1) ^ (a' + a + k1 + b' + b + k2 + c' + c + k) * (sd c * sd c' * sd k * ninej a a' k1 b b' k2 c c' k) -/ ring

theorem node_swap : node a' a k1 b' b k2 c' c k =
    (-1) ^ (a' + a + k1 + b' + b + k2 + c' + c + k) * node b' b k2 a' a k1 c' c k := by
  rw [node, node, ninej_swap_rows]; /-> ⊢ sd c' * sd c * sd k * (… * ninej b' b k2 a' a k1 c' c k) = (-1) ^ (a' + a + k1 + b' + b + k2 + c' + c + k) * (sd c' * sd c * sd k * ninej b' b k2 a' a k1 c' c k) -/ ring

/-- Edmonds 7.1.6. -/
theorem node_scalar : node a' a k b' b k c c 0 = (-1) ^ (a + k + b' + c) * sd c / sd k * sixj a' a k b b' c := by
  have := sd_ne c
  --> this : sd c ≠ 0
  rw [node, ninej_zero, sd_zero]; /-> ⊢ sd c * sd c * 1 * ((-1) ^ (a + k + b' + c) * sixj a' a k b b' c / (sd k * sd c)) = … -/ field_simp

/-- Edmonds 7.1.7. -/
theorem node_left : node a' a k b b 0 c' c k = (-1) ^ (c + k + a' + b) * sd c' * sd c / sd b * sixj c' c k a a' b := by
  have := sd_ne k
  --> this : sd k ≠ 0
  rw [node, ← ninej_cyc_rows, ninej_zero]; /-> ⊢ sd c' * sd c * sd k * ((-1) ^ (c + k + a' + b) * sixj c' c k a a' b / (sd k * sd b)) = … -/ field_simp

/-- Edmonds 7.1.8. -/
theorem node_right : node a a 0 b' b k c' c k = (-1) ^ (b + k + c' + a) * sd c' * sd c / sd a * sixj b' b k c c' a := by
  have := sd_ne k
  --> this : sd k ≠ 0
  rw [node, ninej_cyc_rows, ninej_zero]; /-> ⊢ sd c' * sd c * sd k * ((-1) ^ (b + k + c' + a) * sixj b' b k c c' a / (sd k * sd a)) = … -/ field_simp

theorem node_id : node a a 0 b b 0 c c 0 = tri a b c * sd c / (sd a * sd b) := by
  rw [node_scalar, sixj_zero, if_pos ⟨rfl, rfl⟩, sd_zero]; /-> ⊢ (-1) ^ (a + 0 + b + c) * sd c / 1 * ((-1) ^ (a + b + c) * tri a b c / (sd a * sd b)) = tri a b c * sd c / (sd a * sd b) -/ sgn_ring

theorem node_vac : node a' a k 0 0 0 a' a k = tri a' a k := by
  have := sd_ne a
  --> this : sd a ≠ 0
  have := sd_ne a'
  --> this : sd a' ≠ 0
  rw [node_left, sixj_flip₂₃, sixj_zero, if_pos ⟨rfl, rfl⟩, sd_zero]; field_simp; /-> ⊢ (-1) ^ (a + k + a' + 0) * (-1) ^ (a' + a + k) * tri a' a k = tri a' a k -/ sgn_ring

/-- The product of two tensor operators on the same space (Edmonds 7.1.1). -/
theorem cpl_prod (m' q m : ℕ) : cpl k1 k2 k (fun q1 q2 => ∑ n ∈ ms a, tj c' k1 a m' q1 n * tj a k2 c n q2 m) q =
    tj c' k c m' q m * ((-1) ^ (c' + k + c) * sd k * sixj k1 k2 k c c' a) := by
  trans sd k * (sixj c c' k k1 k2 a * tj c c' k m m' q) * (-1) ^ (c' + k + c)
  --> ⊢ … = sd k * (sixj c c' k k1 k2 a * tj c c' k m m' q) * (-1) ^ (c' + k + c)
  · rw [sixj_swap, tj_swap₁₂, mul_left_comm (sixj ..), ← triangle]
    --> ⊢ … = sd k * ((-1) ^ (c + c' + k) * ∑ l ∈ ms k2, ∑ m_1 ∈ ms k1, ∑ n ∈ ms a, tj c' k1 a m' m_1 n * tj c a k2 m n l * tj k k2 k1 q l m_1) * (-1) ^ (c' + k + c)
    simp only [cpl, cg_eq, smul_eq_mul, tj_cyc c a, tj_cyc k k2]
    --> ⊢ ∑ x ∈ ms k1, ∑ x_1 ∈ ms k2, sd k * tj k2 k1 k x_1 x q * ∑ n ∈ ms a, tj c' k1 a m' x n * tj a k2 c n x_1 m = sd k * ((-1) ^ (c + c' + k) * ∑ x ∈ ms k2, ∑ x_1 ∈ ms k1, ∑ x_2 ∈ ms a, tj c' k1 a m' x_1 x_2 * tj a k2 c x_2 x m * tj k2 k1 k x x_1 q) * (-1) ^ (c' + k + c)
    sum_front; /-> ⊢ ∑ x ∈ ms k1, ∑ x_1 ∈ ms k2, ∑ i ∈ ms a, sd k * tj k2 k1 k x_1 x q * (tj c' k1 a m' x i * tj a k2 c i x_1 m) = ∑ x ∈ ms k2, ∑ x_1 ∈ ms k1, ∑ i ∈ ms a, sd k * ((-1) ^ (c + c' + k) * (tj c' k1 a m' x_1 i * tj a k2 c i x m * tj k2 k1 k x x_1 q)) * (-1) ^ (c' + k + c) -/ sum_match sgn_ring
  --> ⊢ sd k * (sixj c c' k k1 k2 a * tj c c' k m m' q) * (-1) ^ (c' + k + c) = …
  · rw [sixj_flip, tj_cyc]; /-> ⊢ sd k * (sixj k1 k2 k c c' a * tj c' k c m' q m) * (-1) ^ (c' + k + c) = … -/ ring

/-- A tensor operator acting on a multiplet, coupled to total spin `c`. -/
theorem cpl_tj (m' m : ℕ) : cpl a k c (fun i q => tj c' k a m' q i) m = tri a k c * kd c c' m m' / sd c' := by
  have := sd_ne c'
  --> this : sd c' ≠ 0
  rw [← cg_orth, cpl]
  --> ⊢ ∑ i ∈ ms a, ∑ j ∈ ms k, cg a k c i j m • tj c' k a m' j i = (∑ i ∈ ms a, ∑ j ∈ ms k, cg a k c i j m * cg a k c' i j m') / sd c'
  sum_front; /-> ⊢ … = ∑ x ∈ ms a, ∑ i ∈ ms k, cg a k c x i m * cg a k c' x i m' / sd c' -/ sum_match (rw [cg_eq a k c', tj_cyc c', smul_eq_mul]; /-> x✝² : x✝³ ∈ ms a;  x✝ : x✝¹ ∈ ms k  ⊢ cg a k c x✝³ x✝¹ m * tj k a c' x✝¹ x✝³ m' = cg a k c x✝³ x✝¹ m * (sd c' * tj k a c' x✝¹ x✝³ m') / sd c' -/ field_simp)

theorem cpl_kd (m' m : ℕ) : cpl a' b' c' (fun i' j' => cpl a b c (fun i j => kd a' a i' i * kd b' b j' j) m) m' =
    if a' = a ∧ b' = b then tri a b c' * kd c' c m' m else 0 := by
  split_ifs with h
  --> h : a' = a ∧ b' = b  ⊢ … = tri a b c' * kd c' c m' m
  · rw [h.1, h.2, ← cg_orth, cpl]
    --> ⊢ ∑ i ∈ ms a, ∑ j ∈ ms b, cg a b c' i j m' • cpl a b c (fun i_1 j_1 => kd a a i i_1 * kd b b j j_1) m = ∑ i ∈ ms a, ∑ j ∈ ms b, cg a b c' i j m' * cg a b c i j m
    sum_pull i hi; sum_pull j hj
    --> i : ℕ;  hi : i ∈ ms a;  j : ℕ;  hj : j ∈ ms b  ⊢ … = cg a b c' i j m' * cg a b c i j m
    simp [cpl, kd_self hi, kd_self hj, hi, hj]
  --> h : ¬(a' = a ∧ b' = b)
  --> ⊢ cpl a' b' c' (fun i' j' => cpl a b c (fun i j => kd a' a i' i * kd b' b j' j) m) m' = 0
  · rcases not_and_or.1 h with h | h <;> simp [kd_ne h]

end

/-- `T m' q m`, such as `⟪u m', O q (v m)⟫`, has the Wigner-Eckart form with reduced matrix element `r`. -/
def Red (a' k a : ℕ) (T : ℕ → ℕ → ℕ → ℝ) (r : ℝ) : Prop :=
  ∀ m' ∈ ms a', ∀ q ∈ ms k, ∀ m ∈ ms a, T m' q m = tj a' k a m' q m * r

namespace Red
variable {a' a k1 b' b k2 c' c k : ℕ} {T U : ℕ → ℕ → ℕ → ℝ} {r s : ℝ}

protected theorem zero : Red a' k a (fun _ _ _ => 0) 0 := by simp [Red]

protected theorem congr (h : Red a' k a T r) (e : ∀ m' ∈ ms a', ∀ q ∈ ms k, ∀ m ∈ ms a, U m' q m = T m' q m)
    (e' : Tri a' k a → s = r) : Red a' k a U s := fun _ h1 _ h2 _ h3 => by
  --> ⊢ U x✝² x✝¹ x✝ = tj a' k a x✝² x✝¹ x✝ * s
  rw [e _ h1 _ h2 _ h3, h _ h1 _ h2 _ h3]
  --> ⊢ tj a' k a x✝² x✝¹ x✝ * r = tj a' k a x✝² x✝¹ x✝ * s
  by_cases t : Tri a' k a
  --> t : Tri a' k a
  · rw [e' t]
  --> t : ¬Tri a' k a
  · simp [tj_eq_zero t]

protected theorem add (h : Red a' k a T r) (h' : Red a' k a U s) :
    Red a' k a (fun m' q m => T m' q m + U m' q m) (r + s) := fun _ h1 _ h2 _ h3 => by
  --> ⊢ (fun m' q m => T m' q m + U m' q m) x✝² x✝¹ x✝ = tj a' k a x✝² x✝¹ x✝ * (r + s)
  simp only [h _ h1 _ h2 _ h3, h' _ h1 _ h2 _ h3, mul_add]

protected theorem const_mul (h : Red a' k a T r) (x : ℝ) : Red a' k a (fun m' q m => x * T m' q m) (x * r) :=
  fun _ h1 _ h2 _ h3 => by simp only [h _ h1 _ h2 _ h3, mul_left_comm]

protected theorem sum {ι : Type*} {t : Finset ι} {T : ι → ℕ → ℕ → ℕ → ℝ} {r : ι → ℝ}
    (h : ∀ x ∈ t, Red a' k a (T x) (r x)) : Red a' k a (fun m' q m => ∑ x ∈ t, T x m' q m) (∑ x ∈ t, r x) :=
  fun _ h1 _ h2 _ h3 => (sum_congr rfl fun x hx => h x hx _ h1 _ h2 _ h3).trans (mul_sum ..).symm

protected theorem transpose (h : Red a' k a T r) : Red a k a' (fun m q m' => T m' q m) ((-1) ^ (a' + k + a) * r) :=
  fun _ h1 _ h2 _ h3 => by dsimp only; rw [h _ h3 _ h2 _ h1, tj_swap₁₃]; /-> ⊢ (-1) ^ (a' + k + a) * tj a k a' x✝² x✝¹ x✝ * r = tj a k a' x✝² x✝¹ x✝ * ((-1) ^ (a' + k + a) * r) -/ ring

protected theorem kd : Red a' 0 a (fun m' _ m => kd a' a m' m) (sd a') := by simp [Red, tj_zero₂]

theorem scalar (h : Red a' 0 a T r) {m' m : ℕ} (h1 : m' ∈ ms a') (h2 : m ∈ ms a) :
    T m' 0 m = kd a' a m' m * (r / sd a') := by rw [h _ h1 0 (by simp) _ h2, tj_zero₂]; /-> ⊢ kd a' a m' m / sd a' * r = kd a' a m' m * (r / sd a') -/ ring

theorem singlet (h : Red 0 0 0 T r) : T 0 0 0 = r := by
  rw [h.scalar (zero_mem_ms 0) (zero_mem_ms 0)]; /-> ⊢ kd 0 0 0 0 * (r / sd 0) = r -/ simp [SU2.kd]

protected theorem node (h : Red a' k1 a T r) (h' : Red b' k2 b U s) (c' k c : ℕ) :
    Red c' k c (fun m' q m => cpl a' b' c' (fun i' j' => cpl k1 k2 k (fun q1 q2 => cpl a b c (fun i j =>
      T i' q1 i * U j' q2 j) m) q) m') (node a' a k1 b' b k2 c' c k * (r * s)) := fun _ _ _ _ _ _ => by
  --> ⊢ (fun m' q m => cpl a' b' c' (fun i' j' => cpl k1 k2 k (fun q1 q2 => cpl a b c (fun i j => T i' q1 i * U j' q2 j) m) q) m') x✝⁵ x✝³ x✝¹ = tj c' k c x✝⁵ x✝³ x✝¹ * (node a' a k1 b' b k2 c' c k * (r * s))
  rw [← mul_assoc, ← cpl_node]
  --> ⊢ … = cpl a' b' c' (fun i' j' => cpl k1 k2 k (fun q1 q2 => cpl a b c (fun i j => tj a' k1 a i' q1 i * tj b' k2 b j' q2 j) x✝¹) x✝³) x✝⁵ * (r * s)
  simp only [← cpl_mul_const]
  --> ⊢ cpl a' b' c' (fun i' j' => cpl k1 k2 k (fun q1 q2 => cpl a b c (fun i j => T i' q1 i * U j' q2 j) x✝¹) x✝³) x✝⁵ = cpl a' b' c' (fun i j => cpl k1 k2 k (fun i_1 j_1 => cpl a b c (fun i_2 j_2 => tj a' k1 a i i_1 i_2 * tj b' k2 b j j_1 j_2 * (r * s)) x✝¹) x✝³) x✝⁵
  refine cpl_congr (fun _ h1 _ h2 => cpl_congr (fun _ h3 _ h4 => cpl_congr (fun _ h5 _ h6 => ?_) _) _) _
  --> x✝¹⁰ : x✝¹¹ ∈ ms c';  x✝⁸ : x✝⁹ ∈ ms k;  x✝⁶ : x✝⁷ ∈ ms c;  h1 : x✝⁵ ∈ ms a';  h2 : x✝⁴ ∈ ms b'
  --> h3 : x✝³ ∈ ms k1;  h4 : x✝² ∈ ms k2;  h5 : x✝¹ ∈ ms a;  h6 : x✝ ∈ ms b
  --> ⊢ T x✝⁵ x✝³ x✝¹ * U x✝⁴ x✝² x✝ = tj a' k1 a x✝⁵ x✝³ x✝¹ * tj b' k2 b x✝⁴ x✝² x✝ * (r * s)
  rw [h _ h1 _ h3 _ h5, h' _ h2 _ h4 _ h6]; /-> ⊢ tj a' k1 a x✝⁵ x✝³ x✝¹ * r * (tj b' k2 b x✝⁴ x✝² x✝ * s) = … -/ ring

end Red

end
end SU2
end

section -- SU2.Sphere
/-! Polar integration on ℝ³, and Wick's theorem for three null vectors. -/

namespace SU2
open Finset MeasureTheory Problem
noncomputable section
set_option maxHeartbeats 200000

/-- The unit sphere. -/
abbrev S2 := Metric.sphere (0 : Momentum) 1

/-- Surface measure, of total mass `4π`. -/
abbrev area : Measure S2 := (volume : Measure Momentum).toSphere

theorem area_univ : area.real Set.univ = 4 * Real.pi := by
  rw [Measure.toSphere_real_apply_univ, measureReal_def, EuclideanSpace.volume_ball_fin_three, ENNReal.ofReal_one,
    one_pow, one_mul, ENNReal.toReal_ofReal (by positivity)]
  --> ⊢ ↑(Module.finrank ℝ Momentum) * (Real.pi * 4 / 3) = 4 * Real.pi
  simp; /-> ⊢ 3 * (Real.pi * 4 / 3) = 4 * Real.pi -/ ring

theorem integrable_area {E : Type*} [NormedAddCommGroup E] {f : S2 → E} (h : Continuous f) : Integrable f area :=
  h.integrable_of_hasCompactSupport (.of_compactSpace f)

/-- Polar integration. No integrability is needed. -/
theorem polar {E : Type*} [NormedAddCommGroup E] [NormedSpace ℝ E] (f : ℝ → ℝ) (g : Momentum → E) :
    ∫ k : Momentum, f ‖k‖ • g (‖k‖⁻¹ • k) = (∫ r in Set.Ioi 0, r ^ 2 * f r) • ∫ n : S2, g n ∂area :=
  calc _ = ∫ k : ({0}ᶜ : Set Momentum), f ‖k.1‖ • g (‖k.1‖⁻¹ • k.1) ∂(volume.comap Subtype.val) := by
        rw [integral_subtype_comap (measurableSet_singleton _).compl fun k => f ‖k‖ • g (‖k‖⁻¹ • k),
          restrict_compl_singleton]
    _ = ∫ x, f x.2 • g x.1 ∂area.prod (.volumeIoiPow 2) := by
        simpa using (volume : Measure Momentum).measurePreserving_homeomorphUnitSphereProd.integral_comp
          (Homeomorph.measurableEmbedding _) fun x => f x.2 • g x.1
    _ = (∫ r : Set.Ioi (0 : ℝ), f r ∂.volumeIoiPow 2) • ∫ n : S2, g n ∂area := by
        rw [← integral_prod_smul, ← integral_prod_swap]; /-> ⊢ ∫ (z : ↑(Set.Ioi 0) × ↑S2), f ↑z.swap.2 • g ↑z.swap.1 ∂(Measure.volumeIoiPow 2).prod area = ∫ (z : ↑(Set.Ioi 0) × ↑S2), f ↑z.1 • g ↑z.2 ∂(Measure.volumeIoiPow 2).prod area -/ rfl
    _ = _ := by
        simp only [Measure.volumeIoiPow, ENNReal.ofReal]
        --> ⊢ (∫ (r : ↑(Set.Ioi 0)), f ↑r ∂(Measure.comap Subtype.val volume).withDensity fun r => ↑(↑r ^ 2).toNNReal) • ∫ (n : ↑S2), g ↑n ∂area = …
        rw [integral_withDensity_eq_integral_smul (by fun_prop),
          integral_subtype_comap measurableSet_Ioi fun a => Real.toNNReal (a ^ 2) • f a]
        --> ⊢ (∫ (x : ℝ) in Set.Ioi 0, (x ^ 2).toNNReal • f x ∂volume) • ∫ (n : ↑S2), g ↑n ∂area = …
        simp [NNReal.smul_def, sq_nonneg]

namespace Aux
open MvPolynomial

def gau (t : ℝ) : ℝ := Real.exp (-2⁻¹ * t ^ 2)

theorem integrable_gau (n : ℕ) : Integrable fun t => t ^ n * gau t := by
  simpa only [Real.rpow_natCast, gau] using
    integrable_rpow_mul_exp_neg_mul_sq (b := 2⁻¹) (by norm_num) (s := n) (neg_one_lt_zero.trans_le n.cast_nonneg)

theorem deriv_gau (n : ℕ) (t : ℝ) :
    HasDerivAt (fun t => t ^ n * gau t) (n * (t ^ (n - 1) * gau t) - t ^ (n + 1) * gau t) t := by
  refine ((hasDerivAt_pow n t).mul ((hasDerivAt_pow 2 t).const_mul (-2⁻¹)).exp).congr_deriv ?_
  --> ⊢ ↑n * t ^ (n - 1) * Real.exp (-2⁻¹ * t ^ 2) + t ^ n * (Real.exp (-2⁻¹ * t ^ 2) * (-2⁻¹ * (↑2 * t ^ (2 - 1)))) = ↑n * (t ^ (n - 1) * gau t) - t ^ (n + 1) * gau t
  unfold gau; push_cast; /-> ⊢ … + t ^ n * (Real.exp (-2⁻¹ * t ^ 2) * (-2⁻¹ * (2 * t ^ 1))) = ↑n * (t ^ (n - 1) * Real.exp (-2⁻¹ * t ^ 2)) - t ^ (n + 1) * Real.exp (-2⁻¹ * t ^ 2) -/ ring

def mo (n : ℕ) : ℝ := ∫ t, t ^ n * gau t

def mr (n : ℕ) : ℝ := ∫ t in Set.Ioi 0, t ^ n * gau t

theorem mo_succ (n : ℕ) : mo (n + 1) = n * mo (n - 1) := by
  have h := (integrable_gau (n - 1)).const_mul n
  --> h : Integrable (fun x => ↑n * (x ^ (n - 1) * gau x)) volume
  have := integral_eq_zero_of_hasDerivAt_of_integrable (deriv_gau n) (h.sub (integrable_gau _)) (integrable_gau _)
  --> this : ∫ (x : ℝ), ↑n * (x ^ (n - 1) * gau x) - x ^ (n + 1) * gau x = 0
  rw [integral_sub h (integrable_gau _), integral_const_mul, sub_eq_zero] at this
  --> this : ↑n * ∫ (a : ℝ), a ^ (n - 1) * gau a = ∫ (a : ℝ), a ^ (n + 1) * gau a
  exact this.symm

theorem mr_succ (n : ℕ) : mr (n + 2) = (n + 1) * mr n := by
  have h := (integrable_gau (n + 1 - 1)).const_mul (n + 1 : ℕ)
  --> h : Integrable (fun x => ↑(n + 1) * (x ^ (n + 1 - 1) * gau x)) volume
  have h' := (h.sub (integrable_gau (n + 2))).integrableOn (s := Set.Ioi 0)
  --> h' : IntegrableOn ((fun x => ↑(n + 1) * (x ^ (n + 1 - 1) * gau x)) - fun t => t ^ (n + 2) * gau t) (Set.Ioi 0) volume
  have := integral_Ioi_of_hasDerivAt_of_tendsto' (fun t _ => deriv_gau (n + 1) t) h'
    (tendsto_zero_of_hasDerivAt_of_integrableOn_Ioi (fun t _ => deriv_gau (n + 1) t) h' (integrable_gau _).restrict)
  --> this : ∫ (x : ℝ) in Set.Ioi 0, ↑(n + 1) * (x ^ (n + 1 - 1) * gau x) - x ^ (n + 1 + 1) * gau x = 0 - 0 ^ (n + 1) * gau 0
  rw [integral_sub h.restrict (integrable_gau _).restrict, integral_const_mul] at this
  --> this : (↑(n + 1) * ∫ (a : ℝ) in Set.Ioi 0, a ^ (n + 1 - 1) * gau a) - ∫ (a : ℝ) in Set.Ioi 0, a ^ (n + 1 + 1) * gau a = 0 - 0 ^ (n + 1) * gau 0
  simp [sub_eq_zero] at this
  --> this : (↑n + 1) * ∫ (a : ℝ) in Set.Ioi 0, a ^ n * gau a = ∫ (a : ℝ) in Set.Ioi 0, a ^ (n + 1 + 1) * gau a
  exact this.symm

theorem mr_even (g : ℕ) : mr (2 * g + 2) = (2 * g + 1).factorial / (2 ^ g * g.factorial) * mr 2 := by
  induction g with
  --> ⊢ mr (2 * 0 + 2) = ↑(2 * 0 + 1).factorial / (2 ^ 0 * ↑(Nat.factorial 0)) * mr 2
  | zero => simp
  --> ih : mr (2 * g + 2) = ↑(2 * g + 1).factorial / (2 ^ g * ↑g.factorial) * mr 2
  --> ⊢ mr (2 * (g + 1) + 2) = ↑(2 * (g + 1) + 1).factorial / (2 ^ (g + 1) * ↑(g + 1).factorial) * mr 2
  | succ g ih => rw [mr_succ, mul_add_one, ih]; simp only [Nat.factorial_succ]; push_cast; field_simp; /-> ⊢ (↑g + 1) * mr 2 * 2 ^ (g + 1) = 2 ^ g * mr 2 * (2 * ↑g + 1 + 1) -/ ring

abbrev P3 := MvPolynomial (Fin 3) ℂ

def evk (k : Momentum) : P3 →ₐ[ℂ] ℂ := aeval fun i => (k i : ℂ)

theorem gau_monomial (d : Fin 3 →₀ ℕ) (c : ℂ) (x : Fin 3 → ℝ) :
    gau ‖WithLp.toLp 2 x‖ • evk (.toLp 2 x) (monomial d c) = (∏ i, x i ^ d i * gau (x i)) • c := by
  rw [gau, EuclideanSpace.norm_sq_eq, mul_sum, Real.exp_sum, evk, aeval_monomial, Finsupp.prod_pow]
  --> ⊢ (∏ x_1, Real.exp (-2⁻¹ * ‖(WithLp.toLp 2 x).ofLp x_1‖ ^ 2)) • ((algebraMap ℂ ℂ) c * ∏ a, ↑((WithLp.toLp 2 x).ofLp a) ^ d a) = (∏ i, x i ^ d i * gau (x i)) • c
  simp only [Real.norm_eq_abs, sq_abs, ← gau.eq_1]
  --> ⊢ (∏ x_1, gau (x x_1)) • ((algebraMap ℂ ℂ) c * ∏ x_1, ↑(x x_1) ^ d x_1) = (∏ i, x i ^ d i * gau (x i)) • c
  simp [prod_mul_distrib]; /-> ⊢ (∏ i, ↑(gau (x i))) * (c * ∏ x_1, ↑(x x_1) ^ d x_1) = ((∏ x_1, ↑(x x_1) ^ d x_1) * ∏ i, ↑(gau (x i))) * c -/ ring

theorem integrable_evk (p : P3) : Integrable fun k : Momentum => gau ‖k‖ • evk k p := by
  induction p using MvPolynomial.induction_on' with
  --> p q : MvPolynomial (Fin 3) ℂ;  hp : Integrable (fun k => gau ‖k‖ • (evk k) p) volume
  --> hq : Integrable (fun k => gau ‖k‖ • (evk k) q) volume
  --> ⊢ Integrable (fun k => gau ‖k‖ • (evk k) (p + q)) volume
  | add p q hp hq => simp only [map_add, smul_add]; /-> ⊢ Integrable (fun k => gau ‖k‖ • (evk k) p + gau ‖k‖ • (evk k) q) volume -/ exact hp.add hq
  | monomial d c =>
    --> d : Fin 3 →₀ ℕ;  c : ℂ  ⊢ Integrable (fun k => gau ‖k‖ • (evk k) ((monomial d) c)) volume
    rw [← (PiLp.volume_preserving_toLp (Fin 3)).integrable_comp_emb (MeasurableEquiv.toLp 2 _).measurableEmbedding]
    --> ⊢ Integrable ((fun k => gau ‖k‖ • (evk k) ((monomial d) c)) ∘ WithLp.toLp 2) volume
    simp only [Function.comp_def, gau_monomial]
    --> ⊢ Integrable (fun x => (∏ i, x i ^ d i * gau (x i)) • c) volume
    exact (Integrable.fintype_prod fun i => integrable_gau (d i)).smul_const c

def GI : P3 →ₗ[ℂ] ℂ where
  toFun p := ∫ k : Momentum, gau ‖k‖ • evk k p
  map_add' p q := by simp only [map_add, smul_add, integral_add (integrable_evk p) (integrable_evk q)]
  map_smul' c p := by simp only [map_smul, smul_comm _ c, integral_smul, RingHom.id_apply]

theorem GI_apply (p : P3) : GI p = ∫ k : Momentum, gau ‖k‖ • evk k p := rfl

theorem GI_monomial (d : Fin 3 →₀ ℕ) (c : ℂ) : GI (monomial d c) = (∏ i, mo (d i)) • c := by
  rw [GI_apply, ← (PiLp.volume_preserving_toLp (Fin 3)).integral_comp (MeasurableEquiv.toLp 2 _).measurableEmbedding]
  --> ⊢ ∫ (x : Fin 3 → ℝ), gau ‖WithLp.toLp 2 x‖ • (evk (WithLp.toLp 2 x)) ((monomial d) c) ∂volume = (∏ i, mo (d i)) • c
  simp only [gau_monomial, integral_smul_const, mo]
  --> ⊢ (∫ (x : Fin 3 → ℝ), ∏ i, x i ^ d i * gau (x i) ∂volume) • c = (∏ i, ∫ (t : ℝ), t ^ d i * gau t) • c
  rw [← integral_fintype_prod_volume_eq_prod]

theorem GI_X_mul (i : Fin 3) (p : P3) : GI (X i * p) = GI (pderiv i p) := by
  induction p using MvPolynomial.induction_on' with
  --> p q : MvPolynomial (Fin 3) ℂ;  hp : GI (X i * p) = GI ((pderiv i) p)
  --> hq : GI (X i * q) = GI ((pderiv i) q)  ⊢ GI (X i * (p + q)) = GI ((pderiv i) (p + q))
  | add p q hp hq => simp only [map_add, mul_add, hp, hq]
  | monomial d c =>
    --> d : Fin 3 →₀ ℕ;  c : ℂ  ⊢ GI (X i * (monomial d) c) = GI ((pderiv i) ((monomial d) c))
    rw [pderiv_monomial, mul_comm, X, monomial_mul, GI_monomial, GI_monomial, Fin.prod_univ_succAbove _ i,
      Fin.prod_univ_succAbove _ i]
    --> ⊢ (mo ((d + fun₀ | i => 1) i) * ∏ i_1, mo ((d + fun₀ | i => 1) (i.succAbove i_1))) • (c * 1) = (mo ((d - fun₀ | i => 1) i) * ∏ i_1, mo ((d - fun₀ | i => 1) (i.succAbove i_1))) • (c * ↑(d i))
    simp [mo_succ]; /-> ⊢ ↑(d i) * ↑(mo (d i - 1)) * (↑(mo (d (i.succAbove 0))) * ↑(mo (d (i.succAbove 1)))) * c = ↑(mo (d i - 1)) * (↑(mo (d (i.succAbove 0))) * ↑(mo (d (i.succAbove 1)))) * (c * ↑(d i)) -/ ring

theorem GI_hom {p : P3} (d : ℕ) (h : ∀ (t : ℝ) k, evk (t • k) p = t ^ d * evk k p) :
    GI p = mr (d + 2) * ∫ n : S2, evk n p ∂area := by
  convert polar (fun r => r ^ d * gau r) (evk · p) using 1
  --> ⊢ GI p = ∫ (k : Momentum), (‖k‖ ^ d * gau ‖k‖) • (evk (‖k‖⁻¹ • k)) p
  · rw [GI_apply]; congr with k
    --> k : Momentum  ⊢ gau ‖k‖ • (evk k) p = (‖k‖ ^ d * gau ‖k‖) • (evk (‖k‖⁻¹ • k)) p
    have : k = ‖k‖ • ‖k‖⁻¹ • k := by by_cases h : k = 0 <;> simp [h]
    nth_rw 2 [this]
    --> ⊢ gau ‖k‖ • (evk (‖k‖ • ‖k‖⁻¹ • k)) p = (‖k‖ ^ d * gau ‖k‖) • (evk (‖k‖⁻¹ • k)) p
    rw [h]; simp; /-> ⊢ ↑(gau ‖k‖) * (↑‖k‖ ^ d * (evk (‖k‖⁻¹ • k)) p) = ↑‖k‖ ^ d * ↑(gau ‖k‖) * (evk (‖k‖⁻¹ • k)) p -/ ring
  --> ⊢ … = (∫ (r : ℝ) in Set.Ioi 0, r ^ 2 * (r ^ d * gau r)) • ∫ (n : ↑S2), (evk ↑n) p ∂area
  · rw [Complex.real_smul, mr]; congr with r; /-> r : ℝ  ⊢ r ^ (d + 2) * gau r = r ^ 2 * (r ^ d * gau r) -/ ring

def Q3 (x : Sp) : P3 := ∑ i : Fin 3, E 1 i x • X i

def der3 (x : Sp) : Derivation ℂ P3 P3 := E 1 0 x • pderiv 0 + E 1 1 x • pderiv 1 + E 1 2 x • pderiv 2

theorem der3_Q3 (x y : Sp) : der3 x (Q3 y) = (br x y ^ 2 / 2) • 1 := by
  have := E_sum 1 x y
  --> this : ∑ m ∈ ms 1, E 1 m x * E 1 m y = dp (br x y) ↑(2 * 1)
  rw [sum_ms_one, dp_eq, ifac_nat] at this
  --> this : ∑ i, E 1 (↑i) x * E 1 (↑i) y = ↑(↑(2 * 1).factorial)⁻¹ * br x y ^ (↑(2 * 1)).toNat
  simp [der3, Q3, Fin.sum_univ_three] at this ⊢
  --> this : E 1 0 x * E 1 0 y + E 1 1 x * E 1 1 y + E 1 2 x * E 1 2 y = 2⁻¹ * br x y ^ 2
  --> ⊢ E 1 0 x • E 1 0 y • 1 + E 1 1 x • E 1 1 y • 1 + E 1 2 x • E 1 2 y • 1 = (br x y ^ 2 / 2) • 1
  linear_combination (norm := module) this • (1 : P3)

theorem GI_Q3_mul (x : Sp) (p : P3) : GI (Q3 x * p) = GI (der3 x p) := by
  simp [Q3, der3, Fin.sum_univ_three, add_mul, GI_X_mul]

def W (x y z : Sp) (a b c : ℤ) : ℂ := GI (dp (Q3 x) a * (dp (Q3 y) b * dp (Q3 z) c))

theorem W_cyc (x y z : Sp) (a b c : ℤ) : W x y z a b c = W y z x b c a := by rw [W, W, mul_comm, mul_assoc]

theorem W_rec (x y z : Sp) (a b c : ℤ) : a * W x y z a b c =
    br x y ^ 2 / 2 * W x y z (a - 1) (b - 1) c + br z x ^ 2 / 2 * W x y z (a - 1) b (c - 1) := by
  rw [W, ← smul_eq_mul, ← map_smul, ← smul_mul_assoc, smul_dp, mul_assoc, GI_Q3_mul]
  --> ⊢ GI ((der3 x) (dp (Q3 x) (a - 1) * (dp (Q3 y) b * dp (Q3 z) c))) = …
  simp [deriv_dp, der3_Q3, W, br_swap x z, mul_add, mul_comm (dp (Q3 z) c), add_comm]

theorem W_eq (x y z : Sp) (a b c p q r : ℤ) (h : a = q + r ∧ b = r + p ∧ c = p + q) :
    W x y z a b c = dp (br y z ^ 2 / 2) p * dp (br z x ^ 2 / 2) q * dp (br x y ^ 2 / 2) r * GI 1 := by
  obtain ⟨n, hn⟩ : ∃ n : ℕ, p + q + r < n := exists_nat_gt _
  induction n generalizing x y z a b c p q r with
  | zero =>
    --> hn : p + q + r < ↑0
    trans 0
    --> ⊢ W x y z a b c = 0
    · obtain h | h | h : a < 0 ∨ b < 0 ∨ c < 0 := by omega
      all_goals simp [W, dp_neg _ h]
    --> ⊢ 0 = dp (br y z ^ 2 / 2) p * dp (br z x ^ 2 / 2) q * dp (br x y ^ 2 / 2) r * GI 1
    · obtain h | h | h : p < 0 ∨ q < 0 ∨ r < 0 := by omega
      all_goals simp [dp_neg _ h]
  | succ n ih =>
    --> ih : ∀ (x y z : Sp) (a b c p q r : ℤ), a = q + r ∧ b = r + p ∧ c = p + q → p + q + r < ↑n → W x y z a b c = dp (br y z ^ 2 / 2) p * dp (br z x ^ 2 / 2) q * dp (br x y ^ 2 / 2) r * GI 1
    --> hn : p + q + r < ↑(n + 1)
    have key (x y z : Sp) (a b c p q r : ℤ) (h : a = q + r ∧ b = r + p ∧ c = p + q ∧ p + q + r ≤ n) (ha : a ≠ 0) :
        W x y z a b c = dp (br y z ^ 2 / 2) p * dp (br z x ^ 2 / 2) q * dp (br x y ^ 2 / 2) r * GI 1 := by
      apply mul_left_cancel₀ (Int.cast_ne_zero.2 ha)
      --> ⊢ ↑a * W x y z a b c = ↑a * (dp (br y z ^ 2 / 2) p * dp (br z x ^ 2 / 2) q * dp (br x y ^ 2 / 2) r * GI 1)
      rw [W_rec, ih _ _ _ _ _ _ p q (r - 1) (by omega) (by omega), ih _ _ _ _ _ _ p (q - 1) r (by omega) (by omega),
        h.1, Int.cast_add]
      --> ⊢ br x y ^ 2 / 2 * (… * dp (br x y ^ 2 / 2) (r - 1) * GI 1) + br z x ^ 2 / 2 * (dp (br y z ^ 2 / 2) p * dp (br z x ^ 2 / 2) (q - 1) * dp (br x y ^ 2 / 2) r * GI 1) = (↑q + ↑r) * (dp (br y z ^ 2 / 2) p * dp (br z x ^ 2 / 2) q * dp (br x y ^ 2 / 2) r * GI 1)
      generalize br x y ^ 2 / 2 = u, br z x ^ 2 / 2 = v, dp (br y z ^ 2 / 2) p = w
      --> u v w : ℂ
      --> ⊢ u * (w * dp v q * dp u (r - 1) * GI 1) + v * (w * dp v (q - 1) * dp u r * GI 1) = (↑q + ↑r) * (w * dp v q * dp u r * GI 1)
      linear_combination -(w * GI 1) * (dp v q * mul_dp u r + dp u r * mul_dp v q)
    obtain h | h | h | ⟨rfl, rfl, rfl⟩ : a ≠ 0 ∨ b ≠ 0 ∨ c ≠ 0 ∨ p = 0 ∧ q = 0 ∧ r = 0 := by omega
    · exact key _ _ _ _ _ _ _ _ _ (by omega) h
    · rw [W_cyc, key _ _ _ _ _ _ q r p (by omega) h]; /-> ⊢ dp (br z x ^ 2 / 2) q * dp (br x y ^ 2 / 2) r * dp (br y z ^ 2 / 2) p * GI 1 = … -/ ring
    · rw [← W_cyc, key _ _ _ _ _ _ r p q (by omega) h]; /-> ⊢ dp (br x y ^ 2 / 2) r * dp (br y z ^ 2 / 2) p * dp (br z x ^ 2 / 2) q * GI 1 = … -/ ring
    --> ⊢ W x y z a b c = dp (br y z ^ 2 / 2) 0 * dp (br z x ^ 2 / 2) 0 * dp (br x y ^ 2 / 2) 0 * GI 1
    · simp [h, W]

def Q (k : Momentum) (x : Sp) : ℂ := ∑ i : Fin 3, k i * E 1 i x

theorem evk_Q3 (k : Momentum) (x : Sp) : evk k (Q3 x) = Q k x := by simp [evk, Q3, Q, mul_comm]

theorem dp_Q_smul (t : ℝ) (k : Momentum) (x : Sp) (l : ℕ) : dp (Q (t • k) x) l = t ^ l * dp (Q k x) l := by
  simp [Q, dp_eq, mul_assoc, ← mul_sum]; /-> ⊢ ↑(ifac ↑l) * (↑t * ∑ i, ↑(k.ofLp i) * E 1 (↑i) x) ^ l = ↑t ^ l * (↑(ifac ↑l) * (∑ x_1, ↑(k.ofLp x_1) * E 1 (↑x_1) x) ^ l) -/ ring

theorem sphere_Q (x y z : Sp) (a b c : ℕ) : W x y z a b c =
    mr (a + b + c + 2) * ∫ n : S2, dp (Q n x) a * (dp (Q n y) b * dp (Q n z) c) ∂area := by
  rw [W, GI_hom (a + b + c)] <;> simp only [map_mul, map_dp, evk_Q3, dp_Q_smul]
  --> ⊢ ∀ (t : ℝ) (k : Momentum), ↑t ^ a * dp (Q k x) ↑a * (↑t ^ b * dp (Q k y) ↑b * (↑t ^ c * dp (Q k z) ↑c)) = ↑t ^ (a + b + c) * (dp (Q k x) ↑a * (dp (Q k y) ↑b * dp (Q k z) ↑c))
  intros; /-> t✝ : ℝ;  k✝ : Momentum  ⊢ ↑t✝ ^ a * dp (Q k✝ x) ↑a * (↑t✝ ^ b * dp (Q k✝ y) ↑b * (↑t✝ ^ c * dp (Q k✝ z) ↑c)) = ↑t✝ ^ (a + b + c) * (dp (Q k✝ x) ↑a * (dp (Q k✝ y) ↑b * dp (Q k✝ z) ↑c)) -/ ring

theorem W_odd (x y z : Sp) {a b c : ℕ} (h : (a + b + c) % 2 = 1) : W x y z a b c = 0 := by
  have : W x y z a b c = (-1) ^ (a + b + c) * W x y z a b c := by
    rw [W, GI_apply, ← integral_const_mul, ← integral_neg_eq_self]
    --> ⊢ ∫ (x_1 : Momentum), gau ‖-x_1‖ • (evk (-x_1)) (dp (Q3 x) ↑a * (dp (Q3 y) ↑b * dp (Q3 z) ↑c)) = ∫ (a_1 : Momentum), (-1) ^ (a + b + c) * gau ‖a_1‖ • (evk a_1) (dp (Q3 x) ↑a * (dp (Q3 y) ↑b * dp (Q3 z) ↑c))
    congr with k
    --> k : Momentum  ⊢ gau ‖-k‖ • (evk (-k)) … = (-1) ^ (a + b + c) * gau ‖k‖ • (evk k) …
    rw [norm_neg, ← neg_one_smul ℝ k]
    --> ⊢ gau ‖k‖ • (evk (-1 • k)) … = …
    simp only [map_mul, map_dp, evk_Q3, dp_Q_smul, Complex.real_smul]
    --> ⊢ ↑(gau ‖k‖) * (↑(-1) ^ a * dp (Q k x) ↑a * (↑(-1) ^ b * dp (Q k y) ↑b * (↑(-1) ^ c * dp (Q k z) ↑c))) = (-1) ^ (a + b + c) * (↑(gau ‖k‖) * (dp (Q k x) ↑a * (dp (Q k y) ↑b * dp (Q k z) ↑c)))
    push_cast; /-> ⊢ ↑(gau ‖k‖) * ((-1) ^ a * dp (Q k x) ↑a * ((-1) ^ b * dp (Q k y) ↑b * ((-1) ^ c * dp (Q k z) ↑c))) = … -/ ring
  rw [neg_one_pow_eq (n := 1) h] at this
  --> this : W x y z ↑a ↑b ↑c = (-1) ^ 1 * W x y z ↑a ↑b ↑c
  linear_combination this / 2

theorem mr_pos (n : ℕ) : 0 < mr n := by
  have := integral_rpow_mul_exp_neg_mul_rpow (b := 2⁻¹) two_pos (neg_one_lt_zero.trans_le n.cast_nonneg) (by norm_num)
  --> this : ∫ (x : ℝ) in Set.Ioi 0, x ^ ↑n * Real.exp (-2⁻¹ * x ^ 2) = 2⁻¹ ^ (-(↑n + 1) / 2) * (1 / 2) * Real.Gamma ((↑n + 1) / 2)
  simp only [Real.rpow_natCast, Real.rpow_two] at this
  --> this : ∫ (x : ℝ) in Set.Ioi 0, x ^ n * Real.exp (-2⁻¹ * x ^ 2) = …
  simp only [mr, gau, this]; /-> ⊢ 0 < 2⁻¹ ^ (-(↑n + 1) / 2) * (1 / 2) * Real.Gamma ((↑n + 1) / 2) -/ positivity

end Aux
end
end SU2
end

section -- SU2.Harmonic
/-! Real spherical harmonics in Racah's normalisation, Gaunt's formula, and multiplication by `k̂`. -/

namespace SU2
open Finset MeasureTheory Problem
noncomputable section
set_option maxHeartbeats 200000

/-- `|3j(a b c; 0 0 0)|`. -/
def gaunt (a b c : ℕ) : ℝ :=
  if (a + b + c) % 2 = 0 then del a b c * ((a + b + c) / 2).factorial /
    (((b + c - a) / 2).factorial * ((c + a - b) / 2).factorial * ((a + b - c) / 2).factorial) else 0

theorem gaunt_cyc (a b c : ℕ) : gaunt a b c = gaunt b c a := by
  rw [gaunt, gaunt, del_cyc, add_rotate a, mul_rotate]

theorem gaunt_swap (a b c : ℕ) : gaunt a b c = gaunt b a c := by rw [gaunt, gaunt, del_swap]; /-> ⊢ (if (a + b + c) % 2 = 0 then del b a c * ↑((a + b + c) / 2).factorial / (↑((b + c - a) / 2).factorial * ↑((c + a - b) / 2).factorial * ↑((a + b - c) / 2).factorial) else 0) = if (b + a + c) % 2 = 0 then del b a c * ↑((b + a + c) / 2).factorial / (↑((a + c - b) / 2).factorial * ↑((c + b - a) / 2).factorial * ↑((b + a - c) / 2).factorial) else 0 -/ ring_nf

theorem gaunt_nonneg (a b c : ℕ) : 0 ≤ gaunt a b c := by
  have := del_nonneg a b c
  --> this : 0 ≤ del a b c
  unfold gaunt; /-> ⊢ 0 ≤ if (a + b + c) % 2 = 0 then del a b c * ↑((a + b + c) / 2).factorial / (↑((b + c - a) / 2).factorial * ↑((c + a - b) / 2).factorial * ↑((a + b - c) / 2).factorial) else 0 -/ split_ifs <;> positivity

theorem gaunt_eq_zero {a b c : ℕ} (h : ¬(Tri a b c ∧ (a + b + c) % 2 = 0)) : gaunt a b c = 0 := by
  unfold gaunt; split_ifs with e
  --> e : (a + b + c) % 2 = 0
  --> ⊢ del a b c * ↑((a + b + c) / 2).factorial / (↑((b + c - a) / 2).factorial * ↑((c + a - b) / 2).factorial * ↑((a + b - c) / 2).factorial) = 0
  · simp [del_eq_zero fun t => h ⟨t, e⟩]
  --> e : ¬(a + b + c) % 2 = 0  ⊢ 0 = 0
  · rfl

theorem gaunt_eq {a b c : ℕ} (p q r : ℕ) (h : a = q + r ∧ b = r + p ∧ c = p + q) :
    gaunt a b c = (p + q + r).factorial / (p.factorial * q.factorial * r.factorial) * del a b c := by
  rw [gaunt, if_pos (by omega), show (a + b + c) / 2 = p + q + r by omega, show (b + c - a) / 2 = p by omega,
    show (c + a - b) / 2 = q by omega, show (a + b - c) / 2 = r by omega]
  --> ⊢ del a b c * ↑(p + q + r).factorial / … = ↑(p + q + r).factorial / (↑p.factorial * ↑q.factorial * ↑r.factorial) * del a b c
  ring

theorem gaunt_mul_tri (a b c : ℕ) : gaunt a b c * tri a b c = gaunt a b c := by
  by_cases h : Tri a b c
  --> h : Tri a b c
  · rw [h.tri, mul_one]
  --> h : ¬Tri a b c
  · rw [gaunt_eq_zero (by omega), zero_mul]

theorem gaunt_tj_swap (a b c i j k : ℕ) : gaunt a b c * tj a b c i j k = gaunt c b a * tj c b a k j i := by
  rw [gaunt_cyc c, gaunt_swap b]
  --> ⊢ gaunt a b c * tj a b c i j k = gaunt a b c * tj c b a k j i
  by_cases h : (a + b + c) % 2 = 0
  --> h : (a + b + c) % 2 = 0
  · rw [tj_swap₁₃, neg_one_pow_eq (n := 0) h, pow_zero, one_mul]
  --> h : ¬(a + b + c) % 2 = 0
  · rw [gaunt_eq_zero (by omega), zero_mul, zero_mul]

/-- The reduced matrix element `<a‖Y_k‖b>`. -/
def redY (a k b : ℕ) : ℝ := sd a * sd b * gaunt a k b

theorem redY_comm (a k b : ℕ) : redY a k b = redY b k a := by
  rw [redY, redY, gaunt_swap, ← gaunt_cyc, mul_comm (sd a)]

theorem redY_nonneg (a k b : ℕ) : 0 ≤ redY a k b := mul_nonneg (mul_pos (sd_pos a) (sd_pos b)).le (gaunt_nonneg ..)

theorem redY_eq_zero {a k b : ℕ} (h : ¬(Tri a k b ∧ (a + k + b) % 2 = 0)) : redY a k b = 0 := by
  rw [redY, gaunt_eq_zero h, mul_zero]

theorem redY_eq {a b c : ℕ} (p q r : ℕ) (h : a = q + r ∧ b = r + p ∧ c = p + q) :
    redY a b c = √((2 * a + 1) * (2 * c + 1) * (((p + r + q).factorial / (p.factorial * q.factorial * r.factorial)) ^ 2 *
      ((2 * p).factorial * (2 * q).factorial * (2 * r).factorial / (2 * q + (2 * (p + r) + 1)).factorial))) := by
  rw [← Real.sqrt_sq (redY_nonneg a b c), redY, gaunt_eq p q r h, mul_pow, mul_pow, mul_pow, sd_sq, sd_sq,
    del_sq (2 * p) (2 * q) (2 * r) (by omega) (by omega) (by omega), add_right_comm p,
    show 2 * p + 2 * q + 2 * r + 1 = 2 * q + (2 * (p + r) + 1) by omega]

theorem redY_zero (a b : ℕ) : redY a 0 b = if a = b then sd a else 0 := by
  split_ifs with h
  --> h : a = b  ⊢ redY a 0 b = sd a
  · rw [redY_eq 0 a 0 (by omega), sd, h]; congr 1
    --> ⊢ (2 * ↑b + 1) * (2 * ↑b + 1) * ((↑(0 + 0 + b).factorial / (↑(Nat.factorial 0) * ↑b.factorial * ↑(Nat.factorial 0))) ^ 2 * (↑(2 * 0).factorial * ↑(2 * b).factorial * ↑(2 * 0).factorial / ↑(2 * b + (2 * (0 + 0) + 1)).factorial)) = 2 * ↑b + 1
    simp [Nat.factorial_succ]; /-> ⊢ (2 * ↑b + 1) * (2 * ↑b + 1) * ((↑b.factorial / ↑b.factorial) ^ 2 * (↑(2 * b).factorial / ((2 * ↑b + 1) * ↑(2 * b).factorial))) = 2 * ↑b + 1 -/ field_simp
  --> h : ¬a = b  ⊢ redY a 0 b = 0
  · exact redY_eq_zero (by omega)

theorem redY_one (a b : ℕ) : redY a 1 b = if a = b + 1 then √a else if b = a + 1 then √b else 0 := by
  have (l : ℕ) : redY l 1 (l + 1) = √(l + 1 : ℕ) := by
    rw [redY_eq 1 l 0 (by omega)]; congr 1
    --> ⊢ (2 * ↑l + 1) * (2 * ↑(l + 1) + 1) * ((↑(1 + 0 + l).factorial / (↑(Nat.factorial 1) * ↑l.factorial * ↑(Nat.factorial 0))) ^ 2 * (↑(2 * 1).factorial * ↑(2 * l).factorial * ↑(2 * 0).factorial / ↑(2 * l + (2 * (1 + 0) + 1)).factorial)) = ↑(l + 1)
    simp [add_comm 1 l, Nat.factorial_succ]; field_simp; /-> ⊢ 2 * (↑l + 1) = 2 * ↑l + 1 + 1 -/ ring
  split_ifs with h h
  --> h : a = b + 1  ⊢ redY a 1 b = √↑a
  · rw [h, redY_comm, this]
  --> h✝ : ¬a = b + 1;  h : b = a + 1  ⊢ redY a 1 b = √↑b
  · rw [h, this]
  --> h✝ : ¬a = b + 1;  h : ¬b = a + 1  ⊢ redY a 1 b = 0
  · exact redY_eq_zero (by omega)

theorem redY_two (a b : ℕ) : redY a 2 b = if a = b then √(a * (a + 1) * (2 * a + 1) / ((2 * a - 1) * (2 * a + 3)))
    else if a = b + 2 ∨ b = a + 2 then √(3 * (a + b) * (a + b + 2) / (8 * (a + b + 1))) else 0 := by
  split_ifs with h h'
  --> h : a = b  ⊢ redY a 2 b = √(↑a * (↑a + 1) * (2 * ↑a + 1) / ((2 * ↑a - 1) * (2 * ↑a + 3)))
  · subst h
    --> ⊢ redY a 2 a = √(↑a * (↑a + 1) * (2 * ↑a + 1) / ((2 * ↑a - 1) * (2 * ↑a + 3)))
    rcases a with _ | l
    --> ⊢ redY 0 2 0 = √(↑0 * (↑0 + 1) * (2 * ↑0 + 1) / ((2 * ↑0 - 1) * (2 * ↑0 + 3)))
    · rw [redY_eq_zero (by omega)]; /-> ⊢ 0 = √(↑0 * (↑0 + 1) * (2 * ↑0 + 1) / ((2 * ↑0 - 1) * (2 * ↑0 + 3))) -/ simp
    --> l : ℕ
    --> ⊢ redY (l + 1) 2 (l + 1) = √(↑(l + 1) * (↑(l + 1) + 1) * (2 * ↑(l + 1) + 1) / ((2 * ↑(l + 1) - 1) * (2 * ↑(l + 1) + 3)))
    rw [redY_eq 1 l 1 (by omega), show (2 * (l + 1 : ℕ) - 1 : ℝ) = 2 * l + 1 by push_cast; ring]; congr 1
    --> ⊢ (2 * ↑(l + 1) + 1) * (2 * ↑(l + 1) + 1) * ((↑(1 + 1 + l).factorial / (↑(Nat.factorial 1) * ↑l.factorial * ↑(Nat.factorial 1))) ^ 2 * (↑(2 * 1).factorial * ↑(2 * l).factorial * ↑(2 * 1).factorial / ↑(2 * l + (2 * (1 + 1) + 1)).factorial)) = … / ((2 * ↑l + 1) * (2 * ↑(l + 1) + 3))
    simp [add_comm 2 l, Nat.factorial_succ]; field_simp; /-> ⊢ 2 ^ 2 * (↑l + 1) * (↑l + 1 + 1) * (2 * (↑l + 1) + 3) = (2 * ↑l + 4 + 1) * (2 * ↑l + 3 + 1) * (2 * ↑l + 1 + 1) -/ ring
  --> h : ¬a = b;  h' : a = b + 2 ∨ b = a + 2
  --> ⊢ redY a 2 b = √(3 * (↑a + ↑b) * (↑a + ↑b + 2) / (8 * (↑a + ↑b + 1)))
  · have (l : ℕ) : redY l 2 (l + 2) = √(3 * (l + (l + 2 : ℕ)) * (l + (l + 2 : ℕ) + 2) / (8 * (l + (l + 2 : ℕ) + 1))) := by
      rw [redY_eq 2 l 0 (by omega)]; congr 1
      --> ⊢ (2 * ↑l + 1) * (2 * ↑(l + 2) + 1) * ((↑(2 + 0 + l).factorial / (↑(Nat.factorial 2) * ↑l.factorial * ↑(Nat.factorial 0))) ^ 2 * (↑(2 * 2).factorial * ↑(2 * l).factorial * ↑(2 * 0).factorial / ↑(2 * l + (2 * (2 + 0) + 1)).factorial)) = … / (8 * (↑l + ↑(l + 2) + 1))
      simp [add_comm 2 l, Nat.factorial_succ]; field_simp; /-> ⊢ (2 * (↑l + 2) + 1) * (↑l + 1) ^ 2 * (↑l + 1 + 1) ^ 2 * 24 * 8 * (↑l + (↑l + 2) + 1) = 2 ^ 2 * (2 * ↑l + 4 + 1) * 3 * (2 * ↑l + 3 + 1) * (2 * (↑l + 1) + 1) * (2 * ↑l + 1 + 1) * (↑l + (↑l + 2)) * (↑l + (↑l + 2) + 2) -/ ring
    rcases h' with rfl | rfl
    --> h : ¬b + 2 = b
    --> ⊢ redY (b + 2) 2 b = √(3 * (↑(b + 2) + ↑b) * (↑(b + 2) + ↑b + 2) / (8 * (↑(b + 2) + ↑b + 1)))
    · rw [redY_comm, this, add_comm (b : ℝ)]
    --> h : ¬a = a + 2
    --> ⊢ redY a 2 (a + 2) = √(3 * (↑a + ↑(a + 2)) * (↑a + ↑(a + 2) + 2) / (8 * (↑a + ↑(a + 2) + 1)))
    · exact this a
  --> h : ¬a = b;  h' : ¬(a = b + 2 ∨ b = a + 2)  ⊢ redY a 2 b = 0
  · exact redY_eq_zero (by omega)

theorem gaunt_eq_redY (a k b : ℕ) : gaunt a k b = redY a k b / (sd a * sd b) := by simp [redY]

theorem gaunt_zero (a : ℕ) : gaunt a 0 a = (sd a)⁻¹ := by simp [gaunt_eq_redY, redY_zero]

theorem sum_gaunt_one (a : ℕ) : ∑ c ∈ tris a 1, (2 * c + 1) * gaunt a 1 c ^ 2 = 1 := by
  have (c : ℕ) : (2 * c + 1) * gaunt a 1 c ^ 2 =
      ((if c = a - 1 then (a : ℝ) else 0) + if c = a + 1 then (a + 1 : ℝ) else 0) / (2 * a + 1) := by
    trans redY a 1 c ^ 2 / (2 * a + 1)
    --> ⊢ (2 * ↑c + 1) * gaunt a 1 c ^ 2 = redY a 1 c ^ 2 / (2 * ↑a + 1)
    · rw [gaunt_eq_redY, div_pow, mul_pow, sd_sq, sd_sq]; /-> ⊢ (2 * ↑c + 1) * (redY a 1 c ^ 2 / ((2 * ↑a + 1) * (2 * ↑c + 1))) = redY a 1 c ^ 2 / (2 * ↑a + 1) -/ field_simp
    --> ⊢ redY a 1 c ^ 2 / (2 * ↑a + 1) = …
    rw [redY_one]; congr 1
    --> ⊢ (if a = c + 1 then √↑a else if c = a + 1 then √↑c else 0) ^ 2 = (if c = a - 1 then ↑a else 0) + if c = a + 1 then ↑a + 1 else 0
    split_ifs <;> (try rw [Real.sq_sqrt (Nat.cast_nonneg _)]) <;> norm_cast <;> omega
  simp only [this, ← sum_div, sum_add_distrib, sum_ite_eq', mem_tris]
  --> ⊢ ((if Tri a 1 (a - 1) then ↑a else 0) + if Tri a 1 (a + 1) then ↑a + 1 else 0) / (2 * ↑a + 1) = 1
  rw [if_pos (c := Tri a 1 (a + 1)) (by omega), div_eq_one_iff_eq (by positivity)]
  --> ⊢ (if Tri a 1 (a - 1) then ↑a else 0) + (↑a + 1) = 2 * ↑a + 1
  split_ifs <;> norm_cast <;> omega

namespace Aux
open MvPolynomial ComplexConjugate

theorem exists_solid (l : ℕ) : ∃ Y : ℕ → Momentum → ℝ, (∀ m, Continuous (Y m)) ∧ (∀ m ∉ ms l, ∀ k, Y m k = 0) ∧
    ∀ k x, ∑ m ∈ ms l, Y m k * E l m x = dp (Q k x) l := by
  let q (k : Momentum) : P := ∑ i : Fin 3, (k i : ℂ) • eb 1 i
  have h1 (k : Momentum) : q k ^ l ∈ V (2 * l : ℕ) := by
    have : q k ∈ V (2 * 1 : ℕ) := sum_mem fun i _ => Submodule.smul_mem _ _ (eb_mem (fin_mem_ms_one i))
    simpa [V, mul_comm] using IsWeightedHomogeneous.pow this l
  have h2 (l : ℕ) (φ : P →ₗ[ℂ] ℂ) : Continuous fun k => φ (q k ^ l) := by
    induction l generalizing φ with
    --> h1 : ∀ (k : Momentum), q k ^ l ∈ V ↑(2 * l)  ⊢ Continuous fun k => φ (q k ^ 0)
    | zero => simp only [pow_zero]; /-> ⊢ Continuous fun k => φ 1 -/ fun_prop
    | succ l ih =>
      --> ih : ∀ (φ : P →ₗ[ℂ] ℂ), Continuous fun k => φ (q k ^ l)  ⊢ Continuous fun k => φ (q k ^ (l + 1))
      refine (continuous_finsetSum univ fun (i : Fin 3) _ => Continuous.mul (f := fun k : Momentum => (k i : ℂ))
        (by fun_prop) (ih (φ ∘ₗ LinearMap.mulLeft ℂ (eb 1 i)))).congr fun k => ?_
      --> k : Momentum
      --> ⊢ ∑ i, ((fun k => ↑(k.ofLp i)) * fun k => (φ ∘ₗ LinearMap.mulLeft ℂ (eb 1 ↑i)) (q k ^ l)) k = φ (q k ^ (l + 1))
      simp only [pow_succ', q, sum_mul, map_sum, smul_mul_assoc, map_smul]; /-> ⊢ ∑ x, ((fun k => ↑(k.ofLp x)) * fun k => (φ ∘ₗ LinearMap.mulLeft ℂ (eb 1 ↑x)) ((∑ x, ↑(k.ofLp x) • eb 1 ↑x) ^ l)) k = ∑ x, ↑(k.ofLp x) • φ (eb 1 ↑x * (∑ x, ↑(k.ofLp x) • eb 1 ↑x) ^ l) -/ rfl
  obtain ⟨v, h3, h4⟩ : ∃ v : ℕ → Momentum → ℂ, (∀ m, Continuous (v m)) ∧
      ∀ k x, ∑ m ∈ ms l, v m k * E l m x = dp (Q k x) l := by
    refine ⟨_, fun m => h2 l ((ifac l : ℂ) • co l m), fun k x => ?_⟩
    --> k : Momentum;  x : Sp  ⊢ ∑ m ∈ ms l, (↑(ifac ↑l) • co l m) (q k ^ l) * E l m x = dp (Q k x) ↑l
    simp only [LinearMap.smul_apply, smul_mul_assoc, ← smul_sum, expand_E (h1 k)]
    --> ⊢ ↑(ifac ↑l) • (aeval x) (q k ^ l) = dp (Q k x) ↑l
    simp only [q, map_pow, map_sum, map_smul]; /-> ⊢ ↑(ifac ↑l) • (∑ x_1, ↑(k.ofLp x_1) • (aeval x) (eb 1 ↑x_1)) ^ l = dp (Q k x) ↑l -/ rfl
  refine ⟨fun m k => if m ∈ ms l then (v m k).re else 0, fun m => ?_, fun m h _ => if_neg h, fun k x => ?_⟩
  --> m : ℕ  ⊢ Continuous ((fun m k => if m ∈ ms l then (v m k).re else 0) m)
  · dsimp only; /-> ⊢ Continuous fun k => if m ∈ ms l then (v m k).re else 0 -/ split_ifs <;> fun_prop
  --> k : Momentum;  x : Sp
  --> ⊢ ∑ m ∈ ms l, ↑((fun m k => if m ∈ ms l then (v m k).re else 0) m k) * E l m x = dp (Q k x) ↑l
  have : dp (Q k x) l = (dp (Q k x) l + conj (dp (Q k (th x)) l)) / 2 := by simp [conj_dp, Q, conj_E]
  rw [this, ← h4, ← h4, conj_sum_E, ← sum_add_distrib, sum_div]
  --> ⊢ … = ∑ i ∈ ms l, (v i k * E l i x + (starRingEnd ℂ) (v i k) * E l i x) / 2
  sum_pull m hm
  --> m : ℕ;  hm : m ∈ ms l  ⊢ … = (v m k * E l m x + (starRingEnd ℂ) (v m k) * E l m x) / 2
  simp only [if_pos hm, Complex.re_eq_add_conj]; /-> ⊢ (v m k + (starRingEnd ℂ) (v m k)) / 2 * E l m x = (v m k * E l m x + (starRingEnd ℂ) (v m k) * E l m x) / 2 -/ ring

theorem GI_one : GI 1 = mr 2 * (4 * Real.pi : ℝ) := by
  rw [GI_hom 0 (by simp)]; /-> ⊢ ↑(mr (0 + 2)) * ∫ (n : ↑S2), (evk ↑n) 1 ∂area = ↑(mr 2) * ↑(4 * Real.pi) -/ simp only [map_one, integral_const, area_univ, Complex.real_smul, mul_one, zero_add]

theorem gaunt_Q (x y z : Sp) (a b c : ℕ) : ∫ n : S2, dp (Q n x) a * (dp (Q n y) b * dp (Q n z) c) ∂area =
    (4 * Real.pi * gaunt a b c : ℝ) * vert a b c x y z := by
  apply mul_left_cancel₀ (Complex.ofReal_ne_zero.2 (mr_pos (a + b + c + 2)).ne')
  --> ⊢ ↑(mr (a + b + c + 2)) * … = ↑(mr (a + b + c + 2)) * (↑(4 * Real.pi * gaunt a b c) * vert a b c x y z)
  rw [← sphere_Q]
  --> ⊢ W x y z ↑a ↑b ↑c = ↑(mr (a + b + c + 2)) * (↑(4 * Real.pi * gaunt a b c) * vert a b c x y z)
  obtain ⟨g, h | h⟩ := Nat.even_or_odd' (a + b + c)
  swap
  --> g : ℕ;  h : a + b + c = 2 * g + 1
  · rw [W_odd _ _ _ (by omega), gaunt_eq_zero (by omega)]; /-> ⊢ 0 = ↑(mr (a + b + c + 2)) * (↑(4 * Real.pi * 0) * vert a b c x y z) -/ simp
  --> g : ℕ;  h : a + b + c = 2 * g
  by_cases t : (g - a : ℤ) < 0 ∨ (g - b : ℤ) < 0 ∨ (g - c : ℤ) < 0
  --> t : ↑g - ↑a < 0 ∨ ↑g - ↑b < 0 ∨ ↑g - ↑c < 0
  · rw [W_eq _ _ _ _ _ _ (g - a) (g - b) (g - c) (by omega), gaunt_eq_zero (by omega)]
    --> ⊢ dp (br y z ^ 2 / 2) (↑g - ↑a) * dp (br z x ^ 2 / 2) (↑g - ↑b) * dp (br x y ^ 2 / 2) (↑g - ↑c) * GI 1 = ↑(mr (a + b + c + 2)) * (↑(4 * Real.pi * 0) * vert a b c x y z)
    rcases t with h | h | h <;> simp [dp_neg _ h]
  --> t : ¬(↑g - ↑a < 0 ∨ ↑g - ↑b < 0 ∨ ↑g - ↑c < 0)
  obtain ⟨p, q, r, e⟩ : ∃ p q r, a = q + r ∧ b = r + p ∧ c = p + q := ⟨g - a, g - b, g - c, by omega⟩
  obtain rfl : g = p + q + r := by omega
  clear t
  rw [W_eq _ _ _ _ _ _ p q r (by omega), gaunt_eq p q r e, ← mul_assoc (4 * Real.pi), Complex.ofReal_mul _ (del a b c),
    mul_assoc _ (del a b c : ℂ), del_mul_vert (p := 2 * p) (q := 2 * q) (r := 2 * r) (by omega) (by omega) (by omega),
    h, mr_even, GI_one]
  --> ⊢ dp (br y z ^ 2 / 2) ↑p * dp (br z x ^ 2 / 2) ↑q * dp (br x y ^ 2 / 2) ↑r * (↑(mr 2) * ↑(4 * Real.pi)) = ↑(↑(2 * (p + q + r) + 1).factorial / (2 ^ (p + q + r) * ↑(p + q + r).factorial) * mr 2) * (↑(4 * Real.pi * (↑(p + q + r).factorial / (↑p.factorial * ↑q.factorial * ↑r.factorial))) * (br y z ^ (2 * p) * br z x ^ (2 * q) * br x y ^ (2 * r) / ↑(2 * (p + q + r) + 1).factorial))
  have h1 : ((p + q + r).factorial : ℂ) ≠ 0 := by simp [Nat.factorial_ne_zero]
  have h2 : ((2 * (p + q + r) + 1).factorial : ℂ) ≠ 0 := by simp [Nat.factorial_ne_zero]
  generalize br x y = u, br y z = v, br z x = w, mr 2 = t
  --> u v w : ℂ;  t : ℝ
  --> ⊢ dp (v ^ 2 / 2) ↑p * dp (w ^ 2 / 2) ↑q * dp (u ^ 2 / 2) ↑r * (↑t * ↑(4 * Real.pi)) = ↑(… * t) * (… * (v ^ (2 * p) * w ^ (2 * q) * u ^ (2 * r) / ↑(2 * (p + q + r) + 1).factorial))
  simp only [dp_eq, ifac_nat, Int.toNat_natCast, pow_add, div_pow, pow_mul]
  --> ⊢ ↑(↑p.factorial)⁻¹ * ((v ^ 2) ^ p / 2 ^ p) * (↑(↑q.factorial)⁻¹ * ((w ^ 2) ^ q / 2 ^ q)) * (↑(↑r.factorial)⁻¹ * ((u ^ 2) ^ r / 2 ^ r)) * (↑t * ↑(4 * Real.pi)) = ↑(↑(2 * (p + q + r) + 1).factorial / (2 ^ p * 2 ^ q * 2 ^ r * ↑(p + q + r).factorial) * t) * (… * ((v ^ 2) ^ p * (w ^ 2) ^ q * (u ^ 2) ^ r / ↑(2 * (p + q + r) + 1).factorial))
  push_cast
  --> ⊢ (↑p.factorial)⁻¹ * ((v ^ 2) ^ p / 2 ^ p) * ((↑q.factorial)⁻¹ * ((w ^ 2) ^ q / 2 ^ q)) * ((↑r.factorial)⁻¹ * ((u ^ 2) ^ r / 2 ^ r)) * (↑t * (4 * ↑Real.pi)) = … * ↑t * (4 * ↑Real.pi * … * …)
  field_simp

end Aux

/-- The real solid harmonic `|k|^l C_lm(k̂)`. -/
@[irreducible] def solid (l : ℕ) : ℕ → Momentum → ℝ := (Aux.exists_solid l).choose

section
open Aux

@[fun_prop] theorem continuous_solid (l m : ℕ) : Continuous (solid l m) := by
  unfold solid; /-> ⊢ Continuous (⋯.choose m) -/ exact (exists_solid l).choose_spec.1 m

theorem solid_out {l m : ℕ} (h : m ∉ ms l) (k : Momentum) : solid l m k = 0 := by
  unfold solid; /-> ⊢ ⋯.choose m k = 0 -/ exact (exists_solid l).choose_spec.2.1 m h k

theorem Aux.gen_solid (l : ℕ) (k : Momentum) (x : Sp) : ∑ m ∈ ms l, solid l m k * E l m x = dp (Q k x) l := by
  unfold solid; /-> ⊢ ∑ m ∈ ms l, ↑(⋯.choose m k) * E l m x = dp (Q k x) ↑l -/ exact (exists_solid l).choose_spec.2.2 k x

theorem Aux.solid_eq {l m : ℕ} {k : Momentum} (v : ℕ → ℝ) (hm : m ∈ ms l)
    (h : ∀ x, ∑ m ∈ ms l, v m * E l m x = dp (Q k x) l) : solid l m k = v m := by
  exact_mod_cast E_inj (fun x => (gen_solid l k x).trans (h x).symm) hm

theorem solid_smul (l m : ℕ) (t : ℝ) (k : Momentum) : solid l m (t • k) = t ^ l * solid l m k := by
  by_cases h : m ∈ ms l
  --> h : m ∈ ms l
  · refine solid_eq (fun m => t ^ l * solid l m k) h fun x => ?_
    --> x : Sp  ⊢ ∑ m ∈ ms l, ↑(t ^ l * solid l m k) * E l m x = dp (Q (t • k) x) ↑l
    rw [dp_Q_smul, ← gen_solid]; push_cast; /-> ⊢ ∑ x_1 ∈ ms l, ↑t ^ l * ↑(solid l x_1 k) * E l x_1 x = ↑t ^ l * ∑ m ∈ ms l, ↑(solid l m k) * E l m x -/ sum_ring
  --> h : m ∉ ms l
  · simp [solid_out h]

@[simp] theorem solid_zero (k : Momentum) : solid 0 0 k = 1 := solid_eq (fun _ => 1) (by simp) (by simp)

@[simp] theorem solid_one (i : Fin 3) (k : Momentum) : solid 1 i k = k i := by
  rw [solid_eq (fun m => k (Fin.ofNat 3 m)) (by simp) (by simp [sum_ms_one, dp, ifac, Q])]; /-> ⊢ k.ofLp (Fin.ofNat 3 ↑i) = k.ofLp i -/ simp

/-- Gaunt's formula. -/
theorem integral_solid₃ (a b c i j m : ℕ) :
    ∫ n : S2, solid a i n * solid b j n * solid c m n ∂area = 4 * Real.pi * gaunt a b c * tj a b c i j m := by
  refine eq_mul_tj (fun i j m => ∫ n : S2, solid a i n * solid b j n * solid c m n ∂area) _ ?_ (fun x y z => ?_) i j m
  --> ⊢ ∀ (i j k : ℕ), i ∉ ms a ∨ j ∉ ms b ∨ k ∉ ms c → ∫ (n : ↑S2), solid a i ↑n * solid b j ↑n * solid c k ↑n ∂area = 0
  · rintro i j k (h | h | h) <;> simp [solid_out h]
  --> x y z : Sp  ⊢ gen a b c (fun i j m => …) x y z = ↑(4 * Real.pi * gaunt a b c) * vert a b c x y z
  have (s : Finset ℕ) (f : ℕ → S2 → ℂ) (v : ℕ → ℂ) (h : ∀ i, Continuous (f i)) :
      ∑ i ∈ s, (∫ n, f i n ∂area) * v i = ∫ n, ∑ i ∈ s, f i n * v i ∂area := by
    rw [integral_finsetSum _ fun i _ => (integrable_area (h i)).mul_const _]; /-> ⊢ ∑ i ∈ s, (∫ (n : ↑S2), f i n ∂area) * v i = ∑ i ∈ s, ∫ (a : ↑S2), f i a * v i ∂area -/ simp only [integral_mul_const]
  rw [← gaunt_Q, gen]
  --> ⊢ ∑ i ∈ ms a, (∑ j ∈ ms b, (∑ k ∈ ms c, ↑(∫ (n : ↑S2), solid a i ↑n * solid b j ↑n * solid c k ↑n ∂area) * E c k z) * E b j y) * E a i x = ∫ (n : ↑S2), dp (Q (↑n) x) ↑a * (dp (Q (↑n) y) ↑b * dp (Q (↑n) z) ↑c) ∂area
  simp (disch := fun_prop) only [← integral_complex_ofReal, this, ← gen_solid]
  --> ⊢ ∫ (n : ↑S2), ∑ i ∈ ms a, (∑ i_1 ∈ ms b, (∑ i_2 ∈ ms c, ↑(solid a i ↑n * solid b i_1 ↑n * solid c i_2 ↑n) * E c i_2 z) * E b i_1 y) * E a i x ∂area = ∫ (n : ↑S2), (∑ m ∈ ms a, ↑(solid a m ↑n) * E a m x) * ((∑ m ∈ ms b, ↑(solid b m ↑n) * E b m y) * ∑ m ∈ ms c, ↑(solid c m ↑n) * E c m z) ∂area
  congr with n; push_cast; /-> n : ↑S2  ⊢ ∑ x_1 ∈ ms a, (∑ x ∈ ms b, (∑ x_2 ∈ ms c, ↑(solid a x_1 ↑n) * ↑(solid b x ↑n) * ↑(solid c x_2 ↑n) * E c x_2 z) * E b x y) * E a x_1 x = … -/ sum_ring

end

theorem integral_solid₂ (a b i j : ℕ) :
    ∫ n : S2, solid a i n * solid b j n ∂area = 4 * Real.pi / (2 * a + 1) * kd a b i j := by
  have := integral_solid₃ a 0 b i 0 j
  --> this : ∫ (n : ↑S2), solid a i ↑n * solid 0 0 ↑n * solid b j ↑n ∂area = 4 * Real.pi * gaunt a 0 b * tj a 0 b i 0 j
  simp only [solid_zero, mul_one, tj_zero₂] at this
  --> this : ∫ (n : ↑S2), solid a i ↑n * solid b j ↑n ∂area = 4 * Real.pi * gaunt a 0 b * (kd a b i j / sd a)
  rw [this]
  --> ⊢ 4 * Real.pi * gaunt a 0 b * (kd a b i j / sd a) = 4 * Real.pi / (2 * ↑a + 1) * kd a b i j
  by_cases h : a = b
  --> h : a = b
  · rw [h, gaunt_zero, ← sd_sq]; /-> ⊢ 4 * Real.pi * (sd b)⁻¹ * (kd b b i j / sd b) = 4 * Real.pi / sd b ^ 2 * kd b b i j -/ ring
  --> h : ¬a = b
  · simp [kd_ne h]

namespace Aux

def avg : C(S2, ℝ) →ₗ[ℝ] ℝ where
  toFun f := (∫ n, f n ∂area) / (4 * Real.pi)
  map_add' f g := by simp [integral_add (integrable_area f.continuous) (integrable_area g.continuous), add_div]
  map_smul' c f := by simp [integral_const_mul, mul_div_assoc]

def Yc (l m : ℕ) : C(S2, ℝ) := ⟨fun n => solid l m n, by fun_prop⟩

theorem avg_Yc₂ (a b i j : ℕ) : avg (Yc a i * Yc b j) = kd a b i j / (2 * a + 1) := by
  simp [avg, Yc, integral_solid₂]; /-> ⊢ 4 * Real.pi / (2 * ↑a + 1) * kd a b i j / (4 * Real.pi) = kd a b i j / (2 * ↑a + 1) -/ field_simp

theorem avg_Yc₃ (a b c i j m : ℕ) : avg (Yc a i * Yc b j * Yc c m) = gaunt a b c * tj a b c i j m := by
  simp [avg, Yc, integral_solid₃]; /-> ⊢ 4 * Real.pi * gaunt a b c * tj a b c i j m / (4 * Real.pi) = gaunt a b c * tj a b c i j m -/ field_simp

theorem avg_nonneg (f : C(S2, ℝ)) : 0 ≤ avg (f * f) :=
  div_nonneg (integral_nonneg fun _ => mul_self_nonneg _) (by positivity)

theorem eq_zero_of_avg {f : C(S2, ℝ)} (h : avg (f * f) = 0) : f = 0 := by
  have := (div_eq_zero_iff.1 h).resolve_right (by positivity)
  --> this : ∫ (n : ↑S2), (f * f) n ∂area = 0
  rw [integral_eq_zero_iff_of_nonneg (f := f * f) (fun _ => mul_self_nonneg _) (integrable_area (by fun_prop)),
    Continuous.ae_eq_iff_eq area (by fun_prop) continuous_zero] at this
  --> this : ⇑(f * f) = 0
  ext n; /-> n : ↑S2  ⊢ f n = 0 n -/ simpa using congrFun this n

theorem sum_Yc_one : ∑ j ∈ ms 1, Yc 1 j * Yc 1 j = 1 := by
  ext n; /-> n : ↑S2  ⊢ (∑ j ∈ ms 1, Yc 1 j * Yc 1 j) n = 1 n -/ simpa [Yc, sum_ms_one, sq] using (EuclideanSpace.norm_sq_eq n.1).symm

theorem Yc_mul {A : Type} [CommRing A] [Algebra ℝ A] (avg : A →ₗ[ℝ] ℝ) (Yc : ℕ → ℕ → A)
    (avg_Yc₂ : ∀ a b i j, avg (Yc a i * Yc b j) = kd a b i j / (2 * a + 1))
    (avg_Yc₃ : ∀ a b c i j m, avg (Yc a i * Yc b j * Yc c m) = gaunt a b c * tj a b c i j m)
    (avg_nonneg : ∀ f, 0 ≤ avg (f * f)) (eq_zero_of_avg : ∀ {f}, avg (f * f) = 0 → f = 0)
    (h2 : ∑ j ∈ ms 1, Yc 1 j * Yc 1 j = 1) {a i j : ℕ} (hi : i ∈ ms a) (hj : j ∈ ms 1) :
    Yc a i * Yc 1 j = ∑ c ∈ tris a 1, ∑ m ∈ ms c, ((2 * c + 1) * gaunt a 1 c * tj a 1 c i j m) • Yc c m := by
  let D (i j : ℕ) := Yc a i * Yc 1 j - ∑ c ∈ tris a 1, ∑ m ∈ ms c, ((2 * c + 1) * gaunt a 1 c * tj a 1 c i j m) • Yc c m
  have h0 (i j : ℕ) (f) : avg (f * D i j) = avg (f * (Yc a i * Yc 1 j)) -
      ∑ c ∈ tris a 1, ∑ m ∈ ms c, ((2 * c + 1) * gaunt a 1 c * tj a 1 c i j m) * avg (f * Yc c m) := by
    simp only [D, mul_sub, mul_sum, mul_smul_comm, map_sub, map_sum, map_smul, smul_eq_mul]
  have h1 (i j : ℕ) {c m : ℕ} (hc : c ∈ tris a 1) (hm : m ∈ ms c) : avg (D i j * Yc c m) = 0 := by
    rw [mul_comm, h0, mul_comm, avg_Yc₃]
    --> ⊢ gaunt a 1 c * tj a 1 c i j m - ∑ c_1 ∈ tris a 1, ∑ m_1 ∈ ms c_1, (2 * ↑c_1 + 1) * gaunt a 1 c_1 * tj a 1 c_1 i j m_1 * avg (Yc c m * Yc c_1 m_1) = 0
    simp only [avg_Yc₂, kd_of_mem hm, ite_and, ite_div, zero_div, mul_ite, mul_zero, sum_ite_irrel, sum_const_zero,
      sum_ite_eq, hc, hm, if_true]
    --> ⊢ gaunt a 1 c * tj a 1 c i j m - (2 * ↑c + 1) * gaunt a 1 c * tj a 1 c i j m * (1 / (2 * ↑c + 1)) = 0
    field_simp; /-> ⊢ gaunt a 1 c * tj a 1 c i j m * (1 - 1) = 0 -/ ring
  have h3 (i j : ℕ) : avg (D i j * D i j) = avg (Yc a i * Yc a i * (Yc 1 j * Yc 1 j)) -
      ∑ c ∈ tris a 1, ∑ m ∈ ms c, ((2 * c + 1) * gaunt a 1 c * tj a 1 c i j m) * (gaunt a 1 c * tj a 1 c i j m) := by
    rw [h0, sum_eq_zero fun c hc => sum_eq_zero fun m hm => by rw [h1 i j hc hm, mul_zero], sub_zero, mul_comm, h0,
      mul_mul_mul_comm]
    --> ⊢ … - ∑ c ∈ tris a 1, ∑ m ∈ ms c, … * avg (Yc a i * Yc 1 j * Yc c m) = avg (Yc a i * Yc a i * (Yc 1 j * Yc 1 j)) - ∑ c ∈ tris a 1, ∑ m ∈ ms c, (2 * ↑c + 1) * gaunt a 1 c * tj a 1 c i j m * (gaunt a 1 c * tj a 1 c i j m)
    simp only [avg_Yc₃]
  have h4 : ∑ i ∈ ms a, ∑ j ∈ ms 1, avg (D i j * D i j) = 1 - 1 := by
    simp only [h3, sum_sub_distrib]
    --> ⊢ ∑ x ∈ ms a, ∑ x_1 ∈ ms 1, avg (Yc a x * Yc a x * (Yc 1 x_1 * Yc 1 x_1)) - ∑ x ∈ ms a, ∑ x_1 ∈ ms 1, ∑ c ∈ tris a 1, ∑ m ∈ ms c, (2 * ↑c + 1) * gaunt a 1 c * tj a 1 c x x_1 m * (gaunt a 1 c * tj a 1 c x x_1 m) = 1 - 1
    congr 1
    --> ⊢ ∑ x ∈ ms a, ∑ x_1 ∈ ms 1, avg (Yc a x * Yc a x * (Yc 1 x_1 * Yc 1 x_1)) = 1
    · rw [sum_congr rfl fun i _ => by rw [← map_sum, ← mul_sum, h2, mul_one, avg_Yc₂], ← sum_div, sum_kd_self]
      --> ⊢ (2 * ↑a + 1) / (2 * ↑a + 1) = 1
      field_simp
    --> ⊢ ∑ x ∈ ms a, ∑ x_1 ∈ ms 1, ∑ c ∈ tris a 1, ∑ m ∈ ms c, (2 * ↑c + 1) * gaunt a 1 c * tj a 1 c x x_1 m * (gaunt a 1 c * tj a 1 c x x_1 m) = 1
    · refine Eq.trans ?_ (sum_gaunt_one a)
      --> ⊢ … = ∑ c ∈ tris a 1, (2 * ↑c + 1) * gaunt a 1 c ^ 2
      sum_pull c hc
      --> c : ℕ;  hc : c ∈ tris a 1
      --> ⊢ ∑ a1 ∈ ms a, ∑ a2 ∈ ms 1, ∑ m ∈ ms c, (2 * ↑c + 1) * gaunt a 1 c * tj a 1 c a1 a2 m * (gaunt a 1 c * tj a 1 c a1 a2 m) = (2 * ↑c + 1) * gaunt a 1 c ^ 2
      trans (2 * c + 1) * gaunt a 1 c ^ 2 * tri a 1 c
      --> ⊢ … = (2 * ↑c + 1) * gaunt a 1 c ^ 2 * tri a 1 c
      · rw [← tj_norm]; /-> ⊢ … = (2 * ↑c + 1) * gaunt a 1 c ^ 2 * ∑ i ∈ ms a, ∑ j ∈ ms 1, ∑ k ∈ ms c, tj a 1 c i j k * tj a 1 c i j k -/ sum_ring
      --> ⊢ (2 * ↑c + 1) * gaunt a 1 c ^ 2 * tri a 1 c = (2 * ↑c + 1) * gaunt a 1 c ^ 2
      · rw [(mem_tris.1 hc).tri, mul_one]
  rw [sub_self, ← sum_product', sum_eq_zero_iff_of_nonneg fun _ _ => avg_nonneg _] at h4
  --> h4 : ∀ i ∈ ms a ×ˢ ms 1, avg (D i.1 i.2 * D i.1 i.2) = 0
  exact sub_eq_zero.1 (eq_zero_of_avg (h4 _ (mk_mem_product hi hj)))

end Aux

/-- The real spherical harmonic `C_lm(k̂) = √(4π/(2l+1)) Y_lm(k̂)`. -/
def Y (l m : ℕ) (k : Momentum) : ℝ := solid l m (‖k‖⁻¹ • k)

@[fun_prop] theorem measurable_Y (l m : ℕ) : Measurable (Y l m) := by unfold Y; /-> ⊢ Measurable fun k => solid l m (‖k‖⁻¹ • k) -/ fun_prop

theorem Y_bounded (l m : ℕ) : ∃ C, ∀ k, ‖Y l m k‖ ≤ C := by
  obtain ⟨C, h⟩ := (isCompact_closedBall (0 : Momentum) 1).exists_bound_of_continuousOn
    (continuous_solid l m).continuousOn
  --> C : ℝ;  h : ∀ x ∈ Metric.closedBall 0 1, ‖solid l m x‖ ≤ C
  exact ⟨C, fun k => h _ (inv_norm_smul_mem_unitClosedBall k)⟩

theorem Y_out {l m : ℕ} (h : m ∉ ms l) (k : Momentum) : Y l m k = 0 := solid_out h _

@[simp] theorem Y_zero (k : Momentum) : Y 0 0 k = 1 := solid_zero _

theorem Y_one (i : Fin 3) (k : Momentum) : Y 1 i k = k i / ‖k‖ := by simp [Y, div_eq_inv_mul]

theorem Y_neg (l m : ℕ) (k : Momentum) : Y l m (-k) = (-1) ^ l * Y l m k := by
  rw [Y, Y, ← solid_smul]; /-> ⊢ solid l m (‖-k‖⁻¹ • -k) = solid l m (-1 • ‖k‖⁻¹ • k) -/ simp

theorem Y_mul {a : ℕ} {s : Finset ℕ} (hs : ∀ c, c = a + 1 ∨ a = c + 1 → c ∈ s) (i j : ℕ) {k : Momentum} (hk : k ≠ 0) :
    Y a i k * Y 1 j k = ∑ c ∈ s, (2 * c + 1) * gaunt a 1 c * ∑ m ∈ ms c, tj a 1 c i j m * Y c m k := by
  by_cases h : i ∉ ms a ∨ j ∉ ms 1
  --> h : i ∉ ms a ∨ j ∉ ms 1
  · rcases h with h | h <;> simp [tj_out₁ h, tj_out₂ h, Y_out h]
  --> h : ¬(i ∉ ms a ∨ j ∉ ms 1)
  simp only [not_or, not_not] at h
  --> h : i ∈ ms a ∧ j ∈ ms 1
  rw [sum_eq_of_support (t := tris a 1)]
  --> ⊢ Y a i k * Y 1 j k = ∑ x ∈ tris a 1, (2 * ↑x + 1) * gaunt a 1 x * ∑ m ∈ ms x, tj a 1 x i j m * Y x m k
  · simpa [Aux.Yc, Y, mul_sum, mul_assoc] using
      DFunLike.congr_fun (Aux.Yc_mul _ _ Aux.avg_Yc₂ Aux.avg_Yc₃ Aux.avg_nonneg Aux.eq_zero_of_avg Aux.sum_Yc_one h.1 h.2)
        ⟨‖k‖⁻¹ • k, by simp [norm_smul, hk]⟩
  --> ⊢ ∀ (x : ℕ), (2 * ↑x + 1) * gaunt a 1 x * ∑ m ∈ ms x, tj a 1 x i j m * Y x m k ≠ 0 → (x ∈ s ↔ x ∈ tris a 1)
  · intro c h
    --> c : ℕ;  h : (2 * ↑c + 1) * gaunt a 1 c * ∑ m ∈ ms c, tj a 1 c i j m * Y c m k ≠ 0
    --> ⊢ c ∈ s ↔ c ∈ tris a 1
    have := not_imp_comm.1 gaunt_eq_zero (right_ne_zero_of_mul (left_ne_zero_of_mul h))
    --> this : Tri a 1 c ∧ (a + 1 + c) % 2 = 0
    exact iff_of_true (hs c (by omega)) (mem_tris.2 this.1)

theorem integral_Y₃ (f : ℝ → ℝ) (a b c i j m : ℕ) : ∫ k : Momentum, f ‖k‖ * (Y a i k * Y b j k * Y c m k) =
    (∫ r in Set.Ioi 0, r ^ 2 * f r) * (4 * Real.pi * gaunt a b c * tj a b c i j m) := by
  rw [← integral_solid₃]; /-> ⊢ … = … * ∫ (n : ↑S2), solid a i ↑n * solid b j ↑n * solid c m ↑n ∂area -/ exact polar f fun n => solid a i n * solid b j n * solid c m n

theorem integral_Y₂ (f : ℝ → ℝ) (a b i j : ℕ) : ∫ k : Momentum, f ‖k‖ * (Y a i k * Y b j k) =
    (∫ r in Set.Ioi 0, r ^ 2 * f r) * (4 * Real.pi / (2 * a + 1) * kd a b i j) := by
  rw [← integral_solid₂]; /-> ⊢ … = … * ∫ (n : ↑S2), solid a i ↑n * solid b j ↑n ∂area -/ exact polar f fun n => solid a i n * solid b j n

end
end SU2
end

section -- SU2.Total
/-! The states (χ, Pχ, Hχ) of a multiplet, coupled to a total spin, and what happens to them when a phonon is added. -/

namespace SU2
open Finset
open scoped RealInnerProductSpace
open Fock (Ch fuse)
noncomputable section
set_option maxHeartbeats 200000

/-- `[[a b]_c [d e]_f]_k` in terms of `[[a d]_g [b e]_h]_k` (Edmonds 6.4.2). -/
theorem cpl_ninej {M : Type*} [AddCommGroup M] [Module ℝ M] {a b c d e f k : ℕ} {s t : Finset ℕ}
    (hs : ∀ g, Tri a d g → g ∈ s) (ht : ∀ h, Tri b e h → h ∈ t) (X : ℕ → ℕ → ℕ → ℕ → M) (m : ℕ) :
    cpl c f k (fun ic jf => cpl a b c (fun ia ib => cpl d e f (X ia ib) jf) ic) m =
      ∑ g ∈ s, ∑ h ∈ t, (sd c * sd f * sd g * sd h * ninej a b c d e f g h k) •
        cpl g h k (fun ig ih => cpl a d g (fun ia jd => cpl b e h (fun ib je => X ia ib jd je) ih) ig) m := by
  have (g h ig ih : ℕ) : cpl c f k (fun ic jf => cpl a b c (fun ia ib => cpl d e f (fun jd je =>
      cg b e h ib je ih * cg a d g ia jd ig) jf) ic) m =
      sd c * sd f * sd g * sd h * ninej a b c d e f g h k * cg g h k ig ih m := by
    rw [cg, mul_mul_mul_comm _ (ninej ..), ← tj_ninej]
    --> ⊢ … = sd c * sd f * sd g * sd h * ((-1) ^ (g + h + k) * sd k) * ∑ ia ∈ ms a, ∑ ib ∈ ms b, ∑ ic ∈ ms c, ∑ jd ∈ ms d, ∑ je ∈ ms e, ∑ jf ∈ ms f, tj a b c ia ib ic * tj d e f jd je jf * (tj a d g ia jd ig * tj b e h ib je ih * tj c f k ic jf m)
    simp only [cpl, cg, smul_eq_mul]; sum_front; sum_match sgn_ring
  rw [cpl_congr fun ic _ jf _ => cpl_congr (fun ia ha ib hb => cpl_congr (fun jd hd je he => by
    --> ic : ℕ;  x✝¹ : ic ∈ ms c;  jf : ℕ;  x✝ : jf ∈ ms f;  ia : ℕ;  ha : ia ∈ ms a;  ib : ℕ;  hb : ib ∈ ms b
    --> jd : ℕ;  hd : jd ∈ ms d;  je : ℕ;  he : je ∈ ms e  ⊢ X ia ib jd je = ?m.311 ic jf ia ib jd je
    rw [cpl_inv (X ia · jd ·) ht hb he, sum_congr rfl fun h _ => sum_congr rfl fun ih _ => by
      --> h : ℕ;  x✝¹ : h ∈ t;  ih : ℕ;  x✝ : ih ∈ ms h
      --> ⊢ cg b e h ib je ih • cpl b e h (fun x1 x2 => X ia x1 jd x2) ih = ?m.355 h ih
      rw [cpl_inv (fun ia jd => cpl b e h (X ia · jd ·) ih) hs ha hd]]) jf) ic]
  --> ⊢ cpl c f k (fun ic jf => cpl a b c (fun ia ib => cpl d e f (fun jd je => ∑ h ∈ t, ∑ ih ∈ ms h, cg b e h ib je ih • ∑ c ∈ s, ∑ m ∈ ms c, cg a d c ia jd m • cpl a d c (fun ia jd => cpl b e h (fun x1 x2 => X ia x1 jd x2) ih) m) jf) ic) m = …
  simp only [smul_sum, smul_smul, cpl_sum, cpl_smul_const, this]
  --> ⊢ ∑ x ∈ t, ∑ x_1 ∈ ms x, ∑ x_2 ∈ s, ∑ x_3 ∈ ms x_2, (sd c * sd f * sd x_2 * sd x * ninej a b c d e f x_2 x k * cg x_2 x k x_3 x_1 m) • cpl a d x_2 (fun ia jd => cpl b e x (fun x1 x2 => X ia x1 jd x2) x_1) x_3 = …
  sum_pull g _; sum_pull h _
  --> g : ℕ;  x✝¹ : g ∈ s;  h : ℕ;  x✝ : h ∈ t
  --> ⊢ ∑ a2 ∈ ms h, ∑ x ∈ ms g, (sd c * sd f * sd g * sd h * ninej a b c d e f g h k * cg g h k x a2 m) • cpl a d g (fun ia jd => cpl b e h (fun x1 x2 => X ia x1 jd x2) a2) x = …
  rw [cpl]; sum_front; /-> ⊢ … = ∑ x ∈ ms g, ∑ x_1 ∈ ms h, … • cg g h k x x_1 m • cpl a d g (fun ia jd => cpl b e h (fun ib je => X ia ib jd je) x_1) x -/ sum_match rw [mul_smul]

/-- The operators 1, P, H have the degrees 0, 1, 2, and the rank `degree % 2`. -/
def ch (μ q : ℕ) : Ch := if μ = 0 then .S else if μ = 1 then .P (Fin.ofNat 3 q) else .H

def idx : Ch → ℕ
  | .S => 0
  | .P j => j
  | .H => 0

@[simp] theorem ch_zero (q : ℕ) : ch 0 q = .S := rfl
@[simp] theorem ch_one (j : Fin 3) : ch 1 j = .P j := by simp [ch]
@[simp] theorem ch_two (q : ℕ) : ch 2 q = .H := rfl

theorem idx_mem : ∀ x : Ch, x.deg < 3 ∧ idx x ∈ ms (x.deg % 2) := by decide

theorem deg_ch : ∀ {μ}, μ < 3 → ∀ q, (ch μ q).deg = μ
  | 0, _, _ | 1, _, _ | 2, _, _ => rfl

theorem idx_ch : ∀ μ < 3, ∀ q ∈ ms (μ % 2), idx (ch μ q) = q := by decide

/-- `O_γ = ∑ fw α β [O_α O_β]` over `α + β = γ`. -/
def fw (α β : ℕ) : ℝ := if α = 1 ∧ β = 1 then 2 * sd 1 else 1

theorem fuse_ch {M : Type} [AddCommGroup M] [Module ℝ M] (X : Ch → Ch → M) {γ q : ℕ} (h : γ < 3) (hq : q ∈ ms (γ % 2)) :
    fuse X (ch γ q) =
      ∑ α ∈ range (γ + 1), fw α (γ - α) • cpl (α % 2) ((γ - α) % 2) (γ % 2) (fun i j => X (ch α i) (ch (γ - α) j)) q := by
  obtain rfl | rfl | rfl : γ = 0 ∨ γ = 1 ∨ γ = 2 := by omega
  --> ⊢ fuse X (ch 0 q) = ∑ α ∈ range (0 + 1), fw α (0 - α) • cpl (α % 2) ((0 - α) % 2) (0 % 2) (fun i j => X (ch α i) (ch (0 - α) j)) q
  · simp [fuse, fw, cpl_zero_left _ hq]
  --> ⊢ fuse X (ch 1 q) = ∑ α ∈ range (1 + 1), fw α (1 - α) • cpl (α % 2) ((1 - α) % 2) (1 % 2) (fun i j => X (ch α i) (ch (1 - α) j)) q
  · lift q to Fin 3 using mem_ms.1 hq
    --> q : Fin 3;  hq : ↑q ∈ ms (1 % 2)
    --> ⊢ fuse X (ch 1 ↑q) = ∑ α ∈ range (1 + 1), fw α (1 - α) • cpl (α % 2) ((1 - α) % 2) (1 % 2) … ↑q
    simp [fuse, fw, sum_range_succ, cpl_zero_left, cpl_zero_right, add_comm]
  --> ⊢ fuse X (ch 2 q) = ∑ α ∈ range (2 + 1), fw α (2 - α) • cpl (α % 2) ((2 - α) % 2) (2 % 2) (fun i j => X (ch α i) (ch (2 - α) j)) q
  · obtain rfl : q = 0 := by simpa using hq
    --> ⊢ fuse X (ch 2 0) = ∑ α ∈ range (2 + 1), fw α (2 - α) • cpl (α % 2) ((2 - α) % 2) (2 % 2) … 0
    simp [fuse, fw, sum_range_succ, cpl_scalar, sum_ms_one, mul_smul]
    --> ⊢ X Ch.H Ch.S + X Ch.S Ch.H + 2 • ∑ j, X (Ch.P j) (Ch.P j) = X Ch.S Ch.H + 2 • ∑ j, X (Ch.P j) (Ch.P j) + X Ch.H Ch.S
    abel

/-- The coefficient of `[[a O]_A L]_C` in `[[a l]_c [O o]]_C`, for operators of the ranks `i` and `k`. -/
def coef (i k a l c A L C : ℕ) : ℝ :=
  fw i k * (sd c * sd ((i + k) % 2) * sd A) * (ninej a l c i k ((i + k) % 2) A L C * redY L k l)

section
variable {i k a l c A L C : ℕ}

theorem tri_of_coef (h : coef i k a l c A L C ≠ 0) : Tri A L C ∧ Tri L k l ∧ (L + k + l) % 2 = 0 :=
  have h := mul_ne_zero_iff.1 (right_ne_zero_of_mul h)
  ⟨(tri_of_ninej h.1).2.2.1, not_imp_comm.1 redY_eq_zero h.2⟩

theorem redY_one_eq (h : l = L + 1 ∨ L = l + 1) : redY L 1 l = √(max l L : ℕ) := by
  rw [redY_one]; /-> ⊢ (if L = l + 1 then √↑L else if l = L + 1 then √↑l else 0) = √↑(max l L) -/ split_ifs <;> first | omega | (congr 2; omega)

theorem coef_zero_zero (h : Tri a l c) : coef 0 0 a l c a l c = 1 := by
  have := node_id a l c
  --> this : node a a 0 l l 0 c c 0 = tri a l c * sd c / (sd a * sd l)
  rw [node, ninej_transpose, ninej_cyc_rows, h.tri] at this
  --> this : sd c * sd c * sd 0 * ninej a l c 0 0 0 a l c = 1 * sd c / (sd a * sd l)
  simp only [coef, fw, redY_zero]
  --> ⊢ (if 0 = 1 ∧ 0 = 1 then 2 * sd 1 else 1) * (sd c * sd ((0 + 0) % 2) * sd a) * (ninej a l c 0 0 ((0 + 0) % 2) a l c * if True then sd l else 0) = 1
  norm_num
  --> ⊢ sd c * sd a * (ninej a l c 0 0 0 a l c * sd l) = 1
  rw [sd_zero] at this
  --> this : sd c * sd c * 1 * ninej a l c 0 0 0 a l c = 1 * sd c / (sd a * sd l)
  field_simp [sd_ne] at this
  --> this : sd c * ninej a l c 0 0 0 a l c * sd a * sd l = 1
  linear_combination this

theorem coef_zero_one : coef 0 1 a l c a L C = sd c * redY L 1 l * ((-1) ^ (a + l + C + 1) * sixj a l c 1 C L) := by
  rw [coef, ninej_cyc_cols, ← ninej_cyc_rows, ninej_transpose, ninej_zero, fw, if_neg (by decide), sixj_swap₁₃, sixj_flip₁₃]
  --> ⊢ 1 * (sd c * sd ((0 + 1) % 2) * sd a) * ((-1) ^ (l + 1 + C + a) * sixj a l c 1 C L / (sd 1 * sd a) * redY L 1 l) = …
  field_simp [sd_ne]; /-> ⊢ … * redY L 1 l = sixj a l c 1 C L * redY L 1 l * (-1) ^ (a + l + C + 1) -/ sgn_ring

theorem coef_one_zero : coef 1 0 a l c A l C = sd A * sd c * ((-1) ^ (l + c + A + 1) * sixj l c a 1 A C) := by
  rw [coef, ← ninej_cyc_cols, ← ninej_cyc_rows, ninej_transpose, ninej_zero, fw, if_neg (by decide), sixj_swap₁₃, sixj_flip₁₃,
    redY_zero, if_pos rfl]
  --> ⊢ 1 * (sd c * sd ((1 + 0) % 2) * sd A) * ((-1) ^ (c + (1 + 0) % 2 + A + l) * sixj l c a ((1 + 0) % 2) A C / (sd ((1 + 0) % 2) * sd l) * sd l) = …
  field_simp [sd_ne]; /-> ⊢ … = sixj l c a ((1 + 0) % 2) A C * (-1) ^ (l + c + A + 1) -/ sgn_ring

theorem coef_one_one : coef 1 1 a l c A L c = 2 * sd A * redY L 1 l * ((-1) ^ (c + a + L + 1) * sixj c a l 1 L A) := by
  rw [coef, ← ninej_cyc_rows, ninej_transpose, ninej_zero, fw, if_pos (by decide), sixj_swap₁₃, sixj_flip₁₃, sd_zero]
  --> ⊢ 2 * sd 1 * (sd c * 1 * sd A) * ((-1) ^ (a + 1 + L + c) * sixj c a l 1 L A / (sd 1 * sd c) * redY L 1 l) = …
  field_simp [sd_ne]; /-> ⊢ … * redY L 1 l = sixj c a l 1 L A * redY L 1 l * (-1) ^ (c + a + L + 1) -/ sgn_ring

end

variable {V : Type} [AddCommGroup V] [Module ℝ V] {ι : Type} {μ J K M : ℕ}

theorem fuse_sum (s : Finset ι) (X : ι → Ch → Ch → V) (x : Ch) : fuse (fun α β => ∑ i ∈ s, X i α β) x = ∑ i ∈ s, fuse (X i) x := by
  cases x <;> simp only [fuse, sum_add_distrib, smul_sum, sum_comm (s := s)]

theorem fuse_add (X Y : Ch → Ch → V) (x : Ch) : fuse (fun α β => X α β + Y α β) x = fuse X x + fuse Y x := by
  simpa using fuse_sum univ ![X, Y] x

theorem fuse_smul (r : ℝ) (X : Ch → Ch → V) (x : Ch) : fuse (fun α β => r • X α β) x = r • fuse X x :=
  (Fock.map_fuse (r • .id) X x).symm

theorem fuse_cpl {a b c m : ℕ} {x : Ch} (X : Ch → Ch → ℕ → ℕ → V) :
    fuse (fun α β => cpl a b c (X α β) m) x = cpl a b c (fun i j => fuse (X · · i j) x) m := by simp only [cpl, fuse_sum, fuse_smul]

theorem fuse_unit (X : Ch → V) (x : Ch) : fuse (fun α β => if β.deg = 0 then X α else 0) x = X x := by
  cases x <;> simp [fuse, Ch.deg]

theorem fuse_ite (p : Prop) [Decidable p] (X : Ch → Ch → V) (x : Ch) :
    fuse (fun α β => if p then X α β else 0) x = if p then fuse X x else 0 := by
  split_ifs
  --> h✝ : p  ⊢ fuse (fun α β => X α β) x = fuse X x
  exacts [rfl, fuse_sum (ι := ℕ) ∅ 0 x]

def tot (μ J K : ℕ) (Y : ℕ → Ch → V) : ℕ → V := cpl J (μ % 2) K fun m i => Y m (ch μ i)

theorem tot_sum (s : Finset ι) (Y : ι → ℕ → Ch → V) : tot μ J K (fun m x => ∑ i ∈ s, Y i m x) M = ∑ i ∈ s, tot μ J K (Y i) M :=
  cpl_sum ..

theorem exists_of_cpl {a b c m : ℕ} {X : ℕ → ℕ → V} (h : cpl a b c X m ≠ 0) : Tri a b c ∧ ∃ i j, X i j ≠ 0 :=
  ⟨not_imp_comm.1 (cpl_eq_zero X m) h, by contrapose! h; /-> h : ∀ (i j : ℕ), X i j = 0  ⊢ cpl a b c X m = 0 -/ simp [cpl, h]⟩

/-- `C_k`, for the rank `k` of `β`, applied to the angular part of `U l m`. -/
def opC (U : ℕ → ℕ → V) (l m : ℕ) (β : Ch) : V :=
  ∑ L ∈ tris l (β.deg % 2), ∑ n ∈ ms L, (tj L (β.deg % 2) l n (idx β) m * redY L (β.deg % 2) l) • U L n

theorem opC_zero (U : ℕ → ℕ → V) (β : Ch) : opC U 0 0 β = (sd (β.deg % 2))⁻¹ • U (β.deg % 2) (idx β) := by
  have : redY (β.deg % 2) (β.deg % 2) 0 = 1 := by cases β <;> simp [Ch.deg, redY_zero, redY_one]
  simp [opC, tris, this, tj_zero₃, div_eq_mul_inv, mul_smul, kd_comm _ _ _ (idx β), sum_kd_smul (idx_mem β).2]

theorem tot_opC {l L n : ℕ} (h : μ < 3) (hL : L ∈ tris l (μ % 2)) (hn : n ∈ ms L) (U : ℕ → ℕ → V) :
    tot μ l L (opC U l) n = (redY L (μ % 2) l / sd L) • U L n := by
  rw [tot, cpl_congr fun _ _ i hi => by rw [opC, deg_ch h, idx_ch μ h i hi]]
  --> ⊢ cpl l (μ % 2) L (fun x i => ∑ L ∈ tris l (μ % 2), ∑ n ∈ ms L, (tj L (μ % 2) l n i x * redY L (μ % 2) l) • U L n) n = (redY L (μ % 2) l / sd L) • U L n
  simp only [cpl_sum, cpl_smul_const, cpl_tj, (mem_tris.1 hL).tri, one_mul, div_eq_mul_inv, mul_smul, sum_kd_smul hn,
    sum_ite_eq, if_pos hL, smul_comm (redY ..)]

theorem tot_fuse (h : μ < 3) (a l c C M : ℕ) (U : ℕ → ℕ → ℕ → V →ₗ[ℝ] V) (Y : ℕ → Ch → V) :
    tot μ c C (fun m => fuse fun α β => cpl a l c (fun i j => opC (U β.deg) l j β (Y i α)) m) M =
    ∑ α ∈ range (μ + 1), ∑ A ∈ tris a (α % 2), ∑ L ∈ tris l ((μ - α) % 2),
      coef (α % 2) ((μ - α) % 2) a l c A L C • cpl A L C (fun i n => U (μ - α) L n (tot α a A Y i)) M := by
  rw [tot, cpl_congr fun _ _ _ hi => fuse_ch _ h hi, cpl_sum]
  --> ⊢ ∑ x ∈ range (μ + 1), cpl c (μ % 2) C (fun x_1 x_2 => fw x (μ - x) • cpl (x % 2) ((μ - x) % 2) (μ % 2) (fun i j => cpl a l c (fun i_1 j_1 => (opC (U (ch (μ - x) j).deg) l j_1 (ch (μ - x) j)) (Y i_1 (ch x i))) x_1) x_2) M = …
  sum_pull α e
  --> α : ℕ;  e : α ∈ range (μ + 1)
  --> ⊢ cpl c (μ % 2) C (fun x x_1 => fw α (μ - α) • cpl (α % 2) ((μ - α) % 2) (μ % 2) (fun i j => cpl a l c (fun i_1 j_1 => (opC (U (ch (μ - α) j).deg) l j_1 (ch (μ - α) j)) (Y i_1 (ch α i))) x) x_1) M = …
  obtain ⟨h1, h2, h3⟩ : μ - α < 3 ∧ (α % 2 + (μ - α) % 2) % 2 = μ % 2 ∧ (α = 1 ∧ μ - α = 1 ↔ α % 2 = 1 ∧ (μ - α) % 2 = 1) := by
    have := mem_range.1 e; /-> this : α < μ + 1 -/ omega
  simp only [cpl_smul, deg_ch h1]
  --> ⊢ fw α (μ - α) • cpl c (μ % 2) C (fun i => cpl (α % 2) ((μ - α) % 2) (μ % 2) fun i_1 j => cpl a l c (fun i j_1 => (opC (U (μ - α)) l j_1 (ch (μ - α) j)) (Y i (ch α i_1))) i) M = …
  rw [cpl_congr fun _ _ _ _ => cpl_comm .., cpl_ninej (fun _ => mem_tris.2) fun _ => mem_tris.2]
  --> ⊢ fw α (μ - α) • ∑ g ∈ tris a (α % 2), ∑ h ∈ tris l ((μ - α) % 2), (sd c * sd (μ % 2) * sd g * sd h * ninej a l c (α % 2) ((μ - α) % 2) (μ % 2) g h C) • cpl g h C (fun ig ih => cpl a (α % 2) g (fun ia jd => cpl l ((μ - α) % 2) h (fun ib je => (opC (U (μ - α)) l ib (ch (μ - α) je)) (Y ia (ch α jd))) ih) ig) M = …
  simp only [smul_sum]
  --> ⊢ ∑ x ∈ tris a (α % 2), ∑ x_1 ∈ tris l ((μ - α) % 2), fw α (μ - α) • (sd c * sd (μ % 2) * sd x * sd x_1 * ninej a l c (α % 2) ((μ - α) % 2) (μ % 2) x x_1 C) • cpl x x_1 C (fun ig ih => cpl a (α % 2) x (fun ia jd => cpl l ((μ - α) % 2) x_1 … ih) ig) M = …
  sum_pull A _; sum_pull L hL
  --> A : ℕ;  x✝ : A ∈ tris a (α % 2);  L : ℕ;  hL : L ∈ tris l ((μ - α) % 2)
  --> ⊢ fw α (μ - α) • (sd c * sd (μ % 2) * sd A * sd L * ninej a l c (α % 2) ((μ - α) % 2) (μ % 2) A L C) • cpl A L C (fun ig ih => cpl a (α % 2) A (fun ia jd => cpl l ((μ - α) % 2) L … ih) ig) M = …
  rw [cpl_congr fun i _ n hn => show _ = (redY L ((μ - α) % 2) l / sd L) • U (μ - α) L n (tot α a A Y i) by
    rw [← LinearMap.smul_apply, ← tot_opC h1 hL hn, tot, tot, map_cpl]; /-> ⊢ … = cpl a (α % 2) A (fun i j => (cpl l ((μ - α) % 2) L (fun m i => opC (U (μ - α)) l m (ch (μ - α) i)) n) (Y i (ch α j))) i -/ simp only [cpl_apply],
    cpl_smul, smul_smul, smul_smul]
  --> ⊢ (fw α (μ - α) * … * (redY L ((μ - α) % 2) l / sd L)) • … = coef (α % 2) ((μ - α) % 2) a l c A L C • cpl A L C (fun i n => (U (μ - α) L n) (tot α a A Y i)) M
  simp only [coef, h2, fw, h3]
  --> ⊢ ((if α % 2 = 1 ∧ (μ - α) % 2 = 1 then 2 * sd 1 else 1) * … * (redY L ((μ - α) % 2) l / sd L)) • … = ((if α % 2 = 1 ∧ (μ - α) % 2 = 1 then 2 * sd 1 else 1) * (sd c * sd (μ % 2) * sd A) * (ninej a l c (α % 2) ((μ - α) % 2) (μ % 2) A L C * redY L ((μ - α) % 2) l)) • …
  congr 1; /-> ⊢ … * (redY L ((μ - α) % 2) l / sd L) = … * … -/ field_simp [sd_ne]

variable {E : Type} [NormedAddCommGroup E] [InnerProductSpace ℝ E] (T : E →ₗ[ℝ] E)

def avg (K : ℕ) (Y : ℕ → E) : ℝ := (∑ M ∈ ms K, ⟪Y M, T (Y M)⟫) / (2 * K + 1)

theorem sum_cpl_cpl {A L A' L' : ℕ} (G : ℕ → ℕ → ℝ) :
    (∑ M ∈ ms K, cpl A L K (fun i m => cpl A' L' K (fun j n => kd L L' m n * G i j) M) M) / (2 * K + 1) =
      if L = L' ∧ A = A' then tri A L K * ((∑ i ∈ ms A, G i i) / (2 * A + 1)) else 0 := by
  rcases ne_or_eq L L' with e | rfl
  --> e : L ≠ L'
  · simp [kd_ne e, e]
  --> ⊢ (∑ M ∈ ms K, cpl A L K (fun i m => cpl A' L K (fun j n => kd L L m n * G i j) M) M) / (2 * ↑K + 1) = if L = L ∧ A = A' then … else 0
  trans ∑ i ∈ ms A, ∑ j ∈ ms A', (∑ m ∈ ms L, ∑ M ∈ ms K, tj A L K i m M * ∑ n ∈ ms L, kd L L m n * tj A' L K j n M) *
    ((-1) ^ (A + A') * G i j)
  --> ⊢ … = ∑ i ∈ ms A, ∑ j ∈ ms A', (∑ m ∈ ms L, ∑ M ∈ ms K, tj A L K i m M * ∑ n ∈ ms L, kd L L m n * tj A' L K j n M) * ((-1) ^ (A + A') * G i j)
  · rw [div_eq_iff (by positivity), ← sd_sq]
    --> ⊢ ∑ M ∈ ms K, … = (∑ i ∈ ms A, …) * sd K ^ 2
    simp only [cpl, cg, smul_eq_mul]; sum_front; /-> ⊢ ∑ x ∈ ms K, ∑ x_1 ∈ ms A, ∑ x_2 ∈ ms L, ∑ x_3 ∈ ms A', ∑ i ∈ ms L, (-1) ^ (A + L + K) * sd K * tj A L K x_1 x_2 x * ((-1) ^ (A' + L + K) * sd K * tj A' L K x_3 i x * (kd L L x_2 i * G x_1 x_3)) = ∑ x ∈ ms A, ∑ x_1 ∈ ms A', ∑ x_2 ∈ ms L, ∑ x_3 ∈ ms K, ∑ i ∈ ms L, tj A L K x x_2 x_3 * (kd L L x_2 i * tj A' L K x_1 i x_3) * ((-1) ^ (A + A') * G x x_1) * sd K ^ 2 -/ sum_match sgn_ring
  --> ⊢ ∑ i ∈ ms A, ∑ j ∈ ms A', (∑ m ∈ ms L, ∑ M ∈ ms K, tj A L K i m M * ∑ n ∈ ms L, kd L L m n * tj A' L K j n M) * ((-1) ^ (A + A') * G i j) = …
  simp only [fun j m M => sum_kd_mul_of (a := L) (i := m) (tj A' L K j · M) tj_out₂, tj_orth₁]
  --> ⊢ ∑ x ∈ ms A, ∑ x_1 ∈ ms A', tri A L K * kd A A' x x_1 / (2 * ↑A + 1) * ((-1) ^ (A + A') * G x x_1) = if True ∧ A = A' then … else 0
  rcases ne_or_eq A A' with e | rfl
  --> e : A ≠ A'
  · simp [kd_ne e, e]
  --> ⊢ ∑ x ∈ ms A, ∑ x_1 ∈ ms A, tri A L K * kd A A x x_1 / (2 * ↑A + 1) * ((-1) ^ (A + A) * G x x_1) = if True ∧ A = A then … else 0
  rw [if_pos ⟨trivial, rfl⟩, ← sum_congr rfl fun i hi => sum_kd_mul hi (G i)]
  --> ⊢ … = tri A L K * ((∑ i ∈ ms A, ∑ j ∈ ms A, kd A A i j * G i j) / (2 * ↑A + 1))
  simp only [div_eq_mul_inv]; sum_front; /-> ⊢ ∑ x ∈ ms A, ∑ x_1 ∈ ms A, tri A L K * kd A A x x_1 * (2 * ↑A + 1)⁻¹ * ((-1) ^ (A + A) * G x x_1) = ∑ x ∈ ms A, ∑ i ∈ ms A, tri A L K * (kd A A x i * G x i * (2 * ↑A + 1)⁻¹) -/ sum_match sgn_ring

theorem sum_inner_cpl {A L A' L' : ℕ} {X Y : ℕ → ℕ → E} {G : ℕ → ℕ → ℝ}
    (h : ∀ i m j n, ⟪X i m, T (Y j n)⟫ = kd L L' m n * G i j) :
    (∑ M ∈ ms K, ⟪cpl A L K X M, T (cpl A' L' K Y M)⟫) / (2 * K + 1) =
      if L = L' ∧ A = A' then tri A L K * ((∑ i ∈ ms A, G i i) / (2 * A + 1)) else 0 := by
  simp only [inner_cpl_left]
  --> ⊢ (∑ x ∈ ms K, cpl A L K (fun i j => ⟪X i j, T (cpl A' L' K Y x)⟫) x) / (2 * ↑K + 1) = …
  simp only [map_cpl, inner_cpl_right, h, sum_cpl_cpl]

theorem avg_sum {s : Finset ι} {A L : ι → ℕ} {F : ι → ℕ → E →ₗ[ℝ] E} (ω : ι → ι → ℝ) (Y : ι → ℕ → E)
    (h : ∀ i j m n x z, ⟪F i m x, T (F j n z)⟫ = kd (L i) (L j) m n * (ω i j * ⟪x, T z⟫))
    (ht : ∀ i ∈ s, Tri (A i) (L i) K) (inj : ∀ i ∈ s, ∀ j ∈ s, ω i j ≠ 0 → L i = L j ∧ A i = A j → j = i) :
    avg T K (fun M => ∑ i ∈ s, cpl (A i) (L i) K (fun a m => F i m (Y i a)) M) = ∑ i ∈ s, ω i i * avg T (A i) (Y i) := by
  simp only [avg, sum_inner]
  --> ⊢ (∑ x ∈ ms K, ∑ i ∈ s, ⟪cpl (A i) (L i) K (fun a m => (F i m) (Y i a)) x, T (∑ i ∈ s, cpl (A i) (L i) K (fun a m => (F i m) (Y i a)) x)⟫) / (2 * ↑K + 1) = ∑ i ∈ s, ω i i * ((∑ M ∈ ms (A i), ⟪Y i M, T (Y i M)⟫) / (2 * ↑(A i) + 1))
  simp only [map_sum, inner_sum, sum_comm (s := ms K), sum_div s]
  --> ⊢ ∑ x ∈ s, ∑ i ∈ s, (∑ x_1 ∈ ms K, ⟪cpl (A x) (L x) K (fun a m => (F x m) (Y x a)) x_1, T (cpl (A i) (L i) K (fun a m => (F i m) (Y i a)) x_1)⟫) / (2 * ↑K + 1) = …
  sum_pull i hi
  --> i : ι;  hi : i ∈ s
  --> ⊢ ∑ i_1 ∈ s, (∑ x ∈ ms K, ⟪cpl (A i) (L i) K (fun a m => (F i m) (Y i a)) x, T (cpl (A i_1) (L i_1) K (fun a m => (F i_1 m) (Y i_1 a)) x)⟫) / (2 * ↑K + 1) = …
  rw [sum_congr rfl fun j _ => sum_inner_cpl T fun a m b n => h i j m n (Y i a) (Y j b), sum_eq_single_of_mem i hi, if_pos ⟨rfl, rfl⟩,
    (ht i hi).tri, one_mul, ← mul_sum, mul_div_assoc]
  --> ⊢ ∀ b ∈ s, b ≠ i → (if L i = L b ∧ A i = A b then tri (A i) (L i) K * ((∑ i_1 ∈ ms (A i), ω i b * ⟪Y i i_1, T (Y b i_1)⟫) / (2 * ↑(A i) + 1)) else 0) = 0
  exact fun j hj e => ite_eq_right_iff.2 fun t => by simp [not_imp_comm.1 (inj i hi j hj · t) e]

end
end SU2
end

section -- Fock.Dom
/-! The concrete one-body space `Dom Λ E = L²(ball Λ; E)`, where `E` is a space of dummy labels. -/

open scoped RealInnerProductSpace
open MeasureTheory Problem

noncomputable section

namespace Fock

abbrev ballVol (Λ : ℝ) : Measure Momentum := volume.restrict (Metric.ball 0 Λ)

instance isFiniteMeasure_ballVol (Λ : ℝ) : IsFiniteMeasure (ballVol Λ) :=
  isFiniteMeasure_restrict.2 measure_ball_lt_top.ne

theorem ballVol_preserving (Λ : ℝ) (R : Momentum ≃ₗᵢ[ℝ] Momentum) :
    MeasurePreserving R (ballVol Λ) (ballVol Λ) := by
  simpa using R.measurePreserving.restrict_preimage (measurableSet_ball (x := 0) (ε := Λ))

theorem integral_ballVol_comp (Λ : ℝ) (R : Momentum ≃ₗᵢ[ℝ] Momentum) (w : Momentum → ℝ) :
    ∫ k, w (R k) ∂ballVol Λ = ∫ k, w k ∂ballVol Λ :=
  (ballVol_preserving Λ R).integral_comp R.toHomeomorph.measurableEmbedding w

theorem memLp_ballVol {E : Type} [NormedAddCommGroup E] {w : Momentum → E} (h : Continuous w)
    (p : ENNReal) (Λ : ℝ) : MemLp w p (ballVol Λ) := by
  obtain ⟨C, hC⟩ := (isCompact_closedBall (0 : Momentum) Λ).exists_bound_of_continuousOn h.continuousOn
  --> C : ℝ;  hC : ∀ x ∈ Metric.closedBall 0 Λ, ‖w x‖ ≤ C
  exact .of_bound h.aestronglyMeasurable C
    (ae_restrict_of_forall_mem measurableSet_ball fun k hk => hC k (Metric.ball_subset_closedBall hk))

structure DomPkg (Λ : ℝ) (E : Type) [NormedAddCommGroup E] [InnerProductSpace ℝ E] : Type 1 where
  V : Type
  [grp : NormedAddCommGroup V]
  [ips : InnerProductSpace ℝ V]
  cpl : CompleteSpace E → CompleteSpace V
  of : (Momentum → E) → V
  surj : ∀ f, ∃ u, MemLp u 2 (ballVol Λ) ∧ of u = f
  congr : ∀ u w, u =ᵐ[ballVol Λ] w → of u = of w
  inner : ∀ u w, MemLp u 2 (ballVol Λ) → MemLp w 2 (ballVol Λ) → ⟪of u, of w⟫ = ∫ k, ⟪u k, w k⟫ ∂ballVol Λ
  mul : ∀ w : Momentum → ℝ, ∃ L : V →L[ℝ] V, MemLp w ⊤ (ballVol Λ) →
    ∀ u, MemLp u 2 (ballVol Λ) → L (of u) = of fun k => w k • u k
  rot : ∀ R : Momentum ≃ₗᵢ[ℝ] Momentum, ∃ L : V →ₗ[ℝ] V,
    ∀ u, MemLp u 2 (ballVol Λ) → L (of u) = of fun k => u (R k)

attribute [local instance] DomPkg.grp DomPkg.ips

theorem DomPkg.nonempty (Λ : ℝ) (E : Type) [NormedAddCommGroup E] [InnerProductSpace ℝ E] :
    Nonempty (DomPkg Λ E) := by
  classical
  obtain ⟨of, h1, h2⟩ : ∃ of : (Momentum → E) → Lp E 2 (ballVol Λ),
      (∀ {u} (h : MemLp u 2 (ballVol Λ)), of u = h.toLp u) ∧ ∀ {u}, ¬MemLp u 2 (ballVol Λ) → of u = 0 :=
    ⟨fun u => if h : MemLp u 2 (ballVol Λ) then h.toLp u else 0, fun h => dif_pos h, fun h => dif_neg h⟩
  refine ⟨⟨Lp E 2 (ballVol Λ), fun _ => inferInstance, of, fun f => ⟨f, Lp.memLp f, ?_⟩,
    fun u w h => ?_, fun u w hu hw => ?_, fun w => ?_, fun R => ?_⟩⟩
  --> f : ↥(Lp E 2 (ballVol Λ))  ⊢ of ↑↑f = f
  · rw [h1 (Lp.memLp f), Lp.toLp_coeFn]
  --> u w : Momentum → E;  h : u =ᵐ[ballVol Λ] w  ⊢ of u = of w
  · by_cases hu : MemLp u 2 (ballVol Λ)
    --> hu : MemLp u 2 (ballVol Λ)
    · rw [h1 hu, h1 (hu.ae_eq h)]; /-> ⊢ MemLp.toLp u hu = MemLp.toLp w ⋯ -/ exact MemLp.toLp_congr _ _ h
    --> hu : ¬MemLp u 2 (ballVol Λ)
    · rw [h2 hu, h2 fun hw => hu (hw.ae_eq h.symm)]
  --> u w : Momentum → E;  hu : MemLp u 2 (ballVol Λ);  hw : MemLp w 2 (ballVol Λ)
  --> ⊢ ⟪of u, of w⟫ = ∫ (k : Momentum), ⟪u k, w k⟫ ∂ballVol Λ
  · rw [h1 hu, h1 hw, L2.inner_def]
    --> ⊢ ∫ (a : Momentum), ⟪↑↑(MemLp.toLp u hu) a, ↑↑(MemLp.toLp w hw) a⟫ ∂ballVol Λ = …
    refine integral_congr_ae ?_
    --> ⊢ (fun a => ⟪↑↑(MemLp.toLp u hu) a, ↑↑(MemLp.toLp w hw) a⟫) =ᵐ[ballVol Λ] fun k => ⟪u k, w k⟫
    filter_upwards [hu.coeFn_toLp, hw.coeFn_toLp] with k a b
    --> k : Momentum;  a : ↑↑(MemLp.toLp u hu) k = u k;  b : ↑↑(MemLp.toLp w hw) k = w k
    --> ⊢ ⟪↑↑(MemLp.toLp u hu) k, ↑↑(MemLp.toLp w hw) k⟫ = ⟪u k, w k⟫
    rw [a, b]
  --> w : Momentum → ℝ
  --> ⊢ ∃ L, MemLp w ⊤ (ballVol Λ) → ∀ (u : Momentum → E), MemLp u 2 (ballVol Λ) → L (of u) = of fun k => w k • u k
  · by_cases hw : MemLp w ⊤ (ballVol Λ)
    --> hw : MemLp w ⊤ (ballVol Λ)
    · refine ⟨(ContinuousLinearMap.lsmul ℝ ℝ).holderL (ballVol Λ) ⊤ 2 2 (hw.toLp w), fun _ u hu => ?_⟩
      --> u : Momentum → E;  hu : MemLp u 2 (ballVol Λ)
      --> ⊢ ((ContinuousLinearMap.holderL (ballVol Λ) ⊤ 2 2 (ContinuousLinearMap.lsmul ℝ ℝ)) (MemLp.toLp w hw)) (of u) = of fun k => w k • u k
      have h : MemLp (fun k => w k • u k) 2 (ballVol Λ) := hu.smul hw
      rw [h1 hu, h1 h]
      --> ⊢ … (MemLp.toLp u hu) = MemLp.toLp (fun k => w k • u k) h
      refine Lp.ext (((ContinuousLinearMap.lsmul ℝ ℝ).coeFn_holder (r := 2) (hw.toLp w) (hu.toLp u)).trans ?_)
      --> ⊢ (fun x => ((ContinuousLinearMap.lsmul ℝ ℝ) (↑↑(MemLp.toLp w hw) x)) (↑↑(MemLp.toLp u hu) x)) =ᵐ[ballVol Λ] ↑↑(MemLp.toLp (fun k => w k • u k) h)
      filter_upwards [hu.coeFn_toLp, hw.coeFn_toLp, h.coeFn_toLp] with k a b c
      --> k : Momentum;  a : ↑↑(MemLp.toLp u hu) k = u k;  b : ↑↑(MemLp.toLp w hw) k = w k
      --> c : ↑↑(MemLp.toLp (fun k => w k • u k) h) k = w k • u k
      --> ⊢ ((ContinuousLinearMap.lsmul ℝ ℝ) (↑↑(MemLp.toLp w hw) k)) (↑↑(MemLp.toLp u hu) k) = … k
      rw [a, b, c]; /-> ⊢ ((ContinuousLinearMap.lsmul ℝ ℝ) (w k)) (u k) = w k • u k -/ rfl
    --> hw : ¬MemLp w ⊤ (ballVol Λ)
    · exact ⟨0, fun h => absurd h hw⟩
  --> R : Momentum ≃ₗᵢ[ℝ] Momentum
  --> ⊢ ∃ L, ∀ (u : Momentum → E), MemLp u 2 (ballVol Λ) → L (of u) = of fun k => u (R k)
  · refine ⟨Lp.compMeasurePreservingₗ ℝ R (ballVol_preserving Λ R), fun u hu => ?_⟩
    --> u : Momentum → E;  hu : MemLp u 2 (ballVol Λ)
    --> ⊢ (Lp.compMeasurePreservingₗ ℝ ⇑R ⋯) (of u) = of fun k => u (R k)
    rw [h1 hu]
    --> ⊢ (Lp.compMeasurePreservingₗ ℝ ⇑R ⋯) (MemLp.toLp u hu) = of fun k => u (R k)
    exact (h1 (hu.comp_measurePreserving (ballVol_preserving Λ R))).symm

@[irreducible] def domPkg (Λ : ℝ) (E : Type) [NormedAddCommGroup E] [InnerProductSpace ℝ E] : DomPkg Λ E :=
  Classical.choice (DomPkg.nonempty Λ E)

/-- `L²(ball Λ; E)`. -/
def Dom (Λ : ℝ) (E : Type) [NormedAddCommGroup E] [InnerProductSpace ℝ E] : Type := (domPkg Λ E).V

variable {Λ : ℝ} {E : Type} [NormedAddCommGroup E] [InnerProductSpace ℝ E]

instance Dom.instNormedAddCommGroup : NormedAddCommGroup (Dom Λ E) := (domPkg Λ E).grp
instance Dom.instInnerProductSpace : InnerProductSpace ℝ (Dom Λ E) := (domPkg Λ E).ips
instance Dom.instCompleteSpace [h : CompleteSpace E] : CompleteSpace (Dom Λ E) := (domPkg Λ E).cpl h

namespace Dom

variable (Λ) in
/-- The class of a square-integrable function. -/
def of (u : Momentum → E) : Dom Λ E := (domPkg Λ E).of u

/-- Multiplication by a function that is bounded on the ball. -/
def mul (w : Momentum → ℝ) : Dom Λ E →ₗ[ℝ] Dom Λ E := ((domPkg Λ E).mul w).choose.toLinearMap

/-- Composition with an orthogonal map. -/
def rot (R : Momentum ≃ₗᵢ[ℝ] Momentum) : Dom Λ E →ₗ[ℝ] Dom Λ E := ((domPkg Λ E).rot R).choose

variable {u u' : Momentum → E} {w w' : Momentum → ℝ}

theorem exists_of (f : Dom Λ E) : ∃ u, MemLp u 2 (ballVol Λ) ∧ of Λ u = f := (domPkg Λ E).surj f
theorem of_congr (h : u =ᵐ[ballVol Λ] u') : of Λ u = of Λ u' := (domPkg Λ E).congr u u' h
theorem inner_of (h : MemLp u 2 (ballVol Λ)) (h' : MemLp u' 2 (ballVol Λ)) :
    ⟪of Λ u, of Λ u'⟫ = ∫ k, ⟪u k, u' k⟫ ∂ballVol Λ := (domPkg Λ E).inner u u' h h'
theorem mul_of (hw : MemLp w ⊤ (ballVol Λ)) (h : MemLp u 2 (ballVol Λ)) :
    mul w (of Λ u) = of Λ fun k => w k • u k := ((domPkg Λ E).mul w).choose_spec hw u h
theorem continuous_mul (w : Momentum → ℝ) : Continuous (mul w : Dom Λ E →ₗ[ℝ] Dom Λ E) :=
  ((domPkg Λ E).mul w).choose.continuous
theorem rot_of (R : Momentum ≃ₗᵢ[ℝ] Momentum) (h : MemLp u 2 (ballVol Λ)) :
    rot R (of Λ u) = of Λ fun k => u (R k) := ((domPkg Λ E).rot R).choose_spec u h

attribute [irreducible] Dom of mul rot

theorem memLp_smul (hw : MemLp w ⊤ (ballVol Λ)) (h : MemLp u 2 (ballVol Λ)) :
    MemLp (fun k => w k • u k) 2 (ballVol Λ) := h.smul hw

omit [InnerProductSpace ℝ E] in
theorem memLp_rot (R : Momentum ≃ₗᵢ[ℝ] Momentum) {p} (h : MemLp u p (ballVol Λ)) :
    MemLp (fun k => u (R k)) p (ballVol Λ) := h.comp_measurePreserving (ballVol_preserving Λ R)

theorem integrable_inner (h : MemLp u 2 (ballVol Λ)) (h' : MemLp u' 2 (ballVol Λ)) :
    Integrable (fun k => ⟪u k, u' k⟫) (ballVol Λ) :=
  (h.norm.integrable_mul h'.norm).mono' (h.1.inner h'.1) (.of_forall fun _ => norm_inner_le_norm _ _)

theorem ext_of {f g : Dom Λ E} (h : ∀ u, MemLp u 2 (ballVol Λ) → ⟪of Λ u, f⟫ = ⟪of Λ u, g⟫) : f = g :=
  ext_inner_left ℝ fun x => by obtain ⟨u, hu, rfl⟩ := exists_of x; /-> u : Momentum → E;  hu : MemLp u 2 (ballVol Λ)  ⊢ ⟪of Λ u, f⟫ = ⟪of Λ u, g⟫ -/ exact h u hu

theorem of_add (h : MemLp u 2 (ballVol Λ)) (h' : MemLp u' 2 (ballVol Λ)) :
    of Λ (fun k => u k + u' k) = of Λ u + of Λ u' := ext_of fun x hx => by
  --> ⊢ ⟪of Λ x, of Λ fun k => u k + u' k⟫ = ⟪of Λ x, of Λ u + of Λ u'⟫
  rw [inner_add_right, inner_of hx h, inner_of hx h', inner_of hx (by exact h.add h'),
    ← integral_add (integrable_inner hx h) (integrable_inner hx h')]
  --> ⊢ ∫ (k : Momentum), ⟪x k, u k + u' k⟫ ∂ballVol Λ = ∫ (a : Momentum), ⟪x a, u a⟫ + ⟪x a, u' a⟫ ∂ballVol Λ
  simp only [inner_add_right]

theorem of_smul (c : ℝ) (h : MemLp u 2 (ballVol Λ)) : of Λ (fun k => c • u k) = c • of Λ u :=
  ext_of fun x hx => by
    --> ⊢ ⟪of Λ x, of Λ fun k => c • u k⟫ = ⟪of Λ x, c • of Λ u⟫
    rw [inner_smul_right, inner_of hx h, inner_of hx (by exact h.const_smul c), ← integral_const_mul]
    --> ⊢ ∫ (k : Momentum), ⟪x k, c • u k⟫ ∂ballVol Λ = ∫ (a : Momentum), c * ⟪x a, u a⟫ ∂ballVol Λ
    simp only [inner_smul_right]

theorem inner_mul_left (hw : MemLp w ⊤ (ballVol Λ)) (f g : Dom Λ E) : ⟪mul w f, g⟫ = ⟪f, mul w g⟫ := by
  obtain ⟨u, h, rfl⟩ := exists_of f
  --> u : Momentum → E;  h : MemLp u 2 (ballVol Λ)  ⊢ ⟪(mul w) (of Λ u), g⟫ = ⟪of Λ u, (mul w) g⟫
  obtain ⟨u', h', rfl⟩ := exists_of g
  --> u' : Momentum → E;  h' : MemLp u' 2 (ballVol Λ)
  --> ⊢ ⟪(mul w) (of Λ u), of Λ u'⟫ = ⟪of Λ u, (mul w) (of Λ u')⟫
  rw [mul_of hw h, mul_of hw h', inner_of (memLp_smul hw h) h', inner_of h (memLp_smul hw h')]
  --> ⊢ ∫ (k : Momentum), ⟪w k • u k, u' k⟫ ∂ballVol Λ = ∫ (k : Momentum), ⟪u k, w k • u' k⟫ ∂ballVol Λ
  simp only [real_inner_smul_left, real_inner_smul_right]

theorem mul_mul (hw : MemLp w ⊤ (ballVol Λ)) (hw' : MemLp w' ⊤ (ballVol Λ)) (f : Dom Λ E) :
    mul w (mul w' f) = mul (fun k => w k * w' k) f := by
  obtain ⟨u, h, rfl⟩ := exists_of f
  --> u : Momentum → E;  h : MemLp u 2 (ballVol Λ)
  --> ⊢ (mul w) ((mul w') (of Λ u)) = (mul fun k => w k * w' k) (of Λ u)
  rw [mul_of hw' h, mul_of hw (memLp_smul hw' h), mul_of (hw'.mul' hw) h]
  --> ⊢ (of Λ fun k => w k • w' k • u k) = of Λ fun k => (w k * w' k) • u k
  simp only [mul_smul]

theorem mul_add_mul (hw : MemLp w ⊤ (ballVol Λ)) (hw' : MemLp w' ⊤ (ballVol Λ)) (f : Dom Λ E) :
    mul w f + mul w' f = mul (fun k => w k + w' k) f := by
  obtain ⟨u, h, rfl⟩ := exists_of f
  --> u : Momentum → E;  h : MemLp u 2 (ballVol Λ)
  --> ⊢ (mul w) (of Λ u) + (mul w') (of Λ u) = (mul fun k => w k + w' k) (of Λ u)
  rw [mul_of hw' h, mul_of hw h, mul_of (by exact hw.add hw') h, ← of_add (memLp_smul hw h) (memLp_smul hw' h)]
  --> ⊢ (of Λ fun k => w k • u k + w' k • u k) = of Λ fun k => (w k + w' k) • u k
  simp only [add_smul]

theorem mul_const (c : ℝ) (f : Dom Λ E) : mul (fun _ => c) f = c • f := by
  obtain ⟨u, h, rfl⟩ := exists_of f
  --> u : Momentum → E;  h : MemLp u 2 (ballVol Λ)  ⊢ (mul fun x => c) (of Λ u) = c • of Λ u
  rw [mul_of (memLp_const c) h, of_smul c h]

theorem inner_mul_nonneg (hw : MemLp w ⊤ (ballVol Λ)) (h0 : ∀ k, 0 ≤ w k) (f : Dom Λ E) : 0 ≤ ⟪f, mul w f⟫ := by
  obtain ⟨u, h, rfl⟩ := exists_of f
  --> u : Momentum → E;  h : MemLp u 2 (ballVol Λ)  ⊢ 0 ≤ ⟪of Λ u, (mul w) (of Λ u)⟫
  rw [mul_of hw h, inner_of h (memLp_smul hw h)]
  --> ⊢ 0 ≤ ∫ (k : Momentum), ⟪u k, w k • u k⟫ ∂ballVol Λ
  exact integral_nonneg fun k => by rw [inner_smul_right]; /-> k : Momentum  ⊢ 0 k ≤ w k * ⟪u k, u k⟫ -/ exact mul_nonneg (h0 k) real_inner_self_nonneg

theorem rot_mul (R : Momentum ≃ₗᵢ[ℝ] Momentum) (hw : MemLp w ⊤ (ballVol Λ)) (f : Dom Λ E) :
    rot R (mul w f) = mul (fun k => w (R k)) (rot R f) := by
  obtain ⟨u, h, rfl⟩ := exists_of f
  --> u : Momentum → E;  h : MemLp u 2 (ballVol Λ)
  --> ⊢ (rot R) ((mul w) (of Λ u)) = (mul fun k => w (R k)) ((rot R) (of Λ u))
  rw [mul_of hw h, rot_of R h, rot_of R (memLp_smul hw h), mul_of (memLp_rot R hw) (memLp_rot R h)]

theorem inner_rot_rot (R : Momentum ≃ₗᵢ[ℝ] Momentum) (f g : Dom Λ E) : ⟪rot R f, rot R g⟫ = ⟪f, g⟫ := by
  obtain ⟨u, h, rfl⟩ := exists_of f
  --> u : Momentum → E;  h : MemLp u 2 (ballVol Λ)  ⊢ ⟪(rot R) (of Λ u), (rot R) g⟫ = ⟪of Λ u, g⟫
  obtain ⟨u', h', rfl⟩ := exists_of g
  --> u' : Momentum → E;  h' : MemLp u' 2 (ballVol Λ)
  --> ⊢ ⟪(rot R) (of Λ u), (rot R) (of Λ u')⟫ = ⟪of Λ u, of Λ u'⟫
  rw [rot_of R h, rot_of R h', inner_of h h', inner_of (memLp_rot R h) (memLp_rot R h')]
  --> ⊢ ∫ (k : Momentum), ⟪u (R k), u' (R k)⟫ ∂ballVol Λ = ∫ (k : Momentum), ⟪u k, u' k⟫ ∂ballVol Λ
  exact integral_ballVol_comp Λ R fun k => ⟪u k, u' k⟫

theorem rot_neg_neg (f : Dom Λ E) : rot (.neg ℝ) (rot (.neg ℝ) f) = f := by
  obtain ⟨u, h, rfl⟩ := exists_of f
  --> u : Momentum → E;  h : MemLp u 2 (ballVol Λ)
  --> ⊢ (rot (LinearIsometryEquiv.neg ℝ)) ((rot (LinearIsometryEquiv.neg ℝ)) (of Λ u)) = of Λ u
  rw [rot_of _ h, rot_of _ (memLp_rot _ h)]; /-> ⊢ (of Λ fun k => u ((LinearIsometryEquiv.neg ℝ) ((LinearIsometryEquiv.neg ℝ) k))) = of Λ u -/ simp

theorem memLp_coord (j : Fin 3) : MemLp (fun k : Momentum => k j) ⊤ (ballVol Λ) :=
  memLp_ballVol (by fun_prop) _ _

instance instOneBody : OneBody (Dom Λ E) where
  mom j := mul fun k => k j
  par := rot (.neg ℝ)
  inner_mom_left j := inner_mul_left (memLp_coord j)
  mom_comm i j f := by simp only [mul_mul (memLp_coord _) (memLp_coord _), mul_comm]
  inner_par_left f g := by rw [← inner_rot_rot (.neg ℝ), rot_neg_neg]
  par_par := rot_neg_neg
  par_mom j f := by
    --> ⊢ (rot (LinearIsometryEquiv.neg ℝ)) ((mul fun k => k.ofLp j) f) = -(mul fun k => k.ofLp j) ((rot (LinearIsometryEquiv.neg ℝ)) f)
    rw [rot_mul _ (memLp_coord j), ← neg_one_smul ℝ, ← mul_const, mul_mul (memLp_const _) (memLp_coord j)]
    --> ⊢ (mul fun k => ((LinearIsometryEquiv.neg ℝ) k).ofLp j) … = (mul fun k => -1 * k.ofLp j) ((rot (LinearIsometryEquiv.neg ℝ)) f)
    simp

theorem mom_eq (j : Fin 3) : (mom j : Dom Λ E →ₗ[ℝ] Dom Λ E) = mul fun k => k j := rfl
theorem par_eq : (par : Dom Λ E →ₗ[ℝ] Dom Λ E) = rot (.neg ℝ) := rfl

theorem mom_of (j : Fin 3) (h : MemLp u 2 (ballVol Λ)) : mom j (of Λ u) = of Λ fun k => k j • u k :=
  mul_of (memLp_coord j) h

theorem par_of (h : MemLp u 2 (ballVol Λ)) : par (of Λ u) = of Λ fun k => u (-k) := rot_of _ h

end Dom

/-! ### Product vectors -/

variable (Λ) in
/-- The function `u` with the label `e`. -/
def vec (e : E) (u : Momentum → ℝ) : Dom Λ E := Dom.of Λ fun k => u k • e

section vec
variable {u u' w : Momentum → ℝ} (e e' : E)

theorem memLp_smul_const (h : MemLp u 2 (ballVol Λ)) : MemLp (fun k => u k • e) 2 (ballVol Λ) :=
  (memLp_top_const e).smul h

theorem inner_vec (h : MemLp u 2 (ballVol Λ)) (h' : MemLp u' 2 (ballVol Λ)) :
    ⟪vec Λ e u, vec Λ e' u'⟫ = ⟪e, e'⟫ * ∫ k in Metric.ball 0 Λ, u k * u' k := by
  rw [vec, vec, Dom.inner_of (memLp_smul_const e h) (memLp_smul_const e' h'), ← integral_const_mul]
  --> ⊢ ∫ (k : Momentum), ⟪u k • e, u' k • e'⟫ ∂ballVol Λ = ∫ (a : Momentum) in Metric.ball 0 Λ, ⟪e, e'⟫ * (u a * u' a)
  simp only [real_inner_smul_left, real_inner_smul_right]
  --> ⊢ ∫ (k : Momentum), u' k * (u k * ⟪e, e'⟫) ∂ballVol Λ = …
  congr! 2; /-> x✝ : Momentum  ⊢ u' x✝ * (u x✝ * ⟪e, e'⟫) = ⟪e, e'⟫ * (u x✝ * u' x✝) -/ ring

theorem vec_congr (h : ∀ k, k ≠ 0 → ‖k‖ < Λ → u k = u' k) : vec Λ e u = vec Λ e u' := by
  refine Dom.of_congr ?_
  --> ⊢ (fun k => u k • e) =ᵐ[ballVol Λ] fun k => u' k • e
  filter_upwards [ae_restrict_mem measurableSet_ball, Measure.ae_ne (ballVol Λ) 0] with k h1 h2
  --> k : Momentum;  h1 : k ∈ Metric.ball 0 Λ;  h2 : k ≠ 0  ⊢ u k • e = u' k • e
  rw [h k h2 (by simpa using h1)]

theorem vec_add (h : MemLp u 2 (ballVol Λ)) (h' : MemLp u' 2 (ballVol Λ)) :
    vec Λ e (fun k => u k + u' k) = vec Λ e u + vec Λ e u' := by
  simp only [vec, add_smul, Dom.of_add (memLp_smul_const e h) (memLp_smul_const e h')]

theorem vec_const_mul (c : ℝ) (h : MemLp u 2 (ballVol Λ)) : vec Λ e (fun k => c * u k) = c • vec Λ e u := by
  simp only [vec, mul_smul, Dom.of_smul c (memLp_smul_const e h)]

theorem vec_add_label (h : MemLp u 2 (ballVol Λ)) : vec Λ (e + e') u = vec Λ e u + vec Λ e' u := by
  simp only [vec, smul_add, Dom.of_add (memLp_smul_const e h) (memLp_smul_const e' h)]

theorem vec_smul_label (c : ℝ) (h : MemLp u 2 (ballVol Λ)) : vec Λ (c • e) u = c • vec Λ e u := by
  simp only [vec, smul_comm _ c, Dom.of_smul c (memLp_smul_const e h)]

@[simp] theorem vec_zero : vec Λ e (fun _ => 0) = 0 := by
  simpa using vec_const_mul (Λ := Λ) e 0 (memLp_const (0 : ℝ))

theorem vec_sum {ι : Type*} (s : Finset ι) {u : ι → Momentum → ℝ} (h : ∀ i, MemLp (u i) 2 (ballVol Λ)) :
    vec Λ e (fun k => ∑ i ∈ s, u i k) = ∑ i ∈ s, vec Λ e (u i) := by
  induction s using Finset.cons_induction with
  --> ⊢ (vec Λ e fun k => ∑ i ∈ ∅, u i k) = ∑ i ∈ ∅, vec Λ e (u i)
  | empty => simp
  --> i : ι;  h✝ : i ∉ s;  ih : (vec Λ e fun k => ∑ i ∈ s, u i k) = ∑ i ∈ s, vec Λ e (u i)
  --> ⊢ (vec Λ e fun k => ∑ i ∈ Finset.cons i s h✝, u i k) = ∑ i ∈ Finset.cons i s h✝, vec Λ e (u i)
  | cons i s _ ih => simp only [Finset.sum_cons]; /-> ⊢ (vec Λ e fun k => u i k + ∑ i ∈ s, u i k) = vec Λ e (u i) + ∑ i ∈ s, vec Λ e (u i) -/ rw [vec_add e (h i) (memLp_finsetSum s fun i _ => h i), ih]

theorem vec_sum_label {ι : Type*} (s : Finset ι) (e : ι → E) (h : MemLp u 2 (ballVol Λ)) :
    vec Λ (∑ i ∈ s, e i) u = ∑ i ∈ s, vec Λ (e i) u :=
  map_sum (AddMonoidHom.mk' (fun e : E => vec Λ e u) fun e e' => vec_add_label e e' h) e s

theorem mul_vec (hw : MemLp w ⊤ (ballVol Λ)) (h : MemLp u 2 (ballVol Λ)) :
    Dom.mul w (vec Λ e u) = vec Λ e fun k => w k * u k := by
  simp only [vec, Dom.mul_of hw (memLp_smul_const e h), mul_smul]

theorem mom_vec (j : Fin 3) (h : MemLp u 2 (ballVol Λ)) : mom j (vec Λ e u) = vec Λ e fun k => k j * u k :=
  mul_vec e (Dom.memLp_coord j) h

theorem par_vec (h : MemLp u 2 (ballVol Λ)) : par (vec Λ e u) = vec Λ e fun k => u (-k) :=
  Dom.par_of (memLp_smul_const e h)

end vec

/-! ### Continuous multiples of the coupling function -/

/-- The coupling function v. -/
def vfun (k : Momentum) : ℝ := (3 * ‖k‖)⁻¹

@[fun_prop] theorem measurable_vfun : Measurable vfun := by unfold vfun; /-> ⊢ Measurable fun k => (3 * ‖k‖)⁻¹ -/ fun_prop

theorem memLp_vfun : MemLp vfun 2 (ballVol Λ) := by
  rw [memLp_two_iff_integrable_sq measurable_vfun.aestronglyMeasurable]
  --> ⊢ Integrable (fun x => vfun x ^ 2) (ballVol Λ)
  refine (integrableOn_fun_norm_addHaar volume (f := fun r : ℝ => (3 * r)⁻¹ ^ 2)).2 ?_
  --> ⊢ IntegrableOn (fun y => y ^ (Module.finrank ℝ Momentum - 1) • (3 * y)⁻¹ ^ 2) (Set.Ioo 0 Λ) volume
  refine (integrableOn_const (C := (1 / 9 : ℝ)) (by simp)).congr_fun (fun r hr => ?_) measurableSet_Ioo
  --> r : ℝ;  hr : r ∈ Set.Ioo 0 Λ
  --> ⊢ (fun x => 1 / 9) r = r ^ (Module.finrank ℝ Momentum - 1) • (3 * r)⁻¹ ^ 2
  have := hr.1
  --> this : 0 < r
  simp only [finrank_euclideanSpace, Fintype.card_fin, Nat.reduceSub, smul_eq_mul]
  --> ⊢ 1 / 9 = r ^ 2 * (3 * r)⁻¹ ^ 2
  field_simp; /-> ⊢ 3 ^ 2 = 9 -/ norm_num

theorem memLp_mul_vfun (w : C(Momentum, ℝ)) : MemLp (fun k => w k * vfun k) 2 (ballVol Λ) :=
  memLp_vfun.mul' (memLp_ballVol w.continuous ⊤ Λ)

theorem integrable_mul_vfun_sq (w : C(Momentum, ℝ)) : Integrable (fun k => w k * vfun k ^ 2) (ballVol Λ) := by
  simp only [sq, ← mul_assoc]; /-> ⊢ Integrable (fun k => w k * vfun k * vfun k) (ballVol Λ) -/ exact (memLp_mul_vfun w).integrable_mul memLp_vfun

variable (Λ) in
/-- `w ↦ (w · v) ⊗ e`. -/
def cvec (e : E) : C(Momentum, ℝ) →ₗ[ℝ] Dom Λ E where
  toFun w := vec Λ e fun k => w k * vfun k
  map_add' w w' := by rw [← vec_add e (memLp_mul_vfun w) (memLp_mul_vfun w')]; /-> ⊢ (vec Λ e fun k => (w + w') k * vfun k) = vec Λ e fun k => w k * vfun k + w' k * vfun k -/ simp [add_mul]
  map_smul' c w := by rw [← vec_const_mul e _ (memLp_mul_vfun w)]; /-> ⊢ (vec Λ e fun k => (c • w) k * vfun k) = vec Λ e fun k => (RingHom.id ℝ) c * (w k * vfun k) -/ simp [mul_assoc]

theorem cvec_apply (e : E) (w : C(Momentum, ℝ)) : cvec Λ e w = vec Λ e fun k => w k * vfun k := rfl

variable (Λ) in
/-- `w ↦ ∫ w v²` over the ball. -/
def Jv : C(Momentum, ℝ) →ₗ[ℝ] ℝ where
  toFun w := ∫ k in Metric.ball 0 Λ, w k * vfun k ^ 2
  map_add' w w' := by
    --> ⊢ ∫ (k : Momentum) in Metric.ball 0 Λ, (w + w') k * vfun k ^ 2 = (∫ (k : Momentum) in Metric.ball 0 Λ, w k * vfun k ^ 2) + ∫ (k : Momentum) in Metric.ball 0 Λ, w' k * vfun k ^ 2
    rw [← integral_add (integrable_mul_vfun_sq w) (integrable_mul_vfun_sq w')]; /-> ⊢ … = ∫ (a : Momentum), w a * vfun a ^ 2 + w' a * vfun a ^ 2 ∂ballVol Λ -/ simp [add_mul]
  map_smul' c w := by simp [mul_assoc, integral_const_mul]

theorem Jv_apply (w : C(Momentum, ℝ)) : Jv Λ w = ∫ k in Metric.ball 0 Λ, w k * vfun k ^ 2 := rfl

attribute [irreducible] cvec Jv

/-- The coordinate k_j. -/
def kC (j : Fin 3) : C(Momentum, ℝ) := ⟨fun k => k j, by fun_prop⟩

/-- k². -/
def ksqC : C(Momentum, ℝ) := ∑ j, kC j * kC j

/-- 1/(κ² + k²), for κ ≠ 0. -/
def resC (κ : ℝ) : C(Momentum, ℝ) :=
  if h : κ = 0 then 0 else ⟨fun k => (κ ^ 2 + ‖k‖ ^ 2)⁻¹, Continuous.inv₀ (by fun_prop) fun _ => by positivity⟩

/-- `w ↦ w(-k)`. -/
def flipC : C(Momentum, ℝ) →ₐ[ℝ] C(Momentum, ℝ) := ContinuousMap.compRightAlgHom ℝ ℝ (-ContinuousMap.id _)

@[simp] theorem kC_apply (j : Fin 3) (k : Momentum) : kC j k = k j := rfl
@[simp] theorem ksqC_apply (k : Momentum) : ksqC k = ‖k‖ ^ 2 := by
  rw [EuclideanSpace.norm_sq_eq]; /-> ⊢ ksqC k = ∑ i, ‖k.ofLp i‖ ^ 2 -/ simp [ksqC, sq]
@[simp] theorem resC_apply {κ : ℝ} (h : κ ≠ 0) (k : Momentum) : resC κ k = (κ ^ 2 + ‖k‖ ^ 2)⁻¹ := by
  simp [resC, h]
@[simp] theorem flipC_apply (w : C(Momentum, ℝ)) (k : Momentum) : flipC w k = w (-k) := rfl
@[simp] theorem flipC_kC (j : Fin 3) : flipC (kC j) = -kC j := by ext; /-> a✝ : Momentum  ⊢ (flipC (kC j)) a✝ = (-kC j) a✝ -/ simp
@[simp] theorem flipC_ksqC : flipC ksqC = ksqC := by ext; /-> a✝ : Momentum  ⊢ (flipC ksqC) a✝ = ksqC a✝ -/ simp
@[simp] theorem flipC_resC (κ : ℝ) : flipC (resC κ) = resC κ := by
  ext; /-> a✝ : Momentum  ⊢ (flipC (resC κ)) a✝ = (resC κ) a✝ -/ by_cases h : κ = 0 <;> simp [resC, h]

theorem ksqC_mul_resC {κ : ℝ} (h : κ ≠ 0) : ksqC * resC κ = 1 - κ ^ 2 • resC κ := by
  ext; simp [h]; field_simp; /-> a✝ : Momentum  ⊢ ‖a✝‖ ^ 2 = κ ^ 2 + ‖a✝‖ ^ 2 - κ ^ 2 -/ ring

theorem inner_cvec (e e' : E) (w w' : C(Momentum, ℝ)) :
    ⟪cvec Λ e w, cvec Λ e' w'⟫ = ⟪e, e'⟫ * Jv Λ (w * w') := by
  rw [cvec_apply, cvec_apply, inner_vec e e' (memLp_mul_vfun w) (memLp_mul_vfun w'), Jv_apply]
  --> ⊢ ⟪e, e'⟫ * ∫ (k : Momentum) in Metric.ball 0 Λ, w k * vfun k * (w' k * vfun k) = ⟪e, e'⟫ * ∫ (k : Momentum) in Metric.ball 0 Λ, (w * w') k * vfun k ^ 2
  congr! 3; rw [ContinuousMap.mul_apply]; /-> x✝ : Momentum  ⊢ w x✝ * vfun x✝ * (w' x✝ * vfun x✝) = w x✝ * w' x✝ * vfun x✝ ^ 2 -/ ring

theorem inner_cvec_unit {e : E} (he : ‖e‖ = 1) (w w' : C(Momentum, ℝ)) :
    ⟪cvec Λ e w, cvec Λ e w'⟫ = Jv Λ (w * w') := by simp [inner_cvec, he]

theorem mul_cvec (e : E) (w w' : C(Momentum, ℝ)) : Dom.mul w (cvec Λ e w') = cvec Λ e (w * w') := by
  simp [cvec_apply, mul_vec e (memLp_ballVol w.continuous _ _) (memLp_mul_vfun w'), mul_assoc]

@[simp] theorem mom_cvec (e : E) (j : Fin 3) (w : C(Momentum, ℝ)) : mom j (cvec Λ e w) = cvec Λ e (kC j * w) :=
  mul_cvec e (kC j) w

@[simp] theorem ksq_cvec (e : E) (w : C(Momentum, ℝ)) : ksq (cvec Λ e w) = cvec Λ e (ksqC * w) := by
  simp [ksq_apply, ksqC, Finset.sum_mul, mul_assoc]

@[simp] theorem par_cvec (e : E) (w : C(Momentum, ℝ)) : par (cvec Λ e w) = cvec Λ e (flipC w) := by
  rw [cvec_apply, par_vec e (memLp_mul_vfun w)]; /-> ⊢ (vec Λ e fun k => w (-k) * vfun (-k)) = (cvec Λ e) (flipC w) -/ simp [cvec_apply, vfun]

theorem Jv_mono {w w' : C(Momentum, ℝ)} (h : ∀ k, w k ≤ w' k) : Jv Λ w ≤ Jv Λ w' := by
  rw [Jv_apply, Jv_apply]
  --> ⊢ ∫ (k : Momentum) in Metric.ball 0 Λ, w k * vfun k ^ 2 ≤ ∫ (k : Momentum) in Metric.ball 0 Λ, w' k * vfun k ^ 2
  exact integral_mono (integrable_mul_vfun_sq w) (integrable_mul_vfun_sq w') fun k =>
    mul_le_mul_of_nonneg_right (h k) (sq_nonneg _)

theorem Jv_rot (R : Momentum ≃ₗᵢ[ℝ] Momentum) {w w' : C(Momentum, ℝ)} (h : ∀ k, w (R k) = w' k) :
    Jv Λ w = Jv Λ w' := by
  rw [Jv_apply, Jv_apply, ← integral_ballVol_comp Λ R]; /-> ⊢ ∫ (k : Momentum), w (R k) * vfun (R k) ^ 2 ∂ballVol Λ = ∫ (k : Momentum) in Metric.ball 0 Λ, w' k * vfun k ^ 2 -/ simp [h, vfun]

theorem Jv_radial {w : C(Momentum, ℝ)} (h : ℝ → ℝ) (hw : ∀ k, w k = h ‖k‖) (hΛ : 0 ≤ Λ) :
    Jv Λ w = 4 * Real.pi / 9 * ∫ r in 0..Λ, h r := by
  have e1 : Jv Λ w = ∫ k : Momentum, (Set.Iio Λ).indicator (fun r => h r * (3 * r)⁻¹ ^ 2) ‖k‖ := by
    rw [Jv_apply, ← integral_indicator measurableSet_ball]; /-> ⊢ ∫ (x : Momentum), (Metric.ball 0 Λ).indicator (fun k => w k * vfun k ^ 2) x = … -/ simp [Set.indicator, hw, vfun]
  have e2 : ∫ r in Set.Ioi 0, r ^ 2 * (Set.Iio Λ).indicator (fun r => h r * (3 * r)⁻¹ ^ 2) r =
      ∫ r in Set.Ioi 0, (Set.Iio Λ).indicator h r / 9 := by
    refine setIntegral_congr_fun measurableSet_Ioi fun r (hr : 0 < r) => ?_
    --> r : ℝ;  hr : 0 < r
    --> ⊢ r ^ 2 * (Set.Iio Λ).indicator (fun r => h r * (3 * r)⁻¹ ^ 2) r = (Set.Iio Λ).indicator h r / 9
    simp only [Set.indicator]; /-> ⊢ (r ^ 2 * if r ∈ Set.Iio Λ then h r * (3 * r)⁻¹ ^ 2 else 0) = (if r ∈ Set.Iio Λ then h r else 0) / 9 -/ split_ifs <;> field_simp <;> ring
  rw [e1, integral_fun_norm_addHaar]
  --> ⊢ Module.finrank ℝ Momentum • volume.real (Metric.ball 0 1) • ∫ (y : ℝ) in Set.Ioi 0, y ^ (Module.finrank ℝ Momentum - 1) • (Set.Iio Λ).indicator (fun r => h r * (3 * r)⁻¹ ^ 2) y = …
  simp only [finrank_euclideanSpace, Fintype.card_fin, Nat.reduceSub, smul_eq_mul]
  --> ⊢ 3 • (volume.real (Metric.ball 0 1) * ∫ (y : ℝ) in Set.Ioi 0, y ^ 2 * …) = …
  rw [e2, integral_div, setIntegral_indicator measurableSet_Iio, Set.Ioi_inter_Iio,
    intervalIntegral.integral_of_le hΛ, integral_Ioc_eq_integral_Ioo, measureReal_def,
    EuclideanSpace.volume_ball_fin_three, ENNReal.ofReal_one, one_pow, one_mul,
    ENNReal.toReal_ofReal (by positivity)]
  --> ⊢ 3 • (Real.pi * 4 / 3 * ((∫ (x : ℝ) in Set.Ioo 0 Λ, h x) / 9)) = 4 * Real.pi / 9 * ∫ (t : ℝ) in Set.Ioo 0 Λ, h t ∂volume
  ring

/-- Isotropy. -/
theorem Jv_kk {w : C(Momentum, ℝ)} (hw : ∀ k k', ‖k‖ = ‖k'‖ → w k = w k') (i j : Fin 3) :
    Jv Λ (kC i * kC j * w) = if i = j then Jv Λ (ksqC * w) / 3 else 0 := by
  have hR (R : Momentum ≃ₗᵢ[ℝ] Momentum) (k) : w (R k) = w k := hw _ _ (by simp)
  split_ifs with h
  --> h : i = j  ⊢ (Jv Λ) (kC i * kC j * w) = (Jv Λ) (ksqC * w) / 3
  · have this (l) : Jv Λ (kC l * kC l * w) = Jv Λ (kC j * kC j * w) :=
      Jv_rot (LinearIsometryEquiv.piLpCongrLeft 2 ℝ ℝ (Equiv.swap l j)) fun k => by
        --> l : Fin 3;  k : Momentum
        --> ⊢ (kC l * kC l * w) ((LinearIsometryEquiv.piLpCongrLeft 2 ℝ ℝ (Equiv.swap l j)) k) = (kC j * kC j * w) k
        simp only [ContinuousMap.mul_apply, hR]; /-> ⊢ (kC l) … * (kC l) ((LinearIsometryEquiv.piLpCongrLeft 2 ℝ ℝ (Equiv.swap l j)) k) * w k = (kC j) k * (kC j) k * w k -/ simp
    rw [ksqC, Finset.sum_mul, map_sum, Finset.sum_congr rfl fun l _ => this l]; /-> ⊢ (Jv Λ) (kC i * kC j * w) = (∑ l, (Jv Λ) (kC j * kC j * w)) / 3 -/ simp [h]
  --> h : ¬i = j  ⊢ (Jv Λ) (kC i * kC j * w) = 0
  · have : Jv Λ (kC i * kC j * w) = Jv Λ (-(kC i * kC j * w)) :=
      Jv_rot (LinearIsometryEquiv.piLpCongrRight 2 fun l => if l = j then .neg ℝ else .refl ℝ ℝ) fun k => by
        --> k : Momentum
        --> ⊢ (kC i * kC j * w) ((LinearIsometryEquiv.piLpCongrRight 2 fun l => if l = j then LinearIsometryEquiv.neg ℝ else LinearIsometryEquiv.refl ℝ ℝ) k) = (-(kC i * kC j * w)) k
        simp only [ContinuousMap.mul_apply, hR]; /-> ⊢ (kC i) … * (kC j) ((LinearIsometryEquiv.piLpCongrRight 2 fun l => if l = j then LinearIsometryEquiv.neg ℝ else LinearIsometryEquiv.refl ℝ ℝ) k) * w k = (-(kC i * kC j * w)) k -/ simp [h]
    rw [map_neg] at this; /-> this : (Jv Λ) (kC i * kC j * w) = -(Jv Λ) (kC i * kC j * w) -/ linarith

variable (Λ) in
/-- `G_j = k_j v/(κ² + k²) ⊗ e`. -/
def Gvec (e : E) (κ : ℝ) (j : Fin 3) : Dom Λ E := cvec Λ e (kC j * resC κ)

variable (Λ) in
/-- The coupling of the shifted Hamiltonian, `F_j = k_j v/(1 + k²) ⊗ e`, for a unit vector `e`. -/
abbrev Fvec (e : E) : Fin 3 → Dom Λ E := Gvec Λ e 1

theorem Fvec_eq (e : E) (j : Fin 3) : Fvec Λ e j = vec Λ e fun k => k j / (1 + ‖k‖ ^ 2) / (3 * ‖k‖) := by
  simp [Gvec, cvec_apply, vfun, div_eq_mul_inv]

@[simp] theorem par_Gvec (e : E) (κ : ℝ) (j : Fin 3) : par (Gvec Λ e κ j) = -Gvec Λ e κ j := by simp [Gvec]

theorem mom_Gvec_comm (e : E) (κ : ℝ) (i j : Fin 3) : mom i (Gvec Λ e κ j) = mom j (Gvec Λ e κ i) := by
  simp only [Gvec, mom_cvec, mul_left_comm]

/-- The coupling constant. -/
def alpha : ℝ := 2 * Real.pi ^ 2 / 9

end Fock
end
end

section -- SU2.Modes
/-! Spherical multiplets and tensor operators in the one-body space `Dom Λ E`. -/

namespace SU2
open Finset MeasureTheory Problem Fock
open scoped RealInnerProductSpace
noncomputable section
set_option maxHeartbeats 200000

/-- A radial function that is measurable and locally bounded on `[0, ∞)`. Prove it with `fun_prop`. -/
@[fun_prop] structure Rad (f : ℝ → ℝ) : Prop where
  memLp (Λ : ℝ) : MemLp (fun k : Momentum => f ‖k‖) ⊤ (ballVol Λ)

namespace Rad
variable {f g : ℝ → ℝ}

@[fun_prop] theorem of_continuous (h : Continuous f) : Rad f := ⟨memLp_ballVol (by fun_prop) _⟩

@[fun_prop] protected theorem const (c : ℝ) : Rad fun _ => c := .of_continuous continuous_const
@[fun_prop] protected theorem id : Rad fun r => r := .of_continuous continuous_id
@[fun_prop] protected theorem add (h : Rad f) (h' : Rad g) : Rad fun r => f r + g r := ⟨fun Λ => (h.1 Λ).add (h'.1 Λ)⟩
@[fun_prop] protected theorem sub (h : Rad f) (h' : Rad g) : Rad fun r => f r - g r := ⟨fun Λ => (h.1 Λ).sub (h'.1 Λ)⟩
@[fun_prop] protected theorem neg (h : Rad f) : Rad fun r => -f r := ⟨fun Λ => (h.1 Λ).neg⟩
@[fun_prop] protected theorem mul (h : Rad f) (h' : Rad g) : Rad fun r => f r * g r := ⟨fun Λ => (h'.1 Λ).mul' (h.1 Λ)⟩

@[fun_prop] protected theorem pow (h : Rad f) (n : ℕ) : Rad fun r => f r ^ n := by
  induction n with
  --> ⊢ Rad fun r => f r ^ 0
  | zero => exact .const 1
  --> ih : Rad fun r => f r ^ n  ⊢ Rad fun r => f r ^ (n + 1)
  | succ n ih => exact ih.mul h

@[fun_prop] protected theorem sum {ι : Type*} (s : Finset ι) {f : ι → ℝ → ℝ} (h : ∀ i, Rad (f i)) :
    Rad fun r => ∑ i ∈ s, f i r := ⟨fun Λ => memLp_finsetSum s fun i _ => (h i).1 Λ⟩

protected theorem congr (h : Rad f) (e : ∀ r, 0 ≤ r → f r = g r) : Rad g :=
  ⟨fun Λ => by simpa only [e _ (norm_nonneg _)] using h.1 Λ⟩

protected theorem indicator (h : Rad f) {s : Set ℝ} (hs : MeasurableSet s) : Rad (s.indicator f) :=
  ⟨fun Λ => (h.1 Λ).indicator (measurable_norm hs)⟩

theorem indicator_of_continuousOn {s : Set ℝ} {a : ℝ} (h : ContinuousOn f (.Ici a)) (hs : MeasurableSet s)
    (ha : s ⊆ .Ici a) : Rad (s.indicator f) := by
  rw [Set.indicator_congr (g := fun r => f (max a r)) fun r hr => congrArg f (max_eq_right (ha hr)).symm]
  --> ⊢ Rad (s.indicator fun r => f (max a r))
  exact .indicator (.of_continuous (h.comp_continuous (by fun_prop) (by simp))) hs

theorem mul_Y (h : Rad f) (l m : ℕ) {Λ : ℝ} : MemLp (fun k => f ‖k‖ * Y l m k) ⊤ (ballVol Λ) :=
  have ⟨C, hC⟩ := Y_bounded l m
  (memLp_top_of_bound (measurable_Y l m).aestronglyMeasurable C (.of_forall hC)).mul' (h.1 Λ)

end Rad

variable {Λ : ℝ} {E : Type} [NormedAddCommGroup E] [InnerProductSpace ℝ E] {f g w : ℝ → ℝ}

theorem dmul_congr {w w' : Momentum → ℝ} (hw : MemLp w ⊤ (ballVol Λ)) (h : ∀ k, k ≠ 0 → ‖k‖ < Λ → w k = w' k)
    (u : Dom Λ E) : Dom.mul w u = Dom.mul w' u := by
  obtain ⟨u, hu, rfl⟩ := u.exists_of
  --> u : Momentum → E;  hu : MemLp u 2 (ballVol Λ)  ⊢ (Dom.mul w) (Dom.of Λ u) = (Dom.mul w') (Dom.of Λ u)
  have : w =ᵐ[ballVol Λ] w' := by
    filter_upwards [ae_restrict_mem measurableSet_ball, Measure.ae_ne (ballVol Λ) 0] with k h1 h2
    --> k : Momentum;  h1 : k ∈ Metric.ball 0 Λ;  h2 : k ≠ 0  ⊢ w k = w' k
    exact h k h2 (by simpa using h1)
  rw [Dom.mul_of hw hu, Dom.mul_of (hw.ae_eq this) hu]
  --> ⊢ (Dom.of Λ fun k => w k • u k) = Dom.of Λ fun k => w' k • u k
  exact Dom.of_congr (this.smul .rfl)

theorem dmul_sum {ι : Type*} (s : Finset ι) (c : ι → ℝ) {w : ι → Momentum → ℝ} (hw : ∀ i, MemLp (w i) ⊤ (ballVol Λ))
    (u : Dom Λ E) : ∑ i ∈ s, c i • Dom.mul (w i) u = Dom.mul (fun k => ∑ i ∈ s, c i * w i k) u := by
  induction s using Finset.cons_induction with
  --> ⊢ ∑ i ∈ ∅, c i • (Dom.mul (w i)) u = (Dom.mul fun k => ∑ i ∈ ∅, c i * w i k) u
  | empty => simp [Dom.mul_const]
  | cons i s _ ih =>
    --> i : ι;  h✝ : i ∉ s;  ih : ∑ i ∈ s, c i • (Dom.mul (w i)) u = (Dom.mul fun k => ∑ i ∈ s, c i * w i k) u
    --> ⊢ ∑ i ∈ cons i s h✝, c i • (Dom.mul (w i)) u = (Dom.mul fun k => ∑ i ∈ cons i s h✝, c i * w i k) u
    simp only [sum_cons]
    --> ⊢ c i • (Dom.mul (w i)) u + ∑ i ∈ s, c i • (Dom.mul (w i)) u = (Dom.mul fun k => c i * w i k + ∑ i ∈ s, c i * w i k) u
    rw [ih, ← Dom.mul_const, Dom.mul_mul (memLp_const _) (hw i),
      Dom.mul_add_mul ((hw i).const_mul _) (memLp_finsetSum s fun i _ => (hw i).const_mul _)]

/-- Multiplication by `w(|k|) C_lm(k̂)`, a tensor operator of rank `l`. -/
def mulY (w : ℝ → ℝ) (l m : ℕ) : Dom Λ E →ₗ[ℝ] Dom Λ E := Dom.mul fun k => w ‖k‖ * Y l m k

section
variable (hf : Rad f) (hg : Rad g) (l m l' m' : ℕ) (u v : Dom Λ E)

theorem mulY_const (c : ℝ) : mulY (fun _ => c) 0 0 u = c • u := by simp [mulY, Dom.mul_const]

@[simp] theorem mulY_zero : mulY (fun _ => 0) l m u = 0 := by simp [mulY, Dom.mul_const]

theorem mom_eq_mulY (j : Fin 3) : (mom j : Dom Λ E →ₗ[ℝ] Dom Λ E) = mulY (fun r => r) 1 j := by
  rw [Dom.mom_eq, mulY]; congr 1; ext k
  --> k : Momentum  ⊢ k.ofLp j = ‖k‖ * Y 1 (↑j) k
  by_cases h : k = 0 <;> simp [Y_one, h, mul_div_cancel₀]

theorem mulY_sum {ι : Type*} (s : Finset ι) (c : ι → ℝ) {f : ι → ℝ → ℝ} (h : ∀ i, Rad (f i)) :
    mulY (fun r => ∑ i ∈ s, c i * f i r) l m u = ∑ i ∈ s, c i • mulY (f i) l m u := by
  unfold mulY
  --> ⊢ (Dom.mul fun k => (fun r => ∑ i ∈ s, c i * f i r) ‖k‖ * Y l m k) u = ∑ i ∈ s, c i • (Dom.mul fun k => f i ‖k‖ * Y l m k) u
  rw [dmul_sum s c fun i => (h i).mul_Y l m]; /-> ⊢ … = (Dom.mul fun k => ∑ i ∈ s, c i * (f i ‖k‖ * Y l m k)) u -/ simp only [sum_mul, mul_assoc]

include hf

theorem mulY_congr (h : Set.EqOn f g (.Ioo 0 Λ)) : mulY f l m u = mulY g l m u :=
  dmul_congr (hf.mul_Y l m) (fun k h1 h2 => by rw [h ⟨norm_pos_iff.2 h1, h2⟩]) u

theorem inner_mulY_left : ⟪mulY f l m u, v⟫ = ⟪u, mulY f l m v⟫ := Dom.inner_mul_left (hf.mul_Y l m) u v

theorem mulY_const_mul (c : ℝ) : mulY (fun r => c * f r) l m u = c • mulY f l m u := by
  simpa using mulY_sum l m u {()} (fun _ => c) fun _ => hf

theorem par_mulY : par (mulY f l m u) = (-1 : ℝ) ^ l • mulY f l m (par u) := by
  rw [← mulY_const_mul hf, Dom.par_eq, mulY, Dom.rot_mul _ (hf.mul_Y l m)]
  --> ⊢ (Dom.mul fun k => f ‖(LinearIsometryEquiv.neg ℝ) k‖ * Y l m ((LinearIsometryEquiv.neg ℝ) k)) ((Dom.rot (LinearIsometryEquiv.neg ℝ)) u) = (mulY (fun r => (-1) ^ l * f r) l m) ((Dom.rot (LinearIsometryEquiv.neg ℝ)) u)
  simp [mulY, Y_neg, mul_assoc, mul_left_comm]

include hg

theorem mulY_add : mulY (fun r => f r + g r) l m u = mulY f l m u + mulY g l m u := by
  simp only [mulY, Dom.mul_add_mul (hf.mul_Y l m) (hg.mul_Y l m), add_mul]

theorem mulY_comm : mulY f l m (mulY g l' m' u) = mulY g l' m' (mulY f l m u) := by
  simp only [mulY, Dom.mul_mul, hf.mul_Y, hg.mul_Y, mul_comm (f _ * _)]

theorem mulY_scalar : mulY f 0 0 (mulY g l m u) = mulY (fun r => f r * g r) l m u := by
  rw [mulY, mulY, Dom.mul_mul (hf.mul_Y _ _) (hg.mul_Y _ _)]; /-> ⊢ (Dom.mul fun k => f ‖k‖ * Y 0 0 k * (g ‖k‖ * Y l m k)) u = (mulY (fun r => f r * g r) l m) u -/ simp [mulY, mul_assoc]

theorem mulY_vector {s : Finset ℕ} (hs : ∀ c, c = l + 1 ∨ l = c + 1 → c ∈ s) (j : ℕ) :
    mulY f 1 j (mulY g l m u) =
      ∑ c ∈ s, ∑ n ∈ ms c, ((2 * c + 1) * gaunt c 1 l * tj c 1 l n j m) • mulY (fun r => f r * g r) c n u := by
  unfold mulY
  --> ⊢ (Dom.mul fun k => f ‖k‖ * Y 1 j k) ((Dom.mul fun k => g ‖k‖ * Y l m k) u) = ∑ c ∈ s, ∑ n ∈ ms c, … • (Dom.mul fun k => (fun r => f r * g r) ‖k‖ * Y c n k) u
  rw [sum_sigma', dmul_sum _ _ fun _ => (hf.mul hg).mul_Y _ _, Dom.mul_mul (hf.mul_Y _ _) (hg.mul_Y _ _)]
  --> ⊢ (Dom.mul fun k => f ‖k‖ * Y 1 j k * (g ‖k‖ * Y l m k)) u = (Dom.mul fun k => ∑ i ∈ s.sigma ms, (2 * ↑i.fst + 1) * gaunt i.fst 1 l * tj i.fst 1 l i.snd j m * (f ‖k‖ * g ‖k‖ * Y i.fst i.snd k)) u
  refine dmul_congr ((hg.mul_Y _ _).mul' (hf.mul_Y _ _)) (fun k hk _ => ?_) u
  --> k : Momentum;  hk : k ≠ 0;  x✝ : ‖k‖ < Λ  ⊢ f ‖k‖ * Y 1 j k * (g ‖k‖ * Y l m k) = …
  rw [mul_mul_mul_comm, mul_comm (Y 1 j k), Y_mul hs m j hk, sum_sigma]
  --> ⊢ f ‖k‖ * g ‖k‖ * ∑ c ∈ s, (2 * ↑c + 1) * gaunt l 1 c * ∑ m_1 ∈ ms c, tj l 1 c m j m_1 * Y c m_1 k = ∑ a ∈ s, ∑ s ∈ ms a, (2 * ↑⟨a, s⟩.fst + 1) * gaunt ⟨a, s⟩.fst 1 l * tj ⟨a, s⟩.fst 1 l ⟨a, s⟩.snd j m * (f ‖k‖ * g ‖k‖ * Y ⟨a, s⟩.fst ⟨a, s⟩.snd k)
  simp only [mul_assoc _ (gaunt _ 1 l), gaunt_tj_swap _ 1 l]; /-> ⊢ … = ∑ x ∈ s, ∑ x_1 ∈ ms x, (2 * ↑x + 1) * (gaunt l 1 x * tj l 1 x m j x_1) * (f ‖k‖ * g ‖k‖ * Y x x_1 k) -/ sum_ring

theorem cpl_mulY (c n : ℕ) : cpl 1 l c (fun j m => mulY f 1 j (mulY g l m u)) n =
    (sd c * gaunt c 1 l) • mulY (fun r => f r * g r) c n u := by
  by_cases hn : n ∈ ms c
  swap
  --> hn : n ∉ ms c
  · simp [cpl_out _ hn, mulY, Y_out hn, Dom.mul_const]
  --> hn : n ∈ ms c
  have (c' n' : ℕ) : cpl 1 l c (fun j m => (2 * c' + 1) * gaunt c' 1 l * tj c' 1 l n' j m) n =
      kd c c' n n' * (sd c * gaunt c 1 l) := by
    simp only [mul_assoc, gaunt_tj_swap c', ← tj_cyc c', cpl_const_mul, cpl_tj]
    --> ⊢ (2 * ↑c' + 1) * (gaunt l 1 c' * (tri 1 l c * kd c c' n n' / sd c')) = kd c c' n n' * (sd c * gaunt c 1 l)
    by_cases h : c = c'
    --> h : c = c'
    · have := sd_ne c
      --> this : sd c ≠ 0
      rw [← h, gaunt_cyc c, gaunt_swap l, ← sd_sq]
      --> ⊢ sd c ^ 2 * (gaunt 1 l c * (tri 1 l c * kd c c n n' / sd c)) = kd c c n n' * (sd c * gaunt 1 l c)
      conv_rhs => rw [← gaunt_mul_tri]
      --> ⊢ sd c ^ 2 * (gaunt 1 l c * (tri 1 l c * kd c c n n' / sd c)) = kd c c n n' * (sd c * (gaunt 1 l c * tri 1 l c))
      field_simp
    --> h : ¬c = c'
    · simp [kd_ne h]
  simp only [mulY_vector hf hg l _ u (s := range (l + c + 2)) fun _ _ => mem_range.2 (by omega), cpl_sum,
    cpl_smul_const, this, mul_smul (kd ..), sum_kd_smul hn]
  --> ⊢ (∑ x ∈ range (l + c + 2), if c = x then (sd c * gaunt c 1 l) • (mulY (fun r => f r * g r) x n) u else 0) = …
  exact sum_ite_eq_of_mem _ _ _ (mem_range.2 (by omega))

end

variable (Λ) in
/-- `f(|k|)/|k| · Y_lm(k̂) ⊗ e`, with orthonormal `Y_lm`. -/
def mode (e : E) (f : ℝ → ℝ) (l m : ℕ) : Dom Λ E := sd l • mulY f l m ((3 / √(4 * Real.pi)) • vec Λ e vfun)

variable (hw : Rad w) (hf : Rad f) (hg : Rad g) (e e' : E) (l m l' m' : ℕ)

@[simp] theorem mode_zero : mode Λ e (fun _ => 0) l m = 0 := by simp [mode]

theorem mode_out {l m : ℕ} (h : m ∉ ms l) : mode Λ e f l m = 0 := by simp [mode, mulY, Y_out h, Dom.mul_const]

theorem mode_sum {ι : Type*} (s : Finset ι) (c : ι → ℝ) {f : ι → ℝ → ℝ} (h : ∀ i, Rad (f i)) :
    mode Λ e (fun r => ∑ i ∈ s, c i * f i r) l m = ∑ i ∈ s, c i • mode Λ e (f i) l m := by
  simp only [mode, mulY_sum l m _ s c h, smul_sum, smul_comm (sd l)]

theorem mode_add_label : mode Λ (e + e') f l m = mode Λ e f l m + mode Λ e' f l m := by
  simp [mode, vec_add_label e e' memLp_vfun]

theorem mode_smul_label (c : ℝ) : mode Λ (c • e) f l m = c • mode Λ e f l m := by
  simp only [mode, vec_smul_label e c memLp_vfun, map_smul]; /-> ⊢ sd l • (3 / √(4 * Real.pi)) • c • (mulY f l m) (vec Λ e vfun) = c • sd l • (3 / √(4 * Real.pi)) • (mulY f l m) (vec Λ e vfun) -/ module

include hf

theorem mode_congr (h : Set.EqOn f g (.Ioo 0 Λ)) : mode Λ e f l m = mode Λ e g l m := by
  rw [mode, mode, mulY_congr hf l m _ h]

theorem mode_const_mul (c : ℝ) : mode Λ e (fun r => c * f r) l m = c • mode Λ e f l m := by
  rw [mode, mode, mulY_const_mul hf, smul_comm]

include hg in
theorem mode_add : mode Λ e (fun r => f r + g r) l m = mode Λ e f l m + mode Λ e g l m := by
  rw [mode, mode, mode, mulY_add hf hg, smul_add]

theorem par_mode : par (mode Λ e f l m) = (-1 : ℝ) ^ l • mode Λ e f l m := by
  have : par (vec Λ e vfun) = vec Λ e vfun := by rw [par_vec e memLp_vfun]; unfold vfun; /-> ⊢ (vec Λ e fun k => (3 * ‖-k‖)⁻¹) = vec Λ e fun k => (3 * ‖k‖)⁻¹ -/ simp only [norm_neg]
  simp only [mode, map_smul, par_mulY hf, this]; /-> ⊢ sd l • (3 / √(4 * Real.pi)) • (-1) ^ l • (mulY f l m) (vec Λ e vfun) = (-1) ^ l • sd l • (3 / √(4 * Real.pi)) • (mulY f l m) (vec Λ e vfun) -/ module

include hw

theorem mulY_scalar_mode : mulY w 0 0 (mode Λ e f l m) = mode Λ e (fun r => w r * f r) l m := by
  rw [mode, mode, map_smul, mulY_scalar hw hf]

theorem mulY_mode_scalar : mulY w l m (mode Λ e f 0 0) = (sd l)⁻¹ • mode Λ e (fun r => w r * f r) l m := by
  simp [mode, mulY_comm hw hf, mulY_scalar hf hw, mul_comm]

theorem mulY_vector_mode {s : Finset ℕ} (hs : ∀ c, c = l + 1 ∨ l = c + 1 → c ∈ s) (j : ℕ) :
    mulY w 1 j (mode Λ e f l m) =
      ∑ c ∈ s, ∑ n ∈ ms c, (tj c 1 l n j m * redY c 1 l) • mode Λ e (fun r => w r * f r) c n := by
  rw [mode, map_smul, mulY_vector hw hf l m _ hs]
  --> ⊢ sd l • ∑ c ∈ s, ∑ n ∈ ms c, ((2 * ↑c + 1) * gaunt c 1 l * tj c 1 l n j m) • (mulY (fun r => w r * f r) c n) ((3 / √(4 * Real.pi)) • vec Λ e vfun) = …
  simp only [mode, redY, ← sd_sq]; sum_front; /-> ⊢ ∑ x ∈ s, ∑ x_1 ∈ ms x, sd l • (sd x ^ 2 * gaunt x 1 l * tj x 1 l x_1 j m) • (mulY (fun r => w r * f r) x x_1) … = ∑ c ∈ s, ∑ n ∈ ms c, (tj c 1 l n j m * (sd c * sd l * gaunt c 1 l)) • sd c • (mulY (fun r => w r * f r) c n) ((3 / √(4 * Real.pi)) • vec Λ e vfun) -/ sum_match module

include hg in
theorem inner_mode_mulY (k q : ℕ) : ⟪mode Λ e f l m, mulY w k q (mode Λ e' g l' m')⟫ =
    tj l k l' m q m' * (redY l k l' * (⟪e, e'⟫ * ∫ r in Set.Ioo 0 Λ, f r * w r * g r)) := by
  have h1 := (memLp_vfun (Λ := Λ)).mul' (r := 2) (hf.mul_Y l m)
  --> h1 : MemLp (fun x => f ‖x‖ * Y l m x * vfun x) 2 (ballVol Λ)
  have h2 := (memLp_vfun (Λ := Λ)).mul' (r := 2) (hg.mul_Y l' m')
  --> h2 : MemLp (fun x => g ‖x‖ * Y l' m' x * vfun x) 2 (ballVol Λ)
  have h3 : ∫ p in Metric.ball 0 Λ, f ‖p‖ * Y l m p * vfun p * (w ‖p‖ * Y k q p * (g ‖p‖ * Y l' m' p * vfun p)) =
      ∫ p, (Set.Iio Λ).indicator (fun r => f r * w r * g r / (3 * r) ^ 2) ‖p‖ * (Y l m p * Y k q p * Y l' m' p) := by
    rw [← integral_indicator measurableSet_ball]; congr with p
    --> p : Momentum  ⊢ (Metric.ball 0 Λ).indicator (fun p => …) p = …
    by_cases h : ‖p‖ < Λ <;> simp [h, vfun]
    --> h : ‖p‖ < Λ
    --> ⊢ f ‖p‖ * Y l m p * (‖p‖⁻¹ * 3⁻¹) * (w ‖p‖ * Y k q p * (g ‖p‖ * Y l' m' p * (‖p‖⁻¹ * 3⁻¹))) = f ‖p‖ * w ‖p‖ * g ‖p‖ / (3 * ‖p‖) ^ 2 * (Y l m p * Y k q p * Y l' m' p)
    ring
  have h4 : ∫ r in Set.Ioi 0, r ^ 2 * (Set.Iio Λ).indicator (fun r => f r * w r * g r / (3 * r) ^ 2) r =
      (∫ r in Set.Ioo 0 Λ, f r * w r * g r) / 3 ^ 2 := by
    rw [← integral_div, ← Set.Ioi_inter_Iio, ← setIntegral_indicator measurableSet_Iio]
    --> ⊢ … = ∫ (x : ℝ) in Set.Ioi 0, (Set.Iio Λ).indicator (fun a => f a * w a * g a / 3 ^ 2) x
    refine setIntegral_congr_fun measurableSet_Ioi fun r (hr : 0 < r) => ?_
    --> r : ℝ;  hr : 0 < r  ⊢ … = (Set.Iio Λ).indicator (fun a => f a * w a * g a / 3 ^ 2) r
    by_cases h : r < Λ <;> simp [h]
    --> h : r < Λ  ⊢ r ^ 2 * (f r * w r * g r / (3 * r) ^ 2) = f r * w r * g r / 3 ^ 2
    field_simp
  simp only [mode, map_smul, real_inner_smul_left, real_inner_smul_right, mulY]
  --> ⊢ sd l' * (3 / √(4 * Real.pi) * (sd l * (3 / √(4 * Real.pi) * ⟪(Dom.mul fun k => f ‖k‖ * Y l m k) (vec Λ e vfun), (Dom.mul fun k_1 => w ‖k_1‖ * Y k q k_1) ((Dom.mul fun k => g ‖k‖ * Y l' m' k) (vec Λ e' vfun))⟫))) = …
  rw [mul_vec _ (hf.mul_Y _ _) memLp_vfun, mul_vec _ (hg.mul_Y _ _) memLp_vfun, mul_vec _ (hw.mul_Y _ _) h2,
    inner_vec _ _ h1 (h2.mul' (hw.mul_Y _ _)), h3, integral_Y₃, h4, redY]
  --> ⊢ sd l' * (3 / √(4 * Real.pi) * (sd l * (3 / √(4 * Real.pi) * (⟪e, e'⟫ * ((∫ (r : ℝ) in Set.Ioo 0 Λ, f r * w r * g r) / 3 ^ 2 * (4 * Real.pi * gaunt l k l' * tj l k l' m q m')))))) = tj l k l' m q m' * (sd l * sd l' * gaunt l k l' * …)
  have h5 : 0 < √(4 * Real.pi) := by positivity
  have h6 := Real.sq_sqrt (x := 4 * Real.pi) (by positivity)
  --> h6 : √(4 * Real.pi) ^ 2 = 4 * Real.pi
  generalize √(4 * Real.pi) = s at h5 h6
  --> s : ℝ;  h5 : 0 < s;  h6 : s ^ 2 = 4 * Real.pi  ⊢ sd l' * (3 / s * (sd l * (3 / s * …))) = …
  rw [← h6]; /-> ⊢ sd l' * (3 / s * (sd l * (3 / s * (⟪e, e'⟫ * (… * (s ^ 2 * gaunt l k l' * tj l k l' m q m')))))) = … -/ field_simp

omit hw

include hg in
theorem inner_mode :
    ⟪mode Λ e f l m, mode Λ e' g l' m'⟫ = kd l l' m m' * (⟪e, e'⟫ * ∫ r in Set.Ioo 0 Λ, f r * g r) := by
  have := inner_mode_mulY (Λ := Λ) (.const 1) hf hg e e' l m l' m' 0 0
  --> this : ⟪mode Λ e f l m, (mulY (fun x => 1) 0 0) (mode Λ e' g l' m')⟫ = tj l 0 l' m 0 m' * (redY l 0 l' * (⟪e, e'⟫ * ∫ (r : ℝ) in Set.Ioo 0 Λ, f r * 1 * g r))
  rw [mulY_const, one_smul, tj_zero₂, redY_zero] at this
  --> this : ⟪mode Λ e f l m, mode Λ e' g l' m'⟫ = kd l l' m m' / sd l * ((if l = l' then sd l else 0) * …)
  rw [this]
  --> ⊢ kd l l' m m' / sd l * ((if l = l' then sd l else 0) * (⟪e, e'⟫ * ∫ (r : ℝ) in Set.Ioo 0 Λ, f r * 1 * g r)) = …
  by_cases h : l = l' <;> simp [h, kd_ne, ← mul_assoc]

theorem mom_mode {s : Finset ℕ} (hs : ∀ c, c = l + 1 ∨ l = c + 1 → c ∈ s) (j : Fin 3) :
    mom j (mode Λ e f l m) = ∑ c ∈ s, ∑ n ∈ ms c, (tj c 1 l n j m * redY c 1 l) • mode Λ e (fun r => r * f r) c n := by
  rw [mom_eq_mulY, mulY_vector_mode .id hf e l m hs]

include hw hg in
theorem Red.mulY (k : ℕ) : Red l k l' (fun m q m' => ⟪mode Λ e f l m, mulY w k q (mode Λ e' g l' m')⟫)
    (redY l k l' * (⟪e, e'⟫ * ∫ r in Set.Ioo 0 Λ, f r * w r * g r)) := fun _ _ _ _ _ _ => inner_mode_mulY hw hf hg ..

omit hf

theorem ksq_eq_mulY (u : Dom Λ E) : ksq u = mulY (fun r => r ^ 2) 0 0 u := by
  have := dmul_sum univ (fun _ => 1) (fun j => (Dom.memLp_coord j).mul' (Dom.memLp_coord j)) u
  --> this : ∑ i, 1 • (Dom.mul fun x => x.ofLp i * x.ofLp i) u = (Dom.mul fun k => ∑ i, 1 * (k.ofLp i * k.ofLp i)) u
  simp only [ksq_apply, Dom.mom_eq, Dom.mul_mul, Dom.memLp_coord, mulY, EuclideanSpace.norm_sq_eq]
  --> ⊢ ∑ x, (Dom.mul fun k => k.ofLp x * k.ofLp x) u = (Dom.mul fun k => (∑ x, ‖k.ofLp x‖ ^ 2) * Y 0 0 k) u
  simpa [sq] using this

/-- The radial function of `v/(1+k²)`. -/
def rad₀ (r : ℝ) : ℝ := √(4 * Real.pi) / 3 * (1 + r ^ 2)⁻¹

theorem Rad.res : Rad fun r => (1 + r ^ 2)⁻¹ := .of_continuous (.inv₀ (by fun_prop) fun _ => by positivity)

@[fun_prop] protected theorem Rad.rad₀ : Rad rad₀ := .mul (.const _) .res

theorem Fvec_eq_mom (j : Fin 3) : Fvec Λ e j = mom j (mode Λ e rad₀ 0 0) := by
  rw [mode, sd_zero, one_smul, ← vec_const_mul e _ memLp_vfun, mulY, mul_vec e (Rad.rad₀.mul_Y 0 0) (memLp_vfun.const_mul _),
    mom_vec e j ((memLp_vfun.const_mul _).mul' (Rad.rad₀.mul_Y 0 0)), Fvec_eq]
  --> ⊢ (vec Λ e fun k => k.ofLp j / (1 + ‖k‖ ^ 2) / (3 * ‖k‖)) = vec Λ e fun k => k.ofLp j * (rad₀ ‖k‖ * Y 0 0 k * (3 / √(4 * Real.pi) * vfun k))
  congr 1; ext k
  --> k : Momentum
  --> ⊢ k.ofLp j / (1 + ‖k‖ ^ 2) / (3 * ‖k‖) = k.ofLp j * (rad₀ ‖k‖ * Y 0 0 k * (3 / √(4 * Real.pi) * vfun k))
  simp only [rad₀, Y_zero, vfun]; /-> ⊢ … = k.ofLp j * (√(4 * Real.pi) / 3 * (1 + ‖k‖ ^ 2)⁻¹ * 1 * (3 / √(4 * Real.pi) * (3 * ‖k‖)⁻¹)) -/ field_simp

theorem Fvec_eq_mode (j : Fin 3) : Fvec Λ e j = (sd 1)⁻¹ • mode Λ e (fun r => r * rad₀ r) 1 j := by
  rw [Fvec_eq_mom, mom_eq_mulY, mulY_mode_scalar .id .rad₀]

end
end SU2
end

section -- SU2.Radial
/-! The orthonormal radial functions `r^σ (polynomial in r²) / ((1 + r²) r^(2s))` of a shell.
Multiplication by `r` is bidiagonal from the family `σ` to `σ ± 1`. -/

namespace SU2
open Finset Polynomial
noncomputable section
set_option maxHeartbeats 200000

/-- The one-body parts of 1, P, H. -/
def opr (μ : ℕ) (r : ℝ) : ℝ := if μ = 0 then 1 else if μ = 1 then r else 1 + r ^ 2

@[fun_prop] theorem continuous_opr (μ : ℕ) : Continuous (opr μ) := by unfold opr; /-> ⊢ Continuous fun r => if μ = 0 then 1 else if μ = 1 then r else 1 + r ^ 2 -/ split_ifs <;> fun_prop

@[fun_prop] theorem continuous_rad₀ : Continuous rad₀ := by unfold rad₀; /-> ⊢ Continuous fun r => √(4 * Real.pi) / 3 * (1 + r ^ 2)⁻¹ -/ fun_prop (disch := intro; /-> x✝ : ℝ  ⊢ 1 + x✝ ^ 2 ≠ 0 -/ positivity)

/-! Rutishauser's quotient-difference algorithm. -/
namespace QD

variable {σ τ p q j n : ℕ}

/-- `<u_τp|r|u_σq>`, from the norms of the monic functions. -/
def jac (N : ℕ → ℕ → ℝ) (τ σ p q : ℕ) : ℝ :=
  if τ + 2 * p = σ + 2 * q + 1 then N τ p / N σ q else if σ + 2 * q = τ + 2 * p + 1 then N σ q / N τ p else 0

variable (L : ℝ[X] →ₗ[ℝ] ℝ)

/-- The orthogonalisation of `X^σ`, `X^(σ+2)`, ... -/
def op (σ : ℕ) : ℕ → ℝ[X]
  | 0 => X ^ σ
  | p + 1 => X * op (σ + 1) p - (L (op (σ + 1) p * op (σ + 1) p) / L (op σ p * op σ p)) • op σ p

def sqn (σ p : ℕ) : ℝ := L (op L σ p * op L σ p)

def nrm (σ p : ℕ) : ℝ := √(sqn L σ p)

def down (σ q τ p : ℕ) : ℝ := if p = 0 then 0 else sqn L σ q / sqn L τ (p - 1)

def onp (σ p : ℕ) : ℝ[X] := (nrm L σ p)⁻¹ • op L σ p

theorem op_succ (σ p) : op L σ (p + 1) = X * op L (σ + 1) p - (sqn L (σ + 1) p / sqn L σ p) • op L σ p := rfl

theorem map_op (φ : ℝ[X] →ₗ[ℝ] ℝ) (h : ∀ j < q, φ (X ^ (σ + 2 * j)) = 0) : φ (op L σ q) = φ (X ^ (σ + 2 * q)) := by
  induction q generalizing σ φ with
  --> h : ∀ j < 0, φ (X ^ (σ + 2 * j)) = 0  ⊢ φ (op L σ 0) = φ (X ^ (σ + 2 * 0))
  | zero => rfl
  | succ q ih =>
    --> ih : ∀ {σ : ℕ} (φ : ℝ[X] →ₗ[ℝ] ℝ), (∀ j < q, φ (X ^ (σ + 2 * j)) = 0) → φ (op L σ q) = φ (X ^ (σ + 2 * q))
    --> h : ∀ j < q + 1, φ (X ^ (σ + 2 * j)) = 0  ⊢ φ (op L σ (q + 1)) = φ (X ^ (σ + 2 * (q + 1)))
    have e (j) : (X : ℝ[X]) * X ^ (σ + 1 + 2 * j) = X ^ (σ + 2 * (j + 1)) := by ring
    rw [op_succ, map_sub, map_smul, ih φ (h · <| Nat.lt_succ_of_lt ·), h q q.lt_succ_self, smul_zero, sub_zero, ← e]
    --> ⊢ φ (X * op L (σ + 1) q) = φ (X * X ^ (σ + 1 + 2 * q))
    exact ih (φ ∘ₗ .mulLeft ℝ X) fun j k => (congrArg φ (e j)).trans (h _ (Nat.succ_lt_succ k))

variable {L} (hL : ∀ p, p ≠ 0 → 0 < L (p * p))
include hL

theorem sqn_pos (σ p) : 0 < sqn L σ p := hL _ fun e => by
  --> ⊢ False
  simpa [e] using map_op L (σ := σ) (q := p) (lcoeff ℝ (σ + 2 * p)) fun _ h => by simp [h.ne']

theorem sqn_ne (σ p) : sqn L σ p ≠ 0 := (sqn_pos hL σ p).ne'

theorem nrm_ne (σ p) : nrm L σ p ≠ 0 := Real.sqrt_ne_zero'.2 (sqn_pos hL σ p)

theorem op_pow (h : j < p) : L (op L σ p * X ^ (σ + 2 * j)) = 0 := by
  induction p generalizing σ j with
  --> h : j < 0  ⊢ L (op L σ 0 * X ^ (σ + 2 * j)) = 0
  | zero => cases h
  | succ p ih =>
    --> ih : ∀ {σ j : ℕ}, j < p → L (op L σ p * X ^ (σ + 2 * j)) = 0;  h : j < p + 1
    --> ⊢ L (op L σ (p + 1) * X ^ (σ + 2 * j)) = 0
    rw [op_succ, sub_mul, smul_mul_assoc, map_sub, map_smul, mul_rotate, mul_assoc, ← pow_succ, add_right_comm]
    --> ⊢ L (op L (σ + 1) p * X ^ (σ + 1 + 2 * j)) - (sqn L (σ + 1) p / sqn L σ p) • L (op L σ p * X ^ (σ + 2 * j)) = 0
    obtain h | rfl := Nat.lt_succ_iff_lt_or_eq.1 h
    --> h : j < p
    · simp [ih h]
    --> ih : ∀ {σ j_1 : ℕ}, j_1 < j → L (op L σ j * X ^ (σ + 2 * j_1)) = 0;  h : j < j + 1
    --> ⊢ L (op L (σ + 1) j * X ^ (σ + 1 + 2 * j)) - (sqn L (σ + 1) j / sqn L σ j) • L (op L σ j * X ^ (σ + 2 * j)) = 0
    have this (σ) : sqn L σ j = L (op L σ j * X ^ (σ + 2 * j)) := map_op L (L ∘ₗ .mulLeft ℝ (op L σ j)) fun _ => ih
    simp [← this, sqn_ne hL]

theorem op_orth (h : q < p) : L (op L σ p * op L σ q) = 0 :=
  (map_op L (L ∘ₗ .mulLeft ℝ (op L σ p)) fun _ k => op_pow hL (k.trans h)).trans (op_pow hL h)

theorem on_orth (σ p q : ℕ) : L (onp L σ p * onp L σ q) = if p = q then 1 else 0 := by
  rw [onp, onp, smul_mul_smul_comm, map_smul]
  --> ⊢ ((nrm L σ p)⁻¹ * (nrm L σ q)⁻¹) • L (op L σ p * op L σ q) = if p = q then 1 else 0
  obtain h | rfl | h := lt_trichotomy p q
  --> h : p < q
  · rw [mul_comm (op ..), op_orth hL h, if_neg h.ne, smul_zero]
  --> ⊢ ((nrm L σ p)⁻¹ * (nrm L σ p)⁻¹) • L (op L σ p * op L σ p) = if p = p then 1 else 0
  · rw [← mul_inv, nrm, Real.mul_self_sqrt (sqn_pos hL ..).le, if_pos rfl]; /-> ⊢ (sqn L σ p)⁻¹ • L (op L σ p * op L σ p) = 1 -/ exact inv_mul_cancel₀ (sqn_ne hL σ p)
  --> h : q < p
  · rw [op_orth hL h, if_neg h.ne', smul_zero]

theorem rhombus (h : ∀ σ, X * op L σ p = op L (σ + 1) p + down L σ p (σ + 1) p • op L (σ + 1) (p - 1)) (σ) :
    let x := sqn L (σ + 2) p / sqn L (σ + 1) p + down L (σ + 1) p (σ + 2) p - sqn L (σ + 1) p / sqn L σ p
    X * op L σ (p + 1) = op L (σ + 1) (p + 1) + x • op L (σ + 1) p ∧ sqn L σ (p + 1) = x * sqn L (σ + 1) p := by
  refine (and_iff_left_of_imp fun e => ?_).2 ?_
  --> e : X * op L σ (p + 1) = op L (σ + 1) (p + 1) + (sqn L (σ + 2) p / sqn L (σ + 1) p + down L (σ + 1) p (σ + 2) p - sqn L (σ + 1) p / sqn L σ p) • op L (σ + 1) p
  --> ⊢ sqn L σ (p + 1) = (… - sqn L (σ + 1) p / sqn L σ p) * sqn L (σ + 1) p
  · have := congrArg (fun f => L (f * op L (σ + 1) p)) e
    --> this : L (X * op L σ (p + 1) * op L (σ + 1) p) = L ((op L (σ + 1) (p + 1) + (sqn L (σ + 2) p / sqn L (σ + 1) p + down L (σ + 1) p (σ + 2) p - sqn L (σ + 1) p / sqn L σ p) • op L (σ + 1) p) * op L (σ + 1) p)
    rw [mul_comm X, mul_assoc, ← eq_sub_iff_add_eq.1 (op_succ ..)] at this
    --> this : L (op L σ (p + 1) * (op L σ (p + 1) + (sqn L (σ + 1) p / sqn L σ p) • op L σ p)) = …
    simpa [mul_add, add_mul, op_orth hL, sqn] using this
  --> ⊢ X * op L σ (p + 1) = op L (σ + 1) (p + 1) + (… - sqn L (σ + 1) p / sqn L σ p) • op L (σ + 1) p
  rw [op_succ, op_succ, mul_sub, mul_smul_comm, h σ, h (σ + 1), mul_add, mul_smul_comm]
  --> ⊢ X * op L (σ + 1 + 1) p + down L (σ + 1) p (σ + 1 + 1) p • (X * op L (σ + 1 + 1) (p - 1)) - (sqn L (σ + 1) p / sqn L σ p) • (op L (σ + 1) p + down L σ p (σ + 1) p • op L (σ + 1) (p - 1)) = X * op L (σ + 1 + 1) p - (sqn L (σ + 1 + 1) p / sqn L (σ + 1) p) • op L (σ + 1) p + …
  rcases p with _ | p <;> simp only [down, Nat.add_one_ne_zero, if_true, if_false, Nat.add_sub_cancel]
  --> h : ∀ (σ : ℕ), X * op L σ 0 = op L (σ + 1) 0 + down L σ 0 (σ + 1) 0 • op L (σ + 1) (0 - 1)
  --> ⊢ X * op L (σ + 1 + 1) 0 + 0 • (X * op L (σ + 1 + 1) (0 - 1)) - (sqn L (σ + 1) 0 / sqn L σ 0) • (op L (σ + 1) 0 + 0 • op L (σ + 1) (0 - 1)) = X * op L (σ + 1 + 1) 0 - (sqn L (σ + 1 + 1) 0 / sqn L (σ + 1) 0) • op L (σ + 1) 0 + (sqn L (σ + 2) 0 / sqn L (σ + 1) 0 + 0 - sqn L (σ + 1) 0 / sqn L σ 0) • op L (σ + 1) 0
  · module
  --> h : ∀ (σ : ℕ), X * op L σ (p + 1) = op L (σ + 1) (p + 1) + down L σ (p + 1) (σ + 1) (p + 1) • op L (σ + 1) (p + 1 - 1)
  --> ⊢ (long)
  rw [← eq_sub_iff_add_eq.1 (op_succ L _ p)]
  simp only [smul_add, smul_smul, div_mul_div_cancel₀ (sqn_ne hL _ _)]; module

theorem X_mul_op (p σ) : X * op L σ p = op L (σ + 1) p + down L σ p (σ + 1) p • op L (σ + 1) (p - 1) := by
  induction p generalizing σ with
  --> ⊢ X * op L σ 0 = op L (σ + 1) 0 + down L σ 0 (σ + 1) 0 • op L (σ + 1) (0 - 1)
  | zero => simp [op, down, pow_succ']
  --> ih : ∀ (σ : ℕ), X * op L σ p = op L (σ + 1) p + down L σ p (σ + 1) p • op L (σ + 1) (p - 1)
  --> ⊢ X * op L σ (p + 1) = op L (σ + 1) (p + 1) + down L σ (p + 1) (σ + 1) (p + 1) • op L (σ + 1) (p + 1 - 1)
  | succ p ih => simp [rhombus hL ih σ, down, sqn_ne hL]

theorem sqn_succ (σ p) : sqn L σ (p + 1) = (sqn L σ p * (sqn L (σ + 2) p + sqn L (σ + 1) p * down L (σ + 1) p (σ + 2) p) -
    sqn L (σ + 1) p ^ 2) / sqn L σ p := by
  rw [(rhombus hL (X_mul_op hL p) σ).2]; /-> ⊢ (sqn L (σ + 2) p / sqn L (σ + 1) p + down L (σ + 1) p (σ + 2) p - sqn L (σ + 1) p / sqn L σ p) * sqn L (σ + 1) p = … -/ field_simp [sqn_ne hL]

theorem X_mul_on (h : τ = σ + 1 ∨ σ = τ + 1) (hn : σ + 2 * q + 1 < τ + 2 * n) :
    X * onp L σ q = ∑ p ∈ range n, jac (nrm L) τ σ p q • onp L τ p := by
  obtain ⟨k, hk, e⟩ : ∃ k, σ + 2 * q + 1 = τ + 2 * k ∧ X * op L σ q = op L τ k + down L σ q τ k • op L τ (k - 1) := by
    rcases h with rfl | rfl
    --> hn : σ + 2 * q + 1 < σ + 1 + 2 * n
    --> ⊢ ∃ k, σ + 2 * q + 1 = σ + 1 + 2 * k ∧ X * op L σ q = op L (σ + 1) k + down L σ q (σ + 1) k • op L (σ + 1) (k - 1)
    exacts [⟨q, by ring, X_mul_op hL ..⟩, ⟨q + 1, by ring, by simp [down, op_succ]⟩]
  have this (p) : jac (nrm L) τ σ p q * (nrm L τ p)⁻¹ =
      (nrm L σ q)⁻¹ * ((if p = k then 1 else 0) + if p + 1 = k then sqn L σ q / sqn L τ p else 0) := by
    have s (σ p) : sqn L σ p = nrm L σ p ^ 2 := (Real.sq_sqrt (sqn_pos hL ..).le).symm
    simp only [jac, hk, s, show σ + 2 * q = τ + 2 * p + 1 ↔ p + 1 = k by clear h; omega, add_right_inj, mul_right_inj' (two_ne_zero' ℕ)]
    --> ⊢ (if p = k then nrm L τ p / nrm L σ q else if p + 1 = k then nrm L σ q / nrm L τ p else 0) * (nrm L τ p)⁻¹ = (nrm L σ q)⁻¹ * ((if p = k then 1 else 0) + if p + 1 = k then nrm L σ q ^ 2 / nrm L τ p ^ 2 else 0)
    split_ifs with a b <;> first | exact absurd (b.trans a.symm) p.succ_ne_self | field_simp [nrm_ne hL]; ring
  have hn : k < n := by simpa [hk] using hn
  simp only [onp, smul_smul, this]
  --> ⊢ X * (nrm L σ q)⁻¹ • op L σ q = ∑ p ∈ range n, ((nrm L σ q)⁻¹ * ((if p = k then 1 else 0) + if p + 1 = k then sqn L σ q / sqn L τ p else 0)) • op L τ p
  simp only [mul_smul, ← smul_sum, mul_smul_comm, e]
  --> ⊢ (nrm L σ q)⁻¹ • (op L τ k + down L σ q τ k • op L τ (k - 1)) = (nrm L σ q)⁻¹ • ∑ x ∈ range n, ((if x = k then 1 else 0) + if x + 1 = k then sqn L σ q / sqn L τ x else 0) • op L τ x
  congr 1
  --> ⊢ op L τ k + down L σ q τ k • op L τ (k - 1) = …
  cases k <;> simp [add_smul, sum_add_distrib, hn, down, Nat.lt_of_succ_lt]

end QD

open QD

/-- The conditions on a shell `a ≤ r < b` and the power `s`. -/
structure Shell (a b : ℝ) (s : ℕ) : Prop where
  nonneg : 0 ≤ a
  lt : a < b
  pos : s = 0 ∨ 0 < a

section
variable (a b : ℝ) (s : ℕ)

def radL : ℝ[X] →ₗ[ℝ] ℝ := lsum fun n => (∫ r in a..b, r ^ n * (rad₀ r / r ^ (2 * s)) ^ 2) • .id

/-- The radial function number `p` of family `σ`. -/
def orb (σ p : ℕ) (r : ℝ) : ℝ := (onp (radL a b s) σ p).eval r * (rad₀ r / r ^ (2 * s))

/-- `<u_τp|r|u_σq>`, for `τ = σ ± 1`. -/
def radJ : (τ σ p q : ℕ) → ℝ := jac (nrm (radL a b s))

/-- That, or `<u_σp|1 + r²|u_σq>` for `τ = σ`. -/
def radO (τ σ p q : ℕ) : ℝ := if τ = σ then
  (if p = q then 1 else 0) + ∑ i ∈ range (q + 1), radJ a b s σ (σ + 1) p i * radJ a b s (σ + 1) σ i q else radJ a b s τ σ p q

/-- `<u_p|r^(n - 2s)|f>`, in family `n % 2`. -/
def radW : ℕ → ℕ → ℝ
  | 0, p => if p = 0 then nrm (radL a b s) 0 0 else 0
  | n + 1, p => ∑ q ∈ range (n / 2 + 1), radJ a b s ((n + 1) % 2) (n % 2) p q * radW n q

/-- `<u_p|opr μ|f>`, in family `μ % 2`. -/
def radF (μ p : ℕ) : ℝ := radW a b s (2 * s + μ) p + if μ = 2 then radW a b s (2 * s) p else 0

end

variable {a b r : ℝ} {s σ τ μ p q n N : ℕ}

theorem radJ_eq_zero (h : τ + 2 * p + 1 < σ + 2 * q ∨ σ + 2 * q + 1 < τ + 2 * p) : radJ a b s τ σ p q = 0 :=
  have h : _ ∧ _ := show ¬τ + 2 * p = σ + 2 * q + 1 ∧ ¬σ + 2 * q = τ + 2 * p + 1 by omega
  (if_neg h.1).trans (if_neg h.2)

theorem radO_eq_zero (h : τ + 2 * p + 2 < σ + 2 * q ∨ σ + 2 * q + 2 < τ + 2 * p) : radO a b s τ σ p q = 0 := by
  rw [radO]; split
  --> h✝ : τ = σ
  --> ⊢ (if p = q then 1 else 0) + ∑ i ∈ range (q + 1), radJ a b s σ (σ + 1) p i * radJ a b s (σ + 1) σ i q = 0
  · rw [if_neg (by omega), zero_add]
    --> ⊢ ∑ i ∈ range (q + 1), radJ a b s σ (σ + 1) p i * radJ a b s (σ + 1) σ i q = 0
    exact sum_eq_zero fun i _ => mul_eq_zero.2 (.imp radJ_eq_zero radJ_eq_zero (by omega))
  --> h✝ : ¬τ = σ  ⊢ radJ a b s τ σ p q = 0
  · exact radJ_eq_zero (h.imp Nat.lt_of_succ_lt Nat.lt_of_succ_lt)

namespace Shell
variable (h : Shell a b s)
include h

theorem mono (e : n ≤ 2 * s) : Shell a b n := ⟨h.nonneg, h.lt, h.pos.imp_left fun k => by simpa [k] using e⟩

theorem pow_pos (hr : a ≤ r) : 0 < r ^ s := by
  rcases h.pos with rfl | e
  --> h : Shell a b 0  ⊢ 0 < r ^ 0
  exacts [one_pos, _root_.pow_pos (e.trans_le hr) _]

theorem continuousOn_weight : ContinuousOn (fun r => rad₀ r / r ^ s) (.Icc a b) :=
  continuous_rad₀.continuousOn.div (by fun_prop) fun _ e => (h.pow_pos e.1).ne'

theorem continuousOn_eval (f : ℝ[X]) : ContinuousOn (fun r => f.eval r * (rad₀ r / r ^ (2 * s))) (.Icc a b) :=
  f.continuousOn.mul (h.mono le_rfl).continuousOn_weight

theorem continuousOn_orb (p : ℕ) : ContinuousOn (orb a b s σ p) (.Icc a b) := h.continuousOn_eval _

theorem radL_eq (f : ℝ[X]) : radL a b s f = ∫ r in a..b, f.eval r * (rad₀ r / r ^ (2 * s)) ^ 2 := by
  induction f using Polynomial.induction_on' with
  | add f g hf hg =>
    --> g : ℝ[X];  hf : (radL a b s) f = ∫ (r : ℝ) in a..b, eval r f * (rad₀ r / r ^ (2 * s)) ^ 2
    --> hg : (radL a b s) g = ∫ (r : ℝ) in a..b, eval r g * (rad₀ r / r ^ (2 * s)) ^ 2
    --> ⊢ (radL a b s) (f + g) = ∫ (r : ℝ) in a..b, eval r (f + g) * (rad₀ r / r ^ (2 * s)) ^ 2
    have (f : ℝ[X]) := (f.continuousOn.mul ((h.mono le_rfl).continuousOn_weight.pow 2)).intervalIntegrable_of_Icc (μ := MeasureTheory.volume) h.lt.le
    --> this : ∀ (f : ℝ[X]), IntervalIntegrable ((fun x => eval x f) * (fun r => rad₀ r / r ^ (2 * s)) ^ 2) MeasureTheory.volume a b
    simp only [map_add, hf, hg, eval_add, add_mul]
    --> ⊢ (∫ (r : ℝ) in a..b, eval r f * (rad₀ r / r ^ (2 * s)) ^ 2) + ∫ (r : ℝ) in a..b, eval r g * (rad₀ r / r ^ (2 * s)) ^ 2 = ∫ (r : ℝ) in a..b, eval r f * (rad₀ r / r ^ (2 * s)) ^ 2 + eval r g * (rad₀ r / r ^ (2 * s)) ^ 2
    exact (intervalIntegral.integral_add (this f) (this g)).symm
  | monomial n c =>
    --> n : ℕ;  c : ℝ
    --> ⊢ (radL a b s) ((monomial n) c) = ∫ (r : ℝ) in a..b, eval r ((monomial n) c) * (rad₀ r / r ^ (2 * s)) ^ 2
    rw [radL, lsum_apply, sum_monomial_index _ _ (by simp)]
    --> ⊢ ((∫ (r : ℝ) in a..b, r ^ n * (rad₀ r / r ^ (2 * s)) ^ 2) • LinearMap.id) c = …
    simp only [eval_monomial, mul_assoc, intervalIntegral.integral_const_mul]
    --> ⊢ … = c * ∫ (x : ℝ) in a..b, x ^ n * (rad₀ x / x ^ (2 * s)) ^ 2
    exact mul_comm ..

theorem radL_pos (f : ℝ[X]) (hf : f ≠ 0) : 0 < radL a b s (f * f) := by
  obtain ⟨r, h1, h2 : f.eval r ≠ 0⟩ := (Set.Icc_infinite h.lt).exists_notMem_finite (finite_setOfPred_isRoot hf)
  --> r : ℝ;  h1 : r ∈ Set.Icc a b;  h2 : eval r f ≠ 0
  have := (h.mono le_rfl).pow_pos h1.1
  --> this : 0 < r ^ (2 * s)
  simp only [h.radL_eq, ← sq, eval_pow]
  --> ⊢ 0 < ∫ (r : ℝ) in a..b, eval r f ^ 2 * (rad₀ r / r ^ (2 * s)) ^ 2
  exact intervalIntegral.integral_pos h.lt ((f.continuousOn.pow 2).mul ((h.mono le_rfl).continuousOn_weight.pow 2))
    (fun _ _ => by positivity) ⟨r, h1, by unfold rad₀; /-> ⊢ 0 < eval r f ^ 2 * (√(4 * Real.pi) / 3 * (1 + r ^ 2)⁻¹ / r ^ (2 * s)) ^ 2 -/ positivity⟩

theorem integral_orb (p q : ℕ) : ∫ r in a..b, orb a b s σ p r * orb a b s σ q r = if p = q then 1 else 0 := by
  rw [← on_orth h.radL_pos σ, h.radL_eq]; congr with r; rw [orb, orb, eval_mul]; /-> r : ℝ  ⊢ eval r (onp (radL a b s) σ p) * (rad₀ r / r ^ (2 * s)) * (eval r (onp (radL a b s) σ q) * (rad₀ r / r ^ (2 * s))) = eval r (onp (radL a b s) σ p) * eval r (onp (radL a b s) σ q) * (rad₀ r / r ^ (2 * s)) ^ 2 -/ ring

theorem mul_orb (e : τ = σ + 1 ∨ σ = τ + 1) (hn : σ + 2 * q + 1 < τ + 2 * N) (r : ℝ) :
    r * orb a b s σ q r = ∑ p ∈ range N, radJ a b s τ σ p q * orb a b s τ p r := by
  have := congrArg (eval r) (X_mul_on h.radL_pos e hn)
  --> this : eval r (X * onp (radL a b s) σ q) = eval r (∑ p ∈ range N, jac (nrm (radL a b s)) τ σ p q • onp (radL a b s) τ p)
  simp only [eval_mul, eval_X, eval_finsetSum, eval_smul, smul_eq_mul] at this
  --> this : r * eval r (onp (radL a b s) σ q) = ∑ x ∈ range N, jac (nrm (radL a b s)) τ σ x q * eval r (onp (radL a b s) τ x)
  simp only [orb, radJ, ← mul_assoc, this, sum_mul]

theorem mul_sum_orb (e : τ = σ + 1 ∨ σ = τ + 1) (hn : σ + 2 * n ≤ τ + 2 * N) (c : ℕ → ℝ) :
    r * ∑ q ∈ range n, c q * orb a b s σ q r = ∑ p ∈ range N, (∑ q ∈ range n, radJ a b s τ σ p q * c q) * orb a b s τ p r := by
  sum_front; symm; sum_pull i hi
  --> i : ℕ;  hi : i ∈ range n
  --> ⊢ ∑ a1 ∈ range N, radJ a b s τ σ a1 i * c i * orb a b s τ a1 r = r * (c i * orb a b s σ i r)
  rw [mul_left_comm, h.mul_orb (N := N) e (by have := mem_range.1 hi; omega)]; /-> ⊢ … = c i * ∑ p ∈ range N, radJ a b s τ σ p i * orb a b s τ p r -/ sum_ring

theorem opr_mul_orb (e : μ = 1 ∧ (τ = σ + 1 ∨ σ = τ + 1) ∨ μ = 2 ∧ τ = σ) (hq : q + 1 < N) (r : ℝ) :
    opr μ r * orb a b s σ q r = ∑ p ∈ range N, radO a b s τ σ p q * orb a b s τ p r := by
  obtain ⟨rfl, e⟩ | ⟨rfl, rfl⟩ := e
  --> e : τ = σ + 1 ∨ σ = τ + 1
  --> ⊢ opr 1 r * orb a b s σ q r = ∑ p ∈ range N, radO a b s τ σ p q * orb a b s τ p r
  · obtain ⟨k, hn⟩ : τ ≠ σ ∧ σ + 2 * q + 1 < τ + 2 * N := by omega
    simp only [radO, if_neg k]; /-> ⊢ opr 1 r * orb a b s σ q r = ∑ x ∈ range N, radJ a b s τ σ x q * orb a b s τ x r -/ exact h.mul_orb e hn r
  --> ⊢ opr 2 r * orb a b s τ q r = ∑ p ∈ range N, radO a b s τ τ p q * orb a b s τ p r
  simp only [radO, if_true, add_mul, sum_add_distrib]
  --> ⊢ opr 2 r * orb a b s τ q r = ∑ x ∈ range N, (if x = q then 1 else 0) * orb a b s τ x r + ∑ x ∈ range N, (∑ i ∈ range (q + 1), radJ a b s τ (τ + 1) x i * radJ a b s (τ + 1) τ i q) * orb a b s τ x r
  rw [← h.mul_sum_orb (.inr rfl) (by omega), ← h.mul_orb (.inl rfl) (by omega)]
  --> ⊢ opr 2 r * orb a b s τ q r = … + r * (r * orb a b s τ q r)
  simp [opr, add_mul, Nat.lt_of_succ_lt hq, sq, mul_assoc]

theorem pow_eq_sum (e : n / 2 < N) (r : ℝ) : ∑ p ∈ range N, radW a b s n p * orb a b s (n % 2) p r = r ^ n * (rad₀ r / r ^ (2 * s)) := by
  induction n generalizing N with
  --> e : 0 / 2 < N
  --> ⊢ ∑ p ∈ range N, radW a b s 0 p * orb a b s (0 % 2) p r = r ^ 0 * (rad₀ r / r ^ (2 * s))
  | zero => simp [radW, show 0 < N from e, orb, onp, op, mul_assoc, nrm_ne h.radL_pos]
  --> ih : ∀ {N : ℕ}, n / 2 < N → ∑ p ∈ range N, radW a b s n p * orb a b s (n % 2) p r = r ^ n * (rad₀ r / r ^ (2 * s))
  --> e : (n + 1) / 2 < N
  --> ⊢ ∑ p ∈ range N, radW a b s (n + 1) p * orb a b s ((n + 1) % 2) p r = r ^ (n + 1) * (rad₀ r / r ^ (2 * s))
  | succ n ih => rw [pow_succ', mul_assoc, ← ih (Nat.lt_add_one _)]; /-> ⊢ … = r * ∑ p ∈ range (n / 2 + 1), radW a b s n p * orb a b s (n % 2) p r -/ exact (h.mul_sum_orb (by omega) (by omega) _).symm

theorem opr_mul_rad₀ (hμ : μ < 3) (e : s + μ / 2 < N) (hr : a ≤ r) :
    opr μ r * rad₀ r = ∑ p ∈ range N, radF a b s μ p * orb a b s (μ % 2) p r := by
  have k (μ) (e : s + μ / 2 < N) := h.pow_eq_sum ((Nat.mul_add_div two_pos ..).trans_lt e) r
  --> k : ∀ (μ : ℕ), s + μ / 2 < N → ∑ p ∈ range N, radW a b s (2 * s + μ) p * orb a b s ((2 * s + μ) % 2) p r = r ^ (2 * s + μ) * (rad₀ r / r ^ (2 * s))
  simp only [Nat.mul_add_mod, pow_add, mul_assoc, mul_left_comm (r ^ (2 * s)), mul_div_cancel₀ (rad₀ r) ((h.mono le_rfl).pow_pos hr).ne'] at k
  --> k : ∀ (μ : ℕ), s + μ / 2 < N → ∑ x ∈ range N, radW a b s (2 * s + μ) x * orb a b s (μ % 2) x r = r ^ μ * rad₀ r
  have k0 := k 0 (Nat.lt_of_add_right_lt e)
  --> k0 : ∑ x ∈ range N, radW a b s (2 * s + 0) x * orb a b s (0 % 2) x r = r ^ 0 * rad₀ r
  simp only [add_zero, Nat.zero_mod] at k0
  --> k0 : ∑ x ∈ range N, radW a b s (2 * s) x * orb a b s 0 x r = r ^ 0 * rad₀ r
  simp only [radF, add_mul, sum_add_distrib, k μ e]
  --> ⊢ opr μ r * rad₀ r = r ^ μ * rad₀ r + ∑ x ∈ range N, (if μ = 2 then radW a b s (2 * s) x else 0) * orb a b s (μ % 2) x r
  interval_cases μ <;> simp [opr, k0, add_mul, add_comm]

theorem integral_orb_mul {g : ℝ → ℝ} {c : ℕ → ℝ} (e : ∀ r, a ≤ r → g r = ∑ q ∈ range N, c q * orb a b s σ q r) :
    ∫ r in a..b, orb a b s σ p r * g r = if p < N then c p else 0 := by
  rw [intervalIntegral.integral_congr (g := fun r => ∑ q ∈ range N, c q * (orb a b s σ p r * orb a b s σ q r)) fun r hr => by
    --> r : ℝ;  hr : r ∈ Set.uIcc a b
    --> ⊢ orb a b s σ p r * g r = (fun r => ∑ q ∈ range N, c q * (orb a b s σ p r * orb a b s σ q r)) r
    simp only [e r (Set.uIcc_of_lt h.lt ▸ hr).1]; /-> ⊢ orb a b s σ p r * ∑ q ∈ range N, c q * orb a b s σ q r = … -/ sum_ring,
    intervalIntegral.integral_finsetSum fun q _ => by
      --> q : ℕ;  x✝ : q ∈ range N
      --> ⊢ IntervalIntegrable (fun x => c q * (orb a b s σ p x * orb a b s σ q x)) MeasureTheory.volume a b
      exact (((h.continuousOn_orb p).mul (h.continuousOn_orb q)).intervalIntegrable_of_Icc h.lt.le).const_mul _]
  --> ⊢ ∑ i ∈ range N, ∫ (x : ℝ) in a..b, c i * (orb a b s σ p x * orb a b s σ i x) = if p < N then c p else 0
  simp [h.integral_orb]

theorem integral_radF (hμ : μ < 3) (p : ℕ) : ∫ r in a..b, orb a b s (μ % 2) p r * (opr μ r * rad₀ r) = radF a b s μ p :=
  (h.integral_orb_mul fun _ => h.opr_mul_rad₀ hμ (Nat.lt_succ_of_le (le_max_left _ p))).trans (if_pos (Nat.lt_succ_of_le (le_max_right ..)))

theorem radF_eq_zero (hμ : μ < 3) (e : ¬p < s + μ / 2 + 1) : radF a b s μ p = 0 := by
  rw [← h.integral_radF hμ, h.integral_orb_mul fun _ => h.opr_mul_rad₀ hμ (Nat.lt_add_one _), if_neg e]

end Shell

end
end SU2
end

section -- SU2.RadialFast
/-! The tables of num/front/front.py compute the norms of the monic radial functions. -/

namespace SU2
open Finset QD
noncomputable section
set_option maxHeartbeats 200000

def moment (a b : ℝ) (k j n : ℕ) : ℝ := ∫ r in a..b, r ^ (2 * n) / r ^ (2 * j) / (1 + r ^ 2) ^ k

def antider (k j n : ℕ) (r : ℝ) : ℝ :=
  if k = 0 then r ^ (2 * n + 1) / r ^ (2 * j) / ((2 * n + 1 : ℕ) - (2 * j : ℕ)) else if k = 1 then r.arctan else (r.arctan + r / (1 + r ^ 2)) / 2

theorem hasDerivAt_antider {k j n : ℕ} {r : ℝ} (hr : j = 0 ∨ 0 < r) (h : k = 0 ∨ j = 0 ∧ n = 0) (hk : k < 3) :
    HasDerivAt (antider k j n) (r ^ (2 * n) / r ^ (2 * j) / (1 + r ^ 2) ^ k) r := by
  unfold antider
  --> ⊢ HasDerivAt (fun r => if k = 0 then r ^ (2 * n + 1) / r ^ (2 * j) / (↑(2 * n + 1) - ↑(2 * j)) else if k = 1 then Real.arctan r else (Real.arctan r + r / (1 + r ^ 2)) / 2) … r
  by_cases h0 : k = 0
  --> h0 : k = 0
  · simp only [h0, if_true, pow_zero, div_one]
    --> ⊢ HasDerivAt (fun r => r ^ (2 * n + 1) / r ^ (2 * j) / (↑(2 * n + 1) - ↑(2 * j))) (r ^ (2 * n) / r ^ (2 * j)) r
    have e := sub_ne_zero.2 ((Nat.cast_injective (R := ℝ)).ne (@Nat.two_mul_ne_two_mul_add_one n j).symm)
    --> e : ↑(2 * n + 1) - ↑(2 * j) ≠ 0
    generalize 2 * n = n at e
    --> h : k = 0 ∨ j = 0 ∧ n✝ = 0;  e : ↑(n + 1) - ↑(2 * j) ≠ 0
    --> ⊢ HasDerivAt (fun r => r ^ (n + 1) / r ^ (2 * j) / (↑(n + 1) - ↑(2 * j))) (r ^ n / r ^ (2 * j)) r
    rcases j with _ | j
    --> hr : 0 = 0 ∨ 0 < r;  h : k = 0 ∨ 0 = 0 ∧ n✝ = 0;  e : ↑(n + 1) - ↑(2 * 0) ≠ 0
    --> ⊢ HasDerivAt (fun r => r ^ (n + 1) / r ^ (2 * 0) / (↑(n + 1) - ↑(2 * 0))) (r ^ n / r ^ (2 * 0)) r
    · simpa [Nat.cast_add_one_ne_zero] using (hasDerivAt_pow (n + 1) r).div_const (n + 1)
    --> hr : j + 1 = 0 ∨ 0 < r;  h : k = 0 ∨ j + 1 = 0 ∧ n✝ = 0;  e : ↑(n + 1) - ↑(2 * (j + 1)) ≠ 0
    --> ⊢ HasDerivAt (fun r => r ^ (n + 1) / r ^ (2 * (j + 1)) / (↑(n + 1) - ↑(2 * (j + 1)))) (r ^ n / r ^ (2 * (j + 1))) r
    have := hr.resolve_left nofun
    --> this : 0 < r
    refine (((hasDerivAt_pow _ r).div (hasDerivAt_pow (2 * j + 1 + 1) r) (by positivity)).div_const _).congr_deriv ?_
    --> ⊢ (↑(n + 1) * r ^ (n + 1 - 1) * r ^ (2 * j + 1 + 1) - r ^ (n + 1) * (↑(2 * j + 1 + 1) * r ^ (2 * j + 1 + 1 - 1))) / (r ^ (2 * j + 1 + 1)) ^ 2 / (↑(n + 1) - ↑(2 * (j + 1))) = r ^ n / r ^ (2 * (j + 1))
    rw [div_eq_iff e]; simp only [Nat.add_sub_cancel]; push_cast; field_simp; /-> ⊢ ((↑n + 1) * r ^ n * r ^ (2 * j + 1 + 1) - r ^ (n + 1) * (2 * ↑j + 1 + 1) * r ^ (2 * j + 1)) * r ^ (2 * (j + 1)) = r ^ n * (r ^ (2 * j + 1 + 1)) ^ 2 * (↑n + 1 - 2 * (↑j + 1)) -/ ring
  --> h0 : ¬k = 0
  obtain ⟨rfl, rfl⟩ := h.resolve_left h0
  --> hr : 0 = 0 ∨ 0 < r;  h : k = 0 ∨ 0 = 0 ∧ 0 = 0
  --> ⊢ HasDerivAt (fun r => if k = 0 then r ^ (2 * 0 + 1) / r ^ (2 * 0) / (↑(2 * 0 + 1) - ↑(2 * 0)) else …) (r ^ (2 * 0) / r ^ (2 * 0) / (1 + r ^ 2) ^ k) r
  have p : 1 + r ^ 2 ≠ 0 := by positivity
  obtain rfl | rfl : k = 1 ∨ k = 2 := by decide +revert
  --> ⊢ HasDerivAt (fun r => if 1 = 0 then … else if 1 = 1 then Real.arctan r else …) (r ^ (2 * 0) / r ^ (2 * 0) / (1 + r ^ 2) ^ 1) r
  · exact r.hasDerivAt_arctan.congr_deriv (by simp)
  --> ⊢ HasDerivAt (fun r => if 2 = 0 then … else if 2 = 1 then Real.arctan r else …) (r ^ (2 * 0) / r ^ (2 * 0) / (1 + r ^ 2) ^ 2) r
  · exact ((r.hasDerivAt_arctan.add ((hasDerivAt_id' r).div ((hasDerivAt_pow 2 r).const_add 1) p)).div_const 2).congr_deriv
      (by push_cast; field_simp; /-> ⊢ 1 + r ^ 2 + (1 + r ^ 2 - r ^ 2 * 2) = 2 -/ ring)

namespace Shell
variable {a b : ℝ} {j : ℕ} (h : Shell a b j)
include h

theorem integrable (k n : ℕ) : IntervalIntegrable (fun r => r ^ n / r ^ (2 * j) / (1 + r ^ 2) ^ k) MeasureTheory.volume a b :=
  ContinuousOn.intervalIntegrable_of_Icc h.lt.le (.div (.div (by fun_prop) (by fun_prop)
    fun _ e => ((h.mono le_rfl).pow_pos e.1).ne') (by fun_prop) fun _ _ => by positivity)

theorem moment_succ (k n : ℕ) : moment a b (k + 1) j (n + 1) = moment a b k j n - moment a b (k + 1) j n := by
  unfold moment
  --> ⊢ ∫ (r : ℝ) in a..b, r ^ (2 * (n + 1)) / r ^ (2 * j) / (1 + r ^ 2) ^ (k + 1) = (∫ (r : ℝ) in a..b, r ^ (2 * n) / r ^ (2 * j) / (1 + r ^ 2) ^ k) - ∫ (r : ℝ) in a..b, r ^ (2 * n) / r ^ (2 * j) / (1 + r ^ 2) ^ (k + 1)
  rw [← intervalIntegral.integral_sub (h.integrable ..) (h.integrable ..)]
  --> ⊢ … = ∫ (x : ℝ) in a..b, x ^ (2 * n) / x ^ (2 * j) / (1 + x ^ 2) ^ k - x ^ (2 * n) / x ^ (2 * j) / (1 + x ^ 2) ^ (k + 1)
  congr with r; rw [pow_succ _ k, mul_add 2, pow_add]; field_simp; /-> r : ℝ  ⊢ r ^ (2 * n) * r ^ (2 * 1) / r ^ (2 * j) = r ^ (2 * n) * (1 + r ^ 2 - 1) / r ^ (2 * j) -/ ring

omit h in
theorem moment_shift (h : Shell a b (j + 1)) (k n : ℕ) : moment a b k (j + 1) (n + 1) = moment a b k j n :=
  intervalIntegral.integral_congr fun r hr => by
    --> ⊢ r ^ (2 * (n + 1)) / r ^ (2 * (j + 1)) / (1 + r ^ 2) ^ k = r ^ (2 * n) / r ^ (2 * j) / (1 + r ^ 2) ^ k
    have := (h.pos.resolve_left nofun).trans_le (Set.uIcc_of_lt h.lt ▸ hr).1
    --> this : 0 < r
    simp only [mul_add_one, pow_add, mul_div_mul_right _ _ (pow_ne_zero 2 this.ne')]

end Shell

/-- The defining equations of the tables for one element. `T p n` is the squared norm of polynomial number `p` with degree `n`. -/
structure RadTables (a b : ℝ) (s N : ℕ) (I : ℕ → ℕ → ℕ → ℝ) (T : ℕ → ℕ → ℝ) : Prop where
  shell : Shell a b s
  eqI : ∀ k j n, I k j n = if 2 * s < j then 0 else if k = 0 ∨ j = 0 ∧ n = 0 then antider k j n b - antider k j n a else
    if n = 0 then I (k - 1) j n - I k (j - 1) n else I (k - 1) j (n - 1) - I k j (n - 1)
  eqT : ∀ p n, T p n = if n < 2 * p ∨ N < p then 0 else if p = 0 then 4 * Real.pi / 9 * I 2 (2 * s) n else
    (T (p - 1) (n - 2) * (T (p - 1) n + T (p - 1) (n - 1) * if p - 1 = 0 then 0 else T (p - 1) (n - 1) / T (p - 2) (n - 2)) -
      T (p - 1) (n - 1) ^ 2) / T (p - 1) (n - 2)

namespace RadTables
variable {a b : ℝ} {s N k j p : ℕ} {I : ℕ → ℕ → ℕ → ℝ} {T : ℕ → ℕ → ℝ} (h : RadTables a b s N I T)
include h

theorem I_eq (hk : k < 3) (hj : j ≤ 2 * s) (n) : I k j n = moment a b k j n := by
  induction k using Nat.strong_induction_on generalizing j n with | _ k ik
  --> ik : ∀ m < k, ∀ {j : ℕ}, m < 3 → j ≤ 2 * s → ∀ (n : ℕ), I m j n = moment a b m j n
  induction j using Nat.strong_induction_on generalizing n with | _ j ij
  --> ij : ∀ m < j, m ≤ 2 * s → ∀ (n : ℕ), I k m n = moment a b k m n
  induction n using Nat.strong_induction_on with | _ n ih
  --> ih : ∀ m < n, I k j m = moment a b k j m
  have sh := h.shell.mono hj
  --> sh : Shell a b j
  rw [h.eqI, if_neg hj.not_gt]
  --> ⊢ (if k = 0 ∨ j = 0 ∧ n = 0 then antider k j n b - antider k j n a else if n = 0 then I (k - 1) j n - I k (j - 1) n else I (k - 1) j (n - 1) - I k j (n - 1)) = moment a b k j n
  split_ifs with h1 h2
  --> h1 : k = 0 ∨ j = 0 ∧ n = 0  ⊢ antider k j n b - antider k j n a = moment a b k j n
  · exact (intervalIntegral.integral_eq_sub_of_hasDerivAt (fun r hr =>
      hasDerivAt_antider (sh.pos.imp_right (·.trans_le (Set.uIcc_of_lt sh.lt ▸ hr).1)) h1 hk) (sh.integrable ..)).symm
  --> h1 : ¬(k = 0 ∨ j = 0 ∧ n = 0);  h2 : n = 0  ⊢ I (k - 1) j n - I k (j - 1) n = moment a b k j n
  all_goals
    obtain ⟨k, rfl⟩ := Nat.exists_eq_add_one_of_ne_zero (h1 <| .inl ·)
    rw [Nat.add_sub_cancel, ik k k.lt_succ_self (Nat.lt_of_succ_lt hk) hj]
  --> ik : ∀ m < k + 1, ∀ {j : ℕ}, m < 3 → j ≤ 2 * s → ∀ (n : ℕ), I m j n = moment a b m j n
  --> hk : k + 1 < 3;  ij : ∀ m < j, m ≤ 2 * s → ∀ (n : ℕ), I (k + 1) m n = moment a b (k + 1) m n
  --> ih : ∀ m < n, I (k + 1) j m = moment a b (k + 1) j m;  h1 : ¬(k + 1 = 0 ∨ j = 0 ∧ n = 0)
  --> ⊢ moment a b k j n - I (k + 1) (j - 1) n = moment a b (k + 1) j n
  · obtain ⟨j, rfl⟩ := Nat.exists_eq_add_one_of_ne_zero (h1 <| .inr ⟨·, h2⟩)
    --> hj : j + 1 ≤ 2 * s;  sh : Shell a b (j + 1)
    --> ij : ∀ m < j + 1, m ≤ 2 * s → ∀ (n : ℕ), I (k + 1) m n = moment a b (k + 1) m n
    --> ih : ∀ m < n, I (k + 1) (j + 1) m = moment a b (k + 1) (j + 1) m
    --> h1 : ¬(k + 1 = 0 ∨ j + 1 = 0 ∧ n = 0)
    --> ⊢ moment a b k (j + 1) n - I (k + 1) (j + 1 - 1) n = moment a b (k + 1) (j + 1) n
    rw [Nat.add_sub_cancel, ij j j.lt_succ_self (Nat.le_of_succ_le hj), ← sh.moment_shift, sh.moment_succ, sub_sub_cancel]
  --> h2 : ¬n = 0;  ik : ∀ m < k + 1, ∀ {j : ℕ}, m < 3 → j ≤ 2 * s → ∀ (n : ℕ), I m j n = moment a b m j n
  --> hk : k + 1 < 3;  ij : ∀ m < j, m ≤ 2 * s → ∀ (n : ℕ), I (k + 1) m n = moment a b (k + 1) m n
  --> ih : ∀ m < n, I (k + 1) j m = moment a b (k + 1) j m;  h1 : ¬(k + 1 = 0 ∨ j = 0 ∧ n = 0)
  --> ⊢ moment a b k j (n - 1) - I (k + 1) j (n - 1) = moment a b (k + 1) j n
  · obtain ⟨n, rfl⟩ := Nat.exists_eq_add_one_of_ne_zero h2
    --> h2 : ¬n + 1 = 0;  ih : ∀ m < n + 1, I (k + 1) j m = moment a b (k + 1) j m
    --> h1 : ¬(k + 1 = 0 ∨ j = 0 ∧ n + 1 = 0)
    --> ⊢ moment a b k j (n + 1 - 1) - I (k + 1) j (n + 1 - 1) = moment a b (k + 1) j (n + 1)
    rw [Nat.add_sub_cancel, ih n n.lt_succ_self, sh.moment_succ]

theorem T_eq (e : p ≤ N) (σ) : T p (σ + 2 * p) = sqn (radL a b s) σ p := by
  induction p using Nat.strong_induction_on generalizing σ with | _ p ih
  --> ih : ∀ m < p, m ≤ N → ∀ (σ : ℕ), T m (σ + 2 * m) = sqn (radL a b s) σ m
  rw [h.eqT, if_neg (by simpa)]
  --> ⊢ (if p = 0 then 4 * Real.pi / 9 * I 2 (2 * s) (σ + 2 * p) else (T (p - 1) (σ + 2 * p - 2) * (T (p - 1) (σ + 2 * p) + T (p - 1) (σ + 2 * p - 1) * if p - 1 = 0 then 0 else T (p - 1) (σ + 2 * p - 1) / T (p - 2) (σ + 2 * p - 2)) - T (p - 1) (σ + 2 * p - 1) ^ 2) / T (p - 1) (σ + 2 * p - 2)) = sqn (radL a b s) σ p
  rcases p with _ | p
  --> ih : ∀ m < 0, m ≤ N → ∀ (σ : ℕ), T m (σ + 2 * m) = sqn (radL a b s) σ m;  e : 0 ≤ N
  --> ⊢ (if 0 = 0 then 4 * Real.pi / 9 * I 2 (2 * s) (σ + 2 * 0) else (T (0 - 1) (σ + 2 * 0 - 2) * (T (0 - 1) (σ + 2 * 0) + T (0 - 1) (σ + 2 * 0 - 1) * if 0 - 1 = 0 then 0 else T (0 - 1) (σ + 2 * 0 - 1) / T (0 - 2) (σ + 2 * 0 - 2)) - T (0 - 1) (σ + 2 * 0 - 1) ^ 2) / T (0 - 1) (σ + 2 * 0 - 2)) = sqn (radL a b s) σ 0
  · rw [if_pos rfl, h.I_eq (by decide) le_rfl, sqn, op, h.shell.radL_eq, moment, ← intervalIntegral.integral_const_mul]
    --> ⊢ ∫ (x : ℝ) in a..b, 4 * Real.pi / 9 * (x ^ (2 * (σ + 2 * 0)) / x ^ (2 * (2 * s)) / (1 + x ^ 2) ^ 2) = ∫ (r : ℝ) in a..b, Polynomial.eval r (Polynomial.X ^ σ * Polynomial.X ^ σ) * (rad₀ r / r ^ (2 * s)) ^ 2
    congr with r
    --> r : ℝ  ⊢ 4 * Real.pi / 9 * (r ^ (2 * (σ + 2 * 0)) / r ^ (2 * (2 * s)) / (1 + r ^ 2) ^ 2) = …
    rw [rad₀, div_pow, mul_pow, div_pow, Real.sq_sqrt (by positivity), inv_pow, Polynomial.eval_mul, Polynomial.eval_X_pow]; /-> ⊢ … = r ^ σ * r ^ σ * (4 * Real.pi / 3 ^ 2 * ((1 + r ^ 2) ^ 2)⁻¹ / (r ^ (2 * s)) ^ 2) -/ ring
  --> ih : ∀ m < p + 1, m ≤ N → ∀ (σ : ℕ), T m (σ + 2 * m) = sqn (radL a b s) σ m;  e : p + 1 ≤ N
  --> ⊢ (if p + 1 = 0 then 4 * Real.pi / 9 * I 2 (2 * s) (σ + 2 * (p + 1)) else (T (p + 1 - 1) (σ + 2 * (p + 1) - 2) * (T (p + 1 - 1) (σ + 2 * (p + 1)) + T (p + 1 - 1) (σ + 2 * (p + 1) - 1) * if p + 1 - 1 = 0 then 0 else T (p + 1 - 1) (σ + 2 * (p + 1) - 1) / T (p + 1 - 2) (σ + 2 * (p + 1) - 2)) - T (p + 1 - 1) (σ + 2 * (p + 1) - 1) ^ 2) / T (p + 1 - 1) (σ + 2 * (p + 1) - 2)) = sqn (radL a b s) σ (p + 1)
  have k {q} (h : q ≤ p) := ih q (Nat.lt_succ_of_le h) (h.trans (Nat.le_of_succ_le e))
  --> k : ∀ {q : ℕ}, q ≤ p → ∀ (σ : ℕ), T q (σ + 2 * q) = sqn (radL a b s) σ q
  simp only [sqn_succ h.shell.radL_pos, down, ← k le_rfl, ← k (p.sub_le 1), Nat.add_right_comm σ _ (2 * _)]
  --> ⊢ … = (T p (σ + 2 * p) * (T p (σ + 2 * p + 2) + T p (σ + 2 * p + 1) * if p = 0 then 0 else T p (σ + 2 * p + 1) / T (p - 1) (σ + 2 * (p - 1) + 2)) - T p (σ + 2 * p + 1) ^ 2) / T p (σ + 2 * p)
  cases p <;> rfl

end RadTables

end
end SU2
end

section -- Front.Tables
/-! The radial and angular coefficients of front.py. -/

namespace Front
open Finset SU2
noncomputable section
set_option maxHeartbeats 200000

variable [Prog] {e d j s t p q l L : ℕ}

def band (r p q : ℕ) : ℝ := if frlo r p ≤ q ∧ q < frhi r p then frad r p q else 0

def srcSign (e : ℕ) : ℝ := if fnu e = 1 then 1 else -1

variable [Spec]

theorem isShell (h : e < znel) : Shell (fleft e) (fright e) (zpow e) :=
  have h := facts.2.2.2.2.2.1 e h
  ⟨h.1, h.2.1, h.2.2.2⟩

theorem fright_le (h : e < znel) : fright e ≤ zedge znel := (facts.2.2.2.2.2.1 e h).2.2.1

theorem zedge_pos : 0 < zedge znel :=
  have h := isShell facts.2.1
  h.nonneg.trans_lt (h.lt.trans_le (fright_le facts.2.1))

theorem zpow_lt (h : e < znel) : zpow e < fnq e := by rw [fnq_eq, if_pos h]; /-> ⊢ zpow e < max (zpow e + 1) (fmost (znl e) e) -/ exact Nat.le_max_left (_ + 1) _

theorem fnq_pos (e : ℕ) : 0 < fnq e := by rw [fnq_eq]; /-> ⊢ 0 < if e < znel then max (zpow e + 1) (fmost (znl e) e) else 1 -/ split <;> omega

theorem fnu_cases (e : ℕ) : fnu e = 1 ∨ fnu e = 2 := by rw [fnu_eq]; /-> ⊢ (if e < znel ∧ zbare e = 1 then 2 else 1) = 1 ∨ (if e < znel ∧ zbare e = 1 then 2 else 1) = 2 -/ split <;> decide

@[simp] theorem ftrim_spec (x : ℝ) : ftrim x = x := by rw [ftrim_eq, add_sub_cancel_right]

theorem fblur_spec {n : ℕ} (h : n ≠ 0) : fblur n = 1 := by rw [fblur_eq, ffuzz_eq, sub_self, zero_pow h, add_zero]

theorem radTables (h : e < znel) : RadTables (fleft e) (fright e) (zpow e) (fnq e + 2) (frI e) (frT e) :=
  ⟨isShell h, fun _ _ _ => by rw [frI_eq, fblur_spec (by decide)]; simp only [div_one]; rfl, fun _ _ => by rw [frT_eq, fblur_spec (by decide), div_one]⟩

theorem fsig_step (e l) : fsig e (l + 1) = fsig e l + 1 ∨ fsig e l = fsig e (l + 1) + 1 := by
  rw [fsig_eq, if_neg l.succ_ne_zero]; split
  --> h✝ : fsig e (l + 1 - 1) ≤ zsig (320 * e + (l + 1))
  --> ⊢ fsig e (l + 1 - 1) + 1 = fsig e l + 1 ∨ fsig e l = fsig e (l + 1 - 1) + 1 + 1
  exacts [.inl rfl, .inr (Nat.sub_add_cancel (not_le.1 ‹_›).pos).symm]

theorem fsig_mod (e d) : fsig e (d % 2) = d % 2 := by
  rcases d.mod_two_eq_zero_or_one with h | h <;> simp [h, fsig_eq e 1, (fsig_eq e 0).trans (if_pos rfl)]

theorem frN_spec (he : e < znel) (hp : p ≤ fnq e + 2) (s) : frN e s p = QD.nrm (radL (fleft e) (fright e) (zpow e)) s p := by
  rw [frN_eq, frough_eq, fblur_spec two_ne_zero, div_one, (radTables he).T_eq hp, QD.nrm]

section
variable (he : e < znel)
include he

theorem frJ_spec (hp : p ≤ fnq e + 2) (hq : q ≤ fnq e + 2) : frJ e t s p q = radJ (fleft e) (fright e) (zpow e) t s p q := by
  rw [frJ_eq, frN_spec he hp, frN_spec he hq]; /-> ⊢ (if t + 2 * p = s + 2 * q + 1 then QD.nrm (radL (fleft e) (fright e) (zpow e)) t p / QD.nrm (radL (fleft e) (fright e) (zpow e)) s q else if s + 2 * q = t + 2 * p + 1 then QD.nrm (radL (fleft e) (fright e) (zpow e)) s q / QD.nrm (radL (fleft e) (fright e) (zpow e)) t p else 0) = … -/ rfl

theorem frW_spec (hj : j / 2 ≤ fnq e + 2) (hp : p ≤ fnq e + 2) : frW e j p = radW (fleft e) (fright e) (zpow e) j p := by
  induction j generalizing p with rw [frW_eq]
  --> hj : 0 / 2 ≤ fnq e + 2
  --> ⊢ (if 0 = 0 then if p = 0 then frN e 0 0 else 0 else ∑ q ∈ range ((0 - 1) / 2 + 1), frJ e (0 % 2) ((0 - 1) % 2) p q * frW e (0 - 1) q) = radW (fleft e) (fright e) (zpow e) 0 p
  | zero => rw [frN_spec he (Nat.zero_le _)]; /-> ⊢ (if 0 = 0 then if p = 0 then QD.nrm (radL (fleft e) (fright e) (zpow e)) 0 0 else 0 else …) = … -/ rfl
  | succ j ih =>
    --> ih : ∀ {p : ℕ}, j / 2 ≤ fnq e + 2 → p ≤ fnq e + 2 → frW e j p = radW (fleft e) (fright e) (zpow e) j p
    --> hj : (j + 1) / 2 ≤ fnq e + 2
    --> ⊢ (if j + 1 = 0 then if p = 0 then frN e 0 0 else 0 else ∑ q ∈ range ((j + 1 - 1) / 2 + 1), frJ e ((j + 1) % 2) ((j + 1 - 1) % 2) p q * frW e (j + 1 - 1) q) = radW (fleft e) (fright e) (zpow e) (j + 1) p
    replace hj := (Nat.div_le_div_right j.le_succ).trans hj
    --> hj : j / 2 ≤ fnq e + 2
    refine (if_neg j.succ_ne_zero).trans (sum_congr rfl fun q hq => ?_)
    --> q : ℕ;  hq : q ∈ range (j / 2 + 1)
    --> ⊢ … = radJ (fleft e) (fright e) (zpow e) ((j + 1) % 2) (j % 2) p q * radW (fleft e) (fright e) (zpow e) j q
    replace hq := (mem_range_succ_iff.1 hq).trans hj
    --> hq : q ≤ fnq e + 2
    exact congrArg₂ _ (frJ_spec he hp hq) (ih hj hq)

theorem frV_spec (p) : (if p < zpow e + fnu e then frV e p else 0) = srcSign e * radF (fleft e) (fright e) (zpow e) (fnu e) p := by
  have := zpow_lt he
  --> this : zpow e < fnq e
  obtain ⟨a, b, c, d⟩ : fnu e < 3 ∧ fnu e / 2 + 1 = fnu e ∧ zpow e + fnu e ≤ fnq e + 2 ∧ (2 * zpow e + fnu e) / 2 ≤ fnq e + 2 := by
    have := fnu_cases e; /-> this : fnu e = 1 ∨ fnu e = 2 -/ omega
  split <;> rename_i h
  --> h : p < zpow e + fnu e  ⊢ frV e p = srcSign e * radF (fleft e) (fright e) (zpow e) (fnu e) p
  · rw [frV_eq, frF_eq, frW_spec he d (h.le.trans c), frW_spec he ((Nat.div_le_div_right le_self_add).trans d) (h.le.trans c)]; /-> ⊢ (if fnu e = 1 then 1 else -1) * (radW (fleft e) (fright e) (zpow e) (2 * zpow e + fnu e) p + if fnu e = 2 then radW (fleft e) (fright e) (zpow e) (2 * zpow e) p else 0) = … -/ rfl
  --> h : ¬p < zpow e + fnu e  ⊢ 0 = srcSign e * radF (fleft e) (fright e) (zpow e) (fnu e) p
  · rw [(isShell he).radF_eq_zero a (by rwa [add_assoc, b]), mul_zero]

theorem sum_band (f : ℕ → ℝ) : ∑ q ∈ Ico (frlo (fid e d l L) p) (frhi (fid e d l L) p), frad (fid e d l L) p q * f q =
    ∑ q ∈ range (fnq e), band (fid e d l L) p q * f q := by
  have : frhi (fid e d l L) p ≤ fnq e := by rw [frhi_eq, fid_eq, (id_spec he _).2]; /-> ⊢ (let c := (e + znel * if d = 1 ∨ d = 2 then fsig e l + 2 * fsig e L + 3 else d - 2) / znel; let n := zpow e + fnu e; min (fnq e) (if c = 1 then if p < n then 1 else 0 else if c = 2 then if p = 0 then n else 0 else if c = 0 ∨ c % 3 = 1 then p + 1 else p + 2)) ≤ fnq e -/ exact min_le_left ..
  simp only [band, ite_mul, zero_mul, ← mem_Ico, sum_ite_mem]
  --> ⊢ … = ∑ q ∈ range (fnq e) ∩ Ico (frlo (fid e d l L) p) (frhi (fid e d l L) p), frad (fid e d l L) p q * f q
  rw [inter_eq_right.2 fun _ h => mem_range.2 ((mem_Ico.1 h).2.trans_le this)]

theorem band_id : band (fid e 0 l L) p q = if p = q then if q < fnq e then 1 else 0 else 0 := by
  simp [band, fid_eq, frlo_eq, frhi_eq, frad_eq, Nat.div_eq_of_lt he, Nat.mod_eq_of_lt he, ← ite_and]
  --> ⊢ (if (p ≤ q ∨ fnq e ≤ q) ∧ q < fnq e ∧ q ≤ p then 1 else 0) = if p = q ∧ q < fnq e then 1 else 0
  exact if_congr (by omega) rfl rfl

theorem band_op (hd : d < 3) (hq : q < fnq e) (L) (h : l = L + d % 2 ∨ L = l + d % 2) (r) :
    opr d r * orb (fleft e) (fright e) (zpow e) (fsig e l) q r =
      ∑ p ∈ range (fnq e + 2), band (fid e d l L) p q * orb (fleft e) (fright e) (zpow e) (fsig e L) p r := by
  obtain rfl | k : d = 0 ∨ d = 1 ∧ (fsig e L = fsig e l + 1 ∨ fsig e l = fsig e L + 1) ∨ d = 2 ∧ fsig e L = fsig e l := by
    interval_cases d <;> rcases h with rfl | rfl <;> simp [fsig_step, (fsig_step ..).symm]
  --> ⊢ opr 0 r * … = ∑ p ∈ range (fnq e + 2), band (fid e 0 l L) p q * …
  · obtain rfl : l = L := h.elim id .symm
    --> ⊢ … = ∑ p ∈ range (fnq e + 2), band (fid e 0 l l) p q * orb (fleft e) (fright e) (zpow e) (fsig e l) p r
    simp [band_id he, hq, opr, hq.trans_le le_self_add]
  refine ((isShell he).opr_mul_orb k (Nat.add_lt_add hq one_lt_two) r).trans (sum_congr rfl fun p hp => congrArg (· * _) ?_)
  --> p : ℕ;  hp : p ∈ range (fnq e + 2)
  --> ⊢ radO (fleft e) (fright e) (zpow e) (fsig e L) (fsig e l) p q = band (fid e d l L) p q
  rw [fid_eq, if_pos (k.imp (·.1) (·.1))]
  --> ⊢ … = band (e + znel * (fsig e l + 2 * fsig e L + 3)) p q
  replace k := k.imp (·.2) (·.2)
  --> k : (fsig e L = fsig e l + 1 ∨ fsig e l = fsig e L + 1) ∨ fsig e L = fsig e l
  replace hp := (mem_range.1 hp).le
  --> hp : p ≤ fnq e + 2
  have hq' : q ≤ fnq e + 2 := hq.le.trans le_self_add
  clear h hd
  generalize fsig e l = s, fsig e L = t at k
  --> s t : ℕ;  k : (t = s + 1 ∨ s = t + 1) ∨ t = s
  --> ⊢ radO (fleft e) (fright e) (zpow e) t s p q = band (e + znel * (s + 2 * t + 3)) p q
  simp only [band, frlo_eq, frhi_eq, frad_eq, id_spec he, show (s + 2 * t + 3 - 2) / 3 = t by omega, Nat.add_sub_cancel, mul_comm t,
    Nat.reduceEqDiff, false_or, if_false, add_lt_iff_neg_right, Nat.not_lt_zero, Nat.add_one_ne_zero]
  --> ⊢ … = if min (if (s + 2 * t + 3) % 3 = 2 then p else p - 1) (fnq e) ≤ q ∧ q < min (fnq e) (if (s + 2 * t + 3) % 3 = 1 then p + 1 else p + 2) then frO e t s p q else 0
  refine (ite_eq_iff'.2 ⟨fun _ => ?_, fun h => (radO_eq_zero (by split_ifs at h <;> omega)).symm⟩).symm
  --> x✝ : min (if (s + 2 * t + 3) % 3 = 2 then p else p - 1) (fnq e) ≤ q ∧ q < min (fnq e) (if (s + 2 * t + 3) % 3 = 1 then p + 1 else p + 2)
  --> ⊢ frO e t s p q = radO (fleft e) (fright e) (zpow e) t s p q
  rw [frO_eq, frJ_spec he hp hq', sum_congr rfl fun i hi => by
    --> i : ℕ;  hi : i ∈ range (q + 1)  ⊢ frJ e s (s + 1) p i * frJ e (s + 1) s i q = ?m.568 i
    rw [frJ_spec he hp ((mem_range_succ_iff.1 hi).trans hq'), frJ_spec he ((mem_range_succ_iff.1 hi).trans hq') hq']]
  --> ⊢ (if t = s then ↑(if p = q then 1 else 0) + ∑ i ∈ range (q + 1), radJ (fleft e) (fright e) (zpow e) s (s + 1) p i * radJ (fleft e) (fright e) (zpow e) (s + 1) s i q else radJ (fleft e) (fright e) (zpow e) t s p q) = …
  push_cast; /-> ⊢ (if t = s then (if p = q then 1 else 0) + … else …) = … -/ rfl

theorem band_cre : band (fid e 3 l L) p q = if q = 0 then srcSign e * radF (fleft e) (fright e) (zpow e) (fnu e) p else 0 := by
  simp only [band, fid_eq, frlo_eq, frhi_eq, frad_eq, id_spec he, ← frV_spec he]
  by_cases hp : p < zpow e + fnu e <;> by_cases h : q = 0 <;> simp [fnq_pos, hp, h]

theorem band_ann (hq : q < fnq e) : band (fid e 4 l L) 0 q = srcSign e * radF (fleft e) (fright e) (zpow e) (fnu e) q := by
  simp only [band, fid_eq, frlo_eq, frhi_eq, frad_eq, id_spec he, ← frV_spec he]
  simp [hq]

end

theorem fsurd_spec (x y : ℕ) {s : ℕ} (h : s < 2) : fsurd (2 * x + s) y = (-1) ^ s * (√x / √y) := by
  rw [fsurd_eq, fone_eq, fblur_spec one_ne_zero, mul_one, Nat.mul_add_mod, Nat.mul_add_div two_pos, Nat.div_eq_of_lt h, Real.sqrt_div' _ y.cast_nonneg, ftwo_eq]
  --> ⊢ (-1) ^ ((s % 2 * 1024 + 512) / 1024) * 2 ^ ((s % 2 * 1024 + 512) % 1024) / 2 ^ 512 * (√↑(x + 0) / √↑y) = (-1) ^ s * (√↑x / √↑y)
  interval_cases s <;> exact congrArg (· * _) (mul_div_cancel_right₀ _ (pow_ne_zero 512 two_ne_zero))

theorem fsix_spec {w a b c B C : ℕ} (h : Tri a b c) (h' : Tri a B C) (hb : Tri b 1 B) (hc : Tri c 1 C) :
    fsurd (fsix 1 w a b c B C) (fsix 0 w a b c B C) = √w * ((-1) ^ (a + b + C + 1) * sixj a b c 1 C B) := by
  simp only [fsix_eq, one_ne_zero, if_true, if_false]
  split <;> rename_i e
  --> e : b = B ∧ c = C
  --> ⊢ fsurd (if (a + b + c + 2) * (b + c - a) < (c + a - b) * (a + b - c) then 2 * (w * (((c + a - b) * (a + b - c) - (a + b + c + 2) * (b + c - a)) * ((c + a - b) * (a + b - c) - (a + b + c + 2) * (b + c - a)))) + 1 else 2 * (w * (((a + b + c + 2) * (b + c - a) - (c + a - b) * (a + b - c)) * ((a + b + c + 2) * (b + c - a) - (c + a - b) * (a + b - c))))) (fdel (b + B) * fdel (c + C)) = …
  · obtain ⟨rfl, rfl⟩ := e
    --> hb : Tri b 1 b;  hc : Tri c 1 c;  h' : Tri a b c
    --> ⊢ fsurd … (fdel (b + b) * fdel (c + c)) = √↑w * ((-1) ^ (a + b + c + 1) * sixj a b c 1 c b)
    rw [sixj_one_diag h, hb.del_one, hc.del_one, ← fdel_eq, ← fdel_eq]
    --> ⊢ … = √↑w * (√(↑(1 + (b + b) % 2) / ↑(fdel (b + b))) * √(↑(1 + (c + c) % 2) / ↑(fdel (c + c))) * (↑((a + b + c + 2) * (b + c - a)) - ↑((c + a - b) * (a + b - c))))
    generalize (a + b + c + 2) * _ = x, (c + a - b) * _ = y
    --> x y : ℕ
    --> ⊢ fsurd (if x < y then 2 * (w * ((y - x) * (y - x))) + 1 else 2 * (w * ((x - y) * (x - y)))) (fdel (b + b) * fdel (c + c)) = √↑w * (… * (↑x - ↑y))
    split <;> rename_i t
    --> t : x < y  ⊢ fsurd (2 * (w * ((y - x) * (y - x))) + 1) (fdel (b + b) * fdel (c + c)) = …
    all_goals
      first | rw [fsurd_spec _ _ one_lt_two] | rw [← add_zero (2 * _), fsurd_spec _ _ two_pos]
      simp only [← two_mul, Nat.mul_mod_right, Nat.cast_mul, Real.sqrt_mul w.cast_nonneg, Real.sqrt_mul_self (Nat.cast_nonneg _)]
      rw [Nat.cast_sub (by order)]
      simp; ring
  --> e : ¬(b = B ∧ c = C)
  --> ⊢ fsurd (2 * (w * (1 + (b + B + (c + C)) % 2) * frho (a + b + c + 1) (a + B + C + 1) * frho (b + c - a) (B + C - a) * frho (c + a - b) (C + a - B) * frho (a + b - c) (a + B - C)) + (max (b + c) (B + C) + b + C + 1) % 2) (fdel (b + B) * fdel (c + C)) = …
  · have r (x y) : rho x y = √(frho x y) := by rw [frho_eq, rho]
    rw [sixj_one h h' hb hc e, fsurd_spec _ _ (Nat.mod_lt _ two_pos), hb.del_one, hc.del_one, ← fdel_eq, ← fdel_eq, Nat.add_mod (b + B)]
    have : √(1 + ((b + B) % 2 + (c + C) % 2) % 2 : ℕ) = √(1 + (b + B) % 2 : ℕ) * √(1 + (c + C) % 2 : ℕ) / ((b + B) % 2 * ((c + C) % 2) + 1 : ℕ) := by
      rcases (b + B).mod_two_eq_zero_or_one with p | p <;> rcases (c + C).mod_two_eq_zero_or_one with q | q <;> simp [p, q]
    simp only [r, ← neg_one_pow_eq_pow_mod_two, Nat.cast_mul, Real.sqrt_mul' _ (Nat.cast_nonneg _), Real.sqrt_div' _ (Nat.cast_nonneg _), this]
    sgn_ring

theorem fcoef_spec {i k a l c A L C : ℕ} (hi : i < 2) (hk : k < 2) (h : Tri a l c) (h' : Tri A L C) (ha : Tri a i A)
    (hc : Tri c ((i + k) % 2) C) (hl : l = L + k ∨ L = l + k) : fsurd (fcoef 1 i k a l c A L C) (fcoef 0 i k a l c A L C) = coef i k a l c A L C := by
  have s (a) : √(2 * a + 1 : ℕ) = sd a := by simp [sd]
  have z {a A} (h : Tri a 0 A) : a = A := by omega
  have t : Tri l k L := by clear * - hl; omega
  have m (x y : ℕ) : √(x * y : ℕ) = √x * √y := by simp
  interval_cases i <;> interval_cases k <;> simp only [fcoef_eq, one_ne_zero, if_true, if_false]
  --> hi : 0 < 2;  ha : Tri a 0 A;  hk : 0 < 2;  hl : l = L + 0 ∨ L = l + 0;  t : Tri l 0 L
  --> hc : Tri c ((0 + 0) % 2) C  ⊢ fsurd (1 + 1) (1 + 0) = coef 0 0 a l c A L C
  · rw [← z ha, ← z t, ← z hc, coef_zero_zero h]; /-> ⊢ fsurd (1 + 1) (1 + 0) = 1 -/ simpa using fsurd_spec 1 1 two_pos
  --> hi : 0 < 2;  ha : Tri a 0 A;  hk : 1 < 2;  hl : l = L + 1 ∨ L = l + 1;  t : Tri l 1 L
  --> hc : Tri c ((0 + 1) % 2) C
  --> ⊢ fsurd (fsix 1 ((2 * c + 1) * max l L) a l c L C) (fsix 0 ((2 * c + 1) * max l L) a l c L C) = coef 0 1 a l c A L C
  · cases z ha; /-> h' : Tri a L C;  ha : Tri a 0 a  ⊢ … = coef 0 1 a l c a L C -/ rw [coef_zero_one, fsix_spec h h' t hc, redY_one_eq hl, m, s]
  --> hi : 1 < 2;  ha : Tri a 1 A;  hk : 0 < 2;  hl : l = L + 0 ∨ L = l + 0;  t : Tri l 0 L
  --> hc : Tri c ((1 + 0) % 2) C
  --> ⊢ fsurd (fsix 1 ((2 * A + 1) * (2 * c + 1)) l c a C A) (fsix 0 ((2 * A + 1) * (2 * c + 1)) l c a C A) = coef 1 0 a l c A L C
  · cases z t; /-> h' : Tri A l C;  hl : l = l + 0 ∨ l = l + 0;  t : Tri l 0 l  ⊢ … = coef 1 0 a l c A l C -/ rw [coef_one_zero, fsix_spec h.cyc h'.cyc hc ha, m, s, s]
  --> hi : 1 < 2;  ha : Tri a 1 A;  hk : 1 < 2;  hl : l = L + 1 ∨ L = l + 1;  t : Tri l 1 L
  --> hc : Tri c ((1 + 1) % 2) C
  --> ⊢ fsurd (fsix 1 (4 * (2 * A + 1) * max l L) c a l A L) (fsix 0 (4 * (2 * A + 1) * max l L) c a l A L) = coef 1 1 a l c A L C
  · cases z hc; /-> h' : Tri A L c;  hc : Tri c ((1 + 1) % 2) c  ⊢ … = coef 1 1 a l c A L c -/ rw [coef_one_one, fsix_spec h.cyc.cyc h'.cyc.cyc ha t, redY_one_eq hl, m, m, s, m 2 2, Nat.cast_ofNat, Real.mul_self_sqrt zero_le_two]

end
end Front
end

section -- Front.Index
/-! The sources, edges, groups and links of front.py list each nonzero term exactly once. -/

namespace Front
open Finset SU2
set_option maxHeartbeats 200000

theorem le_of_max_rec {M f : ℕ → ℕ} (h : ∀ n, M n = if n = 0 then 0 else max (M (n - 1)) (f n)) {i n : ℕ} (hi : i < n) :
    f (i + 1) ≤ M n := by
  induction hi <;> rw [h, if_neg (Nat.succ_ne_zero _)]
  --> ⊢ f (i + 1) ≤ max (M (i.succ - 1)) (f i.succ)
  exacts [le_max_right .., le_max_of_le_left ‹_›]

variable [Prog] {t n u v e g h i j k l y a c d cr an A C J L : ℕ}

/-- The steps that exist. -/
def Ok (t : ℕ) : Prop := t < fsteps ∧ (fkind t = 4 ∨ t / 8 % 32 < ftop (t / 256) ∧ fkind t ≤ fanns (t / 8))

/-- The number of steps that step `t` reads. -/
def nin (t : ℕ) : ℕ := if fkind t < 4 then 1 else if t < 2 then 0 else ftop (t / 256 - 1)

/-- Which of them has source `u`. -/
def which (t u : ℕ) : ℕ := if fkind t = 4 then u else 0

/-- The parts that step `t` holds, for an operator of degree `d`. -/
abbrev Shape (t d cr an : ℕ) : Prop :=
  cr + an ≤ d ∧ (fkind t = 4 → cr + an = 0) ∧ (fnu (t / 256) = 2 → 2 * (cr + an) ≤ d ∨ fkind t = 0 ∧ cr = 2)

abbrev Room (e n cr an a : ℕ) : Prop := cr ≤ n ∧ 0 < fspace e (n + an - cr) a

abbrev Has (t d cr an a : ℕ) : Prop := Room (t / 8 / 32) (t / 8 % 32) (fmade (t / 8 / 32) cr) an a ∧ Shape t d cr an

abbrev Couples (a l c : ℕ) : Prop := Tri (a / 2) l (c / 2) ∧ (a / 2 + a + l) % 2 = (c / 2 + c) % 2

variable [Spec]

theorem fkind_spec (t : ℕ) : fkind t % 4 = t / 2 % 4 ∧ fkind t ≤ 4 ∧ (fkind t = 4 ↔ t % 256 < 2) := by
  rw [fkind_eq]; /-> ⊢ (if t % 256 < 2 then 4 else t / 2 % 4) % 4 = t / 2 % 4 ∧ (if t % 256 < 2 then 4 else t / 2 % 4) ≤ 4 ∧ ((if t % 256 < 2 then 4 else t / 2 % 4) = 4 ↔ t % 256 < 2) -/ split <;> omega

theorem fprev_spec (k : fkind t ≠ 4) (v : ℕ) :
    fprev t v / 32 = t / 256 ∧ fprev t v % 32 + (if fkind t = 0 then 1 else 0) = t / 8 % 32 := by
  have := fkind_spec t
  --> this : fkind t % 4 = t / 2 % 4 ∧ fkind t ≤ 4 ∧ (fkind t = 4 ↔ t % 256 < 2)
  rw [fprev_eq, if_neg k]; /-> ⊢ (if fkind t = 0 then t / 8 - 1 else t / 8) / 32 = t / 256 ∧ ((if fkind t = 0 then t / 8 - 1 else t / 8) % 32 + if fkind t = 0 then 1 else 0) = t / 8 % 32 -/ split <;> omega

theorem fanns_le (i : ℕ) : fanns i ≤ 2 := by rw [fanns_eq]; /-> ⊢ (if fnu (i / 32) = 2 then 1 else min 2 ((zdepth (i / 32) + 2 - i % 32) / 2)) ≤ 2 -/ split <;> omega

theorem of_ftop (h : i < ftop e) : e < znel ∧ i < 32 := by
  have he := (ite_ne_right_iff.1 (ftop_eq e ▸ h.ne_bot)).1
  --> he : e < znel
  have := (facts.2.2.2.2.2.2.1 e he).1
  --> this : zdepth e < 29
  rw [ftop_eq, if_pos he] at h; /-> h : i < zdepth e + 4 - fnu e -/ omega

theorem Ok.lt (h : Ok t) (k : fkind t ≠ 4) : t / 256 < znel := (of_ftop (h.2.resolve_left k).1).1

theorem fprev_sum (k : fkind t = 4) (hv : v < nin t) : fprev t v / 32 + 1 = t / 256 ∧ fprev t v % 32 = v ∧ v < ftop (t / 256 - 1) := by
  have := (fkind_spec t).2.2.1 k
  --> this : t % 256 < 2
  rw [nin, if_neg (by omega)] at hv
  --> hv : v < if t < 2 then 0 else ftop (t / 256 - 1)
  split at hv
  --> h✝ : t < 2;  hv : v < 0
  · omega
  --> h✝ : ¬t < 2;  hv : v < ftop (t / 256 - 1)
  have := (of_ftop hv).2
  --> this : v < 32
  rw [fprev_eq, if_pos k]; /-> ⊢ (t / 8 - 32 + v) / 32 + 1 = t / 256 ∧ (t / 8 - 32 + v) % 32 = v ∧ v < ftop (t / 256 - 1) -/ omega

theorem finput_spec (t v : ℕ) : finput t v / 8 = fprev t v ∧ finput t v % 2 = t % 2 ∧
    fkind (finput t v) % 4 = if fkind t % 4 = 0 then fanns (fprev t v) else fkind t - 1 := by
  have := fanns_le (fprev t v)
  --> this : fanns (fprev t v) ≤ 2
  rw [(fkind_spec _).1, finput_eq]
  --> ⊢ (if fkind t % 4 = 0 then 8 * fprev t v + 2 * fanns (fprev t v) + t % 2 else t - 2) / 8 = fprev t v ∧ (if fkind t % 4 = 0 then 8 * fprev t v + 2 * fanns (fprev t v) + t % 2 else t - 2) % 2 = t % 2 ∧ (if fkind t % 4 = 0 then 8 * fprev t v + 2 * fanns (fprev t v) + t % 2 else t - 2) / 2 % 4 = …
  split
  --> h✝ : fkind t % 4 = 0
  --> ⊢ (… + t % 2) / 8 = fprev t v ∧ (… + t % 2) % 2 = t % 2 ∧ (… + t % 2) / 2 % 4 = fanns (fprev t v)
  · omega
  --> h✝ : ¬fkind t % 4 = 0
  --> ⊢ (t - 2) / 8 = fprev t v ∧ (t - 2) % 2 = t % 2 ∧ (t - 2) / 2 % 4 = fkind t - 1
  · obtain ⟨_, _, -⟩ := fkind_spec t
    --> left✝¹ : fkind t % 4 = t / 2 % 4;  left✝ : fkind t ≤ 4
    rw [fprev_eq, if_neg (by omega), if_neg (by omega)]; /-> ⊢ (t - 2) / 8 = t / 8 ∧ (t - 2) % 2 = t % 2 ∧ (t - 2) / 2 % 4 = fkind t - 1 -/ omega

theorem Ok.prev (h : Ok t) (hv : v < nin t) : fprev t v % 32 < ftop (fprev t v / 32) := by
  by_cases k : fkind t = 4
  --> k : fkind t = 4
  · obtain ⟨h1, h2, h3⟩ := fprev_sum k hv
    --> h1 : fprev t v / 32 + 1 = t / 256;  h2 : fprev t v % 32 = v;  h3 : v < ftop (t / 256 - 1)
    rwa [h2, Nat.eq_sub_of_add_eq h1]
  --> k : ¬fkind t = 4
  · obtain ⟨h1, h2⟩ := fprev_spec k v
    --> h1 : fprev t v / 32 = t / 256;  h2 : (fprev t v % 32 + if fkind t = 0 then 1 else 0) = t / 8 % 32
    exact h1 ▸ (Nat.le.intro h2).trans_lt (h.2.resolve_left k).1

theorem Ok.input (h : Ok t) (hv : v < nin t) : Ok (finput t v) := by
  obtain ⟨h1, -, h2⟩ := finput_spec t v
  --> h1 : finput t v / 8 = fprev t v
  --> h2 : fkind (finput t v) % 4 = if fkind t % 4 = 0 then fanns (fprev t v) else fkind t - 1
  have h3 := h.prev hv
  --> h3 : fprev t v % 32 < ftop (fprev t v / 32)
  have := (of_ftop h3).1
  --> this : fprev t v / 32 < znel
  have := (fkind_spec (finput t v)).2.1
  --> this : fkind (finput t v) ≤ 4
  replace h2 : fkind (finput t v) % 4 ≤ fanns (fprev t v) := by
    rw [h2]; split
    --> h✝ : fkind t % 4 = 0  ⊢ fanns (fprev t v) ≤ fanns (fprev t v)
    · rfl
    --> h✝ : ¬fkind t % 4 = 0  ⊢ fkind t - 1 ≤ fanns (fprev t v)
    · clear h2; have := h.2; /-> this : fkind t = 4 ∨ t / 8 % 32 < ftop (t / 256) ∧ fkind t ≤ fanns (t / 8) -/ rw [fprev_eq, if_neg, if_neg] <;> omega
  rw [Ok, fsteps_eq, h1, show finput t v / 256 = fprev t v / 32 by omega]; /-> ⊢ finput t v < 256 * znel + 2 ∧ (fkind (finput t v) = 4 ∨ fprev t v % 32 < ftop (fprev t v / 32) ∧ fkind (finput t v) ≤ fanns (fprev t v)) -/ omega

theorem group_spec : ∀ g < 16, (fmu g < 3 ∧ fdj g ≤ 2 * (fmu g % 2) ∧ fcr g + fan g ≤ fmu g) ∧
    ((g < 7 ↔ 2 * (fcr g + fan g) ≤ fmu g) ∧ (g = 7 ↔ fcr g = 2)) ∧ (g < 5 ↔ fcr g + fan g = 0) ∧ (g < 1 ↔ fmu g = 0) := by
  simp only [fmu_eq, fcr_eq, fan_eq, fdj_eq]; decide

theorem group_inj : ∀ g < 16, ∀ h < 16, [fmu g, fcr g, fan g, fdj g] = [fmu h, fcr h, fan h, fdj h] → g = h := by
  simp only [fmu_eq, fcr_eq, fan_eq, fdj_eq]; /-> ⊢ ∀ g < 16, ∀ h < 16, [1229783011548074256 / 16 ^ g % 16, 300171507269632 / 16 ^ g % 16, 1229482840022843392 / 16 ^ g % 16, 2378481145391096064 / 16 ^ g % 16] = [1229783011548074256 / 16 ^ h % 16, 300171507269632 / 16 ^ h % 16, 1229482840022843392 / 16 ^ h % 16, 2378481145391096064 / 16 ^ h % 16] → g = h -/ decide

set_option synthInstance.maxSize 512 in
theorem group_surj : ∀ d < 3, ∀ cr ≤ d, ∀ an ≤ d - cr, ∀ j ≤ 2 * (d % 2), ∃ g < 16, (fmu g, fcr g, fan g, fdj g) = (d, cr, an, j) := by
  simp only [fmu_eq, fcr_eq, fan_eq, fdj_eq]; /-> ⊢ ∀ d < 3, ∀ cr ≤ d, ∀ an ≤ d - cr, ∀ j ≤ 2 * (d % 2), ∃ g < 16, (1229783011548074256 / 16 ^ g % 16, 300171507269632 / 16 ^ g % 16, 1229482840022843392 / 16 ^ g % 16, 2378481145391096064 / 16 ^ g % 16) = (d, cr, an, j) -/ decide

theorem lt_fng : g < fng t ↔ g < 16 ∧ (t % 2 = 1 → fmu g = 0) ∧ Shape t (fmu g) (fcr g) (fan g) := by
  rw [fng_eq]
  --> ⊢ (g < if t % 2 = 1 then 1 else if fkind t = 4 then 5 else if fnu (t / 256) = 1 then 16 else if fkind t = 0 then 8 else 7) ↔ …
  rcases le_or_gt 16 g with h | h
  --> h : 16 ≤ g
  · split_ifs <;> omega
  --> h : g < 16
  obtain ⟨h0, h1, h2, h3⟩ := group_spec g h
  --> h0 : fmu g < 3 ∧ fdj g ≤ 2 * (fmu g % 2) ∧ fcr g + fan g ≤ fmu g
  --> h1 : (g < 7 ↔ 2 * (fcr g + fan g) ≤ fmu g) ∧ (g = 7 ↔ fcr g = 2);  h2 : g < 5 ↔ fcr g + fan g = 0
  --> h3 : g < 1 ↔ fmu g = 0
  split
  --> h✝ : t % 2 = 1  ⊢ g < 1 ↔ g < 16 ∧ (t % 2 = 1 → fmu g = 0) ∧ Shape t (fmu g) (fcr g) (fan g)
  · rw [h3]; clear h1 h2 h3; /-> ⊢ fmu g = 0 ↔ g < 16 ∧ (t % 2 = 1 → fmu g = 0) ∧ Shape t (fmu g) (fcr g) (fan g) -/ omega
  --> h✝ : ¬t % 2 = 1
  --> ⊢ (g < if fkind t = 4 then 5 else if fnu (t / 256) = 1 then 16 else if fkind t = 0 then 8 else 7) ↔ g < 16 ∧ (t % 2 = 1 → fmu g = 0) ∧ Shape t (fmu g) (fcr g) (fan g)
  split
  --> h✝ : fkind t = 4  ⊢ g < 5 ↔ g < 16 ∧ (t % 2 = 1 → fmu g = 0) ∧ Shape t (fmu g) (fcr g) (fan g)
  · rw [h2]; clear h1 h2 h3; /-> ⊢ fcr g + fan g = 0 ↔ g < 16 ∧ (t % 2 = 1 → fmu g = 0) ∧ Shape t (fmu g) (fcr g) (fan g) -/ omega
  --> h✝ : ¬fkind t = 4
  --> ⊢ (g < if fnu (t / 256) = 1 then 16 else if fkind t = 0 then 8 else 7) ↔ g < 16 ∧ (t % 2 = 1 → fmu g = 0) ∧ Shape t (fmu g) (fcr g) (fan g)
  clear h2 h3
  have := fnu_cases (t / 256)
  --> this : fnu (t / 256) = 1 ∨ fnu (t / 256) = 2
  rw [Shape, ← h1.1, ← h1.2]; clear h1
  --> ⊢ … ↔ g < 16 ∧ (t % 2 = 1 → fmu g = 0) ∧ fcr g + fan g ≤ fmu g ∧ (fkind t = 4 → fcr g + fan g = 0) ∧ (fnu (t / 256) = 2 → g < 7 ∨ fkind t = 0 ∧ g = 7)
  split_ifs <;> omega

theorem of_fng (h : g < fng t) : fmu g < 3 ∧ fdj g ≤ 2 * (fmu g % 2) ∧ fcr g + fan g ≤ fmu g := (group_spec g (lt_fng.1 h).1).1

theorem fsize_pos : 0 < fsize i A g ↔ Room (i / 32) (i % 32) (fmade (i / 32) (fcr g)) (fan g) (fsub A g) ∧ fmu g % 2 ≤ A / 2 + fdj g / 2 := by
  simp only [fsize_eq]; /-> ⊢ (0 < if fmade (i / 32) (fcr g) ≤ i % 32 ∧ fmu g % 2 ≤ A / 2 + fdj g / 2 then fspace (i / 32) (i % 32 + fan g - fmade (i / 32) (fcr g)) (fsub A g) else 0) ↔ … -/ split <;> omega

theorem of_fsize (hg : g < fng t) (h : 0 < fsize i A g) :
    Couples (fsub A g) (fmu g % 2) A ∧ fsub A g / 2 + fmu g % 2 = A / 2 + fdj g := by
  have := (of_fng hg).2.1
  --> this : fdj g ≤ 2 * (fmu g % 2)
  have := (fsize_pos.1 h).2
  --> this : fmu g % 2 ≤ A / 2 + fdj g / 2
  rw [fsub_eq]; /-> ⊢ Couples (2 * (A / 2 + fdj g - fmu g % 2) + (A + fdj g) % 2) (fmu g % 2) A ∧ (2 * (A / 2 + fdj g - fmu g % 2) + (A + fdj g) % 2) / 2 + fmu g % 2 = A / 2 + fdj g -/ omega

theorem has_of_fsize (hg : g < fng t) (h : 0 < fsize (t / 8) A g) : Has t (fmu g) (fcr g) (fan g) (fsub A g) :=
  ⟨(fsize_pos.1 h).1, (lt_fng.1 hg).2.2⟩

theorem Has.fsize (h : Has t (fmu g) (fcr g) (fan g) (fsub A g)) (tr : Tri (fsub A g / 2) (fmu g % 2) (A / 2)) :
    0 < fsize (t / 8) A g := fsize_pos.2 ⟨h.1, by clear h; rw [fsub_eq] at tr; /-> tr : Tri ((2 * (A / 2 + fdj g - fmu g % 2) + (A + fdj g) % 2) / 2) (fmu g % 2) (A / 2)  ⊢ fmu g % 2 ≤ A / 2 + fdj g / 2 -/ omega⟩

theorem Ok.lt_fns (ok : Ok t) (hg : g < fng t) (h : 0 < fsize (t / 8) A g) : A < fns t := by
  have := (of_fspace (fsize_pos.1 h).1.2).2
  --> this : fsub A g < fmaxs
  have := (of_fsize hg h).2
  --> this : fsub A g / 2 + fmu g % 2 = A / 2 + fdj g
  have := le_of_max_rec (fcut_eq t) (show A < fmaxs + 3 by omega)
  --> this : (if ∑ g ∈ range (fng t), fsize (t / 8) (A + 1 - 1) g = 0 then 0 else A + 1) ≤ fcut t (fmaxs + 3)
  rw [Nat.add_sub_cancel, if_neg fun e => h.ne' (sum_eq_zero_iff.1 e g (mem_range.2 hg))] at this
  --> this : A + 1 ≤ fcut t (fmaxs + 3)
  rwa [fns_eq, if_pos ok.2]

theorem Has.exists (H : Has t d cr an a) (hd : d < 3) (ht : t % 2 = 1 → d = 0) (tr : Tri (a / 2) (d % 2) J) :
    ∃ A, ∃ g < fng t, fmu g = d ∧ fcr g = cr ∧ fan g = an ∧ fsub A g = a ∧ A / 2 = J := by
  obtain ⟨-, h1, h2, h3⟩ := H
  --> h1 : cr + an ≤ d;  h2 : fkind t = 4 → cr + an = 0
  --> h3 : fnu (t / 256) = 2 → 2 * (cr + an) ≤ d ∨ fkind t = 0 ∧ cr = 2
  obtain ⟨g, hg, e⟩ := group_surj d hd cr (by omega) an (by omega) (a / 2 + d % 2 - J) (by omega)
  --> g : ℕ;  hg : g < 16;  e : (fmu g, fcr g, fan g, fdj g) = (d, cr, an, a / 2 + d % 2 - J)
  simp only [Prod.mk.injEq] at e
  --> e : fmu g = d ∧ fcr g = cr ∧ fan g = an ∧ fdj g = a / 2 + d % 2 - J
  obtain ⟨rfl, rfl, rfl, e⟩ := e
  --> hd : fmu g < 3;  ht : t % 2 = 1 → fmu g = 0;  tr : Tri (a / 2) (fmu g % 2) J
  --> e : fdj g = a / 2 + fmu g % 2 - J;  h2 : fkind t = 4 → fcr g + fan g = 0;  h1 : fcr g + fan g ≤ fmu g
  --> h3 : fnu (t / 256) = 2 → 2 * (fcr g + fan g) ≤ fmu g ∨ fkind t = 0 ∧ fcr g = 2
  --> ⊢ ∃ A, ∃ g_1 < fng t, fmu g_1 = fmu g ∧ fcr g_1 = fcr g ∧ fan g_1 = fan g ∧ fsub A g_1 = a ∧ A / 2 = J
  exact ⟨2 * J + (a + fdj g) % 2, g, lt_fng.2 ⟨hg, ht, h1, h2, h3⟩, rfl, rfl, rfl, by clear ht h2 h3; rw [fsub_eq]; /-> ⊢ 2 * ((2 * J + (a + fdj g) % 2) / 2 + fdj g - fmu g % 2) + (2 * J + (a + fdj g) % 2 + fdj g) % 2 = a ∧ (2 * J + (a + fdj g) % 2) / 2 = J -/ omega⟩

theorem ok_fstep (h : n < froot) : Ok (fstep n) :=
  (facts.2.2.2.2.2.2.2.2.1 n h).imp_right fun h => (ite_ne_right_iff.1 (fns_eq _ ▸ h.ne')).1

theorem node_spec (ht : t < fsteps) (h : A < fns t) : fbase t + A < froot ∧ fstep (fbase t + A) = t ∧ fsec (fbase t + A) = A := by
  have := facts.2.2.2.2.2.2.2.1 t ht A h
  --> this : fbase t + A < froot ∧ fstep (fbase t + A) = t
  simp [fsec_eq, this]

theorem fprev_which (t u : ℕ) : fprev t (which t u) = fprev t u := by
  by_cases h : fkind t = 4 <;> simp only [fprev_eq, which, h, if_true, if_false]

theorem finput_which (t u : ℕ) : finput t (which t u) = finput t u := by simp only [finput_eq, fprev_which]

theorem couples_iff : Couples A L C ↔ fmin A C ≤ L ∧ fmin A C % 2 = L % 2 ∧ L ≤ A / 2 + C / 2 := by rw [fmin_eq]; /-> ⊢ Couples A L C ↔ A / 2 - C / 2 + (C / 2 - A / 2) + (A + C) % 2 ≤ L ∧ (A / 2 - C / 2 + (C / 2 - A / 2) + (A + C) % 2) % 2 = L % 2 ∧ L ≤ A / 2 + C / 2 -/ omega

theorem of_edge (hn : n < froot) (hu : u < fnsrc n) (he : e < fnedge n u) : which (fstep n) u < nin (fstep n) ∧
    ffrom n u < fns (finput (fstep n) u) ∧ Couples (ffrom n u) (fell n u e) (fsec n) ∧
    (fkind (fstep n) ≠ 0 → fell n u e = 0 ∧ which (fstep n) u = u) := by
  have := (fkind_spec (fstep n)).2.1
  --> this : fkind (fstep n) ≤ 4
  simp only [fnsrc_eq, fnedge_eq, hn.ne, if_false] at hu he
  --> hu : u < if fkind (fstep n) = 0 then fns (finput (fstep n) 0) else if fkind (fstep n) < 4 then 1 else if fstep n < 2 then 0 else ftop (fstep n / 256 - 1)
  --> he : e < if 0 < fkind (fstep n) then min 1 (fns (finput (fstep n) u) - fsec n) else (min (fscan (fstep n) u (fsec n) (fng (fstep n))) (u / 2 + fsec n / 2 + 1) + 1 - fmin u (fsec n)) / 2
  rw [fell_eq, couples_iff, ffrom_eq]
  by_cases k : fkind (fstep n) = 0
  --> k : fkind (fstep n) = 0  ⊢ (long)
  · rw [← finput_which]
    simp only [k, which, nin, Nat.reduceLT, Nat.reduceEqDiff, if_true, if_false] at hu he ⊢
    --> hu : u < fns (finput (fstep n) 0)
    --> he : e < (min (fscan (fstep n) u (fsec n) (fng (fstep n))) (u / 2 + fsec n / 2 + 1) + 1 - fmin u (fsec n)) / 2
    --> ⊢ True ∧ u < fns (finput (fstep n) 0) ∧ (fmin u (fsec n) ≤ fmin u (fsec n) + 2 * e ∧ fmin u (fsec n) % 2 = (fmin u (fsec n) + 2 * e) % 2 ∧ fmin u (fsec n) + 2 * e ≤ u / 2 + fsec n / 2) ∧ (0 ≠ 0 → fmin u (fsec n) + 2 * e = 0 ∧ 0 = u)
    exact ⟨trivial, hu, by omega, by simp⟩
  --> k : ¬fkind (fstep n) = 0  ⊢ (long)
  · rw [if_neg k, ← nin] at hu
    --> hu : u < nin (fstep n)  ⊢ (long)
    rw [if_pos (by omega)] at he
    --> he : e < min 1 (fns (finput (fstep n) u) - fsec n)  ⊢ (long)
    rw [if_neg k, show which (fstep n) u = u from ite_eq_left_iff.2 fun _ => by rw [nin, if_pos] at hu <;> omega, fmin_eq]
    omega

theorem exists_edge (hn : n < froot) (hv : v < nin (fstep n)) (hA : A < fns (finput (fstep n) v)) (hc : Couples A L (fsec n))
    (h0 : fkind (fstep n) = 0 → v = 0 → L < fscan (fstep n) A (fsec n) (fng (fstep n))) (h1 : fkind (fstep n) ≠ 0 → L = 0) :
    ∃ u e, which (fstep n) u = v ∧ ffrom n u = A ∧ fell n u e = L ∧ u < fnsrc n ∧ e < fnedge n u := by
  have := (fkind_spec (fstep n)).2.1
  --> this : fkind (fstep n) ≤ 4
  have z (k : fkind (fstep n) ≠ 4) : 0 = v := by rw [nin, if_pos] at hv <;> omega
  simp only [fnsrc_eq, fnedge_eq, hn.ne, if_false, fell_eq, ffrom_eq]
  by_cases k : fkind (fstep n) = 0
  --> k : fkind (fstep n) = 0  ⊢ (long)
  · cases z (by omega)
    --> hv : 0 < nin (fstep n);  hA : A < fns (finput (fstep n) 0)
    --> h0 : fkind (fstep n) = 0 → 0 = 0 → L < fscan (fstep n) A (fsec n) (fng (fstep n))
    --> z : fkind (fstep n) ≠ 4 → 0 = 0  ⊢ (long)
    refine ⟨A, (L - fmin A (fsec n)) / 2, ?_⟩
    rw [couples_iff] at hc
    --> hc : fmin A (fsec n) ≤ L ∧ fmin A (fsec n) % 2 = L % 2 ∧ L ≤ A / 2 + fsec n / 2  ⊢ (long)
    simp only [k, which, Nat.reduceLT, Nat.reduceEqDiff, if_true, if_false, true_and]
    --> ⊢ fmin A (fsec n) + 2 * ((L - fmin A (fsec n)) / 2) = L ∧ A < fns (finput (fstep n) 0) ∧ (L - fmin A (fsec n)) / 2 < (min (fscan (fstep n) A (fsec n) (fng (fstep n))) (A / 2 + fsec n / 2 + 1) + 1 - fmin A (fsec n)) / 2
    omega
  --> k : ¬fkind (fstep n) = 0  ⊢ (long)
  · cases h1 k
    --> hc : Couples A 0 (fsec n)
    --> h0 : fkind (fstep n) = 0 → v = 0 → 0 < fscan (fstep n) A (fsec n) (fng (fstep n))
    --> h1 : fkind (fstep n) ≠ 0 → 0 = 0  ⊢ (long)
    obtain rfl : A = fsec n := by omega
    exact ⟨v, 0, ite_eq_left_iff.2 z, if_neg k, by rw [if_neg k, fmin_eq]; omega, by rwa [if_neg k], by rw [if_pos] <;> omega⟩

theorem fsrc_spec (hn : n < froot) (hu : u < fnsrc n) (he : e < fnedge n u) :
    fsrc n u < froot ∧ fstep (fsrc n u) = finput (fstep n) u ∧ fsec (fsrc n u) = ffrom n u := by
  obtain ⟨h1, h2, -⟩ := of_edge hn hu he
  --> h1 : which (fstep n) u < nin (fstep n);  h2 : ffrom n u < fns (finput (fstep n) u)
  rw [fsrc_eq, if_neg hn.ne, min_eq_left (by omega)]
  --> ⊢ fbase (finput (fstep n) u) + ffrom n u < froot ∧ fstep (fbase (finput (fstep n) u) + ffrom n u) = finput (fstep n) u ∧ fsec (fbase (finput (fstep n) u) + ffrom n u) = ffrom n u
  exact node_spec (finput_which .. ▸ ((ok_fstep hn).input h1).1) h2

theorem flink_spec : flink t i A C h g = if fmu h ≤ fmu g ∧ 0 < fsize i A h ∧ 0 < fsize (t / 8) C g then
    frule (fkind t) (fnu (t / 256)) (fmu g - fmu h) (fcr h) (fan h) (fcr g) (fan g) else 0 := by
  simp only [flink_eq, ftype_eq]; /-> ⊢ (if (0 < if fmu h ≤ fmu g then … else 0) ∧ 0 < fsize i A h ∧ 0 < fsize (t / 8) C g then if fmu h ≤ fmu g then frule (fkind t) (fnu (t / 256)) (fmu g - fmu h) (fcr h) (fan h) (fcr g) (fan g) else 0 else 0) = if fmu h ≤ fmu g ∧ 0 < fsize i A h ∧ 0 < fsize (t / 8) C g then frule (fkind t) (fnu (t / 256)) (fmu g - fmu h) (fcr h) (fan h) (fcr g) (fan g) else 0 -/ split_ifs <;> omega

theorem lt_fnlink (hn : n < froot) :
    k < fnlink n u e h g ↔ flink (fstep n) (fprev (fstep n) u) (ffrom n u) (fsec n) h g ≠ 0 ∧ k ≤ (fmu g - fmu h) % 2 ∧ k ≤ fell n u e := by
  rw [fnlink_eq, if_neg hn.ne, frank_eq]; /-> ⊢ (k < if … = 0 then 0 else 1 + min ((fmu g - fmu h) % 2) (fell n u e)) ↔ flink (fstep n) (fprev (fstep n) u) (ffrom n u) (fsec n) h g ≠ 0 ∧ … -/ split <;> omega

theorem of_fnlink (hn : n < froot) (hk : k < fnlink n u e h g) :
    fmu h ≤ fmu g ∧ 0 < fsize (fprev (fstep n) u) (ffrom n u) h ∧ 0 < fsize (fstep n / 8) (fsec n) g :=
  (ite_ne_right_iff.1 (flink_spec ▸ ((lt_fnlink hn).1 hk).1)).1

theorem of_fblock (h : fblock y e j a l c ≠ 0) : y ≠ 0 ∧ l < flim y e j a c ∧ Couples a l c := by
  obtain ⟨h2, h3, h4, h5, h1⟩ := (ite_ne_right_iff.1 (fblock_eq .. ▸ h)).1
  --> h2 : a / 2 ≤ l + c / 2;  h3 : l ≤ c / 2 + a / 2;  h4 : c / 2 ≤ a / 2 + l
  --> h5 : (a / 2 + a + l) % 2 = (c / 2 + c) % 2;  h1 : l < flim y e j a c
  exact ⟨by rintro rfl; simp [flim_eq] at h1, h1, ⟨h2, h3, h4⟩, h5⟩

theorem fblock_self (h : y ≠ 0) : fblock y e j a 0 a = if y = 2 then fwave e j a else fmatrix y e j a := by
  by_cases t : y = 2 <;> simp [fblock_eq, flim_eq, fwave_eq, t, pos_of_ne_zero h]

theorem le_fscan (hg : g < fng t) (hh : h < fng (finput t 0)) (hs : 0 < fsize (t / 8) C g) :
    fstop t A C h g ≤ fscan t A C (fng t) :=
  (le_of_max_rec (frow_eq t A C g) hh).trans ((if_neg hs.ne').ge.trans (le_of_max_rec (fscan_eq t A C) hg))

/-- What a nonzero term of group `g` of node `n` satisfies. -/
def Term (n g v cr an a l d J L : ℕ) : Prop :=
  fblock (frule (fkind (fstep n)) (fnu (fstep n / 256)) (fmu g - d) cr an (fcr g) (fan g)) (fprev (fstep n) v / 32)
    (fprev (fstep n) v % 32 + an - cr) a l (fsub (fsec n) g) ≠ 0 ∧ Has (finput (fstep n) v) d cr an a ∧ Tri (a / 2) (d % 2) J ∧
  (fkind (fstep n) ≠ 0 → L = 0) ∧ Tri J L (fsec n / 2) ∧ Tri L ((fmu g - d) % 2) l ∧ (L + (fmu g - d) % 2 + l) % 2 = 0

variable (hn : n < froot) (hg : g < fng (fstep n)) (hs : 0 < fsize (fstep n / 8) (fsec n) g)
include hn hg hs

theorem Term.exists (H : Term n g v cr an a l d J L) (hv : v < nin (fstep n)) (hd : d ≤ fmu g) :
    ∃ u e h k, (u < fnsrc n ∧ e < fnedge n u ∧ h < fng (finput (fstep n) u) ∧ k < fnlink n u e h g) ∧
      which (fstep n) u = v ∧ fcr h = cr ∧ fan h = an ∧ fsub (ffrom n u) h = a ∧
      fell n u e + frank h g - 2 * k = l ∧ fmu h = d ∧ ffrom n u / 2 = J ∧ fell n u e = L := by
  obtain ⟨h1, h2, h3, h4, h5, h6⟩ := H
  --> h1 : fblock (frule (fkind (fstep n)) (fnu (fstep n / 256)) (fmu g - d) cr an (fcr g) (fan g)) (fprev (fstep n) v / 32) (fprev (fstep n) v % 32 + an - cr) a l (fsub (fsec n) g) ≠ 0
  --> h2 : Has (finput (fstep n) v) d cr an a;  h3 : Tri (a / 2) (d % 2) J
  --> h4 : fkind (fstep n) ≠ 0 → L = 0;  h5 : Tri J L (fsec n / 2)
  --> h6 : Tri L ((fmu g - d) % 2) l ∧ (L + (fmu g - d) % 2 + l) % 2 = 0
  obtain ⟨i1, i2, -⟩ := finput_spec (fstep n) v
  --> i1 : finput (fstep n) v / 8 = fprev (fstep n) v;  i2 : finput (fstep n) v % 2 = fstep n % 2
  obtain ⟨A, h, hh, rfl, rfl, rfl, rfl, rfl⟩ := h2.exists (hd.trans_lt (of_fng hg).1)
    (fun e => Nat.le_zero.1 (hd.trans_eq ((lt_fng.1 hg).2.1 (i2 ▸ e)))) h3
  --> A h : ℕ;  hh : h < fng (finput (fstep n) v);  hd : fmu h ≤ fmu g
  --> h6 : Tri L ((fmu g - fmu h) % 2) l ∧ (L + (fmu g - fmu h) % 2 + l) % 2 = 0
  --> h1 : fblock (frule (fkind (fstep n)) (fnu (fstep n / 256)) (fmu g - fmu h) (fcr h) (fan h) (fcr g) (fan g)) (fprev (fstep n) v / 32) (fprev (fstep n) v % 32 + fan h - fcr h) (fsub A h) l (fsub (fsec n) g) ≠ 0
  --> h2 : Has (finput (fstep n) v) (fmu h) (fcr h) (fan h) (fsub A h);  h5 : Tri (A / 2) L (fsec n / 2)
  --> h3 : Tri (fsub A h / 2) (fmu h % 2) (A / 2)
  --> ⊢ ∃ u e h_1 k, (u < fnsrc n ∧ e < fnedge n u ∧ h_1 < fng (finput (fstep n) u) ∧ k < fnlink n u e h_1 g) ∧ which (fstep n) u = v ∧ fcr h_1 = fcr h ∧ fan h_1 = fan h ∧ fsub (ffrom n u) h_1 = fsub A h ∧ fell n u e + frank h_1 g - 2 * k = l ∧ fmu h_1 = fmu h ∧ ffrom n u / 2 = A / 2 ∧ fell n u e = L
  have hA := ((ok_fstep hn).input hv).lt_fns hh (h2.fsize h3)
  --> hA : A < fns (finput (fstep n) v)
  replace h2 := i1 ▸ h2.fsize h3
  --> h2 : 0 < fsize (fprev (fstep n) v) A h
  rw [← flink_spec.trans (if_pos ⟨hd, h2, hs⟩), ← fdep_eq] at h1
  --> h1 : fblock (flink (fstep n) (fprev (fstep n) v) A (fsec n) h g) (fprev (fstep n) v / 32) (fdep (fprev (fstep n) v) h) (fsub A h) l (fsub (fsec n) g) ≠ 0
  obtain ⟨b0, b1, -, b2⟩ := of_fblock h1
  --> b0 : flink (fstep n) (fprev (fstep n) v) A (fsec n) h g ≠ 0
  --> b1 : l < flim (flink (fstep n) (fprev (fstep n) v) A (fsec n) h g) (fprev (fstep n) v / 32) (fdep (fprev (fstep n) v) h) (fsub A h) (fsub (fsec n) g)
  --> b2 : (fsub A h / 2 + fsub A h + l) % 2 = (fsub (fsec n) g / 2 + fsub (fsec n) g) % 2
  obtain ⟨u, e, rfl, rfl, rfl, hu, he⟩ := exists_edge hn hv hA ⟨h5, by
    --> ⊢ (A / 2 + A + L) % 2 = (fsec n / 2 + fsec n) % 2
    have p1 := (of_fsize hh h2).1.2
    --> p1 : (fsub A h / 2 + fsub A h + fmu h % 2) % 2 = (A / 2 + A) % 2
    have p2 := (of_fsize hg hs).1.2
    --> p2 : (fsub (fsec n) g / 2 + fsub (fsec n) g + fmu g % 2) % 2 = (fsec n / 2 + fsec n) % 2
    replace h6 := h6.2
    --> h6 : (L + (fmu g - fmu h) % 2 + l) % 2 = 0
    clear * - p1 p2 h6 b2 hd; omega⟩ (fun k e => by
    --> k : fkind (fstep n) = 0;  e : v = 0  ⊢ L < fscan (fstep n) A (fsec n) (fng (fstep n))
    refine lt_of_lt_of_le ?_ (le_fscan hg (e ▸ hh) hs)
    --> ⊢ L < fstop (fstep n) A (fsec n) h g
    rw [fprev_eq, k, if_neg (by decide), if_pos rfl] at b0 b1
    --> b0 : flink (fstep n) (fstep n / 8 - 1) A (fsec n) h g ≠ 0
    --> b1 : l < flim (flink (fstep n) (fstep n / 8 - 1) A (fsec n) h g) ((fstep n / 8 - 1) / 32) (fdep (fstep n / 8 - 1) h) (fsub A h) (fsub (fsec n) g)
    simp only [fstop_eq, b0, Nat.ne_zero_of_lt b1, if_false, frank_eq]
    --> ⊢ L < flim (flink (fstep n) (fstep n / 8 - 1) A (fsec n) h g) ((fstep n / 8 - 1) / 32) (fdep (fstep n / 8 - 1) h) (fsub A h) (fsub (fsec n) g) + (fmu g - fmu h) % 2
    clear * - b1 h6; omega) h4
  --> u e : ℕ;  hv : which (fstep n) u < nin (fstep n)
  --> i1 : finput (fstep n) (which (fstep n) u) / 8 = fprev (fstep n) (which (fstep n) u)
  --> i2 : finput (fstep n) (which (fstep n) u) % 2 = fstep n % 2
  --> hh : h < fng (finput (fstep n) (which (fstep n) u))
  --> h3 : Tri (fsub (ffrom n u) h / 2) (fmu h % 2) (ffrom n u / 2)
  --> b2 : (fsub (ffrom n u) h / 2 + fsub (ffrom n u) h + l) % 2 = (fsub (fsec n) g / 2 + fsub (fsec n) g) % 2
  --> h1 : fblock (flink (fstep n) (fprev (fstep n) (which (fstep n) u)) (ffrom n u) (fsec n) h g) (fprev (fstep n) (which (fstep n) u) / 32) (fdep (fprev (fstep n) (which (fstep n) u)) h) (fsub (ffrom n u) h) l (fsub (fsec n) g) ≠ 0
  --> hA : ffrom n u < fns (finput (fstep n) (which (fstep n) u))
  --> h2 : 0 < fsize (fprev (fstep n) (which (fstep n) u)) (ffrom n u) h
  --> b0 : flink (fstep n) (fprev (fstep n) (which (fstep n) u)) (ffrom n u) (fsec n) h g ≠ 0
  --> b1 : l < flim (flink (fstep n) (fprev (fstep n) (which (fstep n) u)) (ffrom n u) (fsec n) h g) (fprev (fstep n) (which (fstep n) u) / 32) (fdep (fprev (fstep n) (which (fstep n) u)) h) (fsub (ffrom n u) h) (fsub (fsec n) g)
  --> h4 : fkind (fstep n) ≠ 0 → fell n u e = 0
  --> h6 : Tri (fell n u e) ((fmu g - fmu h) % 2) l ∧ (fell n u e + (fmu g - fmu h) % 2 + l) % 2 = 0
  --> h5 : Tri (ffrom n u / 2) (fell n u e) (fsec n / 2);  hu : u < fnsrc n;  he : e < fnedge n u
  --> ⊢ ∃ u_1 e_1 h_1 k, (u_1 < fnsrc n ∧ e_1 < fnedge n u_1 ∧ h_1 < fng (finput (fstep n) u_1) ∧ k < fnlink n u_1 e_1 h_1 g) ∧ which (fstep n) u_1 = which (fstep n) u ∧ fcr h_1 = fcr h ∧ fan h_1 = fan h ∧ fsub (ffrom n u_1) h_1 = fsub (ffrom n u) h ∧ fell n u_1 e_1 + frank h_1 g - 2 * k = l ∧ fmu h_1 = fmu h ∧ ffrom n u_1 / 2 = ffrom n u / 2 ∧ fell n u_1 e_1 = fell n u e
  refine ⟨u, e, h, fell n u e - l, ⟨hu, he, finput_which .. ▸ hh, (lt_fnlink hn).2 ⟨fprev_which .. ▸ b0, ?_⟩⟩, rfl, rfl, rfl, rfl,
    frank_eq h g ▸ ?_, rfl, rfl, rfl⟩ <;> clear * - h6 <;> omega

theorem sum_links {V : Type} [AddCommMonoid V] (F : (v cr an a l d J L : ℕ) → V)
    (hF : ∀ {v cr an a l d J L}, d < 3 → F v cr an a l d J L ≠ 0 → Term n g v cr an a l d J L) :
    ∑ u ∈ range (fnsrc n), ∑ e ∈ range (fnedge n u), ∑ h ∈ range (fng (finput (fstep n) u)), ∑ k ∈ range (fnlink n u e h g),
      F (which (fstep n) u) (fcr h) (fan h) (fsub (ffrom n u) h) (fell n u e + frank h g - 2 * k) (fmu h) (ffrom n u / 2) (fell n u e) =
    ∑ v ∈ range (nin (fstep n)), ∑ cr ∈ range 3, ∑ an ∈ range 3, ∑ a ∈ range fmaxs, ∑ l ∈ tris (a / 2) (fsub (fsec n) g / 2),
      ∑ d ∈ range (fmu g + 1), ∑ J ∈ tris (a / 2) (d % 2), ∑ L ∈ tris l ((fmu g - d) % 2), F v cr an a l d J L := by
  simp only [sum_sigma']
  refine sum_bij_ne_zero (fun ⟨u, e, h, k⟩ _ _ => ⟨which (fstep n) u, fcr h, fan h, fsub (ffrom n u) h,
    fell n u e + frank h g - 2 * k, fmu h, ffrom n u / 2, fell n u e⟩) ?_ ?_ ?_ fun _ _ _ => rfl <;>
    simp only [mem_sigma, mem_range, mem_tris, Sigma.forall, Sigma.exists, Sigma.mk.injEq, heq_eq_eq, exists_prop]
  · intro u e h k ⟨hu, he, hh, hk⟩ h0
    --> u e h k : ℕ;  hu : u < fnsrc n;  he : e < fnedge n u;  hh : h < fng (finput (fstep n) u)
    --> hk : k < fnlink n u e h g
    --> h0 : F (which (fstep n) u) (fcr h) (fan h) (fsub (ffrom n u) h) (fell n u e + frank h g - 2 * k) (fmu h) (ffrom n u / 2) (fell n u e) ≠ 0
    --> ⊢ which (fstep n) u < nin (fstep n) ∧ fcr h < 3 ∧ fan h < 3 ∧ fsub (ffrom n u) h < fmaxs ∧ Tri (fsub (ffrom n u) h / 2) (fsub (fsec n) g / 2) (fell n u e + frank h g - 2 * k) ∧ fmu h < fmu g + 1 ∧ Tri (fsub (ffrom n u) h / 2) (fmu h % 2) (ffrom n u / 2) ∧ Tri (fell n u e + frank h g - 2 * k) ((fmu g - fmu h) % 2) (fell n u e)
    obtain ⟨g1, -, g2⟩ := of_fng hh
    --> g1 : fmu h < 3;  g2 : fcr h + fan h ≤ fmu h
    obtain ⟨h1, h2, h3, -, -, h4, -⟩ := hF g1 h0
    --> h1 : fblock (frule (fkind (fstep n)) (fnu (fstep n / 256)) (fmu g - fmu h) (fcr h) (fan h) (fcr g) (fan g)) (fprev (fstep n) (which (fstep n) u) / 32) (fprev (fstep n) (which (fstep n) u) % 32 + fan h - fcr h) (fsub (ffrom n u) h) (fell n u e + frank h g - 2 * k) (fsub (fsec n) g) ≠ 0
    --> h2 : Has (finput (fstep n) (which (fstep n) u)) (fmu h) (fcr h) (fan h) (fsub (ffrom n u) h)
    --> h3 : Tri (fsub (ffrom n u) h / 2) (fmu h % 2) (ffrom n u / 2)
    --> h4 : Tri (fell n u e) ((fmu g - fmu h) % 2) (fell n u e + frank h g - 2 * k)
    exact ⟨(of_edge hn hu he).1, by omega, by omega, (of_fspace h2.1.2).2, (of_fblock h1).2.2.1.swap.cyc,
      Nat.lt_succ_of_le (of_fnlink hn hk).1, h3, h4.cyc.swap⟩
  · intro u e h k ⟨hu, he, hh, hk⟩ _ u' e' h' k' ⟨hu', he', hh', hk'⟩ _ ⟨e1, e2, e3, e4, e5, e6, e7, e8⟩
    --> u e h k : ℕ;  hu : u < fnsrc n;  he : e < fnedge n u;  hh : h < fng (finput (fstep n) u)
    --> hk : k < fnlink n u e h g
    --> h₁₂✝ : F (which (fstep n) u) (fcr h) (fan h) (fsub (ffrom n u) h) (fell n u e + frank h g - 2 * k) (fmu h) (ffrom n u / 2) (fell n u e) ≠ 0
    --> u' e' h' k' : ℕ;  hu' : u' < fnsrc n;  he' : e' < fnedge n u';  hh' : h' < fng (finput (fstep n) u')
    --> hk' : k' < fnlink n u' e' h' g
    --> h₂₂✝ : F (which (fstep n) u') (fcr h') (fan h') (fsub (ffrom n u') h') (fell n u' e' + frank h' g - 2 * k') (fmu h') (ffrom n u' / 2) (fell n u' e') ≠ 0
    --> e1 : which (fstep n) u = which (fstep n) u';  e2 : fcr h = fcr h';  e3 : fan h = fan h'
    --> e4 : fsub (ffrom n u) h = fsub (ffrom n u') h'
    --> e5 : fell n u e + frank h g - 2 * k = fell n u' e' + frank h' g - 2 * k';  e6 : fmu h = fmu h'
    --> e7 : ffrom n u / 2 = ffrom n u' / 2;  e8 : fell n u e = fell n u' e'
    --> ⊢ u = u' ∧ e = e' ∧ h = h' ∧ k = k'
    obtain ⟨⟨-, s⟩, t⟩ := of_fsize hh (of_fnlink hn hk).2.1
    --> t : fsub (ffrom n u) h / 2 + fmu h % 2 = ffrom n u / 2 + fdj h
    --> s : (fsub (ffrom n u) h / 2 + fsub (ffrom n u) h + fmu h % 2) % 2 = (ffrom n u / 2 + ffrom n u) % 2
    obtain ⟨⟨-, s'⟩, t'⟩ := of_fsize hh' (of_fnlink hn hk').2.1
    --> t' : fsub (ffrom n u') h' / 2 + fmu h' % 2 = ffrom n u' / 2 + fdj h'
    --> s' : (fsub (ffrom n u') h' / 2 + fsub (ffrom n u') h' + fmu h' % 2) % 2 = (ffrom n u' / 2 + ffrom n u') % 2
    obtain ⟨hA, hd⟩ : ffrom n u = ffrom n u' ∧ fdj h = fdj h' := by clear * - s t s' t' e4 e6 e7; omega
    obtain rfl := group_inj h (lt_fng.1 hh).1 h' (lt_fng.1 hh').1 (by rw [e2, e3, e6, hd])
    --> hh' : h < fng (finput (fstep n) u');  hk' : k' < fnlink n u' e' h g
    --> h₂₂✝ : F (which (fstep n) u') (fcr h) (fan h) (fsub (ffrom n u') h) (fell n u' e' + frank h g - 2 * k') (fmu h) (ffrom n u' / 2) (fell n u' e') ≠ 0
    --> e2 : fcr h = fcr h;  e3 : fan h = fan h;  e4 : fsub (ffrom n u) h = fsub (ffrom n u') h
    --> e5 : fell n u e + frank h g - 2 * k = fell n u' e' + frank h g - 2 * k';  e6 : fmu h = fmu h
    --> t' : fsub (ffrom n u') h / 2 + fmu h % 2 = ffrom n u' / 2 + fdj h
    --> s' : (fsub (ffrom n u') h / 2 + fsub (ffrom n u') h + fmu h % 2) % 2 = (ffrom n u' / 2 + ffrom n u') % 2
    --> hd : fdj h = fdj h  ⊢ u = u' ∧ e = e' ∧ h = h ∧ k = k'
    obtain rfl : u = u' := by
      by_cases k : fkind (fstep n) = 0
      --> hk : k✝ < fnlink n u e h g
      --> h₁₂✝ : F (which (fstep n) u) (fcr h) (fan h) (fsub (ffrom n u) h) (fell n u e + frank h g - 2 * k✝) (fmu h) (ffrom n u / 2) (fell n u e) ≠ 0
      --> e5 : fell n u e + frank h g - 2 * k✝ = fell n u' e' + frank h g - 2 * k';  k : fkind (fstep n) = 0
      · simpa only [ffrom_eq, if_pos k] using hA
      --> hk : k✝ < fnlink n u e h g
      --> h₁₂✝ : F (which (fstep n) u) (fcr h) (fan h) (fsub (ffrom n u) h) (fell n u e + frank h g - 2 * k✝) (fmu h) (ffrom n u / 2) (fell n u e) ≠ 0
      --> e5 : fell n u e + frank h g - 2 * k✝ = fell n u' e' + frank h g - 2 * k';  k : ¬fkind (fstep n) = 0
      · rwa [((of_edge hn hu he).2.2.2 k).2, ((of_edge hn hu' he').2.2.2 k).2] at e1
    --> ⊢ u = u ∧ e = e' ∧ h = h ∧ k = k'
    rw [lt_fnlink hn, ← frank_eq] at hk hk'
    --> hk : flink (fstep n) (fprev (fstep n) u) (ffrom n u) (fsec n) h g ≠ 0 ∧ k ≤ frank h g ∧ k ≤ fell n u e
    --> hk' : flink (fstep n) (fprev (fstep n) u) (ffrom n u) (fsec n) h g ≠ 0 ∧ k' ≤ frank h g ∧ k' ≤ fell n u e'
    simp only [fell_eq] at hk hk' e5 e8
    --> hk : … ∧ k ≤ frank h g ∧ k ≤ fmin (ffrom n u) (fsec n) + 2 * e
    --> hk' : … ∧ k' ≤ frank h g ∧ k' ≤ fmin (ffrom n u) (fsec n) + 2 * e'
    --> e5 : fmin (ffrom n u) (fsec n) + 2 * e + frank h g - 2 * k = fmin (ffrom n u) (fsec n) + 2 * e' + frank h g - 2 * k'
    --> e8 : fmin (ffrom n u) (fsec n) + 2 * e = fmin (ffrom n u) (fsec n) + 2 * e'
    clear * - hk hk' e5 e8; omega
  · intro v cr an a l d J L ⟨hv, _, _, _, _, hd, _⟩ h0
    --> v cr an a l d J L : ℕ;  hv : v < nin (fstep n);  left✝³ : cr < 3;  left✝² : an < 3
    --> left✝¹ : a < fmaxs;  left✝ : Tri (a / 2) (fsub (fsec n) g / 2) l;  hd : d < fmu g + 1
    --> right✝ : Tri (a / 2) (d % 2) J ∧ Tri l ((fmu g - d) % 2) L;  h0 : F v cr an a l d J L ≠ 0  ⊢ (long)
    obtain ⟨u, e, h, k, h1, h2⟩ := (hF (hd.trans_le (of_fng hg).1) h0).exists hn hg hs hv (Nat.le_of_lt_succ hd)
    --> u e h k : ℕ;  h1 : u < fnsrc n ∧ e < fnedge n u ∧ h < fng (finput (fstep n) u) ∧ k < fnlink n u e h g
    --> h2 : which (fstep n) u = v ∧ fcr h = cr ∧ fan h = an ∧ fsub (ffrom n u) h = a ∧ fell n u e + frank h g - 2 * k = l ∧ fmu h = d ∧ ffrom n u / 2 = J ∧ fell n u e = L
    --> ⊢ (long)
    exact ⟨u, e, h, k, h1, by obtain ⟨rfl, rfl, rfl, rfl, rfl, rfl, rfl, rfl⟩ := h2; exact h0, h2⟩

end Front
end

section -- Fock.Angular
/-! Labelled copies, radial shells and the projections on each angular momentum in `Dom Λ E`. -/

open scoped RealInnerProductSpace
open MeasureTheory Problem

noncomputable section

namespace Fock
open SU2 (Rad mode mulY)

section projOn
variable {H H' : Type} [NormedAddCommGroup H] [InnerProductSpace ℝ H] [CompleteSpace H]
  [NormedAddCommGroup H'] [InnerProductSpace ℝ H'] [CompleteSpace H'] {V : Set H} {V' : Set H'}

/-- The orthogonal projection on the closed span. -/
def projOn (V : Set H) : H →ₗ[ℝ] H := (Submodule.span ℝ V).topologicalClosure.starProjection

theorem inner_projOn_left (V : Set H) (f g : H) : ⟪projOn V f, g⟫ = ⟪f, projOn V g⟫ :=
  Submodule.inner_starProjection_left_eq_right ..

theorem continuous_projOn (V : Set H) : Continuous (projOn V) := ContinuousLinearMap.continuous _

theorem projOn_of_mem {f : H} (h : f ∈ V) : projOn V f = f :=
  Submodule.starProjection_eq_self_iff.2 (subset_closure (Submodule.subset_span h))

omit [CompleteSpace H'] in
theorem eqOn_projOn {A B : H →ₗ[ℝ] H'} (hA : Continuous A) (hB : Continuous B) (h : ∀ v ∈ V, A v = B v) (f : H) :
    A (projOn V f) = B (projOn V f) :=
  (LinearMap.eqOn_span' h).closure hA hB (Submodule.starProjection_apply_mem (Submodule.span ℝ V).topologicalClosure f)

theorem projOn_eq_zero {f : H} (h : ∀ v ∈ V, ⟪f, v⟫ = 0) : projOn V f = 0 := ext_inner_right ℝ fun g => by
  --> ⊢ ⟪(projOn V) f, g⟫ = ⟪0, g⟫
  rw [inner_projOn_left, inner_zero_left]
  --> ⊢ ⟪f, (projOn V) g⟫ = 0
  exact eqOn_projOn (A := innerₗ H f) (B := 0) (continuous_const.inner continuous_id) continuous_const h g

theorem projOn_map {A : H →ₗ[ℝ] H'} (hA : Continuous A) (h1 : ∀ v ∈ V, A v ∈ V')
    (h2 : ∀ v' ∈ V', ∃ c, ∃ v ∈ V, ∀ g, ⟪A g, v'⟫ = c * ⟪g, v⟫) (f : H) : projOn V' (A f) = A (projOn V f) := by
  rw [← eqOn_projOn (A := projOn V' ∘ₗ A) ((continuous_projOn V').comp hA) hA (fun v hv => projOn_of_mem (h1 v hv)) f,
    ← sub_eq_zero, LinearMap.comp_apply, ← map_sub, ← map_sub]
  --> ⊢ (projOn V') (A (f - (projOn V) f)) = 0
  refine projOn_eq_zero fun v' hv' => ?_
  --> v' : H';  hv' : v' ∈ V'  ⊢ ⟪A (f - (projOn V) f), v'⟫ = 0
  obtain ⟨c, v, hv, e⟩ := h2 v' hv'
  --> c : ℝ;  v : H;  hv : v ∈ V;  e : ∀ (g : H), ⟪A g, v'⟫ = c * ⟪g, v⟫
  rw [e, inner_sub_left, inner_projOn_left, projOn_of_mem hv, sub_self, mul_zero]

attribute [irreducible] projOn

end projOn

variable {Λ a b c d : ℝ} {E : Type} [NormedAddCommGroup E] [InnerProductSpace ℝ E] (e e' : E) {w : ℝ → ℝ}

theorem exists_lab : ∃ L : Dom Λ ℝ →ₗ[ℝ] Dom Λ E, ∀ u, MemLp u 2 (ballVol Λ) → L (Dom.of Λ u) = vec Λ e u := by
  have key {u x} (hu : MemLp u 2 (ballVol Λ)) (hx : MemLp x 2 (ballVol Λ)) :
      ⟪Dom.of Λ x, vec Λ e u⟫ = ⟪Dom.of Λ fun k => ⟪x k, e⟫, Dom.of Λ u⟫ := by
    rw [vec, Dom.inner_of hx (memLp_smul_const e hu), Dom.inner_of (hx.inner_const e) hu]
    --> ⊢ ∫ (k : Momentum), ⟪x k, u k • e⟫ ∂ballVol Λ = ∫ (k : Momentum), ⟪⟪x k, e⟫, u k⟫ ∂ballVol Λ
    simp [inner_smul_right]
  choose u h1 h2 using Dom.exists_of (Λ := Λ) (E := ℝ)
  --> u : Dom Λ ℝ → Momentum → ℝ;  h1 : ∀ (f : Dom Λ ℝ), MemLp (u f) 2 (ballVol Λ)
  --> h2 : ∀ (f : Dom Λ ℝ), Dom.of Λ (u f) = f
  refine ⟨⟨⟨fun f => vec Λ e (u f), fun f g => Dom.ext_of fun x hx => ?_⟩, fun c f => Dom.ext_of fun x hx => ?_⟩,
    fun u hu => Dom.ext_of fun x hx => ?_⟩
  --> f g : Dom Λ ℝ;  x : Momentum → E;  hx : MemLp x 2 (ballVol Λ)
  --> ⊢ ⟪Dom.of Λ x, vec Λ e (u (f + g))⟫ = ⟪Dom.of Λ x, vec Λ e (u f) + vec Λ e (u g)⟫
  · simp only [inner_add_right, key (h1 _) hx, h2]
  --> c : ℝ;  f : Dom Λ ℝ;  x : Momentum → E;  hx : MemLp x 2 (ballVol Λ)
  --> ⊢ ⟪Dom.of Λ x, { toFun := fun f => vec Λ e (u f), map_add' := ⋯ }.toFun (c • f)⟫ = ⟪Dom.of Λ x, (RingHom.id ℝ) c • { toFun := fun f => vec Λ e (u f), map_add' := ⋯ }.toFun f⟫
  · simp only [inner_smul_right, key (h1 _) hx, h2, RingHom.id_apply]
  --> h1 : ∀ (f : Dom Λ ℝ), MemLp (u✝ f) 2 (ballVol Λ);  h2 : ∀ (f : Dom Λ ℝ), Dom.of Λ (u✝ f) = f
  --> u : Momentum → ℝ;  hu : MemLp u 2 (ballVol Λ);  x : Momentum → E;  hx : MemLp x 2 (ballVol Λ)
  --> ⊢ ⟪Dom.of Λ x, { toFun := fun f => vec Λ e (u✝ f), map_add' := ⋯, map_smul' := ⋯ } (Dom.of Λ u)⟫ = ⟪Dom.of Λ x, vec Λ e u⟫
  · exact (key (h1 _) hx).trans (by rw [h2, key hu hx])

/-- `f ↦ f ⊗ e`. -/
def lab : Dom Λ ℝ →ₗ[ℝ] Dom Λ E := (exists_lab e).choose

theorem lab_of {u : Momentum → ℝ} (h : MemLp u 2 (ballVol Λ)) : lab e (Dom.of Λ u) = vec Λ e u :=
  (exists_lab e).choose_spec u h

attribute [irreducible] lab

theorem lab_vec {u : Momentum → ℝ} (h : MemLp u 2 (ballVol Λ)) : lab e (vec Λ 1 u) = vec Λ e u := by
  rw [← lab_of e h]; /-> ⊢ (lab e) (vec Λ 1 u) = (lab e) (Dom.of Λ u) -/ simp [vec]

theorem inner_lab (f g : Dom Λ ℝ) : ⟪lab e f, lab e' g⟫ = ⟪e, e'⟫ * ⟪f, g⟫ := by
  obtain ⟨u, h, rfl⟩ := f.exists_of
  --> u : Momentum → ℝ;  h : MemLp u 2 (ballVol Λ)
  --> ⊢ ⟪(lab e) (Dom.of Λ u), (lab e') g⟫ = ⟪e, e'⟫ * ⟪Dom.of Λ u, g⟫
  obtain ⟨u', h', rfl⟩ := g.exists_of
  --> u' : Momentum → ℝ;  h' : MemLp u' 2 (ballVol Λ)
  --> ⊢ ⟪(lab e) (Dom.of Λ u), (lab e') (Dom.of Λ u')⟫ = ⟪e, e'⟫ * ⟪Dom.of Λ u, Dom.of Λ u'⟫
  rw [lab_of e h, lab_of e' h', inner_vec _ _ h h', Dom.inner_of h h']; /-> ⊢ ⟪e, e'⟫ * ∫ (k : Momentum) in Metric.ball 0 Λ, u k * u' k = ⟪e, e'⟫ * ∫ (k : Momentum), ⟪u k, u' k⟫ ∂ballVol Λ -/ simp [mul_comm]

theorem continuous_lab : Continuous (lab (Λ := Λ) e) := AddMonoidHomClass.continuous_of_bound _ ‖e‖ fun f => by
  --> ⊢ ‖(lab e) f‖ ≤ ‖e‖ * ‖f‖
  simp only [norm_eq_sqrt_real_inner, inner_lab, Real.sqrt_mul real_inner_self_nonneg, le_rfl]

theorem mul_lab {w : Momentum → ℝ} (hw : MemLp w ⊤ (ballVol Λ)) (f : Dom Λ ℝ) : Dom.mul w (lab e f) = lab e (Dom.mul w f) := by
  obtain ⟨u, h, rfl⟩ := f.exists_of
  --> u : Momentum → ℝ;  h : MemLp u 2 (ballVol Λ)
  --> ⊢ (Dom.mul w) ((lab e) (Dom.of Λ u)) = (lab e) ((Dom.mul w) (Dom.of Λ u))
  rw [lab_of e h, mul_vec e hw h, Dom.mul_of hw h, lab_of e (Dom.memLp_smul hw h)]; /-> ⊢ (vec Λ e fun k => w k * u k) = vec Λ e fun k => w k • u k -/ rfl

theorem par_lab (f : Dom Λ ℝ) : par (lab e f) = lab e (par f) := by
  obtain ⟨u, h, rfl⟩ := f.exists_of
  --> u : Momentum → ℝ;  h : MemLp u 2 (ballVol Λ)
  --> ⊢ par ((lab e) (Dom.of Λ u)) = (lab e) (par (Dom.of Λ u))
  rw [lab_of e h, par_vec e h, Dom.par_of h]; /-> ⊢ (vec Λ e fun k => u (-k)) = (lab e) (Dom.of Λ fun k => u (-k)) -/ exact (lab_of e (Dom.memLp_rot (.neg ℝ) h)).symm

theorem mulY_lab (hw : Rad w) (l m : ℕ) (f : Dom Λ ℝ) : mulY w l m (lab e f) = lab e (mulY w l m f) :=
  mul_lab e (hw.mul_Y l m) f

theorem lab_mode (hw : Rad w) (l m : ℕ) : lab e (mode Λ 1 w l m) = mode Λ e w l m := by
  simp only [mode, map_smul, ← mulY_lab e hw, lab_vec e memLp_vfun]

/-! ### Shells -/

def shellFn (a b : ℝ) : ℝ → ℝ := (Set.Ico a b).indicator fun _ => 1

@[fun_prop] theorem rad_shellFn (a b : ℝ) : Rad (shellFn a b) := (SU2.Rad.const 1).indicator measurableSet_Ico

/-- Restriction to `a ≤ |k| < b`. -/
def shell (a b : ℝ) : Dom Λ E →ₗ[ℝ] Dom Λ E := mulY (shellFn a b) 0 0

variable (f g : Dom Λ E)

theorem inner_shell_left : ⟪shell a b f, g⟫ = ⟪f, shell a b g⟫ := SU2.inner_mulY_left (rad_shellFn a b) ..

theorem shell_shell : shell a b (shell c d f) = shell (max a c) (min b d) f := by
  rw [shell, shell, SU2.mulY_scalar (rad_shellFn a b) (rad_shellFn c d)]
  --> ⊢ (mulY (fun r => shellFn a b r * shellFn c d r) 0 0) f = (shell (max a c) (min b d)) f
  simp only [shell, shellFn, ← Set.inter_indicator_mul, Set.Ico_inter_Ico, mul_one]

theorem shell_empty (h : b ≤ a) : shell a b f = 0 := by simp [shell, shellFn, h]

theorem shell_full : shell 0 Λ f = f := by
  rw [shell, SU2.mulY_congr (g := fun _ => 1) (rad_shellFn 0 Λ), SU2.mulY_const, one_smul]
  --> ⊢ Set.EqOn (shellFn 0 Λ) (fun x => 1) (Set.Ioo 0 Λ)
  exact fun r hr => Set.indicator_of_mem (Set.Ioo_subset_Ico_self hr) _

theorem shell_add_shell (h : a ≤ b) (h' : b ≤ c) : shell a b f + shell b c f = shell a c f := by
  rw [shell, shell, ← SU2.mulY_add (rad_shellFn a b) (rad_shellFn b c)]
  --> ⊢ (mulY (fun r => shellFn a b r + shellFn b c r) 0 0) f = (shell a c) f
  simp only [shell, shellFn, ← Set.indicator_union_of_disjoint Set.Ico_disjoint_Ico_same, Set.Ico_union_Ico_eq_Ico h h']

theorem mom_shell (j : Fin 3) : mom j (shell a b f) = shell a b (mom j f) := by
  rw [SU2.mom_eq_mulY]; /-> ⊢ (mulY (fun r => r) 1 ↑j) ((shell a b) f) = (shell a b) ((mulY (fun r => r) 1 ↑j) f) -/ exact SU2.mulY_comm .id (rad_shellFn a b) ..

theorem par_shell : par (shell a b f) = shell a b (par f) := by simp [shell, SU2.par_mulY (rad_shellFn a b)]

theorem shell_mode (hw : Rad w) (l m : ℕ) : shell a b (mode Λ e w l m) = mode Λ e (fun r => shellFn a b r * w r) l m :=
  SU2.mulY_scalar_mode (rad_shellFn a b) hw ..

theorem integral_shellFn (h0 : 0 ≤ a) (h : a ≤ b) (h' : b ≤ Λ) : ∫ r in Set.Ioo 0 Λ, shellFn a b r * w r = ∫ r in a..b, w r := by
  simp only [shellFn, ← Set.indicator_mul_left, one_mul]
  --> ⊢ ∫ (r : ℝ) in Set.Ioo 0 Λ, (Set.Ico a b).indicator (fun j => w j) r = ∫ (j : ℝ) in a..b, w j
  rw [← integral_Ico_eq_integral_Ioo, setIntegral_indicator measurableSet_Ico,
    Set.inter_eq_right.2 (Set.Ico_subset_Ico h0 h'), intervalIntegral.integral_of_le h, integral_Ico_eq_integral_Ioc]

/-! ### Angular momentum -/

variable [CompleteSpace E]

/-- The orthogonal projection on angular momentum `l`. -/
def projL (l : ℕ) : Dom Λ E →ₗ[ℝ] Dom Λ E := projOn {f | ∃ e w m, Rad w ∧ mode Λ e w l m = f}

theorem inner_projL_left (l : ℕ) : ⟪projL l f, g⟫ = ⟪f, projL l g⟫ := inner_projOn_left ..

theorem projL_mode (hw : Rad w) (l l' m : ℕ) : projL l (mode Λ e w l' m) = if l = l' then mode Λ e w l' m else 0 := by
  split_ifs with h
  --> h : l = l'  ⊢ (projL l) (mode Λ e w l' m) = mode Λ e w l' m
  · exact projOn_of_mem ⟨e, w, m, hw, by rw [h]⟩
  --> h : ¬l = l'  ⊢ (projL l) (mode Λ e w l' m) = 0
  · refine projOn_eq_zero ?_
    --> ⊢ ∀ v ∈ {f | ∃ e w m, Rad w ∧ mode Λ e w l m = f}, ⟪mode Λ e w l' m, v⟫ = 0
    rintro _ ⟨e', w', m', hw', rfl⟩
    --> e' : E;  w' : ℝ → ℝ;  m' : ℕ;  hw' : Rad w'  ⊢ ⟪mode Λ e w l' m, mode Λ e' w' l m'⟫ = 0
    simp [SU2.inner_mode hw hw', SU2.kd_ne (Ne.symm h)]

theorem projL_projL (l l' : ℕ) : projL l (projL l' f) = if l = l' then projL l' f else 0 := by
  refine (eqOn_projOn (A := projL l) (B := if l = l' then .id else 0) (continuous_projOn _) ?_ ?_ f).trans ?_
  --> ⊢ Continuous ⇑(if l = l' then LinearMap.id else 0)
  · split_ifs; /-> h✝ : l = l'  ⊢ Continuous ⇑LinearMap.id -/ exacts [continuous_id, continuous_const]
  --> ⊢ ∀ v ∈ {f | ∃ e w m, Rad w ∧ mode Λ e w l' m = f}, (projL l) v = (if l = l' then LinearMap.id else 0) v
  · rintro _ ⟨e, w, m, hw, rfl⟩
    --> e : E;  w : ℝ → ℝ;  m : ℕ;  hw : Rad w
    --> ⊢ (projL l) (mode Λ e w l' m) = (if l = l' then LinearMap.id else 0) (mode Λ e w l' m)
    rw [projL_mode e hw]; /-> ⊢ (if l = l' then mode Λ e w l' m else 0) = (if l = l' then LinearMap.id else 0) (mode Λ e w l' m) -/ split_ifs <;> rfl
  --> ⊢ (if l = l' then LinearMap.id else 0) ((projOn {f | ∃ e w m, Rad w ∧ mode Λ e w l' m = f}) f) = if l = l' then (projL l') f else 0
  · split_ifs <;> rfl

theorem projL_lab (l : ℕ) (f : Dom Λ ℝ) : projL l (lab e f) = lab e (projL l f) := by
  refine projOn_map (continuous_lab e) ?_ ?_ f <;> rintro _ ⟨e', w, m, hw, rfl⟩
  --> e' : ℝ;  w : ℝ → ℝ;  m : ℕ;  hw : Rad w
  --> ⊢ (lab e) (mode Λ e' w l m) ∈ {f | ∃ e w m, Rad w ∧ mode Λ e w l m = f}
  · refine ⟨e' • e, w, m, hw, ?_⟩
    --> ⊢ mode Λ (e' • e) w l m = (lab e) (mode Λ e' w l m)
    rw [SU2.mode_smul_label, ← lab_mode e hw, ← map_smul, ← SU2.mode_smul_label, smul_eq_mul, mul_one]
  --> e' : E;  w : ℝ → ℝ;  m : ℕ;  hw : Rad w
  --> ⊢ ∃ c, ∃ v ∈ {f | ∃ e w m, Rad w ∧ mode Λ e w l m = f}, ∀ (g : Dom Λ ℝ), ⟪(lab e) g, mode Λ e' w l m⟫ = c * ⟪g, v⟫
  · exact ⟨⟪e, e'⟫, _, ⟨1, w, m, hw, rfl⟩, fun g => by rw [← lab_mode e' hw, inner_lab]⟩

theorem projL_mulY (hw : Rad w) (l : ℕ) : projL l (mulY w 0 0 f) = mulY w 0 0 (projL l f) := by
  have h : ∀ v ∈ {f | ∃ (e : E) (w : ℝ → ℝ) (m : ℕ), Rad w ∧ mode Λ e w l m = f},
      ∃ e w' m, Rad w' ∧ mode Λ e w' l m = mulY w 0 0 v := by
    rintro _ ⟨e, w', m, hw', rfl⟩
    --> e : E;  w' : ℝ → ℝ;  m : ℕ;  hw' : Rad w'
    --> ⊢ ∃ e_1 w'_1 m_1, Rad w'_1 ∧ mode Λ e_1 w'_1 l m_1 = (mulY w 0 0) (mode Λ e w' l m)
    exact ⟨e, _, m, hw.mul hw', (SU2.mulY_scalar_mode hw hw' ..).symm⟩
  exact projOn_map (Dom.continuous_mul _) h (fun v hv => ⟨1, _, h v hv, fun g => (SU2.inner_mulY_left hw ..).trans (one_mul _).symm⟩) f

/-- Multiplication by `y (min l n)` on angular momentum `l`. -/
def weightL (n : ℕ) (y : ℕ → ℝ) : Dom Λ E →ₗ[ℝ] Dom Λ E := y n • .id + ∑ l ∈ Finset.range n, (y l - y n) • projL l

variable (n : ℕ) (y : ℕ → ℝ)

theorem weightL_mode (hw : Rad w) (l m : ℕ) : weightL n y (mode Λ e w l m) = y (min l n) • mode Λ e w l m := by
  rcases lt_or_ge l n with h | h
  --> h : l < n
  · simp [weightL, projL_mode e hw, h, h.le, ← add_smul]
  --> h : n ≤ l
  · simp [weightL, projL_mode e hw, h, h.not_gt]

theorem weightL_one : weightL n (fun _ => 1) = (.id : Dom Λ E →ₗ[ℝ] Dom Λ E) := by simp [weightL]

theorem weightL_lab (f : Dom Λ ℝ) : weightL n y (lab e f) = lab e (weightL n y f) := by simp [weightL, projL_lab]

theorem weightL_mulY (hw : Rad w) : weightL n y (mulY w 0 0 f) = mulY w 0 0 (weightL n y f) := by
  simp [weightL, projL_mulY f hw]

theorem inner_weightL_left : ⟪weightL n y f, g⟫ = ⟪f, weightL n y g⟫ := by
  simp [weightL, inner_add_left, inner_add_right, inner_smul_left, inner_smul_right, sum_inner, inner_sum, inner_projL_left]

end Fock
end
end

section -- SU2.Orbital
/-! The orthonormal orbitals of a shell, and the one-body operators on them. -/

namespace SU2
open Finset Fock
open scoped RealInnerProductSpace
noncomputable section
set_option maxHeartbeats 200000

variable {Λ a b : ℝ} {f w : ℝ → ℝ}

theorem Rad.shell (h : ContinuousOn f (.Icc a b)) : Rad fun r => shellFn a b r * f r := by
  rcases le_total b a with e | e
  --> e : b ≤ a
  · simpa [shellFn, e] using Rad.const 0
  --> e : a ≤ b
  refine ((rad_shellFn a b).mul (.of_continuous (h.domRestrict.Icc_extend' (h := e)))).congr fun r _ => ?_
  --> r : ℝ;  x✝ : 0 ≤ r
  --> ⊢ shellFn a b r * Set.IccExtend e ((Set.Icc a b).domRestrict f) r = shellFn a b r * f r
  by_cases t : r ∈ Set.Ico a b
  --> t : r ∈ Set.Ico a b
  · rw [Set.IccExtend_of_mem _ _ (Set.Ico_subset_Icc_self t)]; /-> ⊢ shellFn a b r * (Set.Icc a b).domRestrict f ⟨r, ⋯⟩ = shellFn a b r * f r -/ rfl
  --> t : r ∉ Set.Ico a b
  · simp only [shellFn, Set.indicator_of_notMem t, zero_mul]

theorem shellFn_mul_self (r : ℝ) : shellFn a b r * shellFn a b r = shellFn a b r := by
  simp only [shellFn, ← Set.inter_indicator_mul, Set.inter_self, mul_one]

theorem mulY_mode (hw : Rad w) (hf : Rad f) {μ q m l : ℕ} (hq : q ∈ ms (μ % 2)) :
    mulY w (μ % 2) q (mode Λ (1 : ℝ) f l m) = ∑ c ∈ tris l (μ % 2), ∑ i ∈ ms c,
      (tj c (μ % 2) l i q m * redY c (μ % 2) l) • mode Λ (1 : ℝ) (fun r => w r * f r) c i := by
  rcases μ.mod_two_eq_zero_or_one with h | h <;> rw [h] at hq ⊢
  --> hq : q ∈ ms 0;  h : μ % 2 = 0
  --> ⊢ (mulY w 0 q) (mode Λ 1 f l m) = ∑ c ∈ tris l 0, ∑ i ∈ ms c, (tj c 0 l i q m * redY c 0 l) • mode Λ 1 (fun r => w r * f r) c i
  · obtain rfl : q = 0 := by simpa using hq
    --> ⊢ (mulY w 0 0) (mode Λ 1 f l m) = ∑ c ∈ tris l 0, ∑ i ∈ ms c, (tj c 0 l i 0 m * redY c 0 l) • mode Λ 1 (fun r => w r * f r) c i
    by_cases e : m ∈ ms l
    --> e : m ∈ ms l
    · simp [mulY_scalar_mode hw hf, tris, tj_zero₂, redY_zero, kd_comm l l _ m, sum_kd_smul e]
    --> e : m ∉ ms l
    · simp [mode_out _ e, tj_out₃ e]
  --> hq : q ∈ ms 1;  h : μ % 2 = 1
  --> ⊢ (mulY w 1 q) (mode Λ 1 f l m) = ∑ c ∈ tris l 1, ∑ i ∈ ms c, (tj c 1 l i q m * redY c 1 l) • mode Λ 1 (fun r => w r * f r) c i
  · exact mulY_vector_mode hw hf _ _ _ (fun _ _ => mem_tris.2 (by omega)) _

/-- Component `q` of 1, k, 1 + k², for `μ` = 0, 1, 2. -/
def opY (μ q : ℕ) : Dom Λ ℝ →ₗ[ℝ] Dom Λ ℝ := mulY (opr μ) (μ % 2) q

@[simp] theorem opY_zero (u : Dom Λ ℝ) : opY 0 0 u = u := (mulY_const u 1).trans (one_smul ..)

@[simp] theorem opY_one (j : Fin 3) : opY (Λ := Λ) 1 j = mom j := (mom_eq_mulY j).symm

@[simp] theorem opY_two (u : Dom Λ ℝ) : opY 2 0 u = u + ksq u :=
  (mulY_add (.const 1) (Rad.id.pow 2) 0 0 u).trans (by rw [mulY_const, one_smul, ksq_eq_mulY])

variable (Λ a b) in
def orbital (s : ℕ) (σ : ℕ → ℕ) (p l m : ℕ) : Dom Λ ℝ := mode Λ 1 (fun r => shellFn a b r * orb a b s (σ l) p r) l m

variable (Λ a b) in
/-- The part of `f = v / (1 + k²)` in the shell. -/
def shellf : Dom Λ ℝ := mode Λ 1 (fun r => shellFn a b r * rad₀ r) 0 0

theorem shell_Fvec (j : Fin 3) : shell a b (Fvec Λ 1 j) = mom j (shellf Λ a b) := by
  rw [Fvec_eq_mom, ← mom_shell, shell_mode _ .rad₀, shellf]

theorem shellf_mem : shellf Λ a b ∈ Set.range (shell a b) := ⟨_, shell_mode _ .rad₀ ..⟩

@[simp] theorem par_shellf : par (shellf Λ a b) = shellf Λ a b := (par_mode (by fun_prop) ..).trans (one_smul ..)

@[simp] theorem weightL_shellf (n : ℕ) (y : ℕ → ℝ) : weightL n y (shellf Λ a b) = y 0 • shellf Λ a b := by
  rw [shellf, weightL_mode _ _ _ (by fun_prop), Nat.zero_min]

namespace Shell
variable {s τ μ q p N : ℕ} {σ : ℕ → ℕ} (h : Shell a b s) (l m : ℕ)
include h

theorem rad (p : ℕ) : Rad fun r => shellFn a b r * orb a b s τ p r := .shell (h.continuousOn_orb p)

theorem orbital_mem : orbital Λ a b s σ p l m ∈ Set.range (shell a b) :=
  ⟨_, (shell_mode 1 (h.rad (τ := σ l) p) l m).trans (by simp only [← mul_assoc, shellFn_mul_self, orbital])⟩

theorem par_orbital : par (orbital Λ a b s σ p l m) = (-1 : ℝ) ^ l • orbital Λ a b s σ p l m := par_mode (h.rad p) ..

theorem weightL_orbital (n : ℕ) (y : ℕ → ℝ) : weightL n y (orbital Λ a b s σ p l m) = y (min l n) • orbital Λ a b s σ p l m :=
  weightL_mode _ _ _ (h.rad p) ..

theorem mode_eq_sum {c : ℕ → ℝ} (e : ∀ r, a ≤ r → w r * f r = ∑ p ∈ range N, c p * orb a b s (σ l) p r) :
    mode Λ 1 (fun r => w r * (shellFn a b r * f r)) l m = ∑ p ∈ range N, c p • orbital Λ a b s σ p l m := by
  refine Eq.trans ?_ (mode_sum 1 l m _ c h.rad)
  --> ⊢ … = mode Λ 1 (fun r => ∑ i ∈ range N, c i * (shellFn a b r * orb a b s (σ l) i r)) l m
  congr 1 with r
  --> r : ℝ  ⊢ w r * (shellFn a b r * f r) = ∑ i ∈ range N, c i * (shellFn a b r * orb a b s (σ l) i r)
  by_cases t : r ∈ Set.Ico a b
  --> t : r ∈ Set.Ico a b
  · rw [mul_left_comm, e r t.1]; /-> ⊢ shellFn a b r * ∑ p ∈ range N, c p * orb a b s (σ l) p r = … -/ sum_ring
  --> t : r ∉ Set.Ico a b
  · simp [shellFn, Set.indicator_of_notMem t]

theorem opY_orbital (hq : q ∈ ms (μ % 2)) {c : ℕ → ℕ → ℝ}
    (e : ∀ L, l = L + μ % 2 ∨ L = l + μ % 2 → ∀ r, opr μ r * orb a b s (σ l) p r = ∑ p' ∈ range N, c L p' * orb a b s (σ L) p' r) :
    opY μ q (orbital Λ a b s σ p l m) = ∑ l' ∈ tris l (μ % 2), ∑ m' ∈ ms l', (tj l' (μ % 2) l m' q m * redY l' (μ % 2) l) •
      ∑ p' ∈ range N, c l' p' • orbital Λ a b s σ p' l' m' := by
  rw [opY, orbital, mulY_mode (.of_continuous (by fun_prop)) (h.rad p) hq]
  --> ⊢ ∑ c ∈ tris l (μ % 2), ∑ i ∈ ms c, (tj c (μ % 2) l i q m * redY c (μ % 2) l) • mode Λ 1 (fun r => opr μ r * (shellFn a b r * orb a b s (σ l) p r)) c i = …
  refine sum_congr rfl fun L hL => sum_congr rfl fun _ _ => ?_
  --> L : ℕ;  hL : L ∈ tris l (μ % 2);  x✝ : x✝¹ ∈ ms L
  --> ⊢ (tj L (μ % 2) l x✝¹ q m * redY L (μ % 2) l) • mode Λ 1 … L x✝¹ = (tj L (μ % 2) l x✝¹ q m * redY L (μ % 2) l) • ∑ p' ∈ range N, c L p' • orbital Λ a b s σ p' L x✝¹
  obtain k | ⟨k, rfl⟩ : (l = L + μ % 2 ∨ L = l + μ % 2) ∨ μ % 2 = 1 ∧ L = l := by have := mem_tris.1 hL; /-> this : Tri l (μ % 2) L -/ omega
  · rw [h.mode_eq_sum _ _ fun r _ => e L k r]
  --> ⊢ (tj L (μ % 2) L x✝¹ q m * redY L (μ % 2) L) • mode Λ 1 (fun r => opr μ r * (shellFn a b r * orb a b s (σ L) p r)) L x✝¹ = (tj L (μ % 2) L x✝¹ q m * redY L (μ % 2) L) • …
  · simp [k, redY_one]

theorem opY_shellf (hσ : σ (μ % 2) = μ % 2) (hμ : μ < 3) (e : s + μ / 2 < N) :
    opY μ q (shellf Λ a b) = (sd (μ % 2))⁻¹ • ∑ p ∈ range N, radF a b s μ p • orbital Λ a b s σ p (μ % 2) q := by
  rw [opY, shellf, mulY_mode_scalar (.of_continuous (by fun_prop)) (by fun_prop)]
  --> ⊢ (sd (μ % 2))⁻¹ • mode Λ 1 (fun r => opr μ r * (shellFn a b r * rad₀ r)) (μ % 2) q = …
  exact congrArg _ (h.mode_eq_sum _ _ fun _ => hσ.symm ▸ h.opr_mul_rad₀ hμ e)

variable (hΛ : b ≤ Λ)
include hΛ

theorem inner_shell_mode (hf : ContinuousOn f (.Icc a b)) (hw : ContinuousOn w (.Icc a b)) (l' m' l m : ℕ) :
    ⟪mode Λ (1 : ℝ) (fun r => shellFn a b r * f r) l' m', opY μ q (mode Λ 1 (fun r => shellFn a b r * w r) l m)⟫ =
      tj l' (μ % 2) l m' q m * (redY l' (μ % 2) l * ∫ r in a..b, f r * (opr μ r * w r)) := by
  rw [opY, inner_mode_mulY (.of_continuous (by fun_prop)) (.shell hf) (.shell hw), real_inner_self_eq_norm_sq, norm_one,
    one_pow, one_mul, ← integral_shellFn h.nonneg h.lt.le hΛ]
  --> ⊢ tj l' (μ % 2) l m' q m * (redY l' (μ % 2) l * ∫ (r : ℝ) in Set.Ioo 0 Λ, shellFn a b r * f r * opr μ r * (shellFn a b r * w r)) = tj l' (μ % 2) l m' q m * (redY l' (μ % 2) l * ∫ (r : ℝ) in Set.Ioo 0 Λ, shellFn a b r * (f r * (opr μ r * w r)))
  congr 3 with r
  --> r : ℝ
  --> ⊢ shellFn a b r * f r * opr μ r * (shellFn a b r * w r) = shellFn a b r * (f r * (opr μ r * w r))
  conv_rhs => rw [← shellFn_mul_self]
  --> ⊢ … = shellFn a b r * shellFn a b r * (f r * (opr μ r * w r))
  ring

theorem inner_orbital (p' l' m' p l m : ℕ) :
    ⟪orbital Λ a b s σ p' l' m', orbital Λ a b s σ p l m⟫ = if p' = p then kd l' l m' m else 0 := by
  rw [← opY_zero (orbital Λ a b s σ p l m), orbital, orbital, h.inner_shell_mode hΛ (h.continuousOn_orb _) (h.continuousOn_orb _)]
  --> ⊢ tj l' (0 % 2) l m' 0 m * (redY l' (0 % 2) l * ∫ (r : ℝ) in a..b, orb a b s (σ l') p' r * (opr 0 r * orb a b s (σ l) p r)) = if p' = p then kd l' l m' m else 0
  by_cases e : l' = l <;> simp [tj_zero₂, redY_zero, e, kd_ne, opr, h.integral_orb]

theorem inner_opY_shellf (hσ : σ (μ % 2) = μ % 2) (hμ : μ < 3) (p l m : ℕ) :
    ⟪orbital Λ a b s σ p l m, opY μ q (shellf Λ a b)⟫ = kd l (μ % 2) m q / sd l * radF a b s μ p := by
  rw [orbital, shellf, h.inner_shell_mode hΛ (h.continuousOn_orb _) continuous_rad₀.continuousOn, tj_zero₃]
  --> ⊢ kd l (μ % 2) m q / sd l * (redY l (μ % 2) 0 * ∫ (r : ℝ) in a..b, orb a b s (σ l) p r * (opr μ r * rad₀ r)) = …
  by_cases e : l = μ % 2
  --> e : l = μ % 2
  · rw [e, hσ, h.integral_radF hμ]
    --> ⊢ kd (μ % 2) (μ % 2) m q / sd (μ % 2) * (redY (μ % 2) (μ % 2) 0 * radF a b s μ p) = kd (μ % 2) (μ % 2) m q / sd (μ % 2) * radF a b s μ p
    rcases μ.mod_two_eq_zero_or_one with t | t <;> simp [t, redY_zero, redY_one]
  --> e : ¬l = μ % 2
  · simp [kd_ne e]

end Shell

end
end SU2
end

section -- Fock.WordDefs
/-! Matrix product states over radial shells. The bounds that they give are in WordMain.lean. -/

open scoped RealInnerProductSpace

noncomputable section

namespace Fock
open Word

/-- The elements `lo e ≤ |k| < hi e` for `e < n`, in any order. `θ e` is 0 in the shifted frame and 1 in the unshifted one. -/
structure Shells where
  n : ℕ
  (lo hi θ : ℕ → ℝ)

namespace Shells
variable (L : Shells) (Λ : ℝ)

/-- The elements tile `[0, b)`. -/
def Tiles (b : ℝ) : Prop := (∀ e < L.n, 0 ≤ L.lo e ∧ L.lo e ≤ L.hi e ∧ L.hi e ≤ b) ∧
  ∀ g : ℝ → ℝ, ∑ e ∈ Finset.range L.n, (g (L.hi e) - g (L.lo e)) = g b - g 0

/-- The constant that turns H into the shifted `Ham`. -/
def const : ℝ := ∑ e ∈ Finset.range L.n, L.θ e ^ 2 * (4 * Real.pi / 9 * ((L.hi e).arctan - (L.lo e).arctan))

abbrev src (e : ℕ) : Ch → Dom Λ ℝ := source (L.θ e) (SU2.shellf Λ (L.lo e) (L.hi e))

/-- `closed e κ π` contains the states of parity `π` before element `e`, with the constant `κ` in H,
and `mid e j κ π` those with `j` phonons in element `e`. -/
structure Rules where
  closed : ℕ → ℝ → ℝ → Submodule ℝ (Ch → Word (Dom Λ ℝ))
  mid : ℕ → ℕ → ℝ → ℝ → Submodule ℝ (Mid (Dom Λ ℝ))
  init_mem : init ∈ closed 0 0 1
  addConst_mem {e κ π X} (t : ℝ) : X ∈ closed e κ π → addConst t X ∈ closed e (κ + t) π
  enter_mem {e κ π X} : e < L.n → X ∈ closed e κ π → enter (L.src Λ e) X ∈ mid e 0 κ π
  push_mem {e j κ π ρ X u} : e < L.n → X ∈ mid e j κ π → shell (L.lo e) (L.hi e) u = u → par u = ρ • u →
    push (L.src Λ e) u X ∈ mid e (j + 1) κ (π * ρ)
  leave_mem {e j κ π X} : X ∈ mid e j κ π → leave j X ∈ closed (e + 1) κ π
  eq_zero {e j κ π X μ cr an} : e < L.n → X ∈ mid e j κ π →
    j < an ∨ μ.deg < cr + an ∨ L.θ e = 1 ∧ μ.deg < 2 * (cr + an) → X μ cr an = 0

/-- `X = (ψ, P ψ, (Ham + c) ψ)` for an even state `ψ`. -/
def Good (c : ℝ) (X : Ch → Word (Dom Λ ℝ)) : Prop := ∀ R : L.Rules Λ, X ∈ R.closed L.n (L.const + c) 1

end Shells

/-- The weighted residual, with an empty shell whose coupling has the weighted norm `t` in each direction. -/
def Word.resid {D : Type} [NormedAddCommGroup D] [InnerProductSpace ℝ D] (y : D →ₗ[ℝ] D) (X : Ch → Word D) (t : ℝ) : ℝ :=
  ⟪X .H, wt y (X .H)⟫ + 4 * t * ∑ j, ⟪X (.P j), wt y (X (.P j))⟫ + 6 * t ^ 2 * ⟪X .S, wt y (X .S)⟫

end Fock
end
end

section -- Front.State
/-! The trial state of the data, and the part of (χ, Pχ, Hχ) that each step holds. -/

namespace Front
open Finset SU2 Fock Fock.Word
open scoped RealInnerProductSpace
noncomputable section
set_option maxHeartbeats 200000

variable [Prog] {V V' : Type} [AddCommGroup V] [Module ℝ V] [AddCommGroup V'] [Module ℝ V'] {y e j n r s k m d cr an t v : ℕ} {x : Ch}

/-- The parts that can be nonzero, for an operator of degree `d` on sector `a`, when element `e` has `n` phonons. -/
abbrev Live (e n d cr an a : ℕ) : Prop := Room e n cr an a ∧ cr + an ≤ d ∧ (fnu e = 2 → 2 * (cr + an) ≤ d)

/-- The same, before the link. -/
abbrev Fresh (e n d cr an a : ℕ) : Prop := Room e n (fmade e cr) an a ∧ cr + an ≤ d ∧ (fnu e = 2 → 2 * (cr + an) ≤ d ∨ cr = 2)

def linked (e j s k : ℕ) (Y : ℕ → V) : V := if fnu e = 2 then ∑ i ∈ range fbond, dag.entry (zM e j s) i 0 k • Y i else Y k

theorem map_linked (f : V →ₗ[ℝ] V') (Y) : f (linked e j s k Y) = linked e j s k fun i => f (Y i) := by
  simp only [linked, apply_ite f, map_sum, map_smul]

theorem linked_add (Y Z : ℕ → V) : (linked e j s k fun i => Y i + Z i) = linked e j s k Y + linked e j s k Z := by
  simp only [linked, smul_add, sum_add_distrib, ite_add_ite]

@[simp] theorem linked_zero : (linked e j s k fun _ => (0 : V)) = 0 := by simp [linked]

theorem linked_mem {p : Submodule ℝ V} {Y : ℕ → V} (h : ∀ i, Y i ∈ p) : linked e j s k Y ∈ p :=
  ite_mem.2 ⟨fun _ => sum_mem fun i _ => p.smul_mem _ (h i), fun _ => h k⟩

theorem fuse_linked (F : Ch → Ch → ℕ → V) : fuse (fun α β => linked e j s k (F α β)) x = linked e j s k fun i => fuse (F · · i) x := by
  unfold linked; /-> ⊢ fuse (fun α β => if fnu e = 2 then ∑ i ∈ range fbond, dag.entry (zM e j s) i 0 k • F α β i else F α β k) x = if fnu e = 2 then ∑ i ∈ range fbond, dag.entry (zM e j s) i 0 k • (fun i => fuse (fun x1 x2 => F x1 x2 i) x) i else (fun i => fuse (fun x1 x2 => F x1 x2 i) x) k -/ split_ifs <;> simp only [fuse_sum, fuse_smul]

@[simps] def shells : Shells := ⟨znel, fleft, fright, fun e => (fnu e - 1 : ℕ)⟩

/-- Contracts `F` with the blocks of type `y`, to component `m` of state `k` of sector `s`. -/
def bondSum (y e j s k m : ℕ) (F : (a l i q ma ml : ℕ) → V) : V :=
  ∑ a ∈ range fmaxs, ∑ l ∈ tris (a / 2) (s / 2), ∑ i ∈ range fbond, ∑ q ∈ range (fnq e),
    dag.entry (fblock y e j a l s) i q k • cpl (a / 2) l (s / 2) (F a l i q) m

theorem map_bondSum (f : V →ₗ[ℝ] V') (F) :
    f (bondSum y e j s k m F) = bondSum y e j s k m fun a l i q ma ml => f (F a l i q ma ml) := by
  simp only [bondSum, map_sum, map_smul, map_cpl]

theorem bondSum_add (F G : (a l i q ma ml : ℕ) → V) : (bondSum y e j s k m fun a l i q ma ml => F a l i q ma ml + G a l i q ma ml) =
    bondSum y e j s k m F + bondSum y e j s k m G := by simp only [bondSum, cpl_add, smul_add, sum_add_distrib]

@[simp] theorem bondSum_zero : (bondSum y e j s k m fun _ _ _ _ _ _ => (0 : V)) = 0 := by simp [bondSum]

theorem fuse_bondSum (F : Ch → Ch → (a l i q ma ml : ℕ) → V) : fuse (fun α β => bondSum y e j s k m (F α β)) x =
    bondSum y e j s k m fun a l i q ma ml => fuse (F · · a l i q ma ml) x := by simp only [bondSum, fuse_cpl, fuse_sum, fuse_smul]

/-- A cutoff beyond the last element. -/
class Cut where
  Λ : ℝ
  le : zedge znel ≤ Λ
  rules : shells.Rules Λ

variable [Cut]

abbrev Vec := Word (Dom Cut.Λ ℝ)

/-- Indexed by sector, state, magnetic index and operator. -/
abbrev Multi := ℕ → ℕ → ℕ → Ch → Vec

def src (e : ℕ) : Ch → Dom Cut.Λ ℝ := shells.src Cut.Λ e

abbrev orbit (e p l m : ℕ) : Dom Cut.Λ ℝ := orbital Cut.Λ (fleft e) (fright e) (zpow e) (fsig e) p l m

def midState (Z : Multi) (e : ℕ) : (j s k m : ℕ) → Mid (Dom Cut.Λ ℝ)
  | 0, s, k, m => linked e 0 s k fun k => enter (src e) (Z s k m)
  | j + 1, s, k, m => if fspace e (j + 1) s = 0 then 0 else linked e (j + 1) s k fun k =>
    bondSum 2 e j s k m fun a l i q ma ml => push (src e) (orbit e q l ml) (midState Z e j a i ma)

def closedState : ℕ → Multi
  | 0, s, k, m => if s = 0 ∧ k = 0 ∧ m = 0 then init else 0
  | e + 1, s, k, m => if fspace (e + 1) 0 s = 0 then 0 else
    ∑ j ∈ range (zdepth e + 1), ∑ i ∈ range fbond, dag.entry (zK e j s) i 0 k • leave j (midState (closedState e) e j s i m)

def state (e j cr an : ℕ) : Multi := fun s k m x => midState (closedState e) e j s k m x cr an

/-- Indexed by the number of phonons after the operator has acted. -/
def full (e n cr an : ℕ) : Multi := if cr ≤ n then state e (n + an - cr) cr an else 0

def appPart (e j : ℕ) (Y : Multi) : Multi := fun s k m =>
  fuse fun α β => bondSum 2 e j s k m fun a l i q ma ml => app (oneOp β (orbit e q l ml)) (Y a i ma α)

def thru (e j : ℕ) (Y : Multi) : Multi := fun s k m x => linked e j s k (Y s · m x)

def annPart (e j : ℕ) (Y : Multi) : Multi := thru e (j + 1) fun s k m =>
  fuse fun α β => bondSum 2 e j s k m fun a l i q ma ml => ⟪src e β, orbit e q l ml⟫ • Y a i ma α

def crePart (e : ℕ) (Y : Ch → Vec) : Ch → Vec := fuse fun α β => app (src e β) (Y α)

/-- Without the terms in which an annihilation beyond number `r` comes after the last phonon. -/
def part (e n r cr an : ℕ) : Multi := fun s k m x => if Live e n x.deg cr an s then
  full e n cr an s k m x - (if an ≤ r then 0 else annPart e (n + (an - 1) - cr) (full e n cr (an - 1)) s k m x) else 0

def outer (Z : Multi) (cr an : ℕ) : Multi := if cr + an = 0 then Z else 0

def raw (e : ℕ) : ℕ → ℕ → ℕ → Multi
  | 0 => outer (closedState e)
  | n + 1 => fun cr an s k m x => if Fresh e (n + 1) x.deg cr an s then
    appPart e (n + an - cr) (full e n cr an) s k m x + if fnu e ≤ cr then crePart e (full e n (cr - fnu e) an s k m) x else 0 else 0

def stage (e n r : ℕ) : ℕ → ℕ → Multi := if r = 0 then raw e n else part e n r

def fam (t : ℕ) : ℕ → ℕ → Multi := stage (t / 8 / 32) (t / 8 % 32) (fkind t % 4)

@[simp] theorem appPart_zero : appPart e j 0 s k m x = 0 := by cases x <;> simp [appPart, fuse]

theorem linked_apply (Y : ℕ → Mid (Dom Cut.Λ ℝ)) : linked e j s k Y x cr an = linked e j s k (Y · x cr an) := map_linked (obs x cr an) Y

theorem state_zero : state e 0 cr an s k m x =
    thru e 0 (outer (closedState e) cr an) s k m x + if cr = 0 then 0 else crePart e (state e 0 (cr - 1) an s k m) x := by
  have this (x cr) : state e 0 cr an s k m x = linked e 0 s k fun k => enter (src e) (closedState e s k m) x cr an := by
    rw [state, midState]; /-> ⊢ linked e 0 s k (fun k => (enter (src e)) (closedState e s k m)) x cr an = … -/ exact linked_apply _
  simp only [thru, outer, crePart, this, map_linked, fuse_linked, enter_apply _ _ x cr an, linked_add, ite_apply, Nat.add_eq_zero_iff]
  congr 1; /-> ⊢ (linked e 0 s k fun i => if cr = 0 then 0 else fuse (fun α β => (app (src e β)) ((enter (src e)) (closedState e s i m) α (cr - 1) an)) x) = if cr = 0 then 0 else linked e 0 s k fun i => fuse (fun x1 x2 => (app (src e x2)) ((enter (src e)) (closedState e s i m) x1 (cr - 1) an)) x -/ split_ifs <;> simp only [linked_zero]

theorem state_succ (h : 0 < fspace e (j + 1) s) : state e (j + 1) cr an s k m x =
    thru e (j + 1) (appPart e j (state e j cr an)) s k m x + (if an = 0 then 0 else annPart e j (state e j cr (an - 1)) s k m x) +
    if cr = 0 then 0 else crePart e (state e (j + 1) (cr - 1) an s k m) x := by
  have this (x cr) : state e (j + 1) cr an s k m x = linked e (j + 1) s k fun k => bondSum 2 e j s k m fun a l i q ma ml =>
      push (src e) (orbit e q l ml) (midState (closedState e) e j a i ma) x cr an := by
    rw [state, midState, if_neg h.ne']; /-> ⊢ linked e (j + 1) s k (fun k => bondSum 2 e j s k m fun a l i q ma ml => (push (src e) (orbit e q l ml)) …) x cr an = linked e (j + 1) s k fun k => bondSum 2 e j s k m fun a l i q ma ml => (push (src e) (orbit e q l ml)) (midState (closedState e) e j a i ma) x cr an -/ exact (linked_apply _).trans (congrArg (linked e (j + 1) s k) (funext fun _ => map_bondSum (obs x cr an) _))
  simp only [thru, appPart, annPart, crePart, this, map_linked, fuse_linked, map_bondSum, fuse_bondSum, push_apply _ _ _ x cr an,
    bondSum_add, linked_add]
  split_ifs <;> simp only [bondSum_zero, linked_zero, state]

theorem part_ann (h : Live e n x.deg cr an s) : part e n (r + 1) cr an s k m x =
    part e n r cr an s k m x + if an = r + 1 then annPart e (n + r - cr) (full e n cr r) s k m x else 0 := by
  simp only [part, if_pos h]
  --> ⊢ (full e n cr an s k m x - if an ≤ r + 1 then 0 else annPart e (n + (an - 1) - cr) (full e n cr (an - 1)) s k m x) = (full e n cr an s k m x - if an ≤ r then 0 else annPart e (n + (an - 1) - cr) (full e n cr (an - 1)) s k m x) + …
  by_cases t : an = r + 1
  --> t : an = r + 1
  · simp [t]
  --> t : ¬an = r + 1
  · simp only [show an ≤ r + 1 ↔ an ≤ r by omega, if_neg t, add_zero]

variable [Spec]

theorem midState_mem (R : shells.Rules Cut.Λ) {Z : Multi} (he : e < znel)
    (h : ∀ s k m, Z s k m ∈ R.closed e 0 ((-1) ^ (s / 2 + s))) (j s k m) : midState Z e j s k m ∈ R.mid e j 0 ((-1) ^ (s / 2 + s)) := by
  induction j generalizing s k m with rw [midState]
  --> ⊢ (linked e 0 s k fun k => (enter (src e)) (Z s k m)) ∈ R.mid e 0 0 ((-1) ^ (s / 2 + s))
  | zero => exact linked_mem fun _ => R.enter_mem he (h ..)
  | succ j ih =>
    --> ih : ∀ (s k m : ℕ), midState Z e j s k m ∈ R.mid e j 0 ((-1) ^ (s / 2 + s))
    --> ⊢ (if fspace e (j + 1) s = 0 then 0 else linked e (j + 1) s k fun k => bondSum 2 e j s k m fun a l i q ma ml => (push (src e) (orbit e q l ml)) (midState Z e j a i ma)) ∈ R.mid e (j + 1) 0 ((-1) ^ (s / 2 + s))
    refine ite_mem.2 ⟨fun _ => zero_mem _, fun _ => linked_mem fun k =>
      sum_mem fun a _ => sum_mem fun l _ => sum_mem fun i _ => sum_mem fun q _ => ?_⟩
    --> x✝⁴ : ¬fspace e (j + 1) s = 0;  a : ℕ;  x✝³ : a ∈ range fmaxs;  l : ℕ;  x✝² : l ∈ tris (a / 2) (s / 2)
    --> i : ℕ;  x✝¹ : i ∈ range fbond;  q : ℕ;  x✝ : q ∈ range (fnq e)
    --> ⊢ dag.entry (fblock 2 e j a l s) i q k • cpl (a / 2) l (s / 2) ((fun a l i q ma ml => …) a l i q) m ∈ …
    by_cases b : fblock 2 e j a l s = 0
    --> b : fblock 2 e j a l s = 0
    · rw [b, Engine.Dag.entry, zero_smul]; /-> ⊢ 0 ∈ R.mid e (j + 1) 0 ((-1) ^ (s / 2 + s)) -/ exact zero_mem _
    --> b : ¬fblock 2 e j a l s = 0
    refine Submodule.smul_mem _ _ (sum_mem fun _ _ => sum_mem fun _ _ => Submodule.smul_mem _ _ ?_)
    --> x✝² : x✝³ ∈ ms (a / 2);  x✝ : x✝¹ ∈ ms l  ⊢ … a l i q x✝³ x✝¹ ∈ …
    rw [← neg_one_pow_eq (of_fblock b).2.2.2, pow_add]
    --> ⊢ … ∈ R.mid e (j + 1) 0 ((-1) ^ (a / 2 + a) * (-1) ^ l)
    obtain ⟨u, hu⟩ := (isShell he).orbital_mem (Λ := Cut.Λ) (σ := fsig e) (p := q) l ‹_›
    --> u : Dom Cut.Λ ℝ
    --> hu : (shell (fleft e) (fright e)) u = orbital Cut.Λ (fleft e) (fright e) (zpow e) (fsig e) q l x✝¹
    exact R.push_mem he (ih ..) (by simp [orbit, ← hu, shell_shell]) ((isShell he).par_orbital ..)

theorem closedState_mem (R : shells.Rules Cut.Λ) (he : e ≤ znel) (s k m) :
    closedState e s k m ∈ R.closed e 0 ((-1) ^ (s / 2 + s)) := by
  induction e generalizing s k m with rw [closedState]
  --> he : 0 ≤ znel  ⊢ (if s = 0 ∧ k = 0 ∧ m = 0 then init else 0) ∈ R.closed 0 0 ((-1) ^ (s / 2 + s))
  | zero => exact ite_mem.2 ⟨fun h => by rw [h.1, pow_zero]; exact R.init_mem, fun _ => zero_mem _⟩
  --> ih : e ≤ znel → ∀ (s k m : ℕ), closedState e s k m ∈ R.closed e 0 ((-1) ^ (s / 2 + s))
  --> he : e + 1 ≤ znel
  --> ⊢ (if fspace (e + 1) 0 s = 0 then 0 else ∑ j ∈ range (zdepth e + 1), ∑ i ∈ range fbond, dag.entry (zK e j s) i 0 k • (leave j) (midState (closedState e) e j s i m)) ∈ R.closed (e + 1) 0 ((-1) ^ (s / 2 + s))
  | succ e ih => exact ite_mem.2 ⟨fun _ => zero_mem _, fun _ => sum_mem fun _ _ => sum_mem fun _ _ =>
      Submodule.smul_mem _ _ (R.leave_mem (midState_mem R he (ih (by omega)) ..))⟩

theorem closedState_eq_zero (h : fspace e 0 s = 0) : closedState e s k m = 0 := by
  cases e <;> rw [closedState]
  --> h : fspace 0 0 s = 0  ⊢ (if s = 0 ∧ k = 0 ∧ m = 0 then init else 0) = 0
  exacts [if_neg fun t => facts.2.2.1.ne' (by rwa [t.1] at h), if_pos h]

theorem of_state (he : e < znel) (h : state e j cr an s k m x ≠ 0) :
    (an ≤ j ∧ 0 < fspace e j s) ∧ cr + an ≤ x.deg ∧ (fnu e = 2 → 2 * (cr + an) ≤ x.deg) := by
  have := mt (Cut.rules.eq_zero he (midState_mem _ he (closedState_mem _ he.le) j s k m)) h
  --> this : ¬(j < an ∨ x.deg < cr + an ∨ shells.θ e = 1 ∧ x.deg < 2 * (cr + an))
  push Not at this
  --> this : an ≤ j ∧ cr + an ≤ x.deg ∧ (shells.θ e = 1 → 2 * (cr + an) ≤ x.deg)
  refine ⟨⟨this.1, pos_of_ne_zero fun t => h ?_⟩, this.2.1, fun t => this.2.2 (by simp [t])⟩
  --> t : fspace e j s = 0  ⊢ state e j cr an s k m x = 0
  cases j <;> simp only [state, midState, closedState_eq_zero, t, map_zero, linked_zero, if_true, Pi.zero_apply]

theorem state_eq_zero (he : e < znel) (h : j < an) : state e j cr an = 0 := by
  funext s k m x; by_contra t; /-> s k m : ℕ;  x : Ch;  t : ¬state e j cr an s k m x = 0 s k m x  ⊢ False -/ exact (of_state he t).1.1.not_gt h

theorem of_full (he : e < znel) (h : full e n cr an s k m x ≠ 0) : Live e n x.deg cr an s := by
  have t : cr ≤ n := by_contra fun t => h (by rw [full, if_neg t]; /-> t : ¬cr ≤ n  ⊢ 0 s k m x = 0 -/ rfl)
  rw [full, if_pos t] at h
  --> h : state e (n + an - cr) cr an s k m x ≠ 0
  exact (of_state he h).imp_left (⟨t, ·.2⟩)

theorem part_eq_full (he : e < znel) (h : an ≤ r ∨ r = if fnu e = 2 then 1 else min 2 ((zdepth e + 2 - n) / 2)) :
    part e n r cr an = full e n cr an := by
  funext s k m x
  --> s k m : ℕ;  x : Ch  ⊢ part e n r cr an s k m x = full e n cr an s k m x
  rw [part]; split
  case isFalse t => exact (not_imp_comm.1 (of_full he) t).symm
  --> h✝ : Live e n x.deg cr an s
  --> ⊢ (full e n cr an s k m x - if an ≤ r then 0 else annPart e (n + (an - 1) - cr) (full e n cr (an - 1)) s k m x) = full e n cr an s k m x
  case isTrue t =>
    --> t : Live e n x.deg cr an s
    have := (of_fspace t.1.2).1
    --> this : n + an - cr ≤ zdepth e
    have := (idx_mem x).1
    --> this : x.deg < 3
    rw [if_pos (by split at h <;> omega), sub_zero]

theorem part_zero (he : e < znel) (h : Live e 0 x.deg 0 an s) : part e 0 0 0 an s k m x = thru e an (raw e 0 0 an) s k m x := by
  rw [part, if_pos h, raw]
  --> ⊢ (full e 0 0 an s k m x - if an ≤ 0 then 0 else annPart e (0 + (an - 1) - 0) (full e 0 0 (an - 1)) s k m x) = thru e an (outer (closedState e) 0 an) s k m x
  rcases an with _ | an
  --> h : Live e 0 x.deg 0 0 s
  --> ⊢ (full e 0 0 0 s k m x - if 0 ≤ 0 then 0 else annPart e (0 + (0 - 1) - 0) (full e 0 0 (0 - 1)) s k m x) = thru e 0 (outer (closedState e) 0 0) s k m x
  · simp [full, state_zero]
  --> h : Live e 0 x.deg 0 (an + 1) s
  --> ⊢ (full e 0 0 (an + 1) s k m x - if an + 1 ≤ 0 then 0 else annPart e (0 + (an + 1 - 1) - 0) (full e 0 0 (an + 1 - 1)) s k m x) = thru e (an + 1) (outer (closedState e) 0 (an + 1)) s k m x
  · simp [full, outer, thru, state_succ (show 0 < fspace e (an + 1) s by simpa using h.1.2), state_eq_zero he an.lt_succ_self]

theorem part_succ (he : e < znel) (h : Live e (n + 1) x.deg cr an s) : part e (n + 1) 0 cr an s k m x =
    thru e (n + 1 + an - cr) (appPart e (n + an - cr) (full e n cr an)) s k m x +
      if cr = 0 then 0 else crePart e (full e n (cr - 1) an s k m) x := by
  obtain ⟨h1, h2⟩ := h.1
  --> h1 : cr ≤ n + 1;  h2 : 0 < fspace e (n + 1 + an - cr) s
  simp only [part, if_pos h, full, if_pos h1, if_pos (Nat.sub_le_of_le_add h1), Nat.le_zero]
  --> ⊢ (state e (n + 1 + an - cr) cr an s k m x - if an = 0 then 0 else annPart e (n + 1 + (an - 1) - cr) (state e (n + 1 + (an - 1) - cr) cr (an - 1)) s k m x) = thru e (n + 1 + an - cr) (appPart e (n + an - cr) (if cr ≤ n then state e (n + an - cr) cr an else 0)) s k m x + if cr = 0 then 0 else crePart e (state e (n + an - (cr - 1)) (cr - 1) an s k m) x
  rw [ite_congr (b := cr = 0) rfl (fun _ => rfl) fun _ => by rw [show n + an - (cr - 1) = n + 1 + an - cr by omega]]
  --> ⊢ … = … + if cr = 0 then 0 else crePart e (state e (n + 1 + an - cr) (cr - 1) an s k m) x
  clear h
  rcases t : n + 1 + an - cr with _ | j
  --> t : n + 1 + an - cr = 0
  --> ⊢ (state e 0 cr an s k m x - …) = thru e 0 … s k m x + if cr = 0 then 0 else crePart e (state e 0 (cr - 1) an s k m) x
  · obtain ⟨rfl, rfl⟩ : cr = n + 1 ∧ an = 0 := by omega
    --> ⊢ (state e 0 (n + 1) 0 s k m x - if 0 = 0 then 0 else annPart e (n + 1 + (0 - 1) - (n + 1)) (state e (n + 1 + (0 - 1) - (n + 1)) (n + 1) (0 - 1)) s k m x) = thru e 0 (appPart e (n + 0 - (n + 1)) (if n + 1 ≤ n then state e (n + 0 - (n + 1)) (n + 1) 0 else 0)) s k m x + if n + 1 = 0 then 0 else crePart e (state e 0 (n + 1 - 1) 0 s k m) x
    rw [state_zero]; /-> ⊢ ((thru e 0 (outer (closedState e) (n + 1) 0) s k m x + …) - if 0 = 0 then 0 else annPart e (n + 1 + (0 - 1) - (n + 1)) (state e (n + 1 + (0 - 1) - (n + 1)) (n + 1) (0 - 1)) s k m x) = thru e 0 (appPart e (n + 0 - (n + 1)) (if n + 1 ≤ n then state e (n + 0 - (n + 1)) (n + 1) 0 else 0)) s k m x + if n + 1 = 0 then 0 else crePart e (state e 0 (n + 1 - 1) 0 s k m) x -/ simp [outer, thru]
  --> j : ℕ;  t : n + 1 + an - cr = j + 1
  --> ⊢ (state e (j + 1) cr an s k m x - …) = thru e (j + 1) … s k m x + if cr = 0 then 0 else crePart e (state e (j + 1) (cr - 1) an s k m) x
  rw [state_succ (t ▸ h2), ite_congr (b := an = 0) rfl (fun _ => rfl) fun _ => by rw [show j = n + 1 + (an - 1) - cr by omega],
    add_right_comm, add_sub_cancel_right, add_left_inj]
  --> ⊢ thru e (j + 1) (appPart e j (state e j cr an)) s k m x = …
  split
  --> h✝ : cr ≤ n  ⊢ … = thru e (j + 1) (appPart e (n + an - cr) (state e (n + an - cr) cr an)) s k m x
  · rw [show n + an - cr = j by omega]
  --> h✝ : ¬cr ≤ n
  --> ⊢ thru e (j + 1) (appPart e j (state e j cr an)) s k m x = thru e (j + 1) (appPart e (n + an - cr) 0) s k m x
  · rw [state_eq_zero he (by omega)]; /-> ⊢ thru e (j + 1) (appPart e j 0) s k m x = thru e (j + 1) (appPart e (n + an - cr) 0) s k m x -/ simp only [thru, appPart_zero]

theorem of_raw (h : raw e n cr an s k m x ≠ 0) : Fresh e n x.deg cr an s ∧ (n = 0 → cr + an = 0) := by
  rcases n with _ | n
  swap
  --> h : raw e (n + 1) cr an s k m x ≠ 0  ⊢ Fresh e (n + 1) x.deg cr an s ∧ (n + 1 = 0 → cr + an = 0)
  · exact ⟨(ite_ne_right_iff.1 h).1, nofun⟩
  --> h : raw e 0 cr an s k m x ≠ 0  ⊢ Fresh e 0 x.deg cr an s ∧ (0 = 0 → cr + an = 0)
  obtain ⟨rfl, rfl⟩ : cr = 0 ∧ an = 0 := by_contra fun t => h (by rw [raw, outer, if_neg (by omega)]; /-> t : ¬(cr = 0 ∧ an = 0)  ⊢ 0 s k m x = 0 -/ rfl)
  --> ⊢ Fresh e 0 x.deg 0 0 s ∧ (0 = 0 → 0 + 0 = 0)
  simpa [Fresh, Room, fmade_eq] using pos_of_ne_zero fun t => h (congrFun (closedState_eq_zero t) x)

theorem part_raw (he : e < znel) (h : ¬(fnu e = 2 ∧ cr = 2)) : part e n 0 cr an s k m x =
    thru e (n + an - cr) (raw e n cr an) s k m x + if fnu e = 2 ∧ cr = 1 then raw e n 2 an s k m x else 0 := by
  have f1 : Fresh e n x.deg cr an s ↔ Live e n x.deg cr an s := by
    rw [Fresh, fmade_eq, if_neg h]; /-> ⊢ Room e n cr an s ∧ cr + an ≤ x.deg ∧ (fnu e = 2 → 2 * (cr + an) ≤ x.deg ∨ cr = 2) ↔ Live e n x.deg cr an s -/ exact and_congr_right' (by omega)
  have f2 (t : fnu e = 2 ∧ cr = 1) : Fresh e n x.deg 2 an s ↔ Live e n x.deg cr an s := by
    rw [Fresh, fmade_eq, if_pos ⟨t.1, rfl⟩, t.2]; /-> ⊢ Room e n 1 an s ∧ 2 + an ≤ x.deg ∧ (fnu e = 2 → 2 * (2 + an) ≤ x.deg ∨ 2 = 2) ↔ Live e n x.deg 1 an s -/ exact and_congr_right' (by have := (idx_mem x).1; clear f1; /-> this : x.deg < 3  ⊢ … ↔ 1 + an ≤ x.deg ∧ (fnu e = 2 → 2 * (1 + an) ≤ x.deg) -/ omega)
  by_cases l : Live e n x.deg cr an s
  swap
  --> l : ¬Live e n x.deg cr an s
  · have this (k) : raw e n cr an s k m x = 0 := by_contra fun t => l (f1.1 (of_raw t).1)
    simp only [part, if_neg l, thru, this, linked_zero, zero_add]
    --> ⊢ 0 = if fnu e = 2 ∧ cr = 1 then raw e n 2 an s k m x else 0
    exact (ite_eq_right_iff.2 fun h => by_contra fun t => l ((f2 h).1 (of_raw t).1)).symm
  --> l : Live e n x.deg cr an s
  rcases n with _ | n
  --> f1 : Fresh e 0 x.deg cr an s ↔ Live e 0 x.deg cr an s
  --> f2 : fnu e = 2 ∧ cr = 1 → (Fresh e 0 x.deg 2 an s ↔ Live e 0 x.deg cr an s)
  --> l : Live e 0 x.deg cr an s
  --> ⊢ part e 0 0 cr an s k m x = thru e (0 + an - cr) (raw e 0 cr an) s k m x + if fnu e = 2 ∧ cr = 1 then raw e 0 2 an s k m x else 0
  · obtain rfl := Nat.le_zero.1 l.1.1
    --> h : ¬(fnu e = 2 ∧ 0 = 2);  f1 : Fresh e 0 x.deg 0 an s ↔ Live e 0 x.deg 0 an s
    --> f2 : fnu e = 2 ∧ 0 = 1 → (Fresh e 0 x.deg 2 an s ↔ Live e 0 x.deg 0 an s);  l : Live e 0 x.deg 0 an s
    --> ⊢ part e 0 0 0 an s k m x = thru e (0 + an - 0) (raw e 0 0 an) s k m x + if fnu e = 2 ∧ 0 = 1 then raw e 0 2 an s k m x else 0
    simp [part_zero he l]
  --> f1 : Fresh e (n + 1) x.deg cr an s ↔ Live e (n + 1) x.deg cr an s
  --> f2 : fnu e = 2 ∧ cr = 1 → (Fresh e (n + 1) x.deg 2 an s ↔ Live e (n + 1) x.deg cr an s)
  --> l : Live e (n + 1) x.deg cr an s
  --> ⊢ part e (n + 1) 0 cr an s k m x = thru e (n + 1 + an - cr) (raw e (n + 1) cr an) s k m x + if fnu e = 2 ∧ cr = 1 then raw e (n + 1) 2 an s k m x else 0
  simp only [part_succ he l, thru, raw, if_pos (f1.2 l)]
  rcases fnu_cases e with t | t
  --> t : fnu e = 1  ⊢ (long)
  · simp [linked, t, Nat.one_le_iff_ne_zero]
  --> t : fnu e = 2  ⊢ (long)
  obtain rfl | rfl : cr = 0 ∨ cr = 1 := by have := (idx_mem x).1; have := l.2.2 t; clear f1 f2; /-> this✝ : x.deg < 3;  this : 2 * (cr + an) ≤ x.deg -/ omega
  · simp [t]
  have : full e n 2 an = 0 := by
    funext s k m x; by_contra h; have := (idx_mem x).1; have := (of_full he h).2.2 t; clear f1 f2; /-> l : Live e (n + 1) x✝.deg 1 an s✝;  h : ¬full e n 2 an s k m x = 0 s k m x;  this✝ : x.deg < 3;  this : 2 * (2 + an) ≤ x.deg  ⊢ False -/ omega
  simp [if_pos ((f2 ⟨t, rfl⟩).2 l), t, this]

theorem stage_eq (he : e < znel) (h : r = 0 → fnu e ≠ 2) : stage e n r = part e n r := ite_eq_right_iff.2 fun t => by
  --> ⊢ raw e n = part e n r
  funext cr an s k m x; /-> cr an s k m : ℕ;  x : Ch  ⊢ raw e n cr an s k m x = part e n r cr an s k m x -/ simp [part_raw he (h t ·.1), thru, linked, t, h t]

theorem part_one (he : e < znel) (t : fnu e = 2) (h : Live e n x.deg cr an s) : part e n 1 cr an s k m x =
    thru e (n + an - cr) (raw e n cr an) s k m x + (if cr = 1 then raw e n 2 an s k m x else 0) +
      if an = 1 then annPart e n (thru e n (raw e n 0 0)) s k m x else 0 := by
  have := (h.2.2 t).trans_lt (idx_mem x).1
  --> this : 2 * (cr + an) < 3
  rw [part_ann h, part_raw he (by omega)]
  --> ⊢ ((… + if fnu e = 2 ∧ cr = 1 then raw e n 2 an s k m x else 0) + if an = 0 + 1 then annPart e (n + 0 - cr) (full e n cr 0) s k m x else 0) = (thru e (n + an - cr) (raw e n cr an) s k m x + …) + …
  refine congrArg₂ _ (by simp [t]) (ite_congr rfl (fun _ => ?_) fun _ => rfl)
  --> x✝ : an = 1
  --> ⊢ annPart e (n + 0 - cr) (full e n cr 0) s k m x = annPart e n (thru e n (raw e n 0 0)) s k m x
  obtain rfl : cr = 0 := by omega
  --> ⊢ annPart e (n + 0 - 0) (full e n 0 0) s k m x = annPart e n (thru e n (raw e n 0 0)) s k m x
  rw [← part_eq_full he (.inl le_rfl)]
  --> ⊢ annPart e (n + 0 - 0) (part e n 0 0 0) s k m x = annPart e n (thru e n (raw e n 0 0)) s k m x
  congr 1; funext s k m x; /-> h : Live e n x✝¹.deg 0 an s✝  ⊢ part e n 0 0 0 s k m x = thru e n (raw e n 0 0) s k m x -/ simp [part_raw he]

theorem closedState_succ (he : e < znel) (hs : 0 < fspace (e + 1) 0 s) : closedState (e + 1) s k m x =
    ∑ n ∈ range (ftop e), ∑ cr ∈ range 3, ∑ an ∈ range 3,
      fclose n an • ∑ i ∈ range fbond, dag.entry (zK e (n + an - cr) s) i 0 k • mark n (full e n cr an s i m x) := by
  simp only [closedState, if_neg hs.ne', Finset.sum_apply, Pi.smul_apply, leave_apply, smul_sum]
  rw [sum_comm (s := range (ftop e))]; sum_pull cr _
  --> cr : ℕ;  x✝ : cr ∈ range 3
  --> ⊢ ∑ a1 ∈ range (zdepth e + 1), ∑ a2 ∈ range fbond, ∑ x_1 ∈ range 3, dag.entry (zK e a1 s) a2 0 k • (√↑(a1 + cr - x_1).factorial / ↑(a1 + cr).factorial) • (mark (a1 + cr - x_1)) (midState (closedState e) e a1 s a2 m x cr x_1) = ∑ x_1 ∈ range (ftop e), ∑ x_2 ∈ range 3, ∑ x_3 ∈ range fbond, fclose x_1 x_2 • dag.entry (zK e (x_1 + x_2 - cr) s) x_3 0 k • (mark x_1) (full e x_1 cr x_2 s x_3 m x)
  rw [sum_comm (s := range (ftop e))]; sum_pull an _
  --> an : ℕ;  x✝ : an ∈ range 3
  --> ⊢ ∑ a1 ∈ range (zdepth e + 1), ∑ a2 ∈ range fbond, dag.entry (zK e a1 s) a2 0 k • (√↑(a1 + cr - an).factorial / ↑(a1 + cr).factorial) • (mark (a1 + cr - an)) (midState (closedState e) e a1 s a2 m x cr an) = ∑ x_1 ∈ range (ftop e), ∑ x_2 ∈ range fbond, fclose x_1 an • dag.entry (zK e (x_1 + an - cr) s) x_2 0 k • (mark x_1) (full e x_1 cr an s x_2 m x)
  rw [sum_comm (s := range (ftop e))]; sum_pull i _
  --> i : ℕ;  x✝ : i ∈ range fbond
  --> ⊢ ∑ a1 ∈ range (zdepth e + 1), dag.entry (zK e a1 s) i 0 k • … • (mark (a1 + cr - an)) (midState (closedState e) e a1 s i m x cr an) = ∑ x_1 ∈ range (ftop e), fclose x_1 an • dag.entry (zK e (x_1 + an - cr) s) i 0 k • (mark x_1) (full e x_1 cr an s i m x)
  have z {a b : ℝ} {n} {v : Vec} (h : a • b • mark n v ≠ 0) : v ≠ 0 := fun t => h (by rw [t, map_zero, smul_zero, smul_zero])
  have key {j} (h : an ≤ j) : dag.entry (zK e j s) i 0 k • (√(j + cr - an).factorial / (j + cr).factorial) •
      mark (j + cr - an) (state e j cr an s i m x) = fclose (j + cr - an) an •
      dag.entry (zK e (j + cr - an + an - cr) s) i 0 k • mark (j + cr - an) (full e (j + cr - an) cr an s i m x) := by
    rw [full, if_pos (by omega), fclose_eq, Nat.sub_add_cancel (by omega), Nat.add_sub_cancel, smul_comm]
  refine sum_bij_ne_zero (fun j _ _ => j + cr - an) (fun j hj h => ?_) (fun _ _ h _ _ h' _ => ?_) (fun n _ h => ?_)
    fun j _ h => key (of_state he (z h)).1.1
  --> j : ℕ;  hj : j ∈ range (zdepth e + 1)
  --> h : dag.entry (zK e j s) i 0 k • (√↑(j + cr - an).factorial / ↑(j + cr).factorial) • (mark (j + cr - an)) (midState (closedState e) e j s i m x cr an) ≠ 0
  --> ⊢ j + cr - an ∈ range (ftop e)
  · have := (of_state he (z h)).2
    --> this : cr + an ≤ x.deg ∧ (fnu e = 2 → 2 * (cr + an) ≤ x.deg)
    have := (idx_mem x).1
    --> this : x.deg < 3
    have := fnu_cases e
    --> this : fnu e = 1 ∨ fnu e = 2
    rw [mem_range] at hj ⊢
    --> hj : j < zdepth e + 1  ⊢ j + cr - an < ftop e
    rw [ftop_eq, if_pos he]; /-> ⊢ j + cr - an < zdepth e + 4 - fnu e -/ omega
  --> x✝³ : x✝⁴ ∈ range (zdepth e + 1)
  --> h : dag.entry (zK e x✝⁴ s) i 0 k • (√↑(x✝⁴ + cr - an).factorial / ↑(x✝⁴ + cr).factorial) • (mark (x✝⁴ + cr - an)) (midState (closedState e) e x✝⁴ s i m x cr an) ≠ 0
  --> x✝¹ : x✝² ∈ range (zdepth e + 1)
  --> h' : dag.entry (zK e x✝² s) i 0 k • (√↑(x✝² + cr - an).factorial / ↑(x✝² + cr).factorial) • (mark (x✝² + cr - an)) (midState (closedState e) e x✝² s i m x cr an) ≠ 0
  --> x✝ : x✝⁴ + cr - an = x✝² + cr - an  ⊢ x✝⁴ = x✝²
  · have := (of_state he (z h)).1.1
    --> this : an ≤ x✝⁴
    have := (of_state he (z h')).1.1
    --> this : an ≤ x✝²
    omega
  --> n : ℕ;  x✝ : n ∈ range (ftop e)
  --> h : fclose n an • dag.entry (zK e (n + an - cr) s) i 0 k • (mark n) (full e n cr an s i m x) ≠ 0
  --> ⊢ ∃ a, ∃ (_ : a ∈ range (zdepth e + 1)) (_ : dag.entry (zK e a s) i 0 k • (√↑(a + cr - an).factorial / ↑(a + cr).factorial) • (mark (a + cr - an)) (midState (closedState e) e a s i m x cr an) ≠ 0), a + cr - an = n
  · obtain ⟨h1, h2⟩ := (of_full he (z h)).1
    --> h1 : cr ≤ n;  h2 : 0 < fspace e (n + an - cr) s
    have : n + an - cr + cr - an = n := by omega
    exact ⟨_, mem_range_succ_iff.2 (of_fspace h2).1, (key (by omega)).trans_ne (by rwa [this]), this⟩

theorem has_of_fam (h : fam t cr an s k m x ≠ 0) : Has t x.deg cr an s := by
  obtain ⟨_, _, _⟩ := fkind_spec t
  --> left✝¹ : fkind t % 4 = t / 2 % 4;  left✝ : fkind t ≤ 4;  right✝ : fkind t = 4 ↔ t % 256 < 2
  rw [Has, Shape, ← t.div_div_eq_div_mul 8 32]
  --> ⊢ Room (t / 8 / 32) (t / 8 % 32) (fmade (t / 8 / 32) cr) an s ∧ cr + an ≤ x.deg ∧ (fkind t = 4 → cr + an = 0) ∧ (fnu (t / 8 / 32) = 2 → 2 * (cr + an) ≤ x.deg ∨ fkind t = 0 ∧ cr = 2)
  rw [fam, stage] at h
  --> h : (if fkind t % 4 = 0 then raw (t / 8 / 32) (t / 8 % 32) else part (t / 8 / 32) (t / 8 % 32) (fkind t % 4)) cr an s k m x ≠ 0
  split at h
  --> h✝ : fkind t % 4 = 0;  h : raw (t / 8 / 32) (t / 8 % 32) cr an s k m x ≠ 0
  · obtain ⟨⟨h1, h2⟩, h3⟩ := of_raw h
    --> h3 : t / 8 % 32 = 0 → cr + an = 0;  h1 : Room (t / 8 / 32) (t / 8 % 32) (fmade (t / 8 / 32) cr) an s
    --> h2 : cr + an ≤ x.deg ∧ (fnu (t / 8 / 32) = 2 → 2 * (cr + an) ≤ x.deg ∨ cr = 2)
    exact ⟨h1, h2.1, by omega, fun k => by have := h2.2 k; /-> h : raw (t / 8 / 32) (t / 8 % 32) cr an s k✝ m x ≠ 0;  k : fnu (t / 8 / 32) = 2;  this : 2 * (cr + an) ≤ x.deg ∨ cr = 2  ⊢ 2 * (cr + an) ≤ x.deg ∨ fkind t = 0 ∧ cr = 2 -/ omega⟩
  --> h✝ : ¬fkind t % 4 = 0;  h : part (t / 8 / 32) (t / 8 % 32) (fkind t % 4) cr an s k m x ≠ 0
  · obtain ⟨h1, h2⟩ := (ite_ne_right_iff.1 h).1
    --> h1 : Room (t / 8 / 32) (t / 8 % 32) cr an s
    --> h2 : cr + an ≤ x.deg ∧ (fnu (t / 8 / 32) = 2 → 2 * (cr + an) ≤ x.deg)
    have := (idx_mem x).1
    --> this : x.deg < 3
    exact ⟨by rwa [fmade_eq, if_neg (by omega)], by omega⟩

theorem fam_input (t v : ℕ) : fam (finput t v) =
    stage (fprev t v / 32) (fprev t v % 32) (if fkind t % 4 = 0 then fanns (fprev t v) else fkind t - 1) := by
  simp only [fam, finput_spec]

theorem fam_full (ok : Ok t) (hv : v < nin t) (h : fkind t % 4 = 0) :
    fam (finput t v) cr an = full (fprev t v / 32) (fprev t v % 32) cr an := by
  have he := (of_ftop (ok.prev hv)).1
  --> he : fprev t v / 32 < znel
  rw [fam_input, if_pos h, stage_eq he fun h k => by simp [fanns_eq, k] at h, part_eq_full he (.inr (fanns_eq _))]

theorem fam_closed (k : fkind t = 4) : fam t = outer (closedState (t / 256)) := by
  rw [fam, k, show t / 8 % 32 = 0 by have := (fkind_spec t).2.2.1 k; omega, Nat.div_div_eq_div_mul]; /-> ⊢ stage (t / (8 * 32)) 0 (4 % 4) = outer (closedState (t / 256)) -/ rfl

end
end Front
end

section -- Front.Step
/-! The states of a node, in terms of those of its sources and the amplitudes of the Dag. -/

namespace Front
open Finset SU2 Fock Fock.Word
open scoped RealInnerProductSpace
noncomputable section
set_option maxHeartbeats 200000

theorem sum_two {V : Type} [AddCommMonoid V] {F : ℕ → ℕ → V} {a b : ℕ} (a' b' : ℕ) (P : Prop) [Decidable P] (hab : a + b < 3)
    (h0 : P → a' < 3 ∧ b' < 3 ∧ a' + b' ≠ a + b) (h : ∀ x z, F x z ≠ 0 → x = a ∧ z = b ∨ P ∧ x = a' ∧ z = b') :
    ∑ x ∈ range 3, ∑ z ∈ range 3, F x z = F a b + if P then F a' b' else 0 := by
  rw [← sum_product']
  --> ⊢ ∑ x ∈ range 3 ×ˢ range 3, F x.1 x.2 = F a b + if P then F a' b' else 0
  split_ifs with p
  --> p : P  ⊢ ∑ x ∈ range 3 ×ˢ range 3, F x.1 x.2 = F a b + F a' b'
  · have := h0 p
    --> this : a' < 3 ∧ b' < 3 ∧ a' + b' ≠ a + b
    exact sum_eq_add_of_mem (a, b) (a', b') (by simp; omega) (by simp; omega) (by simp; /-> ⊢ a = a' → ¬b = b' -/ omega)
      fun ⟨x, z⟩ _ t => not_imp_comm.1 (h x z) (by simpa [p] using t)
  --> p : ¬P  ⊢ ∑ x ∈ range 3 ×ˢ range 3, F x.1 x.2 = F a b + 0
  · rw [add_zero]
    --> ⊢ ∑ x ∈ range 3 ×ˢ range 3, F x.1 x.2 = F a b
    exact sum_eq_single_of_mem (a, b) (by simp; omega) fun ⟨x, z⟩ _ t => not_imp_comm.1 (h x z) (by simpa [p] using t)

theorem oneOp_eq {Λ : ℝ} (β : Ch) (u : Dom Λ ℝ) : oneOp β u = opY β.deg (idx β) u := by cases β <;> simp [oneOp, Ch.deg, idx]

variable [Prog] {y e j n r s k m l d cr an CR AN t v g : ℕ} {x β : Ch}

def slices (t : ℕ) : ℕ := if fkind t = 0 then fnq (t / 256) + 2 else 1

def closing (t v an : ℕ) : ℝ := if fkind t = 4 then fclose v an else 1

theorem closing_which : closing t (which t v) an = if fkind t = 4 then fclose v an else 1 := by simp +contextual [closing, which]

variable [Cut]

def tag (t v : ℕ) : Vec →ₗ[ℝ] Vec := if fkind t = 4 then mark v else .id

/-- The letter that step `t` appends. -/
def emb (t v p L m : ℕ) : Vec →ₗ[ℝ] Vec := if fkind t = 0 then app (orbit (t / 256) p L m) else kd 0 L 0 m • tag t v

def act (t v : ℕ) (c : ℕ → ℕ → ℝ) (L m : ℕ) : Vec →ₗ[ℝ] Vec := ∑ p ∈ range (slices t), c L p • emb t v p L m

def ramps (b e r l i k L : ℕ) : ℕ → ℝ := ramp b (fid e r l L) i k

def link (t v y r e j s k m : ℕ) (β : Ch) (Y : ℕ → ℕ → ℕ → Vec) : Vec :=
  ∑ a ∈ range fmaxs, ∑ l ∈ tris (a / 2) (s / 2), ∑ i ∈ range fbond,
    cpl (a / 2) l (s / 2) (fun ma ml => opC (act t v (ramps (fblock y e j a l s) e r l i k)) l ml β (Y a i ma)) m

def route (t v cr an CR AN : ℕ) : Multi := fun s k m => fuse fun α β =>
  link t v (frule (fkind t) (fnu (t / 256)) β.deg cr an CR AN) (fradial (fprev t v / 32) β.deg cr an CR AN)
    (fprev t v / 32) (fprev t v % 32 + an - cr) s k m β (fam (finput t v) cr an · · · α)

/-- State `k` of group `g` of node `n`. -/
def vecOf (n g k : ℕ) : ℕ → Vec := tot (fmu g) (fsub (fsec n) g / 2) (fsec n / 2) (fam (fstep n) (fcr g) (fan g) (fsub (fsec n) g) k)

def term (t C g k M v cr an a l d J L : ℕ) : Vec :=
  closing t v an • coef (d % 2) ((fmu g - d) % 2) (a / 2) l (fsub C g / 2) J L (C / 2) • ∑ i ∈ range fbond, cpl J L (C / 2)
    (fun Ma m => act t v (ramps (fblock (frule (fkind t) (fnu (t / 256)) (fmu g - d) cr an (fcr g) (fan g)) (fprev t v / 32)
      (fprev t v % 32 + an - cr) a l (fsub C g)) (fprev t v / 32) (fradial (fprev t v / 32) (fmu g - d) cr an (fcr g) (fan g)) l i k) L m
      (tot d (a / 2) J (fam (finput t v) cr an a i) Ma)) M

theorem act_zero (i L : ℕ) : act t v (ramps 0 e r l i k) L m = 0 := by simp [act, ramps, ramp]

theorem opC_act_app (h : fkind t = 0) (c) :
    opC (act t v c) l m β = app (opC (fun L n => ∑ p ∈ range (fnq (t / 256) + 2), c L p • orbit (t / 256) p L n) l m β) := by
  simp only [opC, act, slices, emb, if_pos h, map_sum, map_smul]

theorem opC_act_tag (h : fkind t ≠ 0) (c) : opC (act t v c) l m β = (kd l (β.deg % 2) m (idx β) / sd l * c 0 0) • tag t v := by
  simp only [opC, act, slices, emb, if_neg h, sum_range_one, ← smul_comm (kd 0 _ 0 _) (_ : ℝ), sum_kd_smul (zero_mem_ms 0),
    sum_ite_eq, mem_tris, tj_zero₁, kd_comm l]
  --> ⊢ (if Tri l (β.deg % 2) 0 then (kd (β.deg % 2) l (idx β) m / sd (β.deg % 2) * redY 0 (β.deg % 2) l) • c 0 0 • tag t v else 0) = (kd (β.deg % 2) l (idx β) m / sd l * c 0 0) • tag t v
  split
  --> h✝ : Tri l (β.deg % 2) 0
  --> ⊢ (kd (β.deg % 2) l (idx β) m / sd (β.deg % 2) * redY 0 (β.deg % 2) l) • c 0 0 • tag t v = (kd (β.deg % 2) l (idx β) m / sd l * c 0 0) • tag t v
  · obtain rfl : l = β.deg % 2 := by omega
    --> ⊢ (kd (β.deg % 2) (β.deg % 2) (idx β) m / sd (β.deg % 2) * redY 0 (β.deg % 2) (β.deg % 2)) • c 0 0 • tag t v = (kd (β.deg % 2) (β.deg % 2) (idx β) m / sd (β.deg % 2) * c 0 0) • tag t v
    rw [show redY 0 (β.deg % 2) (β.deg % 2) = 1 by cases β <;> simp [Ch.deg, redY_zero, redY_one], mul_one, smul_smul]
  --> h✝ : ¬Tri l (β.deg % 2) 0  ⊢ 0 = (kd (β.deg % 2) l (idx β) m / sd l * c 0 0) • tag t v
  · rw [kd_ne (by omega)]; /-> ⊢ 0 = (0 / sd l * c 0 0) • tag t v -/ simp

variable [Spec] (Y : ℕ → ℕ → ℕ → Vec)

theorem src_eq : src e β = (if β.deg = fnu e then srcSign e else 0) • opY β.deg (idx β) (shellf Cut.Λ (fleft e) (fright e)) := by
  refine congrArg₂ _ ?_ (oneOp_eq ..)
  --> ⊢ (if β.deg = 0 then 0 else if β.deg = 1 then 1 - shells.θ e else -shells.θ e) = if β.deg = fnu e then srcSign e else 0
  rcases fnu_cases e with h | h <;> cases β <;> simp [Ch.deg, srcSign, h]

theorem link_zero : link t v 0 r e j s k m β Y = 0 := by simp [link, fblock_eq, flim_eq, opC, act_zero]

theorem link_eq (h : e < znel) : link t v y d e j s k m β Y =
    bondSum y e j s k m fun a l i q ma ml => opC (act t v fun L p => band (fid e d l L) p q) l ml β (Y a i ma) := by
  refine sum_congr rfl fun a _ => sum_congr rfl fun l _ => sum_congr rfl fun i _ => ?_
  --> a : ℕ;  x✝² : a ∈ range fmaxs;  l : ℕ;  x✝¹ : l ∈ tris (a / 2) (s / 2);  i : ℕ;  x✝ : i ∈ range fbond
  --> ⊢ cpl (a / 2) l (s / 2) (fun ma ml => (opC (act t v (ramps (fblock y e j a l s) e d l i k)) l ml β) (Y a i ma)) m = ∑ q ∈ range (fnq e), dag.entry (fblock y e j a l s) i q k • cpl (a / 2) l (s / 2) ((fun a l i q ma ml => …) a l i q) m
  simp only [← cpl_smul, ← cpl_sum, ← LinearMap.smul_apply, ← LinearMap.sum_apply]
  --> ⊢ … = cpl (a / 2) l (s / 2) (fun i_1 j_1 => (∑ d_1 ∈ range (fnq e), dag.entry (fblock y e j a l s) i d_1 k • opC (act t v fun L p => band (fid e d l L) p d_1) l j_1 β) (Y a i i_1)) m
  refine cpl_congr (fun _ _ _ _ => LinearMap.congr_fun ?_ _) _
  --> x✝² : x✝³ ∈ ms (a / 2);  x✝ : x✝¹ ∈ ms l  ⊢ opC … l x✝¹ β = ∑ d_1 ∈ range (fnq e), … • opC … l x✝¹ β
  simp only [opC, act, ramps, ramp, sum_band h]
  sum_front; sum_match module

theorem link_single (hs : s < fmaxs) (hm : m ∈ ms (s / 2)) (h : y ≠ 2 ∨ fkind t ≠ 0 ∧ β.deg % 2 = 0) :
    link t v y r e j s k m β Y = ∑ i ∈ range fbond, opC (act t v (ramps (fblock y e j s 0 s) e r 0 i k)) 0 0 β (Y s i m) := by
  have this (a l i ml) (h0 : ¬(a = s ∧ l = 0)) : opC (act t v (ramps (fblock y e j a l s) e r l i k)) l ml β = 0 := by
    by_cases b : fblock y e j a l s = 0
    --> b : fblock y e j a l s = 0
    · simp [b, opC, act_zero]
    --> b : ¬fblock y e j a l s = 0
    obtain ⟨-, h1, h2⟩ := of_fblock b
    --> h1 : l < flim y e j a s;  h2 : Couples a l s
    rcases h with h | h
    --> h : y ≠ 2
    · rw [flim_eq, if_neg h] at h1; /-> h1 : l < if 0 < y ∧ a = s then 1 else 0 -/ split at h1 <;> omega
    --> h : fkind t ≠ 0 ∧ β.deg % 2 = 0
    · rw [opC_act_tag h.1, kd_ne (by omega)]; /-> ⊢ (0 / sd l * ramps (fblock y e j a l s) e r l i k 0 0) • tag t v = 0 -/ simp
  rw [link, sum_eq_single_of_mem s (mem_range.2 hs) (by simp +contextual [this]),
    sum_eq_single_of_mem 0 (mem_tris.2 (by omega)) (by simp +contextual [this])]
  --> ⊢ ∑ i ∈ range fbond, cpl (s / 2) 0 (s / 2) (fun ma ml => (opC … 0 ml β) (Y s i ma)) m = ∑ i ∈ range fbond, (opC (act t v (ramps (fblock y e j s 0 s) e r 0 i k)) 0 0 β) (Y s i m)
  simp only [cpl_zero_right _ hm]

theorem link_app (he : t / 256 < znel) (h : fkind t = 0) : link t v 2 β.deg (t / 256) j s k m β Y =
    bondSum 2 (t / 256) j s k m fun a l i q ma ml => app (oneOp β (orbit (t / 256) q l ml)) (Y a i ma) := by
  obtain ⟨h1, h2⟩ := idx_mem β
  --> h1 : β.deg < 3;  h2 : idx β ∈ ms (β.deg % 2)
  rw [link_eq Y he]
  --> ⊢ (bondSum 2 (t / 256) j s k m fun a l i q ma ml => (opC (act t v fun L p => band (fid (t / 256) β.deg l L) p q) l ml β) (Y a i ma)) = …
  refine sum_congr rfl fun a _ => sum_congr rfl fun l _ => sum_congr rfl fun i _ => sum_congr rfl fun q hq => ?_
  --> a : ℕ;  x✝² : a ∈ range fmaxs;  l : ℕ;  x✝¹ : l ∈ tris (a / 2) (s / 2);  i : ℕ;  x✝ : i ∈ range fbond
  --> q : ℕ;  hq : q ∈ range (fnq (t / 256))
  --> ⊢ dag.entry (fblock 2 (t / 256) j a l s) i q k • cpl (a / 2) l (s / 2) ((fun a l i q ma ml => …) a l i q) m = dag.entry (fblock 2 (t / 256) j a l s) i q k • cpl (a / 2) l (s / 2) ((fun a l i q ma ml => …) a l i q) m
  rw [mem_range] at hq
  --> hq : q < fnq (t / 256)
  simp only [opC_act_app h, oneOp_eq, (isShell he).opY_orbital l _ h2 (band_op he h1 hq)]
  rfl

theorem link_cre (he : t / 256 < znel) (h : fkind t = 0) (hs : s < fmaxs) (hk : k < fbond) (hm : m ∈ ms (s / 2)) :
    link t v (if β.deg = fnu (t / 256) then 1 else 0) 3 (t / 256) j s k m β Y = app (src (t / 256) β) (Y s k m) := by
  have h1 := (idx_mem β).1
  --> h1 : β.deg < 3
  have := zpow_lt he
  --> this : zpow (t / 256) < fnq (t / 256)
  rw [src_eq]; split_ifs with b
  swap
  --> b : ¬β.deg = fnu (t / 256)
  --> ⊢ link t v 0 3 (t / 256) j s k m β Y = (app (0 • (opY β.deg (idx β)) (shellf Cut.Λ (fleft (t / 256)) (fright (t / 256))))) (Y s k m)
  · simp [link_zero]
  --> b : β.deg = fnu (t / 256)
  --> ⊢ link t v 1 3 (t / 256) j s k m β Y = (app (srcSign (t / 256) • (opY β.deg (idx β)) (shellf Cut.Λ (fleft (t / 256)) (fright (t / 256))))) (Y s k m)
  have this (i) : ramps 1 (t / 256) 3 0 i k = fun L p => if i = k then band (fid (t / 256) 3 0 L) p 0 else 0 := by
    ext L p; rw [ramps, ramp, sum_band he]; /-> L p : ℕ  ⊢ ∑ q ∈ range (fnq (t / 256)), band (fid (t / 256) 3 0 L) p q * dag.entry 1 i q k = … -/ simp [Engine.Dag.entry, ite_and, fnq_pos]
  rw [link_single Y hs hm (.inl (by decide)), fblock_self one_ne_zero, if_neg (by decide), fmatrix_eq, if_pos rfl,
    sum_eq_single_of_mem k (mem_range.2 hk) (by simp +contextual [this, opC, act]), opC_act_app h, opC_zero,
    (isShell he).opY_shellf (N := fnq (t / 256) + 2) (fsig_mod (t / 256) _) h1 (by omega), smul_comm (srcSign _)]
  simp only [this, if_true, band_cre he, b, mul_smul, ← smul_sum]

theorem link_ann (he : e < znel) (h : fkind t ≠ 0) : link t v (if β.deg = fnu e then 2 else 0) 4 e j s k m β Y =
    bondSum 2 e j s k m fun a l i q ma ml => ⟪src e β, orbit e q l ml⟫ • tag t v (Y a i ma) := by
  rw [src_eq]; split_ifs with b
  swap
  --> b : ¬β.deg = fnu e
  --> ⊢ link t v 0 4 e j s k m β Y = bondSum 2 e j s k m fun a l i q ma ml => ⟪0 • (opY β.deg (idx β)) (shellf Cut.Λ (fleft e) (fright e)), orbit e q l ml⟫ • (tag t v) (Y a i ma)
  · simp [link_zero]
  --> b : β.deg = fnu e
  --> ⊢ link t v 2 4 e j s k m β Y = bondSum 2 e j s k m fun a l i q ma ml => ⟪srcSign e • (opY β.deg (idx β)) (shellf Cut.Λ (fleft e) (fright e)), orbit e q l ml⟫ • (tag t v) (Y a i ma)
  rw [link_eq Y he]
  --> ⊢ (bondSum 2 e j s k m fun a l i q ma ml => (opC (act t v fun L p => band (fid e 4 l L) p q) l ml β) (Y a i ma)) = …
  refine sum_congr rfl fun a _ => sum_congr rfl fun l _ => sum_congr rfl fun i _ => sum_congr rfl fun q hq =>
    congrArg _ (cpl_congr (fun _ _ _ _ => ?_) _)
  --> a : ℕ;  x✝⁶ : a ∈ range fmaxs;  l : ℕ;  x✝⁵ : l ∈ tris (a / 2) (s / 2);  i : ℕ;  x✝⁴ : i ∈ range fbond
  --> q : ℕ;  hq : q ∈ range (fnq e);  x✝² : x✝³ ∈ ms (a / 2);  x✝ : x✝¹ ∈ ms l
  --> ⊢ (fun a l i q ma ml => …) a l i q x✝³ x✝¹ = (fun a l i q ma ml => …) a l i q x✝³ x✝¹
  dsimp only
  --> ⊢ (opC … l x✝¹ β) (Y a i x✝³) = ⟪…, orbit e q l x✝¹⟫ • (tag t v) (Y a i x✝³)
  rw [opC_act_tag h, band_ann he (mem_range.1 hq), real_inner_smul_left, real_inner_comm,
    (isShell he).inner_opY_shellf ((fright_le he).trans Cut.le) (fsig_mod ..) (idx_mem β).1, b, mul_left_comm, LinearMap.smul_apply]

section
variable (h : fkind t ≠ 0) (hs : s < fmaxs) (hm : m ∈ ms (s / 2))
include h hs hm

theorem link_scalar (b : β.deg % 2 = 0) :
    link t v y r e j s k m β Y = ∑ i ∈ range fbond, ramp (fblock y e j s 0 s) (fid e r 0 0) i k 0 • tag t v (Y s i m) := by
  have : idx β = 0 := by simpa [b] using (idx_mem β).2
  simp [link_single Y hs hm (.inr ⟨h, b⟩), opC_act_tag h, b, this, kd, ramps]

variable (he : e < znel)
include he

theorem link_matrix (hy : y ≠ 0 ∧ y ≠ 2) (b : β.deg % 2 = 0) :
    link t v y 0 e j s k m β Y = ∑ i ∈ range fbond, dag.entry (fmatrix y e j s) i 0 k • tag t v (Y s i m) := by
  rw [link_scalar Y h hs hm b, fblock_self hy.1, if_neg hy.2]
  --> ⊢ ∑ i ∈ range fbond, ramp (fmatrix y e j s) (fid e 0 0 0) i k 0 • (tag t v) (Y s i m) = …
  refine sum_congr rfl fun i _ => congrArg (· • _) ((sum_band he _).trans ?_)
  --> i : ℕ;  x✝ : i ∈ range fbond
  --> ⊢ ∑ q ∈ range (fnq e), band (fid e 0 0 0) 0 q * dag.entry (fmatrix y e j s) i q k = dag.entry (fmatrix y e j s) i 0 k
  simp [band_id he, fnq_pos]

theorem link_copy (y) (hy : y ≠ 0 ∧ y ≠ 2) : link t v (if β.deg = 0 then y else 0) β.deg e j s k m β Y =
    if β.deg = 0 then ∑ i ∈ range fbond, dag.entry (fmatrix y e j s) i 0 k • tag t v (Y s i m) else 0 := by
  rcases β with _ | _ | _
  --> ⊢ link t v (if Ch.S.deg = 0 then y else 0) Ch.S.deg e j s k m Ch.S Y = if Ch.S.deg = 0 then … else 0
  exacts [link_matrix Y h hs hm he hy rfl, link_zero Y, link_zero Y]

theorem link_dense (k4 : fkind t ≠ 4) (h2 : fnu e = 2) (h0 : 0 < fspace e (j + 1) s)
    (hY : ∀ i, Y s i m ≠ 0 → 0 < fspace e j s) : link t v (if β.deg = 2 then 5 else 0) 0 e j s k m β Y =
    linked e (j + 1) s k fun k => bondSum 2 e j s k m fun a l i q ma ml => ⟪src e β, orbit e q l ml⟫ • linked e j a i (Y a · ma) := by
  have this (k) := link_ann (t := t) (v := v) (β := β) (j := j) (s := s) (k := k) (m := m) (fun a i ma => linked e j a i (Y a · ma)) he h
  --> this : ∀ (k : ℕ), (link t v (if β.deg = fnu e then 2 else 0) 4 e j s k m β fun a i ma => linked e j a i fun x => Y a x ma) = bondSum 2 e j s k m fun a l i q ma ml => ⟪src e β, orbit e q l ml⟫ • (tag t v) (linked e j a i fun x => Y a x ma)
  simp only [tag, if_neg k4, LinearMap.id_apply, h2] at this
  --> this : ∀ (k : ℕ), (link t v (if β.deg = 2 then 2 else 0) 4 e j s k m β …) = bondSum 2 e j s k m fun a l i q ma ml => ⟪src e β, orbit e q l ml⟫ • linked e j a i fun x => Y a x ma
  simp only [← this]
  --> ⊢ … = linked e (j + 1) s k fun k => link t v (if β.deg = 2 then 2 else 0) 4 e j s k m β fun a i ma => linked e j a i fun x => Y a x ma
  split_ifs with b
  swap
  --> b : ¬β.deg = 2
  --> ⊢ link t v 0 0 e j s k m β Y = linked e (j + 1) s k fun k => link t v 0 4 e j s k m β …
  · simp only [link_zero, linked_zero]
  --> b : β.deg = 2
  --> ⊢ link t v 5 0 e j s k m β Y = linked e (j + 1) s k fun k => link t v 2 4 e j s k m β …
  replace b : β.deg % 2 = 0 := by rw [b]
  rw [link_matrix Y h hs hm he (by decide) b]
  --> ⊢ ∑ i ∈ range fbond, dag.entry (fmatrix 5 e j s) i 0 k • (tag t v) (Y s i m) = …
  simp only [link_scalar _ h hs hm b, fblock_self two_ne_zero, fmatrix_eq, linked, h2, tag, k4, Nat.reduceEqDiff, if_true, if_false,
    LinearMap.id_apply]
  --> ⊢ ∑ x ∈ range fbond, dag.entry (fF e j s) x 0 k • Y s x m = ∑ x ∈ range fbond, dag.entry (zM e (j + 1) s) x 0 k • ∑ x_1 ∈ range fbond, ramp (fwave e j s) (fid e 4 0 0) x_1 x 0 • ∑ x ∈ range fbond, dag.entry (zM e j s) x 0 x_1 • Y s x m
  by_cases z : 0 < fspace e j s
  --> z : 0 < fspace e j s
  · simp only [entry_fF he h2 z h0, smul_sum, sum_smul, mul_smul]
    --> ⊢ ∑ x ∈ range fbond, ∑ x_1 ∈ range fbond, ∑ x_2 ∈ range fbond, dag.entry (zM e (j + 1) s) x_1 0 k • ramp (fwave e j s) (fid e 4 0 0) x_2 x_1 0 • dag.entry (zM e j s) x 0 x_2 • Y s x m = ∑ x ∈ range fbond, ∑ x_1 ∈ range fbond, ∑ x_2 ∈ range fbond, dag.entry (zM e (j + 1) s) x 0 k • … • dag.entry (zM e j s) x_2 0 x_1 • Y s x_2 m
    exact sum_comm.trans (sum_congr rfl fun _ _ => sum_comm)
  --> z : ¬0 < fspace e j s
  · simp [fun i => not_imp_comm.1 (hY i) z]

end

theorem of_route (h : route t v cr an CR AN s k m x ≠ 0) : fkind t = 4 ∨ CR = cr ∧ AN = an ∨ fkind t = 0 ∧ CR = cr + fnu (t / 256) ∧ AN = an ∨
    CR = cr ∧ AN = an + 1 ∧ AN = fkind t ∨ fkind t = 1 ∧ fnu (t / 256) = 2 ∧ CR = 1 ∧ cr = 2 ∧ AN = an := by
  contrapose h
  --> h : ¬(fkind t = 4 ∨ CR = cr ∧ AN = an ∨ fkind t = 0 ∧ CR = cr + fnu (t / 256) ∧ AN = an ∨ CR = cr ∧ AN = an + 1 ∧ AN = fkind t ∨ fkind t = 1 ∧ fnu (t / 256) = 2 ∧ CR = 1 ∧ cr = 2 ∧ AN = an)
  --> ⊢ route t v cr an CR AN s k m x = 0
  simp only [not_or] at h
  --> h : ¬fkind t = 4 ∧ ¬(CR = cr ∧ AN = an) ∧ ¬(fkind t = 0 ∧ CR = cr + fnu (t / 256) ∧ AN = an) ∧ ¬(CR = cr ∧ AN = an + 1 ∧ AN = fkind t) ∧ ¬(fkind t = 1 ∧ …)
  simp only [route, frule_eq, h, if_false, link_zero]
  --> ⊢ fuse (fun α β => 0) x = 0
  exact fuse_sum (ι := ℕ) ∅ 0 x

theorem fam_eq (ok : Ok t) (ht : ¬t < 2) (H : Has t x.deg CR AN s) (hk : k < fbond) (hm : m ∈ ms (s / 2)) : fam t CR AN s k m x =
    ∑ v ∈ range (nin t), ∑ cr ∈ range 3, ∑ an ∈ range 3, closing t v an • route t v cr an CR AN s k m x := by
  have ht' : t / 8 / 32 = t / 256 := t.div_div_eq_div_mul 8 32
  rw [Has, ht'] at H
  --> H : Room (t / 256) (t / 8 % 32) (fmade (t / 256) CR) AN s ∧ Shape t x.deg CR AN
  obtain ⟨H, H1, H2, H3⟩ := H
  --> H : Room (t / 256) (t / 8 % 32) (fmade (t / 256) CR) AN s;  H1 : CR + AN ≤ x.deg
  --> H2 : fkind t = 4 → CR + AN = 0;  H3 : fnu (t / 256) = 2 → 2 * (CR + AN) ≤ x.deg ∨ fkind t = 0 ∧ CR = 2
  have hs := (of_fspace H.2).2
  --> hs : s < fmaxs
  have hx := (idx_mem x).1
  --> hx : x.deg < 3
  have h3 := H1.trans_lt hx
  --> h3 : CR + AN < 3
  have one (G : ℕ → Vec) : ∑ i ∈ range fbond, dag.entry 1 i 0 k • G i = G k := by simp [Engine.Dag.entry, hk]
  by_cases k4 : fkind t = 4
  --> k4 : fkind t = 4
  · obtain ⟨rfl, rfl⟩ := Nat.add_eq_zero_iff.1 (H2 k4)
    --> H : Room (t / 256) (t / 8 % 32) (fmade (t / 256) 0) 0 s;  H1 : 0 + 0 ≤ x.deg
    --> H2 : fkind t = 4 → 0 + 0 = 0;  H3 : fnu (t / 256) = 2 → 2 * (0 + 0) ≤ x.deg ∨ fkind t = 0 ∧ 0 = 2
    --> h3 : 0 + 0 < 3
    --> ⊢ fam t 0 0 s k m x = ∑ v ∈ range (nin t), ∑ cr ∈ range 3, ∑ an ∈ range 3, closing t v an • route t v cr an 0 0 s k m x
    obtain ⟨e, h0, h1, he⟩ : ∃ e, t / 8 % 32 = 0 ∧ t / 256 = e + 1 ∧ e < znel := ⟨t / 256 - 1, by
      --> ⊢ t / 8 % 32 = 0 ∧ t / 256 = t / 256 - 1 + 1 ∧ t / 256 - 1 < znel
      have := (fkind_spec t).2.2.1 k4; have := fsteps_eq ▸ ok.1; /-> this✝ : t % 256 < 2;  this : t < 256 * znel + 2 -/ omega⟩
    have hn : nin t = ftop e := by simp [nin, k4, ht, h1]
    rw [fam_closed k4, outer, if_pos rfl, h1, closedState_succ he (by simpa [h0, h1] using H.2), ← hn]
    --> ⊢ ∑ n ∈ range (nin t), ∑ cr ∈ range 3, ∑ an ∈ range 3, fclose n an • ∑ i ∈ range fbond, dag.entry (zK e (n + an - cr) s) i 0 k • (mark n) (full e n cr an s i m x) = …
    sum_pull v hv
    --> v : ℕ;  hv : v ∈ range (nin t)
    --> ⊢ ∑ cr ∈ range 3, ∑ an ∈ range 3, fclose v an • ∑ i ∈ range fbond, dag.entry (zK e (v + an - cr) s) i 0 k • (mark v) (full e v cr an s i m x) = …
    obtain ⟨i1, i2, -⟩ := fprev_sum k4 (mem_range.1 hv)
    --> i1 : fprev t v / 32 + 1 = t / 256;  i2 : fprev t v % 32 = v
    simp only [k4, Nat.reduceEqDiff, Nat.not_lt_zero, if_true, if_false, closing, route, frule_eq, fradial_eq, fmatrix_eq,
      link_copy _ (k4.trans_ne four_ne_zero) hs hm he 3 (by decide), fuse_unit, tag, fam_full ok (mem_range.1 hv) (by rw [k4]), i2,
      Nat.succ.inj (i1.trans h1)]
  --> k4 : ¬fkind t = 4
  have he := ok.lt k4
  --> he : t / 256 < znel
  obtain ⟨hp', hp⟩ := fprev_spec k4 0
  --> hp' : fprev t 0 / 32 = t / 256;  hp : (fprev t 0 % 32 + if fkind t = 0 then 1 else 0) = t / 8 % 32
  have k2 := (ok.2.resolve_left k4).2
  --> k2 : fkind t ≤ fanns (t / 8)
  have k3 := (fkind_spec t).2.1.lt_of_ne k4
  --> k3 : fkind t < 4
  simp only [closing, if_neg k4, one_smul, fam, nin, if_pos k3, sum_range_one, Nat.mod_eq_of_lt k3, ht', stage]
  --> ⊢ (if fkind t = 0 then raw (t / 256) (t / 8 % 32) else part (t / 256) (t / 8 % 32) (fkind t)) CR AN s k m x = ∑ x_1 ∈ range 3, ∑ x_2 ∈ range 3, route t 0 x_1 x_2 CR AN s k m x
  clear H2
  have nu := fnu_cases (t / 256)
  --> nu : fnu (t / 256) = 1 ∨ fnu (t / 256) = 2
  split_ifs at hp ⊢ with k0
  --> k0 : fkind t = 0;  hp : fprev t 0 % 32 + 1 = t / 8 % 32
  --> ⊢ raw (t / 256) (t / 8 % 32) CR AN s k m x = ∑ x_1 ∈ range 3, ∑ x_2 ∈ range 3, route t 0 x_1 x_2 CR AN s k m x
  · rw [sum_two (CR - fnu (t / 256)) AN (fnu (t / 256) ≤ CR) h3 (by omega) fun _ _ h => by have := of_route h; omega, ← hp, raw]
    refine (if_pos ⟨hp ▸ H, H1, fun h => (H3 h).imp_right And.right⟩).trans (congrArg₂ _ ?_ (ite_congr rfl (fun h => ?_) fun _ => rfl))
    on_goal 2 => obtain ⟨cr, rfl⟩ := Nat.exists_eq_add_of_le' h
    --> ⊢ appPart (t / 256) (fprev t 0 % 32 + AN - CR) (full (t / 256) (fprev t 0 % 32) CR AN) s k m x = route t 0 CR AN CR AN s k m x
    all_goals simp only [k0, Nat.reduceEqDiff, lt_irrefl, true_and, false_and, if_true, if_false, route, frule_eq, fradial_eq, appPart,
      crePart, Nat.add_sub_cancel, add_eq_left, lt_add_iff_pos_right, show fnu (t / 256) ≠ 0 ∧ 0 < fnu (t / 256) by omega, hp',
      link_app _ he k0, link_cre _ he k0 hs hk hm, fam_full ok (one_pos.trans_eq (if_pos k3).symm) (by rw [k0])]
  --> k0 : ¬fkind t = 0;  hp : fprev t 0 % 32 + 0 = t / 8 % 32
  --> ⊢ part (t / 256) (t / 8 % 32) (fkind t) CR AN s k m x = …
  obtain ⟨r, hr⟩ := Nat.exists_eq_add_one_of_ne_zero k0
  --> r : ℕ;  hr : fkind t = r + 1
  replace H3 := fun h => (H3 h).resolve_right (k0 ·.1)
  --> H3 : fnu (t / 256) = 2 → 2 * (CR + AN) ≤ x.deg
  rw [fmade_eq, if_neg (by omega)] at H
  --> H : Room (t / 256) (t / 8 % 32) CR AN s
  rw [add_zero] at hp
  --> hp : fprev t 0 % 32 = t / 8 % 32
  have inp : fam (finput t 0) = stage (t / 256) (t / 8 % 32) r := by rw [fam_input, Nat.mod_eq_of_lt k3, if_neg k0, hr, hp, hp']; /-> ⊢ stage (t / 256) (t / 8 % 32) (r + 1 - 1) = stage (t / 256) (t / 8 % 32) r -/ rfl
  rcases nu with nu | nu
  --> nu : fnu (t / 256) = 1
  · rw [hr, part_ann ⟨H, H1, H3⟩, sum_two CR (AN - 1) (AN = r + 1) h3 (by omega) fun _ _ h => by have := of_route h; /-> h : route t 0 x✝¹ x✝ CR AN s k m x ≠ 0;  this : fkind t = 4 ∨ CR = x✝¹ ∧ AN = x✝ ∨ fkind t = 0 ∧ CR = x✝¹ + fnu (t / 256) ∧ AN = x✝ ∨ CR = x✝¹ ∧ AN = x✝ + 1 ∧ AN = fkind t ∨ fkind t = 1 ∧ fnu (t / 256) = 2 ∧ CR = 1 ∧ x✝¹ = 2 ∧ AN = x✝  ⊢ x✝¹ = CR ∧ x✝ = AN ∨ AN = r + 1 ∧ x✝¹ = CR ∧ x✝ = AN - 1 -/ omega]
    --> ⊢ (part (t / 256) (t / 8 % 32) r CR AN s k m x + if AN = r + 1 then annPart (t / 256) (t / 8 % 32 + r - CR) (full (t / 256) (t / 8 % 32) CR r) s k m x else 0) = route t 0 CR AN CR AN s k m x + if AN = r + 1 then route t 0 CR (AN - 1) CR AN s k m x else 0
    rw [stage_eq he (by omega)] at inp
    --> inp : fam (finput t 0) = part (t / 256) (t / 8 % 32) r
    have this (Y β j) := link_ann (t := t) (v := 0) (β := β) (j := j) (s := s) (k := k) (m := m) Y he k0
    --> this : ∀ (Y : ℕ → ℕ → ℕ → Vec) (β : Ch) (j : ℕ), link t 0 (if β.deg = fnu (t / 256) then 2 else 0) 4 (t / 256) j s k m β Y = bondSum 2 (t / 256) j s k m fun a l i q ma ml => ⟪src (t / 256) β, orbit (t / 256) q l ml⟫ • (tag t 0) (Y a i ma)
    rw [nu] at this
    --> this : ∀ (Y : ℕ → ℕ → ℕ → Vec) (β : Ch) (j : ℕ), link t 0 (if β.deg = 1 then 2 else 0) 4 (t / 256) j s k m β Y = …
    refine congrArg₂ _ ?_ (ite_congr rfl (fun h => ?_) fun _ => rfl)
    on_goal 2 => subst h
    --> ⊢ part (t / 256) (t / 8 % 32) r CR AN s k m x = route t 0 CR AN CR AN s k m x
    all_goals simp only [k0, k4, eq_true hr.symm, nu, Nat.reduceMul, Nat.reduceSub, Nat.reduceEqDiff, lt_irrefl, true_and, and_true,
      false_and, if_true, if_false, route, frule_eq, fradial_eq, fmatrix_eq, Nat.add_sub_cancel, Nat.add_one_ne_self, Nat.lt_add_one,
      link_copy _ k0 hs hm he 1 (by decide), fuse_unit, one, this, tag, LinearMap.id_apply, annPart, thru, linked, inp, hp, hp',
      part_eq_full he (.inl le_rfl)]
  --> nu : fnu (t / 256) = 2
  rw [fanns_eq, ht', if_pos nu] at k2
  --> k2 : fkind t ≤ 1
  obtain rfl : r = 0 := by omega
  rw [hr, part_one he nu ⟨H, H1, H3⟩]
  --> ⊢ ((thru (t / 256) (t / 8 % 32 + AN - CR) (raw (t / 256) (t / 8 % 32) CR AN) s k m x + if CR = 1 then raw (t / 256) (t / 8 % 32) 2 AN s k m x else 0) + if AN = 1 then annPart (t / 256) (t / 8 % 32) (thru (t / 256) (t / 8 % 32) (raw (t / 256) (t / 8 % 32) 0 0)) s k m x else 0) = …
  replace H3 := H3 nu
  --> H3 : 2 * (CR + AN) ≤ x.deg
  rw [sum_two (2 * CR) 0 (0 < CR + AN) h3 (by omega) fun _ _ h => by have := of_route h; /-> h : route t 0 x✝¹ x✝ CR AN s k m x ≠ 0;  this : fkind t = 4 ∨ CR = x✝¹ ∧ AN = x✝ ∨ fkind t = 0 ∧ CR = x✝¹ + fnu (t / 256) ∧ AN = x✝ ∨ CR = x✝¹ ∧ AN = x✝ + 1 ∧ AN = fkind t ∨ fkind t = 1 ∧ fnu (t / 256) = 2 ∧ CR = 1 ∧ x✝¹ = 2 ∧ AN = x✝  ⊢ x✝¹ = CR ∧ x✝ = AN ∨ 0 < CR + AN ∧ x✝¹ = 2 * CR ∧ x✝ = 0 -/ omega]
  --> ⊢ … = route t 0 CR AN CR AN s k m x + if 0 < CR + AN then route t 0 (2 * CR) 0 CR AN s k m x else 0
  have this (h0 α β) := link_dense (t := t) (v := 0) (β := β) (j := t / 8 % 32) (k := k) (raw (t / 256) (t / 8 % 32) 0 0 · · · α)
    k0 hs hm he k4 nu h0 fun i h => by simpa [fmade_eq] using (of_raw h).1.1.2
  obtain ⟨rfl, rfl⟩ | ⟨rfl, rfl⟩ | ⟨rfl, rfl⟩ : CR = 0 ∧ AN = 1 ∨ CR = 0 ∧ AN = 0 ∨ CR = 1 ∧ AN = 0 := by omega
  --> ⊢ ((thru (t / 256) (t / 8 % 32 + 1 - 0) (raw (t / 256) (t / 8 % 32) 0 1) s k m x + if 0 = 1 then raw (t / 256) (t / 8 % 32) 2 1 s k m x else 0) + if 1 = 1 then … else 0) = route t 0 0 1 0 1 s k m x + if 0 < 0 + 1 then route t 0 (2 * 0) 0 0 1 s k m x else 0
  specialize this H.2
  --> this : ∀ (α β : Ch), (link t 0 (if β.deg = 2 then 5 else 0) 0 (t / 256) (t / 8 % 32) s k m β fun x1 x2 x3 => raw (t / 256) (t / 8 % 32) 0 0 x1 x2 x3 α) = linked (t / 256) (t / 8 % 32 + 1) s k fun k => bondSum 2 (t / 256) (t / 8 % 32) s k m fun a l i q ma ml => ⟪src (t / 256) β, orbit (t / 256) q l ml⟫ • linked (t / 256) (t / 8 % 32) a i fun x => raw (t / 256) (t / 8 % 32) 0 0 a x ma α
  all_goals simp only [hr, nu, Nat.reduceAdd, Nat.reduceMul, Nat.reduceSub, Nat.reduceEqDiff, Nat.reduceLT, true_and, and_true,
    false_and, if_true, if_false, add_zero, Nat.sub_zero, route, frule_eq, fradial_eq, fmatrix_eq, link_copy _ k0 hs hm he 1 (by decide),
    link_copy _ k0 hs hm he 4 (by decide), fuse_unit, fuse_linked, one, this, tag, LinearMap.id_apply, inp, stage, hp, hp', annPart, thru]
  all_goals simp only [linked, if_pos nu]

theorem of_tot {a J i M : ℕ} (hd : d < 3) (h : tot d (a / 2) J (fam t cr an a i) M ≠ 0) : Has t d cr an a ∧ Tri (a / 2) (d % 2) J :=
  have ⟨h1, _, _, h2⟩ := exists_of_cpl h
  ⟨deg_ch hd _ ▸ has_of_fam h2, h1⟩

theorem of_term {a J L M : ℕ} (hd : d < 3) (h : term (fstep n) (fsec n) g k M v cr an a l d J L ≠ 0) : Term n g v cr an a l d J L := by
  obtain ⟨h1, h⟩ := smul_ne_zero_iff.1 (right_ne_zero_of_smul h)
  --> h1 : coef (d % 2) ((fmu g - d) % 2) (a / 2) l (fsub (fsec n) g / 2) J L (fsec n / 2) ≠ 0
  --> h : ∑ i ∈ range fbond, cpl J L (fsec n / 2) (fun Ma m => (act (fstep n) v (ramps (fblock (frule (fkind (fstep n)) (fnu (fstep n / 256)) (fmu g - d) cr an (fcr g) (fan g)) (fprev (fstep n) v / 32) (fprev (fstep n) v % 32 + an - cr) a l (fsub (fsec n) g)) (fprev (fstep n) v / 32) (fradial (fprev (fstep n) v / 32) (fmu g - d) cr an (fcr g) (fan g)) l i k) L m) (tot d (a / 2) J (fam (finput (fstep n) v) cr an a i) Ma)) M ≠ 0
  obtain ⟨i, -, h⟩ := exists_ne_zero_of_sum_ne_zero h
  --> i : ℕ
  --> h : cpl J L (fsec n / 2) (fun Ma m => (act (fstep n) v (ramps (fblock (frule (fkind (fstep n)) (fnu (fstep n / 256)) (fmu g - d) cr an (fcr g) (fan g)) (fprev (fstep n) v / 32) (fprev (fstep n) v % 32 + an - cr) a l (fsub (fsec n) g)) (fprev (fstep n) v / 32) (fradial (fprev (fstep n) v / 32) (fmu g - d) cr an (fcr g) (fan g)) l i k) L m) (tot d (a / 2) J (fam (finput (fstep n) v) cr an a i) Ma)) M ≠ 0
  obtain ⟨-, _, _, h⟩ := exists_of_cpl h
  --> h : (act (fstep n) v … L w✝) (tot d (a / 2) J … w✝¹) ≠ 0
  obtain ⟨h2, h3⟩ := of_tot hd (ne_zero_of_map h)
  --> h2 : Has (finput (fstep n) v) d cr an a;  h3 : Tri (a / 2) (d % 2) J
  exact ⟨fun e => h (by rw [e, act_zero, LinearMap.zero_apply]), h2, h3,
    fun k => by_contra fun e => h (by simp [act, emb, k, kd_ne (Ne.symm e)]), tri_of_coef h1⟩

theorem vecOf_eq_terms (hn : n < froot) (ht : ¬fstep n < 2) (hg : g < fng (fstep n)) (hk : k < fbond) (M : ℕ) : vecOf n g k M =
    ∑ u ∈ range (fnsrc n), ∑ e ∈ range (fnedge n u), ∑ h ∈ range (fng (finput (fstep n) u)), ∑ i ∈ range (fnlink n u e h g),
      term (fstep n) (fsec n) g k M (which (fstep n) u) (fcr h) (fan h) (fsub (ffrom n u) h) (fell n u e + frank h g - 2 * i)
        (fmu h) (ffrom n u / 2) (fell n u e) := by
  have h3 := (of_fng hg).1
  --> h3 : fmu g < 3
  by_cases hs : 0 < fsize (fstep n / 8) (fsec n) g
  swap
  --> hs : ¬0 < fsize (fstep n / 8) (fsec n) g
  · rw [sum_eq_zero fun _ _ => sum_eq_zero fun _ _ => sum_eq_zero fun _ _ => sum_eq_zero fun _ h =>
      (hs (of_fnlink hn (mem_range.1 h)).2.2).elim]
    --> ⊢ vecOf n g k M = 0
    exact by_contra fun h => hs ((of_tot h3 h).elim Has.fsize)
  --> hs : 0 < fsize (fstep n / 8) (fsec n) g
  rw [sum_links hn hg hs _ of_term]
  --> ⊢ vecOf n g k M = ∑ v ∈ range (nin (fstep n)), ∑ cr ∈ range 3, ∑ an ∈ range 3, ∑ a ∈ range fmaxs, ∑ l ∈ tris (a / 2) (fsub (fsec n) g / 2), ∑ d ∈ range (fmu g + 1), ∑ J ∈ tris (a / 2) (d % 2), ∑ L ∈ tris l ((fmu g - d) % 2), term (fstep n) (fsec n) g k M v cr an a l d J L
  refine (cpl_congr (fun m hm i _ => fam_eq (ok_fstep hn) ht ((deg_ch h3 i).symm ▸ has_of_fsize hg hs) hk hm) M).trans ?_
  --> ⊢ cpl (fsub (fsec n) g / 2) (fmu g % 2) (fsec n / 2) (fun m i => ∑ v ∈ range (nin (fstep n)), ∑ cr ∈ range 3, ∑ an ∈ range 3, closing (fstep n) v an • route (fstep n) v cr an (fcr g) (fan g) (fsub (fsec n) g) k m (ch (fmu g) i)) M = …
  simp only [route, link, fuse_sum, cpl_sum, cpl_smul, smul_sum]
  sum_pull v _; sum_pull cr _; sum_pull an _; sum_pull a _; sum_pull l _
  --> v : ℕ;  x✝⁴ : v ∈ range (nin (fstep n));  cr : ℕ;  x✝³ : cr ∈ range 3;  an : ℕ;  x✝² : an ∈ range 3
  --> a : ℕ;  x✝¹ : a ∈ range fmaxs;  l : ℕ;  x✝ : l ∈ tris (a / 2) (fsub (fsec n) g / 2)  ⊢ (long)
  refine (sum_congr rfl fun i _ => congrArg _ (tot_fuse h3 _ _ _ _ _
    (fun d => act _ _ (ramps (fblock (frule (fkind (fstep n)) (fnu (fstep n / 256)) d cr an (fcr g) (fan g)) (fprev (fstep n) v / 32)
      (fprev (fstep n) v % 32 + an - cr) a l (fsub (fsec n) g)) (fprev (fstep n) v / 32)
      (fradial (fprev (fstep n) v / 32) d cr an (fcr g) (fan g)) l i k)) _)).trans ?_
  simp only [term, smul_sum]; sum_match with_reducible rfl

theorem vecOf_eq (hn : n < froot) (ht : ¬fstep n < 2) (hg : g < fng (fstep n)) (hk : k < fbond) (M : ℕ) : vecOf n g k M =
    ∑ u ∈ range (fnsrc n), ∑ e ∈ range (fnedge n u), ∑ p ∈ range (slices (fstep n)),
      ∑ h ∈ range (fgroups (fsrc n u)), ∑ i ∈ range fbond, dag.amp n u e p h i g k • cpl (ffrom n u / 2) (fell n u e) (fsec n / 2)
        (fun Ma m => emb (fstep n) (which (fstep n) u) p (fell n u e) m (vecOf (fsrc n u) h i Ma)) M := by
  rw [vecOf_eq_terms hn ht hg hk]
  --> ⊢ ∑ u ∈ range (fnsrc n), ∑ e ∈ range (fnedge n u), ∑ h ∈ range (fng (finput (fstep n) u)), ∑ i ∈ range (fnlink n u e h g), term (fstep n) (fsec n) g k M (which (fstep n) u) (fcr h) (fan h) (fsub (ffrom n u) h) (fell n u e + frank h g - 2 * i) (fmu h) (ffrom n u / 2) (fell n u e) = …
  sum_pull u hu; sum_pull e he
  --> u : ℕ;  hu : u ∈ range (fnsrc n);  e : ℕ;  he : e ∈ range (fnedge n u)  ⊢ (long)
  rw [mem_range] at hu he
  --> hu : u < fnsrc n;  he : e < fnedge n u  ⊢ (long)
  obtain ⟨s1, s2, s3⟩ := fsrc_spec hn hu he
  --> s1 : fsrc n u < froot;  s2 : fstep (fsrc n u) = finput (fstep n) u;  s3 : fsec (fsrc n u) = ffrom n u
  --> ⊢ (long)
  rw [fgroups_eq, if_neg s1.ne, s2, eq_comm]
  --> ⊢ ∑ p ∈ range (slices (fstep n)), ∑ h ∈ range (fng (finput (fstep n) u)), … = ∑ h ∈ range (fng (finput (fstep n) u)), ∑ i ∈ range (fnlink n u e h g), term (fstep n) (fsec n) g k M (which (fstep n) u) (fcr h) (fan h) (fsub (ffrom n u) h) (fell n u e + frank h g - 2 * i) (fmu h) (ffrom n u / 2) (fell n u e)
  simp only [Engine.Dag.amp, sum_smul, dag_nlink, dag_ang, dag_rlo, dag_rhi, dag_rid, dag_rad, dag_blk, ← ramp.eq_1]
  --> ⊢ ∑ x ∈ range (slices (fstep n)), ∑ x_1 ∈ range (fng (finput (fstep n) u)), ∑ x_2 ∈ range fbond, ∑ i ∈ range (fnlink n u e x_1 g), (fang n u e x_1 g i * ramp (fblk n u e x_1 g i) (frid n u e x_1 g i) x_2 k x) • cpl (ffrom n u / 2) (fell n u e) (fsec n / 2) (fun Ma m => (emb (fstep n) (which (fstep n) u) x (fell n u e) m) (vecOf (fsrc n u) x_1 x_2 Ma)) M = …
  sum_pull h hh; sum_pull j hj
  --> h : ℕ;  hh : h ∈ range (fng (finput (fstep n) u));  j : ℕ;  hj : j ∈ range (fnlink n u e h g)
  --> ⊢ (long)
  rw [mem_range] at hh hj
  --> hh : h < fng (finput (fstep n) u);  hj : j < fnlink n u e h g  ⊢ (long)
  have l1 := of_fnlink hn hj
  --> l1 : fmu h ≤ fmu g ∧ 0 < fsize (fprev (fstep n) u) (ffrom n u) h ∧ 0 < fsize (fstep n / 8) (fsec n) g
  --> ⊢ (long)
  simp only [term, fang_eq, fratio_eq, frid_eq, fblk_eq, if_neg hn.ne, flink_spec, if_pos l1, fdep_eq, closing_which, fprev_which, frank_eq]
  generalize hb : fblock .. = b
  --> b : ℕ
  --> hb : fblock (frule (fkind (fstep n)) (fnu (fstep n / 256)) (fmu g - fmu h) (fcr h) (fan h) (fcr g) (fan g)) (fprev (fstep n) u / 32) (fprev (fstep n) u % 32 + fan h - fcr h) (fsub (ffrom n u) h) (fell n u e + (fmu g - fmu h) % 2 - 2 * j) (fsub (fsec n) g) = b
  --> ⊢ (long)
  rcases eq_or_ne b 0 with rfl | b0
  --> hb : fblock (frule (fkind (fstep n)) (fnu (fstep n / 256)) (fmu g - fmu h) (fcr h) (fan h) (fcr g) (fan g)) (fprev (fstep n) u / 32) (fprev (fstep n) u % 32 + fan h - fcr h) (fsub (ffrom n u) h) (fell n u e + (fmu g - fmu h) % 2 - 2 * j) (fsub (fsec n) g) = 0
  --> ⊢ (long)
  · simp [act_zero, ramp]
  --> b0 : b ≠ 0  ⊢ (long)
  rw [fcoef_spec (Nat.mod_lt _ two_pos) (Nat.mod_lt _ two_pos) (of_fblock (hb.trans_ne b0)).2.2.1 (of_edge hn hu he).2.2.1.1
    (of_fsize hh l1.2.1).1.1 (by rw [← Nat.add_mod, Nat.add_sub_cancel' l1.1]; /-> ⊢ Tri (fsub (fsec n) g / 2) (fmu g % 2) (fsec n / 2) -/ exact (of_fsize hg l1.2.2).1.1)
    (by have := ((lt_fnlink hn).1 hj).2; /-> this : j ≤ (fmu g - fmu h) % 2 ∧ j ≤ fell n u e  ⊢ fell n u e + (fmu g - fmu h) % 2 - 2 * j = fell n u e + (fmu g - fmu h) % 2 ∨ fell n u e = fell n u e + (fmu g - fmu h) % 2 - 2 * j + (fmu g - fmu h) % 2 -/ omega)]
  simp only [act, ramps, vecOf, s2, s3, finput_which, LinearMap.sum_apply, LinearMap.smul_apply, cpl_sum, cpl_smul, smul_sum, mul_smul]
  sum_match with_reducible rfl

end
end Front
end

section -- Energy.Chain
/-! The quadratic forms of copy 1, and their recursion. -/

namespace Energy
open Finset SU2 Fock Fock.Word Front
open scoped RealInnerProductSpace
noncomputable section
set_option maxHeartbeats 200000

variable [Prog] {V V' : Type} [AddCommGroup V] [Module ℝ V] [AddCommGroup V'] [Module ℝ V'] {e i j s k m a l b q t : ℕ} {x y : ℕ → ℝ}

def mulv (b q : ℕ) (x : ℕ → ℝ) (i : ℕ) : ℝ := if i < fbond then ∑ k ∈ range fbond, dag.entry b i q k * x k else 0

@[simp] theorem mulv_zero : mulv 0 q x = 0 := by ext; /-> ⊢ mulv 0 q x x✝ = 0 x✝ -/ simp [mulv, Engine.Dag.entry]

def lin (W : ℕ → ℕ → V) (x : ℕ → ℝ) (m : ℕ) : V := ∑ k ∈ range fbond, x k • W k m

@[simp] theorem lin_zero (W : ℕ → ℕ → V) : lin W 0 m = 0 := by simp [lin]

theorem lin_mulv (W : ℕ → ℕ → V) : lin W (mulv b q x) m = lin (fun k m => ∑ i ∈ range fbond, dag.entry b i q k • W i m) x m := by
  simp only [lin, smul_sum]
  --> ⊢ ∑ k ∈ range fbond, mulv b q x k • W k m = ∑ x_1 ∈ range fbond, ∑ x_2 ∈ range fbond, x x_1 • dag.entry b x_2 q x_1 • W x_2 m
  rw [sum_comm]
  --> ⊢ … = ∑ y ∈ range fbond, ∑ x_1 ∈ range fbond, x x_1 • dag.entry b y q x_1 • W y m
  exact sum_congr rfl fun i h => by simp only [mulv, if_pos (mem_range.1 h), sum_smul, smul_smul, mul_comm]

variable [Cut]

abbrev Part := Mid (Dom Cut.Λ ℝ)

/-- The states after the link. -/
abbrev after (e : ℕ) : (j s k m : ℕ) → Part := midState (closedState e) e

def grow (Φ : Dom Cut.Λ ℝ → Part →ₗ[ℝ] V) (e j s k m : ℕ) : V :=
  if fspace e (j + 1) s = 0 then 0 else bondSum 2 e j s k m fun a l i q ma ml => Φ (orbit e q l ml) (after e j a i ma)

def before (e : ℕ) : (j s k m : ℕ) → Part
  | 0 => fun s k m => enter (src e) (closedState e s k m)
  | j + 1 => grow (push (src e) ·) e j

def ave (β : Part →ₗ[ℝ] Part →ₗ[ℝ] ℝ) (s : ℕ) (W W' : ℕ → ℕ → Part) (x y : ℕ → ℝ) : ℝ :=
  (∑ m ∈ ms (s / 2), β (lin W x m) (lin W' y m)) / (2 * (s / 2 : ℕ) + 1)

def quad (j s : ℕ) (W W' : ℕ → ℕ → Part) (x : ℕ → ℕ → ℝ) : ℝ :=
  ave (rest (1 - j)) s W W (x 1) (x 1) + 2 * ave (pair .S .S 0 0) s W W (x 1) (x 0) + ave cross s W W' (x 1) (x 2)

def early (e j s : ℕ) := quad j s (before e j s) (if j = 0 then fun _ _ => 0 else grow (spare (src e)) e j s)

def late (e j s : ℕ) := quad j s (after e j s) (after e (j + 1) s)

@[simp] theorem ave_zero (β W) : ave β s W (fun _ _ => 0) x y = 0 := by simp [ave, lin]

theorem quad_eq_zero {W W' x} (h : x 1 = 0) : quad j s W W' x = 0 := by simp [quad, ave, h, -pair_apply]

theorem lin_before : lin (before e 0 s) x m = enter (src e) (lin (closedState e s) x m) := by simp only [lin, before, map_sum, map_smul]

theorem after_eq : after e j s k m = linked e j s k (before e j s · m) := by
  cases j <;> simp only [midState, before, grow]
  --> ⊢ (if fspace e (n✝ + 1) s = 0 then 0 else linked e (n✝ + 1) s k fun k => bondSum 2 e n✝ s k m fun a l i q ma ml => (push (src e) (orbit e q l ml)) (midState (closedState e) e n✝ a i ma)) = linked e (n✝ + 1) s k fun x => if fspace e (n✝ + 1) s = 0 then 0 else bondSum 2 e n✝ s x m fun a l i q ma ml => (push (src e) (orbit e q l ml)) (after e n✝ a i ma)
  split <;> simp only [linked_zero]

variable [Vars]

def back (y e j a l c q : ℕ) (x : ℕ → ℕ → ℝ) (h : ℕ) : ℕ → ℝ := if h < 3 ∧ q < fnq e then
  ∑ g ∈ range 3, (if y ≠ 4 then 1 else fclose j (h / 2) * if h < g then (j / 2 : ℝ) else 1) • mulv (eblock y e (j + h / 2) a l c h g) q (x g) else 0

variable [Spec] [Eqs]

theorem before_eq_zero (h : fspace e j s = 0) : before e j s k m = 0 := by
  cases j <;> simp only [before, grow, closedState_eq_zero, h, map_zero, if_true]

theorem after_eq_zero (h : fspace e j s = 0) : after e j s k m = 0 := by simp only [after_eq, before_eq_zero h, linked_zero]

theorem of_eR (h : eR e j a l s ≠ 0) : (0 < fspace e j a ∧ 0 < fspace e (j + 1) s) ∧ l < flim 2 e j a s ∧ Couples a l s :=
  (ite_ne_left_iff.1 (eR_eq .. ▸ h)).imp (by omega) fun h => (of_fblock h.symm).2

theorem lin_grow (Φ : _ → _ →ₗ[ℝ] V) : lin (grow Φ e j s) x m = ∑ a ∈ range fmaxs, ∑ l ∈ tris (a / 2) (s / 2), ∑ q ∈ range (fnq e),
    cpl (a / 2) l (s / 2) (fun ma ml => Φ (orbit e q l ml) (lin (after e j a) (mulv (eR e j a l s) q x) ma)) m := by
  simp only [lin_mulv, eR_eq]
  --> ⊢ lin (grow Φ e j s) x m = ∑ x_1 ∈ range fmaxs, ∑ x_2 ∈ tris (x_1 / 2) (s / 2), ∑ x_3 ∈ range (fnq e), cpl (x_1 / 2) x_2 (s / 2) (fun ma ml => (Φ (orbit e x_3 x_2 ml)) (lin (fun k m => ∑ i ∈ range fbond, dag.entry (if fspace e j x_1 = 0 ∨ fspace e (j + 1) s = 0 then 0 else fblock 2 e j x_1 x_2 s) i x_3 k • after e j x_1 i m) x ma)) m
  by_cases h : fspace e (j + 1) s = 0
  --> h : fspace e (j + 1) s = 0
  · simp [lin, grow, h]
  --> h : ¬fspace e (j + 1) s = 0
  simp only [lin, grow, h, or_false, if_false, bondSum, map_sum, map_smul, cpl_sum, cpl_smul, smul_sum]
  sum_pull a _
  --> a : ℕ;  x✝ : a ∈ range fmaxs  ⊢ (long)
  split <;> rename_i h
  --> h : fspace e j a = 0  ⊢ (long)
  · simp only [after_eq_zero h, map_zero, cpl_zero, smul_zero, sum_const_zero]
  --> h : ¬fspace e j a = 0  ⊢ (long)
  · sum_pull l _; sum_pull q _; /-> l : ℕ;  x✝¹ : l ∈ tris (a / 2) (s / 2);  q : ℕ;  x✝ : q ∈ range (fnq e)  ⊢ ∑ a1 ∈ range fbond, ∑ a2 ∈ range fbond, x a1 • dag.entry (fblock 2 e j a l s) a2 q a1 • cpl (a / 2) l (s / 2) (fun ma ml => (Φ (orbit e q l ml)) (after e j a a2 ma)) m = ∑ x_1 ∈ range fbond, ∑ x_2 ∈ range fbond, x x_1 • dag.entry (fblock 2 e j a l s) x_2 q x_1 • cpl (a / 2) l (s / 2) (fun i j_1 => (Φ (orbit e q l j_1)) (after e j a x_2 i)) m -/ rfl

theorem ave_grow {β β' : Part →ₗ[ℝ] Part →ₗ[ℝ] ℝ} {Φ Ψ : _ → Part →ₗ[ℝ] Part} (h : ∀ {u v a b x y m n},
    β (Φ u (lin (after e i a) x m)) (Ψ v (lin (after e j b) y n)) = ⟪u, v⟫ * β' (lin (after e i a) x m) (lin (after e j b) y n)) (he : e < znel) :
    ave β s (grow Φ e i s) (grow Ψ e j s) x y = ∑ a ∈ range fmaxs, ∑ l ∈ tris (a / 2) (s / 2), ∑ q ∈ range (fnq e),
      ave β' a (after e i a) (after e j a) (mulv (eR e i a l s) q x) (mulv (eR e j a l s) q y) := by
  simp only [ave, lin_grow, sum_sigma' _ fun _ => range (fnq e), sum_sigma' (range fmaxs), map_sum β, map_cpl _ _ β, LinearMap.sum_apply, cpl_apply]
  rw [sum_comm, sum_div]
  refine sum_congr rfl fun ⟨a, l, q⟩ mem => ?_
  --> x✝ : (_ : ℕ) × (_ : ℕ) × ℕ;  a l q : ℕ
  --> mem : ⟨a, ⟨l, q⟩⟩ ∈ (range fmaxs).sigma fun a => (tris (a / 2) (s / 2)).sigma fun x => range (fnq e)
  --> ⊢ (long)
  simp only [map_sum, map_cpl, cpl_sum, h, (isShell he).inner_orbital ((fright_le he).trans Cut.le), ite_zero_mul, ← mul_ite_zero]
  rw [sum_comm, sum_div]
  rw [sum_congr rfl fun _ _ => sum_cpl_cpl _]
  rw [sum_eq_single_of_mem _ mem, if_pos ⟨rfl, rfl⟩, (mem_tris.1 (mem_sigma.1 (mem_sigma.1 mem).2).1).cyc.cyc.swap.tri]
  --> ⊢ 1 * ((∑ i_1 ∈ ms (a / 2), if q = ⟨a, ⟨l, q⟩⟩.snd.snd then (β' (lin (after e i a) (mulv (eR e i a l s) q x) i_1)) (lin (after e j ⟨a, ⟨l, q⟩⟩.fst) (mulv (eR e j ⟨a, ⟨l, q⟩⟩.fst ⟨a, ⟨l, q⟩⟩.snd.fst s) ⟨a, ⟨l, q⟩⟩.snd.snd y) i_1) else 0) / (2 * ↑(a / 2) + 1)) = (∑ x_1 ∈ ms (a / 2), (β' (lin (after e i a) (mulv (eR e i a l s) q x) x_1)) (lin (after e j a) (mulv (eR e j a l s) q y) x_1)) / (2 * ↑(a / 2) + 1)
  · simp only [if_true, one_mul]
  --> ⊢ ∀ b ∈ (range fmaxs).sigma fun a => (tris (a / 2) (s / 2)).sigma fun x => range (fnq e), b ≠ ⟨a, ⟨l, q⟩⟩ → (if l = b.snd.fst ∧ a / 2 = b.fst / 2 then tri (a / 2) l (s / 2) * ((∑ i_1 ∈ ms (a / 2), if q = b.snd.snd then (β' (lin (after e i a) (mulv (eR e i a l s) q x) i_1)) (lin (after e j b.fst) (mulv (eR e j b.fst b.snd.fst s) b.snd.snd y) i_1) else 0) / (2 * ↑(a / 2) + 1)) else 0) = 0
  rintro ⟨b, l', p⟩ - ne
  --> b l' p : ℕ;  ne : ⟨b, ⟨l', p⟩⟩ ≠ ⟨a, ⟨l, q⟩⟩
  --> ⊢ (if l = ⟨b, ⟨l', p⟩⟩.snd.fst ∧ a / 2 = ⟨b, ⟨l', p⟩⟩.fst / 2 then tri (a / 2) l (s / 2) * ((∑ i_1 ∈ ms (a / 2), if q = ⟨b, ⟨l', p⟩⟩.snd.snd then … (lin (after e j ⟨b, ⟨l', p⟩⟩.fst) (mulv (eR e j ⟨b, ⟨l', p⟩⟩.fst ⟨b, ⟨l', p⟩⟩.snd.fst s) ⟨b, ⟨l', p⟩⟩.snd.snd y) i_1) else 0) / (2 * ↑(a / 2) + 1)) else 0) = 0
  refine ite_eq_right_iff.2 fun ⟨(t : l = l'), (t' : a / 2 = b / 2)⟩ => ?_
  --> x✝ : l = ⟨b, ⟨l', p⟩⟩.snd.fst ∧ a / 2 = ⟨b, ⟨l', p⟩⟩.fst / 2;  t : l = l';  t' : a / 2 = b / 2
  --> ⊢ tri (a / 2) l (s / 2) * ((∑ i_1 ∈ ms (a / 2), if q = ⟨b, ⟨l', p⟩⟩.snd.snd then (β' (lin (after e i a) (mulv (eR e i a l s) q x) i_1)) (lin (after e j ⟨b, ⟨l', p⟩⟩.fst) (mulv (eR e j ⟨b, ⟨l', p⟩⟩.fst ⟨b, ⟨l', p⟩⟩.snd.fst s) ⟨b, ⟨l', p⟩⟩.snd.snd y) i_1) else 0) / (2 * ↑(a / 2) + 1)) = 0
  subst t
  --> ne : ⟨b, ⟨l, p⟩⟩ ≠ ⟨a, ⟨l, q⟩⟩;  x✝ : l = ⟨b, ⟨l, p⟩⟩.snd.fst ∧ a / 2 = ⟨b, ⟨l, p⟩⟩.fst / 2
  --> ⊢ tri (a / 2) l (s / 2) * ((∑ i_1 ∈ ms (a / 2), if q = ⟨b, ⟨l, p⟩⟩.snd.snd then … (lin (after e j ⟨b, ⟨l, p⟩⟩.fst) (mulv (eR e j ⟨b, ⟨l, p⟩⟩.fst ⟨b, ⟨l, p⟩⟩.snd.fst s) ⟨b, ⟨l, p⟩⟩.snd.snd y) i_1) else 0) / (2 * ↑(a / 2) + 1)) = 0
  obtain t | t | t : eR e i a l s = 0 ∨ eR e j b l s = 0 ∨ q ≠ p := by
    contrapose! ne
    --> ne : eR e i a l s ≠ 0 ∧ eR e j b l s ≠ 0 ∧ q = p  ⊢ ⟨b, ⟨l, p⟩⟩ = ⟨a, ⟨l, q⟩⟩
    have := (of_eR ne.1).2.2.2
    --> this : (a / 2 + a + l) % 2 = (s / 2 + s) % 2
    have := (of_eR ne.2.1).2.2.2
    --> this : (b / 2 + b + l) % 2 = (s / 2 + s) % 2
    rw [ne.2.2, show a = b by omega]
  all_goals simp only [t, mulv_zero, lin_zero, map_zero, LinearMap.zero_apply, mul_zero, ite_self, if_false, sum_const_zero, zero_div]

variable (he : e < znel)
include he

theorem bare : fnu e = 2 := efacts.2 e he

theorem src_bare : src e .S = 0 ∧ ∀ j, src e (.P j) = 0 := by simp [src_eq, bare he, Ch.deg]

theorem thin : Thin j (lin (after e j s) x m) := fun c cr an h => by
  --> ⊢ lin (after e j s) x m c cr an = 0
  simp only [lin, Finset.sum_apply, Pi.smul_apply]
  --> ⊢ ∑ x_1 ∈ range fbond, x x_1 • after e j s x_1 m c cr an = 0
  exact sum_eq_zero fun k _ => smul_eq_zero_of_right _ <| by_contra fun t => have := of_state he t; h.elim (this.2.2 (bare he)).not_gt this.1.1.not_gt

theorem cross_closed : ave cross s (before e 0 s) (grow (spare (src e)) e 0 s) x y = 0 := by
  simp only [ave, lin_before, lin_grow, map_sum, map_cpl, cross_enter (src_bare he) _ (thin he), cpl_zero, sum_const_zero, zero_div]

theorem early_eq (x) : early e j s x = quad j s (before e j s) (grow (spare (src e)) e j s) x := by
  rcases j with _ | j
  --> ⊢ early e 0 s x = quad 0 s (before e 0 s) (grow (spare (src e)) e 0 s) x
  · rw [quad, cross_closed he]; /-> ⊢ early e 0 s x = ave (rest (1 - ↑0)) s (before e 0 s) (before e 0 s) (x 1) (x 1) + 2 * ave (pair Ch.S Ch.S 0 0) s (before e 0 s) (before e 0 s) (x 1) (x 0) + 0 -/ simp [early, quad]
  --> ⊢ early e (j + 1) s x = quad (j + 1) s (before e (j + 1) s) (grow (spare (src e)) e (j + 1) s) x
  · rfl

theorem early_succ (x) : early e (j + 1) s x =
    ∑ a ∈ range fmaxs, ∑ l ∈ tris (a / 2) (s / 2), ∑ q ∈ range (fnq e + 2), late e j a (back 0 e j a l s q x) := by
  rw [early_eq he, quad, before, ave_grow rest_push he, ave_grow pair_push he, ave_grow (cross_push (src_bare he) (thin he) (thin he)) he]
  simp only [mul_sum, ← sum_add_distrib]
  sum_pull a _; sum_pull l _
  --> a : ℕ;  x✝¹ : a ∈ range fmaxs;  l : ℕ;  x✝ : l ∈ tris (a / 2) (s / 2)
  --> ⊢ ∑ x_1 ∈ range (fnq e), (ave (rest (1 - ↑(j + 1) + 1)) a (after e j a) (after e j a) (mulv (eR e j a l s) x_1 (x 1)) (mulv (eR e j a l s) x_1 (x 1)) + 2 * ave (pair Ch.S Ch.S 0 0) a (after e j a) (after e j a) (mulv (eR e j a l s) x_1 (x 1)) (mulv (eR e j a l s) x_1 (x 0)) + ave cross a (after e j a) (after e (j + 1) a) (mulv (eR e j a l s) x_1 (x 1)) (mulv (eR e (j + 1) a l s) x_1 (x 2))) = …
  refine sum_range_of_le le_self_add (fun q h => quad_eq_zero (if_neg (h ·.2))) fun q h => ?_
  --> q : ℕ;  h : q < fnq e
  --> ⊢ ave (rest (1 - ↑(j + 1) + 1)) a (after e j a) (after e j a) (mulv (eR e j a l s) q (x 1)) (mulv (eR e j a l s) q (x 1)) + 2 * ave (pair Ch.S Ch.S 0 0) a (after e j a) (after e j a) (mulv (eR e j a l s) q (x 1)) (mulv (eR e j a l s) q (x 0)) + ave cross a (after e j a) (after e (j + 1) a) (mulv (eR e j a l s) q (x 1)) (mulv (eR e (j + 1) a l s) q (x 2)) = late e j a (back 0 e j a l s q x)
  simp [late, quad, back, h, eblock_eq, sum_range_succ, neg_add_eq_sub]

theorem linked_eq {W : ℕ → V} (h : fspace e j s = 0 → ∀ i, W i = 0) : linked e j s k W = ∑ i ∈ range fbond, dag.entry (eM e j s) i 0 k • W i := by
  rw [linked, if_pos (bare he), eM_eq]
  --> ⊢ ∑ i ∈ range fbond, dag.entry (zM e j s) i 0 k • W i = ∑ i ∈ range fbond, dag.entry (if fspace e j s = 0 then 0 else zM e j s) i 0 k • W i
  split
  --> h✝ : fspace e j s = 0
  --> ⊢ ∑ i ∈ range fbond, dag.entry (zM e j s) i 0 k • W i = ∑ x ∈ range fbond, dag.entry 0 x 0 k • W x
  · simp [h ‹_›]
  --> h✝ : ¬fspace e j s = 0
  --> ⊢ ∑ i ∈ range fbond, dag.entry (zM e j s) i 0 k • W i = ∑ i ∈ range fbond, dag.entry (zM e j s) i 0 k • W i
  · rfl

theorem lin_after : lin (after e j s) x m = lin (before e j s) (mulv (eM e j s) 0 x) m := by
  rw [lin_mulv]
  --> ⊢ lin (after e j s) x m = lin (fun k m => ∑ i ∈ range fbond, dag.entry (eM e j s) i 0 k • before e j s i m) x m
  simp only [lin, after_eq, linked_eq he fun h _ => before_eq_zero h]

theorem dense (hm : m ∈ ms (s / 2)) :
    linked e (j + 1) s k (grow (⟪src e .H, ·⟫ • .id) e j s · m) = ∑ i ∈ range fbond, dag.entry (eF e j s) i 0 k • before e j s i m := by
  rcases (fspace e (j + 1) s).eq_zero_or_pos with h | h
  --> h : fspace e (j + 1) s = 0
  · simp [grow, eF_eq, h]
  --> h : fspace e (j + 1) s > 0
  have t : fkind 2 = 1 := fkind_eq 2
  have hs := (of_fspace h).2
  --> hs : s < fmaxs
  funext c cr an
  --> c : Ch;  cr an : ℕ  ⊢ linked e (j + 1) s k (fun x => …) c cr an = (∑ i ∈ range fbond, …) c cr an
  have := (link_dense (v := 0) (β := .H) (k := k) (fun a i m => obs c cr an (before e j a i m)) (t.trans_ne one_ne_zero) hs hm he (by omega) (bare he) h
    fun i h => pos_of_ne_zero fun t => h (by rw [before_eq_zero t, map_zero])).symm.trans (link_matrix _ (by omega) hs hm he (by decide) rfl)
  --> this : (linked e (j + 1) s k fun k => bondSum 2 e j s k m fun a l i q ma ml => ⟪src e Ch.H, orbit e q l ml⟫ • linked e j a i fun x => (obs c cr an) (before e j a x ma)) = ∑ i ∈ range fbond, dag.entry (fmatrix (if Ch.H.deg = 2 then 5 else 0) e j s) i 0 k • (tag 2 0) ((obs c cr an) (before e j s i m))
  refine (fun (X Y : Part) (h : obs c cr an X = obs c cr an Y) => show X c cr an = Y c cr an from h) _ _ ?_
  --> ⊢ (obs c cr an) (linked e (j + 1) s k fun x => …) = (obs c cr an) …
  simp only [map_linked, grow, if_neg h.ne', map_bondSum, LinearMap.smul_apply, LinearMap.id_apply, map_smul, after_eq, this, map_sum]
  --> ⊢ ∑ i ∈ range fbond, dag.entry (fmatrix (if Ch.H.deg = 2 then 5 else 0) e j s) i 0 k • (tag 2 0) ((obs c cr an) (before e j s i m)) = ∑ x ∈ range fbond, dag.entry (eF e j s) x 0 k • (obs c cr an) (before e j s x m)
  by_cases z : fspace e j s = 0
  --> z : fspace e j s = 0
  · simp [before_eq_zero z]
  --> z : ¬fspace e j s = 0
  · simp [eF_eq, z, h.ne', tag, t, fmatrix_eq, Ch.deg]

theorem lin_after_succ (hm : m ∈ ms (s / 2)) : lin (after e (j + 1) s) x m =
    lin (grow (spare (src e)) e j s) (mulv (eM e (j + 1) s) 0 x) m + lower (lin (before e j s) (mulv (eF e j s) 0 x) m) := by
  rw [lin_mulv, lin_mulv, lin, lin, lin, map_sum, ← sum_add_distrib]
  --> ⊢ ∑ k ∈ range fbond, x k • after e (j + 1) s k m = ∑ x_1 ∈ range fbond, (x x_1 • ∑ i ∈ range fbond, dag.entry (eM e (j + 1) s) i 0 x_1 • grow (spare (src e)) e j s i m + lower (x x_1 • ∑ i ∈ range fbond, dag.entry (eF e j s) i 0 x_1 • before e j s i m))
  refine sum_congr rfl fun k _ => ?_
  --> k : ℕ;  x✝ : k ∈ range fbond
  --> ⊢ x k • after e (j + 1) s k m = x k • ∑ i ∈ range fbond, dag.entry (eM e (j + 1) s) i 0 k • grow (spare (src e)) e j s i m + lower (x k • ∑ i ∈ range fbond, dag.entry (eF e j s) i 0 k • before e j s i m)
  rw [← dense he hm, ← linked_eq he (W := (grow _ e j s · m)) fun h _ => if_pos h, map_smul, ← smul_add, map_linked, ← linked_add, after_eq]
  --> ⊢ (x k • linked e (j + 1) s k fun x => before e (j + 1) s x m) = x k • linked e (j + 1) s k fun i => grow (spare (src e)) e j s i m + lower (grow (fun x => ⟪src e Ch.H, x⟫ • LinearMap.id) e j s i m)
  refine congrArg _ (congrArg _ (funext fun i => ?_))
  --> i : ℕ  ⊢ before e (j + 1) s i m = …
  simp only [before, grow, apply_ite lower, ite_add_ite, map_zero, add_zero, map_bondSum, ← bondSum_add, spare, LinearMap.sub_apply,
    LinearMap.smul_apply, map_smul, LinearMap.id_apply, sub_add_cancel]

omit he in
theorem lin_add (W : ℕ → ℕ → V) : lin W (x + y) m = lin W x m + lin W y m := by simp only [lin, Pi.add_apply, add_smul, sum_add_distrib]

omit he in
theorem lin_smul (W : ℕ → ℕ → V) (c : ℝ) : lin W (c • x) m = c • lin W x m := by simp only [lin, Pi.smul_apply, smul_assoc, smul_sum]

theorem late_eq (x) : late e j s x = early e j s (back 1 e j a l s 0 x) := by
  rw [late, quad, ave.eq_1 cross, sum_congr rfl fun _ h => by rw [lin_after_succ he h]]
  --> ⊢ ave (rest (1 - ↑j)) s (after e j s) (after e j s) (x 1) (x 1) + 2 * ave (pair Ch.S Ch.S 0 0) s (after e j s) (after e j s) (x 1) (x 0) + (∑ x_1 ∈ ms (s / 2), (cross (lin (after e j s) (x 1) x_1)) (lin (grow (spare (src e)) e j s) (mulv (eM e (j + 1) s) 0 (x 2)) x_1 + lower (lin (before e j s) (mulv (eF e j s) 0 (x 2)) x_1))) / (2 * ↑(s / 2) + 1) = early e j s (back 1 e j a l s 0 x)
  simp [early_eq he, quad, back, fnq_pos, eblock_eq, sum_range_succ, ave, lin_after he, lin_add, cross_lower, -pair_apply, sum_add_distrib, ← mul_sum]
  ring

theorem lin_closed : lin (closedState (e + 1) s) x m = ∑ j ∈ range (ftop e), leave j (lin (after e j s) (mulv (eK e j s) 0 x) m) := by
  have : fspace e (zdepth e + 1) s = 0 := by simp [fspace_eq]
  rw [ftop_eq, if_pos he, bare he, show zdepth e + 4 - 2 = zdepth e + 1 + 1 from rfl, sum_range_succ, eK_eq, if_pos (.inl this), mulv_zero, lin_zero, map_zero, add_zero]
  --> ⊢ lin (closedState (e + 1) s) x m = ∑ x_1 ∈ range (zdepth e + 1), (leave x_1) (lin (after e x_1 s) (mulv (eK e x_1 s) 0 x) m)
  simp only [lin_mulv, eK_eq]
  --> ⊢ lin (closedState (e + 1) s) x m = ∑ x_1 ∈ range (zdepth e + 1), (leave x_1) (lin (fun k m => ∑ i ∈ range fbond, dag.entry (if fspace e x_1 s = 0 ∨ fspace (e + 1) 0 s = 0 then 0 else zK e x_1 s) i 0 k • after e x_1 s i m) x m)
  by_cases h : fspace (e + 1) 0 s = 0
  --> h : fspace (e + 1) 0 s = 0
  · simp [lin, closedState, h]
  --> h : ¬fspace (e + 1) 0 s = 0
  simp only [lin, closedState, h, or_false, if_false, map_sum, map_smul, smul_sum]
  --> ⊢ ∑ x_1 ∈ range fbond, ∑ x_2 ∈ range (zdepth e + 1), ∑ x_3 ∈ range fbond, x x_1 • dag.entry (zK e x_2 s) x_3 0 x_1 • (leave x_2) (midState (closedState e) e x_2 s x_3 m) = ∑ x_1 ∈ range (zdepth e + 1), ∑ x_2 ∈ range fbond, ∑ x_3 ∈ range fbond, x x_2 • dag.entry (if fspace e x_1 s = 0 then 0 else zK e x_1 s) x_3 0 x_2 • (leave x_1) (after e x_1 s x_3 m)
  sum_pull j _
  --> j : ℕ;  x✝ : j ∈ range (zdepth e + 1)
  --> ⊢ ∑ a1 ∈ range fbond, ∑ x_1 ∈ range fbond, x a1 • dag.entry (zK e j s) x_1 0 a1 • (leave j) (midState (closedState e) e j s x_1 m) = ∑ x_1 ∈ range fbond, ∑ x_2 ∈ range fbond, x x_1 • dag.entry (if fspace e j s = 0 then 0 else zK e j s) x_2 0 x_1 • (leave j) (after e j s x_2 m)
  split <;> rename_i h
  --> h : fspace e j s = 0
  --> ⊢ … = ∑ x_1 ∈ range fbond, ∑ x_2 ∈ range fbond, x x_1 • dag.entry 0 x_2 0 x_1 • (leave j) (after e j s x_2 m)
  · simp only [after_eq_zero h, map_zero, smul_zero]
  --> h : ¬fspace e j s = 0
  --> ⊢ … = ∑ x_1 ∈ range fbond, ∑ x_2 ∈ range fbond, x x_1 • dag.entry (zK e j s) x_2 0 x_1 • (leave j) (after e j s x_2 m)
  · rfl

theorem early_zero (x) : early (e + 1) 0 s x = ∑ j ∈ range (ftop e), late e j s (back 4 e j a l s 0 x) := by
  have z (x m) : lin (after e (ftop e) s) (mulv (eK e (ftop e) s) 0 x) m = 0 := by simp [eK_eq, fspace_eq e, ftop_eq, he, bare he]
  have key (x y m) := inner_leave (X := fun j => lin (after e j s) (mulv (eK e j s) 0 x) m) (Y := fun j => lin (after e j s) (mulv (eK e j s) 0 y) m)
    (fun _ => thin he) (fun _ => thin he) (z x m) (z y m)
  have t (j x m c cr an h) : lin (after e j s) x m c cr an = 0 := thin he c cr an (.inl h)
  simp only [early, late, quad, if_true, ave_zero, add_zero]
  simp only [ave, mul_div_assoc', ← add_div, ← sum_div, mul_sum, ← sum_add_distrib]
  rw [sum_comm]
  refine congrArg (· / _) (sum_congr rfl fun m _ => ?_)
  --> m : ℕ;  x✝ : m ∈ ms (s / 2)  ⊢ (long)
  have c (X : Part) : ⟪X .H 0 0, X .S 0 0⟫ = ⟪X .S 0 0, X .H 0 0⟫ := real_inner_comm ..
  simp only [rest_apply, pair_apply, cross_apply, c, Fin.sum_univ_three]
  simp only [lin_before, enter_zero, lin_closed he, Finset.sum_apply, key _ _ _ .S _ two_pos, key _ _ _ (.P _) _ one_lt_two, mul_sum, ← sum_add_distrib, ← sum_sub_distrib]
  sum_pull j _
  --> j : ℕ;  x✝ : j ∈ range (ftop e)  ⊢ (long)
  simp [back, fnq_pos, eblock_eq, sum_range_succ, lin_add, lin_smul, fclose_eq, inner_add_right, real_inner_smul_left, inner_smul_right,
    t _ _ _ .S 0 1 two_pos, t _ _ _ .S 1 0 two_pos, t _ _ _ (.P _) 0 1 one_lt_two, t _ _ _ (.P _) 1 0 one_lt_two, real_inner_comm (lin (after e j s) _ m .H 1 0),
    -inner_self_eq_norm_sq_to_K]
  ring

end
end Energy
end

section -- Front.Form
/-! The weighted norms of the nodes' states solve the Dag. -/

namespace Front
open Finset SU2 Fock Fock.Word
open scoped RealInnerProductSpace
noncomputable section
set_option maxHeartbeats 200000

variable [Prog] {n t u e p w k M : ℕ} {x : ℕ → ℕ → ℝ}

def next (w : ℕ) (Q : ℕ → (ℕ → ℕ → ℝ) → ℝ) (n : ℕ) (x : ℕ → ℕ → ℝ) : ℝ :=
  (fstart w n - 1 : ℝ) * x 0 0 ^ 2 + ∑ u ∈ range (fnsrc n), ∑ e ∈ range (fnedge n u), ∑ p ∈ range (fnp n u e),
    fweight w n u e p / 65536 * Q (fsrc n u) (dag.pull n u e p x)

section
variable [Spec]

theorem root_src (u : ℕ) : fsrc froot u < froot ∧ fstep (fsrc froot u) = 256 * znel + (if u = 1 then 1 else 0) ∧
    fsec (fsrc froot u) = if u = 2 then 2 else 0 := by
  obtain ⟨-, -, -, h1, h2, -⟩ := facts
  --> h1 : 2 < fns (256 * znel);  h2 : 0 < fns (256 * znel + 1)
  rw [fsrc_eq, if_pos rfl]
  --> ⊢ (fbase (256 * znel + if u = 1 then 1 else 0) + if u = 2 then 2 else 0) < froot ∧ (fstep (fbase (256 * znel + if u = 1 then 1 else 0) + if u = 2 then 2 else 0) = 256 * znel + if u = 1 then 1 else 0) ∧ fsec (fbase (256 * znel + if u = 1 then 1 else 0) + if u = 2 then 2 else 0) = if u = 2 then 2 else 0
  exact node_spec (by rw [fsteps_eq]; split <;> omega) (by split_ifs <;> (try rw [add_zero]) <;> omega)

theorem root_amp (h i : ℕ) : dag.amp froot u w 0 h i 0 0 =
    if i = 0 then if h = (if u = 2 then 1 else 0) ∨ u = 0 ∧ h = 4 then ffinal u w h else 0 else 0 := by
  have := sum_band (d := 0) (l := 0) (L := 0) (p := 0) facts.2.1 (dag.entry 1 i · 0)
  --> this : ∑ q ∈ Ico (frlo (fid 0 0 0 0) 0) (frhi (fid 0 0 0 0) 0), frad (fid 0 0 0 0) 0 q * dag.entry 1 i q 0 = ∑ q ∈ range (fnq 0), band (fid 0 0 0 0) 0 q * dag.entry 1 i q 0
  simp only [show fid 0 0 0 0 = 0 from fid_eq .., ↓band_id facts.2.1] at this
  --> this : ∑ x ∈ Ico (frlo 0 0) (frhi 0 0), frad 0 0 x * dag.entry 1 i x 0 = ∑ x ∈ range (fnq 0), (if 0 = x then if x < fnq 0 then 1 else 0 else 0) * dag.entry 1 i x 0
  simp only [Engine.Dag.amp, dag_nlink, dag_ang, dag_rlo, dag_rhi, dag_rid, dag_rad, dag_blk, fang_eq, frid_eq, fblk_eq, fnlink_eq,
    if_true, this]
  --> ⊢ ∑ x ∈ range (if … then 1 else 0), ffinal u w h * ∑ x ∈ range (fnq 0), (if 0 = x then if x < fnq 0 then 1 else 0 else 0) * dag.entry 1 i x 0 = if i = 0 then if (h = if u = 2 then 1 else 0) ∨ u = 0 ∧ h = 4 then ffinal u w h else 0 else 0
  simp [Engine.Dag.entry, fnq_pos, ite_and]

theorem tiles : shells.Tiles (zedge znel) := by
  refine ⟨fun e he => ⟨(isShell he).nonneg, (isShell he).lt.le, fright_le he⟩, fun g => ?_⟩
  --> g : ℝ → ℝ  ⊢ ∑ e ∈ range shells.n, (g (shells.hi e) - g (shells.lo e)) = g (zedge znel) - g 0
  have h (e) (he : e ∈ range znel) := (facts.2.2.2.2.2.2.1 e (mem_range.1 he)).2
  --> h : ∀ e ∈ range znel, zelem e < znel ∧ ∀ i < e, zelem i ≠ zelem e
  have m : Set.MapsTo zelem (range znel) (range znel) := fun e he => mem_range.2 (h e he).1
  have i : Set.InjOn zelem (range znel) := fun a ha b hb e =>
    le_antisymm (not_lt.1 ((h a ha).2 b · e.symm)) (not_lt.1 ((h b hb).2 a · e))
  rw [← facts.1, ← sum_range_sub fun i => g (zedge i)]
  --> ⊢ … = ∑ i ∈ range znel, (g (zedge (i + 1)) - g (zedge i))
  exact sum_nbij zelem m i (surjOn_of_injOn_of_card_le _ m i le_rfl) (by simp [fleft_eq, fright_eq])

end

variable [Cut] {y : Dom Cut.Λ ℝ →ₗ[ℝ] Dom Cut.Λ ℝ}

/-- Between the orbitals of each element, `y` is the diagonal matrix `fy w`. -/
def Weighs (w : ℕ) (y : Dom Cut.Λ ℝ →ₗ[ℝ] Dom Cut.Λ ℝ) : Prop := ∀ e < znel, ∀ p l m p' l' m',
  ⟪orbit e p l m, y (orbit e p' l' m')⟫ = kd l l' m m' * if p = p' then (fy w e l p / 65536 : ℝ) else 0

def comb (n : ℕ) (x : ℕ → ℕ → ℝ) (M : ℕ) : Vec := ∑ g ∈ range (fgroups n), ∑ k ∈ range fbond, x g k • vecOf n g k M

def form (w : ℕ) (y : Dom Cut.Λ ℝ →ₗ[ℝ] Dom Cut.Λ ℝ) (n : ℕ) (x : ℕ → ℕ → ℝ) : ℝ :=
  (if fstep n % 2 = 0 ∧ 0 < fgamma w then 1 else -1) * avg (wt y) (fsec n / 2) (comb n x)

/-- `(ψ, P ψ, (H - fvalue) ψ)`. -/
def final : Ch → Vec := addConst fconst (closedState znel 0 0 0)

theorem comb_pull : comb (fsrc n u) (dag.pull n u e p x) M = ∑ g ∈ range (fgroups n), ∑ k ∈ range fbond,
    x g k • ∑ h ∈ range (fgroups (fsrc n u)), ∑ i ∈ range fbond, dag.amp n u e p h i g k • vecOf (fsrc n u) h i M := by
  simp only [comb, smul_sum]
  --> ⊢ ∑ g ∈ range (fgroups (fsrc n u)), ∑ k ∈ range fbond, dag.pull n u e p x g k • vecOf (fsrc n u) g k M = ∑ x_1 ∈ range (fgroups n), ∑ x_2 ∈ range fbond, ∑ x_3 ∈ range (fgroups (fsrc n u)), ∑ x_4 ∈ range fbond, x x_1 x_2 • dag.amp n u e p x_3 x_4 x_1 x_2 • vecOf (fsrc n u) x_3 x_4 M
  symm; sum_pull h hh
  --> h : ℕ;  hh : h ∈ range (fgroups (fsrc n u))
  --> ⊢ ∑ a1 ∈ range (fgroups n), ∑ a2 ∈ range fbond, ∑ x_1 ∈ range fbond, x a1 a2 • dag.amp n u e p h x_1 a1 a2 • vecOf (fsrc n u) h x_1 M = ∑ k ∈ range fbond, dag.pull n u e p x h k • vecOf (fsrc n u) h k M
  rw [sum_congr rfl fun _ _ => sum_comm]; sum_pull i hi
  --> i : ℕ;  hi : i ∈ range fbond
  --> ⊢ ∑ a1 ∈ range (fgroups n), ∑ x_1 ∈ range fbond, x a1 x_1 • dag.amp n u e p h i a1 x_1 • vecOf (fsrc n u) h i M = dag.pull n u e p x h i • vecOf (fsrc n u) h i M
  simp only [Engine.Dag.pull, dag_groups, dag_src, dag_bond, mem_range.1 hh, mem_range.1 hi, and_self, if_true, sum_smul,
    smul_smul, mul_comm]

variable [Spec]

theorem Weighs.of_eigen (h : ∀ e < znel, ∀ p l m, y (orbit e p l m) = (fy w e l p / 65536 : ℝ) • orbit e p l m) : Weighs w y := by
  intro e he p l m p' l' m'
  --> e : ℕ;  he : e < znel;  p l m p' l' m' : ℕ
  --> ⊢ ⟪orbit e p l m, y (orbit e p' l' m')⟫ = kd l l' m m' * if p = p' then ↑(fy w e l p) / 65536 else 0
  rw [h e he, inner_smul_right, (isShell he).inner_orbital ((fright_le he).trans Cut.le)]
  --> ⊢ (↑(fy w e l' p') / 65536 * if p = p' then kd l l' m m' else 0) = …
  by_cases hp : p = p' <;> by_cases hl : l = l' <;> simp [hp, hl, kd_ne, mul_comm]

theorem Weighs.inner_emb (hy : Weighs w y) (ok : Ok t) (v p L v' p' L' m m' : ℕ) (z z' : Vec) :
    ⟪emb t v p L m z, wt y (emb t v' p' L' m' z')⟫ = kd L L' m m' * ((if fkind t = 0 then
      if p = p' then (fy w (t / 256) L p / 65536 : ℝ) else 0 else if L = 0 ∧ which t v = which t v' then 1 else 0) * ⟪z, wt y z'⟫) := by
  by_cases h : fkind t = 0
  --> h : fkind t = 0
  · simp only [emb, if_pos h, wt_app, inner_app_app, hy _ (ok.lt (by omega)), mul_assoc]
  --> h : ¬fkind t = 0
  have : kd 0 L' 0 m' * kd 0 L 0 m = if L = 0 then kd L L' m m' else 0 := by
    simp only [kd, ite_zero_mul_ite_zero, mul_one, ← ite_and, mem_ms]; /-> ⊢ (if (0 = L' ∧ 0 = m' ∧ 0 < 2 * 0 + 1) ∧ 0 = L ∧ 0 = m ∧ 0 < 2 * 0 + 1 then 1 else 0) = if L = 0 ∧ L = L' ∧ m = m' ∧ m < 2 * L + 1 then 1 else 0 -/ exact if_congr (by omega) rfl rfl
  simp only [emb, if_neg h, LinearMap.smul_apply, map_smul, real_inner_smul_left, inner_smul_right, ← mul_assoc, this]
  --> ⊢ (if L = 0 then kd L L' m m' else 0) * ⟪(tag t v) z, (wt y) ((tag t v') z')⟫ = (kd L L' m m' * …) * ⟪z, (wt y) z'⟫
  by_cases h : fkind t = 4 <;> by_cases hL : L = 0 <;> simp [tag, which, h, hL]

theorem comb_eq (hn : n < froot) (ht : ¬fstep n < 2) : comb n x = fun M =>
    ∑ u ∈ range (fnsrc n), ∑ e ∈ range (fnedge n u), ∑ p ∈ range (slices (fstep n)), cpl (ffrom n u / 2) (fell n u e) (fsec n / 2)
      (fun Ma m => emb (fstep n) (which (fstep n) u) p (fell n u e) m (comb (fsrc n u) (dag.pull n u e p x) Ma)) M := by
  funext M
  --> M : ℕ  ⊢ comb n x M = …
  rw [comb, sum_congr rfl fun g hg => sum_congr rfl fun k hk => by
    --> g : ℕ;  hg : g ∈ range (fgroups n);  k : ℕ;  hk : k ∈ range fbond
    --> ⊢ x g k • vecOf n g k M = ?m.129 g k
    rw [vecOf_eq hn ht (by simpa [fgroups_eq, hn.ne] using hg) (mem_range.1 hk)]]
  simp only [comb_pull, map_sum, map_smul, cpl_sum, cpl_smul, smul_sum]
  sum_match with_reducible rfl

theorem vecOf_scalar {g : ℕ} (hg : g = 0 ∨ g = 4) (hM : M ∈ ms (fsec n / 2)) :
    vecOf n g k M = fam (fstep n) 0 0 (fsec n) k M (ch g 0) := by
  rcases hg with rfl | rfl <;> simp [vecOf, tot, fsub_eq, fmu_eq, fcr_eq, fan_eq, fdj_eq, Nat.div_add_mod, cpl_zero_right _ hM, ch]

theorem vecOf_vector (h : fsec n = 2) (j : Fin 3) : vecOf n 1 k j = fam (fstep n) 0 0 0 k 0 (.P j) := by
  simp [vecOf, tot, fsub_eq, fmu_eq, fcr_eq, fan_eq, fdj_eq, h, cpl_zero_left]

theorem form_start (hn : n < froot) (ht : fstep n < 2) : form w y n x = next w (form w y) n x := by
  have k4 : fkind (fstep n) = 4 := (fkind_spec _).2.2.2 (by omega)
  have f : fam (fstep n) = outer (closedState 0) := by rw [fam_closed k4, Nat.div_eq_of_lt (by omega)]
  have c (M) (hM : M ∈ ms (fsec n / 2)) : comb n x M = if fsec n = 0 then if M = 0 then x 0 0 • nil else 0 else 0 := by
    rw [comb, fgroups_eq, if_neg hn.ne, sum_eq_single_of_mem 0 (by rw [fng_eq]; /-> ⊢ 0 ∈ range (if fstep n % 2 = 1 then 1 else if fkind (fstep n) = 4 then 5 else if fnu (fstep n / 256) = 1 then 16 else if fkind (fstep n) = 0 then 8 else 7) -/ split_ifs <;> decide)]
    --> ⊢ ∑ k ∈ range fbond, x 0 k • vecOf n 0 k M = if fsec n = 0 then if M = 0 then x 0 0 • nil else 0 else 0
    · simp [vecOf_scalar (.inl rfl) hM, f, outer, closedState, ite_and, ite_apply, init, fbond_eq]
    --> ⊢ ∀ b ∈ range (fng (fstep n)), b ≠ 0 → ∑ k ∈ range fbond, x b k • vecOf n b k M = 0
    intro g hg h
    --> g : ℕ;  hg : g ∈ range (fng (fstep n));  h : g ≠ 0  ⊢ ∑ k ∈ range fbond, x g k • vecOf n g k M = 0
    have : fmu g ≠ 0 := mt (group_spec g (lt_fng.1 (mem_range.1 hg)).1).2.2.2.2 (by omega)
    have this (i) : (init (ch (fmu g) i) : Vec) = 0 := by rw [ch, if_neg this]; /-> ⊢ init (if fmu g = 1 then Ch.P (Fin.ofNat 3 i) else Ch.H) = 0 -/ split <;> rfl
    simp [vecOf, tot, f, outer, closedState, ite_apply, this]
  rw [form, avg, sum_congr rfl fun M hM => by rw [c M hM], next, Nat.mod_eq_of_lt ht]
  --> ⊢ (if fstep n = 0 ∧ 0 < fgamma w then 1 else -1) * ((∑ M ∈ ms (fsec n / 2), ⟪if fsec n = 0 then if M = 0 then x 0 0 • nil else 0 else 0, (wt y) (if fsec n = 0 then if M = 0 then x 0 0 • nil else 0 else 0)⟫) / (2 * ↑(fsec n / 2) + 1)) = (↑(fstart w n) - 1) * x 0 0 ^ 2 + ∑ u ∈ range (fnsrc n), ∑ e ∈ range (fnedge n u), ∑ p ∈ range (fnp n u e), ↑(fweight w n u e p) / 65536 * form w y (fsrc n u) (dag.pull n u e p x)
  by_cases h : fsec n = 0 <;> simp [fnsrc_eq, fstart_eq, hn.ne, k4, ht, h, Nat.not_lt.2 (Nat.le_of_lt_succ ht), Nat.pos_iff_ne_zero]
  --> h : fsec n = 0
  --> ⊢ (if fstep n = 0 ∧ 0 < fgamma w then ‖x 0 0 • nil‖ ^ 2 else -‖x 0 0 • nil‖ ^ 2) = ((if fstep n = 0 ∧ 0 < fgamma w then 2 else 0) - 1) * x 0 0 ^ 2
  split <;> norm_num [norm_smul]

theorem Weighs.form_eq (hy : Weighs w y) (hn : n < froot) : form w y n x = next w (form w y) n x := by
  by_cases ht : fstep n < 2
  --> ht : fstep n < 2
  · exact form_start hn ht
  --> ht : ¬fstep n < 2
  have np (u e) : fnp n u e = slices (fstep n) := by simp [fnp_eq, slices, hn.ne, Nat.pos_iff_ne_zero]
  rw [form, comb_eq hn ht, next, fstart_eq, if_pos (Or.inr (Or.inl (by omega))), Nat.cast_one, sub_self, zero_mul, zero_add]
  simp only [np, sum_sigma']
  rw [avg_sum (ι := (_ : ℕ) × (_ : ℕ) × ℕ) (wt y) _ _ fun i j => hy.inner_emb (ok_fstep hn) (which (fstep n) i.1) i.2.2
    (fell n i.1 i.2.1) (which (fstep n) j.1) j.2.2 (fell n j.1 j.2.1), mul_sum]
  apply sum_congr rfl
  all_goals simp only [mem_sigma, mem_range, Sigma.forall, Sigma.mk.injEq, heq_eq_eq]; intro u e p ⟨hu, he, hp⟩
  --> u e p : ℕ;  hu : u < fnsrc n;  he : e < fnedge n u;  hp : p < slices (fstep n)
  --> ⊢ (if fstep n % 2 = 0 ∧ 0 < fgamma w then 1 else -1) * ((if fkind (fstep n) = 0 then if True then ↑(fy w (fstep n / 256) (fell n u e) p) / 65536 else 0 else if fell n u e = 0 ∧ True then 1 else 0) * avg (wt y) (ffrom n u / 2) (comb (fsrc n u) (dag.pull n u e p x))) = ↑(fweight w n u e p) / 65536 * form w y (fsrc n u) (dag.pull n u e p x)
  · obtain ⟨-, s2, s3⟩ := fsrc_spec hn hu he
    --> s2 : fstep (fsrc n u) = finput (fstep n) u;  s3 : fsec (fsrc n u) = ffrom n u
    rw [form, s2, s3, (finput_spec ..).2.1, mul_left_comm]
    --> ⊢ … * ((if fstep n % 2 = 0 ∧ 0 < fgamma w then 1 else -1) * …) = ↑(fweight w n u e p) / 65536 * ((if fstep n % 2 = 0 ∧ 0 < fgamma w then 1 else -1) * avg (wt y) (ffrom n u / 2) (comb (fsrc n u) (dag.pull n u e p x)))
    congr 1
    --> ⊢ … = ↑(fweight w n u e p) / 65536
    by_cases h : fkind (fstep n) = 0
    --> h : fkind (fstep n) = 0
    · simp [fweight_eq, hn.ne, h]
    --> h : ¬fkind (fstep n) = 0
    · simp [fweight_eq, hn.ne, h, (of_edge hn hu he).2.2.2 h, Nat.pos_iff_ne_zero]
  --> u e p : ℕ;  hu : u < fnsrc n;  he : e < fnedge n u;  hp : p < slices (fstep n)
  --> ⊢ Tri (ffrom n u / 2) (fell n u e) (fsec n / 2)
  · exact (of_edge hn hu he).2.2.1.1
  --> u e p : ℕ;  hu : u < fnsrc n;  he : e < fnedge n u;  hp : p < slices (fstep n)
  --> ⊢ ∀ (a a_1 b : ℕ), a < fnsrc n ∧ a_1 < fnedge n a ∧ b < slices (fstep n) → (if fkind (fstep n) = 0 then if p = b then ↑(fy w (fstep n / 256) (fell n u e) p) / 65536 else 0 else if fell n u e = 0 ∧ which (fstep n) (which (fstep n) u) = which (fstep n) (which (fstep n) a) then 1 else 0) ≠ 0 → fell n u e = fell n a a_1 ∧ ffrom n u / 2 = ffrom n a / 2 → a = u ∧ a_1 = e ∧ b = p
  intro u' e' p' ⟨hu', he', hp'⟩ h0 ⟨hL, hA⟩
  --> u' e' p' : ℕ;  hu' : u' < fnsrc n;  he' : e' < fnedge n u';  hp' : p' < slices (fstep n)
  --> h0 : (if fkind (fstep n) = 0 then if p = p' then ↑(fy w (fstep n / 256) (fell n u e) p) / 65536 else 0 else if fell n u e = 0 ∧ which (fstep n) (which (fstep n) u) = which (fstep n) (which (fstep n) u') then 1 else 0) ≠ 0
  --> hL : fell n u e = fell n u' e';  hA : ffrom n u / 2 = ffrom n u' / 2  ⊢ u' = u ∧ e' = e ∧ p' = p
  obtain ⟨-, -, ⟨-, c⟩, z⟩ := of_edge hn hu he
  --> z : fkind (fstep n) ≠ 0 → fell n u e = 0 ∧ which (fstep n) u = u
  --> c : (ffrom n u / 2 + ffrom n u + fell n u e) % 2 = (fsec n / 2 + fsec n) % 2
  obtain ⟨-, -, ⟨-, c'⟩, z'⟩ := of_edge hn hu' he'
  --> z' : fkind (fstep n) ≠ 0 → fell n u' e' = 0 ∧ which (fstep n) u' = u'
  --> c' : (ffrom n u' / 2 + ffrom n u' + fell n u' e') % 2 = (fsec n / 2 + fsec n) % 2
  suffices u' = u ∧ p' = p from ⟨this.1, by simpa [fell_eq, this] using hL.symm, this.2⟩
  by_cases h : fkind (fstep n) = 0
  --> h : fkind (fstep n) = 0
  · simp only [ffrom_eq, if_pos h, ite_ne_right_iff] at c c' hA h0
    --> c : (u / 2 + u + fell n u e) % 2 = (fsec n / 2 + fsec n) % 2
    --> c' : (u' / 2 + u' + fell n u' e') % 2 = (fsec n / 2 + fsec n) % 2;  hA : u / 2 = u' / 2
    --> h0 : p = p' ∧ ↑(fy w (fstep n / 256) (fell n u e) p) / 65536 ≠ 0
    exact ⟨by clear * - c c' hA hL; omega, h0.1.symm⟩
  --> h : ¬fkind (fstep n) = 0
  · simp only [slices, if_neg h, z h, z' h, ite_ne_right_iff, Nat.lt_one_iff] at hp hp' h0
    --> hp : p = 0;  hp' : p' = 0;  h0 : (True ∧ u = u') ∧ 1 ≠ 0
    exact ⟨h0.1.2.symm, hp'.trans hp.symm⟩

/-- What one pass of the engine says about the state. -/
theorem Weighs.le {b : ℝ} (hy : Weighs w y) (hw : w < fpasses) (h : dag.Bounded w b) :
    fgamma w * ⟪final .H + fshift w • final .S, wt y (final .H + fshift w • final .S)⟫ - max (fdelta w) 0 * ⟪final .S, wt y (final .S)⟫ +
      max (fgamma w) 0 * (4 * ((zedge znel)⁻¹ / 2) * ∑ j, ⟪final (.P j), wt y (final (.P j))⟫ +
        6 * ((zedge znel)⁻¹ / 2) ^ 2 * ⟪final .S, wt y (final .S)⟫) ≤ b := by
  refine le_of_eq_of_le ?_ (h (next w (form w y)) fun n hn x => le_of_eq (congrArg _ (sum_congr rfl fun u hu =>
    sum_congr rfl fun e he => sum_congr rfl fun p _ => congrArg _ (hy.form_eq ?_))))
  swap
  --> n : ℕ;  hn : n < dag.nodes;  x : ℕ → ℕ → ℝ;  u : ℕ;  hu : u ∈ range (fnsrc n);  e : ℕ
  --> he : e ∈ range (fnedge n u);  p : ℕ;  x✝ : p ∈ range (fnp n u e)  ⊢ fsrc n u < froot
  · obtain rfl | hn := (Nat.le_of_lt_succ (hn.trans_eq fnodes_eq)).eq_or_lt
    --> hn : froot < dag.nodes;  hu : u ∈ range (fnsrc froot);  he : e ∈ range (fnedge froot u)
    --> x✝ : p ∈ range (fnp froot u e)  ⊢ fsrc froot u < froot
    exacts [(root_src u).1, (fsrc_spec hn (mem_range.1 hu) (mem_range.1 he)).1]
  --> ⊢ … = next w (form w y) dag.root fun g c => if g = 0 ∧ c = 0 then 1 else 0
  have k4 (u) : fkind (fstep (fsrc froot u)) = 4 := (fkind_spec _).2.2.2 (by rw [(root_src u).2.1]; /-> u : ℕ  ⊢ (256 * znel + if u = 1 then 1 else 0) % 256 < 2 -/ split <;> omega)
  have f (u) : fam (fstep (fsrc froot u)) 0 0 = closedState znel := by
    rw [fam_closed (k4 u), (root_src u).2.1]; /-> ⊢ outer (closedState ((256 * znel + if u = 1 then 1 else 0) / 256)) 0 0 = closedState znel -/ exact congrArg closedState (by split <;> omega)
  have g (u) : fgroups (fsrc froot u) = if u = 1 then 1 else 5 := by
    rw [fgroups_eq, if_neg (root_src u).1.ne, fng_eq, k4, (root_src u).2.1]; /-> ⊢ (if (256 * znel + if u = 1 then 1 else 0) % 2 = 1 then 1 else if 4 = 4 then 5 else if fnu ((256 * znel + if u = 1 then 1 else 0) / 256) = 1 then 16 else if 4 = 0 then 8 else 7) = if u = 1 then 1 else 5 -/ exact if_congr (by split <;> omega) rfl rfl
  have s (u) : fstep (fsrc froot u) % 2 = 0 ↔ u ≠ 1 := by rw [(root_src u).2.1]; /-> ⊢ (256 * znel + if u = 1 then 1 else 0) % 2 = 0 ↔ u ≠ 1 -/ split <;> omega
  have c (u M) : comb (fsrc froot u) (dag.pull froot u w 0 fun g c => if g = 0 ∧ c = 0 then 1 else 0) M =
      ∑ h ∈ range (if u = 1 then 1 else 5), if h = (if u = 2 then 1 else 0) ∨ u = 0 ∧ h = 4 then
        ffinal u w h • vecOf (fsrc froot u) h 0 M else 0 := by
    simp [comb_pull, fgroups_eq froot, root_amp, fbond_eq, g]
  trans ∑ u ∈ range 4, form w y (fsrc froot u) (dag.pull froot u w 0 fun g c => if g = 0 ∧ c = 0 then 1 else 0)
  swap
  --> ⊢ ∑ u ∈ range 4, form w y (fsrc froot u) (dag.pull froot u w 0 …) = next w (form w y) dag.root fun g c => if g = 0 ∧ c = 0 then 1 else 0
  · simp [next, fstart_eq, fnsrc_eq, fnedge_eq, fnp_eq, fweight_eq, ite_div, hw]
  --> ⊢ … = ∑ u ∈ range 4, form w y (fsrc froot u) (dag.pull froot u w 0 …)
  have q (r : ℝ) (z : Vec) : ⟪r • z, wt y (r • z)⟫ = r ^ 2 * ⟪z, wt y z⟫ := by
    rw [map_smul, real_inner_smul_left, inner_smul_right, sq, mul_assoc]
  obtain ⟨B, hB⟩ : ∃ B : Vec → ℝ, ∀ z, ⟪z, wt y z⟫ = B z := ⟨_, fun _ => rfl⟩
  simp only [form, avg, s, c, hB, (root_src _).2.2] at q ⊢
  --> q : ∀ (r : ℝ) (z : Vec), B (r • z) = r ^ 2 * B z  ⊢ (long)
  have := zedge_pos
  --> this : 0 < zedge znel  ⊢ (long)
  simp [sum_range_succ, sum_ms_one, vecOf_scalar, vecOf_vector, (root_src _).2.2, f, final, ffinal_eq, mul_smul, ← smul_add, q,
    ← mul_sum, div_pow, mul_pow, Real.sq_sqrt', this.le, show ch 4 0 = .H from rfl, mul_comm (3 / 2 : ℝ),
    Real.sqrt_mul' _ (show 0 ≤ 3 / 2 by norm_num)]
  rw [add_assoc (closedState ..), ← add_smul, add_comm (closedState ..)]
  split_ifs with h
  --> h : 0 < fgamma w  ⊢ (long)
  · rw [abs_of_pos h]; ring
  --> h : ¬0 < fgamma w  ⊢ (long)
  · rw [abs_of_nonpos (not_lt.1 h), max_eq_right (not_lt.1 h)]; ring

theorem good : shells.Good Cut.Λ (-alpha - fvalue) final := fun R => by
  --> ⊢ final ∈ R.closed shells.n (shells.const + (-alpha - fvalue)) 1
  suffices shells.const + (-alpha - fvalue) = 0 + fconst from this ▸ R.addConst_mem fconst (closedState_mem R le_rfl 0 0 0)
  rw [fconst_eq, zero_add, alpha, Shells.const, ← add_sub_assoc, ← sub_eq_add_neg]
  --> ⊢ ∑ e ∈ range shells.n, shells.θ e ^ 2 * (4 * Real.pi / 9 * (Real.arctan (shells.hi e) - Real.arctan (shells.lo e))) - 2 * Real.pi ^ 2 / 9 - fvalue = ∑ e ∈ range znel, ↑((fnu e - 1) * 4) * Real.pi / 9 * (Real.arctan (fright e) - Real.arctan (fleft e)) - 2 * Real.pi ^ 2 / 9 - fvalue
  congr 3 with e
  --> e : ℕ
  --> ⊢ shells.θ e ^ 2 * (4 * Real.pi / 9 * (Real.arctan (shells.hi e) - Real.arctan (shells.lo e))) = ↑((fnu e - 1) * 4) * Real.pi / 9 * (Real.arctan (fright e) - Real.arctan (fleft e))
  rcases fnu_cases e with h | h <;> simp [h]

end
end Front
end

section -- Fock.Mul
/-! Products of states that live in orthogonal modes. -/

open scoped RealInnerProductSpace

noncomputable section

namespace Fock

variable {D D' : Type} [NormedAddCommGroup D] [InnerProductSpace ℝ D] [NormedAddCommGroup D'] [InnerProductSpace ℝ D']

theorem fuse_mem {V : Type} [AddCommMonoid V] [Module ℝ V] {S : Submodule ℝ V} {X : Ch → Ch → V} (h : ∀ α β, X α β ∈ S) {μ : Ch} :
    fuse X μ ∈ S := by
  cases μ
  --> ⊢ fuse X Ch.S ∈ S
  exacts [h .., S.add_mem (h ..) (h ..), S.add_mem (S.add_mem (h ..) (h ..)) (S.smul_mem _ (S.sum_mem fun _ _ => h ..))]

theorem fuse_sum {V ι : Type} [AddCommMonoid V] [Module ℝ V] (s : Finset ι) (X : ι → Ch → Ch → V) (μ : Ch) :
    fuse (fun α β => ∑ i ∈ s, X i α β) μ = ∑ i ∈ s, fuse (X i) μ := by
  cases μ <;> simp only [fuse, Finset.sum_add_distrib, ← Finset.smul_sum, s.sum_comm]

theorem exists_tmul : ∃ L : Fock D →ₗ[ℝ] Fock D →ₗ[ℝ] Fock D, L vac = .id ∧ ∀ g φ, L (cre g φ) = cre g ∘ₗ L φ :=
  exists_fold (M := Fock D →ₗ[ℝ] Fock D) _ (fun g : D => LinearMap.llcomp ℝ _ _ _ (cre g))
    (fun _ _ _ => by ext; simp) (fun _ _ _ => by ext; simp) fun _ _ _ => LinearMap.ext fun _ => cre_comm ..

/-- The product of polynomials. -/
def tmul : Fock D →ₗ[ℝ] Fock D →ₗ[ℝ] Fock D := exists_tmul.choose

@[simp] theorem vac_tmul (ψ : Fock D) : tmul vac ψ = ψ := LinearMap.congr_fun exists_tmul.choose_spec.1 ψ
@[simp] theorem cre_tmul (g : D) (φ ψ : Fock D) : tmul (cre g φ) ψ = cre g (tmul φ ψ) :=
  LinearMap.congr_fun (exists_tmul.choose_spec.2 g φ) ψ

attribute [irreducible] tmul

@[simp] theorem tmul_cre (g : D) (φ ψ : Fock D) : tmul φ (cre g ψ) = cre g (tmul φ ψ) := by
  induction φ <;> simp [*]; /-> a✝ : (tmul φ✝) ((cre g) ψ) = (cre g) ((tmul φ✝) ψ)  ⊢ (cre g✝) ((cre g) ((tmul φ✝) ψ)) = (cre g) ((cre g✝) ((tmul φ✝) ψ)) -/ exact cre_comm ..
theorem ann_tmul (f : D) (φ ψ : Fock D) : ann f (tmul φ ψ) = tmul (ann f φ) ψ + tmul φ (ann f ψ) := by
  induction φ <;> simp [*] <;> abel
theorem dΓ_tmul (A : D →ₗ[ℝ] D) (φ ψ : Fock D) : dΓ A (tmul φ ψ) = tmul (dΓ A φ) ψ + tmul φ (dΓ A ψ) := by
  induction φ <;> simp [*] <;> abel
theorem Γ_tmul (U : D →ₗ[ℝ] D') (φ ψ : Fock D) : Γ U (tmul φ ψ) = tmul (Γ U φ) (Γ U ψ) := by
  induction φ <;> simp [*]
@[simp] theorem Γ_id (φ : Fock D) : Γ .id φ = φ := by induction φ <;> simp [*]

variable {S : Set D} {φ φ' ψ ψ' : Fock D}

theorem isOver_Γ {U : D' →ₗ[ℝ] D} (h : ∀ u, U u ∈ S) (φ : Fock D') : IsOver S (Γ U φ) := by
  induction φ <;> simp only [Γ_vac, Γ_cre, map_add, map_smul] <;> constructor <;> apply_assumption

theorem inner_tmul (h' : IsOver S φ') (h : IsOver S φ) (o' : ∀ g ∈ S, ann g ψ' = 0) (o : ∀ g ∈ S, ann g ψ = 0) :
    ⟪tmul φ' ψ', tmul φ ψ⟫ = ⟪φ', φ⟫ * ⟪ψ', ψ⟫ := by
  induction h' generalizing φ with
  | vac =>
    --> ⊢ ⟪(tmul vac) ψ', (tmul φ) ψ⟫ = ⟪vac, φ⟫ * ⟪ψ', ψ⟫
    rw [vac_tmul]
    --> ⊢ ⟪ψ', (tmul φ) ψ⟫ = ⟪vac, φ⟫ * ⟪ψ', ψ⟫
    induction h with
    --> g✝ : D;  hg : g✝ ∈ S;  a✝ : IsOver S φ✝;  a_ih✝ : ⟪ψ', (tmul φ✝) ψ⟫ = ⟪vac, φ✝⟫ * ⟪ψ', ψ⟫
    --> ⊢ ⟪ψ', (tmul ((cre g✝) φ✝)) ψ⟫ = ⟪vac, (cre g✝) φ✝⟫ * ⟪ψ', ψ⟫
    | cre hg => simp [inner_cre_right, o' _ hg]
    | _ => simp [*, inner_add_right, inner_smul_right, add_mul, mul_assoc]
  --> g✝ : D;  hg : g✝ ∈ S;  a✝ : IsOver S φ✝
  --> ih : ∀ {φ : Fock D}, IsOver S φ → ⟪(tmul φ✝) ψ', (tmul φ) ψ⟫ = ⟪φ✝, φ⟫ * ⟪ψ', ψ⟫
  --> ⊢ ⟪(tmul ((cre g✝) φ✝)) ψ', (tmul φ) ψ⟫ = ⟪(cre g✝) φ✝, φ⟫ * ⟪ψ', ψ⟫
  | cre hg _ ih => simp [inner_cre_left, ann_tmul, o _ hg, ih (h.ann _)]
  | _ => simp [*, inner_add_left, inner_smul_left, add_mul, mul_assoc]

variable [OneBody D] [OneBody D'] {s t : Ch → D}

/-- 1, P and H with the sources `s`, and the constant `κ`. -/
def Op (s : Ch → D) (κ : ℝ) : Ch → Fock D →ₗ[ℝ] Fock D
  | .S => .id
  | .P j => Pf (s <| .P ·) j
  | .H => Ham (s <| .P ·) + cre (s .H) + ann (s .H) + κ • .id

variable (κ : ℝ)

theorem Op_S : Op s κ .S φ = φ := rfl
theorem Op_P (j : Fin 3) : Op s κ (.P j) φ = dΓ (mom j) φ + cre (s (.P j)) φ + ann (s (.P j)) φ := Pf_apply ..
theorem Op_H : Op s κ .H φ = Ham (s <| .P ·) φ + cre (s .H) φ + ann (s .H) φ + κ • φ := rfl

theorem inner_Op_left : ⟪Op s κ .H φ, ψ⟫ = ⟪φ, Op s κ .H ψ⟫ := by
  simp only [Op_H, inner_add_left, inner_add_right, inner_Ham_left, inner_cre_left, inner_ann_left, real_inner_smul_left,
    inner_smul_right]
  --> ⊢ ⟪φ, (Ham fun x => s (Ch.P x)) ψ⟫ + ⟪φ, (ann (s Ch.H)) ψ⟫ + ⟪φ, (cre (s Ch.H)) ψ⟫ + κ * ⟪φ, ψ⟫ = ⟪φ, (Ham fun x => s (Ch.P x)) ψ⟫ + ⟪φ, (cre (s Ch.H)) ψ⟫ + ⟪φ, (ann (s Ch.H)) ψ⟫ + κ * ⟪φ, ψ⟫
  ring

theorem Op_tmul (h : ∀ β, ann (t β) φ = 0) (h' : ∀ β, ann (s β) ψ = 0) (μ : Ch) :
    Op (fun β => t β + s β) κ μ (tmul φ ψ) = fuse (fun α β => tmul (Op s 0 β φ) (Op t κ α ψ)) μ := by
  have a (β f) : ann (t β) (ann f φ) = 0 := by rw [ann_comm, h, map_zero]
  have b (β f) : ann (s β) (ann f ψ) = 0 := by rw [ann_comm, h', map_zero]
  cases μ <;> simp only [Op_S, Op_P, Op_H, fuse, Ham_apply, ← dΓ_id, ann_tmul, dΓ_tmul, cre_add, ann_add, h, h', a, b,
    LinearMap.map_add, LinearMap.map_smul, LinearMap.add_apply, LinearMap.smul_apply, cre_comm (s _) (t _), add_zero,
    zero_add, cre_tmul, tmul_cre, smul_add, Finset.sum_add_distrib, ← Finset.smul_sum, map_sum, LinearMap.sum_apply] <;> module

theorem Op_Γ {U : D →ₗ[ℝ] D'} (hU : ∀ f g, ⟪U f, U g⟫ = ⟪f, g⟫) (hk : ∀ j g, mom j (U g) = U (mom j g)) :
    Op (fun β => U (s β)) κ .H (Γ U φ) = Γ U (Op s κ .H φ) := by
  simp only [Op_H, Ham_apply, map_add, map_smul, map_sum, Γ_num, Γ_cre, dΓ_Γ (hk _), ann_Γ (hU _)]

end Fock
end
end

section -- Fock.Chen
/-! A word, with increasing labels out of `M`, as a polynomial. Creation becomes the shuffle product, and the map becomes an
isometry as `M → ∞`. -/

open scoped RealInnerProductSpace
open Filter Topology Finset

noncomputable section
set_option maxHeartbeats 400000

namespace Fock.Free

variable {L D : Type} [NormedAddCommGroup L] [InnerProductSpace ℝ L] [NormedAddCommGroup D] [InnerProductSpace ℝ D]
  (A : L →ₗ[ℝ] L) (f u : L) (b : ℕ → ℝ) (x z : Free L)

theorem exists_deriv (d : L →ₗ[ℝ] Free L →ₗ[ℝ] Free L) :
    ∃ Φ : Free L →ₗ[ℝ] Free L, Φ nil = z ∧ ∀ u x, Φ (cons u x) = cons u (Φ x) + d u x :=
  isFree.fold z (fun u x m => cons u m + d u x) (by intros; simp; abel) (by intros; simp; /-> c✝ : ℝ;  u✝ : L  ⊢ c✝ • (cons u✝) m✝ + (cons u✝) n✝ + (c✝ • (d u✝) x✝ + (d u✝) z✝) = c✝ • (cons u✝) m✝ + c✝ • (d u✝) x✝ + ((cons u✝) n✝ + (d u✝) z✝) -/ abel)

/-- Applies `A` to one letter. -/
def dT : Free L →ₗ[ℝ] Free L := (exists_deriv 0 (cons ∘ₗ A)).choose
/-- Inserts the letter `f` anywhere. -/
def ins : Free L →ₗ[ℝ] Free L := (exists_deriv (cons f nil) (cons.compr₂ (cons f))).choose
/-- Deletes a letter `f`. -/
def del : Free L →ₗ[ℝ] Free L := (exists_deriv 0 ((innerₗ L f).smulRight .id)).choose

theorem exists_fL : ∃ Φ : Free L →ₗ[ℝ] (ℕ → ℝ) → Free L, (Φ nil = fun b => b 0 • nil) ∧
    ∀ u x, Φ (cons u x) = fun b => cons u (Φ x fun n => b (n + 1)) :=
  isFree.fold (M := (ℕ → ℝ) → Free L) _ (fun u _ m b => cons u (m fun n => b (n + 1))) (by intros; ext; simp) (by intros; ext; /-> c✝ : ℝ;  u✝ : L;  x✝¹ z✝ : Free L;  m✝ n✝ : (ℕ → ℝ) → Free L;  x✝ : ℕ → ℝ  ⊢ (cons u✝) ((c✝ • m✝ + n✝) fun n => x✝ (n + 1)) = ((c✝ • fun b => (cons u✝) (m✝ fun n => b (n + 1))) + fun b => (cons u✝) (n✝ fun n => b (n + 1))) x✝ -/ simp)

/-- A function of the length. -/
def fL : Free L →ₗ[ℝ] Free L := .proj b ∘ₗ exists_fL.choose

@[simp] theorem dT_nil : dT A nil = 0 := (exists_deriv _ _).choose_spec.1
@[simp] theorem ins_nil : ins f nil = cons f nil := (exists_deriv _ _).choose_spec.1
@[simp] theorem del_nil : del f nil = 0 := (exists_deriv _ _).choose_spec.1
@[simp] theorem fL_nil : fL b (nil : Free L) = b 0 • nil := congrFun exists_fL.choose_spec.1 b
@[simp] theorem dT_cons : dT A (cons u x) = cons u (dT A x) + cons (A u) x := (exists_deriv _ _).choose_spec.2 u x
@[simp] theorem ins_cons : ins f (cons u x) = cons u (ins f x) + cons f (cons u x) := (exists_deriv _ _).choose_spec.2 u x
@[simp] theorem del_cons : del f (cons u x) = cons u (del f x) + ⟪f, u⟫ • x := (exists_deriv _ _).choose_spec.2 u x
@[simp] theorem fL_cons : fL b (cons u x) = cons u (fL (fun n => b (n + 1)) x) := congrFun (exists_fL.choose_spec.2 u x) b

attribute [irreducible] dT ins del fL

attribute [local simp] inner_add_left inner_add_right real_inner_smul_left inner_smul_right

theorem inner_ins : ⟪ins f x, z⟫ = ⟪x, del f z⟫ := by
  induction x, z using induction₂ <;> simp only [*, map_add, map_smul, inner_add_left, inner_add_right, real_inner_smul_left,
    inner_smul_right, ins_nil, ins_cons, del_nil, del_cons, inner_cons_cons, inner_cons_nil, inner_nil_cons, inner_zero_right, zero_add]

theorem inner_dT {A : L →ₗ[ℝ] L} (h : ∀ u v, ⟪A u, v⟫ = ⟪u, A v⟫) (x z : Free L) : ⟪dT A x, z⟫ = ⟪x, dT A z⟫ := by
  induction x, z using induction₂ <;> simp [*]

theorem inner_fL : ⟪fL b x, z⟫ = ⟪x, fL b z⟫ := by induction x, z using induction₂ generalizing b <;> simp [*]

@[simp] theorem fL_const (c : ℝ) : fL (fun _ => c) x = c • x := by induction x <;> simp [*]; /-> a✝ : (fL fun x => c) x✝ = c • x✝  ⊢ c✝ • c • x✝ = c • c✝ • x✝ -/ exact smul_comm ..

theorem tendsto_fL {ι : Type} {l : Filter ι} {b : ι → ℕ → ℝ} {c : ℕ → ℝ} (h : ∀ n, Tendsto (b · n) l (𝓝 (c n))) :
    Tendsto (fun i => ⟪x, fL (b i) z⟫) l (𝓝 ⟪x, fL c z⟫) := by
  refine (Continuous.tendsto (f := fun b => ⟪x, fL b z⟫) ?_ c).comp (tendsto_pi_nhds.2 h)
  --> ⊢ Continuous fun b => ⟪x, (fL b) z⟫
  induction x, z using induction₂ with
  --> u : L;  h : ∀ (z : Free L), Continuous fun b => ⟪x, (fL b) z⟫;  v✝ : L
  --> a✝ : Continuous fun b => ⟪(cons u) x, (fL b) z✝⟫
  --> ⊢ Continuous fun b => ⟪(cons u) x, (fL b) ((cons v✝) z✝)⟫
  | h3 u x h => simpa using ((h _).comp (continuous_pi fun n => continuous_apply (n + 1))).const_mul _
  | _ => simp; fun_prop

/-- Words of length `m`. -/
def len (m : ℕ) : Submodule ℝ (Free L) where
  carrier := {x | ∀ b, fL b x = b m • x}
  add_mem' h k b := by simp [h b, k b]
  zero_mem' := by simp
  smul_mem' c _ h b := by simp [h b, smul_comm c]

section len
variable {x z} {m n : ℕ} (h : x ∈ len m)

theorem nil_mem : (nil : Free L) ∈ len 0 := fL_nil

include h

theorem cons_mem : cons u x ∈ len (m + 1) := fun b => by simp [h _]

theorem map_mem : map A x ∈ len m := fun b => by
  --> ⊢ (fL b) ((map A) x) = b m • (map A) x
  rw [← map_smul, ← h]; clear h; /-> ⊢ (fL b) ((map A) x) = (map A) ((fL b) x) -/ induction x generalizing b <;> simp [*]

theorem dT_mem : dT A x ∈ len m := fun b => by
  --> ⊢ (fL b) ((dT A) x) = b m • (dT A) x
  rw [← map_smul, ← h]; clear h; /-> ⊢ (fL b) ((dT A) x) = (dT A) ((fL b) x) -/ induction x generalizing b <;> simp [*]

theorem ins_mem : ins f x ∈ len (m + 1) := fun b => by
  --> ⊢ (fL b) ((ins f) x) = b (m + 1) • (ins f) x
  rw [← map_smul, ← h (b <| · + 1)]; clear h; /-> ⊢ (fL b) ((ins f) x) = (ins f) ((fL fun x => b (x + 1)) x) -/ induction x generalizing b <;> simp [*]

theorem del_len : fL (b <| · + 1) (del f x) = b m • del f x := by
  rw [← map_smul, ← h]; clear h
  --> ⊢ (fL fun x => b (x + 1)) ((del f) x) = (del f) ((fL b) x)
  induction x generalizing b with
  --> h : ∀ (b : ℕ → ℝ), (fL fun x => b (x + 1)) ((del f) x✝) = (del f) ((fL b) x✝)
  --> ⊢ (fL fun x => b (x + 1)) ((del f) ((cons u✝) x✝)) = (del f) ((fL b) ((cons u✝) x✝))
  | cons _ _ h => simp [← h]
  | _ => simp [*]

theorem del_mem : del f x ∈ len (m - 1) := fun b => del_len f (b <| · - 1) h

theorem del_eq_zero (hm : m = 0) : del f x = 0 := by simpa [hm] using (del_len f (0 ^ ·) h).symm

theorem dT_len : dT .id x = (m : ℝ) • x := by
  have this (c : ℝ) : fL (· + c) x = dT .id x + c • x := by
    clear h; induction x generalizing c <;> simp [*, add_assoc] <;> module
  simpa [h _] using (this 0).symm

theorem inner_len (k : z ∈ len n) (hm : m ≠ n) : ⟪x, z⟫ = 0 := by simpa [h _, k _, hm] using inner_fL (↑) x z

end len

variable (e : ℕ → L →ₗ[ℝ] D) (t k : ℕ)

theorem exists_sig : ∃ Φ : Free L →ₗ[ℝ] ℕ × ℕ → Fock D, (Φ nil = fun _ => vac) ∧ ∀ u x, Φ (cons u x) = fun p =>
    ∑ t ∈ range p.1, cre (e t u) (Φ x (t, 2)) + (p.2 : ℝ)⁻¹ • cre (e p.1 u) (Φ x (p.1, p.2 + 1)) :=
  isFree.fold _ (fun u _ m (p : ℕ × ℕ) => ∑ t ∈ range p.1, cre (e t u) (m (t, 2)) + (p.2 : ℝ)⁻¹ • cre (e p.1 u) (m (p.1, p.2 + 1)))
    (by intros; ext; simp [sum_add_distrib, ← smul_sum]; module) (by intros; ext; simp [sum_add_distrib, ← smul_sum]; /-> c✝ : ℝ;  u✝ : L;  x✝¹ z✝ : Free L;  m✝ n✝ : ℕ × ℕ → Fock D;  x✝ : ℕ × ℕ  ⊢ (long) -/ module)

/-- For `k = 0`, the sum over weakly increasing labels below `t`, divided by the factorials of their multiplicities. -/
def sig : Free L →ₗ[ℝ] Fock D := .proj (t, k) ∘ₗ (exists_sig e).choose

@[simp] theorem sig_nil : sig e t k nil = vac := congrFun (exists_sig e).choose_spec.1 _

theorem sig_cons : sig e t k (cons u x) = ∑ t ∈ range t, cre (e t u) (sig e t 2 x) + (k : ℝ)⁻¹ • cre (e t u) (sig e t (k + 1) x) :=
  congrFun ((exists_sig e).choose_spec.2 u x) _

attribute [irreducible] sig

theorem sig_succ : sig e (t + 1) 0 x = sig e t 1 x := by induction x <;> simp [*, sig_cons, sum_range_succ]

theorem sig_cons' : sig e t k (cons u x) = sig e t 0 (cons u x) + (k : ℝ)⁻¹ • cre (e t u) (sig e t (k + 1) x) := by
  simp [sig_cons]

theorem sig_ins : sig e t k (ins f x) = cre (∑ t ∈ range t, e t f) (sig e t k x) +
    (k : ℝ)⁻¹ • cre (e t f) ((k : ℝ) • sig e t k x - (k - 1 : ℝ) • sig e t (k + 1) x) := by
  induction x generalizing t k with
  --> ⊢ (sig e t k) ((ins f) nil) = (cre (∑ t ∈ range t, (e t) f)) ((sig e t k) nil) + (↑k)⁻¹ • (cre ((e t) f)) (↑k • (sig e t k) nil - (↑k - 1) • (sig e t (k + 1)) nil)
  | nil => simp [sig_cons, ← sub_smul]
  | cons u x ih =>
    --> u : L
    --> ih : ∀ (t k : ℕ), (sig e t k) ((ins f) x) = (cre (∑ t ∈ range t, (e t) f)) ((sig e t k) x) + (↑k)⁻¹ • (cre ((e t) f)) (↑k • (sig e t k) x - (↑k - 1) • (sig e t (k + 1)) x)
    --> ⊢ (sig e t k) ((ins f) ((cons u) x)) = (cre (∑ t ∈ range t, (e t) f)) ((sig e t k) ((cons u) x)) + (↑k)⁻¹ • (cre ((e t) f)) (↑k • (sig e t k) ((cons u) x) - (↑k - 1) • (sig e t (k + 1)) ((cons u) x))
    revert t k
    --> ⊢ ∀ (t k : ℕ), …
    refine (fun (p : ℕ → ℕ → Prop) (h0 : p 0 0) (h1 : ∀ t, p t 1 → p (t + 1) 0) (h2 : ∀ t k, p t 0 → p t (k + 1)) t k =>
      have : p t 0 := t.rec h0 fun t h => h1 t (h2 t 0 h)
      (k.casesOn this (h2 t · this) : p t k)) _ (by simp [sig_cons]) (fun t h => ?_) fun t k h => ?_
    --> h : (sig e t 1) ((ins f) ((cons u) x)) = (cre (∑ t ∈ range t, (e t) f)) ((sig e t 1) ((cons u) x)) + (↑1)⁻¹ • (cre ((e t) f)) (↑1 • (sig e t 1) ((cons u) x) - (↑1 - 1) • (sig e t (1 + 1)) ((cons u) x))
    --> ⊢ (sig e (t + 1) 0) ((ins f) ((cons u) x)) = (cre (∑ t ∈ range (t + 1), (e t) f)) ((sig e (t + 1) 0) ((cons u) x)) + (↑0)⁻¹ • (cre ((e (t + 1)) f)) (↑0 • (sig e (t + 1) 0) ((cons u) x) - (↑0 - 1) • (sig e (t + 1) (0 + 1)) ((cons u) x))
    · rw [sig_succ, h]; /-> ⊢ (cre (∑ t ∈ range t, (e t) f)) ((sig e t 1) ((cons u) x)) + (↑1)⁻¹ • (cre ((e t) f)) (↑1 • (sig e t 1) ((cons u) x) - (↑1 - 1) • (sig e t (1 + 1)) ((cons u) x)) = … -/ simp [sig_succ, sum_range_succ]
    --> h : (sig e t 0) ((ins f) ((cons u) x)) = (cre (∑ t ∈ range t, (e t) f)) ((sig e t 0) ((cons u) x)) + (↑0)⁻¹ • (cre ((e t) f)) (↑0 • (sig e t 0) ((cons u) x) - (↑0 - 1) • (sig e t (0 + 1)) ((cons u) x))
    --> ⊢ (sig e t (k + 1)) ((ins f) ((cons u) x)) = (cre (∑ t ∈ range t, (e t) f)) ((sig e t (k + 1)) ((cons u) x)) + (↑(k + 1))⁻¹ • (cre ((e t) f)) (↑(k + 1) • (sig e t (k + 1)) ((cons u) x) - (↑(k + 1) - 1) • (sig e t (k + 1 + 1)) ((cons u) x))
    · simp only [ins_cons, map_add, Nat.cast_zero, inv_zero, zero_smul, add_zero] at h
      --> h : (sig e t 0) ((cons u) ((ins f) x)) + (sig e t 0) ((cons f) ((cons u) x)) = …
      simp only [ins_cons, map_add, sig_cons' _ _ e t (_ + 1), ih, map_smul, map_sub, cre_comm (e t u), ← h]
      match_scalars <;> field_simp <;> ring
  | _ => simp only [*, map_add, map_smul, map_sub]; module

variable {e}

theorem dΓ_sig {A : L →ₗ[ℝ] L} {B : D →ₗ[ℝ] D} (h : ∀ t u, B (e t u) = e t (A u)) : dΓ B (sig e t k x) = sig e t k (dT A x) := by
  induction x generalizing t k <;> simp [*, sig_cons, sum_add_distrib]; /-> u✝ : L;  a✝ : ∀ (t k : ℕ), (dΓ B) ((sig e t k) x✝) = (sig e t k) ((dT A) x✝)  ⊢ (long) -/ abel

theorem Γ_sig {A : L →ₗ[ℝ] L} {B : D →ₗ[ℝ] D} (h : ∀ t u, B (e t u) = e t (A u)) : Γ B (sig e t k x) = sig e t k (map A x) := by
  induction x generalizing t k <;> simp [*, sig_cons]

theorem isOver_sig {S : Set D} (h : ∀ i < t + min k 1, ∀ u, e i u ∈ S) : IsOver S (sig e t k x) := by
  induction x generalizing t k with
  --> ⊢ IsOver S ((sig e t k) nil)
  | nil => simpa using .vac
  | cons u x ih =>
    --> u : L;  ih : ∀ (t k : ℕ), (∀ i < t + min k 1, ∀ (u : L), (e i) u ∈ S) → IsOver S ((sig e t k) x)
    --> ⊢ IsOver S ((sig e t k) ((cons u) x))
    rw [sig_cons]
    --> ⊢ IsOver S (∑ t ∈ range t, (cre ((e t) u)) ((sig e t 2) x) + (↑k)⁻¹ • (cre ((e t) u)) ((sig e t (k + 1)) x))
    refine .add (.sum fun i hi => ?_) ?_
    --> i : ℕ;  hi : i ∈ range t  ⊢ IsOver S ((cre ((e i) u)) ((sig e i 2) x))
    · rw [mem_range] at hi
      --> hi : i < t
      exact .cre (h _ (by omega) _) (ih _ _ fun _ _ => h _ (by omega))
    --> ⊢ IsOver S ((↑k)⁻¹ • (cre ((e t) u)) ((sig e t (k + 1)) x))
    · cases k
      --> h : ∀ i < t + min 0 1, ∀ (u : L), (e i) u ∈ S
      --> ⊢ IsOver S ((↑0)⁻¹ • (cre ((e t) u)) ((sig e t (0 + 1)) x))
      · simpa using .zero
      --> h : ∀ i < t + min (n✝ + 1) 1, ∀ (u : L), (e i) u ∈ S
      --> ⊢ IsOver S ((↑(n✝ + 1))⁻¹ • (cre ((e t) u)) ((sig e t (n✝ + 1 + 1)) x))
      · exact .smul _ (.cre (h _ (by omega) _) (ih _ _ fun _ _ => h _ (by omega)))
  --> a : ∀ (t k : ℕ), (∀ i < t + min k 1, ∀ (u : L), (e i) u ∈ S) → IsOver S ((sig e t k) x✝)
  --> b : ∀ (t k : ℕ), (∀ i < t + min k 1, ∀ (u : L), (e i) u ∈ S) → IsOver S ((sig e t k) z✝)
  --> ⊢ IsOver S ((sig e t k) (x✝ + z✝))
  | add _ _ a b => simpa using (a t k h).add (b t k h)
  --> c✝ : ℝ;  a : ∀ (t k : ℕ), (∀ i < t + min k 1, ∀ (u : L), (e i) u ∈ S) → IsOver S ((sig e t k) x✝)
  --> ⊢ IsOver S ((sig e t k) (c✝ • x✝))
  | smul _ _ a => simpa using (a t k h).smul _

/-- `M → ∞`, uniformly in `t ≤ M`. -/
def wedge : Filter (ℕ × ℕ) := atTop.bind fun M => .map (M, ·) (𝓟 (.Iic M))

theorem tendsto_wedge {g h : ℕ × ℕ → ℝ} (l : Tendsto h wedge (𝓝 0)) (h0 : ∀ M, g (M, 0) = 0)
    (h1 : ∀ M t, g (M, t + 1) = g (M, t) + h (M, t) / M) : Tendsto g wedge (𝓝 0) := by
  simp only [Metric.nhds_basis_closedBall.tendsto_right_iff, mem_closedBall_zero_iff] at l ⊢
  --> l : ∀ (i : ℝ), 0 < i → ∀ᶠ (x : ℕ × ℕ) in wedge, ‖h x‖ ≤ i
  --> ⊢ ∀ (i : ℝ), 0 < i → ∀ᶠ (x : ℕ × ℕ) in wedge, ‖g x‖ ≤ i
  refine fun ε hε => Eventually.mono (f := atTop) (l ε hε) fun M (a : ∀ t ≤ M, _ ≤ ε) t (ht : t ≤ M) => ?_
  --> ε : ℝ;  hε : 0 < ε;  M : ℕ;  a : ∀ t ≤ M, ‖h ((fun x => (M, x)) t)‖ ≤ ε;  t : ℕ;  ht : t ≤ M
  --> ⊢ t ∈ (fun x => (M, x)) ⁻¹' {x | (fun x => ‖g x‖ ≤ ε) x}
  refine le_trans ?_ (mul_le_of_le_one_left hε.le (div_le_one_of_le₀ (Nat.cast_le.2 ht) M.cast_nonneg))
  --> ⊢ ‖g ((fun x => (M, x)) t)‖ ≤ ↑t / ↑M * ε
  induction t with
  --> ht : 0 ≤ M  ⊢ ‖g ((fun x => (M, x)) 0)‖ ≤ ↑0 / ↑M * ε
  | zero => simp [h0]
  | succ t ih =>
    --> ih : t ≤ M → ‖g ((fun x => (M, x)) t)‖ ≤ ↑t / ↑M * ε;  ht : t + 1 ≤ M
    --> ⊢ ‖g ((fun x => (M, x)) (t + 1))‖ ≤ ↑(t + 1) / ↑M * ε
    grw [h1, norm_add_le, ih (by omega), norm_div, a t (by omega), Real.norm_natCast]
    --> ⊢ ↑t / ↑M * ε + ε / ↑M ≤ ↑(t + 1) / ↑M * ε
    exact le_of_eq (by push_cast; /-> ⊢ ↑t / ↑M * ε + ε / ↑M = (↑t + 1) / ↑M * ε -/ ring)

variable (he : ∀ t t' u v, ⟪e t u, e t' v⟫ = if t = t' then ⟪u, v⟫ else 0)

include he in
theorem tendsto_sig {s : ℕ → ℝ} (hs : ∀ M, s M = √(M : ℝ)⁻¹) :
    Tendsto (fun M => ⟪sig (s M • e) M 0 x, sig (s M • e) M 0 z⟫) atTop (𝓝 ⟪x, fL (fun n => (n.factorial : ℝ)⁻¹) z⟫) := by
  obtain ⟨V, hV⟩ : ∃ V : ℕ × ℕ → Fock L → ℕ → Free L → Fock D,
    ∀ p φ k x, V p φ k x = tmul (Γ (e p.2) φ) (sig (s p.1 • e) p.2 k x) := ⟨_, fun _ _ _ _ => rfl⟩
  obtain ⟨G, hG⟩ : ∃ G : ℕ × ℕ → Free L → Free L → ℝ,
    ∀ p x z, G p x z = ⟪x, fL (fun n => p.2.choose n * (p.1 : ℝ)⁻¹ ^ n) z⟫ := ⟨_, fun _ _ _ => rfl⟩
  have V0 (k p φ) : V p φ k nil = V p φ 0 nil := by simp only [hV, sig_nil]
  have V1 (p φ k u x) : V p φ k (cons u x) = V p φ 0 (cons u x) + (k : ℝ)⁻¹ • s p.1 • V p (cre u φ) (k + 1) x := by
    rw [hV, sig_cons']; /-> ⊢ (tmul ((Γ (e p.2)) φ)) ((sig (s p.1 • e) p.2 0) ((cons u) x) + (↑k)⁻¹ • (cre (((s p.1 • e) p.2) u)) ((sig (s p.1 • e) p.2 (k + 1)) x)) = … -/ simp [hV]
  have V2 (p φ ψ x z) : ⟪V p φ 0 x, V p ψ 0 z⟫ = ⟪φ, ψ⟫ * ⟪sig (s p.1 • e) p.2 0 x, sig (s p.1 • e) p.2 0 z⟫ ∧
      ∀ u, ann (e p.2 u) (sig (s p.1 • e) p.2 0 x) = 0 := by
    have this (x u) : ann (e p.2 u) (sig (s p.1 • e) p.2 0 x) = 0 :=
      (isOver_sig (S := {g | ⟪e p.2 u, g⟫ = 0}) x _ _ fun i (hi : i < p.2) v => by simp [he, hi.ne']).ann_eq_zero fun _ => id
    rw [hV, hV, ← inner_Γ_Γ (U := e p.2) (by simp [he]) φ]
    --> ⊢ ⟪(tmul ((Γ (e p.2)) φ)) ((sig (s p.1 • e) p.2 0) x), (tmul ((Γ (e p.2)) ψ)) ((sig (s p.1 • e) p.2 0) z)⟫ = ⟪(Γ (e p.2)) φ, (Γ (e p.2)) ψ⟫ * … ∧ …
    exact ⟨inner_tmul (isOver_Γ Set.mem_range_self _) (isOver_Γ Set.mem_range_self _) (Set.forall_mem_range.2 (this x))
      (Set.forall_mem_range.2 (this z)), this x⟩
  let Q (x z k l) := ∀ φ ψ, Tendsto (fun p => ⟪V p φ k x, V p ψ l z⟫ - ⟪φ, ψ⟫ * G p x z) wedge (𝓝 0)
  have s0 : Tendsto (fun p => s p.1) wedge (𝓝 0) := by
    simpa only [hs, Real.sqrt_zero, Function.comp_apply] using (tendsto_inv_atTop_nhds_zero_nat.comp
      (show Tendsto Prod.fst wedge atTop from fun _ h => Eventually.mono (f := atTop) h fun _ h _ _ => h)).sqrt
  have small {x z k l} (h : Q x z k l) (φ ψ) : Tendsto (fun p => s p.1 * ⟪V p φ k x, V p ψ l z⟫) wedge (𝓝 0) := by
    have a (c : ℝ) (b : ℕ → ℝ) : fL (fun n => c * b n) z = c • fL b z := by
      clear * -; induction z generalizing b <;> simp [*] <;> module
    have this (n) := s0.zero_mul_isBoundedUnder_le (g := fun p => (p.2.choose n : ℝ) * (p.1 : ℝ)⁻¹ ^ n) (by
      --> n : ℕ
      --> ⊢ IsBoundedUnder (fun x1 x2 => x1 ≤ x2) wedge ((fun x => ‖x‖) ∘ fun p => ↑(p.2.choose n) * (↑p.1)⁻¹ ^ n)
      refine ⟨1, eventually_map.2 (eventually_bind.2 (.of_forall fun M => eventually_map.2 (eventually_principal.2 fun t ht => ?_)))⟩
      --> M t : ℕ;  ht : t ∈ Set.Iic M
      --> ⊢ (fun x1 x2 => x1 ≤ x2) (((fun x => ‖x‖) ∘ fun p => ↑(p.2.choose n) * (↑p.1)⁻¹ ^ n) (M, t)) 1
      simp only [Function.comp_apply, norm_mul, inv_pow, norm_inv, norm_pow, Real.norm_natCast]
      --> ⊢ ↑(t.choose n) * (↑M ^ n)⁻¹ ≤ 1
      exact mul_inv_le_one_of_le₀ (mod_cast (Nat.choose_le_choose n ht).trans (M.choose_le_pow n)) (by positivity))
    --> this : ∀ (n : ℕ), Tendsto (fun x => s x.1 * (↑(x.2.choose n) * (↑x.1)⁻¹ ^ n)) wedge (𝓝 0)
    replace := tendsto_fL x z this
    --> this : Tendsto (fun i => ⟪x, (fL fun n => s i.1 * (↑(i.2.choose n) * (↑i.1)⁻¹ ^ n)) z⟫) wedge (𝓝 ⟪x, (fL fun n => 0) z⟫)
    convert (s0.mul (h φ ψ)).add (this.const_mul ⟪φ, ψ⟫) using 2
    --> x✝ : ℕ × ℕ
    --> ⊢ s x✝.1 * ⟪V x✝ φ k x, V x✝ ψ l z⟫ = s x✝.1 * (⟪V x✝ φ k x, V x✝ ψ l z⟫ - ⟪φ, ψ⟫ * G x✝ x z) + ⟪φ, ψ⟫ * ⟪x, (fL fun n => s x✝.1 * (↑(x✝.2.choose n) * (↑x✝.1)⁻¹ ^ n)) z⟫
    · rw [a, hG, inner_smul_right]; /-> ⊢ s x✝.1 * ⟪V x✝ φ k x, V x✝ ψ l z⟫ = s x✝.1 * (⟪V x✝ φ k x, V x✝ ψ l z⟫ - ⟪φ, ψ⟫ * ⟪x, (fL fun n => ↑(x✝.2.choose n) * (↑x✝.1)⁻¹ ^ n) z⟫) + ⟪φ, ψ⟫ * (s x✝.1 * ⟪x, (fL fun n => ↑(x✝.2.choose n) * (↑x✝.1)⁻¹ ^ n) z⟫) -/ ring
    --> ⊢ 0 = 0 * 0 + ⟪φ, ψ⟫ * ⟪x, (fL fun n => 0) z⟫
    · simp
  have right {x z u k l} (h : Q x (cons u z) k 0) (h' : Q x z k (l + 1)) : Q x (cons u z) k l := fun φ ψ => by
    --> u : L;  k l : ℕ;  h : Q x ((cons u) z) k 0;  h' : Q x z k (l + 1);  φ ψ : Fock L
    --> ⊢ Tendsto (fun p => ⟪V p φ k x, V p ψ l ((cons u) z)⟫ - ⟪φ, ψ⟫ * G p x ((cons u) z)) wedge (𝓝 0)
    simpa only [V1 _ _ l u z, inner_add_right, inner_smul_right, mul_zero, add_zero, add_sub_right_comm] using
      (h φ ψ).add ((small h' φ (cre u ψ)).const_mul (l : ℝ)⁻¹)
  have left {x z u k l} (h : Q (cons u x) z 0 l) (h' : Q x z (k + 1) l) : Q (cons u x) z k l := fun φ ψ => by
    --> u : L;  k l : ℕ;  h : Q ((cons u) x) z 0 l;  h' : Q x z (k + 1) l;  φ ψ : Fock L
    --> ⊢ Tendsto (fun p => ⟪V p φ k ((cons u) x), V p ψ l z⟫ - ⟪φ, ψ⟫ * G p ((cons u) x) z) wedge (𝓝 0)
    simpa only [V1 _ _ k u x, inner_add_left, real_inner_smul_left, mul_zero, add_zero, add_sub_right_comm] using
      (h φ ψ).add ((small h' (cre u φ) ψ).const_mul (k : ℝ)⁻¹)
  have all (k l) : Q x z k l := by
    induction x, z using induction₂ generalizing k l with
    --> ⊢ Q nil nil k l
    | h0 => exact fun _ _ => tendsto_const_nhds.congr fun p => by rw [V0 k, V0 l, (V2 ..).1]; /-> x✝¹ x✝ : Fock L;  p : ℕ × ℕ  ⊢ 0 = ⟪x✝¹, x✝⟫ * ⟪(sig (s p.1 • e) p.2 0) nil, (sig (s p.1 • e) p.2 0) nil⟫ - ⟪x✝¹, x✝⟫ * G p nil nil -/ simp [hG]
    --> v✝ : L;  h : ∀ (k l : ℕ), Q nil z✝ k l  ⊢ Q nil ((cons v✝) z✝) k l
    | h1 _ _ h => exact right (fun _ _ => tendsto_const_nhds.congr fun p => by
        --> x✝¹ x✝ : Fock L;  p : ℕ × ℕ
        --> ⊢ 0 = ⟪V p x✝¹ k nil, V p x✝ 0 ((cons v✝) z✝)⟫ - ⟪x✝¹, x✝⟫ * G p nil ((cons v✝) z✝)
        rw [V0, (V2 ..).1]; simp [hG, sig_cons, inner_sum, inner_cre_right]) (h _ _)
    --> u✝ : L;  h : ∀ (z : Free L) (k l : ℕ), Q x✝ z k l  ⊢ Q ((cons u✝) x✝) nil k l
    | h2 _ _ h => exact left (fun _ _ => tendsto_const_nhds.congr fun p => by
        --> h : ∀ (z : Free L) (k l : ℕ), Q x✝² z k l;  x✝¹ x✝ : Fock L;  p : ℕ × ℕ
        --> ⊢ 0 = ⟪V p x✝¹ 0 ((cons u✝) x✝²), V p x✝ l nil⟫ - ⟪x✝¹, x✝⟫ * G p ((cons u✝) x✝²) nil
        rw [V0, (V2 ..).1]; simp [hG, sig_cons, sum_inner, inner_cre_left]) (h _ _ _)
    | h3 u x h v z h' =>
      --> u : L;  h : ∀ (z : Free L) (k l : ℕ), Q x z k l;  v : L;  h' : ∀ (k l : ℕ), Q ((cons u) x) z k l
      --> ⊢ Q ((cons u) x) ((cons v) z) k l
      refine right (left (fun φ ψ => ?_) (h _ _ _)) (h' _ _)
      --> φ ψ : Fock L
      --> ⊢ Tendsto (fun p => ⟪V p φ 0 ((cons u) x), V p ψ 0 ((cons v) z)⟫ - ⟪φ, ψ⟫ * G p ((cons u) x) ((cons v) z)) wedge (𝓝 0)
      simp only [V2, ← mul_sub]
      --> ⊢ Tendsto (fun p => ⟪φ, ψ⟫ * (⟪(sig (s p.1 • e) p.2 0) ((cons u) x), (sig (s p.1 • e) p.2 0) ((cons v) z)⟫ - G p ((cons u) x) ((cons v) z))) wedge (𝓝 0)
      refine mul_zero ⟪φ, ψ⟫ ▸ .const_mul _ (tendsto_wedge (h z 2 2 (cre u vac) (cre v vac)) (by simp [sig_cons, hG]) fun M t => ?_)
      --> M t : ℕ
      --> ⊢ ⟪(sig (s (M, t + 1).1 • e) (M, t + 1).2 0) ((cons u) x), (sig (s (M, t + 1).1 • e) (M, t + 1).2 0) ((cons v) z)⟫ - G (M, t + 1) ((cons u) x) ((cons v) z) = ⟪(sig (s (M, t).1 • e) (M, t).2 0) ((cons u) x), (sig (s (M, t).1 • e) (M, t).2 0) ((cons v) z)⟫ - G (M, t) ((cons u) x) ((cons v) z) + (⟪V (M, t) ((cre u) vac) 2 x, V (M, t) ((cre v) vac) 2 z⟫ - ⟪(cre u) vac, (cre v) vac⟫ * G (M, t) x z) / ↑M
      have a (c : ℝ) (b b' : ℕ → ℝ) : fL (fun n => b n * c + b' n) z = c • fL b z + fL b' z := by
        clear * -; induction z generalizing b b' <;> simp [*] <;> module
      have b (x u) : ann (e t u) (sig (s M • e) t 0 x) = 0 := (V2 (M, t) φ ψ x z).2 u
      simp only [sig_succ, sig_cons' _ _ _ _ 1, hV, hG, fL_cons, inner_cons_cons, Nat.choose_succ_succ', Nat.cast_add, add_mul,
        pow_succ, ← mul_assoc, a, inner_add_left, inner_add_right, real_inner_smul_left, inner_smul_right, Pi.smul_apply,
        LinearMap.smul_apply, cre_smul, Γ_cre, Γ_vac, cre_tmul, vac_tmul, inner_cre_left _ _ (sig _ _ 0 _), b,
        inner_cre_right _ (sig _ _ 0 _), inner_zero_left, inner_zero_right, inner_cre_cre u, ann_vac, inner_vac_vac]
      have : (M : ℝ)⁻¹ = s M ^ 2 := by rw [hs, Real.sq_sqrt (by positivity)]
      rw [div_eq_mul_inv, this]; ring
    --> a : ∀ (k l : ℕ), Q x✝ z✝ k l;  b : ∀ (k l : ℕ), Q x'✝ z✝ k l  ⊢ Q (x✝ + x'✝) z✝ k l
    | al _ _ _ a b => intro φ ψ; /-> φ ψ : Fock L  ⊢ Tendsto (fun p => ⟪V p φ k (x✝ + x'✝), V p ψ l z✝⟫ - ⟪φ, ψ⟫ * G p (x✝ + x'✝) z✝) wedge (𝓝 0) -/ simpa [hV, hG, mul_add, add_sub_add_comm] using (a k l φ ψ).add (b k l φ ψ)
    --> a : ∀ (k l : ℕ), Q x✝ z✝ k l;  b : ∀ (k l : ℕ), Q x✝ z'✝ k l  ⊢ Q x✝ (z✝ + z'✝) k l
    | ar _ _ _ a b => intro φ ψ; /-> φ ψ : Fock L  ⊢ Tendsto (fun p => ⟪V p φ k x✝, V p ψ l (z✝ + z'✝)⟫ - ⟪φ, ψ⟫ * G p x✝ (z✝ + z'✝)) wedge (𝓝 0) -/ simpa [hV, hG, mul_add, add_sub_add_comm] using (a k l φ ψ).add (b k l φ ψ)
    --> c : ℝ;  a : ∀ (k l : ℕ), Q x✝ z✝ k l  ⊢ Q (c • x✝) z✝ k l
    | sl c _ _ a => intro φ ψ; /-> φ ψ : Fock L  ⊢ Tendsto (fun p => ⟪V p φ k (c • x✝), V p ψ l z✝⟫ - ⟪φ, ψ⟫ * G p (c • x✝) z✝) wedge (𝓝 0) -/ simpa [hV, hG, mul_sub, mul_left_comm c] using (a k l φ ψ).const_mul c
    --> c : ℝ;  a : ∀ (k l : ℕ), Q x✝ z✝ k l  ⊢ Q x✝ (c • z✝) k l
    | sr _ c _ a => intro φ ψ; /-> φ ψ : Fock L  ⊢ Tendsto (fun p => ⟪V p φ k x✝, V p ψ l (c • z✝)⟫ - ⟪φ, ψ⟫ * G p x✝ (c • z✝)) wedge (𝓝 0) -/ simpa [hV, hG, mul_sub, mul_left_comm c] using (a k l φ ψ).const_mul c
  simpa [V2, hG] using ((all 0 0 vac vac).comp (show Tendsto (fun M => (M, M)) atTop wedge from
    fun _ h => Eventually.mono (f := atTop) h fun M h => h (le_refl M))).add (tendsto_fL x z fun n =>
    ProbabilityTheory.tendsto_choose_mul_pow_atTop (p := fun M => (M : ℝ)⁻¹) (r := 1) n
      (tendsto_nhds_of_eventually_eq ((eventually_ne_atTop 0).mono (by simp +contextual))))

variable (e) (M : ℕ)

/-- The uniform label. -/
def avg : L →ₗ[ℝ] D := ∑ t ∈ range (M + 1), √((M + 1 : ℕ) : ℝ)⁻¹ • e t

def path : Free L →ₗ[ℝ] Fock D := sig (√((M + 1 : ℕ) : ℝ)⁻¹ • e) (M + 1) 0

theorem avg_apply : avg e M u = ∑ t ∈ range (M + 1), √((M + 1 : ℕ) : ℝ)⁻¹ • e t u := LinearMap.sum_apply ..

theorem cre_path : cre (avg e M f) (path e M x) = path e M (ins f x) := by simp [path, sig_ins, avg]

variable {e}

theorem dΓ_path {A : L →ₗ[ℝ] L} {B : D →ₗ[ℝ] D} (h : ∀ t u, B (e t u) = e t (A u)) : dΓ B (path e M x) = path e M (dT A x) :=
  dΓ_sig _ _ _ (by simp [h])

theorem Γ_path {A : L →ₗ[ℝ] L} {B : D →ₗ[ℝ] D} (h : ∀ t u, B (e t u) = e t (A u)) : Γ B (path e M x) = path e M (map A x) :=
  Γ_sig _ _ _ (by simp [h])

theorem map_avg {A : L →ₗ[ℝ] L} {B : D →ₗ[ℝ] D} (h : ∀ t u, B (e t u) = e t (A u)) (M u) : B (avg e M u) = avg e M (A u) := by
  simp only [avg_apply, map_sum, map_smul, h]

include he

theorem inner_avg : ⟪avg e M f, avg e M u⟫ = ⟪f, u⟫ := by
  simp only [avg_apply, inner_sum, sum_inner, real_inner_smul_left, inner_smul_right, he, mul_ite, mul_zero, sum_ite_eq',
    sum_ite_mem, inter_self, sum_const, card_range, nsmul_eq_mul]
  --> ⊢ ↑(M + 1) * (√(↑(M + 1))⁻¹ * (√(↑(M + 1))⁻¹ * ⟪f, u⟫)) = ⟪f, u⟫
  rw [← mul_assoc √_, Real.mul_self_sqrt (by positivity), mul_inv_cancel_left₀ (by positivity)]

theorem tendsto_path {z : Free L} {m : ℕ} (h : z ∈ len m) :
    Tendsto (fun M => ⟪path e M x, path e M z⟫) atTop (𝓝 ((m.factorial : ℝ)⁻¹ * ⟪x, z⟫)) := by
  rw [← inner_smul_right, ← h fun n => (n.factorial : ℝ)⁻¹]
  --> ⊢ Tendsto (fun M => ⟪(path e M) x, (path e M) z⟫) atTop (𝓝 ⟪x, (fL fun n => (↑n.factorial)⁻¹) z⟫)
  exact (tendsto_sig x z he fun _ => rfl).comp (tendsto_add_atTop_nat 1)

end Fock.Free
end
end

section -- Fock.Parts
/-! The operators 1, P, H of one element, compressed to words. -/

open scoped RealInnerProductSpace
open Filter Topology Finset

noncomputable section
set_option maxHeartbeats 400000

namespace Fock
open Free
open Word (oneOp)

variable {L D : Type} [NormedAddCommGroup L] [InnerProductSpace ℝ L] [OneBody L]
  [NormedAddCommGroup D] [InnerProductSpace ℝ D] [OneBody D] {s : Ch → L}

/-- The terms with given numbers of creation and annihilation operators; `ν` is 0 for polynomials and 1 for words. -/
def parts {V : Type} [AddCommGroup V] [Module ℝ V] (d : (L →ₗ[ℝ] L) → V →ₗ[ℝ] V) (c a : L → V →ₗ[ℝ] V) (ν : ℝ) (s : Ch → L)
    (x : V) : Ch → ℕ → ℕ → V
  | .S, 0, 0 => x
  | .P i, 0, 0 => d (mom i) x
  | .P i, 1, 0 => c (s (.P i)) x
  | .P i, 0, 1 => a (s (.P i)) x
  | .H, 0, 0 => d .id x + ∑ i, d (mom i) (d (mom i) x)
  | .H, 1, 0 => c (s .H) x + (2 : ℝ) • ∑ i, c (s (.P i)) (d (mom i) x)
  | .H, 0, 1 => a (s .H) x + (2 : ℝ) • ∑ i, d (mom i) (a (s (.P i)) x)
  | .H, 2, 0 => ∑ i, c (s (.P i)) (c (s (.P i)) x)
  | .H, 0, 2 => ∑ i, a (s (.P i)) (a (s (.P i)) x)
  | .H, 1, 1 => (2 : ℝ) • ∑ i, (a (s (.P i)) (c (s (.P i)) x) + -⟪s (.P i), s (.P i)⟫ • (x + ν • d .id x))
  | _, _, _ => 0

theorem Op_eq_parts (φ : Fock L) (μ : Ch) : Op s 0 μ φ = ∑ cr ∈ range 3, ∑ an ∈ range 3, parts dΓ cre ann 0 s φ μ cr an := by
  simp only [sum_range_succ, sum_range_zero]
  --> ⊢ (Op s 0 μ) φ = 0 + (0 + parts dΓ cre ann 0 s φ μ 0 0 + parts dΓ cre ann 0 s φ μ 0 1 + parts dΓ cre ann 0 s φ μ 0 2) + (0 + parts dΓ cre ann 0 s φ μ 1 0 + parts dΓ cre ann 0 s φ μ 1 1 + parts dΓ cre ann 0 s φ μ 1 2) + (0 + parts dΓ cre ann 0 s φ μ 2 0 + parts dΓ cre ann 0 s φ μ 2 1 + parts dΓ cre ann 0 s φ μ 2 2)
  cases μ <;> dsimp only [parts] <;> simp only [dΓ_id, Op_S, Op_P, Op_H, Ham_apply, ann_cre, zero_smul, add_zero,
    neg_smul, add_neg_cancel_right, sum_add_distrib, ← smul_sum] <;> module

def wparts (s : Ch → L) (w : Free L) : Ch → ℕ → ℕ → Free L := parts dT ins del 1 s w

theorem wparts_nil (hs : s .S = 0) (cr an : ℕ) (μ : Ch) : wparts s nil μ cr an =
    (if cr = 0 ∧ an = 0 then if μ.deg = 0 then nil else 0 else 0) +
    if cr = 0 then 0 else fuse (fun α β => Free.cons (s β) (wparts s nil α (cr - 1) an)) μ := by
  cases μ <;> simp only [fuse, hs, LinearMap.map_zero₂, Ch.deg] <;> rcases cr with _ | _ | _ | _ <;> rcases an with _ | _ | _ | _ <;>
  dsimp <;> delta wparts parts <;> simp only [LinearMap.map_zero, ins_nil, del_nil, dT_nil, ins_cons, del_cons, smul_zero, sum_const_zero,
    add_zero, zero_add, neg_smul, add_neg_cancel, sum_add_distrib, two_smul]

theorem wparts_cons (hs : s .S = 0) (u : L) (w : Free L) (cr an : ℕ) (μ : Ch) : wparts s (Free.cons u w) μ cr an =
    fuse (fun α β => Free.cons (oneOp β u) (wparts s w α cr an)) μ +
    (if an = 0 then 0 else fuse (fun α β => ⟪s β, u⟫ • wparts s w α cr (an - 1)) μ) +
    if cr = 0 then 0 else fuse (fun α β => Free.cons (s β) (wparts s (Free.cons u w) α (cr - 1) an)) μ := by
  cases μ <;> simp only [fuse, oneOp, hs, LinearMap.map_zero₂, inner_zero_left, zero_smul, zero_add, LinearMap.add_apply,
    LinearMap.id_apply, ksq_apply, LinearMap.map_add₂, LinearMap.map_sum₂] <;>
  rcases cr with _ | _ | _ | _ <;> rcases an with _ | _ | _ | _ <;> dsimp <;> delta wparts parts <;>
  simp only [dT_cons, ins_cons, del_cons, LinearMap.map_add, LinearMap.map_smul, LinearMap.map_zero, map_sum, LinearMap.id_apply,
    sum_const_zero, smul_zero, add_zero, one_smul, smul_add, sum_add_distrib, neg_smul, LinearMap.map_neg, sum_neg_distrib] <;> module

/-- Orthogonal copies of the one-body space. -/
structure IsLabels (e : ℕ → L →ₗ[ℝ] D) : Prop where
  protected inner t t' u v : ⟪e t u, e t' v⟫ = if t = t' then ⟪u, v⟫ else 0
  protected mom j t u : mom j (e t u) = e t (mom j u)
  protected par t u : par (e t u) = e t (par u)

variable {e : ℕ → L →ₗ[ℝ] D} {c : ℝ} {m : ℕ} {w z : Free L} {ξ ζ : ℕ → Fock D}

/-- Against words, `ξ` tends to `c • w`. -/
structure Lim (e : ℕ → L →ₗ[ℝ] D) (c : ℝ) (m : ℕ) (w : Free L) (ξ : ℕ → Fock D) : Prop where
  mem : w ∈ len m
  isOver M : IsOver {g | ∃ t u, e t u = g} (ξ M)
  lim z : Tendsto (fun M => ⟪path e M z, ξ M⟫) atTop (𝓝 (c * ⟪z, w⟫))

namespace Lim
omit [OneBody L] [OneBody D]

protected theorem zero : Lim e c m 0 fun _ => 0 := ⟨zero_mem _, fun _ => .zero, by simp⟩

protected theorem add (h : Lim e c m w ξ) (k : Lim e c m z ζ) : Lim e c m (w + z) fun M => ξ M + ζ M :=
  ⟨add_mem h.1 k.1, fun M => (h.2 M).add (k.2 M), fun z => by simpa only [inner_add_right, mul_add] using (h.3 z).add (k.3 z)⟩

protected theorem smul (h : Lim e c m w ξ) (a : ℝ) : Lim e c m (a • w) fun M => a • ξ M :=
  ⟨Submodule.smul_mem _ _ h.1, fun M => (h.2 M).smul a, fun z => by
    --> ⊢ Tendsto (fun M => ⟪(path e M) z, a • ξ M⟫) atTop (𝓝 (c * ⟪z, a • w⟫))
    simpa only [inner_smul_right, mul_left_comm a] using (h.3 z).const_mul a⟩

protected theorem sum {w : Fin 3 → Free L} {ξ : Fin 3 → ℕ → Fock D} (h : ∀ i, Lim e c m (w i) (ξ i)) :
    Lim e c m (∑ i, w i) fun M => ∑ i, ξ i M := by simpa only [Fin.sum_univ_three] using ((h 0).add (h 1)).add (h 2)

protected theorem ann (h : Lim e c m w ξ) (f : L) : Lim e c (m - 1) (del f w) fun M => ann (avg e M f) (ξ M) :=
  ⟨del_mem f h.1, fun M => (h.2 M).ann _, fun z => by simpa only [inner_ann_right, cre_path, inner_ins] using h.3 (ins f z)⟩

protected theorem dΓ (h : Lim e c m w ξ) (A : L →ₗ[ℝ] L) (B : D →ₗ[ℝ] D) (hA : ∀ u v, ⟪A u, v⟫ = ⟪u, A v⟫)
    (hB : ∀ u v, ⟪B u, v⟫ = ⟪u, B v⟫) (k : ∀ t u, B (e t u) = e t (A u)) : Lim e c m (dT A w) fun M => dΓ B (ξ M) :=
  ⟨dT_mem A h.1, fun M => (h.2 M).dΓ fun _ ⟨t, u, h⟩ => ⟨t, _, h ▸ (k t u).symm⟩, fun z => by
    --> ⊢ Tendsto (fun M => ⟪(path e M) z, (dΓ B) (ξ M)⟫) atTop (𝓝 (c * ⟪z, (dT A) w⟫))
    simpa only [← inner_dΓ_left hB, dΓ_path _ _ k, inner_dT hA] using h.3 (dT A z)⟩

end Lim

theorem IsLabels.lim (he : IsLabels e) (h : w ∈ len m) : Lim e (m.factorial : ℝ)⁻¹ m w fun M => path e M w :=
  ⟨h, fun _ => isOver_sig _ _ _ fun t _ u => ⟨t, _, (e t).map_smul _ u⟩, fun z => tendsto_path z he.1 h⟩

theorem IsLabels.lim_parts (he : IsLabels e) (h : w ∈ len m) (μ : Ch) (cr an : ℕ) :
    Lim e ((m + cr).factorial : ℝ)⁻¹ (m + cr - an) (wparts s w μ cr an)
      fun M => parts dΓ cre ann 0 (fun β => avg e M (s β)) (path e M w) μ cr an := by
  have a := he.lim h
  --> a : Lim e (↑m.factorial)⁻¹ m w fun M => (path e M) w
  have P {c m w ξ} (h : Lim e c m w ξ) (i) := h.dΓ _ _ (inner_mom_left i) (inner_mom_left i) (he.mom i)
  --> P : ∀ {c : ℝ} {m : ℕ} {w : Free L} {ξ : ℕ → Fock D}, Lim e c m w ξ → ∀ (i : Fin 3), Lim e c m ((dT (mom i)) w) fun M => (dΓ (mom i)) (ξ M)
  unfold wparts
  --> ⊢ Lim e (↑(m + cr).factorial)⁻¹ (m + cr - an) (parts dT ins del 1 s w μ cr an) …
  fun_cases parts dT ins del 1 s w μ cr an
  --> ⊢ Lim e (↑(m + 0).factorial)⁻¹ (m + 0 - 0) w fun M => parts dΓ cre ann 0 (fun β => (avg e M) (s β)) ((path e M) w) Ch.S 0 0
  any_goals simp only [parts, cre_path, inner_avg (he := he.1)]
  --> ⊢ Lim e (↑(m + 0).factorial)⁻¹ (m + 0 - 0) w fun M => (path e M) w
  · exact a
  --> i✝ : Fin 3
  --> ⊢ Lim e (↑(m + 0).factorial)⁻¹ (m + 0 - 0) ((dT (mom i✝)) w) fun M => (dΓ (mom i✝)) ((path e M) w)
  · exact P a _
  --> i✝ : Fin 3
  --> ⊢ Lim e (↑(m + 1).factorial)⁻¹ (m + 1 - 0) ((ins (s (Ch.P i✝))) w) fun M => (path e M) ((ins (s (Ch.P i✝))) w)
  · exact he.lim (ins_mem _ h)
  --> i✝ : Fin 3
  --> ⊢ Lim e (↑(m + 0).factorial)⁻¹ (m + 0 - 1) ((del (s (Ch.P i✝))) w) fun M => (ann ((avg e M) (s (Ch.P i✝)))) ((path e M) w)
  · exact a.ann _
  --> ⊢ Lim e (↑(m + 0).factorial)⁻¹ (m + 0 - 0) ((dT LinearMap.id) w + ∑ i, (dT (mom i)) ((dT (mom i)) w)) fun M => (dΓ LinearMap.id) ((path e M) w) + ∑ i, (dΓ (mom i)) ((dΓ (mom i)) ((path e M) w))
  · exact (a.dΓ .id .id (fun _ _ => rfl) (fun _ _ => rfl) fun _ _ => rfl).add (.sum fun i => P (P a i) i)
  --> ⊢ Lim e (↑(m + 1).factorial)⁻¹ (m + 1 - 0) ((ins (s Ch.H)) w + 2 • ∑ i, (ins (s (Ch.P i))) ((dT (mom i)) w)) fun M => (path e M) ((ins (s Ch.H)) w) + 2 • ∑ x, (cre ((avg e M) (s (Ch.P x)))) ((dΓ (mom x)) ((path e M) w))
  · simp only [dΓ_path _ _ (he.mom _), cre_path]
    --> ⊢ Lim e (↑(m + 1).factorial)⁻¹ (m + 1 - 0) … fun M => (path e M) ((ins (s Ch.H)) w) + 2 • ∑ x, (path e M) ((ins (s (Ch.P x))) ((dT (mom x)) w))
    exact (he.lim (ins_mem _ h)).add (.smul (.sum fun i => he.lim (ins_mem _ (dT_mem _ h))) _)
  --> ⊢ Lim e (↑(m + 0).factorial)⁻¹ (m + 0 - 1) ((del (s Ch.H)) w + 2 • ∑ i, (dT (mom i)) ((del (s (Ch.P i))) w)) fun M => (ann ((avg e M) (s Ch.H))) ((path e M) w) + 2 • ∑ x, (dΓ (mom x)) ((ann ((avg e M) (s (Ch.P x)))) ((path e M) w))
  · exact (a.ann _).add (.smul (.sum fun i => P (a.ann _) i) _)
  --> ⊢ Lim e (↑(m + 2).factorial)⁻¹ (m + 2 - 0) (∑ i, (ins (s (Ch.P i))) ((ins (s (Ch.P i))) w)) fun M => ∑ x, (path e M) ((ins (s (Ch.P x))) ((ins (s (Ch.P x))) w))
  · exact .sum fun i => he.lim (ins_mem _ (ins_mem _ h))
  --> ⊢ Lim e (↑(m + 0).factorial)⁻¹ (m + 0 - 2) (∑ i, (del (s (Ch.P i))) ((del (s (Ch.P i))) w)) fun M => ∑ x, (ann ((avg e M) (s (Ch.P x)))) ((ann ((avg e M) (s (Ch.P x)))) ((path e M) w))
  · exact .sum fun i => (a.ann _).ann _
  --> ⊢ Lim e (↑(m + 1).factorial)⁻¹ (m + 1 - 1) (2 • ∑ i, ((del (s (Ch.P i))) ((ins (s (Ch.P i))) w) + -⟪s (Ch.P i), s (Ch.P i)⟫ • (w + 1 • (dT LinearMap.id) w))) fun M => 2 • ∑ x, ((ann ((avg e M) (s (Ch.P x)))) ((path e M) ((ins (s (Ch.P x))) w)) + -⟪s (Ch.P x), s (Ch.P x)⟫ • ((path e M) w + 0 • (dΓ LinearMap.id) ((path e M) w)))
  · refine .smul (.sum fun i => ((he.lim (ins_mem _ h)).ann _).add (.smul ?_ _)) _
    --> i : Fin 3
    --> ⊢ Lim e (↑(m + 1).factorial)⁻¹ (m + 1 - 1) (w + 1 • (dT LinearMap.id) w) fun M => (path e M) w + …
    simp only [zero_smul, add_zero, one_smul, dT_len h]
    --> ⊢ Lim e (↑(m + 1).factorial)⁻¹ (m + 1 - 1) (w + ↑m • w) fun M => (path e M) w
    refine ⟨(a.add (a.smul _)).1, a.2, fun z => ?_⟩
    --> z : Free L
    --> ⊢ Tendsto (fun M => ⟪(path e M) z, (path e M) w⟫) atTop (𝓝 ((↑(m + 1).factorial)⁻¹ * ⟪z, w + ↑m • w⟫))
    convert a.3 z using 2
    --> ⊢ (↑(m + 1).factorial)⁻¹ * ⟪z, w + ↑m • w⟫ = (↑m.factorial)⁻¹ * ⟪z, w⟫
    rw [inner_add_right, inner_smul_right, Nat.factorial_succ]; push_cast; field_simp; /-> ⊢ ⟪z, w⟫ * (1 + ↑m) = (↑m + 1) * ⟪z, w⟫ -/ ring
  --> x✝⁹ : μ = Ch.S → cr = 0 → an = 0 → False;  x✝⁸ : ∀ (i : Fin 3), μ = Ch.P i → cr = 0 → an = 0 → False
  --> x✝⁷ : ∀ (i : Fin 3), μ = Ch.P i → cr = 1 → an = 0 → False
  --> x✝⁶ : ∀ (i : Fin 3), μ = Ch.P i → cr = 0 → an = 1 → False;  x✝⁵ : μ = Ch.H → cr = 0 → an = 0 → False
  --> x✝⁴ : μ = Ch.H → cr = 1 → an = 0 → False;  x✝³ : μ = Ch.H → cr = 0 → an = 1 → False
  --> x✝² : μ = Ch.H → cr = 2 → an = 0 → False;  x✝¹ : μ = Ch.H → cr = 0 → an = 2 → False
  --> x✝ : μ = Ch.H → cr = 1 → an = 1 → False  ⊢ Lim e (↑(m + cr).factorial)⁻¹ (m + cr - an) 0 fun M => 0
  · exact .zero

end Fock
end
end

section -- Fock.Layer
/-! Adding one element to a matrix product state, and to the sequence of polynomials that it stands for. -/

open scoped RealInnerProductSpace
open Filter Topology Finset

noncomputable section
set_option maxHeartbeats 400000

namespace Fock
open Free (len path avg)
open Word

variable {D D' : Type} [NormedAddCommGroup D] [InnerProductSpace ℝ D] [OneBody D]
  [NormedAddCommGroup D'] [InnerProductSpace ℝ D'] [OneBody D']

variable (D) in
/-- An invariant subspace, with its inclusion `i` and orthogonal projection `r`. -/
structure Layer : Type 1 where
  V : Type
  [grp : NormedAddCommGroup V]
  [ips : InnerProductSpace ℝ V]
  [ob : OneBody V]
  i : V →ₗ[ℝ] D
  r : D →ₗ[ℝ] V
  r_i u : r (i u) = u
  inner_i v u : ⟪v, i u⟫ = ⟪r v, u⟫
  mom_i j u : mom j (i u) = i (mom j u)
  par_i u : par (i u) = i (par u)

attribute [instance] Layer.grp Layer.ips Layer.ob

theorem exists_layer (p : D →ₗ[ℝ] D) (h1 : ∀ u, p (p u) = p u) (h2 : ∀ u v, ⟪p u, v⟫ = ⟪u, p v⟫)
    (h3 : ∀ u j, mom j (p u) = p (mom j u)) (h4 : ∀ u, par (p u) = p (par u)) : ∃ A : Layer D, ∀ u, A.i (A.r u) = p u := by
  obtain ⟨V, hV⟩ : ∃ V : Submodule ℝ D, ∀ u, u ∈ V ↔ p u = u := ⟨p.eqLocus .id, fun _ => .rfl⟩
  let _ : OneBody V := ⟨fun j => (mom j).restrict (by simp +contextual only [hV, ← h3, implies_true]),
    par.restrict (by simp +contextual only [hV, ← h4, implies_true]), fun j u v => inner_mom_left j u.1 v,
    fun i j u => Subtype.ext (mom_comm i j u.1), fun u v => inner_par_left u.1 v, fun u => Subtype.ext (par_par u.1),
    fun j u => Subtype.ext (par_mom j u.1)⟩
  exact ⟨⟨V, V.subtype, p.codRestrict V fun u => (hV _).2 (h1 u), fun u => Subtype.ext ((hV _).1 u.2),
    fun v u => ((h2 v u).trans (congrArg _ ((hV _).1 u.2))).symm, fun _ _ => rfl, fun _ => rfl⟩, fun _ => rfl⟩

def Word.supp (k j : ℕ) : Submodule ℝ (Mid D) := ⨅ (μ : Ch) (cr) (an) (_ : j < an ∨ μ.deg < k * cr + k * an), (obs μ cr an).ker

theorem Word.supp_rules {s : Ch → D} {k : ℕ} (hs : ∀ β : Ch, β.deg < k → s β = 0) :
    (∀ X, enter s X ∈ supp k 0) ∧ ∀ j u, ∀ X ∈ supp k j, push s u X ∈ supp k (j + 1) := by
  have a {X : Ch → Ch → Word D} {μ : Ch} (h : ∀ α β : Ch, α.deg + β.deg = μ.deg → X α β = 0) : fuse X μ = 0 := by
    rcases μ with _ | j | _
    --> h : ∀ (α β : Ch), α.deg + β.deg = Ch.S.deg → X α β = 0  ⊢ fuse X Ch.S = 0
    exacts [h _ _ rfl, by rw [fuse, h _ .S rfl, h .S (.P j) rfl, add_zero],
      by simp [fuse, h .H .S rfl, h .S .H rfl, fun j => h (.P j) (.P j) rfl]]
  have b {n} {X : Ch → Ch → Word D} {μ : Ch} (h0 : ∀ α β, s β = 0 → X α β = 0)
      (h : ∀ α β : Ch, n ≠ 0 → k * n = k * (n - 1) + k → α.deg + k ≤ μ.deg → X α β = 0) : (if n = 0 then 0 else fuse X μ) = 0 := by
    cases n
    --> h : ∀ (α β : Ch), 0 ≠ 0 → k * 0 = k * (0 - 1) + k → α.deg + k ≤ μ.deg → X α β = 0
    --> ⊢ (if 0 = 0 then 0 else fuse X μ) = 0
    exacts [rfl, a fun α β _ => (lt_or_ge _ _).elim (h0 _ _ ∘ hs β) fun _ => h α β (by omega) rfl (by omega)]
  simp only [supp, Submodule.mem_iInf, LinearMap.mem_ker, show ∀ μ cr an (X : Mid D), obs μ cr an X = X μ cr an by intros; /-> μ✝ : Ch;  X✝ : Mid D  ⊢ (obs μ✝ cr✝ an✝) X✝ = X✝ μ✝ cr✝ an✝ -/ rfl]
  --> ⊢ (∀ (X : Ch → Word D) (i : Ch) (i_1 i_2 : ℕ), 0 < i_2 ∨ i.deg < k * i_1 + k * i_2 → (enter s) X i i_1 i_2 = 0) ∧ ∀ (j : ℕ) (u : D) (X : Mid D), (∀ (i : Ch) (i_1 i_2 : ℕ), j < i_2 ∨ i.deg < k * i_1 + k * i_2 → X i i_1 i_2 = 0) → ∀ (i : Ch) (i_1 i_2 : ℕ), j + 1 < i_2 ∨ i.deg < k * i_1 + k * i_2 → (push s u) X i i_1 i_2 = 0
  refine ⟨fun X μ cr an h => ?_, fun j u X hX μ cr an h => ?_⟩ <;> induction cr using Nat.strong_induction_on generalizing μ <;>
    rename_i cr ih
  --> X : Ch → Word D;  an cr : ℕ
  --> ih : ∀ m < cr, ∀ (μ : Ch), 0 < an ∨ μ.deg < k * m + k * an → (enter s) X μ m an = 0;  μ : Ch
  --> h : 0 < an ∨ μ.deg < k * cr + k * an  ⊢ (enter s) X μ cr an = 0
  · rw [enter_apply, if_neg (by rintro ⟨rfl, rfl⟩; omega), b (by simp +contextual), add_zero]
    --> ⊢ ∀ (α β : Ch), cr ≠ 0 → k * cr = k * (cr - 1) + k → α.deg + k ≤ μ.deg → (app (s β)) ((enter s) X α (cr - 1) an) = 0
    intros; /-> a✝² : cr ≠ 0;  a✝¹ : k * cr = k * (cr - 1) + k;  a✝ : α✝.deg + k ≤ μ.deg  ⊢ (app (s β✝)) ((enter s) X α✝ (cr - 1) an) = 0 -/ rw [ih _ (by omega) _ (by omega), LinearMap.map_zero]
  --> j : ℕ;  u : D;  X : Mid D
  --> hX : ∀ (i : Ch) (i_1 i_2 : ℕ), j < i_2 ∨ i.deg < k * i_1 + k * i_2 → X i i_1 i_2 = 0;  an cr : ℕ
  --> ih : ∀ m < cr, ∀ (μ : Ch), j + 1 < an ∨ μ.deg < k * m + k * an → (push s u) X μ m an = 0;  μ : Ch
  --> h : j + 1 < an ∨ μ.deg < k * cr + k * an  ⊢ (push s u) X μ cr an = 0
  · rw [push_apply, a, b (by simp +contextual), b (by simp +contextual), add_zero, add_zero] <;> intros
    --> a✝² : cr ≠ 0;  a✝¹ : k * cr = k * (cr - 1) + k;  a✝ : α✝.deg + k ≤ μ.deg
    --> ⊢ (app (s β✝)) ((push s u) X α✝ (cr - 1) an) = 0
    · rw [ih _ (by omega) _ (by omega), LinearMap.map_zero]
    --> a✝² : an ≠ 0;  a✝¹ : k * an = k * (an - 1) + k;  a✝ : α✝.deg + k ≤ μ.deg
    --> ⊢ ⟪s β✝, u⟫ • X α✝ cr (an - 1) = 0
    · rw [hX _ _ _ (by omega), smul_zero]
    --> a✝ : α✝.deg + β✝.deg = μ.deg  ⊢ (app ((oneOp β✝) u)) (X α✝ cr an) = 0
    · rw [hX _ _ _ (by omega), LinearMap.map_zero]

variable (D D') in
/-- Words, with the polynomials that they stand for. -/
abbrev Model := Submodule ℝ (Word D × (ℕ → Fock D'))

variable (e : ℕ → D →ₗ[ℝ] D') (U : Set D) (R : Model D D')

/-- Weak limits that have no phonons in `U`. -/
def Model.weak : Model D D' where
  carrier := {p | (∀ u z, ⟪p.1, app u z⟫ = 0) ∧ (∀ u ∈ U, ∀ t M, ann (e t u) (p.2 M) = 0) ∧ (∃ ρ, (p.1, ρ) ∈ R) ∧
    ∀ q ∈ R, Tendsto (fun M => ⟪q.2 M, p.2 M⟫) atTop (𝓝 ⟪q.1, p.1⟫)}
  zero_mem' := ⟨by simp, by simp, ⟨0, R.zero_mem⟩, by simp⟩
  add_mem' := fun ⟨a, b, ⟨_, c⟩, d⟩ ⟨a', b', ⟨_, c'⟩, d'⟩ => ⟨by simp [inner_add_left, a, a'], by simp +contextual [b, b'],
    ⟨_, (R.add_mem c c' :)⟩, fun q h => by simpa [inner_add_right] using (d q h).add (d' q h)⟩
  smul_mem' := fun k _ ⟨a, b, ⟨_, c⟩, d⟩ => ⟨by simp [inner_smul_left, a], by simp +contextual [b],
    ⟨_, (R.smul_mem k c :)⟩, fun q h => by simpa [inner_smul_right] using (d q h).const_mul k⟩

omit [OneBody D] [OneBody D'] in
theorem tendsto_span {S : Set (Word D × (ℕ → Fock D'))} {x : Word D} {χ : ℕ → Fock D'}
    (h : ∀ q ∈ S, Tendsto (fun M => ⟪q.2 M, χ M⟫) atTop (𝓝 ⟪q.1, x⟫)) (q) (hq : q ∈ Submodule.span ℝ S) :
    Tendsto (fun M => ⟪q.2 M, χ M⟫) atTop (𝓝 ⟪q.1, x⟫) :=
  Submodule.span_induction h (by simp) (fun _ _ _ _ a b => by simpa [inner_add_left] using a.add b)
    (fun k _ _ a => by simpa [inner_smul_left] using a.const_mul k) hq

def Model.closed (s : Ch → D) (κ π : ℝ) : Submodule ℝ (Ch → Word D) :=
  let op (A : ℕ → Fock D' →ₗ[ℝ] Fock D') : (ℕ → Fock D') →ₗ[ℝ] ℕ → Fock D' := .pi fun M => A M ∘ₗ .proj M
  .map (.fst ℝ _ (ℕ → Fock D')) (R.comap (.prodMap (.proj Ch.S) .id) ⊓ ((op fun _ => Γ par).eqLocus (π • .id)).comap (.snd ..) ⊓
    ⨅ μ, (R.weak e U).comap (.prodMap (.proj μ) (op fun M => Op (fun β => avg e M (s β)) κ μ)))

def Model.Stable (y : D →ₗ[ℝ] D) (y' : D' →ₗ[ℝ] D') : Prop := R ≤ R.comap ((wt y).prodMap ((Γ y').compLeft ℕ))

def Model.Creates (u : D) : Prop :=
  R ≤ (R.map (.snd ℝ _ _)).comap ((LinearMap.pi fun M => cre (avg e M u) ∘ₗ .proj M) ∘ₗ .snd ℝ _ (ℕ → Fock D'))

def Model.start : Model D D' := ℝ ∙ (nil, fun _ => vac)

variable {e U R} {s : Ch → D} {κ π ρ : ℝ} {X : Ch → Word D}

section
omit [OneBody D]

theorem Model.mem_closed : X ∈ R.closed e U s κ π ↔ ∃ χ, ((X .S, χ) ∈ R ∧ ∀ M, Γ par (χ M) = π • χ M) ∧
    ∀ μ, (X μ, fun M => Op (fun β => avg e M (s β)) κ μ (χ M)) ∈ R.weak e U :=
  ⟨fun ⟨p, h, k⟩ => k ▸ ⟨p.2, ⟨h.1.1, congrFun h.1.2⟩, fun μ => ((Submodule.mem_iInf _).1 h.2 μ :)⟩,
    fun ⟨χ, h⟩ => ⟨(X, χ), ⟨⟨h.1.1, funext h.1.2⟩, (Submodule.mem_iInf _).2 h.2⟩, rfl⟩⟩

theorem Model.addConst_mem (hR : R ≤ R.weak e U) (t : ℝ) (h : X ∈ R.closed e U s κ π) : addConst t X ∈ R.closed e U s (κ + t) π := by
  obtain ⟨χ, a, b⟩ := mem_closed.1 h
  --> χ : ℕ → Fock D';  a : (X Ch.S, χ) ∈ R ∧ ∀ (M : ℕ), (Γ par) (χ M) = π • χ M
  --> b : ∀ (μ : Ch), (X μ, fun M => (Op (fun β => (avg e M) (s β)) κ μ) (χ M)) ∈ weak e U R
  refine mem_closed.2 ⟨χ, by rwa [addConst_S], ?_⟩
  --> ⊢ ∀ (μ : Ch), ((Word.addConst t) X μ, fun M => (Op (fun β => (avg e M) (s β)) (κ + t) μ) (χ M)) ∈ weak e U R
  rintro (_ | j | _)
  --> ⊢ ((Word.addConst t) X Ch.S, fun M => (Op (fun β => (avg e M) (s β)) (κ + t) Ch.S) (χ M)) ∈ weak e U R
  · rw [addConst_S]; /-> ⊢ (X Ch.S, fun M => (Op (fun β => (avg e M) (s β)) (κ + t) Ch.S) (χ M)) ∈ weak e U R -/ exact b _
  --> j : Fin 3
  --> ⊢ ((Word.addConst t) X (Ch.P j), fun M => (Op (fun β => (avg e M) (s β)) (κ + t) (Ch.P j)) (χ M)) ∈ weak e U R
  · rw [addConst_P]; /-> ⊢ (X (Ch.P j), fun M => (Op (fun β => (avg e M) (s β)) (κ + t) (Ch.P j)) (χ M)) ∈ weak e U R -/ exact b _
  --> ⊢ ((Word.addConst t) X Ch.H, fun M => (Op (fun β => (avg e M) (s β)) (κ + t) Ch.H) (χ M)) ∈ weak e U R
  · simp only [addConst_H, Op_H, add_smul, ← add_assoc]
    --> ⊢ (X Ch.H + t • X Ch.S, fun M => (Ham fun x => (avg e M) (s (Ch.P x))) (χ M) + (cre ((avg e M) (s Ch.H))) (χ M) + (ann ((avg e M) (s Ch.H))) (χ M) + κ • χ M + t • χ M) ∈ weak e U R
    exact (add_mem (b .H) (Submodule.smul_mem _ t (hR a.1)) :)

theorem Model.init_mem : start ≤ start.weak e U ∧ init ∈ start.closed e U (fun _ => 0) 0 1 := by
  have a : (nil, fun _ => vac) ∈ (start : Model D D') := Submodule.mem_span_singleton_self _
  --> a : (nil, fun x => vac) ∈ start
  have b : (nil, fun _ => vac) ∈ start.weak e U := ⟨by simp, by simp, ⟨_, a⟩, tendsto_span (by simp)⟩
  --> b : (nil, fun x => vac) ∈ weak e U start
  refine ⟨(Submodule.span_singleton_le_iff_mem ..).2 b, mem_closed.2 ⟨_, ⟨a, by simp⟩, ?_⟩⟩
  --> ⊢ ∀ (μ : Ch), (init μ, fun M => (Op (fun β => (avg e M) 0) 0 μ) vac) ∈ weak e U start
  rintro (_ | _ | _) <;> simp [init, Op_S, Op_P, Op_H, Ham_vac, b] <;> exact zero_mem _

end

namespace Layer
variable (A : Layer D)

theorem exists_cat : ∃ Φ : Free A.V →ₗ[ℝ] Word D →ₗ[ℝ] Word D, Φ .nil = .id ∧ ∀ u w, Φ (Free.cons u w) = app (A.i u) ∘ₗ Φ w :=
  Free.isFree.fold (M := Word D →ₗ[ℝ] Word D) _ (fun u _ m => app (A.i u) ∘ₗ m) (by intros; ext; simp) (by intros; ext; /-> c✝ : ℝ;  u✝ : A.V;  x✝¹ z✝ : Free A.V;  m✝ n✝ : Word D →ₗ[ℝ] Word D;  x✝ : Word D  ⊢ (app (A.i u✝) ∘ₗ (c✝ • m✝ + n✝)) x✝ = (c✝ • app (A.i u✝) ∘ₗ m✝ + app (A.i u✝) ∘ₗ n✝) x✝ -/ simp)

def cat : Free A.V →ₗ[ℝ] Word D →ₗ[ℝ] Word D := A.exists_cat.choose

@[simp] theorem cat_nil (x) : A.cat .nil x = x := LinearMap.congr_fun A.exists_cat.choose_spec.1 x
@[simp] theorem cat_cons (u w x) : A.cat (Free.cons u w) x = app (A.i u) (A.cat w x) :=
  LinearMap.congr_fun (A.exists_cat.choose_spec.2 u w) x

attribute [irreducible] cat

theorem inner_i_i (u v) : ⟪A.i u, A.i v⟫ = ⟪u, v⟫ := by rw [A.inner_i, A.r_i]

theorem inner_cat {x' x : Word D} (h' : ∀ u z, ⟪x', app u z⟫ = 0) (h : ∀ u z, ⟪x, app u z⟫ = 0) (w' w) :
    ⟪A.cat w' x', A.cat w x⟫ = ⟪w', w⟫ * ⟪x', x⟫ := by
  simp only [real_inner_comm (app _ _)] at h
  --> h : ∀ (u : D) (z : Word D), ⟪(app u) z, x⟫ = 0
  induction w', w using Free.induction₂ <;>
    simp [*, inner_i_i, inner_add_left, inner_add_right, real_inner_smul_left, inner_smul_right, add_mul, mul_assoc]

theorem oneOp_i (β u) : oneOp β (A.i u) = A.i (oneOp β u) := by cases β <;> simp [oneOp, ksq_apply, A.mom_i]

theorem source_i (θ f) : source θ (A.i f) = fun β => A.i (source θ f β) := funext fun β => by simp only [source, oneOp_i, map_smul]

variable (t : Ch → A.V)

def spell (w : Free A.V) (X : Ch → Word D) : Mid D := fun μ cr an => fuse (fun α β => A.cat (wparts t w β cr an) (X α)) μ

def mid (G : ℝ → Submodule ℝ (Ch → Word D)) (j : ℕ) (π : ℝ) : Submodule ℝ (Mid D) :=
  .span ℝ {Y | ∃ π' ρ, ∃ X ∈ G π', ∃ w ∈ len j, Free.map par w = ρ • w ∧ π' * ρ = π ∧ A.spell t w X = Y}

variable {t} {G : ℝ → Submodule ℝ (Ch → Word D)} {Y : Mid D} {j : ℕ}

theorem enter_mem (ht : t .S = 0) (h : X ∈ G π) : enter (fun β => A.i (t β)) X ∈ A.mid t G 0 π := by
  refine Submodule.subset_span ⟨π, 1, X, h, _, Free.nil_mem, by simp, mul_one π, funext₃ fun μ cr an => ?_⟩
  --> μ : Ch;  cr an : ℕ  ⊢ A.spell t Free.nil X μ cr an = (enter fun β => A.i (t β)) X μ cr an
  induction cr generalizing μ with rw [enter_apply, spell]
  --> ⊢ fuse (fun α β => (A.cat (wparts t Free.nil β 0 an)) (X α)) μ = (if 0 = 0 ∧ an = 0 then X μ else 0) + if 0 = 0 then 0 else fuse (fun α β => (app (A.i (t β))) ((enter fun β => A.i (t β)) X α (0 - 1) an)) μ
  | zero => rw [funext (wparts_nil ht 0 an) |> congrArg fun Y α β => A.cat (Y β) (X α)]; simp only [if_true]; /-> ⊢ fuse (fun α β => (A.cat ((if True ∧ an = 0 then if β.deg = 0 then Free.nil else 0 else 0) + 0)) (X α)) μ = (if True ∧ an = 0 then X μ else 0) + 0 -/ split_ifs <;> cases μ <;> simp [fuse, Ch.deg]
  | succ cr ih =>
    --> ih : ∀ (μ : Ch), A.spell t Free.nil X μ cr an = (enter fun β => A.i (t β)) X μ cr an
    --> ⊢ fuse (fun α β => (A.cat (wparts t Free.nil β (cr + 1) an)) (X α)) μ = (if cr + 1 = 0 ∧ an = 0 then X μ else 0) + if cr + 1 = 0 then 0 else fuse (fun α β => (app (A.i (t β))) ((enter fun β => A.i (t β)) X α (cr + 1 - 1) an)) μ
    simp only [wparts_nil ht (cr + 1), Nat.add_sub_cancel, ← ih, Nat.succ_ne_zero, false_and, if_false, zero_add]
    --> ⊢ fuse (fun α β => (A.cat (fuse (fun α β => (Free.cons (t β)) (wparts t Free.nil α cr an)) β)) (X α)) μ = fuse (fun α β => (app (A.i (t β))) (A.spell t Free.nil X α cr an)) μ
    cases μ <;> simp [fuse, spell, sum_add_distrib] <;> abel

theorem push_mem (ht : t .S = 0) {u : D} (hu : A.i (A.r u) = u) (hρ : par u = ρ • u) :
    A.mid t G j π ≤ (A.mid t G (j + 1) (π * ρ)).comap (push (fun β => A.i (t β)) u) := by
  obtain ⟨u, rfl⟩ : ∃ v, A.i v = u := ⟨_, hu⟩
  --> ⊢ A.mid t G j π ≤ Submodule.comap (push (fun β => A.i (t β)) (A.i u)) (A.mid t G (j + 1) (π * ρ))
  replace hρ := congrArg A.r hρ
  --> hρ : A.r (par (A.i u)) = A.r (ρ • A.i u)
  rw [A.par_i, map_smul, A.r_i, A.r_i] at hρ
  --> hρ : par u = ρ • u
  refine Submodule.span_le.2 ?_
  --> ⊢ {Y | ∃ π' ρ, ∃ X ∈ G π', ∃ w ∈ len j, (Free.map par) w = ρ • w ∧ π' * ρ = π ∧ A.spell t w X = Y} ⊆ ↑(Submodule.comap (push (fun β => A.i (t β)) (A.i u)) (A.mid t G (j + 1) (π * ρ)))
  rintro _ ⟨π, ρ', X, h, w, hw, hp, rfl, rfl⟩
  --> ρ' : ℝ;  X : Ch → Word D;  h : X ∈ G π;  w : Free A.V;  hw : w ∈ len j
  --> hp : (Free.map par) w = ρ' • w
  --> ⊢ A.spell t w X ∈ ↑(Submodule.comap (push (fun β => A.i (t β)) (A.i u)) (A.mid t G (j + 1) (π * ρ' * ρ)))
  refine Submodule.subset_span ⟨π, ρ' * ρ, X, h, _, Free.cons_mem u hw, by simp [hp, hρ, mul_smul], (mul_assoc ..).symm,
    funext₃ fun μ cr an => ?_⟩
  --> μ : Ch;  cr an : ℕ
  --> ⊢ A.spell t ((Free.cons u) w) X μ cr an = (push (fun β => A.i (t β)) (A.i u)) (A.spell t w X) μ cr an
  induction cr using Nat.strong_induction_on generalizing μ with | _ cr ih
  --> ih : ∀ m < cr, ∀ (μ : Ch), A.spell t ((Free.cons u) w) X μ m an = (push (fun β => A.i (t β)) (A.i u)) (A.spell t w X) μ m an
  rw [push_apply, spell]
  --> ⊢ fuse (fun α β => (A.cat (wparts t ((Free.cons u) w) β cr an)) (X α)) μ = (fuse (fun α β => (app ((oneOp β) (A.i u))) (A.spell t w X α cr an)) μ + if an = 0 then 0 else fuse (fun α β => ⟪A.i (t β), A.i u⟫ • A.spell t w X α cr (an - 1)) μ) + if cr = 0 then 0 else fuse (fun α β => (app (A.i (t β))) ((push (fun β => A.i (t β)) (A.i u)) (A.spell t w X) α (cr - 1) an)) μ
  simp only [wparts_cons ht u w cr]
  --> ⊢ fuse (fun α β => (A.cat ((fuse (fun α β => (Free.cons ((oneOp β) u)) (wparts t w α cr an)) β + if an = 0 then 0 else fuse (fun α β => ⟪t β, u⟫ • wparts t w α cr (an - 1)) β) + if cr = 0 then 0 else fuse (fun α β => (Free.cons (t β)) (wparts t ((Free.cons u) w) α (cr - 1) an)) β)) (X α)) μ = …
  rcases cr with _ | cr
  on_goal 2 => simp only [Nat.add_sub_cancel, ← ih cr cr.lt_succ_self, Nat.succ_ne_zero]
  --> ih : ∀ m < 0, ∀ (μ : Ch), A.spell t ((Free.cons u) w) X μ m an = (push (fun β => A.i (t β)) (A.i u)) (A.spell t w X) μ m an
  --> ⊢ (long)
  all_goals by_cases k : an = 0 <;> simp only [k, if_true, if_false] <;> cases μ <;> simp only [fuse, spell, LinearMap.map_add,
    LinearMap.map_smul, map_sum, LinearMap.add_apply, LinearMap.smul_apply, LinearMap.sum_apply, add_zero, cat_cons, oneOp_i,
    inner_i_i, smul_add, sum_add_distrib, ← smul_sum] <;> module

variable (e R) in
def next : Model D D' := .span ℝ
  {q | ∃ p ∈ R, ∃ m, ∃ w ∈ len m, ((√m.factorial * (m.factorial : ℝ)⁻¹) • mark m (A.cat w p.1),
    fun M => tmul (path (e · ∘ₗ A.i) M w) (p.2 M)) = q}

theorem isLabels (he : IsLabels e) : IsLabels (e · ∘ₗ A.i) := by constructor <;> simp [he.1, he.2, he.3, inner_i_i, A.mom_i, A.par_i]

omit [OneBody D'] in
theorem avg_i (M u) : avg e M (A.i u) = avg (e · ∘ₗ A.i) M u := by simp only [Free.avg_apply, LinearMap.comp_apply]

theorem ann_eq_zero (he : IsLabels e) {φ} (h : IsOver {g | ∃ t u, (e t ∘ₗ A.i) u = g} φ) {v : D} (hv : A.r v = 0) (t) :
    ann (e t v) φ = 0 := h.ann_eq_zero (by rintro _ ⟨t, u, rfl⟩; /-> u : A.V  ⊢ ⟪(e t✝) v, (e t ∘ₗ A.i) u⟫ = 0 -/ simp [he.1, A.inner_i, hv])

theorem weak_next (he : IsLabels e) (hR : R ≤ R.weak e U) (hU : ∀ u, A.i u ∈ U) {p c m w ξ} (hp : p ∈ R.weak e U)
    (h : Lim (e · ∘ₗ A.i) c m w ξ) :
    ((√m.factorial * c) • mark m (A.cat w p.1), fun M => tmul (ξ M) (p.2 M)) ∈ (A.next e R).weak e {u ∈ U | A.r u = 0} := by
  have z {p} (hp : p ∈ R.weak e U) (M) : ∀ g ∈ {g | ∃ t u, (e t ∘ₗ A.i) u = g}, ann g (p.2 M) = 0 :=
    fun _ ⟨t, u, k⟩ => k ▸ hp.2.1 _ (hU u) t M
  have ⟨a, b, ⟨ρ, hρ⟩, d⟩ := hp
  --> a : ∀ (u : D) (z : Word D), ⟪p.1, (app u) z⟫ = 0
  --> b : ∀ u ∈ U, ∀ (t M : ℕ), (ann ((e t) u)) (p.2 M) = 0;  ρ : ℕ → Fock D';  hρ : (p.1, ρ) ∈ R
  --> d : ∀ q ∈ R, Tendsto (fun M => ⟪q.2 M, p.2 M⟫) atTop (𝓝 ⟪q.1, p.1⟫)
  refine ⟨by simp [inner_smul_left], fun u hu t M => by simp [ann_tmul, b u hu.1, A.ann_eq_zero he (h.2 M) hu.2], ?_, tendsto_span ?_⟩
  --> ⊢ ∃ ρ, (((√↑m.factorial * c) • (mark m) ((A.cat w) p.1), fun M => (tmul (ξ M)) (p.2 M)).1, ρ) ∈ next e R A
  · rw [show √m.factorial * c = c * m.factorial * (√m.factorial * (m.factorial : ℝ)⁻¹) by field_simp, mul_smul]
    --> ⊢ ∃ ρ, (((c * ↑m.factorial) • (√↑m.factorial * (↑m.factorial)⁻¹) • (mark m) ((A.cat w) p.1), fun M => (tmul (ξ M)) (p.2 M)).1, ρ) ∈ next e R A
    exact ⟨_, (A.next e R).smul_mem _ (Submodule.subset_span ⟨_, hρ, m, w, h.1, rfl⟩)⟩
  --> ⊢ ∀ q ∈ {q | ∃ p ∈ R, ∃ m, ∃ w ∈ len m, ((√↑m.factorial * (↑m.factorial)⁻¹) • (mark m) ((A.cat w) p.1), fun M => (tmul ((path (fun x => e x ∘ₗ A.i) M) w)) (p.2 M)) = q}, Tendsto (fun M => ⟪q.2 M, ….2 M⟫) atTop (𝓝 ⟪q.1, ((√↑m.factorial * c) • (mark m) ((A.cat w) p.1), fun M => (tmul (ξ M)) (p.2 M)).1⟫)
  rintro _ ⟨q, hq, n, w', hw, rfl⟩
  --> q : Word D × (ℕ → Fock D');  hq : q ∈ R;  n : ℕ;  w' : Free A.V;  hw : w' ∈ len n
  --> ⊢ Tendsto (fun M => ⟪((√↑n.factorial * (↑n.factorial)⁻¹) • (mark n) ((A.cat w') q.1), fun M => (tmul ((path (fun x => e x ∘ₗ A.i) M) w')) (q.2 M)).2 M, …⟫) atTop (𝓝 ⟪((√↑n.factorial * (↑n.factorial)⁻¹) • (mark n) ((A.cat w') q.1), fun M => (tmul ((path (fun x => e x ∘ₗ A.i) M) w')) (q.2 M)).1, …⟫)
  simp only [inner_tmul (((A.isLabels he).lim hw).2 _) (h.2 _) (z (hR hq) _) (z hp _), real_inner_smul_left, inner_smul_right,
    inner_mark_mark, A.inner_cat (hR hq).1 a]
  --> ⊢ Tendsto (fun M => ⟪(path (fun x => e x ∘ₗ A.i) M) w', ξ M⟫ * ⟪q.2 M, p.2 M⟫) atTop (𝓝 (√↑m.factorial * c * (√↑n.factorial * (↑n.factorial)⁻¹ * if n = m then ⟪w', w⟫ * ⟪q.1, p.1⟫ else 0)))
  convert (h.3 w').mul (d q hq) using 2
  --> ⊢ √↑m.factorial * c * … = c * ⟪w', w⟫ * ⟪q.1, p.1⟫
  split_ifs with k
  --> k : n = m
  --> ⊢ √↑m.factorial * c * (√↑n.factorial * (↑n.factorial)⁻¹ * (⟪w', w⟫ * ⟪q.1, p.1⟫)) = c * ⟪w', w⟫ * ⟪q.1, p.1⟫
  · rw [k]; field_simp; rw [Real.sq_sqrt (Nat.cast_nonneg _)]; /-> ⊢ ↑m.factorial * c * ⟪w', w⟫ * ⟪q.1, p.1⟫ = c * ↑m.factorial * ⟪w', w⟫ * ⟪q.1, p.1⟫ -/ ring
  --> k : ¬n = m  ⊢ √↑m.factorial * c * (√↑n.factorial * (↑n.factorial)⁻¹ * 0) = c * ⟪w', w⟫ * ⟪q.1, p.1⟫
  · simp [Free.inner_len hw h.1 k]

theorem next_le (he : IsLabels e) (hR : R ≤ R.weak e U) (hU : ∀ u, A.i u ∈ U) :
    A.next e R ≤ (A.next e R).weak e {u ∈ U | A.r u = 0} :=
  Submodule.span_le.2 fun _ ⟨_, hp, _, _, hw, k⟩ => k ▸ A.weak_next he hR hU (hR hp) ((A.isLabels he).lim hw)

theorem leave_mem (he : IsLabels e) (hR : R ≤ R.weak e U) (hU : ∀ u, A.i u ∈ U) (hs : ∀ β, A.r (s β) = 0) :
    A.mid t (R.closed e U s κ) j π ≤
      ((A.next e R).closed e {u ∈ U | A.r u = 0} (fun β => s β + A.i (t β)) κ π).comap (leave j) := by
  refine Submodule.span_le.2 ?_
  --> ⊢ {Y | ∃ π' ρ, ∃ X ∈ Model.closed e U R s κ π', ∃ w ∈ len j, (Free.map par) w = ρ • w ∧ π' * ρ = π ∧ A.spell t w X = Y} ⊆ ↑(Submodule.comap (leave j) …)
  rintro _ ⟨π, ρ, X, h, w, hw, hp, rfl, rfl⟩
  --> ρ : ℝ;  X : Ch → Word D;  h : X ∈ Model.closed e U R s κ π;  w : Free A.V;  hw : w ∈ len j
  --> hp : (Free.map par) w = ρ • w
  --> ⊢ A.spell t w X ∈ ↑(Submodule.comap (leave j) (Model.closed e {u | u ∈ U ∧ A.r u = 0} (next e R A) (fun β => s β + A.i (t β)) κ (π * ρ)))
  obtain ⟨χ, ⟨a, b⟩, c⟩ := Model.mem_closed.1 h
  --> χ : ℕ → Fock D'
  --> c : ∀ (μ : Ch), (X μ, fun M => (Op (fun β => (avg e M) (s β)) κ μ) (χ M)) ∈ Model.weak e U R
  --> a : (X Ch.S, χ) ∈ R;  b : ∀ (M : ℕ), (Γ par) (χ M) = π • χ M
  have hi := A.isLabels he
  --> hi : IsLabels fun x => e x ∘ₗ A.i
  refine Model.mem_closed.2 ⟨fun M => tmul (path (e · ∘ₗ A.i) M w) (χ M), ⟨Submodule.subset_span ⟨_, a, j, w, hw, ?_⟩,
    by simp [Γ_tmul, Free.Γ_path _ _ hi.par, hp, b, mul_smul]⟩, fun μ => ?_⟩
  --> ⊢ ((√↑j.factorial * (↑j.factorial)⁻¹) • (mark j) ((A.cat w) (X Ch.S, χ).1), fun M => (tmul ((path (fun x => e x ∘ₗ A.i) M) w)) ((X Ch.S, χ).2 M)) = ((leave j) (A.spell t w X) Ch.S, fun M => (tmul ((path (fun x => e x ∘ₗ A.i) M) w)) (χ M))
  · simp [leave_apply, sum_range_succ, spell, fuse, wparts, parts, div_eq_mul_inv]
  --> μ : Ch
  --> ⊢ ((leave j) (A.spell t w X) μ, fun M => (Op (fun β => (avg e M) (s β + A.i (t β))) κ μ) ((fun M => (tmul ((path (fun x => e x ∘ₗ A.i) M) w)) (χ M)) M)) ∈ Model.weak e {u | u ∈ U ∧ A.r u = 0} (next e R A)
  convert sum_mem (t := range 3) fun cr _ => sum_mem (t := range 3) fun an _ => fuse_mem (μ := μ) fun α β =>
    A.weak_next he hR hU (c α) (hi.lim_parts (s := t) hw β cr an) using 1
  --> ⊢ … = ∑ c ∈ range 3, ∑ c_1 ∈ range 3, fuse (fun α β => ((√↑(j + c - c_1).factorial * (↑(j + c).factorial)⁻¹) • (mark (j + c - c_1)) ((A.cat (wparts t w β c c_1)) (X α, fun M => (Op (fun β => (avg e M) (s β)) κ α) (χ M)).1), fun M => (tmul (parts dΓ cre ann 0 (fun β => (avg (fun x => e x ∘ₗ A.i) M) (t β)) ((path (fun x => e x ∘ₗ A.i) M) w) β c c_1)) ((X α, fun M => (Op (fun β => (avg e M) (s β)) κ α) (χ M)).2 M))) μ
  have ext {x χ} {p : Word D × (ℕ → Fock D')} (a : x = LinearMap.fst ℝ _ _ p)
    (b : ∀ M, χ M = (.proj M ∘ₗ .snd ℝ (Word D) (ℕ → Fock D')) p) : (x, χ) = p := Prod.ext a (funext b)
  refine ext ((leave_apply ..).trans ?_) fun M => ?_
  --> ⊢ ∑ cr ∈ range 3, ∑ an ∈ range 3, (√↑(j + cr - an).factorial / ↑(j + cr).factorial) • (mark (j + cr - an)) (A.spell t w X μ cr an) = (LinearMap.fst ℝ (Word D) (ℕ → Fock D')) (∑ c ∈ range 3, …)
  · simp only [map_sum, map_fuse (LinearMap.fst ..)]
    --> ⊢ … = ∑ x ∈ range 3, ∑ x_1 ∈ range 3, fuse (fun α β => … ((√↑(j + x - x_1).factorial * (↑(j + x).factorial)⁻¹) • (mark (j + x - x_1)) ((A.cat (wparts t w β x x_1)) (X α)), fun M => (tmul (parts dΓ cre ann 0 … ((path (fun x => e x ∘ₗ A.i) M) w) β x x_1)) ((Op (fun β => (avg e M) (s β)) κ α) (χ M)))) μ
    exact sum_congr rfl fun _ _ => sum_congr rfl fun _ _ => map_fuse ((_ : ℝ) • mark _) ..
  --> M : ℕ  ⊢ … = (LinearMap.proj M ∘ₗ LinearMap.snd ℝ (Word D) (ℕ → Fock D')) (∑ c ∈ range 3, …)
  · simp only [map_add]
    --> ⊢ (Op (fun β => (avg e M) (s β) + (avg e M) (A.i (t β))) κ μ) (… (χ M)) = … (∑ x ∈ range 3, ∑ x_1 ∈ range 3, fuse (fun α β => ((√↑(j + x - x_1).factorial * (↑(j + x).factorial)⁻¹) • (mark (j + x - x_1)) ((A.cat (wparts t w β x x_1)) (X α)), fun M => (tmul (parts dΓ cre ann 0 … ((path (fun x => e x ∘ₗ A.i) M) w) β x x_1)) ((Op (fun β => (avg e M) (s β)) κ α) (χ M)))) μ)
    rw [Op_tmul _ (by simp [Free.avg_apply, A.ann_eq_zero he ((hi.lim hw).2 M) (hs _)])
      (by simp [Free.avg_apply, show ∀ u t, ann (e t (A.i u)) (χ M) = 0 from fun u t => (hR a).2.1 _ (hU u) t M])]
    simp only [Op_eq_parts, map_sum, map_fuse, LinearMap.sum_apply, fuse_sum, avg_i]
    rfl

omit [OneBody D']

theorem stable_next {y : D →ₗ[ℝ] D} {y' : D' →ₗ[ℝ] D'} (h : R.Stable y y') (he : ∀ t u, y' (e t u) = e t (y u))
    (hy : ∀ u, A.i (A.r (y (A.i u))) = y (A.i u)) : (A.next e R).Stable y y' := by
  refine Submodule.span_le.2 ?_
  --> ⊢ {q | ∃ p ∈ R, ∃ m, ∃ w ∈ len m, ((√↑m.factorial * (↑m.factorial)⁻¹) • (mark m) ((A.cat w) p.1), fun M => (tmul ((path (fun x => e x ∘ₗ A.i) M) w)) (p.2 M)) = q} ⊆ ↑(Submodule.comap ((wt y).prodMap ((Γ y').compLeft ℕ)) (next e R A))
  rintro _ ⟨p, hp, m, w, hw, rfl⟩
  --> p : Word D × (ℕ → Fock D');  hp : p ∈ R;  m : ℕ;  w : Free A.V;  hw : w ∈ len m
  --> ⊢ ((√↑m.factorial * (↑m.factorial)⁻¹) • (mark m) ((A.cat w) p.1), fun M => (tmul ((path (fun x => e x ∘ₗ A.i) M) w)) (p.2 M)) ∈ ↑(Submodule.comap ((wt y).prodMap ((Γ y').compLeft ℕ)) (next e R A))
  refine Submodule.subset_span ⟨_, h hp, m, _, Free.map_mem (A.r ∘ₗ y ∘ₗ A.i) hw, Prod.ext ?_ (funext fun M => ?_)⟩
  --> ⊢ ((√↑m.factorial * (↑m.factorial)⁻¹) • (mark m) ((A.cat ((Free.map (A.r ∘ₗ y ∘ₗ A.i)) w)) (… p).1), fun M => (tmul ((path (fun x => e x ∘ₗ A.i) M) ((Free.map (A.r ∘ₗ y ∘ₗ A.i)) w))) ((((wt y).prodMap ((Γ y').compLeft ℕ)) p).2 M)).1 = (((wt y).prodMap ((Γ y').compLeft ℕ)) ((√↑m.factorial * (↑m.factorial)⁻¹) • (mark m) ((A.cat w) p.1), fun M => (tmul ((path (fun x => e x ∘ₗ A.i) M) w)) (p.2 M))).1
  · simp only [LinearMap.prodMap_apply, map_smul, wt_mark]
    --> ⊢ (√↑m.factorial * (↑m.factorial)⁻¹) • (mark m) (… ((wt y) p.1)) = (√↑m.factorial * (↑m.factorial)⁻¹) • (mark m) ((wt y) ((A.cat w) p.1))
    congr 2; clear * - hy; /-> ⊢ (A.cat ((Free.map (A.r ∘ₗ y ∘ₗ A.i)) w)) ((wt y) p.1) = (wt y) ((A.cat w) p.1) -/ induction w <;> simp [*]
  --> M : ℕ
  --> ⊢ ((√↑m.factorial * (↑m.factorial)⁻¹) • (mark m) ((A.cat ((Free.map (A.r ∘ₗ y ∘ₗ A.i)) w)) (… p).1), fun M => (tmul ((path (fun x => e x ∘ₗ A.i) M) ((Free.map (A.r ∘ₗ y ∘ₗ A.i)) w))) ((((wt y).prodMap ((Γ y').compLeft ℕ)) p).2 M)).2 M = (((wt y).prodMap ((Γ y').compLeft ℕ)) ((√↑m.factorial * (↑m.factorial)⁻¹) • (mark m) ((A.cat w) p.1), fun M => (tmul ((path (fun x => e x ∘ₗ A.i) M) w)) (p.2 M))).2 M
  · simp [Γ_tmul, Free.Γ_path (e := (e · ∘ₗ A.i)) (A := A.r ∘ₗ y ∘ₗ A.i) (B := y') w M (by simp [he, hy])]

theorem creates_next {u : D} (h : R.Creates e u ∨ ∃ v, A.i v = u) : (A.next e R).Creates e u := by
  refine Submodule.span_le.2 ?_
  --> ⊢ {q | ∃ p ∈ R, ∃ m, ∃ w ∈ len m, ((√↑m.factorial * (↑m.factorial)⁻¹) • (mark m) ((A.cat w) p.1), fun M => (tmul ((path (fun x => e x ∘ₗ A.i) M) w)) (p.2 M)) = q} ⊆ ↑(Submodule.comap ((LinearMap.pi fun M => cre ((avg e M) u) ∘ₗ LinearMap.proj M) ∘ₗ LinearMap.snd ℝ (Word D) (ℕ → Fock D')) (Submodule.map (LinearMap.snd ℝ (Word D) (ℕ → Fock D')) (next e R A)))
  rintro _ ⟨p, hp, m, w, hw, rfl⟩
  --> p : Word D × (ℕ → Fock D');  hp : p ∈ R;  m : ℕ;  w : Free A.V;  hw : w ∈ len m
  --> ⊢ ((√↑m.factorial * (↑m.factorial)⁻¹) • (mark m) ((A.cat w) p.1), fun M => (tmul ((path (fun x => e x ∘ₗ A.i) M) w)) (p.2 M)) ∈ ↑(Submodule.comap ((LinearMap.pi fun M => cre ((avg e M) u) ∘ₗ LinearMap.proj M) ∘ₗ LinearMap.snd ℝ (Word D) (ℕ → Fock D')) (Submodule.map (LinearMap.snd ℝ (Word D) (ℕ → Fock D')) (next e R A)))
  obtain h | ⟨v, rfl⟩ := h
  --> h : Model.Creates e R u
  · obtain ⟨q, hq, k : q.2 = _⟩ := h hp
    --> q : Word D × (ℕ → Fock D');  hq : q ∈ ↑R
    --> k : q.2 = ((LinearMap.pi fun M => cre ((avg e M) u) ∘ₗ LinearMap.proj M) ∘ₗ LinearMap.snd ℝ (Word D) (ℕ → Fock D')) p
    exact ⟨_, Submodule.subset_span ⟨q, hq, m, w, hw, rfl⟩, funext fun M => by simp [k]⟩
  --> v : A.V
  --> ⊢ … ∈ ↑(Submodule.comap ((LinearMap.pi fun M => cre ((avg e M) (A.i v)) ∘ₗ LinearMap.proj M) ∘ₗ …) …)
  · exact ⟨_, Submodule.subset_span ⟨p, hp, _, _, Free.ins_mem v hw, rfl⟩, funext fun M => by simp [← Free.cre_path, avg_i]⟩

theorem vac_next : (fun _ => vac) ∈ R.map (.snd ℝ _ _) → (fun _ => vac) ∈ (A.next e R).map (.snd ℝ _ _) :=
  fun ⟨p, hp, (k : p.2 = _)⟩ => ⟨_, Submodule.subset_span ⟨p, hp, _, _, Free.nil_mem, rfl⟩, by simp [k, path]⟩

end Layer

end Fock
end
end

section -- Fock.Weyl
/-! The Weyl shift a → a + f preserves lower bounds on polynomials. -/

open scoped RealInnerProductSpace
open Filter Topology

noncomputable section

namespace Fock

variable {D : Type} [NormedAddCommGroup D] [InnerProductSpace ℝ D]

protected theorem Few.cre {d : ℕ} {φ : Fock D} (h : Few d φ) (f : D) : Few (d + 1) (cre f φ) := by
  rintro (_ | n) hn
  --> hn : d + 1 ≤ 0  ⊢ (proj 0) ((cre f) φ) = 0
  · simp
  --> n : ℕ;  hn : d + 1 ≤ n + 1  ⊢ (proj (n + 1)) ((cre f) φ) = 0
  · simp [h n (by omega)]

protected theorem Few.smul {d : ℕ} {φ : Fock D} (h : Few d φ) (c : ℝ) : Few d (c • φ) :=
  fun n hn => by simp [h n hn]

theorem Few.norm_cre_sq_le {d : ℕ} {φ : Fock D} (h : Few d φ) (f : D) :
    ‖cre f φ‖ ^ 2 ≤ ‖f‖ ^ 2 * (d * ‖φ‖ ^ 2) := by
  have : ⟪φ, fN (fun n => n + 1) φ⟫ ≤ ⟪φ, fN (fun _ => d) φ⟫ := by
    rw [h.inner_fN, h.inner_fN]
    --> ⊢ ∑ n ∈ Finset.range d, (↑n + 1) * ⟪(proj n) φ, (proj n) φ⟫ ≤ ∑ n ∈ Finset.range d, ↑d * ⟪(proj n) φ, (proj n) φ⟫
    exact Finset.sum_le_sum fun n hn =>
      mul_le_mul_of_nonneg_right (by exact_mod_cast Finset.mem_range.1 hn) real_inner_self_nonneg
  --> this : ⟪φ, (fN fun n => ↑n + 1) φ⟫ ≤ ⟪φ, (fN fun x => ↑d) φ⟫
  simp only [fN_add, ← num_eq_fN, fN_const, inner_add_right, inner_smul_right, real_inner_self_eq_norm_sq] at this
  --> this : ⟪φ, num φ⟫ + 1 * ‖φ‖ ^ 2 ≤ ↑d * ‖φ‖ ^ 2
  linarith [norm_cre_sq f φ, norm_ann_sq_le f φ, mul_le_mul_of_nonneg_left this (sq_nonneg ‖f‖)]

variable (C : Fock D →ₗ[ℝ] Fock D) (f : D)

/-- `C^n / n!`. -/
def pw : ℕ → Fock D →ₗ[ℝ] Fock D
  | 0 => .id
  | n + 1 => (n + 1 : ℝ)⁻¹ • C ∘ₗ pw n

@[simp] theorem pw_zero (φ : Fock D) : pw C 0 φ = φ := rfl
theorem pw_succ (n : ℕ) (φ : Fock D) : pw C (n + 1) φ = (n + 1 : ℝ)⁻¹ • C (pw C n φ) := rfl

theorem pw_comm {L : Fock D →ₗ[ℝ] Fock D} (h : ∀ φ, L (C φ) = C (L φ)) (n : ℕ) (φ : Fock D) :
    L (pw C n φ) = pw C n (L φ) := by induction n <;> simp [pw_succ, *]

theorem pw_der {L K : Fock D →ₗ[ℝ] Fock D} (h : ∀ φ, L (C φ) = C (L φ) + K φ)
    (hK : ∀ φ, K (C φ) = C (K φ)) (n : ℕ) (φ : Fock D) :
    L (pw C (n + 1) φ) = pw C (n + 1) (L φ) + pw C n (K φ) := by
  induction n with
  --> ⊢ L ((pw C (0 + 1)) φ) = (pw C (0 + 1)) (L φ) + (pw C 0) (K φ)
  | zero => simp [pw_succ, h]
  | succ n ih =>
    --> ih : L ((pw C (n + 1)) φ) = (pw C (n + 1)) (L φ) + (pw C n) (K φ)
    --> ⊢ L ((pw C (n + 1 + 1)) φ) = (pw C (n + 1 + 1)) (L φ) + (pw C (n + 1)) (K φ)
    rw [pw_succ, map_smul, h, ih, pw_comm C hK, pw_succ C (n + 1), map_add, pw_succ C n (K φ)]
    --> ⊢ (↑(n + 1) + 1)⁻¹ • (C ((pw C (n + 1)) (L φ)) + C ((pw C n) (K φ)) + (↑n + 1)⁻¹ • C ((pw C n) (K φ))) = (↑(n + 1) + 1)⁻¹ • C ((pw C (n + 1)) (L φ)) + (↑n + 1)⁻¹ • C ((pw C n) (K φ))
    match_scalars <;> field_simp

theorem summable_pw (φ : Fock D) : Summable fun n => ‖pw (cre f) n φ‖ := by
  obtain ⟨d, h⟩ := exists_few φ
  --> d : ℕ;  h : Few d φ
  have few (n) : Few (d + n) (pw (cre f) n φ) := by
    induction n with
    --> ⊢ Few (d + 0) ((pw (cre f) 0) φ)
    | zero => exact h
    --> ih : Few (d + n) ((pw (cre f) n) φ)  ⊢ Few (d + (n + 1)) ((pw (cre f) (n + 1)) φ)
    | succ n ih => exact (ih.cre f).smul _
  refine summable_of_ratio_norm_eventually_le one_half_lt_one ?_
  --> ⊢ ∀ᶠ (n : ℕ) in atTop, ‖‖(pw (cre f) (n + 1)) φ‖‖ ≤ 1 / 2 * ‖‖(pw (cre f) n) φ‖‖
  filter_upwards [tendsto_natCast_atTop_atTop.eventually_ge_atTop (d : ℝ),
    tendsto_natCast_atTop_atTop.eventually_ge_atTop (8 * ‖f‖ ^ 2)] with n h1 h2
  --> n : ℕ;  h1 : ↑d ≤ ↑n;  h2 : 8 * ‖f‖ ^ 2 ≤ ↑n
  rw [norm_norm, norm_norm, pw_succ, norm_smul_of_nonneg (by positivity), inv_mul_le_iff₀ (by positivity)]
  --> ⊢ ‖(cre f) ((pw (cre f) n) φ)‖ ≤ (↑n + 1) * (1 / 2 * ‖(pw (cre f) n) φ‖)
  refine le_of_sq_le_sq (((few n).norm_cre_sq_le f).trans ?_) (by positivity)
  --> ⊢ ‖f‖ ^ 2 * (↑(d + n) * ‖(pw (cre f) n) φ‖ ^ 2) ≤ ((↑n + 1) * (1 / 2 * ‖(pw (cre f) n) φ‖)) ^ 2
  calc _ ≤ (n + 1) / 8 * (2 * (n + 1) * ‖pw (cre f) n φ‖ ^ 2) := by push_cast; /-> ⊢ ‖f‖ ^ 2 * ((↑d + ↑n) * ‖(pw (cre f) n) φ‖ ^ 2) ≤ (↑n + 1) / 8 * (2 * (↑n + 1) * ‖(pw (cre f) n) φ‖ ^ 2) -/ gcongr <;> linarith
    _ = _ := by ring

section complete
variable {H : Type} [NormedAddCommGroup H] [InnerProductSpace ℝ H] [CompleteSpace H] (J : Fock D →ₗᵢ[ℝ] H)

/-- A partial sum of `exp C`. -/
def expTo (m : ℕ) (φ : Fock D) : Fock D := ∑ n ∈ Finset.range m, pw C n φ

theorem expTo_comm {L : Fock D →ₗ[ℝ] Fock D} (h : ∀ φ, L (C φ) = C (L φ)) (m : ℕ) (φ : Fock D) :
    L (expTo C m φ) = expTo C m (L φ) := by simp only [expTo, map_sum, pw_comm C h]

theorem exists_exp (hC : ∀ φ, Summable fun n => ‖pw C n φ‖) (hv : ∀ φ, ⟪vac, C φ⟫ = 0) :
    ∃ X : Fock D →ₗ[ℝ] H, X vac ≠ 0 ∧ (∀ φ, Tendsto (fun m => J (expTo C m φ)) atTop (𝓝 (X φ))) ∧
      ∀ {L K : Fock D →ₗ[ℝ] Fock D}, (∀ φ, L (C φ) = C (L φ) + K φ) → (∀ φ, K (C φ) = C (K φ)) →
        ∀ {φ ψ}, L φ + K φ = ψ → Tendsto (fun m => J (L (expTo C m φ))) atTop (𝓝 (X ψ)) := by
  have h (φ) : Summable fun n => J (pw C n φ) := .of_norm (by simpa using hC φ)
  obtain ⟨X, h0⟩ : ∃ X : Fock D →ₗ[ℝ] H, ∀ φ, Tendsto (fun m => J (expTo C m φ)) atTop (𝓝 (X φ)) := by
    refine ⟨⟨⟨fun φ => ∑' n, J (pw C n φ), fun φ ψ => ?_⟩, fun c φ => ?_⟩, fun φ => ?_⟩
    --> φ ψ : Fock D
    --> ⊢ ∑' (n : ℕ), J ((pw C n) (φ + ψ)) = ∑' (n : ℕ), J ((pw C n) φ) + ∑' (n : ℕ), J ((pw C n) ψ)
    · simpa only [map_add] using (h φ).tsum_add (h ψ)
    --> c : ℝ;  φ : Fock D
    --> ⊢ { toFun := fun φ => ∑' (n : ℕ), J ((pw C n) φ), map_add' := ⋯ }.toFun (c • φ) = (RingHom.id ℝ) c • { toFun := fun φ => ∑' (n : ℕ), J ((pw C n) φ), map_add' := ⋯ }.toFun φ
    · simpa using (h φ).tsum_const_smul c
    --> φ : Fock D
    --> ⊢ Tendsto (fun m => J (expTo C m φ)) atTop (𝓝 ({ toFun := fun φ => ∑' (n : ℕ), J ((pw C n) φ), map_add' := ⋯, map_smul' := ⋯ } φ))
    · simpa [expTo] using (h φ).hasSum.tendsto_sum_nat
  have ne : ⟪J vac, X vac⟫ = 1 := by
    refine tendsto_nhds_unique (tendsto_const_nhds.inner ((tendsto_add_atTop_iff_nat 1).2 (h0 _))) ?_
    --> ⊢ Tendsto (fun t => ⟪J vac, J (expTo C (t + 1) vac)⟫) atTop (𝓝 1)
    simp [expTo, Finset.sum_range_succ', inner_add_right, inner_sum, pw_succ, inner_smul_right, hv]
  refine ⟨X, fun h => by simp [h] at ne, h0, fun h hK φ ψ e => ?_⟩
  --> h : ∀ (φ : Fock D), L✝ (C φ) = C (L✝ φ) + K✝ φ;  hK : ∀ (φ : Fock D), K✝ (C φ) = C (K✝ φ)
  --> φ ψ : Fock D;  e : L✝ φ + K✝ φ = ψ  ⊢ Tendsto (fun m => J (L✝ (expTo C m φ))) atTop (𝓝 (X ψ))
  rw [← tendsto_add_atTop_iff_nat 1, ← e, map_add]
  --> ⊢ Tendsto (fun n => J (L✝ (expTo C (n + 1) φ))) atTop (𝓝 (X (L✝ φ) + X (K✝ φ)))
  refine (((tendsto_add_atTop_iff_nat 1).2 (h0 _)).add (h0 _)).congr fun m => ?_
  --> m : ℕ  ⊢ J (expTo C (m + 1) (L✝ φ)) + J (expTo C m (K✝ φ)) = J (L✝ (expTo C (m + 1) φ))
  simp only [expTo, Finset.sum_range_succ', map_add, map_sum, pw_der C h hK, Finset.sum_add_distrib, pw_zero]
  --> ⊢ ∑ x ∈ Finset.range m, J ((pw C (x + 1)) (L✝ φ)) + J (L✝ φ) + ∑ x ∈ Finset.range m, J ((pw C x) (K✝ φ)) = ∑ x ∈ Finset.range m, J ((pw C (x + 1)) (L✝ φ)) + ∑ x ∈ Finset.range m, J ((pw C x) (K✝ φ)) + J (L✝ φ)
  abel

omit [CompleteSpace H] in
/-- The inner product is determined by the adjointness of a and a†. -/
theorem inner_of_adjoint (V : Fock D →ₗ[ℝ] H) (adj : ∀ g φ ψ, ⟪V (cre g φ), V ψ⟫ = ⟪V φ, V (ann g ψ)⟫) (φ ψ : Fock D) :
    ⟪V φ, V ψ⟫ = ⟪V vac, V vac⟫ * ⟪φ, ψ⟫ := by
  have this (ψ) : ⟪V ψ, V vac⟫ = ⟪V vac, V vac⟫ * ⟪ψ, vac⟫ := by
    induction ψ <;> simp [*, inner_add_left, inner_smul_left, inner_cre_left] <;> ring
  induction φ generalizing ψ with
  --> ⊢ ⟪V vac, V ψ⟫ = ⟪V vac, V vac⟫ * ⟪vac, ψ⟫
  | vac => rw [real_inner_comm, this, real_inner_comm ψ]
  | _ => simp [*, inner_add_left, inner_smul_left, inner_cre_left] <;> ring

theorem exists_weyl : ∃ (Z : ℝ) (W : ℕ → Fock D → Fock D) (V : Fock D →ₗ[ℝ] H), 0 < Z ∧
    (∀ φ ψ, ⟪V φ, V ψ⟫ = Z * ⟪φ, ψ⟫) ∧ (∀ φ, Tendsto (fun m => J (W m φ)) atTop (𝓝 (V φ))) ∧
    (∀ g φ, Tendsto (fun m => J (cre g (W m φ))) atTop (𝓝 (V (cre g φ + ⟪f, g⟫ • φ)))) ∧
    (∀ g φ, Tendsto (fun m => J (ann g (W m φ))) atTop (𝓝 (V (ann g φ + ⟪f, g⟫ • φ)))) ∧
    (∀ A : D →ₗ[ℝ] D, (∀ g, ⟪A f, g⟫ = ⟪f, A g⟫) → ∀ φ, Tendsto (fun m => J (dΓ A (W m φ))) atTop
      (𝓝 (V (dΓ A φ + ann (A f) φ + (cre (A f) φ + ⟪f, A f⟫ • φ))))) ∧
    ∀ U : D →ₗ[ℝ] D, U f = f → (∀ g, ⟪f, U g⟫ = ⟪f, g⟫) → ∀ m φ, Γ U (W m φ) = W m (Γ U φ) := by
  obtain ⟨τ, τ0, τ1⟩ := exists_fold vac (fun g : D => cre g - ⟪f, g⟫ • .id)
    (fun _ _ _ => by simp [inner_add_right]; module) (fun _ _ _ => by simp [inner_smul_right]; /-> x✝² : ℝ;  x✝ : Fock D  ⊢ x✝² • (cre x✝¹) x✝ - (x✝² * ⟪f, x✝¹⟫) • x✝ = x✝² • ((cre x✝¹) x✝ - ⟪f, x✝¹⟫ • x✝) -/ module)
    (fun g h _ => by simp [cre_comm g h]; /-> g h : D;  x✝ : Fock D  ⊢ (cre h) ((cre g) x✝) - ⟪f, h⟫ • (cre g) x✝ - ⟪f, g⟫ • ((cre h) x✝ - ⟪f, h⟫ • x✝) = (cre h) ((cre g) x✝) - ⟪f, g⟫ • (cre h) x✝ - ⟪f, h⟫ • ((cre g) x✝ - ⟪f, g⟫ • x✝) -/ module)
  --> τ : Fock D →ₗ[ℝ] Fock D;  τ0 : τ vac = vac
  --> τ1 : ∀ (g : D) (φ : Fock D), τ ((cre g) φ) = (cre g - ⟪f, g⟫ • LinearMap.id) (τ φ)
  have τ2 (g φ) : ann g (τ φ) = τ (ann g φ) := by induction φ <;> simp [*]; /-> a✝ : (ann g) (τ φ✝) = τ ((ann g) φ✝)  ⊢ (cre g✝) (τ ((ann g) φ✝)) + ⟪g, g✝⟫ • τ φ✝ - ⟪f, g✝⟫ • τ ((ann g) φ✝) = (cre g✝) (τ ((ann g) φ✝)) - ⟪f, g✝⟫ • τ ((ann g) φ✝) + ⟪g, g✝⟫ • τ φ✝ -/ abel
  have τ3 (A : D →ₗ[ℝ] D) (hA : ∀ g, ⟪A f, g⟫ = ⟪f, A g⟫) (φ) : dΓ A (τ φ) = τ (dΓ A φ + ann (A f) φ) := by
    induction φ <;> simp [*] <;> abel
  have τ4 (g φ) : cre g (τ φ) = τ (cre g φ + ⟪f, g⟫ • φ) := by simp [τ1]
  have τ5 (U : D →ₗ[ℝ] D) (hU : ∀ g, ⟪f, U g⟫ = ⟪f, g⟫) (φ) : Γ U (τ φ) = τ (Γ U φ) := by
    clear τ4; induction φ <;> simp [*]
  obtain ⟨X, ne, h0, der⟩ := exists_exp (cre f) J (summable_pw f) (by simp [inner_cre_right])
  --> X : Fock D →ₗ[ℝ] H;  ne : X vac ≠ 0
  --> h0 : ∀ (φ : Fock D), Tendsto (fun m => J (expTo (cre f) m φ)) atTop (𝓝 (X φ))
  --> der : ∀ {L K : Fock D →ₗ[ℝ] Fock D}, (∀ (φ : Fock D), L ((cre f) φ) = (cre f) (L φ) + K φ) → (∀ (φ : Fock D), K ((cre f) φ) = (cre f) (K φ)) → ∀ {φ ψ : Fock D}, L φ + K φ = ψ → Tendsto (fun m => J (L (expTo (cre f) m φ))) atTop (𝓝 (X ψ))
  have h1 (g φ) := der (L := cre g) (K := 0) (φ := τ φ) (ψ := τ (cre g φ + ⟪f, g⟫ • φ))
    (by simp [cre_comm g f]) (by simp) (by simp [τ4])
  --> h1 : ∀ (g : D) (φ : Fock D), Tendsto (fun m => J ((cre g) (expTo (cre f) m (τ φ)))) atTop (𝓝 (X (τ ((cre g) φ + ⟪f, g⟫ • φ))))
  have h2 (g φ) := der (L := ann g) (K := ⟪f, g⟫ • .id) (φ := τ φ) (ψ := τ (ann g φ + ⟪f, g⟫ • φ))
    (by simp [real_inner_comm f]) (by simp) (by simp [τ2])
  --> h2 : ∀ (g : D) (φ : Fock D), Tendsto (fun m => J ((ann g) (expTo (cre f) m (τ φ)))) atTop (𝓝 (X (τ ((ann g) φ + ⟪f, g⟫ • φ))))
  have adj (g φ ψ) : ⟪X (τ (cre g φ)), X (τ ψ)⟫ = ⟪X (τ φ), X (τ (ann g ψ))⟫ := by
    have a := (h1 g φ).inner (𝕜 := ℝ) (h0 (τ ψ))
    --> a : Tendsto (fun t => ⟪J ((cre g) (expTo (cre f) t (τ φ))), J (expTo (cre f) t (τ ψ))⟫) atTop (𝓝 ⟪X (τ ((cre g) φ + ⟪f, g⟫ • φ)), X (τ ψ)⟫)
    have b := (h0 (τ φ)).inner (𝕜 := ℝ) (h2 g ψ)
    --> b : Tendsto (fun t => ⟪J (expTo (cre f) t (τ φ)), J ((ann g) (expTo (cre f) t (τ ψ)))⟫) atTop (𝓝 ⟪X (τ φ), X (τ ((ann g) ψ + ⟪f, g⟫ • ψ))⟫)
    simp only [J.inner_map_map, inner_cre_left] at a b
    --> a : Tendsto (fun t => ⟪expTo (cre f) t (τ φ), (ann g) (expTo (cre f) t (τ ψ))⟫) atTop …
    --> b : Tendsto (fun t => ⟪expTo (cre f) t (τ φ), (ann g) (expTo (cre f) t (τ ψ))⟫) atTop …
    simpa [inner_add_left, inner_add_right, inner_smul_left, inner_smul_right] using tendsto_nhds_unique a b
  refine ⟨_, fun m φ => expTo (cre f) m (τ φ), X ∘ₗ τ, ?_, inner_of_adjoint (X ∘ₗ τ) adj, fun φ => h0 _, h1, h2,
    fun A hA φ => der (dΓ_cre A f) (cre_comm _ _) ?_, fun U hf hU m φ => ?_⟩
  --> ⊢ 0 < ⟪(X ∘ₗ τ) vac, (X ∘ₗ τ) vac⟫
  · rwa [real_inner_self_pos, LinearMap.comp_apply, τ0]
  --> A : D →ₗ[ℝ] D;  hA : ∀ (g : D), ⟪A f, g⟫ = ⟪f, A g⟫;  φ : Fock D
  --> ⊢ (dΓ A) (τ φ) + (cre (A f)) (τ φ) = τ ((dΓ A) φ + (ann (A f)) φ + ((cre (A f)) φ + ⟪f, A f⟫ • φ))
  · rw [τ3 A hA, τ4, ← map_add]
  --> U : D →ₗ[ℝ] D;  hf : U f = f;  hU : ∀ (g : D), ⟪f, U g⟫ = ⟪f, g⟫;  m : ℕ;  φ : Fock D
  --> ⊢ (Γ U) ((fun m φ => expTo (cre f) m (τ φ)) m φ) = (fun m φ => expTo (cre f) m (τ φ)) m ((Γ U) φ)
  · rw [expTo_comm _ (by simp [hf]), τ5 U hU]

end complete

theorem exists_complete (D : Type) [NormedAddCommGroup D] [InnerProductSpace ℝ D] :
    ∃ (H : Type) (_ : NormedAddCommGroup H) (_ : InnerProductSpace ℝ H), CompleteSpace H ∧ Nonempty (D →ₗᵢ[ℝ] H) :=
  ⟨UniformSpace.Completion D, _, _, inferInstance, ⟨UniformSpace.Completion.toComplₗᵢ⟩⟩

variable [OneBody D]

/-- The form of `N + (P + a†(F) + a(F))² - a†(s) - a(s) + c`. -/
def form (F : Fin 3 → D) (s : D) (c : ℝ) (φ : Fock D) : ℝ :=
  ⟪φ, num φ⟫ + ∑ j, ⟪Pf F j φ, Pf F j φ⟫ - 2 * ⟪ann s φ, φ⟫ + c * ⟪φ, φ⟫

/-- The form is nonnegative; only on even polynomials if `p`. -/
def FormPos (p : Prop) (F : Fin 3 → D) (s : D) (c : ℝ) : Prop := ∀ φ, (p → Γ par φ = φ) → 0 ≤ form F s c φ

variable {f}

theorem FormPos.shift {p : Prop} {F : Fin 3 → D} {s : D} {c : ℝ} (h : FormPos p F s c)
    (hF : ∀ j, par (F j) = -F j) (hf : par f = f) :
    FormPos p (fun j => F j + mom j f) (s - f) (c + ⟪f, f⟫ - 2 * ⟪f, s⟫) := fun φ hφ => by
  --> ⊢ 0 ≤ form (fun j => F j + (mom j) f) (s - f) (c + ⟪f, f⟫ - 2 * ⟪f, s⟫) φ
  obtain ⟨H, _, _, _, ⟨J⟩⟩ := exists_complete (Fock D)
  --> H : Type;  w✝¹ : NormedAddCommGroup H;  w✝ : InnerProductSpace ℝ H;  left✝ : CompleteSpace H
  --> J : Fock D →ₗᵢ[ℝ] H
  obtain ⟨Z, W, V, hZ, iso, h0, h1, h2, h3, h4⟩ := exists_weyl f J
  --> Z : ℝ;  W : ℕ → Fock D → Fock D;  V : Fock D →ₗ[ℝ] H;  hZ : 0 < Z
  --> iso : ∀ (φ ψ : Fock D), ⟪V φ, V ψ⟫ = Z * ⟪φ, ψ⟫
  --> h0 : ∀ (φ : Fock D), Tendsto (fun m => J (W m φ)) atTop (𝓝 (V φ))
  --> h1 : ∀ (g : D) (φ : Fock D), Tendsto (fun m => J ((cre g) (W m φ))) atTop (𝓝 (V ((cre g) φ + ⟪f, g⟫ • φ)))
  --> h2 : ∀ (g : D) (φ : Fock D), Tendsto (fun m => J ((ann g) (W m φ))) atTop (𝓝 (V ((ann g) φ + ⟪f, g⟫ • φ)))
  --> h3 : ∀ (A : D →ₗ[ℝ] D), (∀ (g : D), ⟪A f, g⟫ = ⟪f, A g⟫) → ∀ (φ : Fock D), Tendsto (fun m => J ((dΓ A) (W m φ))) atTop (𝓝 (V ((dΓ A) φ + (ann (A f)) φ + ((cre (A f)) φ + ⟪f, A f⟫ • φ))))
  --> h4 : ∀ (U : D →ₗ[ℝ] D), U f = f → (∀ (g : D), ⟪f, U g⟫ = ⟪f, g⟫) → ∀ (m : ℕ) (φ : Fock D), (Γ U) (W m φ) = W m ((Γ U) φ)
  have hP (j) : Tendsto (fun m => J (Pf F j (W m φ))) atTop (𝓝 (V (Pf (fun j => F j + mom j f) j φ))) := by
    have := ((h3 _ (inner_mom_left j f) φ).add (h1 (F j) φ)).add (h2 (F j) φ)
    --> this : Tendsto (fun x => J ((dΓ (mom j)) (W x φ)) + J ((cre (F j)) (W x φ)) + J ((ann (F j)) (W x φ))) atTop (𝓝 (V ((dΓ (mom j)) φ + (ann ((mom j) f)) φ + ((cre ((mom j) f)) φ + ⟪f, (mom j) f⟫ • φ)) + V ((cre (F j)) φ + ⟪f, F j⟫ • φ) + V ((ann (F j)) φ + ⟪f, F j⟫ • φ)))
    simp only [← map_add, ← Pf_apply, inner_eq_zero_of_par hf (hF j), zero_smul,
      inner_eq_zero_of_par (g := mom j f) hf (by simp [hf])] at this
    --> this : Tendsto (fun x => J ((Pf F j) (W x φ))) atTop (𝓝 (V (… + ((cre ((mom j) f)) φ + 0) + ((cre (F j)) φ + 0) + ((ann (F j)) φ + 0))))
    convert this using 3
    --> ⊢ (Pf (fun j => F j + (mom j) f) j) φ = (dΓ (mom j)) φ + (ann ((mom j) f)) φ + ((cre ((mom j) f)) φ + 0) + ((cre (F j)) φ + 0) + ((ann (F j)) φ + 0)
    rw [Pf_apply, cre_add, ann_add]; /-> ⊢ (dΓ (mom j)) φ + ((cre (F j)) φ + (cre ((mom j) f)) φ) + ((ann (F j)) φ + (ann ((mom j) f)) φ) = … -/ abel
  have := ((((h0 φ).inner (𝕜 := ℝ) (h3 .id (fun _ => rfl) φ)).add (tendsto_finsetSum .univ fun j _ =>
    (hP j).inner (hP j))).sub (((h2 s φ).inner (h0 φ)).const_mul 2)).add (((h0 φ).inner (h0 φ)).const_mul c)
  simp only [J.inner_map_map, iso, dΓ_id, ← Finset.mul_sum] at this
  --> this : Tendsto (fun x => ⟪W x φ, num (W x φ)⟫ + ∑ x_1, ⟪(Pf F x_1) (W x φ), (Pf F x_1) (W x φ)⟫ - 2 * ⟪(ann s) (W x φ), W x φ⟫ + c * ⟪W x φ, W x φ⟫) atTop (𝓝 (Z * ⟪φ, num φ + (ann (LinearMap.id f)) φ + ((cre (LinearMap.id f)) φ + ⟪f, LinearMap.id f⟫ • φ)⟫ + Z * ∑ i, ⟪(Pf (fun j => F j + (mom j) f) i) φ, (Pf (fun j => F j + (mom j) f) i) φ⟫ - 2 * (Z * ⟪(ann s) φ + ⟪f, s⟫ • φ, φ⟫) + c * (Z * ⟪φ, φ⟫)))
  refine nonneg_of_mul_nonneg_right ((ge_of_tendsto' this fun m => h _ fun hp => ?_).trans_eq ?_) hZ
  --> m : ℕ;  hp : p  ⊢ (Γ par) (W m φ) = W m φ
  · rw [h4 par hf fun g => by rw [← inner_par_left, hf], hφ hp]
  --> ⊢ Z * ⟪φ, num φ + (ann (LinearMap.id f)) φ + ((cre (LinearMap.id f)) φ + ⟪f, LinearMap.id f⟫ • φ)⟫ + Z * ∑ i, ⟪(Pf (fun j => F j + (mom j) f) i) φ, (Pf (fun j => F j + (mom j) f) i) φ⟫ - 2 * (Z * ⟪(ann s) φ + ⟪f, s⟫ • φ, φ⟫) + c * (Z * ⟪φ, φ⟫) = Z * …
  · simp only [form, LinearMap.id_apply, inner_add_left, inner_add_right, real_inner_smul_left, inner_smul_right,
      inner_cre_right, ann_sub, inner_sub_left, real_inner_comm (ann _ _) φ]
    --> ⊢ Z * (⟪φ, num φ⟫ + ⟪(ann f) φ, φ⟫ + (⟪(ann f) φ, φ⟫ + ⟪f, f⟫ * ⟪φ, φ⟫)) + … - 2 * (Z * (⟪(ann s) φ, φ⟫ + ⟪f, s⟫ * ⟪φ, φ⟫)) + c * (Z * ⟪φ, φ⟫) = Z * (⟪φ, num φ⟫ + ∑ i, ⟪(Pf (fun j => F j + (mom j) f) i) φ, (Pf (fun j => F j + (mom j) f) i) φ⟫ - 2 * (⟪(ann s) φ, φ⟫ - ⟪(ann f) φ, φ⟫) + (c + ⟪f, f⟫ - 2 * ⟪f, s⟫) * ⟪φ, φ⟫)
    ring

theorem form_eq_Ham (F : Fin 3 → D) (c : ℝ) (φ : Fock D) :
    form F (∑ j, mom j (F j)) c φ = ⟪φ, Ham F φ⟫ + (c + ∑ j, ⟪F j, F j⟫) * ‖φ‖ ^ 2 := by
  simp only [form, Ham_eq_Pf, Fin.sum_univ_three, inner_add_right, inner_sub_right, inner_Pf_left, ann_add,
    inner_add_left, inner_cre_right, inner_smul_right, real_inner_comm (ann _ _) φ, real_inner_self_eq_norm_sq φ]
  ring

/-- The original frame, with coupling `v = (1 + k²) f`, is equivalent to the shifted one. -/
theorem formPos_iff (p : Prop) (hf : par f = f) (c : ℝ) : FormPos p 0 (f + ksq f) c ↔
    ∀ φ, (p → Γ par φ = φ) → 0 ≤ ⟪φ, Ham (mom · f) φ⟫ + (c - ⟪f, f + ksq f⟫) * ‖φ‖ ^ 2 := by
  have e (φ) : ⟪φ, Ham (mom · f) φ⟫ + (c - ⟪f, f + ksq f⟫) * ‖φ‖ ^ 2 =
      form (mom · f) (ksq f) (c + ⟪f, f⟫ - 2 * ⟪f, f + ksq f⟫) φ := by
    rw [ksq_apply, form_eq_Ham (mom · f)]
    --> ⊢ ⟪φ, (Ham fun x => (mom x) f) φ⟫ + (c - ⟪f, f + ∑ j, (mom j) ((mom j) f)⟫) * ‖φ‖ ^ 2 = ⟪φ, (Ham fun x => (mom x) f) φ⟫ + (c + ⟪f, f⟫ - 2 * ⟪f, f + ∑ j, (mom j) ((mom j) f)⟫ + ∑ j, ⟪(mom j) f, (mom j) f⟫) * ‖φ‖ ^ 2
    simp only [inner_add_right, inner_sum, inner_mom_left]; /-> ⊢ ⟪φ, (Ham fun x => (mom x) f) φ⟫ + (c - (⟪f, f⟫ + ∑ i, ⟪f, (mom i) ((mom i) f)⟫)) * ‖φ‖ ^ 2 = ⟪φ, (Ham fun x => (mom x) f) φ⟫ + (c + ⟪f, f⟫ - 2 * (⟪f, f⟫ + ∑ i, ⟪f, (mom i) ((mom i) f)⟫) + ∑ i, ⟪f, (mom i) ((mom i) f)⟫) * ‖φ‖ ^ 2 -/ ring
  simp only [e]
  --> ⊢ FormPos p 0 (f + ksq f) c ↔ ∀ (φ : Fock D), (p → (Γ par) φ = φ) → 0 ≤ form (fun x => (mom x) f) (ksq f) (c + ⟪f, f⟫ - 2 * ⟪f, f + ksq f⟫) φ
  refine ⟨fun h => ?_, fun (h : FormPos p _ _ _) => ?_⟩
  --> h : FormPos p 0 (f + ksq f) c
  --> ⊢ ∀ (φ : Fock D), (p → (Γ par) φ = φ) → 0 ≤ form (fun x => (mom x) f) (ksq f) (c + ⟪f, f⟫ - 2 * ⟪f, f + ksq f⟫) φ
  · simpa only [FormPos, Pi.zero_apply, zero_add, add_sub_cancel_left] using h.shift (by simp) hf
  --> h : FormPos p (fun x => (mom x) f) (ksq f) (c + ⟪f, f⟫ - 2 * ⟪f, f + ksq f⟫)
  --> ⊢ FormPos p 0 (f + ksq f) c
  · convert h.shift (f := -f) (by simp [hf]) (by simp [hf]) using 1
    --> ⊢ 0 = fun j => (mom j) f + (mom j) (-f)
    · ext; /-> x✝ : Fin 3  ⊢ 0 x✝ = (mom x✝) f + (mom x✝) (-f) -/ simp
    --> ⊢ f + ksq f = ksq f - -f
    · abel
    --> ⊢ c = c + ⟪f, f⟫ - 2 * ⟪f, f + ksq f⟫ + ⟪-f, -f⟫ - 2 * ⟪-f, ksq f⟫
    · simp only [inner_neg_left, inner_neg_right, inner_add_right]; /-> ⊢ c = c + ⟪f, f⟫ - 2 * (⟪f, f⟫ + ⟪f, ksq f⟫) + - -⟪f, f⟫ - 2 * -⟪f, ksq f⟫ -/ ring

end Fock
end
end

section -- Fock.Temple
/-! Lower bounds from one trial state and a gap inequality on a hyperplane. -/

open scoped RealInnerProductSpace

namespace Fock

section abstract
variable {V : Type} [NormedAddCommGroup V] [InnerProductSpace ℝ V]

theorem nonneg_of_hyperplane (W : Submodule ℝ V) (ℓ : V →ₗ[ℝ] ℝ) (Q : V → ℝ) {ψ : V} (hψ : ψ ∈ W)
    (hQ : ∀ (c : ℝ) φ, Q (c • φ) = c ^ 2 * Q φ) (h0 : ∀ η ∈ W, ℓ η = 0 → 0 ≤ Q η)
    (key : ∀ η ∈ W, ℓ η = 0 → 0 < Q (ψ + η)) {φ : V} (hφ : φ ∈ W) : 0 ≤ Q φ := by
  by_cases h1 : ℓ φ = 0
  --> h1 : ℓ φ = 0
  · exact h0 φ hφ h1
  --> h1 : ¬ℓ φ = 0
  · have := key ((ℓ ψ / ℓ φ) • φ - ψ) (W.sub_mem (W.smul_mem _ hφ) hψ) (by simp [h1])
    --> this : 0 < Q (ψ + ((ℓ ψ / ℓ φ) • φ - ψ))
    rw [add_sub_cancel, hQ] at this
    --> this : 0 < (ℓ ψ / ℓ φ) ^ 2 * Q φ
    exact (pos_of_mul_pos_right this (sq_nonneg _)).le

/-- The general principle. The form is `S φ + ⟪φ, h φ⟫`, where `S ≥ 0` has the affine minorant
`2 ⟪τ, φ⟫ - s`, `B` bounds `h` below on a hyperplane of `W`, and `R ≥ ⟪r, B⁻¹ r⟫` for `r = τ + h ψ`. -/
theorem nonneg_of_gap (W : Submodule ℝ V) (ℓ : V →ₗ[ℝ] ℝ) (S B : V → ℝ) (h : V →ₗ[ℝ] V) {ψ τ : V} {s R : ℝ}
    (hψ : ψ ∈ W) (hh : ∀ φ η, ⟪h φ, η⟫ = ⟪φ, h η⟫) (hS : ∀ (c : ℝ) φ, S (c • φ) = c ^ 2 * S φ)
    (hS0 : ∀ φ, 0 ≤ S φ) (hτ : ∀ φ, 2 * ⟪τ, φ⟫ - s ≤ S φ) (hB : ∀ η, 0 ≤ B η)
    (gap : ∀ η ∈ W, ℓ η = 0 → B η ≤ ⟪η, h η⟫) (hR : ∀ η, 0 ≤ R + 2 * ⟪τ + h ψ, η⟫ + B η)
    (pos : R < 2 * ⟪τ, ψ⟫ - s + ⟪ψ, h ψ⟫) {φ : V} (hφ : φ ∈ W) : 0 ≤ S φ + ⟪φ, h φ⟫ := by
  refine nonneg_of_hyperplane W ℓ (fun φ => S φ + ⟪φ, h φ⟫) hψ (fun c φ => ?_)
    (fun η h1 h2 => add_nonneg (hS0 η) ((hB η).trans (gap η h1 h2))) (fun η h1 h2 => ?_) hφ
  --> hφ : φ✝ ∈ W;  c : ℝ  ⊢ S (c • φ) + ⟪c • φ, h (c • φ)⟫ = c ^ 2 * (S φ + ⟪φ, h φ⟫)
  · simp only [hS, map_smul, real_inner_smul_left, real_inner_smul_right]; /-> ⊢ c ^ 2 * S φ + c * (c * ⟪φ, h φ⟫) = c ^ 2 * (S φ + ⟪φ, h φ⟫) -/ ring
  --> η : V;  h1 : η ∈ W;  h2 : ℓ η = 0  ⊢ 0 < S (ψ + η) + ⟪ψ + η, h (ψ + η)⟫
  · have a := hτ (ψ + η)
    --> a : 2 * ⟪τ, ψ + η⟫ - s ≤ S (ψ + η)
    have b := hR η
    --> b : 0 ≤ R + 2 * ⟪τ + h ψ, η⟫ + B η
    simp only [map_add, inner_add_left, inner_add_right] at a b ⊢
    --> a : 2 * (⟪τ, ψ⟫ + ⟪τ, η⟫) - s ≤ S (ψ + η);  b : 0 ≤ R + 2 * (⟪τ, η⟫ + ⟪h ψ, η⟫) + B η
    --> ⊢ 0 < S (ψ + η) + (⟪ψ, h ψ⟫ + ⟪η, h ψ⟫ + (⟪ψ, h η⟫ + ⟪η, h η⟫))
    linarith [gap η h1 h2, hh ψ η, real_inner_comm η (h ψ)]

/-- The hypothesis `hR` for a constant gap. -/
theorem dual_const {b w : ℝ} (hb : 0 ≤ b) (hw : 1 ≤ w * b) (r η : V) :
    0 ≤ w * ‖r‖ ^ 2 + 2 * ⟪r, η⟫ + b * ‖η‖ ^ 2 := by
  have h := sq_nonneg ‖w • r + η‖
  --> h : 0 ≤ ‖w • r + η‖ ^ 2
  rw [norm_add_sq_real, norm_smul, mul_pow, Real.norm_eq_abs, sq_abs, real_inner_smul_left] at h
  --> h : 0 ≤ w ^ 2 * ‖r‖ ^ 2 + 2 * (w * ⟪r, η⟫) + ‖η‖ ^ 2
  refine nonneg_of_mul_nonneg_right ?_ (pos_of_mul_pos_left (one_pos.trans_le hw) hb)
  --> ⊢ 0 ≤ w * (w * ‖r‖ ^ 2 + 2 * ⟪r, η⟫ + b * ‖η‖ ^ 2)
  linarith [mul_le_mul_of_nonneg_right hw (sq_nonneg ‖η‖)]

end abstract

variable {D : Type} [NormedAddCommGroup D] [InnerProductSpace ℝ D]

/-- The hypothesis `hR` for the gap `b(N)` and a weight `w ≥ 1/b`. -/
theorem dual_fN {b w : ℕ → ℝ} (hb : ∀ n, 0 ≤ b n) (hw : ∀ n, 1 ≤ w n * b n) (r η : Fock D) :
    0 ≤ ⟪r, fN w r⟫ + 2 * ⟪r, η⟫ + ⟪η, fN b η⟫ := by
  obtain ⟨d, h⟩ := exists_few r
  --> d : ℕ;  h : Few d r
  obtain ⟨d', h'⟩ := exists_few η
  --> d' : ℕ;  h' : Few d' η
  replace h := h.mono (le_max_left d d')
  --> h : Few (max d d') r
  rw [h.inner_fN, h.inner_eq, (h'.mono (le_max_right d d')).inner_fN, Finset.mul_sum,
    ← Finset.sum_add_distrib, ← Finset.sum_add_distrib]
  --> ⊢ 0 ≤ ∑ x ∈ Finset.range (max d d'), (w x * ⟪(proj x) r, (proj x) r⟫ + 2 * ⟪(proj x) r, (proj x) η⟫ + b x * ⟪(proj x) η, (proj x) η⟫)
  exact Finset.sum_nonneg fun n _ => by simpa using dual_const (hb n) (hw n) (proj n r) (proj n η)

variable [OneBody D] {F : Fin 3 → D} {c R : ℝ} {ψ : Fock D}

theorem evenBound_of_pos (ℓ : Fock D →ₗ[ℝ] ℝ) (hψ : Γ par ψ = ψ)
    (h0 : ∀ η, Γ par η = η → ℓ η = 0 → 0 ≤ ⟪η, Ham F η⟫ + c * ‖η‖ ^ 2) (pos : R < ⟪ψ, Ham F ψ⟫ + c * ‖ψ‖ ^ 2)
    (hR : ∀ η, Γ par η = η → ℓ η = 0 → 0 ≤ R + 2 * ⟪Ham F ψ + c • ψ, η⟫ + (⟪η, Ham F η⟫ + c * ‖η‖ ^ 2)) :
    EvenBound F c := fun φ hφ => by
  --> ⊢ 0 ≤ ⟪φ, (Ham F) φ⟫ + c * ‖φ‖ ^ 2
  refine nonneg_of_hyperplane (LinearMap.eqLocus (Γ par) .id) ℓ (fun φ => ⟪φ, Ham F φ⟫ + c * ‖φ‖ ^ 2) (ψ := ψ) hψ
    (fun c φ => ?_) h0 (fun η h1 h2 => ?_) hφ
  --> h0 : ∀ (η : Fock D), (Γ par) η = η → ℓ η = 0 → 0 ≤ ⟪η, (Ham F) η⟫ + c✝ * ‖η‖ ^ 2
  --> pos : R < ⟪ψ, (Ham F) ψ⟫ + c✝ * ‖ψ‖ ^ 2
  --> hR : ∀ (η : Fock D), (Γ par) η = η → ℓ η = 0 → 0 ≤ R + 2 * ⟪(Ham F) ψ + c✝ • ψ, η⟫ + (⟪η, (Ham F) η⟫ + c✝ * ‖η‖ ^ 2)
  --> hφ : (Γ par) φ✝ = φ✝
  --> ⊢ ⟪c • φ, (Ham F) (c • φ)⟫ + c✝ * ‖c • φ‖ ^ 2 = c ^ 2 * (⟪φ, (Ham F) φ⟫ + c✝ * ‖φ‖ ^ 2)
  · simp only [← real_inner_self_eq_norm_sq, map_smul, real_inner_smul_left, real_inner_smul_right]; /-> ⊢ c * (c * ⟪φ, (Ham F) φ⟫) + c✝ * (c * (c * ⟪φ, φ⟫)) = c ^ 2 * (⟪φ, (Ham F) φ⟫ + c✝ * ⟪φ, φ⟫) -/ ring
  --> η : Fock D;  h1 : η ∈ (Γ par).eqLocus LinearMap.id;  h2 : ℓ η = 0
  --> ⊢ 0 < ⟪ψ + η, (Ham F) (ψ + η)⟫ + c * ‖ψ + η‖ ^ 2
  · have b := hR η h1 h2
    --> b : 0 ≤ R + 2 * ⟪(Ham F) ψ + c • ψ, η⟫ + (⟪η, (Ham F) η⟫ + c * ‖η‖ ^ 2)
    simp only [map_add, inner_add_left, inner_add_right, real_inner_smul_left, norm_add_sq_real] at b ⊢
    --> b : 0 ≤ R + 2 * (⟪(Ham F) ψ, η⟫ + c * ⟪ψ, η⟫) + (⟪η, (Ham F) η⟫ + c * ‖η‖ ^ 2)
    --> ⊢ 0 < ⟪ψ, (Ham F) ψ⟫ + ⟪η, (Ham F) ψ⟫ + (⟪ψ, (Ham F) η⟫ + ⟪η, (Ham F) η⟫) + c * (‖ψ‖ ^ 2 + 2 * ⟪ψ, η⟫ + ‖η‖ ^ 2)
    linarith [inner_Ham_left F ψ η, real_inner_comm η (Ham F ψ)]

/-- Temple's inequality. -/
theorem evenBound_temple (ℓ : Fock D →ₗ[ℝ] ℝ) (B : Fock D → ℝ) (hψ : Γ par ψ = ψ) (hB : ∀ η, 0 ≤ B η)
    (gap : ∀ η, Γ par η = η → ℓ η = 0 → B η ≤ ⟪η, Ham F η⟫ + c * ‖η‖ ^ 2)
    (hR : ∀ η, 0 ≤ R + 2 * ⟪Ham F ψ + c • ψ, η⟫ + B η)
    (pos : R < ⟪ψ, Ham F ψ⟫ + c * ‖ψ‖ ^ 2) : EvenBound F c :=
  evenBound_of_pos ℓ hψ (fun η h1 h2 => (hB η).trans (gap η h1 h2)) pos fun η h1 h2 => by linarith [hR η, gap η h1 h2]

/-- The primal-dual bound, with `σ j ≈ TLY F G j ψ`. -/
theorem evenBound_primalDual (G : Fin 3 → D) (σ : Fin 3 → Fock D) (ℓ : Fock D →ₗ[ℝ] ℝ) (B : Fock D → ℝ)
    (hψ : Γ par ψ = ψ) (hB : ∀ η, 0 ≤ B η)
    (gap : ∀ η, Γ par η = η → ℓ η = 0 → B η ≤ ⟪η, hLY F G η⟫ + c * ‖η‖ ^ 2)
    (hR : ∀ η, 0 ≤ R + 2 * ⟪∑ j, TLY F (-G) j (σ j) + (hLY F G ψ + c • ψ), η⟫ + B η)
    (pos : R < 2 * ⟪∑ j, TLY F (-G) j (σ j), ψ⟫ - ∑ j, ‖σ j‖ ^ 2 + (⟪ψ, hLY F G ψ⟫ + c * ‖ψ‖ ^ 2)) :
    EvenBound F c := fun φ hφ => by
  --> ⊢ 0 ≤ ⟪φ, (Ham F) φ⟫ + c * ‖φ‖ ^ 2
  rw [inner_Ham_eq_LY F G, add_assoc]
  --> ⊢ 0 ≤ ∑ j, ‖(TLY F G j) φ‖ ^ 2 + (⟪φ, (hLY F G) φ⟫ + c * ‖φ‖ ^ 2)
  simpa [inner_add_right, inner_smul_right] using nonneg_of_gap (LinearMap.eqLocus (Γ par) .id) ℓ
    (fun φ => ∑ j, ‖TLY F G j φ‖ ^ 2) B (hLY F G + c • .id) (ψ := ψ) (s := ∑ j, ‖σ j‖ ^ 2) (φ := φ) hψ
    (τ := ∑ j, TLY F (-G) j (σ j))
    (by simp [inner_add_right, inner_smul_right, inner_add_left, real_inner_smul_left, inner_hLY_left])
    (by simp [norm_smul, mul_pow, Finset.mul_sum]) (fun _ => by positivity)
    (fun φ => by
      --> hφ : (Γ par) φ✝ = φ✝
      --> ⊢ 2 * ⟪∑ j, (TLY F (-G) j) (σ j), φ⟫ - ∑ j, ‖σ j‖ ^ 2 ≤ ∑ j, ‖(TLY F G j) φ‖ ^ 2
      rw [sum_inner, Finset.mul_sum, ← Finset.sum_sub_distrib]
      --> ⊢ ∑ x, (2 * ⟪(TLY F (-G) x) (σ x), φ⟫ - ‖σ x‖ ^ 2) ≤ ∑ j, ‖(TLY F G j) φ‖ ^ 2
      refine Finset.sum_le_sum fun j _ => ?_
      --> j : Fin 3;  x✝ : j ∈ Finset.univ  ⊢ 2 * ⟪(TLY F (-G) j) (σ j), φ⟫ - ‖σ j‖ ^ 2 ≤ ‖(TLY F G j) φ‖ ^ 2
      rw [← inner_TLY_right]
      --> ⊢ 2 * ⟪σ j, (TLY F G j) φ⟫ - ‖σ j‖ ^ 2 ≤ ‖(TLY F G j) φ‖ ^ 2
      linarith [norm_sub_sq_real (σ j) (TLY F G j φ), sq_nonneg ‖σ j - TLY F G j φ‖])
    hB (by simpa [inner_add_right, inner_smul_right] using gap)
    hR (by simpa [inner_add_right, inner_smul_right] using pos) hφ

/-- The gap inequality in dual form: `Ham F + c ≥ B⁻¹` on a hyperplane of the even polynomials. -/
def DualGap (F : Fin 3 → D) (c : ℝ) (B : Fock D →ₗ[ℝ] Fock D) : Prop :=
  ∃ ℓ : Fock D →ₗ[ℝ] ℝ, ∀ η, Γ par η = η → ℓ η = 0 → ∀ r, 0 ≤ ⟪r, B r⟫ + 2 * ⟪r, η⟫ + (⟪η, Ham F η⟫ + c * ‖η‖ ^ 2)

theorem DualGap.mono {F : Fin 3 → D} {c c' : ℝ} {B B' : Fock D →ₗ[ℝ] Fock D} (h : DualGap F c B) (hc : c ≤ c')
    (hB : ∀ r, ⟪r, B r⟫ ≤ ⟪r, B' r⟫) : DualGap F c' B' :=
  h.imp fun _ h η h1 h2 r => by grw [← hc, ← hB]; /-> ⊢ 0 ≤ ⟪r, B r⟫ + 2 * ⟪r, η⟫ + (⟪η, (Ham F) η⟫ + c * ‖η‖ ^ 2) -/ exact h η h1 h2 r

end Fock
end

section -- Fock.Frame
/-! Temple's inequality in a partly shifted frame, compressed to words. -/

open scoped RealInnerProductSpace
open Filter Topology Finset

noncomputable section
set_option maxHeartbeats 400000

namespace Fock

variable {D D' W : Type} [NormedAddCommGroup D] [InnerProductSpace ℝ D] [OneBody D]
  [NormedAddCommGroup D'] [InnerProductSpace ℝ D'] [OneBody D'] [Fintype W] {γ : W → ℝ} {f d d' : D} {c : ℝ}

/-- The sources when the part `d` of the cloud `f` is not shifted away. -/
def frame (f d : D) : Ch → D
  | .S => 0
  | .P j => mom j (f - d)
  | .H => -(d + ksq d)

def HamIn (f d : D) (c : ℝ) : Fock D →ₗ[ℝ] Fock D := Op (frame f d) (⟪d, d + ksq d⟫ + c) .H

theorem HamIn_zero (φ : Fock D) : ⟪φ, HamIn f 0 c φ⟫ = ⟪φ, Ham (mom · f) φ⟫ + c * ‖φ‖ ^ 2 := by
  simp [HamIn, Op_H, frame, inner_add_right, inner_smul_right]

theorem exists_shift (c : ℝ) (hf : par f = f) (hd : par d = d) (hd' : par d' = d') : ∃ Z > 0, ∃ W : ℕ → Fock D → Fock D,
    (∀ φ ψ, Tendsto (fun m => ⟪W m φ, W m ψ⟫) atTop (𝓝 (Z * ⟪φ, ψ⟫))) ∧
    (∀ φ ψ, Tendsto (fun m => ⟪W m φ, HamIn f d c (W m ψ)⟫) atTop (𝓝 (Z * ⟪φ, HamIn f d' c ψ⟫))) ∧
    ∀ U : D →ₗ[ℝ] D, (∀ u v, ⟪U u, v⟫ = ⟪u, U v⟫) → U d = d → U d' = d' → ∀ m φ, Γ U (W m φ) = W m (Γ U φ) := by
  obtain ⟨H, _, _, _, ⟨J⟩⟩ := exists_complete (Fock D)
  --> H : Type;  w✝¹ : NormedAddCommGroup H;  w✝ : InnerProductSpace ℝ H;  left✝ : CompleteSpace H
  --> J : Fock D →ₗᵢ[ℝ] H
  obtain ⟨Z, W, V, hZ, iso, h0, h1, h2, h3, h4⟩ := exists_weyl (d - d') J
  --> Z : ℝ;  W : ℕ → Fock D → Fock D;  V : Fock D →ₗ[ℝ] H;  hZ : 0 < Z
  --> iso : ∀ (φ ψ : Fock D), ⟪V φ, V ψ⟫ = Z * ⟪φ, ψ⟫
  --> h0 : ∀ (φ : Fock D), Tendsto (fun m => J (W m φ)) atTop (𝓝 (V φ))
  --> h1 : ∀ (g : D) (φ : Fock D), Tendsto (fun m => J ((cre g) (W m φ))) atTop (𝓝 (V ((cre g) φ + ⟪d - d', g⟫ • φ)))
  --> h2 : ∀ (g : D) (φ : Fock D), Tendsto (fun m => J ((ann g) (W m φ))) atTop (𝓝 (V ((ann g) φ + ⟪d - d', g⟫ • φ)))
  --> h3 : ∀ (A : D →ₗ[ℝ] D), (∀ (g : D), ⟪A (d - d'), g⟫ = ⟪d - d', A g⟫) → ∀ (φ : Fock D), Tendsto (fun m => J ((dΓ A) (W m φ))) atTop (𝓝 (V ((dΓ A) φ + (ann (A (d - d'))) φ + ((cre (A (d - d'))) φ + ⟪d - d', A (d - d')⟫ • φ))))
  --> h4 : ∀ (U : D →ₗ[ℝ] D), U (d - d') = d - d' → (∀ (g : D), ⟪d - d', U g⟫ = ⟪d - d', g⟫) → ∀ (m : ℕ) (φ : Fock D), (Γ U) (W m φ) = W m ((Γ U) φ)
  have lim {a b : ℕ → Fock D} {φ ψ} (h : Tendsto (J <| a ·) atTop (𝓝 (V φ))) (k : Tendsto (J <| b ·) atTop (𝓝 (V ψ))) :
      Tendsto (fun m => ⟪a m, b m⟫) atTop (𝓝 (Z * ⟪φ, ψ⟫)) := by simpa only [J.inner_map_map, iso] using h.inner (𝕜 := ℝ) k
  refine ⟨Z, hZ, W, fun _ _ => lim (h0 _) (h0 _), fun φ ψ => ?_,
    fun U a b c => h4 U (by rw [map_sub, b, c]) fun _ => by rw [← a, map_sub, b, c]⟩
  --> φ ψ : Fock D
  --> ⊢ Tendsto (fun m => ⟪W m φ, (HamIn f d c) (W m ψ)⟫) atTop (𝓝 (Z * ⟪φ, (HamIn f d' c) ψ⟫))
  have hP (j φ) : Tendsto (fun m => J (Pf (mom · (f - d)) j (W m φ))) atTop (𝓝 (V (Pf (mom · (f - d')) j φ))) := by
    have := ((h3 _ (inner_mom_left j _) φ).add (h1 (mom j (f - d)) φ)).add (h2 (mom j (f - d)) φ)
    --> this : Tendsto (fun x => J ((dΓ (mom j)) (W x φ)) + J ((cre ((mom j) (f - d))) (W x φ)) + J ((ann ((mom j) (f - d))) (W x φ))) atTop (𝓝 (V ((dΓ (mom j)) φ + (ann ((mom j) (d - d'))) φ + ((cre ((mom j) (d - d'))) φ + ⟪d - d', (mom j) (d - d')⟫ • φ)) + V ((cre ((mom j) (f - d))) φ + ⟪d - d', (mom j) (f - d)⟫ • φ) + V ((ann ((mom j) (f - d))) φ + ⟪d - d', (mom j) (f - d)⟫ • φ)))
    iterate 2 rw [inner_eq_zero_of_par (by rw [map_sub, hd, hd']) (by rw [par_mom, map_sub]; simp only [hf, hd, hd'])] at this
    --> this : Tendsto … atTop (𝓝 (V (… + ((cre ((mom j) (d - d'))) φ + 0 • φ)) + V ((cre ((mom j) (f - d))) φ + 0 • φ) + V ((ann ((mom j) (f - d))) φ + 0 • φ)))
    simp only [← J.map_add, ← V.map_add, zero_smul] at this
    --> this : Tendsto (fun x => J ((dΓ (mom j)) (W x φ) + (cre ((mom j) (f - d))) (W x φ) + (ann ((mom j) (f - d))) (W x φ))) atTop (𝓝 (V (… + ((cre ((mom j) (d - d'))) φ + 0) + ((cre ((mom j) (f - d))) φ + 0) + ((ann ((mom j) (f - d))) φ + 0))))
    simp only [Pf_apply]
    --> ⊢ Tendsto (fun m => J ((dΓ (mom j)) (W m φ) + (cre ((mom j) (f - d))) (W m φ) + (ann ((mom j) (f - d))) (W m φ))) atTop (𝓝 (V ((dΓ (mom j)) φ + (cre ((mom j) (f - d'))) φ + (ann ((mom j) (f - d'))) φ)))
    refine this.trans_eq (congrArg _ (congrArg _ ?_))
    --> ⊢ (dΓ (mom j)) φ + (ann ((mom j) (d - d'))) φ + ((cre ((mom j) (d - d'))) φ + 0) + ((cre ((mom j) (f - d))) φ + 0) + ((ann ((mom j) (f - d))) φ + 0) = … + (ann ((mom j) (f - d'))) φ
    simp only [map_sub, cre_sub, ann_sub]; /-> ⊢ (dΓ (mom j)) φ + ((ann ((mom j) d)) φ - (ann ((mom j) d')) φ) + ((cre ((mom j) d)) φ - (cre ((mom j) d')) φ + 0) + ((cre ((mom j) f)) φ - (cre ((mom j) d)) φ + 0) + ((ann ((mom j) f)) φ - (ann ((mom j) d)) φ + 0) = (dΓ (mom j)) φ + ((cre ((mom j) f)) φ - (cre ((mom j) d')) φ) + ((ann ((mom j) f)) φ - (ann ((mom j) d')) φ) -/ abel
  have e (d φ ψ) : ⟪φ, HamIn f d c ψ⟫ = ⟪φ, dΓ .id ψ⟫ + ∑ j, ⟪Pf (mom · (f - d)) j φ, Pf (mom · (f - d)) j ψ⟫ -
      ⟪φ, cre (d + ksq f) ψ⟫ - ⟪φ, ann (d + ksq f) ψ⟫ + (⟪d, d⟫ + 2 * ⟪d, ksq f⟫ - ⟪f, ksq f⟫ + c) * ⟪φ, ψ⟫ := by
    simp only [HamIn, Op_H, frame, Ham_eq_Pf, sum_sub_distrib, ← cre_sum, ← ann_sum, ← sum_smul, inner_mom_left, ← inner_sum,
      ← ksq_apply, inner_Pf_left]
    --> ⊢ ⟪φ, num ψ + (∑ x, (Pf (fun x => (mom x) (f - d)) x) ((Pf (fun x => (mom x) (f - d)) x) ψ) - (cre (ksq (f - d))) ψ - (ann (ksq (f - d))) ψ - ⟪f - d, ksq (f - d)⟫ • ψ) + (cre (-(d + ksq d))) ψ + (ann (-(d + ksq d))) ψ + (⟪d, d + ksq d⟫ + c) • ψ⟫ = ⟪φ, (dΓ LinearMap.id) ψ⟫ + ⟪φ, ∑ x, (Pf (fun x => (mom x) (f - d)) x) ((Pf (fun x => (mom x) (f - d)) x) ψ)⟫ - ⟪φ, (cre (d + ksq f)) ψ⟫ - ⟪φ, (ann (d + ksq f)) ψ⟫ + …
    simp only [ksq.map_sub, cre_sub, cre_add, cre_neg, ann_sub, ann_add, ann_neg, inner_add_right, inner_sub_right, inner_sub_left,
      inner_neg_right, inner_smul_right, ← inner_ksq_left f d, real_inner_comm d, dΓ_id]
    ring
  rw [e, funext fun m => e d (W m φ) (W m ψ)]
  refine (((((lim (h0 φ) (h3 .id (fun _ => rfl) ψ)).add (tendsto_finsetSum _ fun j _ => lim (hP j φ) (hP j ψ))).sub
    (lim (h0 φ) (h1 _ ψ))).sub (lim (h0 φ) (h2 _ ψ))).add ((lim (h0 φ) (h0 ψ)).const_mul _)).trans_eq (congrArg _ ?_)
  simp only [LinearMap.id_apply, cre_sub, cre_add, ann_sub, ann_add, inner_add_right, inner_sub_right, inner_sub_left,
    inner_smul_right, ← mul_sum, real_inner_comm d d']
  ring

theorem nonneg_shift (p : Prop) (hf : par f = f) (hd : par d = d) (hd' : par d' = d')
    (h : ∀ φ, (p → Γ par φ = φ) → 0 ≤ ⟪φ, HamIn f d c φ⟫) (φ) (hφ : p → Γ par φ = φ) : 0 ≤ ⟪φ, HamIn f d' c φ⟫ :=
  have ⟨_, hZ, _, _, a, b⟩ := exists_shift c hf hd hd'
  nonneg_of_mul_nonneg_right (ge_of_tendsto' (a φ φ) fun _ => h _ fun hp => by rw [b par inner_par_left hd hd', hφ hp]) hZ

/-- A consequence of `DualGap` that survives limits. -/
def Temple (A B : Fock D →ₗ[ℝ] Fock D) : Prop := ∀ ψ η r, Γ par ψ = ψ → Γ par η = η → ⟪η, A η⟫ < 0 →
  ⟪η, A η⟫ * (⟪r, B r⟫ - 2 * ⟪ψ, r⟫ + ⟪ψ, A ψ⟫) ≤ (⟪η, r⟫ - ⟪η, A ψ⟫) ^ 2

theorem DualGap.temple {B : Fock D →ₗ[ℝ] Fock D} : DualGap (mom · f) c B → Temple (HamIn f 0 c) B := by
  rintro ⟨ℓ, h⟩ ψ η r hψ hη n
  --> ℓ : Fock D →ₗ[ℝ] ℝ
  --> h : ∀ (η : Fock D), (Γ par) η = η → ℓ η = 0 → ∀ (r : Fock D), 0 ≤ ⟪r, B r⟫ + 2 * ⟪r, η⟫ + (⟪η, (Ham fun x => (mom x) f) η⟫ + c * ‖η‖ ^ 2)
  --> ψ η r : Fock D;  hψ : (Γ par) ψ = ψ;  hη : (Γ par) η = η;  n : ⟪η, (HamIn f 0 c) η⟫ < 0
  --> ⊢ ⟪η, (HamIn f 0 c) η⟫ * (⟪r, B r⟫ - 2 * ⟪ψ, r⟫ + ⟪ψ, (HamIn f 0 c) ψ⟫) ≤ (⟪η, r⟫ - ⟪η, (HamIn f 0 c) ψ⟫) ^ 2
  simp only [← HamIn_zero] at h
  --> h : ∀ (η : Fock D), (Γ par) η = η → ℓ η = 0 → ∀ (r : Fock D), 0 ≤ ⟪r, B r⟫ + 2 * ⟪r, η⟫ + ⟪η, (HamIn f 0 c) η⟫
  have a : ℓ η ≠ 0 := fun k => n.not_ge (by simpa using h η hη k 0)
  have b := mul_nonpos_of_nonpos_of_nonneg n.le (h ((ℓ ψ / ℓ η) • η - ψ) (by simp [hψ, hη]) (by simp [a]) r)
  --> b : ⟪η, (HamIn f 0 c) η⟫ * (⟪r, B r⟫ + 2 * ⟪r, (ℓ ψ / ℓ η) • η - ψ⟫ + ⟪(ℓ ψ / ℓ η) • η - ψ, (HamIn f 0 c) ((ℓ ψ / ℓ η) • η - ψ)⟫) ≤ 0
  simp only [map_sub, map_smul, inner_sub_left, inner_sub_right, real_inner_smul_left, inner_smul_right,
    show ⟪ψ, HamIn f 0 c η⟫ = ⟪η, HamIn f 0 c ψ⟫ from (real_inner_comm ..).trans (inner_Op_left _)] at b
  --> b : ⟪η, (HamIn f 0 c) η⟫ * (⟪r, B r⟫ + 2 * (ℓ ψ / ℓ η * ⟪r, η⟫ - ⟪r, ψ⟫) + (ℓ ψ / ℓ η * (ℓ ψ / ℓ η * ⟪η, (HamIn f 0 c) η⟫ - ⟪η, (HamIn f 0 c) ψ⟫) - (ℓ ψ / ℓ η * ⟪η, (HamIn f 0 c) ψ⟫ - ⟪ψ, (HamIn f 0 c) ψ⟫))) ≤ 0
  rw [real_inner_comm r ψ, real_inner_comm r η]
  --> ⊢ ⟪η, (HamIn f 0 c) η⟫ * (⟪r, B r⟫ - 2 * ⟪r, ψ⟫ + ⟪ψ, (HamIn f 0 c) ψ⟫) ≤ (⟪r, η⟫ - ⟪η, (HamIn f 0 c) ψ⟫) ^ 2
  linarith only [b, sq_nonneg (ℓ ψ / ℓ η * ⟪η, HamIn f 0 c η⟫ + ⟪r, η⟫ - ⟪η, HamIn f 0 c ψ⟫)]

theorem Temple.shift {y : W → D →ₗ[ℝ] D} (h : Temple (HamIn f 0 c) (∑ w, γ w • Γ (y w))) (hf : par f = f) (hd : par d = d)
    (hy : ∀ w u v, ⟪y w u, v⟫ = ⟪u, y w v⟫) (yd : ∀ w, y w d = d) : Temple (HamIn f d c) (∑ w, γ w • Γ (y w)) := by
  simp only [Temple, LinearMap.sum_apply, LinearMap.smul_apply, inner_sum, inner_smul_right] at h ⊢
  --> h : ∀ (ψ η r : Fock D), (Γ par) ψ = ψ → (Γ par) η = η → ⟪η, (HamIn f 0 c) η⟫ < 0 → ⟪η, (HamIn f 0 c) η⟫ * (∑ x, γ x * ⟪r, (Γ (y x)) r⟫ - 2 * ⟪ψ, r⟫ + ⟪ψ, (HamIn f 0 c) ψ⟫) ≤ (⟪η, r⟫ - ⟪η, (HamIn f 0 c) ψ⟫) ^ 2
  --> ⊢ ∀ (ψ η r : Fock D), (Γ par) ψ = ψ → (Γ par) η = η → ⟪η, (HamIn f d c) η⟫ < 0 → ⟪η, (HamIn f d c) η⟫ * (∑ x, γ x * ⟪r, (Γ (y x)) r⟫ - 2 * ⟪ψ, r⟫ + ⟪ψ, (HamIn f d c) ψ⟫) ≤ (⟪η, r⟫ - ⟪η, (HamIn f d c) ψ⟫) ^ 2
  intro ψ η r hψ hη n
  --> ψ η r : Fock D;  hψ : (Γ par) ψ = ψ;  hη : (Γ par) η = η;  n : ⟪η, (HamIn f d c) η⟫ < 0
  obtain ⟨Z, hZ, V, a, b, k⟩ := exists_shift c hf par.map_zero hd
  --> Z : ℝ;  hZ : Z > 0;  V : ℕ → Fock D → Fock D
  --> a : ∀ (φ ψ : Fock D), Tendsto (fun m => ⟪V m φ, V m ψ⟫) atTop (𝓝 (Z * ⟪φ, ψ⟫))
  --> b : ∀ (φ ψ : Fock D), Tendsto (fun m => ⟪V m φ, (HamIn f 0 c) (V m ψ)⟫) atTop (𝓝 (Z * ⟪φ, (HamIn f d c) ψ⟫))
  --> k : ∀ (U : D →ₗ[ℝ] D), (∀ (u v : D), ⟪U u, v⟫ = ⟪u, U v⟫) → U 0 = 0 → U d = d → ∀ (m : ℕ) (φ : Fock D), (Γ U) (V m φ) = V m ((Γ U) φ)
  have p := k par inner_par_left par.map_zero hd
  --> p : ∀ (m : ℕ) (φ : Fock D), (Γ par) (V m φ) = V m ((Γ par) φ)
  have := le_of_tendsto_of_tendsto ((b η η).mul (((tendsto_finsetSum univ fun w _ => (a r (Γ (y w) r)).const_mul (γ w)).sub
    ((a ψ r).const_mul 2)).add (b ψ ψ))) (((a η r).sub (b η ψ)).pow 2)
    (((b η η).eventually_lt_const (mul_neg_of_pos_of_neg hZ n)).mono fun m n => by
      --> m : ℕ;  n : ⟪V m η, (HamIn f 0 c) (V m η)⟫ < 0
      --> ⊢ (fun x => ⟪V x η, (HamIn f 0 c) (V x η)⟫ * (∑ c, γ c * ⟪V x r, V x ((Γ (y c)) r)⟫ - 2 * ⟪V x ψ, V x r⟫ + ⟪V x ψ, (HamIn f 0 c) (V x ψ)⟫)) m ≤ (fun x => (⟪V x η, V x r⟫ - ⟪V x η, (HamIn f 0 c) (V x ψ)⟫) ^ 2) m
      simpa only [fun w => k _ (hy w) (y w).map_zero (yd w)] using h (V m ψ) _ (V m r) (by rw [p, hψ]) (by rw [p, hη]) n)
  --> this : Z * ⟪η, (HamIn f d c) η⟫ * (∑ c, γ c * (Z * ⟪r, (Γ (y c)) r⟫) - 2 * (Z * ⟪ψ, r⟫) + Z * ⟪ψ, (HamIn f d c) ψ⟫) ≤ (Z * ⟪η, r⟫ - Z * ⟪η, (HamIn f d c) ψ⟫) ^ 2
  simp only [mul_left_comm (γ _), ← mul_sum] at this
  --> this : Z * ⟪η, (HamIn f d c) η⟫ * (Z * ∑ i, γ i * ⟪r, (Γ (y i)) r⟫ - 2 * (Z * ⟪ψ, r⟫) + Z * ⟪ψ, (HamIn f d c) ψ⟫) ≤ …
  exact le_of_mul_le_mul_left (by linarith only [this]) (mul_pos hZ hZ)

variable {e : ℕ → D →ₗ[ℝ] D'} {U : Set D} {R : Model D D'} {X : Ch → Word D}
open Free (avg map_avg)

theorem IsLabels.HamIn_avg (he : IsLabels e) (M) :
    HamIn (avg e M f) (avg e M d) c = Op (fun β => avg e M (frame f d β)) (⟪d, d + ksq d⟫ + c) .H := by
  have : ksq (avg e M d) = avg e M (ksq d) := by simp only [ksq_apply, map_avg (he.mom _), map_sum]
  rw [HamIn, this, ← map_add, Free.inner_avg (he := he.1)]
  --> ⊢ Op (frame ((avg e M) f) ((avg e M) d)) (⟪d, d + ksq d⟫ + c) Ch.H = …
  exact congrArg (Op · _ _) (funext fun β => by cases β <;> simp [frame, this, map_avg (he.mom _)])

theorem Model.nonneg (he : IsLabels e) (hR : R ≤ R.weak e U) (h0 : (fun _ => vac) ∈ R.map (.snd ℝ _ _)) (h1 : ∀ u, R.Creates e u)
    {y : W → D →ₗ[ℝ] D} {y' : W → D' →ₗ[ℝ] D'} (hy : ∀ w, R.Stable (y w) (y' w))
    (hX : X ∈ R.closed e U (frame f d) (⟪d, d + ksq d⟫ + c) 1)
    (gap : ∀ M, Temple (HamIn (avg e M f) (avg e M d) c) (∑ w, γ w • Γ (y' w)))
    (pos : ∑ w, γ w * ⟪X .H, Word.wt (y w) (X .H)⟫ < ⟪X .S, X .H⟫) (η) (hη : Γ par η = η) : 0 ≤ ⟪η, HamIn f d c η⟫ := by
  obtain ⟨p, hp, k : p.2 = _⟩ : (fun M => Γ (avg e M) η) ∈ R.map (.snd ℝ _ _) := by
    clear hη
    induction η with simp only [Γ_vac, Γ_cre, map_add, map_smul]
    --> ⊢ (fun M => vac) ∈ Submodule.map (LinearMap.snd ℝ (Word D) (ℕ → Fock D')) R
    | vac => exact h0
    --> u : D;  h : (fun M => (Γ (avg e M)) φ✝) ∈ Submodule.map (LinearMap.snd ℝ (Word D) (ℕ → Fock D')) R
    --> ⊢ (fun M => (cre ((avg e M) u)) ((Γ (avg e M)) φ✝)) ∈ Submodule.map (LinearMap.snd ℝ (Word D) (ℕ → Fock D')) R
    | cre u _ h => obtain ⟨p, hp, k⟩ := h; simp only [← congrFun k]; /-> p : Word D × (ℕ → Fock D');  hp : p ∈ ↑R;  k : (LinearMap.snd ℝ (Word D) (ℕ → Fock D')) p = fun M => (Γ (avg e M)) φ✝  ⊢ (fun M => (cre ((avg e M) u)) (… p M)) ∈ Submodule.map (LinearMap.snd ℝ (Word D) (ℕ → Fock D')) R -/ exact h1 u hp
    --> a : (fun M => (Γ (avg e M)) φ✝) ∈ Submodule.map (LinearMap.snd ℝ (Word D) (ℕ → Fock D')) R
    --> b : (fun M => (Γ (avg e M)) ψ✝) ∈ Submodule.map (LinearMap.snd ℝ (Word D) (ℕ → Fock D')) R
    --> ⊢ (fun M => (Γ (avg e M)) φ✝ + (Γ (avg e M)) ψ✝) ∈ Submodule.map (LinearMap.snd ℝ (Word D) (ℕ → Fock D')) R
    | add _ _ a b => exact add_mem a b
    --> hX : X ∈ closed e U R (frame f d) (⟪d, d + ksq d⟫ + c✝) 1
    --> gap : ∀ (M : ℕ), Temple (HamIn ((avg e M) f) ((avg e M) d) c✝) (∑ w, γ w • Γ (y' w))
    --> a : (fun M => (Γ (avg e M)) φ✝) ∈ Submodule.map (LinearMap.snd ℝ (Word D) (ℕ → Fock D')) R
    --> ⊢ (fun M => c • (Γ (avg e M)) φ✝) ∈ Submodule.map (LinearMap.snd ℝ (Word D) (ℕ → Fock D')) R
    | smul c _ a => exact Submodule.smul_mem _ c a
  --> p : Word D × (ℕ → Fock D');  hp : p ∈ ↑R;  k : p.2 = fun M => (Γ (avg e M)) η
  obtain ⟨χ, ⟨hχ, ev⟩, w⟩ := Model.mem_closed.1 hX
  --> χ : ℕ → Fock D'
  --> w : ∀ (μ : Ch), (X μ, fun M => (Op (fun β => (avg e M) (frame f d β)) (⟪d, d + ksq d⟫ + c) μ) (χ M)) ∈ weak e U R
  --> hχ : (X Ch.S, χ) ∈ R;  ev : ∀ (M : ℕ), (Γ par) (χ M) = 1 • χ M
  obtain ⟨-, -, ⟨ρ, hρ⟩, a⟩ := w .H
  --> a : ∀ q ∈ R, Tendsto (fun M => ⟪q.2 M, (X Ch.H, fun M => (Op (fun β => (avg e M) (frame f d β)) (⟪d, d + ksq d⟫ + c) Ch.H) (χ M)).2 M⟫) atTop (𝓝 ⟪q.1, (X Ch.H, fun M => (Op (fun β => (avg e M) (frame f d β)) (⟪d, d + ksq d⟫ + c) Ch.H) (χ M)).1⟫)
  --> ρ : ℕ → Fock D'
  --> hρ : ((X Ch.H, fun M => (Op (fun β => (avg e M) (frame f d β)) (⟪d, d + ksq d⟫ + c) Ch.H) (χ M)).1, ρ) ∈ R
  have b := (hR hρ).2.2.2
  --> b : ∀ q ∈ R, Tendsto (fun M => ⟪q.2 M, ((X Ch.H, fun M => (Op (fun β => (avg e M) (frame f d β)) (⟪d, d + ksq d⟫ + c) Ch.H) (χ M)).1, ρ).2 M⟫) atTop (𝓝 ⟪q.1, ((X Ch.H, fun M => (Op (fun β => (avg e M) (frame f d β)) (⟪d, d + ksq d⟫ + c) Ch.H) (χ M)).1, ρ).1⟫)
  refine not_lt.1 fun n => ?_
  --> n : ⟪η, (HamIn f d c) η⟫ < 0  ⊢ False
  have := le_of_tendsto_of_tendsto' ((((tendsto_finsetSum univ fun w _ => ((hR (hy w hρ)).2.2.2 _ hρ).const_mul (γ w)).sub
    ((b _ hχ).const_mul 2)).add (a _ hχ)).const_mul ⟪η, HamIn f d c η⟫) (((b p hp).sub (a p hp)).pow 2) fun M => by
      --> M : ℕ  ⊢ (long)
      have i (u v) := Free.inner_avg u v he.1 M
      --> i : ∀ (u v : D), ⟪(avg e M) u, (avg e M) v⟫ = ⟪u, v⟫  ⊢ (long)
      have := gap M (χ M) (Γ (avg e M) η) (ρ M) (by rw [ev, one_smul]) (by
        --> ⊢ (Γ par) ((Γ (avg e M)) η) = (Γ (avg e M)) η
        nth_rw 2 [← hη]; clear * - he; /-> ⊢ (Γ par) ((Γ (avg e M)) η) = (Γ (avg e M)) ((Γ par) η) -/ induction η <;> simp [*, map_avg he.par])
      --> this : ⟪(Γ (avg e M)) η, (HamIn ((avg e M) f) ((avg e M) d) c) ((Γ (avg e M)) η)⟫ < 0 → ⟪(Γ (avg e M)) η, (HamIn ((avg e M) f) ((avg e M) d) c) ((Γ (avg e M)) η)⟫ * (⟪ρ M, (∑ w, γ w • Γ (y' w)) (ρ M)⟫ - 2 * ⟪χ M, ρ M⟫ + ⟪χ M, (HamIn ((avg e M) f) ((avg e M) d) c) (χ M)⟫) ≤ (⟪(Γ (avg e M)) η, ρ M⟫ - ⟪(Γ (avg e M)) η, (HamIn ((avg e M) f) ((avg e M) d) c) (χ M)⟫) ^ 2
      --> ⊢ (long)
      simp only [he.HamIn_avg, Op_Γ _ i fun j => map_avg (he.mom j) M, inner_Γ_Γ i, LinearMap.sum_apply, LinearMap.smul_apply,
        inner_sum, inner_smul_right] at this
      --> this : ⟪η, (Op (frame f d) (⟪d, d + ksq d⟫ + c) Ch.H) η⟫ < 0 → ⟪η, (Op (frame f d) (⟪d, d + ksq d⟫ + c) Ch.H) η⟫ * (∑ x, γ x * ⟪ρ M, (Γ (y' x)) (ρ M)⟫ - 2 * ⟪χ M, ρ M⟫ + ⟪χ M, (Op (fun β => (avg e M) (frame f d β)) (⟪d, d + ksq d⟫ + c) Ch.H) (χ M)⟫) ≤ (⟪(Γ (avg e M)) η, ρ M⟫ - ⟪(Γ (avg e M)) η, (Op (fun β => (avg e M) (frame f d β)) (⟪d, d + ksq d⟫ + c) Ch.H) (χ M)⟫) ^ 2
      --> ⊢ (long)
      rw [k]; exact this n
  dsimp only [LinearMap.prodMap_apply] at this
  --> this : ⟪η, (HamIn f d c) η⟫ * (∑ c, γ c * ⟪X Ch.H, (Word.wt (y c)) (X Ch.H)⟫ - 2 * ⟪X Ch.S, X Ch.H⟫ + ⟪X Ch.S, X Ch.H⟫) ≤ (⟪p.1, X Ch.H⟫ - ⟪p.1, X Ch.H⟫) ^ 2
  linarith only [this, mul_lt_mul_of_neg_left pos n]

theorem exists_models (he : IsLabels e) (A : ℕ → Layer D) (orth : ∀ n, ∀ k < n, ∀ u, (A k).r ((A n).i u) = 0) :
    ∃ (R : ℕ → Model D D') (U : ℕ → Set D), R 0 = .start ∧ ∀ n, (R (n + 1) = (A n).next e (R n) ∧
      U (n + 1) = {u ∈ U n | (A n).r u = 0} ∧ ∀ u, (A n).i u ∈ U n) ∧ R n ≤ (R n).weak e (U n) ∧
      (fun _ => vac) ∈ (R n).map (.snd ℝ _ _) ∧ (∀ u, (R n).Creates e (∑ k ∈ range n, (A k).i ((A k).r u))) ∧
      ∀ (y : D →ₗ[ℝ] D) (y' : D' →ₗ[ℝ] D'), (∀ t u, y' (e t u) = e t (y u)) →
        (∀ k < n, ∀ u, (A k).i ((A k).r (y u)) = y ((A k).i ((A k).r u))) → (R n).Stable y y' := by
  obtain ⟨R, R0, R1⟩ : ∃ R : ℕ → Model D D', R 0 = .start ∧ ∀ n, R (n + 1) = (A n).next e (R n) :=
    ⟨Nat.rec .start fun n => (A n).next e, rfl, fun _ => rfl⟩
  obtain ⟨U, U1, U2⟩ : ∃ U : ℕ → Set D, (∀ n, U (n + 1) = {u ∈ U n | (A n).r u = 0}) ∧ ∀ n u, (A n).i u ∈ U n :=
    ⟨fun n => {u | ∀ k < n, (A k).r u = 0}, fun _ => Set.ext fun _ => Nat.forall_lt_succ_right, fun n u k h => orth n k h u⟩
  refine ⟨R, U, R0, fun n => ⟨⟨R1 n, U1 n, U2 n⟩, ?_⟩⟩
  --> n : ℕ
  --> ⊢ R n ≤ Model.weak e (U n) (R n) ∧ (fun x => vac) ∈ Submodule.map (LinearMap.snd ℝ (Word D) (ℕ → Fock D')) (R n) ∧ (∀ (u : D), Model.Creates e (R n) (∑ k ∈ range n, (A k).i ((A k).r u))) ∧ ∀ (y : D →ₗ[ℝ] D) (y' : D' →ₗ[ℝ] D'), (∀ (t : ℕ) (u : D), y' ((e t) u) = (e t) (y u)) → (∀ k < n, ∀ (u : D), (A k).i ((A k).r (y u)) = y ((A k).i ((A k).r u))) → (R n).Stable y y'
  induction n with
  | zero =>
    --> ⊢ R 0 ≤ Model.weak e (U 0) (R 0) ∧ (fun x => vac) ∈ Submodule.map … (R 0) ∧ (∀ (u : D), Model.Creates e (R 0) (∑ k ∈ range 0, (A k).i ((A k).r u))) ∧ ∀ (y : D →ₗ[ℝ] D) (y' : D' →ₗ[ℝ] D'), … → (∀ k < 0, …) → (R 0).Stable y y'
    have a : (.nil, fun _ => vac) ∈ (.start : Model D D') := Submodule.mem_span_singleton_self _
    --> a : (Word.nil, fun x => vac) ∈ Model.start
    rw [R0]
    --> ⊢ Model.start ≤ Model.weak e (U 0) Model.start ∧ (fun x => vac) ∈ Submodule.map … Model.start ∧ (∀ (u : D), Model.Creates e Model.start …) ∧ ∀ (y : D →ₗ[ℝ] D) (y' : D' →ₗ[ℝ] D'), … → … → Model.start.Stable y y'
    exact ⟨Model.init_mem.1, ⟨_, a, rfl⟩, fun _ _ _ => ⟨0, zero_mem _, funext (by simp)⟩, fun _ _ _ _ =>
      (Submodule.span_singleton_le_iff_mem ..).2 (by simpa [LinearMap.compLeft, Function.comp_def])⟩
  | succ n ih =>
    --> ih : R n ≤ Model.weak e (U n) (R n) ∧ (fun x => vac) ∈ Submodule.map (LinearMap.snd ℝ (Word D) (ℕ → Fock D')) (R n) ∧ (∀ (u : D), Model.Creates e (R n) (∑ k ∈ range n, (A k).i ((A k).r u))) ∧ ∀ (y : D →ₗ[ℝ] D) (y' : D' →ₗ[ℝ] D'), (∀ (t : ℕ) (u : D), y' ((e t) u) = (e t) (y u)) → (∀ k < n, ∀ (u : D), (A k).i ((A k).r (y u)) = y ((A k).i ((A k).r u))) → (R n).Stable y y'
    --> ⊢ R (n + 1) ≤ Model.weak e (U (n + 1)) (R (n + 1)) ∧ (fun x => vac) ∈ Submodule.map … (R (n + 1)) ∧ (∀ (u : D), Model.Creates e (R (n + 1)) (∑ k ∈ range (n + 1), (A k).i ((A k).r u))) ∧ ∀ (y : D →ₗ[ℝ] D) (y' : D' →ₗ[ℝ] D'), … → (∀ k < n + 1, …) → (R (n + 1)).Stable y y'
    obtain ⟨a, b, c, d⟩ := ih
    --> a : R n ≤ Model.weak e (U n) (R n)
    --> b : (fun x => vac) ∈ Submodule.map (LinearMap.snd ℝ (Word D) (ℕ → Fock D')) (R n)
    --> c : ∀ (u : D), Model.Creates e (R n) (∑ k ∈ range n, (A k).i ((A k).r u))
    --> d : ∀ (y : D →ₗ[ℝ] D) (y' : D' →ₗ[ℝ] D'), (∀ (t : ℕ) (u : D), y' ((e t) u) = (e t) (y u)) → (∀ k < n, ∀ (u : D), (A k).i ((A k).r (y u)) = y ((A k).i ((A k).r u))) → (R n).Stable y y'
    rw [R1, U1]
    --> ⊢ Layer.next e (R n) (A n) ≤ Model.weak e {u | u ∈ U n ∧ (A n).r u = 0} (Layer.next e (R n) (A n)) ∧ (fun x => vac) ∈ Submodule.map … (Layer.next e (R n) (A n)) ∧ (∀ (u : D), Model.Creates e (Layer.next e (R n) (A n)) …) ∧ ∀ (y : D →ₗ[ℝ] D) (y' : D' →ₗ[ℝ] D'), … → … → (Layer.next e (R n) (A n)).Stable y y'
    refine ⟨(A n).next_le he a (U2 n), (A n).vac_next b, fun u p hp => ?_, fun y y' h k =>
      (A n).stable_next (d y y' h fun _ h => k _ (Nat.lt_succ_of_lt h)) h fun u => by rw [k n n.lt_succ_self, Layer.r_i]⟩
    --> u : D;  p : Word D × (ℕ → Fock D');  hp : p ∈ Layer.next e (R n) (A n)
    --> ⊢ p ∈ Submodule.comap ((LinearMap.pi fun M => cre ((avg e M) …) ∘ₗ LinearMap.proj M) ∘ₗ LinearMap.snd ℝ (Word D) (ℕ → Fock D')) (Submodule.map (LinearMap.snd ℝ (Word D) (ℕ → Fock D')) (Layer.next e (R n) (A n)))
    have ⟨q, hq, k⟩ := (((A n).next e (R n)).map (.snd ℝ _ _)).add_mem ((A n).creates_next (.inl (c u)) hp)
      ((A n).creates_next (.inr ⟨(A n).r u, rfl⟩) hp)
    --> q : Word D × (ℕ → Fock D');  hq : q ∈ ↑(Layer.next e (R n) (A n))
    --> k : (LinearMap.snd ℝ (Word D) (ℕ → Fock D')) q = ((LinearMap.pi fun M => cre ((avg e M) (∑ k ∈ range n, (A k).i ((A k).r u))) ∘ₗ LinearMap.proj M) ∘ₗ LinearMap.snd ℝ (Word D) (ℕ → Fock D')) p + ((LinearMap.pi fun M => cre ((avg e M) ((A n).i ((A n).r u))) ∘ₗ LinearMap.proj M) ∘ₗ LinearMap.snd ℝ (Word D) (ℕ → Fock D')) p
    exact ⟨q, hq, k.trans (funext (by simp [sum_range_succ]))⟩

end Fock
end
end

section -- Fock.Pure
/-! Every polynomial is a combination of tensor powers, on which the unshifted form is explicit. -/

open scoped RealInnerProductSpace

noncomputable section

namespace Fock

/-- The first moment of an `n`-fold convolution of a measure with the moments `a`, `b`. -/
def moment1 (a b : ℝ) : ℕ → ℝ
  | 0 => 0
  | n + 1 => a * moment1 a b n + b * a ^ n

def moment2 (a b c : ℝ) : ℕ → ℝ
  | 0 => 0
  | n + 1 => a * moment2 a b c n + 2 * (b * moment1 a b n) + c * a ^ n

@[fun_prop] theorem continuous_moment1 {X : Type} [TopologicalSpace X] {a b : X → ℝ} (ha : Continuous a)
    (hb : Continuous b) (n : ℕ) : Continuous fun x => moment1 (a x) (b x) n := by
  induction n <;> simp only [moment1] <;> fun_prop

@[fun_prop] theorem continuous_moment2 {X : Type} [TopologicalSpace X] {a b c : X → ℝ} (ha : Continuous a)
    (hb : Continuous b) (hc : Continuous c) (n : ℕ) : Continuous fun x => moment2 (a x) (b x) (c x) n := by
  induction n <;> simp only [moment2] <;> fun_prop

variable {D ι : Type} [NormedAddCommGroup D] [InnerProductSpace ℝ D]

/-- The tensor power `g ⊗ … ⊗ g`. -/
def tpow (g : D) : ℕ → Fock D
  | 0 => vac
  | n + 1 => (√(n + 1))⁻¹ • cre g (tpow g n)

theorem cre_tpow (g : D) (n : ℕ) : cre g (tpow g n) = √(n + 1) • tpow g (n + 1) := by
  rw [tpow, smul_inv_smul₀ (by positivity)]

theorem proj_tpow (g : D) (n : ℕ) : proj n (tpow g n) = tpow g n := by induction n <;> simp [tpow, *]

theorem ann_tpow (v g : D) (n : ℕ) : ann v (tpow g (n + 1)) = √(n + 1) • ⟪v, g⟫ • tpow g n := by
  induction n with
  --> ⊢ (ann v) (tpow g (0 + 1)) = √(↑0 + 1) • ⟪v, g⟫ • tpow g 0
  | zero => simp [tpow]
  | succ n ih =>
    --> ih : (ann v) (tpow g (n + 1)) = √(↑n + 1) • ⟪v, g⟫ • tpow g n
    --> ⊢ (ann v) (tpow g (n + 1 + 1)) = √(↑(n + 1) + 1) • ⟪v, g⟫ • tpow g (n + 1)
    rw [tpow, map_smul, ann_cre, ih, map_smul, map_smul, cre_tpow]
    --> ⊢ (√(↑(n + 1) + 1))⁻¹ • (√(↑n + 1) • ⟪v, g⟫ • √(↑n + 1) • tpow g (n + 1) + ⟪v, g⟫ • tpow g (n + 1)) = …
    match_scalars
    --> ⊢ (√(↑n + 1 + 1))⁻¹ * (√(↑n + 1) * (⟪v, g⟫ * (√(↑n + 1) * 1)) + ⟪v, g⟫ * 1) = √(↑n + 1 + 1) * (⟪v, g⟫ * 1)
    field_simp
    --> ⊢ ⟪v, g⟫ * (√(↑n + 1) ^ 2 + 1) = √(↑n + 1 + 1) ^ 2 * ⟪v, g⟫
    rw [Real.sq_sqrt (by positivity), Real.sq_sqrt (by positivity), mul_comm]

theorem inner_tpow [OneBody D] (g h : D) (j : Fin 3) (n : ℕ) : ⟪tpow g n, tpow h n⟫ = ⟪g, h⟫ ^ n ∧
    ⟪tpow g n, dΓ (mom j) (tpow h n)⟫ = moment1 ⟪g, h⟫ ⟪g, mom j h⟫ n ∧
    ⟪tpow g n, dΓ (mom j) (dΓ (mom j) (tpow h n))⟫ = moment2 ⟪g, h⟫ ⟪g, mom j h⟫ ⟪g, mom j (mom j h)⟫ n := by
  induction n with
  --> ⊢ ⟪tpow g 0, tpow h 0⟫ = ⟪g, h⟫ ^ 0 ∧ ⟪tpow g 0, (dΓ (mom j)) (tpow h 0)⟫ = moment1 ⟪g, h⟫ ⟪g, (mom j) h⟫ 0 ∧ ⟪tpow g 0, (dΓ (mom j)) ((dΓ (mom j)) (tpow h 0))⟫ = moment2 ⟪g, h⟫ ⟪g, (mom j) h⟫ ⟪g, (mom j) ((mom j) h)⟫ 0
  | zero => simp [tpow, moment1, moment2]
  | succ n ih =>
    --> ih : ⟪tpow g n, tpow h n⟫ = ⟪g, h⟫ ^ n ∧ ⟪tpow g n, (dΓ (mom j)) (tpow h n)⟫ = moment1 ⟪g, h⟫ ⟪g, (mom j) h⟫ n ∧ ⟪tpow g n, (dΓ (mom j)) ((dΓ (mom j)) (tpow h n))⟫ = moment2 ⟪g, h⟫ ⟪g, (mom j) h⟫ ⟪g, (mom j) ((mom j) h)⟫ n
    --> ⊢ ⟪tpow g (n + 1), tpow h (n + 1)⟫ = ⟪g, h⟫ ^ (n + 1) ∧ ⟪tpow g (n + 1), (dΓ (mom j)) (tpow h (n + 1))⟫ = moment1 ⟪g, h⟫ ⟪g, (mom j) h⟫ (n + 1) ∧ ⟪tpow g (n + 1), (dΓ (mom j)) ((dΓ (mom j)) (tpow h (n + 1)))⟫ = moment2 ⟪g, h⟫ ⟪g, (mom j) h⟫ ⟪g, (mom j) ((mom j) h)⟫ (n + 1)
    rw [tpow.eq_2 g]
    --> ⊢ ⟪(√(↑n + 1))⁻¹ • (cre g) (tpow g n), tpow h (n + 1)⟫ = ⟪g, h⟫ ^ (n + 1) ∧ ⟪(√(↑n + 1))⁻¹ • (cre g) (tpow g n), (dΓ (mom j)) (tpow h (n + 1))⟫ = … ∧ ⟪(√(↑n + 1))⁻¹ • (cre g) (tpow g n), …⟫ = …
    simp only [real_inner_smul_left, inner_cre_left, ann_P, ann_tpow, map_add, map_smul, inner_add_right,
      inner_smul_right, ih, inner_mom_left, moment1, moment2]
    refine ⟨?_, ?_, ?_⟩ <;> field_simp <;> ring

theorem hasDerivAt_tpow (g h : D) (n : ℕ) (ℓ : Fock D →ₗ[ℝ] ℝ) :
    HasDerivAt (fun t : ℝ => ℓ (tpow (g + t • h) (n + 1))) (√(n + 1) * ℓ (cre h (tpow g n))) 0 := by
  induction n generalizing ℓ with
  --> ⊢ HasDerivAt (fun t => ℓ (tpow (g + t • h) (0 + 1))) (√(↑0 + 1) * ℓ ((cre h) (tpow g 0))) 0
  | zero => simpa [tpow] using (hasDerivAt_id' (0 : ℝ)).mul_const (ℓ (cre h vac))
  | succ n ih =>
    --> ih : ∀ (ℓ : Fock D →ₗ[ℝ] ℝ), HasDerivAt (fun t => ℓ (tpow (g + t • h) (n + 1))) (√(↑n + 1) * ℓ ((cre h) (tpow g n))) 0
    --> ⊢ HasDerivAt (fun t => ℓ (tpow (g + t • h) (n + 1 + 1))) (√(↑(n + 1) + 1) * ℓ ((cre h) (tpow g (n + 1)))) 0
    simp only [tpow.eq_2 _ (n + 1), cre_add, cre_smul, map_add, map_smul, smul_eq_mul]
    --> ⊢ HasDerivAt (fun t => (√(↑(n + 1) + 1))⁻¹ * (ℓ ((cre g) (tpow (g + t • h) (n + 1))) + t * ℓ ((cre h) (tpow (g + t • h) (n + 1))))) … 0
    refine (((ih (ℓ ∘ₗ cre g)).add ((hasDerivAt_id' 0).mul (ih (ℓ ∘ₗ cre h)))).const_mul _).congr_deriv ?_
    --> ⊢ (√(↑(n + 1) + 1))⁻¹ * (√(↑n + 1) * (ℓ ∘ₗ cre g) ((cre h) (tpow g n)) + (1 * (ℓ ∘ₗ cre h) (tpow (g + 0 • h) (n + 1)) + 0 * (√(↑n + 1) * (ℓ ∘ₗ cre h) ((cre h) (tpow g n))))) = √(↑(n + 1) + 1) * ℓ ((cre h) (tpow g (n + 1)))
    simp [cre_comm g h, cre_tpow]
    --> ⊢ (√(↑n + 1 + 1))⁻¹ * (√(↑n + 1) * (√(↑n + 1) * ℓ ((cre h) (tpow g (n + 1)))) + ℓ ((cre h) (tpow g (n + 1)))) = √(↑n + 1 + 1) * ℓ ((cre h) (tpow g (n + 1)))
    field_simp
    --> ⊢ ℓ ((cre h) (tpow g (n + 1))) * (√(↑n + 1) ^ 2 + 1) = √(↑n + 1 + 1) ^ 2 * ℓ ((cre h) (tpow g (n + 1)))
    rw [Real.sq_sqrt (by positivity), Real.sq_sqrt (by positivity), mul_comm]

theorem proj_mem_span_tpow (φ : Fock D) (n : ℕ) : proj n φ ∈ Submodule.span ℝ (Set.range (tpow · n)) := by
  induction φ generalizing n with
  --> ⊢ (proj n) vac ∈ Submodule.span ℝ (Set.range fun x => tpow x n)
  | vac => cases n; /-> ⊢ (proj 0) vac ∈ Submodule.span ℝ (Set.range fun x => tpow x 0) -/ exacts [Submodule.subset_span ⟨0, by simp [tpow]⟩, by simp]
  --> ψ : Fock D;  h1 : ∀ (n : ℕ), (proj n) φ ∈ Submodule.span ℝ (Set.range fun x => tpow x n)
  --> h2 : ∀ (n : ℕ), (proj n) ψ ∈ Submodule.span ℝ (Set.range fun x => tpow x n)
  --> ⊢ (proj n) (φ + ψ) ∈ Submodule.span ℝ (Set.range fun x => tpow x n)
  | add φ ψ h1 h2 => simpa using add_mem (h1 n) (h2 n)
  --> c : ℝ;  h : ∀ (n : ℕ), (proj n) φ ∈ Submodule.span ℝ (Set.range fun x => tpow x n)
  --> ⊢ (proj n) (c • φ) ∈ Submodule.span ℝ (Set.range fun x => tpow x n)
  | smul c φ h => simpa using Submodule.smul_mem _ c (h n)
  | cre h φ ih =>
    --> h : D;  ih : ∀ (n : ℕ), (proj n) φ ∈ Submodule.span ℝ (Set.range fun x => tpow x n)
    --> ⊢ (proj n) ((cre h) φ) ∈ Submodule.span ℝ (Set.range fun x => tpow x n)
    rcases n with _ | n
    --> ⊢ (proj 0) ((cre h) φ) ∈ Submodule.span ℝ (Set.range fun x => tpow x 0)
    · simp
    --> ⊢ (proj (n + 1)) ((cre h) φ) ∈ Submodule.span ℝ (Set.range fun x => tpow x (n + 1))
    rw [proj_succ_cre]
    --> ⊢ (cre h) ((proj n) φ) ∈ Submodule.span ℝ (Set.range fun x => tpow x (n + 1))
    rw [← Submodule.mem_comap]
    --> ⊢ (proj n) φ ∈ Submodule.comap (cre h) (Submodule.span ℝ (Set.range fun x => tpow x (n + 1)))
    refine Submodule.span_le.2 ?_ (ih n)
    --> ⊢ (Set.range fun x => tpow x n) ⊆ ↑(Submodule.comap (cre h) …)
    rintro _ ⟨g, rfl⟩
    --> g : D
    --> ⊢ (fun x => tpow x n) g ∈ ↑(Submodule.comap (cre h) (Submodule.span ℝ (Set.range fun x => tpow x (n + 1))))
    rw [SetLike.mem_coe, Submodule.mem_comap, ← Subspace.forall_mem_dualAnnihilator_apply_eq_zero_iff]
    --> ⊢ ∀ φ ∈ ….dualAnnihilator, φ ((cre h) ((fun x => tpow x n) g)) = 0
    intro ℓ hℓ
    --> ℓ : Module.Dual ℝ (Fock D)
    --> hℓ : ℓ ∈ (Submodule.span ℝ (Set.range fun x => tpow x (n + 1))).dualAnnihilator
    --> ⊢ ℓ ((cre h) ((fun x => tpow x n) g)) = 0
    have h0 (u) : ℓ (tpow u (n + 1)) = 0 := (Submodule.mem_dualAnnihilator ℓ).1 hℓ _ (Submodule.subset_span ⟨u, rfl⟩)
    have := hasDerivAt_tpow g h n ℓ
    --> this : HasDerivAt (fun t => ℓ (tpow (g + t • h) (n + 1))) (√(↑n + 1) * ℓ ((cre h) (tpow g n))) 0
    simp only [h0] at this
    --> this : HasDerivAt (fun t => 0) (√(↑n + 1) * ℓ ((cre h) (tpow g n))) 0
    exact (mul_eq_zero.1 (this.unique (hasDerivAt_const _ _))).resolve_left (by positivity)

def tcomb (a : ι →₀ ℝ) (g : ι → D) (n : ℕ) : Fock D := Finsupp.linearCombination ℝ (fun i => tpow (g i) n) a

def tpoly (N : ℕ) (a : ℕ → ι →₀ ℝ) (g : ι → D) : Fock D := ∑ n ∈ Finset.range N, tcomb (a n) g n

def pairSum (a a' : ι →₀ ℝ) (K : ι → ι → ℝ) : ℝ := ∑ i ∈ a.support, a i * ∑ i' ∈ a'.support, a' i' * K i i'

theorem inner_linearCombination (a a' : ι →₀ ℝ) (x y : ι → D) :
    ⟪Finsupp.linearCombination ℝ x a, Finsupp.linearCombination ℝ y a'⟫ = pairSum a a' fun i i' => ⟪x i, y i'⟫ := by
  rw [Finsupp.linearCombination_apply, Finsupp.sum, sum_inner]
  --> ⊢ ∑ i ∈ a.support, ⟪a i • x i, (Finsupp.linearCombination ℝ y) a'⟫ = pairSum a a' fun i i' => ⟪x i, y i'⟫
  simp only [real_inner_smul_left]
  --> ⊢ ∑ x_1 ∈ a.support, a x_1 * ⟪x x_1, (Finsupp.linearCombination ℝ y) a'⟫ = pairSum a a' fun i i' => ⟪x i, y i'⟫
  simp only [Finsupp.linearCombination_apply, Finsupp.sum, inner_sum, inner_smul_right, pairSum]

theorem pairSum_add (a a' : ι →₀ ℝ) (K K' : ι → ι → ℝ) :
    pairSum a a' (fun i i' => K i i' + K' i i') = pairSum a a' K + pairSum a a' K' := by
  simp only [pairSum, mul_add, Finset.sum_add_distrib]

theorem pairSum_const_mul (a a' : ι →₀ ℝ) (c : ℝ) (K : ι → ι → ℝ) :
    pairSum a a' (fun i i' => c * K i i') = c * pairSum a a' K := by
  simp only [pairSum, Finset.mul_sum, mul_left_comm c]

variable {N : ℕ} {a : ℕ → ι →₀ ℝ}

theorem proj_tpoly (ha : ∀ n, N ≤ n → a n = 0) (g : ι → D) (n : ℕ) : proj n (tpoly N a g) = tcomb (a n) g n := by
  have h (m) : proj m (tcomb (a m) g m) = tcomb (a m) g m := by
    simp only [tcomb, Finsupp.apply_linearCombination, Function.comp_def, proj_tpow]
  rw [tpoly, map_sum, Finset.sum_eq_single n, h]
  --> ⊢ ∀ b ∈ Finset.range N, b ≠ n → (proj n) (tcomb (a b) g b) = 0
  · intro m _ hm; /-> m : ℕ;  a✝ : m ∈ Finset.range N;  hm : m ≠ n  ⊢ (proj n) (tcomb (a m) g m) = 0 -/ rw [← h, proj_proj, if_neg hm]
  --> ⊢ n ∉ Finset.range N → (proj n) (tcomb (a n) g n) = 0
  · intro hn; /-> hn : n ∉ Finset.range N -/ simp [ha n (by simpa using hn), tcomb]

theorem exists_tpoly (φ : Fock D) : ∃ (N : ℕ) (a : ℕ → D →₀ ℝ), (∀ n, N ≤ n → a n = 0) ∧ tpoly N a id = φ := by
  obtain ⟨N, hN⟩ := exists_few φ
  --> N : ℕ;  hN : Few N φ
  have this (n) : ∃ a : D →₀ ℝ, (N ≤ n → a = 0) ∧ tcomb a id n = proj n φ := by
    by_cases h : N ≤ n
    --> h : N ≤ n
    · exact ⟨0, by simp [tcomb, hN n h]⟩
    --> h : ¬N ≤ n
    · obtain ⟨a, ha⟩ := Finsupp.mem_span_range_iff_exists_finsupp.1 (proj_mem_span_tpow φ n)
      --> a : D →₀ ℝ;  ha : (a.sum fun i a => a • tpow i n) = (proj n) φ
      exact ⟨a, fun h' => absurd h' h, ha⟩
  choose a h1 h2 using this
  --> a : ℕ → D →₀ ℝ;  h1 : ∀ (n : ℕ), N ≤ n → a n = 0;  h2 : ∀ (n : ℕ), tcomb (a n) id n = (proj n) φ
  exact ⟨N, a, h1, ext_proj fun n => by rw [proj_tpoly h1, h2]⟩

variable [OneBody D]

theorem form_tpoly (ha : ∀ n, N ≤ n → a n = 0) (g : ι → D) (v : D) (c : ℝ) :
    form 0 v c (tpoly N a g) = ∑ n ∈ Finset.range N, (pairSum (a n) (a n) (fun i i' =>
      ∑ j, moment2 ⟪g i, g i'⟫ ⟪g i, mom j (g i')⟫ ⟪g i, mom j (mom j (g i'))⟫ n + (n + c) * ⟪g i, g i'⟫ ^ n) -
      2 * √(n + 1) * pairSum (a (n + 1)) (a n) fun i i' => ⟪v, g i⟫ * ⟪g i, g i'⟫ ^ n) := by
  have hp := proj_tpoly ha g
  --> hp : ∀ (n : ℕ), (proj n) (tpoly N a g) = tcomb (a n) g n
  generalize tpoly N a g = φ at hp
  --> φ : Fock D;  hp : ∀ (n : ℕ), (proj n) φ = tcomb (a n) g n  ⊢ form 0 v c φ = …
  have few : Few N φ := fun n hn => by simp [hp, ha n hn, tcomb]
  trans ⟪φ, num φ + ∑ j, dΓ (mom j) (dΓ (mom j) φ) - (2 : ℝ) • ann v φ + c • φ⟫
  --> ⊢ form 0 v c φ = ⟪φ, num φ + ∑ j, (dΓ (mom j)) ((dΓ (mom j)) φ) - 2 • (ann v) φ + c • φ⟫
  · simp only [form, Pf_apply, Pi.zero_apply, cre_zero, ann_zero, add_zero, inner_P_left, inner_add_right,
      inner_sub_right, inner_sum, inner_smul_right, real_inner_comm (ann _ _) φ]
  --> ⊢ ⟪φ, num φ + ∑ j, (dΓ (mom j)) ((dΓ (mom j)) φ) - 2 • (ann v) φ + c • φ⟫ = …
  rw [few.inner_eq]
  --> ⊢ ∑ n ∈ Finset.range N, ⟪(proj n) φ, (proj n) (… + c • φ)⟫ = …
  refine Finset.sum_congr rfl fun n _ => ?_
  --> n : ℕ;  x✝ : n ∈ Finset.range N
  --> ⊢ ⟪(proj n) φ, (proj n) (num φ + ∑ j, (dΓ (mom j)) ((dΓ (mom j)) φ) - 2 • (ann v) φ + c • φ)⟫ = (pairSum (a n) (a n) fun i i' => ∑ j, moment2 ⟪g i, g i'⟫ ⟪g i, (mom j) (g i')⟫ ⟪g i, (mom j) ((mom j) (g i'))⟫ n + (↑n + c) * ⟪g i, g i'⟫ ^ n) - 2 * √(↑n + 1) * pairSum (a (n + 1)) (a n) fun i i' => ⟪v, g i⟫ * ⟪g i, g i'⟫ ^ n
  simp only [map_add, map_sub, map_smul, Fin.sum_univ_three, proj_num, proj_dΓ, proj_ann, inner_add_right,
    inner_sub_right, inner_smul_right, real_inner_comm (ann _ _) (tcomb _ _ _), hp]
  simp only [tcomb, Finsupp.apply_linearCombination, Function.comp_def, inner_linearCombination, ann_tpow,
    real_inner_smul_left, fun g h : D => (inner_tpow g h 0 n).1, fun (g h : D) j => (inner_tpow g h j n).2.2,
    pairSum_add, pairSum_const_mul]
  ring

theorem form_nonneg_of_dense (hk : ∀ j, Continuous (mom j : D →ₗ[ℝ] D)) {T : Type} {π : T → D} (hπ : DenseRange π)
    {v : D} {c : ℝ} (h : ∀ N (a : ℕ → D →₀ ℝ), (∀ n, N ≤ n → a n = 0) → ∀ u : D → T,
      0 ≤ form 0 v c (tpoly N a fun i => π (u i))) (φ : Fock D) : 0 ≤ form 0 v c φ := by
  obtain ⟨N, a, ha, rfl⟩ := exists_tpoly φ
  --> N : ℕ;  a : ℕ → D →₀ ℝ;  ha : ∀ (n : ℕ), N ≤ n → a n = 0  ⊢ 0 ≤ form 0 v c (tpoly N a id)
  refine (DenseRange.piMap fun _ : D => hπ).induction_on (p := fun g => 0 ≤ form 0 v c (tpoly N a g)) id
    (isClosed_le continuous_const ?_) (h N a ha)
  --> ⊢ Continuous fun b => form 0 v c (tpoly N a b)
  simp only [form_tpoly ha, pairSum]
  --> ⊢ Continuous fun b => ∑ x ∈ Finset.range N, (∑ x_1 ∈ (a x).support, (a x) x_1 * ∑ x_2 ∈ (a x).support, (a x) x_2 * (∑ j, moment2 ⟪b x_1, b x_2⟫ ⟪b x_1, (mom j) (b x_2)⟫ ⟪b x_1, (mom j) ((mom j) (b x_2))⟫ x + (↑x + c) * ⟪b x_1, b x_2⟫ ^ x) - 2 * √(↑x + 1) * ∑ x_1 ∈ (a (x + 1)).support, (a (x + 1)) x_1 * ∑ x_2 ∈ (a x).support, (a x) x_2 * (⟪v, b x_1⟫ * ⟪b x_1, b x_2⟫ ^ x))
  fun_prop

end Fock
end
end

section -- Fock.Wave
/-! The unshifted form as an integral over a ball, and approximation of symmetric wave functions. -/

open scoped RealInnerProductSpace
open MeasureTheory Problem Filter Topology

noncomputable section

namespace Fock

structure HasInt {X : Type} [MeasurableSpace X] (μ : Measure X) (f : X → ℝ) (x : ℝ) : Prop where
  int : Integrable f μ
  eq : ∫ k, f k ∂μ = x

abbrev piVol (Λ : ℝ) (n : ℕ) : Measure (Fin n → Momentum) := Measure.pi fun _ => ballVol Λ

variable {Λ c : ℝ} {N n : ℕ} {ι : Type}

namespace HasInt
variable {X : Type} [MeasurableSpace X] {μ : Measure X} {f g : X → ℝ} {x y z : ℝ}

theorem add (h : HasInt μ f x) (h' : HasInt μ g y) : HasInt μ (fun k => f k + g k) (x + y) :=
  ⟨h.1.add h'.1, by rw [integral_add h.1 h'.1, h.2, h'.2]⟩
theorem const_mul (h : HasInt μ f x) (c : ℝ) : HasInt μ (fun k => c * f k) (c * x) :=
  ⟨h.1.const_mul c, by rw [integral_const_mul, h.2]⟩
theorem congr (h : HasInt μ f x) (hf : ∀ k, f k = g k) : HasInt μ g x := funext hf ▸ h
theorem sum {s : Finset ι} {f : ι → X → ℝ} {x : ι → ℝ} (h : ∀ i, HasInt μ (f i) (x i)) :
    HasInt μ (fun k => ∑ i ∈ s, f i k) (∑ i ∈ s, x i) :=
  ⟨integrable_finsetSum s fun i _ => (h i).1, by simp only [integral_finsetSum s fun i _ => (h i).1, (h _).2]⟩
theorem pair (a a' : ι →₀ ℝ) {K : ι → ι → X → ℝ} {x : ι → ι → ℝ} (h : ∀ i i', HasInt μ (K i i') (x i i')) :
    HasInt μ (fun k => pairSum a a' fun i i' => K i i' k) (pairSum a a' x) :=
  .sum fun i => (HasInt.sum fun i' => (h i i').const_mul _).const_mul _

theorem cons {u : Momentum → ℝ} {Φ : (Fin n → Momentum) → ℝ} (h : HasInt (ballVol Λ) u x)
    (h' : HasInt (piVol Λ n) Φ y) : HasInt (piVol Λ (n + 1)) (fun k => u (k 0) * Φ (Fin.tail k)) (x * y) := by
  have m := measurePreserving_piFinSuccAbove (fun _ : Fin (n + 1) => ballVol Λ) 0
  --> m : MeasurePreserving (⇑(MeasurableEquiv.piFinSuccAbove (fun x => Momentum) 0)) (Measure.pi fun x => ballVol Λ) ((ballVol Λ).prod (Measure.pi fun j => ballVol Λ))
  refine ⟨m.integrable_comp_of_integrable (h.1.mul_prod h'.1), ?_⟩
  --> ⊢ ∫ (k : Fin (n + 1) → Momentum), u (k 0) * Φ (Fin.tail k) ∂piVol Λ (n + 1) = x * y
  rw [← h.2, ← h'.2, ← integral_prod_mul, ← m.integral_comp']
  --> ⊢ … = ∫ (x : Fin (n + 1) → Momentum), u ((MeasurableEquiv.piFinSuccAbove (fun x => Momentum) 0) x).1 * Φ ((MeasurableEquiv.piFinSuccAbove (fun x => Momentum) 0) x).2 ∂Measure.pi fun x => ballVol Λ
  rfl

theorem moments {w p : Momentum → ℝ} (h0 : HasInt (ballVol Λ) w x) (h1 : HasInt (ballVol Λ) (fun k => p k * w k) y)
    (h2 : HasInt (ballVol Λ) (fun k => p k * (p k * w k)) z) (n : ℕ) :
    HasInt (piVol Λ n) (fun k => ∏ a, w (k a)) (x ^ n) ∧
    HasInt (piVol Λ n) (fun k => (∑ a, p (k a)) * ∏ a, w (k a)) (moment1 x y n) ∧
    HasInt (piVol Λ n) (fun k => (∑ a, p (k a)) ^ 2 * ∏ a, w (k a)) (moment2 x y z n) := by
  induction n with
  --> ⊢ HasInt (piVol Λ 0) (fun k => ∏ a, w (k a)) (x ^ 0) ∧ HasInt (piVol Λ 0) … (moment1 x y 0) ∧ HasInt (piVol Λ 0) … (moment2 x y z 0)
  | zero => refine ⟨⟨?_, ?_⟩, ⟨?_, ?_⟩, ?_, ?_⟩ <;> simp [moment1, moment2, measureReal_def]
  | succ n ih =>
    --> ih : HasInt (piVol Λ n) (fun k => ∏ a, w (k a)) (x ^ n) ∧ HasInt (piVol Λ n) (fun k => (∑ a, p (k a)) * ∏ a, w (k a)) (moment1 x y n) ∧ HasInt (piVol Λ n) (fun k => (∑ a, p (k a)) ^ 2 * ∏ a, w (k a)) (moment2 x y z n)
    --> ⊢ HasInt (piVol Λ (n + 1)) (fun k => ∏ a, w (k a)) (x ^ (n + 1)) ∧ HasInt (piVol Λ (n + 1)) … (moment1 x y (n + 1)) ∧ HasInt (piVol Λ (n + 1)) … (moment2 x y z (n + 1))
    obtain ⟨i0, i1, i2⟩ := ih
    --> i0 : HasInt (piVol Λ n) (fun k => ∏ a, w (k a)) (x ^ n)
    --> i1 : HasInt (piVol Λ n) (fun k => (∑ a, p (k a)) * ∏ a, w (k a)) (moment1 x y n)
    --> i2 : HasInt (piVol Λ n) (fun k => (∑ a, p (k a)) ^ 2 * ∏ a, w (k a)) (moment2 x y z n)
    rw [pow_succ']
    --> ⊢ HasInt (piVol Λ (n + 1)) (fun k => ∏ a, w (k a)) (x * x ^ n) ∧ …
    refine ⟨(h0.cons i0).congr ?_, ((h0.cons i1).add (h1.cons i0)).congr ?_,
      (((h0.cons i2).add ((h1.cons i1).const_mul 2)).add (h2.cons i0)).congr ?_⟩ <;> intro k <;>
      simp only [Fin.sum_univ_succ, Fin.prod_univ_succ, Fin.tail] <;> ring

end HasInt

theorem piVol_eq : piVol Λ n = volume.restrict (Set.univ.pi fun _ => Metric.ball 0 Λ) :=
  (Measure.restrict_pi_pi _ _).symm

def piBall (Λ : ℝ) (n : ℕ) : Set (Fin n → Momentum) := Set.univ.pi fun _ => Metric.closedBall 0 Λ

theorem isCompact_piBall : IsCompact (piBall Λ n) := isCompact_univ_pi fun _ => isCompact_closedBall _ _

theorem ae_piBall : ∀ᵐ k ∂piVol Λ n, k ∈ piBall Λ n := by
  rw [piVol_eq]
  --> ⊢ ∀ᵐ (k : Fin n → Momentum) ∂volume.restrict (Set.univ.pi fun x => Metric.ball 0 Λ), k ∈ piBall Λ n
  exact ae_restrict_of_forall_mem (.univ_pi fun _ => measurableSet_ball)
    fun k hk i hi => Metric.ball_subset_closedBall (hk i hi)

theorem integrable_mul_piVol {w f : (Fin n → Momentum) → ℝ} (hw : Integrable w (piVol Λ n)) (hf : Continuous f) :
    Integrable (fun k => w k * f k) (piVol Λ n) := by
  obtain ⟨C, hC⟩ := (isCompact_piBall (Λ := Λ)).exists_bound_of_continuousOn hf.continuousOn
  --> C : ℝ;  hC : ∀ x ∈ piBall Λ n, ‖f x‖ ≤ C
  exact hw.mul_bdd hf.aestronglyMeasurable (ae_piBall.mono hC)

theorem integrable_piVol {f : (Fin n → Momentum) → ℝ} (hf : Continuous f) : Integrable f (piVol Λ n) := by
  simpa using integrable_mul_piVol (Λ := Λ) (integrable_const 1) hf

theorem integrable_vfun_piVol : Integrable (fun k => vfun (k 0)) (piVol Λ (n + 1)) := by
  simpa using (HasInt.cons (Λ := Λ) (n := n) ⟨memLp_vfun.integrable one_le_two, rfl⟩ ⟨integrable_const 1, rfl⟩).1

/-- The form in terms of the density `ρ` and the transition density `σ`. -/
def ballForm (Λ c : ℝ) (N : ℕ) (ρ : State) (σ : (n : ℕ) → (Fin (n + 1) → Momentum) → ℝ) : ℝ :=
  ∑ n ∈ Finset.range N, (∫ k, (‖∑ i, k i‖ ^ 2 + (n + c)) * ρ n k ∂piVol Λ n -
    2 * √(n + 1) * ∫ k, vfun (k 0) * σ n k ∂piVol Λ (n + 1))

def waveForm (Λ c : ℝ) (N : ℕ) (ψ : State) : ℝ :=
  ballForm Λ c N (fun n k => ψ n k * ψ n k) fun n k => ψ (n + 1) k * ψ n (Fin.tail k)

theorem waveForm_sqrt_le {ρ : State} {σ : (n : ℕ) → (Fin (n + 1) → Momentum) → ℝ} (hρ : ∀ n, Continuous (ρ n))
    (hσ : ∀ n, Continuous (σ n)) (h0 : ∀ n k, 0 ≤ ρ n k) (h : ∀ n k, σ n k ^ 2 ≤ ρ (n + 1) k * ρ n (Fin.tail k)) :
    waveForm Λ c N (fun n k => √(ρ n k)) ≤ ballForm Λ c N ρ σ := by
  simp only [waveForm, Real.mul_self_sqrt (h0 _ _)]
  --> ⊢ (ballForm Λ c N (fun n k => ρ n k) fun n k => √(ρ (n + 1) k) * √(ρ n (Fin.tail k))) ≤ ballForm Λ c N ρ σ
  refine Finset.sum_le_sum fun n _ => sub_le_sub_left (mul_le_mul_of_nonneg_left ?_ (by positivity)) _
  --> n : ℕ;  x✝ : n ∈ Finset.range N
  --> ⊢ ∫ (k : Fin (n + 1) → Momentum), vfun (k 0) * σ n k ∂piVol Λ (n + 1) ≤ ∫ (k : Fin (n + 1) → Momentum), vfun (k 0) * (fun n k => …) n k ∂piVol Λ (n + 1)
  refine integral_mono (integrable_mul_piVol integrable_vfun_piVol (hσ n))
    (integrable_mul_piVol integrable_vfun_piVol (by fun_prop)) fun k => ?_
  --> k : Fin (n + 1) → Momentum
  --> ⊢ vfun (k 0) * σ n k ≤ vfun (k 0) * (fun n k => √(ρ (n + 1) k) * √(ρ n (Fin.tail k))) n k
  exact mul_le_mul_of_nonneg_left ((Real.le_sqrt_of_sq_le (h n k)).trans_eq (Real.sqrt_mul (h0 _ _) _))
    (by unfold vfun; /-> ⊢ 0 ≤ (3 * ‖k 0‖)⁻¹ -/ positivity)

theorem waveForm_eq_energy {ψ : State} (hc : ∀ n, Continuous (ψ n)) (hs : ∀ n k i, Λ ≤ ‖k i‖ → ψ n k = 0) :
    waveForm Λ c N ψ = energy N ψ + c * ∑ n ∈ Finset.range N, ∫ k, ψ n k ^ 2 := by
  have e {n} {f : (Fin n → Momentum) → ℝ} (h : ∀ k, ψ n k = 0 → f k = 0) : ∫ k, f k = ∫ k, f k ∂piVol Λ n := by
    rw [piVol_eq, setIntegral_eq_integral_of_forall_compl_eq_zero]
    --> ⊢ ∀ x ∉ Set.univ.pi fun x => Metric.ball 0 Λ, f x = 0
    simpa using fun k i hi => h k (hs n k i hi)
  rw [waveForm, ballForm, energy, Finset.mul_sum, ← Finset.sum_add_distrib]
  --> ⊢ ∑ n ∈ Finset.range N, (∫ (k : Fin n → Momentum), (‖∑ i, k i‖ ^ 2 + (↑n + c)) * (ψ n k * ψ n k) ∂piVol Λ n - 2 * √(↑n + 1) * ∫ (k : Fin (n + 1) → Momentum), vfun (k 0) * (ψ (n + 1) k * ψ n (Fin.tail k)) ∂piVol Λ (n + 1)) = ∑ x ∈ Finset.range N, (free ψ x - 2 / 3 * emission ψ x + c * ∫ (k : Fin x → Momentum), ψ x k ^ 2)
  refine Finset.sum_congr rfl fun n _ => ?_
  --> n : ℕ;  x✝ : n ∈ Finset.range N
  --> ⊢ … - … = free ψ n - 2 / 3 * emission ψ n + c * ∫ (k : Fin n → Momentum), ψ n k ^ 2
  rw [free, emission, e, e, e, sub_add_eq_add_sub]
  --> ⊢ … = ∫ (k : Fin n → Momentum), (‖∑ i, k i‖ ^ 2 + ↑n) * ψ n k ^ 2 ∂piVol Λ n + c * ∫ (k : Fin n → Momentum), ψ n k ^ 2 ∂piVol Λ n - 2 / 3 * (√(↑n + 1) * ∫ (k : Fin (n + 1) → Momentum), ψ (n + 1) k * ψ n (Fin.tail k) / ‖k 0‖ ∂piVol Λ (n + 1))
  · congr 1
    --> ⊢ ∫ (k : Fin n → Momentum), (‖∑ i, k i‖ ^ 2 + (↑n + c)) * (ψ n k * ψ n k) ∂piVol Λ n = ∫ (k : Fin n → Momentum), (‖∑ i, k i‖ ^ 2 + ↑n) * ψ n k ^ 2 ∂piVol Λ n + c * ∫ (k : Fin n → Momentum), ψ n k ^ 2 ∂piVol Λ n
    · rw [← integral_const_mul, ← integral_add (integrable_piVol (by fun_prop)) (integrable_piVol (by fun_prop))]
      --> ⊢ … = ∫ (a : Fin n → Momentum), (‖∑ i, a i‖ ^ 2 + ↑n) * ψ n a ^ 2 + c * ψ n a ^ 2 ∂piVol Λ n
      congr! 2; /-> x✝ : Fin n → Momentum  ⊢ (‖∑ i, x✝ i‖ ^ 2 + (↑n + c)) * (ψ n x✝ * ψ n x✝) = (‖∑ i, x✝ i‖ ^ 2 + ↑n) * ψ n x✝ ^ 2 + c * ψ n x✝ ^ 2 -/ ring
    --> ⊢ 2 * √(↑n + 1) * ∫ (k : Fin (n + 1) → Momentum), vfun (k 0) * (ψ (n + 1) k * ψ n (Fin.tail k)) ∂piVol Λ (n + 1) = 2 / 3 * (√(↑n + 1) * ∫ (k : Fin (n + 1) → Momentum), ψ (n + 1) k * ψ n (Fin.tail k) / ‖k 0‖ ∂piVol Λ (n + 1))
    · simp only [← integral_const_mul, vfun]
      --> ⊢ ∫ (a : Fin (n + 1) → Momentum), 2 * √(↑n + 1) * ((3 * ‖a 0‖)⁻¹ * (ψ (n + 1) a * ψ n (Fin.tail a))) ∂piVol Λ (n + 1) = ∫ (a : Fin (n + 1) → Momentum), 2 / 3 * (√(↑n + 1) * (ψ (n + 1) a * ψ n (Fin.tail a) / ‖a 0‖)) ∂piVol Λ (n + 1)
      congr! 2; /-> x✝ : Fin (n + 1) → Momentum  ⊢ 2 * √(↑n + 1) * ((3 * ‖x✝ 0‖)⁻¹ * (ψ (n + 1) x✝ * ψ n (Fin.tail x✝))) = 2 / 3 * (√(↑n + 1) * (ψ (n + 1) x✝ * ψ n (Fin.tail x✝) / ‖x✝ 0‖)) -/ ring
  --> ⊢ ∀ (k : Fin n → Momentum), ψ n k = 0 → ψ n k ^ 2 = 0
  all_goals intro k hk; simp [hk]

section gram
variable {E : Type} [NormedAddCommGroup E] [InnerProductSpace ℝ E] (e : E) (a : ℕ → ι →₀ ℝ) (u : ι → C(Momentum, E))

def gramDens : State := fun n k => pairSum (a n) (a n) fun i i' => ∏ p, ⟪u i (k p), u i' (k p)⟫

def crossDens (n : ℕ) (k : Fin (n + 1) → Momentum) : ℝ :=
  pairSum (a (n + 1)) (a n) fun i i' => ⟪e, u i (k 0)⟫ * ∏ p : Fin n, ⟪u i (k p.succ), u i' (k p.succ)⟫

theorem continuous_gramDens (n : ℕ) : Continuous (gramDens a u n) := by unfold gramDens pairSum; /-> ⊢ Continuous fun k => ∑ i ∈ (a n).support, (a n) i * ∑ i' ∈ (a n).support, (a n) i' * (fun i i' => ∏ p, ⟪(u i) (k p), (u i') (k p)⟫) i i' -/ fun_prop
theorem continuous_crossDens (n : ℕ) : Continuous (crossDens e a u n) := by unfold crossDens pairSum; /-> ⊢ Continuous fun k => ∑ i ∈ (a (n + 1)).support, (a (n + 1)) i * ∑ i' ∈ (a n).support, (a n) i' * (fun i i' => ⟪e, (u i) (k 0)⟫ * ∏ p, ⟪(u i) (k p.succ), (u i') (k p.succ)⟫) i i' -/ fun_prop

theorem form_eq_ballForm (ha : ∀ n, N ≤ n → a n = 0) : form 0 (cvec Λ e 1) c (tpoly N a fun i => Dom.of Λ (u i)) =
    ballForm Λ c N (gramDens a u) (crossDens e a u) := by
  have I {x y : Momentum → E} (hx : MemLp x 2 (ballVol Λ)) (hy : MemLp y 2 (ballVol Λ)) :
      HasInt (ballVol Λ) (fun k => ⟪x k, y k⟫) ⟪Dom.of Λ x, Dom.of Λ y⟫ :=
    ⟨Dom.integrable_inner hx hy, (Dom.inner_of hx hy).symm⟩
  have m0 (i) := memLp_ballVol (u i).continuous 2 Λ
  --> m0 : ∀ (i : ι), MemLp (⇑(u i)) 2 (ballVol Λ)
  have m1 (i j) := Dom.memLp_smul (Dom.memLp_coord j) (m0 i)
  --> m1 : ∀ (i : ι) (j : Fin 3), MemLp (fun k => k.ofLp j • (u i) k) 2 (ballVol Λ)
  have M (i i' j) := (I (m0 i) (m0 i')).moments (p := fun k => k j)
    ((I (m0 i) (m1 i' j)).congr (by simp only [inner_smul_right, implies_true]))
    ((I (m0 i) (Dom.memLp_smul (Dom.memLp_coord j) (m1 i' j))).congr (by simp only [inner_smul_right, implies_true]))
  rw [form_tpoly ha, cvec_apply, vec]
  refine Finset.sum_congr rfl fun n _ => ?_
  --> n : ℕ;  x✝ : n ∈ Finset.range N  ⊢ (long)
  simp only [Dom.mom_of _ (m0 _), Dom.mom_of _ (m1 _ _)]
  congr 1
  --> ⊢ (pairSum (a n) (a n) fun i i' => ∑ x, moment2 ⟪Dom.of Λ ⇑(u i), Dom.of Λ ⇑(u i')⟫ ⟪Dom.of Λ ⇑(u i), Dom.of Λ fun k => k.ofLp x • (u i') k⟫ ⟪Dom.of Λ ⇑(u i), Dom.of Λ fun k => k.ofLp x • k.ofLp x • (u i') k⟫ n + (↑n + c) * ⟪Dom.of Λ ⇑(u i), Dom.of Λ ⇑(u i')⟫ ^ n) = ∫ (k : Fin n → Momentum), (‖∑ i, k i‖ ^ 2 + (↑n + c)) * gramDens a u n k ∂piVol Λ n
  · refine ((HasInt.pair _ _ fun i i' => (HasInt.sum fun j => (M i i' j n).2.2).add
      ((M i i' 0 n).1.const_mul _)).congr fun k => ?_).2.symm
    --> k : Fin n → Momentum
    --> ⊢ (pairSum (a n) (a n) fun i i' => ∑ i_1, (∑ a, (k a).ofLp i_1) ^ 2 * ∏ a, ⟪(u i) (k a), (u i') (k a)⟫ + (↑n + c) * ∏ a, ⟪(u i) (k a), (u i') (k a)⟫) = …
    rw [gramDens, ← pairSum_const_mul, EuclideanSpace.norm_sq_eq]
    --> ⊢ … = pairSum (a n) (a n) fun i i' => (∑ i, ‖(∑ i, k i).ofLp i‖ ^ 2 + (↑n + c)) * ∏ p, ⟪(u i) (k p), (u i') (k p)⟫
    simp [Finset.sum_mul, add_mul]
  --> ⊢ (2 * √(↑n + 1) * pairSum (a (n + 1)) (a n) fun i i' => ⟪Dom.of Λ fun k => (1 k * vfun k) • e, Dom.of Λ ⇑(u i)⟫ * ⟪Dom.of Λ ⇑(u i), Dom.of Λ ⇑(u i')⟫ ^ n) = 2 * √(↑n + 1) * ∫ (k : Fin (n + 1) → Momentum), vfun (k 0) * crossDens e a u n k ∂piVol Λ (n + 1)
  · refine congrArg _ ((HasInt.pair _ _ fun i i' => (I (memLp_smul_const e (memLp_mul_vfun 1)) (m0 i)).cons
      (M i i' 0 n).1).congr fun k => ?_).2.symm
    --> k : Fin (n + 1) → Momentum
    --> ⊢ (pairSum (a (n + 1)) (a n) fun i i' => ⟪(1 (k 0) * vfun (k 0)) • e, (u i) (k 0)⟫ * ∏ a, ⟪(u i) (Fin.tail k a), (u i') (Fin.tail k a)⟫) = vfun (k 0) * crossDens e a u n k
    rw [crossDens, ← pairSum_const_mul]
    --> ⊢ … = pairSum (a (n + 1)) (a n) fun i i' => vfun (k 0) * (⟪e, (u i) (k 0)⟫ * ∏ p, ⟪(u i) (k p.succ), (u i') (k p.succ)⟫)
    simp [inner_smul_left, mul_assoc, Fin.tail]

theorem exists_tensor (n : ℕ) : ∃ (H : Type) (_ : NormedAddCommGroup H) (_ : InnerProductSpace ℝ H)
    (T : (Fin n → E) → H), ∀ x y, ⟪T x, T y⟫ = ∏ p, ⟪x p, y p⟫ := by
  induction n with
  --> ⊢ ∃ H x x_1 T, ∀ (x_2 y : Fin 0 → E), ⟪T x_2, T y⟫ = ∏ p, ⟪x_2 p, y p⟫
  | zero => exact ⟨ℝ, inferInstance, inferInstance, fun _ => 1, by simp⟩
  | succ n ih =>
    --> ih : ∃ H x x_1 T, ∀ (x_2 y : Fin n → E), ⟪T x_2, T y⟫ = ∏ p, ⟪x_2 p, y p⟫
    --> ⊢ ∃ H x x_1 T, ∀ (x_2 y : Fin (n + 1) → E), ⟪T x_2, T y⟫ = ∏ p, ⟪x_2 p, y p⟫
    obtain ⟨H, _, _, T, h⟩ := ih
    --> H : Type;  w✝¹ : NormedAddCommGroup H;  w✝ : InnerProductSpace ℝ H;  T : (Fin n → E) → H
    --> h : ∀ (x y : Fin n → E), ⟪T x, T y⟫ = ∏ p, ⟪x p, y p⟫
    exact ⟨TensorProduct ℝ E H, inferInstance, inferInstance, fun x => x 0 ⊗ₜ T fun p => x p.succ,
      by simp [h, Fin.prod_univ_succ]⟩

theorem gramDens_nonneg (n : ℕ) (k) : 0 ≤ gramDens a u n k := by
  obtain ⟨H, _, _, T, hT⟩ := exists_tensor (E := E) n
  --> H : Type;  w✝¹ : NormedAddCommGroup H;  w✝ : InnerProductSpace ℝ H;  T : (Fin n → E) → H
  --> hT : ∀ (x y : Fin n → E), ⟪T x, T y⟫ = ∏ p, ⟪x p, y p⟫
  simp only [gramDens, ← hT, ← inner_linearCombination, real_inner_self_nonneg]

theorem crossDens_sq_le (he : ‖e‖ = 1) (n : ℕ) (k) :
    crossDens e a u n k ^ 2 ≤ gramDens a u (n + 1) k * gramDens a u n (Fin.tail k) := by
  obtain ⟨H, _, _, T, hT⟩ := exists_tensor (E := E) (n + 1)
  --> H : Type;  w✝¹ : NormedAddCommGroup H;  w✝ : InnerProductSpace ℝ H;  T : (Fin (n + 1) → E) → H
  --> hT : ∀ (x y : Fin (n + 1) → E), ⟪T x, T y⟫ = ∏ p, ⟪x p, y p⟫
  have := real_inner_mul_inner_self_le (Finsupp.linearCombination ℝ (fun i => T fun p => u i (k p)) (a (n + 1)))
    (Finsupp.linearCombination ℝ (fun i => T (Fin.cons e fun p => u i (k p.succ))) (a n))
  simp only [inner_linearCombination, hT] at this
  --> this : ((pairSum (a (n + 1)) (a n) fun i i' => ∏ p, ⟪(u i) (k p), Fin.cons e (fun p => (u i') (k p.succ)) p⟫) * pairSum (a (n + 1)) (a n) fun i i' => ∏ p, ⟪(u i) (k p), Fin.cons e (fun p => (u i') (k p.succ)) p⟫) ≤ (pairSum (a (n + 1)) (a (n + 1)) fun i i' => ∏ p, ⟪(u i) (k p), (u i') (k p)⟫) * pairSum (a n) (a n) fun i i' => ∏ p, ⟪Fin.cons e (fun p => (u i) (k p.succ)) p, Fin.cons e (fun p => (u i') (k p.succ)) p⟫
  simpa [crossDens, gramDens, Fin.prod_univ_succ, he, sq, real_inner_comm e, Fin.tail] using this

end gram

theorem exists_perm_of_prod_eq {x y : Fin n → Momentum} (h : ∀ u : C(Momentum, ℝ), ∏ p, u (x p) = ∏ p, u (y p)) :
    ∃ σ : Equiv.Perm (Fin n), y ∘ σ = x := by
  classical
  suffices e : ∀ z, {p // x p = z} ≃ {p // y p = z} from ⟨.ofFiberEquiv e, funext (Equiv.ofFiberEquiv_map e)⟩
  refine fun z => Fintype.equivOfCardEq ?_
  --> z : Momentum  ⊢ Fintype.card { p // x p = z } = Fintype.card { p // y p = z }
  obtain ⟨u, h0, h1, -⟩ := exists_continuous_zero_one_of_isClosed (s := (Set.range x ∪ Set.range y) \ {z})
    (Set.toFinite _).isClosed isClosed_singleton Set.disjoint_sdiff_left
  --> u : C(Momentum, ℝ);  h0 : Set.EqOn (⇑u) 0 ((Set.range x ∪ Set.range y) \ {z})
  --> h1 : Set.EqOn (⇑u) 1 {z}
  have key {w} (hw : w ∈ Set.range x ∪ Set.range y) : u w = if w = z then 1 else 0 := by
    split_ifs with e; /-> e : w = z  ⊢ u w = 1 -/ exacts [h1 e, h0 ⟨hw, e⟩]
  have : ∏ p, Real.exp (u (x p)) = ∏ p, Real.exp (u (y p)) := h ⟨fun k => Real.exp (u k), by fun_prop⟩
  simpa [← Real.exp_sum, key (.inl ⟨_, rfl⟩), key (.inr ⟨_, rfl⟩), Fintype.card_subtype] using this

def waveOf (a : C(Momentum, ℝ) →₀ ℝ) (k : Fin n → Momentum) : ℝ :=
  Finsupp.linearCombination ℝ (fun u : C(Momentum, ℝ) => ∏ p, u (k p)) a

theorem continuous_waveOf (a : C(Momentum, ℝ) →₀ ℝ) : Continuous (waveOf (n := n) a) := by
  unfold waveOf; simp only [Finsupp.linearCombination_apply, Finsupp.sum]; /-> ⊢ Continuous fun k => ∑ x ∈ a.support, a x • ∏ p, x (k p) -/ fun_prop

/-- Stone-Weierstrass for symmetric functions. -/
theorem exists_waveOf_near {f : (Fin n → Momentum) → ℝ} (hc : Continuous f)
    (hs : ∀ (σ : Equiv.Perm (Fin n)) k, f (k ∘ σ) = f k) (Λ : ℝ) {ε : ℝ} (hε : 0 < ε) :
    ∃ a, ∀ k ∈ piBall Λ n, |waveOf a k - f k| < ε := by
  let Φ (k : Fin n → Momentum) (u : C(Momentum, ℝ)) := ∏ p, u (k p)
  let T : C(Momentum, ℝ) →* C(Quotient (Setoid.ker Φ), ℝ) :=
    { toFun u := ⟨Quotient.lift (fun k => ∏ p, u (k p)) fun _ _ h => congrFun h u, .quotient_lift (by fun_prop) _⟩
      map_one' := by ext ⟨k⟩; /-> a✝ : Quotient (Setoid.ker Φ);  k : Fin n → Momentum  ⊢ { toFun := Quotient.lift (fun k => ∏ p, 1 (k p)) ⋯, continuous_toFun := ⋯ } (Quot.mk (⇑(Setoid.ker Φ)) k) = 1 (Quot.mk (⇑(Setoid.ker Φ)) k) -/ exact Finset.prod_const_one (M := ℝ) (s := .univ (α := Fin n))
      map_mul' u w := by ext ⟨k⟩; exact Finset.prod_mul_distrib (s := .univ) (f := fun p => u (k p)) (g := fun p => w (k p)) }
  have hf (x y) (h : Φ x = Φ y) : f x = f y := by
    obtain ⟨σ, rfl⟩ := exists_perm_of_prod_eq (x := x) (y := y) (congrFun h); /-> σ : Equiv.Perm (Fin n);  h : Φ (y ∘ ⇑σ) = Φ y  ⊢ f (y ∘ ⇑σ) = f y -/ exact hs σ y
  obtain ⟨g, hg, h⟩ := ContinuousMap.exists_mem_subalgebra_near_continuous_of_isCompact_of_separatesPoints
    (A := Algebra.adjoin ℝ (MonoidHom.mrange T : Set C(Quotient (Setoid.ker Φ), ℝ))) (by
      --> ⊢ (Algebra.adjoin ℝ ↑(MonoidHom.mrange T)).SeparatesPoints
      rintro ⟨x⟩ ⟨y⟩ h
      --> x✝ : Quotient (Setoid.ker Φ);  x : Fin n → Momentum;  y✝ : Quotient (Setoid.ker Φ)
      --> y : Fin n → Momentum;  h : Quot.mk (⇑(Setoid.ker Φ)) x ≠ Quot.mk (⇑(Setoid.ker Φ)) y
      --> ⊢ ∃ f ∈ (fun f => ⇑f) '' ↑…, f (Quot.mk (⇑(Setoid.ker Φ)) x) ≠ f (Quot.mk (⇑(Setoid.ker Φ)) y)
      obtain ⟨u, hu⟩ := Function.ne_iff.1 fun e : Φ x = Φ y => h (Quotient.sound (s := Setoid.ker Φ) e)
      --> u : C(Momentum, ℝ);  hu : Φ x u ≠ Φ y u
      exact ⟨_, ⟨T u, Algebra.subset_adjoin ⟨u, rfl⟩, rfl⟩, hu⟩)
    ⟨Quotient.lift f hf, hc.quotient_lift _⟩ ((isCompact_piBall (Λ := Λ)).image continuous_quot_mk) hε
  --> g : C(Quotient (Setoid.ker Φ), ℝ);  hg : g ∈ Algebra.adjoin ℝ ↑(MonoidHom.mrange T)
  --> h : ∀ x ∈ Quot.mk ⇑(Setoid.ker Φ) '' piBall Λ n, ‖g x - { toFun := Quotient.lift f hf, continuous_toFun := ⋯ } x‖ < ε
  rw [← Subalgebra.mem_toSubmodule, Algebra.adjoin_eq_span, Submonoid.closure_eq, MonoidHom.coe_mrange] at hg
  --> hg : g ∈ Submodule.span ℝ (Set.range ⇑T)
  obtain ⟨a, rfl⟩ := Finsupp.mem_span_range_iff_exists_finsupp.1 hg
  --> a : C(Momentum, ℝ) →₀ ℝ;  hg : (a.sum fun i a => a • T i) ∈ Submodule.span ℝ (Set.range ⇑T)
  --> h : ∀ x ∈ …, ‖(a.sum fun i a => a • T i) x - …‖ < ε
  refine ⟨a, fun k hk => ?_⟩
  --> k : Fin n → Momentum;  hk : k ∈ piBall Λ n
  have := h (Quotient.mk _ k) ⟨k, hk, rfl⟩
  --> this : ‖(a.sum fun i a => a • T i) ⟦k⟧ - { toFun := Quotient.lift f hf, continuous_toFun := ⋯ } ⟦k⟧‖ < ε
  rwa [Finsupp.sum, ContinuousMap.sum_apply] at this

theorem tendsto_integral_mul_mul {w f g : (Fin n → Momentum) → ℝ} {f' g' : ℕ → (Fin n → Momentum) → ℝ}
    (hw : Integrable w (piVol Λ n)) (hf : Continuous f) (hg : Continuous g) (hf' : ∀ m, Continuous (f' m))
    (hg' : ∀ m, Continuous (g' m)) (h1 : ∀ k ∈ piBall Λ n, ∀ m : ℕ, |f' m k - f k| ≤ 1 / (m + 1))
    (h2 : ∀ k ∈ piBall Λ n, ∀ m : ℕ, |g' m k - g k| ≤ 1 / (m + 1)) :
    Tendsto (fun m => ∫ k, w k * (f' m k * g' m k) ∂piVol Λ n) atTop (𝓝 (∫ k, w k * (f k * g k) ∂piVol Λ n)) := by
  have b {x y : ℝ} {m : ℕ} (h : |x - y| ≤ 1 / (m + 1)) : |x| ≤ |y| + 1 := by
    have : 1 / (m + 1 : ℝ) ≤ 1 := div_le_one_of_le₀ (by simp) (by positivity)
    linarith [abs_sub_abs_le_abs_sub x y]
  have t {x : ℕ → ℝ} {y : ℝ} (h : ∀ m : ℕ, |x m - y| ≤ 1 / (m + 1)) : Tendsto x atTop (𝓝 y) :=
    tendsto_sub_nhds_zero_iff.1 (squeeze_zero_norm h tendsto_one_div_add_atTop_nhds_zero_nat)
  refine tendsto_integral_of_dominated_convergence (fun k => |w k| * ((|f k| + 1) * (|g k| + 1)))
    (fun m => (integrable_mul_piVol hw ((hf' m).mul (hg' m))).1) (integrable_mul_piVol hw.abs (by fun_prop))
    (fun m => ae_piBall.mono fun k hk => ?_) (ae_piBall.mono fun k hk => ((t (h1 k hk)).mul (t (h2 k hk))).const_mul _)
  --> m : ℕ;  k : Fin n → Momentum;  hk : k ∈ piBall Λ n
  --> ⊢ ‖w k * (f' m k * g' m k)‖ ≤ |w k| * ((|f k| + 1) * (|g k| + 1))
  rw [Real.norm_eq_abs, abs_mul, abs_mul]
  --> ⊢ |w k| * (|f' m k| * |g' m k|) ≤ |w k| * ((|f k| + 1) * (|g k| + 1))
  gcongr
  --> ⊢ |f' m k| ≤ |f k| + 1
  exacts [b (h1 k hk m), b (h2 k hk m)]

variable {E : Type} [NormedAddCommGroup E] [InnerProductSpace ℝ E] {e : E} {ψ : State}

theorem waveForm_nonneg_of_even (he : ‖e‖ = 1) (h : FormPos True 0 (cvec Λ e 1) c) (hc : ∀ n, Continuous (ψ n))
    (hs : ∀ n (σ : Equiv.Perm (Fin n)) k, ψ n (k ∘ σ) = ψ n k) (hN : ∀ n, N ≤ n → ψ n = 0)
    (hev : ∀ n k, ψ n (-k) = ψ n k) : 0 ≤ waveForm Λ c N ψ := by
  let sym (a : C(Momentum, ℝ) →₀ ℝ) := (2 : ℝ)⁻¹ • (a + a.mapDomain flipC)
  have this (m n : ℕ) : ∃ a, (N ≤ n → sym a = 0) ∧ ∀ k ∈ piBall Λ n, |waveOf (sym a) k - ψ n k| ≤ 1 / (m + 1) := by
    have hε : (0 : ℝ) < 1 / (m + 1) := by positivity
    by_cases hn : N ≤ n
    --> hn : N ≤ n
    · exact ⟨0, by simp [sym], fun k _ => by simpa [sym, waveOf, hN n hn] using hε.le⟩
    --> hn : ¬N ≤ n
    obtain ⟨a, ha⟩ := exists_waveOf_near (hc n) (hs n) Λ hε
    --> a : C(Momentum, ℝ) →₀ ℝ;  ha : ∀ k ∈ piBall Λ n, |waveOf a k - ψ n k| < 1 / (↑m + 1)
    refine ⟨a, fun h => absurd h hn, fun k hk => ?_⟩
    --> k : Fin n → Momentum;  hk : k ∈ piBall Λ n
    have h1 := abs_lt.1 (ha k hk)
    --> h1 : -(1 / (↑m + 1)) < waveOf a k - ψ n k ∧ waveOf a k - ψ n k < 1 / (↑m + 1)
    have h2 := abs_lt.1 (ha (-k) (by simpa [piBall] using hk))
    --> h2 : -(1 / (↑m + 1)) < waveOf a (-k) - ψ n (-k) ∧ waveOf a (-k) - ψ n (-k) < 1 / (↑m + 1)
    have : waveOf (sym a) k = 2⁻¹ * (waveOf a k + waveOf a (-k)) := by
      simp only [waveOf, sym, map_smul, map_add, Finsupp.linearCombination_mapDomain]; /-> ⊢ 2⁻¹ • ((Finsupp.linearCombination ℝ fun u => ∏ p, u (k p)) a + (Finsupp.linearCombination ℝ ((fun u => ∏ p, u (k p)) ∘ ⇑flipC)) a) = 2⁻¹ * ((Finsupp.linearCombination ℝ fun u => ∏ p, u (k p)) a + (Finsupp.linearCombination ℝ fun u => ∏ p, u ((-k) p)) a) -/ rfl
    rw [hev] at h2
    --> h2 : -(1 / (↑m + 1)) < waveOf a (-k) - ψ n k ∧ waveOf a (-k) - ψ n k < 1 / (↑m + 1)
    exact abs_le.2 ⟨by linarith, by linarith⟩
  choose a h0 h1 using this
  --> a : ℕ → ℕ → C(Momentum, ℝ) →₀ ℝ;  h0 : ∀ (m n : ℕ), N ≤ n → sym (a m n) = 0
  --> h1 : ∀ (m n : ℕ), ∀ k ∈ piBall Λ n, |waveOf (sym (a m n)) k - ψ n k| ≤ 1 / (↑m + 1)
  have ht {n} : Continuous (Fin.tail : (Fin (n + 1) → Momentum) → _) := by fun_prop
  --> ht : ∀ {n : ℕ}, Continuous Fin.tail
  refine ge_of_tendsto' (x := atTop) (f := fun m => waveForm Λ c N fun n => waveOf (sym (a m n)))
    ?_ fun m => ?_
  --> ⊢ Tendsto (fun m => waveForm Λ c N fun n => waveOf (sym (a m n))) atTop (𝓝 (waveForm Λ c N ψ))
  · unfold waveForm ballForm
    refine tendsto_finsetSum _ fun n _ => .sub ?_ (.const_mul _ ?_)
    --> n : ℕ;  x✝ : n ∈ Finset.range N
    --> ⊢ Tendsto (fun m => ∫ (k : Fin n → Momentum), (‖∑ i, k i‖ ^ 2 + (↑n + c)) * (fun n k => (fun n => waveOf (sym (a m n))) n k * (fun n => waveOf (sym (a m n))) n k) n k ∂piVol Λ n) atTop (𝓝 (∫ (k : Fin n → Momentum), (‖∑ i, k i‖ ^ 2 + (↑n + c)) * (fun n k => ψ n k * ψ n k) n k ∂piVol Λ n))
    · exact tendsto_integral_mul_mul (integrable_piVol (by fun_prop)) (hc n) (hc n) (fun _ => continuous_waveOf _)
        (fun _ => continuous_waveOf _) (fun k hk m => h1 m n k hk) fun k hk m => h1 m n k hk
    --> n : ℕ;  x✝ : n ∈ Finset.range N
    --> ⊢ Tendsto (fun m => ∫ (k : Fin (n + 1) → Momentum), vfun (k 0) * (fun n k => (fun n => waveOf (sym (a m n))) (n + 1) k * (fun n => waveOf (sym (a m n))) n (Fin.tail k)) n k ∂piVol Λ (n + 1)) atTop (𝓝 (∫ (k : Fin (n + 1) → Momentum), vfun (k 0) * (fun n k => ψ (n + 1) k * ψ n (Fin.tail k)) n k ∂piVol Λ (n + 1)))
    · exact tendsto_integral_mul_mul integrable_vfun_piVol (hc _) ((hc n).comp ht) (fun _ => continuous_waveOf _)
        (fun _ => (continuous_waveOf _).comp ht) (fun k hk m => h1 m _ k hk) fun k hk m => h1 m n _ fun i _ => hk _ trivial
  --> m : ℕ  ⊢ 0 ≤ waveForm Λ c N fun n => waveOf (sym (a m n))
  let u (w : C(Momentum, ℝ)) : C(Momentum, E) := ⟨fun k => w k • e, by fun_prop⟩
  refine (h (tpoly N (fun n => sym (a m n)) fun w => Dom.of Λ (u w)) fun _ => ?_).trans_eq ?_
  --> x✝ : True
  --> ⊢ (Γ par) (tpoly N (fun n => sym (a m n)) fun w => Dom.of Λ ⇑(u w)) = tpoly N (fun n => sym (a m n)) fun w => Dom.of Λ ⇑(u w)
  · have this (w n) : tpow (Dom.of Λ (u (flipC w))) n = Γ par (tpow (Dom.of Λ (u w)) n) := by
      have : Dom.of Λ (u (flipC w)) = par (Dom.of Λ (u w)) := (Dom.par_of (memLp_ballVol (u w).continuous _ _)).symm
      rw [this]
      --> ⊢ tpow (par (Dom.of Λ ⇑(u w))) n = (Γ par) (tpow (Dom.of Λ ⇑(u w)) n)
      induction n with
      --> ⊢ tpow (par (Dom.of Λ ⇑(u w))) 0 = (Γ par) (tpow (Dom.of Λ ⇑(u w)) 0)
      | zero => simp [tpow]
      --> ih : tpow (par (Dom.of Λ ⇑(u w))) n = (Γ par) (tpow (Dom.of Λ ⇑(u w)) n)
      --> ⊢ tpow (par (Dom.of Λ ⇑(u w))) (n + 1) = (Γ par) (tpow (Dom.of Λ ⇑(u w)) (n + 1))
      | succ n ih => simp [tpow, ih]
    rw [tpoly, map_sum]
    --> ⊢ ∑ x ∈ Finset.range N, (Γ par) (tcomb (sym (a m x)) (fun w => Dom.of Λ ⇑(u w)) x) = ∑ n ∈ Finset.range N, tcomb (sym (a m n)) (fun w => Dom.of Λ ⇑(u w)) n
    refine Finset.sum_congr rfl fun n _ => ?_
    --> n : ℕ;  x✝ : n ∈ Finset.range N
    --> ⊢ (Γ par) (tcomb (sym (a m n)) (fun w => Dom.of Λ ⇑(u w)) n) = tcomb (sym (a m n)) (fun w => Dom.of Λ ⇑(u w)) n
    simp only [tcomb, sym, map_smul, map_add, Finsupp.linearCombination_mapDomain,
      Finsupp.apply_linearCombination, Function.comp_def, this, Γ_par_par]
    --> ⊢ 2⁻¹ • ((Finsupp.linearCombination ℝ fun x => (Γ par) (tpow (Dom.of Λ ⇑(u x)) n)) (a m n) + (Finsupp.linearCombination ℝ fun i => tpow (Dom.of Λ ⇑(u i)) n) (a m n)) = 2⁻¹ • ((Finsupp.linearCombination ℝ fun i => tpow (Dom.of Λ ⇑(u i)) n) (a m n) + (Finsupp.linearCombination ℝ fun x => (Γ par) (tpow (Dom.of Λ ⇑(u x)) n)) (a m n))
    rw [add_comm]
  --> ⊢ form 0 ((cvec Λ e) 1) c (tpoly N (fun n => sym (a m n)) fun w => Dom.of Λ ⇑(u w)) = …
  · have this (w w' k) : ⟪u w k, u w' k⟫ = w k * w' k := by simp [u, inner_smul_left, inner_smul_right, he, mul_comm]
    have h2 (w k) : ⟪e, u w k⟫ = w k := by simp [u, inner_smul_right, he]
    have h3 (a a') (x y : C(Momentum, ℝ) → ℝ) :
        Finsupp.linearCombination ℝ x a * Finsupp.linearCombination ℝ y a' = pairSum a a' fun i i' => x i * y i' := by
      simpa [mul_comm] using inner_linearCombination a a' x y
    rw [form_eq_ballForm e _ u (h0 m), waveForm]
    --> ⊢ ballForm Λ c N (gramDens (fun n => sym (a m n)) u) (crossDens e (fun n => sym (a m n)) u) = ballForm Λ c N (fun n k => waveOf (sym (a m n)) k * waveOf (sym (a m n)) k) fun n k => waveOf (sym (a m (n + 1))) k * waveOf (sym (a m n)) (Fin.tail k)
    congr 1 <;> ext n k <;>
      simp only [gramDens, crossDens, waveOf, this, h2, h3, Finset.prod_mul_distrib, Fin.prod_univ_succ, mul_assoc, Fin.tail]

theorem waveForm_nonneg (he : ‖e‖ = 1) (h : FormPos True 0 (cvec Λ e 1) c) (hψ : Admissible N ψ) :
    0 ≤ waveForm Λ c N ψ := by
  have hc := hψ.continuous
  --> hc : ∀ (n : ℕ), Continuous (ψ n)
  have avg {n} {w f : (Fin n → Momentum) → ℝ} (hw : Integrable w (piVol Λ n)) (hf : Continuous f)
      (h : ∀ k, w (-k) = w k) : ∫ k, w k * ((f k + f (-k)) / 2) ∂piVol Λ n = ∫ k, w k * f k ∂piVol Λ n := by
    have : (ballVol Λ).IsNegInvariant := ⟨(ballVol_preserving Λ (.neg ℝ)).map_eq⟩
    have := integral_neg_eq_self (fun k => w k * f k) (piVol Λ n)
    --> this : ∫ (x : Fin n → Momentum), w (-x) * f (-x) ∂piVol Λ n = ∫ (x : Fin n → Momentum), w x * f x ∂piVol Λ n
    simp only [h, ← mul_div_assoc, mul_add] at this ⊢
    --> this : ∫ (x : Fin n → Momentum), w x * f (-x) ∂piVol Λ n = ∫ (x : Fin n → Momentum), w x * f x ∂piVol Λ n
    --> ⊢ ∫ (k : Fin n → Momentum), (w k * f k + w k * f (-k)) / 2 ∂piVol Λ n = …
    rw [integral_div, integral_add (integrable_mul_piVol hw hf) (integrable_mul_piVol hw (by fun_prop)), this]
    --> ⊢ (∫ (a : Fin n → Momentum), w a * f a ∂piVol Λ n + ∫ (x : Fin n → Momentum), w x * f x ∂piVol Λ n) / 2 = …
    ring
  refine le_trans ?_ ((waveForm_sqrt_le (Λ := Λ) (c := c) (N := N)
    (ρ := fun n k => (ψ n k * ψ n k + ψ n (-k) * ψ n (-k)) / 2)
    (σ := fun n k => (ψ (n + 1) k * ψ n (Fin.tail k) + ψ (n + 1) (-k) * ψ n (-Fin.tail k)) / 2)
    (fun n => by fun_prop) (fun n => by fun_prop) (fun n k => by simp only [← sq]; /-> n : ℕ;  k : Fin n → Momentum  ⊢ 0 ≤ (ψ n k ^ 2 + ψ n (-k) ^ 2) / 2 -/ positivity)
    fun n k => ?_).trans_eq (Finset.sum_congr rfl fun n _ => ?_))
  --> ⊢ 0 ≤ waveForm Λ c N fun n k => √((ψ n k * ψ n k + ψ n (-k) * ψ n (-k)) / 2)
  · refine waveForm_nonneg_of_even he h (fun n => by fun_prop) (fun n σ k => ?_) (fun n hn => ?_) fun n k => ?_
    --> n : ℕ;  σ : Equiv.Perm (Fin n);  k : Fin n → Momentum
    --> ⊢ √((ψ n (k ∘ ⇑σ) * ψ n (k ∘ ⇑σ) + ψ n (-k ∘ ⇑σ) * ψ n (-k ∘ ⇑σ)) / 2) = …
    · rw [← Pi.neg_comp, hψ.symmetric, hψ.symmetric]
    --> n : ℕ;  hn : N ≤ n  ⊢ (fun k => √((ψ n k * ψ n k + ψ n (-k) * ψ n (-k)) / 2)) = 0
    · ext; /-> x✝ : Fin n → Momentum  ⊢ √((ψ n x✝ * ψ n x✝ + ψ n (-x✝) * ψ n (-x✝)) / 2) = 0 x✝ -/ simp [hψ.few n hn]
    --> n : ℕ;  k : Fin n → Momentum
    --> ⊢ √((ψ n (-k) * ψ n (-k) + ψ n (- -k) * ψ n (- -k)) / 2) = √((ψ n k * ψ n k + ψ n (-k) * ψ n (-k)) / 2)
    · rw [neg_neg, add_comm]
  --> n : ℕ;  k : Fin (n + 1) → Momentum
  --> ⊢ ((ψ (n + 1) k * ψ n (Fin.tail k) + ψ (n + 1) (-k) * ψ n (-Fin.tail k)) / 2) ^ 2 ≤ (ψ (n + 1) k * ψ (n + 1) k + ψ (n + 1) (-k) * ψ (n + 1) (-k)) / 2 * ((ψ n (Fin.tail k) * ψ n (Fin.tail k) + ψ n (-Fin.tail k) * ψ n (-Fin.tail k)) / 2)
  · linarith [sq_nonneg (ψ (n + 1) k * ψ n (-Fin.tail k) - ψ (n + 1) (-k) * ψ n (Fin.tail k))]
  --> n : ℕ;  x✝ : n ∈ Finset.range N  ⊢ (long)
  · congr 1
    --> ⊢ ∫ (k : Fin n → Momentum), (‖∑ i, k i‖ ^ 2 + (↑n + c)) * (fun n k => (ψ n k * ψ n k + ψ n (-k) * ψ n (-k)) / 2) n k ∂piVol Λ n = ∫ (k : Fin n → Momentum), (‖∑ i, k i‖ ^ 2 + (↑n + c)) * (fun n k => ψ n k * ψ n k) n k ∂piVol Λ n
    · exact avg (f := fun k => ψ n k * ψ n k) (integrable_piVol (by fun_prop)) (by fun_prop) (by simp)
    --> ⊢ 2 * √(↑n + 1) * ∫ (k : Fin (n + 1) → Momentum), vfun (k 0) * (fun n k => (ψ (n + 1) k * ψ n (Fin.tail k) + ψ (n + 1) (-k) * ψ n (-Fin.tail k)) / 2) n k ∂piVol Λ (n + 1) = 2 * √(↑n + 1) * ∫ (k : Fin (n + 1) → Momentum), vfun (k 0) * (fun n k => ψ (n + 1) k * ψ n (Fin.tail k)) n k ∂piVol Λ (n + 1)
    · exact congrArg _ (avg (f := fun k => ψ (n + 1) k * ψ n (Fin.tail k)) integrable_vfun_piVol (by fun_prop)
        (by simp [vfun]))

end Fock
end
end

section -- Fock.LY
/-! Integrals of rational functions of k² as Λ → ∞, and the Lieb-Yamazaki lower bound. -/

open scoped RealInnerProductSpace
open MeasureTheory Problem Filter Topology

namespace Fock

/-- `∫ w v² = x`, as a limit over balls. -/
def HasJ (w : C(Momentum, ℝ)) (x : ℝ) : Prop := Tendsto (fun Λ => Jv Λ w) atTop (𝓝 x)

namespace HasJ
variable {w w' : C(Momentum, ℝ)} {x x' : ℝ}

theorem add (h : HasJ w x) (h' : HasJ w' x') : HasJ (w + w') (x + x') := by
  simpa only [HasJ, map_add] using Tendsto.add h h'
theorem sub (h : HasJ w x) (h' : HasJ w' x') : HasJ (w - w') (x - x') := by
  simpa only [HasJ, map_sub] using Tendsto.sub h h'
theorem smul (c : ℝ) (h : HasJ w x) : HasJ (c • w) (c * x) := by
  simpa only [HasJ, map_smul, smul_eq_mul] using Tendsto.const_mul c h
theorem congr (h : HasJ w x) (hw : ∀ k, w k = w' k) (hx : x = x') : HasJ w' x' :=
  ContinuousMap.ext hw ▸ hx ▸ h

theorem le (h : HasJ w x) (hw : ∀ k, 0 ≤ w k) (Λ : ℝ) : Jv Λ w ≤ x := by
  refine Monotone.ge_of_tendsto (f := fun Λ => Jv Λ w) (fun a b hab => ?_) h Λ
  --> a b : ℝ;  hab : a ≤ b  ⊢ (fun Λ => (Jv Λ) w) a ≤ (fun Λ => (Jv Λ) w) b
  simp only [Jv_apply]
  --> ⊢ ∫ (k : Momentum) in Metric.ball 0 a, w k * vfun k ^ 2 ≤ ∫ (k : Momentum) in Metric.ball 0 b, w k * vfun k ^ 2
  exact setIntegral_mono_set (integrable_mul_vfun_sq w) (.of_forall fun k => mul_nonneg (hw k) (sq_nonneg _))
    (.of_forall (Metric.ball_subset_ball hab))

end HasJ

variable {κ : ℝ}

theorem Jv_of_deriv {Λ : ℝ} {w : C(Momentum, ℝ)} {H h : ℝ → ℝ} (hH : ∀ r, HasDerivAt H (h r) r)
    (hc : Continuous h) (hw : ∀ k, w k = h ‖k‖) (hΛ : 0 ≤ Λ) : Jv Λ w = 4 * Real.pi / 9 * (H Λ - H 0) := by
  rw [Jv_radial h hw hΛ, intervalIntegral.integral_eq_sub_of_hasDerivAt (fun r _ => hH r) (hc.intervalIntegrable _ _)]

theorem hasJ_of_deriv {w : C(Momentum, ℝ)} {H h : ℝ → ℝ} {x : ℝ} (hH : ∀ r, HasDerivAt H (h r) r)
    (hc : Continuous h) (hw : ∀ k, w k = h ‖k‖) (hx : Tendsto H atTop (𝓝 x)) :
    HasJ w (4 * Real.pi / 9 * (x - H 0)) :=
  ((hx.sub_const _).const_mul _).congr' ((eventually_ge_atTop 0).mono fun _ hΛ => (Jv_of_deriv hH hc hw hΛ).symm)

theorem hasJ_resC (h : 0 < κ) : HasJ (resC κ) (alpha / κ) := by
  refine (hasJ_of_deriv (H := fun r => Real.arctan (r / κ) / κ) (h := fun r => (κ ^ 2 + r ^ 2)⁻¹)
    (fun r => ?_) (.inv₀ (by fun_prop) fun _ => by positivity) (resC_apply h.ne')
    (((tendsto_nhds_of_tendsto_nhdsWithin Real.tendsto_arctan_atTop).comp
      (tendsto_id.atTop_div_const h)).div_const κ)).congr (fun _ => rfl) ?_
  --> r : ℝ  ⊢ HasDerivAt (fun r => Real.arctan (r / κ) / κ) (κ ^ 2 + r ^ 2)⁻¹ r
  · exact (((hasDerivAt_id' r).div_const κ).arctan.div_const κ).congr_deriv (by field_simp)
  --> ⊢ 4 * Real.pi / 9 * (Real.pi / 2 / κ - Real.arctan (0 / κ) / κ) = alpha / κ
  · simp [alpha]; /-> ⊢ 4 * Real.pi / 9 * (Real.pi / 2 / κ) = 2 * Real.pi ^ 2 / 9 / κ -/ ring

theorem HasJ.resC_pow_succ (h : 0 < κ) {n : ℕ} {x : ℝ} (hx : HasJ (resC κ ^ (n + 1)) x) :
    HasJ (resC κ ^ (n + 2)) ((2 * n + 1) / ((2 * n + 2) * κ ^ 2) * x) := by
  have hc : Continuous fun r : ℝ => (κ ^ 2 + r ^ 2)⁻¹ := .inv₀ (by fun_prop) fun _ => by positivity
  have t1 : Tendsto (fun r : ℝ => (κ ^ 2 + r ^ 2)⁻¹) atTop (𝓝 0) :=
    (tendsto_atTop_add_const_left _ _ (tendsto_pow_atTop two_ne_zero)).inv_tendsto_atTop
  have t2 : Tendsto (fun r : ℝ => r * (κ ^ 2 + r ^ 2)⁻¹) atTop (𝓝 0) := by
    refine squeeze_zero' ?_ ?_ tendsto_inv_atTop_zero <;> filter_upwards [eventually_gt_atTop 0] with r hr
    --> r : ℝ;  hr : 0 < r  ⊢ 0 ≤ r * (κ ^ 2 + r ^ 2)⁻¹
    · positivity
    --> r : ℝ;  hr : 0 < r  ⊢ r * (κ ^ 2 + r ^ 2)⁻¹ ≤ r⁻¹
    · field_simp; /-> ⊢ r ^ 2 ≤ κ ^ 2 + r ^ 2 -/ linarith [sq_nonneg κ]
  have := hasJ_of_deriv (w := ((2 * n + 2) * κ ^ 2) • resC κ ^ (n + 2) - (2 * n + 1 : ℝ) • resC κ ^ (n + 1))
    (H := fun r => r * (κ ^ 2 + r ^ 2)⁻¹ ^ (n + 1)) (x := 0)
    (h := fun r => (2 * n + 2) * κ ^ 2 * (κ ^ 2 + r ^ 2)⁻¹ ^ (n + 2) - (2 * n + 1) * (κ ^ 2 + r ^ 2)⁻¹ ^ (n + 1))
    (fun r => ((hasDerivAt_id' r).mul ((((hasDerivAt_pow 2 r).const_add (κ ^ 2)).fun_inv
      (by positivity)).fun_pow (n + 1))).congr_deriv (by
        --> r : ℝ
        --> ⊢ 1 * (κ ^ 2 + r ^ 2)⁻¹ ^ (n + 1) + r * (↑(n + 1) * (κ ^ 2 + r ^ 2)⁻¹ ^ (n + 1 - 1) * (-(↑2 * r ^ (2 - 1)) / (κ ^ 2 + r ^ 2) ^ 2)) = (2 * ↑n + 2) * κ ^ 2 * (κ ^ 2 + r ^ 2)⁻¹ ^ (n + 2) - (2 * ↑n + 1) * (κ ^ 2 + r ^ 2)⁻¹ ^ (n + 1)
        simp only [Nat.add_sub_cancel, pow_add _ n]; push_cast; field_simp; /-> ⊢ κ ^ 2 + r ^ 2 + -(r ^ 2 * (↑n + 1) * 2) = κ ^ 2 * (↑n + 1) * 2 - (κ ^ 2 + r ^ 2) * (↑n * 2 + 1) -/ ring))
    (by fun_prop) (by simp [h.ne']) (by simpa only [pow_succ' _ n, mul_assoc, zero_mul] using t2.mul (t1.pow n))
  --> this : HasJ (((2 * ↑n + 2) * κ ^ 2) • resC κ ^ (n + 2) - (2 * ↑n + 1) • resC κ ^ (n + 1)) (4 * Real.pi / 9 * (0 - 0 * (κ ^ 2 + 0 ^ 2)⁻¹ ^ (n + 1)))
  refine ((this.add (hx.smul (2 * n + 1))).smul ((2 * n + 2) * κ ^ 2)⁻¹).congr (fun k => ?_) (by ring)
  --> k : Momentum
  --> ⊢ (((2 * ↑n + 2) * κ ^ 2)⁻¹ • (((2 * ↑n + 2) * κ ^ 2) • resC κ ^ (n + 2) - (2 * ↑n + 1) • resC κ ^ (n + 1) + (2 * ↑n + 1) • resC κ ^ (n + 1))) k = (resC κ ^ (n + 2)) k
  rw [sub_add_cancel, inv_smul_smul₀ (by positivity)]

theorem hasJ_resC_sq (h : 0 < κ) : HasJ (resC κ * resC κ) (alpha / (2 * κ ^ 3)) :=
  (HasJ.resC_pow_succ h (n := 0) (by simpa using hasJ_resC h)).congr (by simp [sq]) (by push_cast; /-> ⊢ (2 * 0 + 1) / ((2 * 0 + 2) * κ ^ 2) * (alpha / κ) = alpha / (2 * κ ^ 3) -/ ring)

theorem hasJ_ksqC_resC_sq (h : 0 < κ) : HasJ (ksqC * (resC κ * resC κ)) (alpha / (2 * κ)) :=
  ((hasJ_resC h).sub ((hasJ_resC_sq h).smul (κ ^ 2))).congr
    (fun k => by simp [h.ne']; field_simp; ring) (by field_simp; /-> ⊢ alpha * (2 - 1) = alpha -/ ring)

theorem alpha_gt : 2.1932454224643019152 < alpha := by
  have := pow_le_pow_left₀ (by norm_num) Real.pi_gt_d20.le 2
  --> this : 3.14159265358979323846 ^ 2 ≤ Real.pi ^ 2
  rw [alpha]; /-> ⊢ 2.1932454224643019152 < 2 * Real.pi ^ 2 / 9 -/ linarith

theorem alpha_lt : alpha < 2.1932454224643019154 := by
  have := pow_le_pow_left₀ Real.pi_pos.le Real.pi_lt_d20.le 2
  --> this : Real.pi ^ 2 ≤ 3.14159265358979323847 ^ 2
  rw [alpha]; /-> ⊢ 2 * Real.pi ^ 2 / 9 < 2.1932454224643019154 -/ linarith

section abstract
variable {D : Type} [NormedAddCommGroup D] [InnerProductSpace ℝ D]

/-- Bessel's inequality for orthogonal vectors with `w i * ‖f i‖² ≤ 1`, second-quantised. -/
theorem sum_mul_norm_ann_sq_le {ι : Type*} [Fintype ι] (f : ι → D) (w : ι → ℝ) (hw : ∀ i, 0 ≤ w i)
    (h1 : ∀ i, w i * ⟪f i, f i⟫ ≤ 1) (h0 : ∀ i j, i ≠ j → ⟪f i, f j⟫ = 0) (φ : Fock D) :
    ∑ i, w i * ‖ann (f i) φ‖ ^ 2 ≤ ⟪φ, num φ⟫ := by
  obtain ⟨m, u, -, hn, ha⟩ := exists_density φ
  --> m : ℕ;  u : Fin m → D;  hn : ⟪φ, num φ⟫ = ∑ i, ⟪u i, u i⟫
  --> ha : ∀ (f g : D), ⟪(ann f) φ, (ann g) φ⟫ = ∑ i, ⟪f, u i⟫ * ⟪g, u i⟫
  simp only [← real_inner_self_eq_norm_sq, ha, hn, Finset.mul_sum]
  --> ⊢ ∑ x, ∑ i, w x * (⟪f x, u i⟫ * ⟪f x, u i⟫) ≤ ∑ i, ⟪u i, u i⟫
  rw [Finset.sum_comm]
  --> ⊢ ∑ y, ∑ x, w x * (⟪f x, u y⟫ * ⟪f x, u y⟫) ≤ ∑ i, ⟪u i, u i⟫
  refine Finset.sum_le_sum fun p _ => ?_
  --> p : Fin m;  x✝ : p ∈ Finset.univ  ⊢ ∑ x, w x * (⟪f x, u p⟫ * ⟪f x, u p⟫) ≤ ⟪u p, u p⟫
  generalize u p = x
  --> x : D  ⊢ ∑ x_1, w x_1 * (⟪f x_1, x⟫ * ⟪f x_1, x⟫) ≤ ⟪x, x⟫
  set y := ∑ i, (w i * ⟪f i, x⟫) • f i with hy
  have e1 : ⟪y, x⟫ = ∑ i, w i * (⟪f i, x⟫ * ⟪f i, x⟫) := by
    simp only [hy, sum_inner, real_inner_smul_left, mul_assoc]
  have e2 : ⟪y, y⟫ ≤ ⟪y, x⟫ := by
    rw [e1, inner_sum]
    --> ⊢ ∑ i, ⟪y, (w i * ⟪f i, x⟫) • f i⟫ ≤ ∑ i, w i * (⟪f i, x⟫ * ⟪f i, x⟫)
    refine Finset.sum_le_sum fun i _ => ?_
    --> i : ι;  x✝ : i ∈ Finset.univ  ⊢ ⟪y, (w i * ⟪f i, x⟫) • f i⟫ ≤ w i * (⟪f i, x⟫ * ⟪f i, x⟫)
    rw [inner_smul_right, sum_inner, Fintype.sum_eq_single i fun j hj => by simp [inner_smul_left, h0 j i hj],
      real_inner_smul_left]
    --> ⊢ w i * ⟪f i, x⟫ * (w i * ⟪f i, x⟫ * ⟪f i, f i⟫) ≤ w i * (⟪f i, x⟫ * ⟪f i, x⟫)
    linarith [mul_le_mul_of_nonneg_left (h1 i) (mul_nonneg (hw i) (sq_nonneg ⟪f i, x⟫))]
  linarith [real_inner_self_nonneg (x := y - x), real_inner_sub_sub_self y x]

theorem hLY_lower [OneBody D] {F G : Fin 3 → D} (hF : ∀ j, par (F j) = -F j) (hG : ∀ j, par (G j) = -G j)
    (h0 : ∀ i j, i ≠ j → ⟪G i, G j⟫ = 0) (h1 : ∀ j, ⟪G j, G j⟫ ≤ 0.2176)
    (h2 : ⟪sLY F G, sLY F G⟫ + cLY F G < 0.3019) (φ : Fock D) : 0 ≤ ⟪φ, hLY F G φ⟫ + 0.6091 * ‖φ‖ ^ 2 := by
  have hs (j) : ⟪sLY F G, G j⟫ = 0 :=
    inner_eq_zero_of_par (by simp only [sLY, map_sum, par_mom, map_sub, hF, hG, map_neg, neg_neg]) (hG j)
  have hS : 0 < 0.3019 - cLY F G := by linarith [real_inner_self_nonneg (x := sLY F G)]
  have a := sum_mul_norm_ann_sq_le (Option.elim' (sLY F G) G)
    (Option.elim' (0.3019 - cLY F G)⁻¹ fun _ => 1 / 0.2176)
    (by rintro (_ | i) <;> simp only [Option.elim'] <;> positivity)
    (by
      --> ⊢ ∀ (i : Option (Fin 3)), Option.elim' (0.3019 - cLY F G)⁻¹ (fun x => 1 / 0.2176) i * ⟪Option.elim' (sLY F G) G i, Option.elim' (sLY F G) G i⟫ ≤ 1
      rintro (_ | i) <;> simp only [Option.elim']
      --> ⊢ (0.3019 - cLY F G)⁻¹ * ⟪sLY F G, sLY F G⟫ ≤ 1
      · rw [inv_mul_le_one₀ hS]; /-> ⊢ ⟪sLY F G, sLY F G⟫ ≤ 0.3019 - cLY F G -/ linarith
      --> i : Fin 3  ⊢ 1 / 0.2176 * ⟪G i, G i⟫ ≤ 1
      · linarith [h1 i])
    (by rintro (_ | i) (_ | j) <;> simp +contextual [Option.elim', hs, h0, real_inner_comm (sLY F G) (G _)]) φ
  --> a : ∑ i, Option.elim' (0.3019 - cLY F G)⁻¹ (fun x => 1 / 0.2176) i * ‖(ann (Option.elim' (sLY F G) G i)) φ‖ ^ 2 ≤ ⟪φ, num φ⟫
  have b := dual_const hS.le (inv_mul_cancel₀ hS.ne').ge (ann (sLY F G) φ) φ
  --> b : 0 ≤ (0.3019 - cLY F G)⁻¹ * ‖(ann (sLY F G)) φ‖ ^ 2 + 2 * ⟪(ann (sLY F G)) φ, φ⟫ + (0.3019 - cLY F G) * ‖φ‖ ^ 2
  have c (j) : 0 ≤ (1 / 0.2176 - 2) * ‖ann (G j) φ‖ ^ 2 + 2 * ⟪ann (G j) (ann (G j) φ), φ⟫ + 0.1024 * ‖φ‖ ^ 2 := by
    have := dual_const (b := 8 / 17) (w := 17 / 8) (by norm_num) (by norm_num) (ann (G j) φ) (cre (G j) φ)
    --> this : 0 ≤ 17 / 8 * ‖(ann (G j)) φ‖ ^ 2 + 2 * ⟪(ann (G j)) φ, (cre (G j)) φ⟫ + 8 / 17 * ‖(cre (G j)) φ‖ ^ 2
    rw [norm_cre_sq, inner_cre_right, ← real_inner_self_eq_norm_sq (G j)] at this
    --> this : 0 ≤ 17 / 8 * ‖(ann (G j)) φ‖ ^ 2 + 2 * ⟪(ann (G j)) ((ann (G j)) φ), φ⟫ + 8 / 17 * (⟪G j, G j⟫ * ‖φ‖ ^ 2 + ‖(ann (G j)) φ‖ ^ 2)
    linarith [mul_le_mul_of_nonneg_right (h1 j) (sq_nonneg ‖φ‖)]
  simp only [Fintype.sum_option, Option.elim', Fin.sum_univ_three] at a
  --> a : (0.3019 - cLY F G)⁻¹ * ‖(ann (sLY F G)) φ‖ ^ 2 + (1 / 0.2176 * ‖(ann (G 0)) φ‖ ^ 2 + 1 / 0.2176 * ‖(ann (G 1)) φ‖ ^ 2 + 1 / 0.2176 * ‖(ann (G 2)) φ‖ ^ 2) ≤ ⟪φ, num φ⟫
  simp only [hLY_apply, inner_add_right, inner_sub_right, inner_smul_right, inner_cre_right, Fin.sum_univ_three,
    real_inner_self_eq_norm_sq, real_inner_comm (ann _ _) φ]
  --> ⊢ 0 ≤ ⟪φ, num φ⟫ + ⟪(ann (sLY F G)) φ, φ⟫ + ⟪(ann (sLY F G)) φ, φ⟫ - cLY F G * ‖φ‖ ^ 2 + (⟪(ann (G 0)) ((ann (G 0)) φ), φ⟫ + ⟪(ann (G 0)) ((ann (G 0)) φ), φ⟫ - 2 * ‖(ann (G 0)) φ‖ ^ 2 + (⟪(ann (G 1)) ((ann (G 1)) φ), φ⟫ + ⟪(ann (G 1)) ((ann (G 1)) φ), φ⟫ - 2 * ‖(ann (G 1)) φ‖ ^ 2) + (⟪(ann (G 2)) ((ann (G 2)) φ), φ⟫ + ⟪(ann (G 2)) ((ann (G 2)) φ), φ⟫ - 2 * ‖(ann (G 2)) φ‖ ^ 2)) + 0.6091 * ‖φ‖ ^ 2
  linarith [c 0, c 1, c 2]

end abstract

variable {Λ : ℝ} {E : Type} [NormedAddCommGroup E] [InnerProductSpace ℝ E] {e : E}

theorem resC_congr (κ : ℝ) {k k' : Momentum} (h : ‖k‖ = ‖k'‖) : resC κ k = resC κ k' := by
  by_cases h0 : κ = 0 <;> simp [resC, h, h0]

theorem inner_Gvec (he : ‖e‖ = 1) (κ κ' : ℝ) (i j : Fin 3) :
    ⟪Gvec Λ e κ i, Gvec Λ e κ' j⟫ = if i = j then Jv Λ (ksqC * (resC κ * resC κ')) / 3 else 0 := by
  rw [Gvec, Gvec, inner_cvec_unit he, mul_mul_mul_comm, Jv_kk fun k k' h => by simp [resC_congr _ h]]

theorem sLY_Gvec (κ : ℝ) : sLY (Fvec Λ e) (Gvec Λ e κ) = cvec Λ e (ksqC * (resC κ - resC 1)) := by
  simp only [sLY, Gvec, ← map_sub, mom_cvec, ← map_sum, ksqC, Finset.sum_mul]
  --> ⊢ (cvec Λ e) (∑ x, kC x * (kC x * resC κ - kC x * resC 1)) = (cvec Λ e) (∑ i, kC i * kC i * (resC κ - resC 1))
  congr! 2; /-> x✝ : Fin 3;  a✝ : x✝ ∈ Finset.univ  ⊢ kC x✝ * (kC x✝ * resC κ - kC x✝ * resC 1) = kC x✝ * kC x✝ * (resC κ - resC 1) -/ ring

theorem cLY_Gvec (he : ‖e‖ = 1) (κ : ℝ) : cLY (Fvec Λ e) (Gvec Λ e κ) = Jv Λ (ksqC * (resC κ - resC 1) ^ 2) := by
  simp only [cLY, Gvec, ← map_sub, inner_cvec_unit he, ← map_sum, ksqC, Finset.sum_mul]
  --> ⊢ (Jv Λ) (∑ x, (kC x * resC κ - kC x * resC 1) * (kC x * resC κ - kC x * resC 1)) = (Jv Λ) (∑ i, kC i * kC i * (resC κ - resC 1) ^ 2)
  congr! 2; /-> x✝ : Fin 3;  a✝ : x✝ ∈ Finset.univ  ⊢ (kC x✝ * resC κ - kC x✝ * resC 1) * (kC x✝ * resC κ - kC x✝ * resC 1) = kC x✝ * kC x✝ * (resC κ - resC 1) ^ 2 -/ ring

theorem sLY_add_cLY_le (he : ‖e‖ = 1) (h : 0 < κ) :
    ⟪sLY (Fvec Λ e) (Gvec Λ e κ), sLY (Fvec Λ e) (Gvec Λ e κ)⟫ + cLY (Fvec Λ e) (Gvec Λ e κ) ≤
      alpha * (κ - 1) ^ 2 / (2 * κ) := by
  rw [sLY_Gvec, cLY_Gvec he, inner_cvec_unit he, ← map_add, ← sq]
  --> ⊢ (Jv Λ) ((ksqC * (resC κ - resC 1)) ^ 2 + ksqC * (resC κ - resC 1) ^ 2) ≤ alpha * (κ - 1) ^ 2 / (2 * κ)
  refine HasJ.le ((((hasJ_resC h).sub (hasJ_resC one_pos)).add
    ((hasJ_resC_sq h).smul (κ ^ 2 * (κ ^ 2 - 1)))).congr (fun k => ?_) ?_) (fun k => ?_) Λ
  --> k : Momentum  ⊢ (resC κ - resC 1 + (κ ^ 2 * (κ ^ 2 - 1)) • (resC κ * resC κ)) k = … k
  · simp [h.ne']; field_simp; /-> ⊢ (1 + ‖k‖ ^ 2) * ((κ ^ 2 + ‖k‖ ^ 2) * (1 + ‖k‖ ^ 2 - (κ ^ 2 + ‖k‖ ^ 2)) + κ ^ 2 * (1 + ‖k‖ ^ 2) * (κ ^ 2 - 1)) = ‖k‖ ^ 2 * (1 + ‖k‖ ^ 2 - (κ ^ 2 + ‖k‖ ^ 2)) ^ 2 * (‖k‖ ^ 2 + 1) -/ ring
  --> ⊢ alpha / κ - alpha / 1 + κ ^ 2 * (κ ^ 2 - 1) * (alpha / (2 * κ ^ 3)) = alpha * (κ - 1) ^ 2 / (2 * κ)
  · field_simp; /-> ⊢ alpha * ((1 - κ) * 2 + (κ ^ 2 - 1)) = alpha * (κ - 1) ^ 2 -/ ring
  --> k : Momentum  ⊢ 0 ≤ ((ksqC * (resC κ - resC 1)) ^ 2 + ksqC * (resC κ - resC 1) ^ 2) k
  · simp; /-> ⊢ 0 ≤ (‖k‖ ^ 2 * ((resC κ) k - (1 + ‖k‖ ^ 2)⁻¹)) ^ 2 + ‖k‖ ^ 2 * ((resC κ) k - (1 + ‖k‖ ^ 2)⁻¹) ^ 2 -/ positivity

/-- The Lieb-Yamazaki bound. -/
theorem Ham_lower (he : ‖e‖ = 1) (φ : Fock (Dom Λ E)) : 0 ≤ ⟪φ, Ham (Fvec Λ e) φ⟫ + 0.6091 * ‖φ‖ ^ 2 := by
  have h : (0 : ℝ) < 1.68 := by norm_num
  rw [inner_Ham_eq_LY _ (Gvec Λ e 1.68), add_assoc]
  --> ⊢ 0 ≤ ∑ j, ‖(TLY (Fvec Λ e) (Gvec Λ e 1.68) j) φ‖ ^ 2 + (⟪φ, (hLY (Fvec Λ e) (Gvec Λ e 1.68)) φ⟫ + 0.6091 * ‖φ‖ ^ 2)
  refine add_nonneg (by positivity) (hLY_lower (par_Gvec e _) (par_Gvec e _)
    (fun i j hij => by rw [inner_Gvec he, if_neg hij]) (fun j => ?_) ?_ φ)
  --> j : Fin 3  ⊢ ⟪Gvec Λ e 1.68 j, Gvec Λ e 1.68 j⟫ ≤ 0.2176
  · rw [inner_Gvec he, if_pos rfl]
    --> ⊢ (Jv Λ) (ksqC * (resC 1.68 * resC 1.68)) / 3 ≤ 0.2176
    have := (hasJ_ksqC_resC_sq h).le (fun k => mul_nonneg (by simp) (mul_self_nonneg _)) Λ
    --> this : (Jv Λ) (ksqC * (resC 1.68 * resC 1.68)) ≤ alpha / (2 * 1.68)
    linarith [alpha_lt, (le_div_iff₀ (by norm_num)).1 this]
  --> ⊢ ⟪sLY (Gvec Λ e 1) (Gvec Λ e 1.68), sLY (Gvec Λ e 1) (Gvec Λ e 1.68)⟫ + cLY (Gvec Λ e 1) (Gvec Λ e 1.68) < 0.3019
  · linarith [(le_div_iff₀ (by norm_num)).1 (sLY_add_cLY_le (Λ := Λ) he h), alpha_lt]

end Fock
end

section -- Fock.Link
/-! `value` in terms of the shifted Hamiltonian on polynomials. -/

open scoped RealInnerProductSpace
open MeasureTheory Problem Filter Topology

noncomputable section

namespace Fock

variable {Λ Λ' c : ℝ} {N : ℕ} {ψ : State} {E : Type} [NormedAddCommGroup E] [InnerProductSpace ℝ E] {e : E}

theorem formPos_cvec (he : ‖e‖ = 1) (p : Prop) : FormPos p 0 (cvec Λ e 1) c ↔
    ∀ φ, (p → Γ par φ = φ) → 0 ≤ ⟪φ, Ham (Fvec Λ e) φ⟫ + (c - Jv Λ (resC 1)) * ‖φ‖ ^ 2 := by
  have h := formPos_iff (f := cvec Λ e (resC 1)) p (by simp) c
  --> h : FormPos p 0 ((cvec Λ e) (resC 1) + ksq ((cvec Λ e) (resC 1))) c ↔ ∀ (φ : Fock (Dom Λ E)), (p → (Γ par) φ = φ) → 0 ≤ ⟪φ, (Ham fun x => (mom x) ((cvec Λ e) (resC 1))) φ⟫ + (c - ⟪(cvec Λ e) (resC 1), (cvec Λ e) (resC 1) + ksq ((cvec Λ e) (resC 1))⟫) * ‖φ‖ ^ 2
  have : cvec Λ e (resC 1) + ksq (cvec Λ e (resC 1)) = cvec Λ e 1 := by simp [ksqC_mul_resC]
  simp only [this, inner_cvec_unit he, mul_one, mom_cvec] at h
  --> h : FormPos p 0 ((cvec Λ e) 1) c ↔ ∀ (φ : Fock (Dom Λ E)), (p → (Γ par) φ = φ) → 0 ≤ ⟪φ, (Ham fun x => (cvec Λ e) (kC x * resC 1)) φ⟫ + (c - (Jv Λ) (resC 1)) * ‖φ‖ ^ 2
  exact h

theorem eventually_support (hψ : Admissible N ψ) : ∀ᶠ Λ in atTop, ∀ n k i, Λ ≤ ‖k i‖ → ψ n k = 0 := by
  have this (n) : ∀ᶠ Λ in atTop, ∀ k i, Λ ≤ ‖k i‖ → ψ n k = 0 := by
    obtain ⟨R, -, h⟩ := (hψ.compact n).exists_pos_le_norm
    --> R : ℝ;  h : ∀ (x : Fin n → Momentum), R ≤ ‖x‖ → ψ n x = 0
    filter_upwards [eventually_ge_atTop R] with Λ h1 k i h2
    --> Λ : ℝ;  h1 : R ≤ Λ;  k : Fin n → Momentum;  i : Fin n;  h2 : Λ ≤ ‖k i‖
    exact h k (h1.trans (h2.trans (norm_le_pi_norm k i)))
  filter_upwards [(Finset.range N).eventually_all.2 fun n _ => this n] with Λ h n
  --> Λ : ℝ;  h : ∀ i ∈ Finset.range N, ∀ (k : Fin i → Momentum) (i_1 : Fin i), Λ ≤ ‖k i_1‖ → ψ i k = 0
  --> n : ℕ  ⊢ ∀ (k : Fin n → Momentum) (i : Fin n), Λ ≤ ‖k i‖ → ψ n k = 0
  rcases lt_or_ge n N with hn | hn
  --> hn : n < N
  · exact h n (Finset.mem_range.2 hn)
  --> hn : N ≤ n
  · simp [hψ.few n hn]

/-- The bound `-α - c` for admissible states that live in the ball. It no longer mentions labels. -/
def CutBound (Λ c : ℝ) : Prop :=
  ∀ N ψ, Admissible N ψ → (∀ n k i, Λ ≤ ‖k i‖ → ψ n k = 0) → -alpha - c ≤ energy N ψ

theorem EvenBound.cutBound (he : ‖e‖ = 1) (h : EvenBound (Fvec Λ e) c) : CutBound Λ c := fun N ψ hψ hs => by
  --> ⊢ -alpha - c ≤ energy N ψ
  have hJ := (hasJ_resC one_pos).le (fun k => by simp; positivity) Λ
  --> hJ : (Jv Λ) (resC 1) ≤ alpha / 1
  have := waveForm_nonneg (Λ := Λ) (c := alpha + c) he
    ((formPos_cvec he _).2 fun φ hφ => (h φ (hφ trivial)).trans (by gcongr; linarith)) hψ
  --> this : 0 ≤ waveForm Λ (alpha + c) N ψ
  rw [waveForm_eq_energy hψ.continuous hs, hψ.normalised] at this
  --> this : 0 ≤ energy N ψ + (alpha + c) * 1
  linarith

theorem le_energy (h : ∃ᶠ Λ in atTop, CutBound Λ c) (hψ : Admissible N ψ) : -alpha - c ≤ energy N ψ := by
  obtain ⟨Λ, h1, h2⟩ := (h.and_eventually (eventually_support hψ)).exists
  --> Λ : ℝ;  h1 : CutBound Λ c;  h2 : ∀ (n : ℕ) (k : Fin n → Momentum) (i : Fin n), Λ ≤ ‖k i‖ → ψ n k = 0
  exact h1 N ψ hψ h2

/-- **(L)** -/
theorem le_value (h : ∃ᶠ Λ in atTop, CutBound Λ c) : -alpha - c ≤ value := by
  refine le_csInf ⟨_, 1, fun n _ => if n = 0 then 1 else 0,
    ⟨fun _ => continuous_const, ?_, fun _ _ _ => rfl, fun n hn => ?_, ?_⟩, rfl⟩ ?_
  --> ⊢ ∀ (n : ℕ), HasCompactSupport fun x => if n = 0 then 1 else 0
  · rintro (_ | n)
    --> ⊢ HasCompactSupport fun x => if 0 = 0 then 1 else 0
    exacts [.of_compactSpace _, .zero]
  --> n : ℕ;  hn : 1 ≤ n  ⊢ (fun x => if n = 0 then 1 else 0) = 0
  · ext; simp; /-> x✝ : Fin n → Momentum  ⊢ ¬n = 0 -/ omega
  --> ⊢ ∑ n ∈ Finset.range 1, ∫ (k : Fin n → Momentum), (if n = 0 then 1 else 0) ^ 2 = 1
  · simp [measureReal_def, volume_pi]
  --> ⊢ ∀ b ∈ {e | ∃ N ψ, Admissible N ψ ∧ e = energy N ψ}, -alpha - c ≤ b
  · rintro _ ⟨N, ψ, hψ, rfl⟩; /-> N : ℕ;  ψ : State;  hψ : Admissible N ψ  ⊢ -alpha - c ≤ energy N ψ -/ exact le_energy h hψ

theorem cutBound_LY : ∃ᶠ Λ in atTop, CutBound Λ 0.6091 :=
  .of_forall fun _ => EvenBound.cutBound (e := (1 : ℝ)) norm_one fun φ _ => Ham_lower norm_one φ

theorem value_le_energy (hψ : Admissible N ψ) : value ≤ energy N ψ :=
  csInf_le ⟨-alpha - 0.6091, by rintro _ ⟨N, ψ, hψ, rfl⟩; exact le_energy cutBound_LY hψ⟩ ⟨N, ψ, hψ, rfl⟩

theorem waveForm_value_nonneg (hc : ∀ n, Continuous (ψ n)) (h0 : ∀ n k i, Λ ≤ ‖k i‖ → ψ n k = 0)
    (hs : ∀ n (σ : Equiv.Perm (Fin n)) k, ψ n (k ∘ σ) = ψ n k) (hN : ∀ n, N ≤ n → ψ n = 0) :
    0 ≤ waveForm Λ (-value) N ψ := by
  have cs (n) : HasCompactSupport (ψ n) := .intro (isCompact_piBall (Λ := Λ)) (by
    --> n : ℕ  ⊢ ∀ x ∉ piBall Λ n, ψ n x = 0
    simpa [piBall] using fun k i (hi : Λ < _) => h0 n k i hi.le)
  have scale (t : ℝ) : energy N (fun n k => t * ψ n k) = t ^ 2 * energy N ψ := by
    simp only [energy, free, emission, Finset.mul_sum, mul_sub, ← integral_const_mul]
    --> ⊢ ∑ n ∈ Finset.range N, ((∫ (k : Fin n → Momentum), (‖∑ i, k i‖ ^ 2 + ↑n) * (t * ψ n k) ^ 2) - ∫ (a : Fin (n + 1) → Momentum), 2 / 3 * (√(↑n + 1) * (t * ψ (n + 1) a * (t * ψ n (Fin.tail a)) / ‖a 0‖))) = ∑ x ∈ Finset.range N, ((∫ (a : Fin x → Momentum), t ^ 2 * ((‖∑ i, a i‖ ^ 2 + ↑x) * ψ x a ^ 2)) - ∫ (a : Fin (x + 1) → Momentum), t ^ 2 * (2 / 3 * (√(↑x + 1) * (ψ (x + 1) a * ψ x (Fin.tail a) / ‖a 0‖))))
    congr! 4 <;> ring
  rw [waveForm_eq_energy hc h0]
  --> ⊢ 0 ≤ energy N ψ + -value * ∑ n ∈ Finset.range N, ∫ (k : Fin n → Momentum), ψ n k ^ 2
  set S := ∑ n ∈ Finset.range N, ∫ k, ψ n k ^ 2 with hS
  --> ⊢ 0 ≤ energy N ψ + -value * S
  rcases (show 0 ≤ S by positivity).eq_or_lt' with h | h
  --> h : S = 0
  · have : (fun n k => 0 * ψ n k) = ψ := by
      ext n k
      --> n : ℕ;  k : Fin n → Momentum  ⊢ 0 * ψ n k = ψ n k
      by_contra hk
      --> hk : ¬0 * ψ n k = ψ n k  ⊢ False
      have hn : n < N := by by_contra! hn; /-> hn : N ≤ n  ⊢ False -/ simp [hN n hn] at hk
      refine (Finset.sum_pos' (fun _ _ => by positivity) ⟨n, Finset.mem_range.2 hn, ?_⟩).ne' h
      --> ⊢ 0 < ∫ (k : Fin n → Momentum), ψ n k ^ 2
      exact Continuous.integral_pos_of_hasCompactSupport_nonneg_nonzero (x := k) (by fun_prop)
        ((cs n).comp_left (g := (· ^ 2)) (by simp)) (fun _ => sq_nonneg _) (by simpa using Ne.symm hk)
    rw [h, ← this, scale]; /-> ⊢ 0 ≤ 0 ^ 2 * energy N ψ + -value * 0 -/ simp
  --> h : 0 < S
  · have ht : (√S)⁻¹ ^ 2 = S⁻¹ := by rw [inv_pow, Real.sq_sqrt h.le]
    have := value_le_energy (N := N) (ψ := fun n k => (√S)⁻¹ * ψ n k) ⟨fun n => by fun_prop,
      fun n => (cs n).mul_left, fun n σ k => by rw [hs], fun n hn => by ext; simp [hN n hn], by
        --> ⊢ ∑ n ∈ Finset.range N, ∫ (k : Fin n → Momentum), ((√S)⁻¹ * ψ n k) ^ 2 = 1
        simp only [mul_pow, integral_const_mul, ← Finset.mul_sum, ht]; /-> ⊢ S⁻¹ * ∑ i ∈ Finset.range N, ∫ (a : Fin i → Momentum), ψ i a ^ 2 = 1 -/ exact inv_mul_cancel₀ h.ne'⟩
    --> this : value ≤ energy N fun n k => (√S)⁻¹ * ψ n k
    rw [scale, ht, le_inv_mul_iff₀ h] at this
    --> this : S * value ≤ energy N ψ
    linarith

variable (Λ E) in
def testFuns : Submodule ℝ C(Momentum, E) where
  carrier := {u | ∀ k, Λ ≤ ‖k‖ → u k = 0}
  add_mem' h h' k hk := by simp [h k hk, h' k hk]
  zero_mem' _ _ := rfl
  smul_mem' c _ h k hk := by simp [h k hk]

theorem denseRange_testFuns [CompleteSpace E] : DenseRange fun u : testFuns Λ E => Dom.of Λ u.1 := by
  have m (u : testFuns Λ E) := memLp_ballVol u.1.continuous 2 Λ
  --> m : ∀ (u : ↥(testFuns Λ E)), MemLp (⇑↑u) 2 (ballVol Λ)
  let π : testFuns Λ E →ₗ[ℝ] Dom Λ E :=
    ⟨⟨fun u => Dom.of Λ u.1, fun u w => Dom.of_add (m u) (m w)⟩, fun c u => Dom.of_smul c (m u)⟩
  refine (Submodule.dense_iff_topologicalClosure_eq_top (s := LinearMap.range π)).2 ?_
  --> ⊢ π.range.topologicalClosure = ⊤
  rw [Submodule.topologicalClosure_eq_top_iff, Submodule.eq_bot_iff]
  --> ⊢ ∀ x ∈ π.rangeᗮ, x = 0
  intro f hf
  --> f : Dom Λ E;  hf : f ∈ π.rangeᗮ  ⊢ f = 0
  obtain ⟨w, hw, rfl⟩ := Dom.exists_of f
  --> w : Momentum → E;  hw : MemLp w 2 (ballVol Λ);  hf : Dom.of Λ w ∈ π.rangeᗮ  ⊢ Dom.of Λ w = 0
  have := Metric.isOpen_ball.ae_eq_zero_of_integral_contDiff_smul_eq_zero
    ((hw.integrable one_le_two).locallyIntegrable.locallyIntegrableOn (Metric.ball 0 Λ)) fun g hg _ hs => by
      --> g : Momentum → ℝ;  hg : ContDiff ℝ (↑⊤) g;  x✝ : HasCompactSupport g
      --> hs : tsupport g ⊆ Metric.ball 0 Λ  ⊢ ∫ (x : Momentum), g x • w x ∂ballVol Λ = 0
      have hg := hg.continuous
      --> hg : Continuous g
      refine integral_eq_zero_of_forall_integral_inner_eq_zero ℝ _
        ((Dom.memLp_smul (memLp_ballVol hg _ _) hw).integrable one_le_two) fun x => ?_
      --> x : E  ⊢ ∫ (x_1 : Momentum), ⟪x, g x_1 • w x_1⟫ ∂ballVol Λ = 0
      let u : testFuns Λ E := ⟨⟨fun k => g k • x, by fun_prop⟩, fun k hk =>
        smul_eq_zero_of_left (image_eq_zero_of_notMem_tsupport fun h => hk.not_gt (by simpa using hs h)) x⟩
      simpa [u, inner_smul_left, inner_smul_right] using (Dom.inner_of (m u) hw).symm.trans (hf _ ⟨u, rfl⟩)
  --> this : ∀ᵐ (x : Momentum) ∂ballVol Λ, x ∈ Metric.ball 0 Λ → w x = 0
  rw [Dom.of_congr (u' := fun _ => (0 : ℝ) • (0 : E)), ← vec, vec_zero]
  --> ⊢ w =ᵐ[ballVol Λ] fun x => 0 • 0
  filter_upwards [this, ae_restrict_mem measurableSet_ball] with k h1 h2
  --> k : Momentum;  h1 : k ∈ Metric.ball 0 Λ → w k = 0;  h2 : k ∈ Metric.ball 0 Λ  ⊢ w k = 0 • 0
  simp [h1 h2]

theorem formPos_value [CompleteSpace E] (he : ‖e‖ = 1) : FormPos False 0 (cvec Λ e 1) (-value) := by
  refine fun φ _ => form_nonneg_of_dense (fun _ => Dom.continuous_mul _) denseRange_testFuns (fun N a ha u => ?_) φ
  --> φ : Fock (Dom Λ E);  x✝ : False → (Γ par) φ = φ;  N : ℕ;  a : ℕ → Dom Λ E →₀ ℝ
  --> ha : ∀ (n : ℕ), N ≤ n → a n = 0;  u : Dom Λ E → ↥(testFuns Λ E)
  --> ⊢ 0 ≤ form 0 ((cvec Λ e) 1) (-value) (tpoly N a fun i => Dom.of Λ ⇑↑(u i))
  rw [form_eq_ballForm e a (fun i => (u i).1) ha]
  --> ⊢ 0 ≤ ballForm Λ (-value) N (gramDens a fun i => ↑(u i)) (crossDens e a fun i => ↑(u i))
  refine le_trans ?_ (waveForm_sqrt_le (continuous_gramDens _ _) (continuous_crossDens _ _ _)
    (gramDens_nonneg _ _) (crossDens_sq_le e _ _ he))
  --> ⊢ 0 ≤ waveForm Λ (-value) N fun n k => √(gramDens a (fun i => ↑(u i)) n k)
  refine waveForm_value_nonneg (fun n => (continuous_gramDens _ _ n).sqrt) (fun n k p hp => ?_)
    (fun n σ k => ?_) fun n hn => ?_
  --> n : ℕ;  k : Fin n → Momentum;  p : Fin n;  hp : Λ ≤ ‖k p‖  ⊢ √(gramDens a (fun i => ↑(u i)) n k) = 0
  · have this (i i') : ∏ p, ⟪(u i).1 (k p), (u i').1 (k p)⟫ = 0 :=
      Finset.prod_eq_zero (Finset.mem_univ p) (by rw [(u i).2 _ hp, inner_zero_left])
    simp [gramDens, this, pairSum]
  --> n : ℕ;  σ : Equiv.Perm (Fin n);  k : Fin n → Momentum
  --> ⊢ √(gramDens a (fun i => ↑(u i)) n (k ∘ ⇑σ)) = √(gramDens a (fun i => ↑(u i)) n k)
  · unfold gramDens
    --> ⊢ √(pairSum (a n) (a n) fun i i' => ∏ p, ⟪((fun i => ↑(u i)) i) ((k ∘ ⇑σ) p), ((fun i => ↑(u i)) i') ((k ∘ ⇑σ) p)⟫) = √(pairSum (a n) (a n) fun i i' => ∏ p, ⟪((fun i => ↑(u i)) i) (k p), ((fun i => ↑(u i)) i') (k p)⟫)
    congr! 4 with i i'
    --> i i' : Dom Λ E
    --> ⊢ ∏ p, ⟪((fun i => ↑(u i)) i) ((k ∘ ⇑σ) p), ((fun i => ↑(u i)) i') ((k ∘ ⇑σ) p)⟫ = ∏ p, ⟪((fun i => ↑(u i)) i) (k p), ((fun i => ↑(u i)) i') (k p)⟫
    exact Equiv.prod_comp σ fun p => ⟪(u i).1 (k p), (u i').1 (k p)⟫
  --> n : ℕ;  hn : N ≤ n  ⊢ (fun k => √(gramDens a (fun i => ↑(u i)) n k)) = 0
  · ext; /-> x✝ : Fin n → Momentum  ⊢ √(gramDens a (fun i => ↑(u i)) n x✝) = 0 x✝ -/ simp [gramDens, ha n hn, pairSum]

/-- Extension by zero. -/
theorem exists_extend (h : Λ ≤ Λ') (e : E) : ∃ U : Dom Λ E →ₗ[ℝ] Dom Λ' E, (∀ f g, ⟪U f, U g⟫ = ⟪f, g⟫) ∧
    (∀ j g, mom j (U g) = U (mom j g)) ∧ ∀ w g, ⟪cvec Λ' e w, U g⟫ = ⟪cvec Λ e w, g⟫ := by
  have r : (ballVol Λ').restrict (Metric.ball 0 Λ) = ballVol Λ :=
    Measure.restrict_restrict_of_subset (Metric.ball_subset_ball h)
  have m {x : Momentum → E} (hx : MemLp x 2 (ballVol Λ')) : MemLp x 2 (ballVol Λ) := r ▸ hx.restrict _
  have this (f : Dom Λ E) : ∃ u, MemLp u 2 (ballVol Λ') ∧ Dom.of Λ u = f ∧
      ∀ x, MemLp x 2 (ballVol Λ') → ⟪Dom.of Λ' x, Dom.of Λ' u⟫ = ⟪Dom.of Λ x, f⟫ := by
    obtain ⟨u, hu, rfl⟩ := Dom.exists_of f
    --> u : Momentum → E;  hu : MemLp u 2 (ballVol Λ)
    --> ⊢ ∃ u_1, MemLp u_1 2 (ballVol Λ') ∧ Dom.of Λ u_1 = Dom.of Λ u ∧ ∀ (x : Momentum → E), MemLp x 2 (ballVol Λ') → ⟪Dom.of Λ' x, Dom.of Λ' u_1⟫ = ⟪Dom.of Λ x, Dom.of Λ u⟫
    have hu' : MemLp ((Metric.ball 0 Λ).indicator u) 2 (ballVol Λ') := by
      rwa [memLp_indicator_iff_restrict measurableSet_ball, r]
    refine ⟨_, hu', Dom.of_congr (indicator_ae_eq_restrict measurableSet_ball), fun x hx => ?_⟩
    --> x : Momentum → E;  hx : MemLp x 2 (ballVol Λ')
    --> ⊢ ⟪Dom.of Λ' x, Dom.of Λ' ((Metric.ball 0 Λ).indicator u)⟫ = ⟪Dom.of Λ x, Dom.of Λ u⟫
    rw [Dom.inner_of hx hu', Dom.inner_of (m hx) hu, ← r, ← integral_indicator (μ := ballVol Λ') measurableSet_ball]
    --> ⊢ ∫ (k : Momentum), ⟪x k, (Metric.ball 0 Λ).indicator u k⟫ ∂ballVol Λ' = ∫ (x_1 : Momentum), (Metric.ball 0 Λ).indicator (fun k => ⟪x k, u k⟫) x_1 ∂ballVol Λ'
    congr! 2 with k
    --> k : Momentum
    --> ⊢ ⟪x k, (Metric.ball 0 Λ).indicator u k⟫ = (Metric.ball 0 Λ).indicator (fun k => ⟪x k, u k⟫) k
    simp only [Set.indicator]; /-> ⊢ ⟪x k, if k ∈ Metric.ball 0 Λ then u k else 0⟫ = if k ∈ Metric.ball 0 Λ then ⟪x k, u k⟫ else 0 -/ split_ifs <;> simp
  choose u h1 h2 h3 using this
  --> u : Dom Λ E → Momentum → E;  h1 : ∀ (f : Dom Λ E), MemLp (u f) 2 (ballVol Λ')
  --> h2 : ∀ (f : Dom Λ E), Dom.of Λ (u f) = f
  --> h3 : ∀ (f : Dom Λ E) (x : Momentum → E), MemLp x 2 (ballVol Λ') → ⟪Dom.of Λ' x, Dom.of Λ' (u f)⟫ = ⟪Dom.of Λ x, f⟫
  refine ⟨⟨⟨fun f => Dom.of Λ' (u f), fun f g => Dom.ext_of fun x hx => ?_⟩, fun c f => Dom.ext_of fun x hx => ?_⟩,
    fun f g => ?_, fun j g => Dom.ext_of fun x hx => ?_, fun w g => ?_⟩
  --> f g : Dom Λ E;  x : Momentum → E;  hx : MemLp x 2 (ballVol Λ')
  --> ⊢ ⟪Dom.of Λ' x, Dom.of Λ' (u (f + g))⟫ = ⟪Dom.of Λ' x, Dom.of Λ' (u f) + Dom.of Λ' (u g)⟫
  · simp only [inner_add_right, h3 _ x hx]
  --> c : ℝ;  f : Dom Λ E;  x : Momentum → E;  hx : MemLp x 2 (ballVol Λ')
  --> ⊢ ⟪Dom.of Λ' x, { toFun := fun f => Dom.of Λ' (u f), map_add' := ⋯ }.toFun (c • f)⟫ = ⟪Dom.of Λ' x, (RingHom.id ℝ) c • { toFun := fun f => Dom.of Λ' (u f), map_add' := ⋯ }.toFun f⟫
  · simp only [inner_smul_right, h3 _ x hx, RingHom.id_apply]
  --> f g : Dom Λ E
  --> ⊢ ⟪{ toFun := fun f => Dom.of Λ' (u f), map_add' := ⋯, map_smul' := ⋯ } f, { toFun := fun f => Dom.of Λ' (u f), map_add' := ⋯, map_smul' := ⋯ } g⟫ = ⟪f, g⟫
  · exact (h3 g _ (h1 f)).trans (by rw [h2])
  --> j : Fin 3;  g : Dom Λ E;  x : Momentum → E;  hx : MemLp x 2 (ballVol Λ')
  --> ⊢ ⟪Dom.of Λ' x, (mom j) ({ toFun := fun f => Dom.of Λ' (u f), map_add' := ⋯, map_smul' := ⋯ } g)⟫ = ⟪Dom.of Λ' x, { toFun := fun f => Dom.of Λ' (u f), map_add' := ⋯, map_smul' := ⋯ } ((mom j) g)⟫
  · simp only [← inner_mom_left, Dom.mom_of j hx, Dom.mom_of j (m hx), LinearMap.coe_mk, AddHom.coe_mk, h3 _ x hx,
      h3 _ _ (Dom.memLp_smul (Dom.memLp_coord j) hx)]
  --> w : C(Momentum, ℝ);  g : Dom Λ E
  --> ⊢ ⟪(cvec Λ' e) w, { toFun := fun f => Dom.of Λ' (u f), map_add' := ⋯, map_smul' := ⋯ } g⟫ = ⟪(cvec Λ e) w, g⟫
  · rw [cvec_apply, cvec_apply]; /-> ⊢ ⟪vec Λ' e fun k => w k * vfun k, …⟫ = ⟪vec Λ e fun k => w k * vfun k, g⟫ -/ exact h3 g _ (memLp_smul_const e (memLp_mul_vfun w))

/-- **(U)** -/
theorem value_le [CompleteSpace E] (he : ‖e‖ = 1) (φ : Fock (Dom Λ E)) :
    (value + alpha) * ‖φ‖ ^ 2 ≤ ⟪φ, Ham (Fvec Λ e) φ⟫ := by
  have : Tendsto (fun Λ => Jv Λ (resC 1)) atTop (𝓝 alpha) := div_one alpha ▸ hasJ_resC one_pos
  refine le_of_tendsto ((this.const_add value).mul_const _) ((eventually_ge_atTop Λ).mono fun Λ' h => ?_)
  --> Λ' : ℝ;  h : Λ ≤ Λ'  ⊢ (value + (Jv Λ') (resC 1)) * ‖φ‖ ^ 2 ≤ ⟪φ, (Ham (Fvec Λ e)) φ⟫
  obtain ⟨U, h1, h2, h3⟩ := exists_extend h e
  --> U : Dom Λ E →ₗ[ℝ] Dom Λ' E;  h1 : ∀ (f g : Dom Λ E), ⟪U f, U g⟫ = ⟪f, g⟫
  --> h2 : ∀ (j : Fin 3) (g : Dom Λ E), (mom j) (U g) = U ((mom j) g)
  --> h3 : ∀ (w : C(Momentum, ℝ)) (g : Dom Λ E), ⟪(cvec Λ' e) w, U g⟫ = ⟪(cvec Λ e) w, g⟫
  have := (formPos_cvec he _).1 (formPos_value he) (Γ U φ) False.elim
  --> this : 0 ≤ ⟪(Γ U) φ, (Ham (Fvec Λ' e)) ((Γ U) φ)⟫ + (-value - (Jv Λ') (resC 1)) * ‖(Γ U) φ‖ ^ 2
  rw [inner_Γ_Ham_Γ (F := Fvec Λ e) (F' := Fvec Λ' e) h1 h2 fun _ => h3 _, ← real_inner_self_eq_norm_sq,
    inner_Γ_Γ h1, real_inner_self_eq_norm_sq] at this
  --> this : 0 ≤ ⟪φ, (Ham (Fvec Λ e)) φ⟫ + (-value - (Jv Λ') (resC 1)) * ‖φ‖ ^ 2
  linarith

theorem value_le_neg_alpha : value ≤ -alpha := by
  have := value_le (Λ := 0) (e := (1 : ℝ)) norm_one vac
  --> this : (value + alpha) * ‖vac‖ ^ 2 ≤ ⟪vac, (Ham (Fvec 0 1)) vac⟫
  simp [Ham_vac, inner_sum, inner_cre_right] at this
  --> this : value + alpha ≤ 0
  linarith

end Fock
end
end

section -- Fock.Ampl
/-! The one-body space tensored with a space of labels, axiomatically. -/

open scoped RealInnerProductSpace
open Finset

noncomputable section
set_option maxHeartbeats 400000

namespace Fock

variable {D D' W : Type} [NormedAddCommGroup D] [InnerProductSpace ℝ D] [OneBody D]
  [NormedAddCommGroup D'] [InnerProductSpace ℝ D'] [OneBody D'] [Fintype W]

variable (D D') in
/-- `D' = D ⊗ E`, with `i u = u ⊗ e` and `map y = y ⊗ 1`. -/
structure Ampl where
  i : D →ₗ[ℝ] D'
  map : (D →ₗ[ℝ] D) →ₐ[ℝ] D' →ₗ[ℝ] D'
  inner_i u v : ⟪i u, i v⟫ = ⟪u, v⟫
  map_i y u : map y (i u) = i (y u)
  map_mom j : map (mom j) = mom j
  map_par : map par = par
  inner_map {y z : D →ₗ[ℝ] D} : (∀ u v, ⟪y u, v⟫ = ⟪u, z v⟫) → ∀ g h, ⟪map y g, h⟫ = ⟪g, map z h⟫
  /-- The components of `g` along `e`, and orthogonal to it. -/
  split (g : D') : ∃ (u : D) (n : ℕ) (v : ℕ → D), (∀ f, ⟪i f, g⟫ = ⟪f, u⟫) ∧
    ∀ y, ⟪g, map y g⟫ = ⟪u, y u⟫ + ∑ t ∈ range n, ⟪v t, y (v t)⟫

/-- `Ham F + c ≥ (∑ γ w • Γ (y w))⁻¹` on an even hyperplane, with any labels. -/
def AllGap (F : Fin 3 → D) (c : ℝ) (γ : W → ℝ) (y : W → D →ₗ[ℝ] D) : Prop :=
  ∀ (D' : Type) [NormedAddCommGroup D'] [InnerProductSpace ℝ D'] [OneBody D'] (A : Ampl D D'),
    DualGap (fun j => A.i (F j)) c (∑ w, γ w • Γ (A.map (y w)))

namespace Ampl
variable (A : Ampl D D')

theorem mom_i (j u) : mom j (A.i u) = A.i (mom j u) := by rw [← A.map_mom, A.map_i]
theorem par_i (u) : par (A.i u) = A.i (par u) := by rw [← A.map_par, A.map_i]

/-- One-body inequalities between an operator and any function of the overlaps hold with labels too. -/
theorem lift {y : D →ₗ[ℝ] D} (Q : (D → ℝ) → ℝ) (h0 : ∀ u, 0 ≤ ⟪u, y u⟫) (h : ∀ u, Q (⟪·, u⟫) ≤ ⟪u, y u⟫) (g : D') :
    Q (⟪A.i ·, g⟫) ≤ ⟪g, A.map y g⟫ := by
  obtain ⟨u, n, v, a, b⟩ := A.split g
  --> u : D;  n : ℕ;  v : ℕ → D;  a : ∀ (f : D), ⟪A.i f, g⟫ = ⟪f, u⟫
  --> b : ∀ (y : D →ₗ[ℝ] D), ⟪g, (A.map y) g⟫ = ⟪u, y u⟫ + ∑ t ∈ range n, ⟪v t, y (v t)⟫
  rw [funext a, b]
  --> ⊢ (Q fun x => ⟪x, u⟫) ≤ ⟪u, y u⟫ + ∑ t ∈ range n, ⟪v t, y (v t)⟫
  exact le_add_of_le_of_nonneg (h u) (sum_nonneg fun _ _ => h0 _)

end Ampl

variable (D) in
theorem exists_ampl : ∃ (D' : Type) (_ : NormedAddCommGroup D') (_ : InnerProductSpace ℝ D') (_ : OneBody D')
    (e : ℕ → D →ₗ[ℝ] D') (map : (D →ₗ[ℝ] D) →ₐ[ℝ] D' →ₗ[ℝ] D'), (∀ t t' u v, ⟪e t u, e t' v⟫ = if t = t' then ⟪u, v⟫ else 0) ∧
    (∀ y t u, map y (e t u) = e t (y u)) ∧
    ∀ (M : ℕ) (s : ℝ), M * (s * s) = 1 → ∃ A : Ampl D D', A.i = ∑ t ∈ range M, s • e t ∧ A.map = map := by
  obtain ⟨V, _, _, e, r, map, re, rm, ext, fin⟩ : ∃ (V : Type) (_ : AddCommGroup V) (_ : Module ℝ V) (e : ℕ → D →ₗ[ℝ] V)
      (r : ℕ → V →ₗ[ℝ] D) (map : (D →ₗ[ℝ] D) →ₐ[ℝ] V →ₗ[ℝ] V), (∀ t t' u, r t (e t' u) = if t' = t then u else 0) ∧
      (∀ t y g, r t (map y g) = y (r t g)) ∧ (∀ g h, (∀ t, r t g = r t h) → g = h) ∧ ∀ g, ∃ n, ∀ t ∉ range n, r t g = 0 :=
    ⟨ℕ →₀ D, inferInstance, inferInstance, Finsupp.lsingle, Finsupp.lapply,
      ⟨⟨⟨⟨Finsupp.mapRange.linearMap, by ext : 4; rfl⟩, by intros; ext : 4; rfl⟩, by ext : 4; rfl, by intros; ext : 4; /-> x✝¹ y✝ : D →ₗ[ℝ] D;  a✝¹ : ℕ;  x✝ : D;  a✝ : ℕ  ⊢ (((↑{ toFun := Finsupp.mapRange.linearMap, map_one' := ⋯, map_mul' := ⋯ }).toFun (x✝¹ + y✝) ∘ₗ Finsupp.lsingle a✝¹) x✝) a✝ = ((((↑{ toFun := Finsupp.mapRange.linearMap, map_one' := ⋯, map_mul' := ⋯ }).toFun x✝¹ + (↑{ toFun := Finsupp.mapRange.linearMap, map_one' := ⋯, map_mul' := ⋯ }).toFun y✝) ∘ₗ Finsupp.lsingle a✝¹) x✝) a✝ -/ rfl⟩,
        by intros; ext : 4; rfl⟩, fun _ _ _ => Finsupp.single_apply, fun _ _ _ => rfl, fun _ _ => Finsupp.ext,
      fun g => g.support.exists_nat_subset_range.imp fun _ h _ k => Finsupp.notMem_support_iff.1 (notMem_mono h k)⟩
  --> V : Type;  w✝¹ : AddCommGroup V;  w✝ : Module ℝ V;  e : ℕ → D →ₗ[ℝ] V;  r : ℕ → V →ₗ[ℝ] D
  --> map : (D →ₗ[ℝ] D) →ₐ[ℝ] V →ₗ[ℝ] V
  --> re : ∀ (t t' : ℕ) (u : D), (r t) ((e t') u) = if t' = t then u else 0
  --> rm : ∀ (t : ℕ) (y : D →ₗ[ℝ] D) (g : V), (r t) ((map y) g) = y ((r t) g)
  --> ext : ∀ (g h : V), (∀ (t : ℕ), (r t) g = (r t) h) → g = h
  --> fin : ∀ (g : V), ∃ n, ∀ t ∉ range n, (r t) g = 0
  choose N hN using fin
  --> N : V → ℕ;  hN : ∀ (g : V), ∀ t ∉ range (N g), (r t) g = 0
  obtain ⟨B, hB⟩ : ∃ B : V → V → ℝ, ∀ {g s}, (∀ t ∉ s, r t g = 0) → ∀ h, B g h = ∑ t ∈ s, ⟪r t g, r t h⟫ ∧ B h g = B g h :=
    ⟨fun g h => ∑' t, ⟪r t g, r t h⟫, fun k h => ⟨tsum_eq_sum (by simp +contextual [k]), by simp only [real_inner_comm]⟩⟩
  have a (g h) := (hB (hN g) h).2.trans (hB (hN g) h).1
  --> a : ∀ (g h : V), B h g = ∑ t ∈ range (N g), ⟪(r t) g, (r t) h⟫
  let c : InnerProductSpace.Core ℝ V := ⟨⟨⟨B⟩, fun g h => (hB (hN g) h).2,
    fun g => (sum_nonneg fun _ _ => real_inner_self_nonneg).trans_eq (a g g).symm, by simp [a, inner_add_right, sum_add_distrib],
    by simp [a, inner_smul_right, mul_sum]⟩, fun g k => ext _ _ fun t => by
      --> g : V;  k : ⟪g, g⟫ = 0;  t : ℕ  ⊢ (r t) g = (r t) 0
      have := (sum_eq_zero_iff_of_nonneg fun _ _ => real_inner_self_nonneg).1 ((a g g).symm.trans k) t
      --> this : t ∈ range (N g) → ⟪(r t) g, (r t) g⟫ = 0
      rw [map_zero]; /-> ⊢ (r t) g = 0 -/ exact (em _).elim (inner_self_eq_zero.1 <| this ·) (hN g t)⟩
  let _ := c.toNormedAddCommGroup
  let _ := InnerProductSpace.ofCore c.toCore
  have b {g : V} {s} (k : ∀ t ∉ s, r t g = 0) (h) : ⟪g, h⟫ = ∑ t ∈ s, ⟪r t g, r t h⟫ := (hB k h).1
  have adj {y z : D →ₗ[ℝ] D} (k : ∀ u v, ⟪y u, v⟫ = ⟪u, z v⟫) (g h) : ⟪map y g, h⟫ = ⟪g, map z h⟫ := by
    rw [b (hN g), b (s := range (N g)) fun t k => by rw [rm, hN g t k, map_zero]]; /-> ⊢ ∑ t ∈ range (N g), ⟪(r t) ((map y) g), (r t) h⟫ = ∑ t ∈ range (N g), ⟪(r t) g, (r t) ((map z) h)⟫ -/ simp only [rm, k]
  have eg (t u g) : ⟪e t u, g⟫ = ⟪u, r t g⟫ := by rw [b (s := {t})] <;> simp +contextual [re, eq_comm (a := t)]
  have me (y t u) : map y (e t u) = e t (y u) := ext _ _ (by simp [rm, re, apply_ite y])
  let _ : OneBody V := ⟨fun j => map (mom j), map par, fun j => adj (inner_mom_left j),
    fun i _ _ => ext _ _ (by simp [rm, mom_comm i]), adj inner_par_left, fun _ => ext _ _ (by simp [rm]), fun _ _ => ext _ _ (by simp [rm])⟩
  refine ⟨V, inferInstance, inferInstance, inferInstance, e, map, fun t t' u v => ?_, me, fun M s hs => ⟨⟨∑ t ∈ range M, s • e t, map, fun u v => ?_,
    by simp [me], fun _ => rfl, rfl, adj, fun g => ?_⟩, rfl, rfl⟩⟩
  --> t t' : ℕ;  u v : D  ⊢ ⟪(e t) u, (e t') v⟫ = if t = t' then ⟪u, v⟫ else 0
  · simp [eg, re, eq_comm (a := t), apply_ite (inner ℝ u)]
  --> M : ℕ;  s : ℝ;  hs : ↑M * (s * s) = 1;  u v : D
  --> ⊢ ⟪(∑ t ∈ range M, s • e t) u, (∑ t ∈ range M, s • e t) v⟫ = ⟪u, v⟫
  · simp only [LinearMap.sum_apply, LinearMap.smul_apply, sum_inner, real_inner_smul_left, eg, map_sum, re, ← smul_sum,
      sum_ite_eq', inner_smul_right]
    --> ⊢ s * (s * ∑ x ∈ range M, ⟪u, if x ∈ range M then v else 0⟫) = ⟪u, v⟫
    rw [sum_congr rfl fun t h => by rw [if_pos h], sum_const, card_range, nsmul_eq_mul]
    --> ⊢ s * (s * (↑M * ⟪u, v⟫)) = ⟪u, v⟫
    linear_combination ⟪u, v⟫ * hs
  --> M : ℕ;  s : ℝ;  hs : ↑M * (s * s) = 1;  g : V
  --> ⊢ ∃ u n v, (∀ (f : D), ⟪(∑ t ∈ range M, s • e t) f, g⟫ = ⟪f, u⟫) ∧ ∀ (y : D →ₗ[ℝ] D), ⟪g, (map y) g⟫ = ⟪u, y u⟫ + ∑ t ∈ range n, ⟪v t, y (v t)⟫
  obtain ⟨u, hu⟩ : ∃ u, s • ∑ t ∈ range M, r t g = u := ⟨_, rfl⟩
  refine ⟨u, M + N g, fun t => r t g - if t ∈ range M then s • u else 0,
    by simp [← hu, sum_inner, inner_sum, inner_smul_left, inner_smul_right, eg, mul_sum], fun y => ?_⟩
  --> y : D →ₗ[ℝ] D
  --> ⊢ ⟪g, (map y) g⟫ = ⟪u, y u⟫ + ∑ t ∈ range (M + N g), ⟪(fun t => (r t) g - if t ∈ range M then s • u else 0) t, y ((fun t => (r t) g - if t ∈ range M then s • u else 0) t)⟫
  rw [b (s := range (M + N g)) fun t k => hN g t (by rw [mem_range] at *; /-> t : ℕ;  k : ¬t < M + N g  ⊢ ¬t < N g -/ omega)]
  --> ⊢ ∑ t ∈ range (M + N g), ⟪(r t) g, (r t) ((map y) g)⟫ = …
  simp +contextual only [sum_range_add, rm, if_true, show ∀ t, M + t ∉ range M by simp, if_false, sub_zero]
  --> ⊢ ∑ x ∈ range M, ⟪(r x) g, y ((r x) g)⟫ + ∑ x ∈ range (N g), ⟪(r (M + x)) g, y ((r (M + x)) g)⟫ = ⟪u, y u⟫ + (∑ x ∈ range M, ⟪(r x) g - s • u, y ((r x) g - s • u)⟫ + ∑ x ∈ range (N g), ⟪(r (M + x)) g, y ((r (M + x)) g)⟫)
  have h1 := congrArg (⟪·, y u⟫) hu
  --> h1 : ⟪s • ∑ t ∈ range M, (r t) g, y u⟫ = ⟪u, y u⟫
  have h2 := congrArg (⟪u, y ·⟫) hu
  --> h2 : ⟪u, y (s • ∑ t ∈ range M, (r t) g)⟫ = ⟪u, y u⟫
  simp only [map_sub, map_smul, map_sum, inner_sub_left, inner_sub_right, real_inner_smul_left, inner_smul_right, sum_inner,
    inner_sum, sum_sub_distrib, ← mul_sum, sum_const, card_range, nsmul_eq_mul] at h1 h2 ⊢
  --> h1 : s * ∑ i ∈ range M, ⟪(r i) g, y u⟫ = ⟪u, y u⟫
  --> h2 : s * ∑ i ∈ range M, ⟪u, y ((r i) g)⟫ = ⟪u, y u⟫
  --> ⊢ … = ⟪u, y u⟫ + (∑ x ∈ range M, ⟪(r x) g, y ((r x) g)⟫ - s * ∑ i ∈ range M, ⟪u, y ((r i) g)⟫ - s * (∑ x ∈ range M, ⟪(r x) g, y u⟫ - s * (↑M * ⟪u, y u⟫)) + …)
  linear_combination h1 + h2 - ⟪u, y u⟫ * hs

end Fock
end
end

section -- Fock.WordMain
/-! The bounds that a matrix product state gives. -/

open scoped RealInnerProductSpace
open Finset

noncomputable section
set_option maxHeartbeats 400000

namespace Fock
open Word
open SU2 (shellf rad₀)
open Free (avg map_avg)

variable {L : Shells} {Λ a b c : ℝ} {X : Ch → Word (Dom Λ ℝ)} {D W : Type} [NormedAddCommGroup D] [InnerProductSpace ℝ D]
  [OneBody D] [Fintype W] {γ : W → ℝ} {e : ℕ → Dom Λ ℝ →ₗ[ℝ] D}

theorem isLabels_lab : IsLabels fun t => lab (Λ := Λ) (Lab.e t) :=
  ⟨by simp [inner_lab, Lab.inner_e], fun j _ => mul_lab _ (Dom.memLp_coord j), fun _ => par_lab _⟩

theorem avg_Fvec (M : ℕ) (j : Fin 3) : avg (fun t => lab (Lab.e t)) M (Fvec Λ 1 j) = Fvec Λ (Lab.mean (M + 1)) j := by
  simp only [Free.avg_apply, Gvec, cvec_apply, Lab.mean, lab_vec _ (memLp_mul_vfun _), vec_sum_label _ _ (memLp_mul_vfun _),
    vec_smul_label _ _ (memLp_mul_vfun _)]

theorem inner_shellf (h0 : 0 ≤ a) (h : a ≤ b) (h' : b ≤ Λ) :
    ⟪shellf Λ a b, shellf Λ a b + ksq (shellf Λ a b)⟫ = 4 * Real.pi / 9 * (b.arctan - a.arctan) := by
  have r : SU2.Rad fun r => shellFn a b r * rad₀ r := by fun_prop
  have r2 := SU2.Rad.id.pow 2
  --> r2 : SU2.Rad fun r => r ^ 2
  rw [shellf, SU2.ksq_eq_mulY, SU2.mulY_scalar_mode r2 r, ← SU2.mode_add r (r2.mul r), SU2.inner_mode r (r.add (r2.mul r)),
    ← integral_inv_one_add_sq, ← intervalIntegral.integral_const_mul, ← integral_shellFn h0 h h', ← mul_assoc,
    ← MeasureTheory.integral_const_mul]
  --> ⊢ ∫ (a_1 : ℝ) in Set.Ioo 0 Λ, SU2.kd 0 0 0 0 * ⟪1, 1⟫ * (shellFn a b a_1 * rad₀ a_1 * (shellFn a b a_1 * rad₀ a_1 + a_1 ^ 2 * (shellFn a b a_1 * rad₀ a_1))) = ∫ (r : ℝ) in Set.Ioo 0 Λ, shellFn a b r * (4 * Real.pi / 9 * (1 + r ^ 2)⁻¹)
  congr 1 with r
  --> r : ℝ
  --> ⊢ SU2.kd 0 0 0 0 * ⟪1, 1⟫ * (shellFn a b r * rad₀ r * (shellFn a b r * rad₀ r + r ^ 2 * (shellFn a b r * rad₀ r))) = …
  conv_rhs => rw [← SU2.shellFn_mul_self, ← Real.sq_sqrt (x := 4 * Real.pi) (by positivity)]
  --> ⊢ … = shellFn a b r * shellFn a b r * (√(4 * Real.pi) ^ 2 / 9 * (1 + r ^ 2)⁻¹)
  simp only [rad₀, show SU2.kd 0 0 0 0 * ⟪(1 : ℝ), 1⟫ = 1 by simp [SU2.kd]]
  --> ⊢ 1 * (shellFn a b r * (√(4 * Real.pi) / 3 * (1 + r ^ 2)⁻¹) * (shellFn a b r * (√(4 * Real.pi) / 3 * (1 + r ^ 2)⁻¹) + r ^ 2 * (shellFn a b r * (√(4 * Real.pi) / 3 * (1 + r ^ 2)⁻¹)))) = …
  field_simp; /-> ⊢ shellFn a b r ^ 2 * 9 = shellFn a b r ^ 2 * 3 ^ 2 -/ ring

theorem inner_mom_shellf (hb : 0 < b) (hΛ : b ≤ Λ) :
    ∃ t, 0 ≤ t ∧ t ≤ b⁻¹ / 2 ∧ ∀ i j, ⟪mom i (shellf Λ b Λ), mom j (shellf Λ b Λ)⟫ = if i = j then t else 0 := by
  refine ⟨(∫ r in b..Λ, (r * rad₀ r) ^ 2) / 3, div_nonneg (intervalIntegral.integral_nonneg hΛ fun _ _ => sq_nonneg _) zero_le_three,
    ?_, fun i j => ?_⟩
  --> ⊢ (∫ (r : ℝ) in b..Λ, (r * rad₀ r) ^ 2) / 3 ≤ b⁻¹ / 2
  · have := intervalIntegral.integral_le_sub_of_hasDeriv_right_of_le (φ := fun r => (r * rad₀ r) ^ 2)
      (g := fun r => -(3 / 2) * r⁻¹) hΛ (fun r hr => ((continuousAt_inv₀ (hb.trans_le hr.1).ne').const_mul _).continuousWithinAt)
      (fun r hr => ((hasDerivAt_inv (hb.trans hr.1).ne').const_mul _).hasDerivWithinAt)
      (Continuous.integrableOn_Icc (by unfold rad₀; fun_prop (disch := intro; positivity))) fun r hr => by
        --> r : ℝ;  hr : r ∈ Set.Ioo b Λ  ⊢ (r * rad₀ r) ^ 2 ≤ -(3 / 2) * -(r ^ 2)⁻¹
        have := hb.trans hr.1
        --> this : 0 < r
        rw [rad₀, mul_pow, mul_pow, div_pow, Real.sq_sqrt (by positivity)]
        --> ⊢ r ^ 2 * (4 * Real.pi / 3 ^ 2 * (1 + r ^ 2)⁻¹ ^ 2) ≤ -(3 / 2) * -(r ^ 2)⁻¹
        calc _ ≤ r ^ 2 * (4 * (27 / 8) / 3 ^ 2 * (0 + r ^ 2)⁻¹ ^ 2) := by gcongr <;> linarith [Real.pi_lt_d20]
          _ = _ := by rw [zero_add]; field_simp; /-> ⊢ 4 * 27 * 2 = 8 * 3 ^ 3 -/ norm_num
    --> this : ∫ (y : ℝ) in b..Λ, (y * rad₀ y) ^ 2 ≤ -(3 / 2) * Λ⁻¹ - -(3 / 2) * b⁻¹
    linarith [inv_pos.2 (hb.trans_le hΛ)]
  --> i j : Fin 3  ⊢ … = if i = j then (∫ (r : ℝ) in b..Λ, (r * rad₀ r) ^ 2) / 3 else 0
  have r : SU2.Rad fun r => shellFn b Λ r * rad₀ r := by fun_prop
  have e (r x) : r * (shellFn b Λ r * x) * (r * (shellFn b Λ r * x)) = shellFn b Λ r * (r * x) ^ 2 := by
    nth_rw 3 [← SU2.shellFn_mul_self]; /-> ⊢ r * (shellFn b Λ r * x) * (r * (shellFn b Λ r * x)) = shellFn b Λ r * shellFn b Λ r * (r * x) ^ 2 -/ ring
  simp only [shellf, SU2.mom_eq_mulY, SU2.mulY_mode_scalar .id r, real_inner_smul_left, inner_smul_right,
    SU2.inner_mode (.mul .id r) (.mul .id r), e, integral_shellFn hb.le hΛ le_rfl, show 3 = SU2.sd 1 ^ 2 by norm_num [SU2.sd_sq]]
  --> ⊢ (SU2.sd 1)⁻¹ * ((SU2.sd 1)⁻¹ * (SU2.kd 1 1 ↑i ↑j * (⟪1, 1⟫ * ∫ (r : ℝ) in b..Λ, (r * rad₀ r) ^ 2))) = if i = j then … / SU2.sd 1 ^ 2 else 0
  simp [SU2.kd, Fin.val_inj, SU2.ms]
  --> ⊢ (if i = j then (SU2.sd 1)⁻¹ * ((SU2.sd 1)⁻¹ * ∫ (r : ℝ) in b..Λ, (r * rad₀ r) ^ 2) else 0) = …
  split_ifs <;> ring

namespace Shells

theorem Tiles.sum_shell (h : L.Tiles b) (u : Dom Λ ℝ) : ∑ k ∈ range L.n, shell (L.lo k) (L.hi k) u = shell 0 b u :=
  ext_inner_left ℝ fun v => by
    --> ⊢ ⟪v, ∑ k ∈ range L.n, (shell (L.lo k) (L.hi k)) u⟫ = ⟪v, (shell 0 b) u⟫
    rw [inner_sum]
    --> ⊢ ∑ i ∈ range L.n, ⟪v, (shell (L.lo i) (L.hi i)) u⟫ = ⟪v, (shell 0 b) u⟫
    refine Eq.trans (sum_congr rfl fun k hk => ?_) ((h.2 (⟪v, shell 0 · u⟫)).trans (by simp [shell_empty]))
    --> k : ℕ;  hk : k ∈ range L.n
    --> ⊢ ⟪v, (shell (L.lo k) (L.hi k)) u⟫ = ⟪v, (shell 0 (L.hi k)) u⟫ - ⟪v, (shell 0 (L.lo k)) u⟫
    have := h.1 k (mem_range.1 hk)
    --> this : 0 ≤ L.lo k ∧ L.lo k ≤ L.hi k ∧ L.hi k ≤ b
    rw [← shell_add_shell u this.1 this.2.1, inner_add_right, add_sub_cancel_left]

theorem Tiles.orth (h : L.Tiles b) {i j : ℕ} (hi : i < L.n) (hj : j < L.n) (ne : i ≠ j) (u : Dom Λ ℝ) :
    shell (L.lo i) (L.hi i) (shell (L.lo j) (L.hi j) u) = 0 := by
  refine (shell_shell u).trans (shell_empty _ (not_lt.1 fun k => ?_))
  --> k : max (L.lo i) (L.lo j) < min (L.hi i) (L.hi j)  ⊢ False
  have := (add_le_sum (fun k hk => by have := (h.1 k (mem_range.1 hk)).2.1; split_ifs <;> linarith) (mem_range.2 hi)
    (mem_range.2 hj) ne).trans_eq (h.2 fun x => if max (L.lo i) (L.lo j) < x then 1 else 0)
  --> this : ((if max (L.lo i) (L.lo j) < L.hi i then 1 else 0) - if max (L.lo i) (L.lo j) < L.lo i then 1 else 0) + ((if max (L.lo i) (L.lo j) < L.hi j then 1 else 0) - if max (L.lo i) (L.lo j) < L.lo j then 1 else 0) ≤ (if max (L.lo i) (L.lo j) < b then 1 else 0) - if max (L.lo i) (L.lo j) < 0 then 1 else 0
  simp only [lt_min_iff.1 k, (le_max_left _ _).not_gt, (le_max_right _ _).not_gt] at this
  --> this : ((if True then 1 else 0) - if False then 1 else 0) + ((if True then 1 else 0) - if False then 1 else 0) ≤ …
  simp only [if_true, if_false] at this
  --> this : 1 - 0 + (1 - 0) ≤ (if max (L.lo i) (L.lo j) < b then 1 else 0) - if max (L.lo i) (L.lo j) < 0 then 1 else 0
  split_ifs at this <;> norm_num at this

/-- `y` commutes with the shells, and fixes the unshifted part of the cloud. -/
def IsWeight (L : Shells) (y : Dom Λ ℝ →ₗ[ℝ] Dom Λ ℝ) : Prop := ∀ k < L.n,
  (∀ u, shell (L.lo k) (L.hi k) (y u) = y (shell (L.lo k) (L.hi k) u)) ∧
  (L.θ k = 0 ∨ y (shellf Λ (L.lo k) (L.hi k)) = shellf Λ (L.lo k) (L.hi k))

theorem exists_rules (hL : L.Tiles Λ) (he : IsLabels e) : ∃ (T : L.Rules Λ) (R : Model (Dom Λ ℝ) D) (U : Set (Dom Λ ℝ)),
    T.closed L.n = R.closed e U (∑ k ∈ range L.n, L.src Λ k) ∧ R ≤ R.weak e U ∧ (fun _ => vac) ∈ R.map (.snd ℝ _ _) ∧
    (∀ u, R.Creates e u) ∧ ∀ y (y' : D →ₗ[ℝ] D), L.IsWeight y → (∀ t u, y' (e t u) = e t (y u)) → R.Stable y y' := by
  choose A hA using fun k => exists_layer (D := Dom Λ ℝ) (shell (L.lo k) (if k < L.n then L.hi k else L.lo k))
    (by simp only [shell_shell, max_self, min_self, implies_true]) inner_shell_left mom_shell par_shell
  --> A : ℕ → Layer (Dom Λ ℝ)
  --> hA : ∀ (k : ℕ) (u : Dom Λ ℝ), (A k).i ((A k).r u) = (shell (L.lo k) (if k < L.n then L.hi k else L.lo k)) u
  have orth {i j} (ne : i ≠ j) (u) : (A i).r ((A j).i u) = 0 := by
    rw [← (A j).r_i u, ← (A i).r_i ((A i).r _), hA, hA]
    --> ⊢ (A i).r ((shell (L.lo i) (if i < L.n then L.hi i else L.lo i)) ((shell (L.lo j) (if j < L.n then L.hi j else L.lo j)) ((A j).i u))) = 0
    split_ifs with a b
    --> a : i < L.n;  b : j < L.n
    --> ⊢ (A i).r ((shell (L.lo i) (L.hi i)) ((shell (L.lo j) (L.hi j)) ((A j).i u))) = 0
    · rw [hL.orth a b ne, map_zero]
    --> a : i < L.n;  b : ¬j < L.n
    --> ⊢ (A i).r ((shell (L.lo i) (L.hi i)) ((shell (L.lo j) (L.lo j)) ((A j).i u))) = 0
    all_goals simp only [shell_empty _ le_rfl, map_zero]
  obtain ⟨t, ht⟩ : ∃ t : ∀ k, Ch → (A k).V, ∀ k, t k = source (L.θ k) ((A k).r (SU2.mode Λ 1 rad₀ 0 0)) := ⟨_, fun _ => rfl⟩
  have t0 (k) : t k .S = 0 := ht k ▸ zero_smul ..
  have t1 {k} (h : k < L.n) : L.src Λ k = fun β => (A k).i (t k β) := by
    rw [ht, ← Layer.source_i, hA, if_pos h, shell_mode _ .rad₀]; /-> ⊢ L.src Λ k = source (L.θ k) (SU2.mode Λ 1 (fun r => shellFn (L.lo k) (L.hi k) r * rad₀ r) 0 0) -/ rfl
  have s (k) := supp_rules (s := L.src Λ k) (k := if L.θ k = 1 then 2 else 1) (by
    --> k : ℕ  ⊢ ∀ (β : Ch), (β.deg < if L.θ k = 1 then 2 else 1) → L.src Λ k β = 0
    rintro (_ | _ | _) <;> split_ifs with h <;> simp [source, Ch.deg, h])
  --> s : ∀ (k : ℕ), (∀ (X : Ch → Word (Dom Λ ℝ)), (enter (L.src Λ k)) X ∈ supp (if L.θ k = 1 then 2 else 1) 0) ∧ ∀ (j : ℕ) (u : Dom Λ ℝ), ∀ X ∈ supp (if L.θ k = 1 then 2 else 1) j, (push (L.src Λ k) u) X ∈ supp (if L.θ k = 1 then 2 else 1) (j + 1)
  obtain ⟨R, U, R0, h⟩ := exists_models he A fun _ _ h => orth h.ne
  --> R : ℕ → Model (Dom Λ ℝ) D;  U : ℕ → Set (Dom Λ ℝ);  R0 : R 0 = Model.start
  obtain ⟨C, hC⟩ : ∃ C : ℕ → _, ∀ n, C n = (R n).closed e (U n) (∑ k ∈ range n, fun β => (A k).i (t k β)) := ⟨_, fun _ => rfl⟩
  --> C : ℕ → ℝ → ℝ → Submodule ℝ (Ch → Word (Dom Λ ℝ))
  --> hC : ∀ (n : ℕ), C n = Model.closed e (U n) (R n) (∑ k ∈ range n, fun β => (A k).i (t k β))
  obtain ⟨-, a, b, c, d⟩ := h L.n
  --> a : R L.n ≤ Model.weak e (U L.n) (R L.n)
  --> b : (fun x => vac) ∈ Submodule.map (LinearMap.snd ℝ (Word (Dom Λ ℝ)) (ℕ → Fock D)) (R L.n)
  --> c : ∀ (u : Dom Λ ℝ), Model.Creates e (R L.n) (∑ k ∈ range L.n, (A k).i ((A k).r u))
  --> d : ∀ (y : Dom Λ ℝ →ₗ[ℝ] Dom Λ ℝ) (y' : D →ₗ[ℝ] D), (∀ (t : ℕ) (u : Dom Λ ℝ), y' ((e t) u) = (e t) (y u)) → (∀ k < L.n, ∀ (u : Dom Λ ℝ), (A k).i ((A k).r (y u)) = y ((A k).i ((A k).r u))) → (R L.n).Stable y y'
  refine ⟨⟨C, fun k j κ π => (A k).mid (t k) (C k κ) j π ⊓ supp (if L.θ k = 1 then 2 else 1) j, ?_, fun t => ?_,
    fun hk m => ⟨t1 hk ▸ (A _).enter_mem (t0 _) m, (s _).1 _⟩,
    fun hk m a b => ⟨t1 hk ▸ (A _).push_mem (t0 _) (by rwa [hA, if_pos hk]) b m.1, (s _).2 _ _ _ m.2⟩, fun m => ?_, fun _ m k => ?_⟩,
    _, _, (hC _).trans (congrArg _ (sum_congr rfl fun _ h => (t1 (mem_range.1 h)).symm)), a, b, fun u => ?_,
    fun y y' a b => d y y' b fun k hk => by simpa only [hA, if_pos hk] using (a k hk).1⟩
  --> ⊢ init ∈ C 0 0 1
  · rw [hC, R0]; /-> ⊢ init ∈ Model.closed e (U 0) Model.start (∑ k ∈ range 0, fun β => (A k).i (t k β)) 0 1 -/ exact Model.init_mem.2
  --> ht : ∀ (k : ℕ), t✝ k = source (L.θ k) ((A k).r (SU2.mode Λ 1 rad₀ 0 0))
  --> t0 : ∀ (k : ℕ), t✝ k Ch.S = 0;  t1 : ∀ {k : ℕ}, k < L.n → L.src Λ k = fun β => (A k).i (t✝ k β)
  --> hC : ∀ (n : ℕ), C n = Model.closed e (U n) (R n) (∑ k ∈ range n, fun β => (A k).i (t✝ k β));  e✝ : ℕ
  --> X✝ : Ch → Word (Dom Λ ℝ);  t : ℝ  ⊢ X✝ ∈ C e✝ κ✝ π✝ → (Word.addConst t) X✝ ∈ C e✝ (κ✝ + t) π✝
  · rw [hC]; /-> ⊢ X✝ ∈ Model.closed e (U e✝) (R e✝) (∑ k ∈ range e✝, fun β => (A k).i (t✝ k β)) κ✝ π✝ → (Word.addConst t) X✝ ∈ Model.closed e (U e✝) (R e✝) (∑ k ∈ range e✝, fun β => (A k).i (t✝ k β)) (κ✝ + t) π✝ -/ exact Model.addConst_mem (h _).2.1 t
  --> e✝ j✝ : ℕ;  X✝ : Mid (Dom Λ ℝ)
  --> m : X✝ ∈ (A e✝).mid (t e✝) (C e✝ κ✝) j✝ π✝ ⊓ supp (if L.θ e✝ = 1 then 2 else 1) j✝
  --> ⊢ (leave j✝) X✝ ∈ C (e✝ + 1) κ✝ π✝
  · rw [hC] at m ⊢
    --> m : X✝ ∈ (A e✝).mid (t e✝) (Model.closed e (U e✝) (R e✝) (∑ k ∈ range e✝, fun β => (A k).i (t k β)) κ✝) j✝ π✝ ⊓ …
    --> ⊢ (leave j✝) X✝ ∈ Model.closed e (U (e✝ + 1)) (R (e✝ + 1)) (∑ k ∈ range (e✝ + 1), fun β => (A k).i (t k β)) κ✝ π✝
    rw [(h _).1.1, (h _).1.2.1, sum_range_succ]
    --> ⊢ (leave j✝) X✝ ∈ Model.closed e {u | u ∈ U e✝ ∧ (A e✝).r u = 0} (Layer.next e (R e✝) (A e✝)) ((∑ x ∈ range e✝, fun β => (A x).i (t x β)) + fun β => (A e✝).i (t e✝ β)) κ✝ π✝
    refine (A _).leave_mem he (h _).2.1 (h _).1.2.2 (fun β => ?_) m.1
    --> β : Ch  ⊢ (A e✝).r ((∑ x ∈ range e✝, fun β => (A x).i (t x β)) β) = 0
    rw [Finset.sum_apply, map_sum, sum_eq_zero fun k h => orth (mem_range.1 h).ne' _]
  --> e✝ j✝ : ℕ;  X✝ : Mid (Dom Λ ℝ);  μ✝ : Ch;  cr✝ an✝ : ℕ;  x✝ : e✝ < L.n
  --> m : X✝ ∈ (A e✝).mid (t e✝) (C e✝ κ✝) j✝ π✝ ⊓ supp (if L.θ e✝ = 1 then 2 else 1) j✝
  --> k : j✝ < an✝ ∨ μ✝.deg < cr✝ + an✝ ∨ L.θ e✝ = 1 ∧ μ✝.deg < 2 * (cr✝ + an✝)  ⊢ X✝ μ✝ cr✝ an✝ = 0
  · simp only [supp, Submodule.mem_inf, Submodule.mem_iInf] at m
    --> m : X✝ ∈ (A e✝).mid (t e✝) (C e✝ κ✝) j✝ π✝ ∧ ∀ (i : Ch) (i_1 i_2 : ℕ), j✝ < i_2 ∨ i.deg < (if L.θ e✝ = 1 then 2 else 1) * i_1 + (if L.θ e✝ = 1 then 2 else 1) * i_2 → X✝ ∈ (obs i i_1 i_2).ker
    exact m.2 _ _ _ (by split_ifs with h <;> simp only [h, true_and, false_and, or_false] at k <;> omega)
  --> u : Dom Λ ℝ  ⊢ Model.Creates e (R L.n) u
  · rw [← shell_full u, ← hL.sum_shell, ← sum_congr rfl fun k h => (hA k u).trans (by rw [if_pos (mem_range.1 h)])]
    --> ⊢ Model.Creates e (R L.n) (∑ k ∈ range L.n, (A k).i ((A k).r u))
    exact c u

theorem exists_frame (hL : L.Tiles Λ) : ∃ f d : Dom Λ ℝ, par f = f ∧ par d = d ∧ (∀ j, mom j f = Fvec Λ 1 j) ∧
    ∑ k ∈ range L.n, L.src Λ k = frame f d ∧ L.const = ⟪d, d + ksq d⟫ ∧ ∀ y, L.IsWeight y → y d = d := by
  obtain ⟨f, h1, h2, h3⟩ : ∃ f : Dom Λ ℝ, par f = f ∧ (∀ j, mom j f = Fvec Λ 1 j) ∧ ∀ a b, shell a b f = shellf Λ a b :=
    ⟨_, (SU2.par_mode .rad₀ ..).trans (one_smul ..), fun j => (SU2.Fvec_eq_mom ..).symm, fun _ _ => shell_mode _ .rad₀ ..⟩
  refine ⟨f, ∑ k ∈ range L.n, L.θ k • shellf Λ (L.lo k) (L.hi k), h1, by simp, h2, funext fun β => ?_, ?_,
    fun y h => (map_sum ..).trans (sum_congr rfl fun k hk => by rcases (h k (mem_range.1 hk)).2 with h | h <;> simp [h])⟩
  --> β : Ch
  --> ⊢ (∑ k ∈ range L.n, L.src Λ k) β = frame f (∑ k ∈ range L.n, L.θ k • shellf Λ (L.lo k) (L.hi k)) β
  · rw [← shell_full f, ← hL.sum_shell]
    --> ⊢ (∑ k ∈ range L.n, L.src Λ k) β = frame (∑ k ∈ range L.n, (shell (L.lo k) (L.hi k)) f) … β
    cases β <;> simp [frame, source, Ch.deg, oneOp, h3, sub_smul, sum_add_distrib, add_comm]
  --> ⊢ L.const = ⟪∑ k ∈ range L.n, L.θ k • shellf Λ (L.lo k) (L.hi k), ∑ k ∈ range L.n, L.θ k • shellf Λ (L.lo k) (L.hi k) + ksq (∑ k ∈ range L.n, L.θ k • shellf Λ (L.lo k) (L.hi k))⟫
  rw [map_sum, ← sum_add_distrib, sum_inner]
  --> ⊢ L.const = ∑ i ∈ range L.n, ⟪L.θ i • shellf Λ (L.lo i) (L.hi i), ∑ x ∈ range L.n, (L.θ x • shellf Λ (L.lo x) (L.hi x) + ksq (L.θ x • shellf Λ (L.lo x) (L.hi x)))⟫
  refine sum_congr rfl fun i hi => ?_
  --> i : ℕ;  hi : i ∈ range L.n
  --> ⊢ L.θ i ^ 2 * (4 * Real.pi / 9 * (Real.arctan (L.hi i) - Real.arctan (L.lo i))) = …
  have ⟨a, b, c⟩ := hL.1 i (mem_range.1 hi)
  --> a : 0 ≤ L.lo i;  b : L.lo i ≤ L.hi i;  c : L.hi i ≤ Λ
  simp only [map_smul, ← smul_add, inner_sum, real_inner_smul_left, inner_smul_right]
  --> ⊢ … = ∑ x ∈ range L.n, L.θ x * (L.θ i * ⟪shellf Λ (L.lo i) (L.hi i), shellf Λ (L.lo x) (L.hi x) + ksq (shellf Λ (L.lo x) (L.hi x))⟫)
  rw [sum_eq_single_of_mem i hi fun j hj ne => ?_, inner_shellf a b c, sq, mul_assoc]
  --> j : ℕ;  hj : j ∈ range L.n;  ne : j ≠ i
  --> ⊢ L.θ j * (L.θ i * ⟪shellf Λ (L.lo i) (L.hi i), shellf Λ (L.lo j) (L.hi j) + ksq (shellf Λ (L.lo j) (L.hi j))⟫) = 0
  simp only [← h3, inner_add_right, ksq_apply, inner_sum, mom_shell, inner_shell_left,
    hL.orth (mem_range.1 hi) (mem_range.1 hj) ne.symm, inner_zero_right, sum_const_zero, add_zero, mul_zero]

/-- Adding an empty element for `|k| ≥ b`. -/
theorem exists_tail (hL : L.Tiles b) (hb : 0 < b) (hΛ : b ≤ Λ) : ∃ L' : Shells, L'.Tiles Λ ∧
    (∀ y, L.IsWeight (Λ := Λ) y → L'.IsWeight y) ∧ ∀ T' : L'.Rules Λ, ∃ T : L.Rules Λ, ∀ c, ∀ X ∈ T.closed L.n (L.const + c) 1,
      leave 0 (enter (source 0 (shellf Λ b Λ)) X) ∈ T'.closed L'.n (L'.const + c) 1 := by
  obtain ⟨L', hn, h0, h1⟩ : ∃ L' : Shells, L'.n = L.n + 1 ∧ (L'.lo L.n = b ∧ L'.hi L.n = Λ ∧ L'.θ L.n = 0) ∧
      ∀ k < L.n, L'.lo k = L.lo k ∧ L'.hi k = L.hi k ∧ L'.θ k = L.θ k :=
    ⟨⟨_, Function.update L.lo L.n b, Function.update L.hi L.n Λ, Function.update L.θ L.n 0⟩, rfl, by simp,
      fun k h => by simp [h.ne]⟩
  have sum (g : ℝ → ℝ → ℝ → ℝ) : ∑ k ∈ range L'.n, g (L'.lo k) (L'.hi k) (L'.θ k) =
      ∑ k ∈ range L.n, g (L.lo k) (L.hi k) (L.θ k) + g b Λ 0 := by
    simp only [hn, sum_range_succ, h0]
    --> ⊢ ∑ x ∈ range L.n, g (L'.lo x) (L'.hi x) (L'.θ x) + g b Λ 0 = …
    exact congrArg (· + _) (sum_congr rfl fun k h => by simp only [h1 k (mem_range.1 h)])
  refine ⟨L', ⟨?_, fun g => by rw [sum fun a b _ => g b - g a, hL.2, sub_add_sub_cancel']⟩, fun y h => ?_, fun T => ?_⟩
  --> ⊢ ∀ e < L'.n, 0 ≤ L'.lo e ∧ L'.lo e ≤ L'.hi e ∧ L'.hi e ≤ Λ
  · simp +contextual only [hn, Nat.forall_lt_succ_right, h0, h1]
    --> ⊢ (∀ m < L.n, 0 ≤ L.lo m ∧ L.lo m ≤ L.hi m ∧ L.hi m ≤ Λ) ∧ 0 ≤ b ∧ b ≤ Λ ∧ Λ ≤ Λ
    exact ⟨fun k h => (hL.1 k h).imp id (.imp id hΛ.trans'), hb.le, hΛ, le_rfl⟩
  --> y : Dom Λ ℝ →ₗ[ℝ] Dom Λ ℝ;  h : L.IsWeight y  ⊢ L'.IsWeight y
  · simp +contextual only [IsWeight, hn, Nat.forall_lt_succ_right, h0, h1]
    --> ⊢ (∀ m < L.n, (∀ (u : Dom Λ ℝ), (shell (L.lo m) (L.hi m)) (y u) = y ((shell (L.lo m) (L.hi m)) u)) ∧ (L.θ m = 0 ∨ y (shellf Λ (L.lo m) (L.hi m)) = shellf Λ (L.lo m) (L.hi m))) ∧ (∀ (u : Dom Λ ℝ), (shell b Λ) (y u) = y ((shell b Λ) u)) ∧ (True ∨ y (shellf Λ b Λ) = shellf Λ b Λ)
    refine ⟨h, fun u => ?_, .inl trivial⟩
    --> u : Dom Λ ℝ  ⊢ (shell b Λ) (y u) = y ((shell b Λ) u)
    simp only [eq_sub_of_add_eq' (shell_add_shell _ hb.le hΛ), shell_full, ← hL.sum_shell, map_sub, map_sum]
    --> ⊢ y u - ∑ k ∈ range L.n, (shell (L.lo k) (L.hi k)) (y u) = y u - ∑ x ∈ range L.n, y ((shell (L.lo x) (L.hi x)) u)
    rw [sum_congr rfl fun k hk => (h k (mem_range.1 hk)).1 u]
  --> T : L'.Rules Λ
  --> ⊢ ∃ T_1, ∀ (c : ℝ), ∀ X ∈ T_1.closed L.n (L.const + c) 1, … ∈ T.closed L'.n (L'.const + c) 1
  have s {k} (h : k < L.n) : L'.src Λ k = L.src Λ k := by simp only [src, h1 k h]
  refine ⟨⟨T.closed, T.mid, T.init_mem, T.addConst_mem, fun h => s h ▸ T.enter_mem (by omega),
    fun h m k => s h ▸ T.push_mem (by omega) m (by simpa only [h1 _ h]), T.leave_mem,
    fun h => (h1 _ h).2.2 ▸ T.eq_zero (by omega)⟩, fun c X h => ?_⟩
  --> c : ℝ;  X : Ch → Word (Dom Λ ℝ)
  --> h : X ∈ { closed := T.closed, mid := T.mid, init_mem := ⋯, addConst_mem := ⋯, enter_mem := ⋯, push_mem := ⋯, leave_mem := ⋯, eq_zero := ⋯ }.closed L.n (L.const + c) 1
  rw [const, sum fun a b θ => θ ^ 2 * (_ * (b.arctan - a.arctan)), sq, zero_mul, zero_mul, add_zero, hn]
  --> ⊢ … ∈ T.closed (L.n + 1) (∑ k ∈ range L.n, L.θ k ^ 2 * (4 * Real.pi / 9 * (Real.arctan (L.hi k) - Real.arctan (L.lo k))) + c) 1
  simpa only [src, h0, const] using T.leave_mem (T.enter_mem (by omega) h)

theorem leave_enter {f : D} {X Y : Ch → Word D} (h : Y = leave 0 (enter (source 0 f) X)) : Y .S = mark 0 (X .S) ∧
    Y .H = mark 0 (X .H) + (2 : ℝ) • mark 1 (∑ j, app (mom j f) (X (.P j))) +
      √2 • mark 2 (∑ j, app (mom j f) (app (mom j f) (X .S))) := by
  obtain ⟨s, hs, h1, h2, h3⟩ : ∃ s, source 0 f = s ∧ s .S = 0 ∧ (∀ j, s (.P j) = mom j f) ∧ s .H = 0 := by simp [source, Ch.deg, oneOp]
  have a (μ an) : enter s X μ 0 an = if an = 0 then X μ else 0 := by rw [enter_apply]; /-> ⊢ ((if 0 = 0 ∧ an = 0 then X μ else 0) + if 0 = 0 then 0 else fuse (fun α β => (app (s β)) ((enter s) X α (0 - 1) an)) μ) = if an = 0 then X μ else 0 -/ simp
  have b (μ cr an) : enter s X μ (cr + 1) an = fuse (fun α β => app (s β) (enter s X α cr an)) μ := by rw [enter_apply]; /-> ⊢ ((if cr + 1 = 0 ∧ an = 0 then X μ else 0) + if cr + 1 = 0 then 0 else fuse (fun α β => (app (s β)) ((enter s) X α (cr + 1 - 1) an)) μ) = … -/ simp
  simp [h, hs, leave_apply, sum_range_succ, a, b, fuse, h1, h2, h3, smul_smul]

theorem nonempty_rules (hL : L.Tiles b) (hb : 0 < b) (hΛ : b ≤ Λ) : Nonempty (L.Rules Λ) :=
  have ⟨_, h, _, k⟩ := exists_tail hL hb hΛ
  have ⟨T, _⟩ := exists_rules h isLabels_lab
  (k T).nonempty

/-- The upper bound. -/
theorem Good.value_le (h : L.Good Λ c X) (hL : L.Tiles b) (hb : 0 < b) (hΛ : b ≤ Λ) :
    (value + alpha + c) * ⟪X .S, X .S⟫ ≤ ⟪X .S, X .H⟫ := by
  obtain ⟨L', hL, -, k⟩ := exists_tail hL hb hΛ
  --> L' : Shells;  hL : L'.Tiles Λ
  --> k : ∀ (T' : L'.Rules Λ), ∃ T, ∀ (c : ℝ), ∀ X ∈ T.closed L.n (L.const + c) 1, (leave 0) ((enter (source 0 (shellf Λ b Λ))) X) ∈ T'.closed L'.n (L'.const + c) 1
  obtain ⟨T', R, U, hT, -⟩ := exists_rules hL isLabels_lab
  --> T' : L'.Rules Λ;  R : Model (Dom Λ ℝ) (Dom Λ Lab);  U : Set (Dom Λ ℝ)
  --> hT : T'.closed L'.n = Model.closed (fun t => lab (Lab.e t)) U R (∑ k ∈ range L'.n, L'.src Λ k)
  obtain ⟨f, d, hf, hd, hF, hs, hc, -⟩ := exists_frame hL
  --> f d : Dom Λ ℝ;  hf : par f = f;  hd : par d = d;  hF : ∀ (j : Fin 3), (mom j) f = Fvec Λ 1 j
  --> hs : ∑ k ∈ range L'.n, L'.src Λ k = frame f d;  hc : L'.const = ⟪d, d + ksq d⟫
  obtain ⟨T, k⟩ := k T'
  --> T : L.Rules Λ
  --> k : ∀ (c : ℝ), ∀ X ∈ T.closed L.n (L.const + c) 1, (leave 0) ((enter (source 0 (shellf Λ b Λ))) X) ∈ T'.closed L'.n (L'.const + c) 1
  have := T'.addConst_mem (-alpha - value - c) (k c X (h T))
  --> this : (Word.addConst (-alpha - value - c)) ((leave 0) ((enter (source 0 (shellf Λ b Λ))) X)) ∈ T'.closed L'.n (L'.const + c + (-alpha - value - c)) 1
  rw [hT, hs, hc, add_add_sub_cancel] at this
  --> this : … ∈ Model.closed (fun t => lab (Lab.e t)) U R (frame f d) (⟪d, d + ksq d⟫ + (-alpha - value)) 1
  obtain ⟨χ, a, b⟩ := Model.mem_closed.1 this
  --> hL✝ : L.Tiles b✝;  hb : 0 < b✝;  hΛ : b✝ ≤ Λ
  --> k✝ : ∀ (T' : L'.Rules Λ), ∃ T, ∀ (c : ℝ), ∀ X ∈ T.closed L.n (L.const + c) 1, (leave 0) ((enter (source 0 (shellf Λ b✝ Λ))) X) ∈ T'.closed L'.n (L'.const + c) 1
  --> k : ∀ (c : ℝ), ∀ X ∈ T.closed L.n (L.const + c) 1, (leave 0) ((enter (source 0 (shellf Λ b✝ Λ))) X) ∈ T'.closed L'.n (L'.const + c) 1
  --> this : … ((leave 0) ((enter (source 0 (shellf Λ b✝ Λ))) X)) ∈ …;  χ : ℕ → Fock (Dom Λ Lab)
  --> a : ((Word.addConst (-alpha - value - c)) ((leave 0) ((enter (source 0 (shellf Λ b✝ Λ))) X)) Ch.S, χ) ∈ R ∧ ∀ (M : ℕ), (Γ par) (χ M) = 1 • χ M
  --> b : ∀ (μ : Ch), ((Word.addConst (-alpha - value - c)) ((leave 0) ((enter (source 0 (shellf Λ b✝ Λ))) X)) μ, fun M => (Op (fun β => (avg (fun t => lab (Lab.e t)) M) (frame f d β)) (⟪d, d + ksq d⟫ + (-alpha - value)) μ) (χ M)) ∈ Model.weak (fun t => lab (Lab.e t)) U R
  have he := isLabels_lab (Λ := Λ)
  --> he : IsLabels fun t => lab (Lab.e t)
  have := ge_of_tendsto' ((b .H).2.2.2 _ a.1) fun M => by
    --> M : ℕ
    --> ⊢ ?m.262 ≤ ⟪((Word.addConst (-alpha - value - c)) ((leave 0) ((enter (source 0 (shellf Λ b✝ Λ))) X)) Ch.S, χ).2 M, ((Word.addConst (-alpha - value - c)) ((leave 0) ((enter (source 0 (shellf Λ b✝ Λ))) X)) Ch.H, fun M => (Op (fun β => (avg (fun t => lab (Lab.e t)) M) (frame f d β)) (⟪d, d + ksq d⟫ + (-alpha - value)) Ch.H) (χ M)).2 M⟫
    dsimp only
    --> ⊢ ?m.262 ≤ ⟪χ M, …⟫
    rw [← he.HamIn_avg]
    --> ⊢ ?m.262 ≤ ⟪χ M, (HamIn ((avg (fun t => lab (Lab.e t)) M) f) ((avg (fun t => lab (Lab.e t)) M) d) (-alpha - value)) (χ M)⟫
    refine nonneg_shift False (by rw [map_avg he.par, hf]) par.map_zero (by rw [map_avg he.par, hd]) (fun φ _ => ?_) _ False.elim
    --> φ : Fock (Dom Λ Lab);  x✝ : False → (Γ par) φ = φ
    --> ⊢ 0 ≤ ⟪φ, (HamIn ((avg (fun t => lab (Lab.e t)) M) f) 0 (-alpha - value)) φ⟫
    simp only [HamIn_zero, map_avg (he.mom _), hF, avg_Fvec]
    --> ⊢ 0 ≤ ⟪φ, (Ham fun x => Fvec Λ (Lab.mean (M + 1)) x) φ⟫ + (-alpha - value) * ‖φ‖ ^ 2
    linarith only [Fock.value_le (Lab.norm_mean M.add_one_ne_zero) φ]
  --> this : 0 ≤ ⟪(… … Ch.S, χ).1, ((Word.addConst (-alpha - value - c)) ((leave 0) ((enter (source 0 (shellf Λ b✝ Λ))) X)) Ch.H, fun M => (Op (fun β => (avg (fun t => lab (Lab.e t)) M) (frame f d β)) (⟪d, d + ksq d⟫ + (-alpha - value)) Ch.H) (χ M)).1⟫
  simp only [addConst_S, addConst_H, leave_enter rfl, inner_add_right, inner_smul_right, inner_mark_mark] at this
  --> this : 0 ≤ (((if True then ⟪X Ch.S, X Ch.H⟫ else 0) + 2 * if 0 = 1 then ⟪X Ch.S, ∑ j, (app ((mom j) (shellf Λ b✝ Λ))) (X (Ch.P j))⟫ else 0) + √2 * if 0 = 2 then ⟪X Ch.S, ∑ j, (app ((mom j) (shellf Λ b✝ Λ))) ((app ((mom j) (shellf Λ b✝ Λ))) (X Ch.S))⟫ else 0) + (-alpha - value - c) * if True then ⟪X Ch.S, X Ch.S⟫ else 0
  norm_num at this ⊢
  --> this : 0 ≤ ⟪X Ch.S, X Ch.H⟫ + (-alpha - value - c) * ‖X Ch.S‖ ^ 2
  --> ⊢ (value + alpha + c) * ‖X Ch.S‖ ^ 2 ≤ ⟪X Ch.S, X Ch.H⟫
  linarith only [this]

/-- The lower bound. `y' w` is `y w` on every copy, and `z w` is the weight of p waves beyond `b`. -/
theorem Good.cutBound' {y : W → Dom Λ ℝ →ₗ[ℝ] Dom Λ ℝ} {y' : W → D →ₗ[ℝ] D} {z : W → ℝ} (h : L.Good Λ c X) (hL : L.Tiles b)
    (hb : 0 < b) (hΛ : b ≤ Λ) (hy : ∀ w, L.IsWeight (y w)) (hz : ∀ w j, y w (mom j (shellf Λ b Λ)) = z w • mom j (shellf Λ b Λ))
    (he : IsLabels e) (hy' : ∀ w t u, y' w (e t u) = e t (y w u)) (sym : ∀ w u v, ⟪y' w u, v⟫ = ⟪u, y' w v⟫)
    (gap : ∀ M, DualGap (fun j => avg e M (Fvec Λ 1 j)) c (∑ w, γ w • Γ (y' w)))
    (pos : ∀ t, 0 ≤ t → t ≤ b⁻¹ / 2 → ∑ w, γ w * Word.resid (y w) X (z w * t) < ⟪X .S, X .H⟫) : CutBound Λ c := by
  obtain ⟨L', hL, w, k⟩ := exists_tail hL hb hΛ
  --> L' : Shells;  hL : L'.Tiles Λ;  w : ∀ (y : Dom Λ ℝ →ₗ[ℝ] Dom Λ ℝ), L.IsWeight y → L'.IsWeight y
  --> k : ∀ (T' : L'.Rules Λ), ∃ T, ∀ (c : ℝ), ∀ X ∈ T.closed L.n (L.const + c) 1, (leave 0) ((enter (source 0 (shellf Λ b Λ))) X) ∈ T'.closed L'.n (L'.const + c) 1
  obtain ⟨T', R, U, hT, r1, r2, r3, r4⟩ := exists_rules hL he
  --> T' : L'.Rules Λ;  R : Model (Dom Λ ℝ) D;  U : Set (Dom Λ ℝ)
  --> hT : T'.closed L'.n = Model.closed e U R (∑ k ∈ range L'.n, L'.src Λ k);  r1 : R ≤ Model.weak e U R
  --> r2 : (fun x => vac) ∈ Submodule.map (LinearMap.snd ℝ (Word (Dom Λ ℝ)) (ℕ → Fock D)) R
  --> r3 : ∀ (u : Dom Λ ℝ), Model.Creates e R u
  --> r4 : ∀ (y : Dom Λ ℝ →ₗ[ℝ] Dom Λ ℝ) (y' : D →ₗ[ℝ] D), L'.IsWeight y → (∀ (t : ℕ) (u : Dom Λ ℝ), y' ((e t) u) = (e t) (y u)) → R.Stable y y'
  obtain ⟨f, d, hf, hd, hF, hs, hc, yd⟩ := exists_frame hL
  --> f d : Dom Λ ℝ;  hf : par f = f;  hd : par d = d;  hF : ∀ (j : Fin 3), (mom j) f = Fvec Λ 1 j
  --> hs : ∑ k ∈ range L'.n, L'.src Λ k = frame f d;  hc : L'.const = ⟪d, d + ksq d⟫
  --> yd : ∀ (y : Dom Λ ℝ →ₗ[ℝ] Dom Λ ℝ), L'.IsWeight y → y d = d
  obtain ⟨T, k⟩ := k T'
  --> T : L.Rules Λ
  --> k : ∀ (c : ℝ), ∀ X ∈ T.closed L.n (L.const + c) 1, (leave 0) ((enter (source 0 (shellf Λ b Λ))) X) ∈ T'.closed L'.n (L'.const + c) 1
  replace k := k c X (h T)
  --> k : (leave 0) ((enter (source 0 (shellf Λ b Λ))) X) ∈ T'.closed L'.n (L'.const + c) 1
  rw [hT, hs, hc] at k
  --> k : (leave 0) ((enter (source 0 (shellf Λ b Λ))) X) ∈ Model.closed e U R (frame f d) (⟪d, d + ksq d⟫ + c) 1
  refine EvenBound.cutBound (e := (1 : ℝ)) norm_one fun φ hφ => ?_
  --> φ : Fock (Dom Λ ℝ);  hφ : (Γ par) φ = φ  ⊢ 0 ≤ ⟪φ, (Ham (Fvec Λ 1)) φ⟫ + c * ‖φ‖ ^ 2
  rw [← funext hF, ← HamIn_zero]
  --> ⊢ 0 ≤ ⟪φ, (HamIn f 0 c) φ⟫
  simp only [← hF, ← map_avg (he.mom _)] at gap
  --> gap : ∀ (M : ℕ), DualGap (fun j => (mom j) ((avg e M) f)) c (∑ w, γ w • Γ (y' w))
  refine nonneg_shift True hf hd par.map_zero (fun η hη => Model.nonneg he r1 r2 r3 (fun i => r4 _ _ (w _ (hy i)) (hy' i)) k
    (fun M => (gap M).temple.shift (by rw [map_avg he.par, hf]) (by rw [map_avg he.par, hd]) sym
      fun i => by rw [map_avg (hy' i), yd _ (w _ (hy i))]) ?_ η (hη trivial)) φ fun _ => hφ
  --> η : Fock (Dom Λ ℝ);  hη : True → (Γ par) η = η
  --> ⊢ ∑ w, γ w * ⟪(leave 0) ((enter (source 0 (shellf Λ b Λ))) X) Ch.H, (wt (y w)) ((leave 0) ((enter (source 0 (shellf Λ b Λ))) X) Ch.H)⟫ < ⟪(leave 0) ((enter (source 0 (shellf Λ b Λ))) X) Ch.S, (leave 0) ((enter (source 0 (shellf Λ b Λ))) X) Ch.H⟫
  obtain ⟨t, t0, t1, ht⟩ := inner_mom_shellf hb hΛ
  --> t : ℝ;  t0 : 0 ≤ t;  t1 : t ≤ b⁻¹ / 2
  --> ht : ∀ (i j : Fin 3), ⟪(mom i) (shellf Λ b Λ), (mom j) (shellf Λ b Λ)⟫ = if i = j then t else 0
  simp only [leave_enter rfl, map_add, map_smul, wt_mark, inner_add_left, inner_add_right, real_inner_smul_left, inner_smul_right,
    inner_mark_mark]
  refine ((sum_congr rfl fun w _ => congrArg _ ?_).trans_lt (pos t t0 t1)).trans_eq (by simp)
  --> w : W;  x✝ : w ∈ univ  ⊢ (long)
  simp [resid, hz, inner_sum, sum_inner, inner_smul_right, ht, ← mul_sum, ← mul_assoc √2 √2]
  --> ⊢ ⟪X Ch.H, (wt (y w)) (X Ch.H)⟫ + 2 * (2 * (z w * (t * ∑ i, ⟪X (Ch.P i), (wt (y w)) (X (Ch.P i))⟫))) + 2 * (3 * (z w * (z w * (t * (t * ⟪X Ch.S, (wt (y w)) (X Ch.S)⟫))))) = ⟪X Ch.H, (wt (y w)) (X Ch.H)⟫ + 4 * (z w * t) * ∑ i, ⟪X (Ch.P i), (wt (y w)) (X (Ch.P i))⟫ + 6 * (z w * t) ^ 2 * ⟪X Ch.S, (wt (y w)) (X Ch.S)⟫
  ring

theorem Good.cutBound_all {y : W → Dom Λ ℝ →ₗ[ℝ] Dom Λ ℝ} {z : W → ℝ} (h : L.Good Λ c X) (hL : L.Tiles b) (hb : 0 < b) (hΛ : b ≤ Λ)
    (hy : ∀ w, L.IsWeight (y w)) (hz : ∀ w j, y w (mom j (shellf Λ b Λ)) = z w • mom j (shellf Λ b Λ))
    (sym : ∀ w u v, ⟪y w u, v⟫ = ⟪u, y w v⟫) (gap : AllGap (Fvec Λ 1) c γ y)
    (pos : ∀ t, 0 ≤ t → t ≤ b⁻¹ / 2 → ∑ w, γ w * Word.resid (y w) X (z w * t) < ⟪X .S, X .H⟫) : CutBound Λ c := by
  obtain ⟨D, _, _, _, e, _, h1, h2, k⟩ := exists_ampl (Dom Λ ℝ)
  --> D : Type;  w✝³ : NormedAddCommGroup D;  w✝² : InnerProductSpace ℝ D;  w✝¹ : OneBody D
  --> e : ℕ → Dom Λ ℝ →ₗ[ℝ] D;  w✝ : (Dom Λ ℝ →ₗ[ℝ] Dom Λ ℝ) →ₐ[ℝ] D →ₗ[ℝ] D
  --> h1 : ∀ (t t' : ℕ) (u v : Dom Λ ℝ), ⟪(e t) u, (e t') v⟫ = if t = t' then ⟪u, v⟫ else 0
  --> h2 : ∀ (y : Dom Λ ℝ →ₗ[ℝ] Dom Λ ℝ) (t : ℕ) (u : Dom Λ ℝ), (w✝ y) ((e t) u) = (e t) (y u)
  --> k : ∀ (M : ℕ) (s : ℝ), ↑M * (s * s) = 1 → ∃ A, A.i = ∑ t ∈ range M, s • e t ∧ A.map = w✝
  obtain ⟨A, -, rfl⟩ := k 1 1 (by simp)
  --> A : Ampl (Dom Λ ℝ) D
  --> h2 : ∀ (y : Dom Λ ℝ →ₗ[ℝ] Dom Λ ℝ) (t : ℕ) (u : Dom Λ ℝ), (A.map y) ((e t) u) = (e t) (y u)
  --> k : ∀ (M : ℕ) (s : ℝ), ↑M * (s * s) = 1 → ∃ A_1, A_1.i = ∑ t ∈ range M, s • e t ∧ A_1.map = A.map
  refine h.cutBound' hL hb hΛ hy hz ⟨h1, fun j => A.map_mom j ▸ h2 _, A.map_par ▸ h2 _⟩ (fun _ => h2 _)
    (fun w => A.inner_map (sym w)) (fun M => ?_) pos
  --> M : ℕ  ⊢ DualGap (fun j => (avg e M) (Fvec Λ 1 j)) c (∑ w, γ w • Γ (A.map (y w)))
  obtain ⟨B, a, b⟩ := k (M + 1) √((M + 1 : ℕ) : ℝ)⁻¹ (by rw [Real.mul_self_sqrt, mul_inv_cancel₀] <;> positivity)
  --> hL : L.Tiles b✝;  hb : 0 < b✝;  hΛ : b✝ ≤ Λ
  --> hz : ∀ (w : W) (j : Fin 3), (y w) ((mom j) (shellf Λ b✝ Λ)) = z w • (mom j) (shellf Λ b✝ Λ)
  --> pos : ∀ (t : ℝ), 0 ≤ t → t ≤ b✝⁻¹ / 2 → ∑ w, γ w * resid (y w) X (z w * t) < ⟪X Ch.S, X Ch.H⟫
  --> B : Ampl (Dom Λ ℝ) D;  a : B.i = ∑ t ∈ range (M + 1), √(↑(M + 1))⁻¹ • e t;  b : B.map = A.map
  rw [avg, ← a, ← b]
  --> ⊢ DualGap (fun j => B.i (Fvec Λ 1 j)) c (∑ w, γ w • Γ (B.map (y w)))
  exact gap D B

theorem Good.cutBound {n : ℕ} {y : W → ℕ → ℝ} (h : L.Good Λ c X) (hL : L.Tiles b) (hb : 0 < b) (hΛ : b ≤ Λ) (hy : ∀ w, y w 0 = 1)
    (gap : ∀ e : Lab, ‖e‖ = 1 → DualGap (Fvec Λ e) c (∑ w, γ w • Γ (weightL n (y w))))
    (pos : ∀ t, 0 ≤ t → t ≤ b⁻¹ / 2 → ∑ w, γ w * Word.resid (weightL n (y w)) X (y w (min 1 n) * t) < ⟪X .S, X .H⟫) :
    CutBound Λ c :=
  h.cutBound' hL hb hΛ (fun w _ _ => ⟨fun u => (weightL_mulY u _ _ (rad_shellFn ..)).symm, by simp [hy]⟩) (fun w j => by
    --> ⊢ (weightL n (y w)) ((mom j) (shellf Λ b Λ)) = y w (min 1 n) • (mom j) (shellf Λ b Λ)
    rw [shellf, SU2.mom_eq_mulY, SU2.mulY_mode_scalar .id (by fun_prop), map_smul, weightL_mode _ _ _ (by fun_prop), smul_comm])
    isLabels_lab (fun _ _ _ => weightL_lab ..) (fun _ _ _ => inner_weightL_left ..)
    (fun M => by simpa only [avg_Fvec] using gap _ (Lab.norm_mean M.add_one_ne_zero)) pos

end Shells

end Fock
end
end

section -- Front.Main
/-! From the engine's bounds on the Dag to bounds on `value`. -/

namespace Front
open Finset SU2 Fock Fock.Word
open scoped RealInnerProductSpace
noncomputable section
set_option maxHeartbeats 200000

theorem inner_weightL_sqrt {Λ : ℝ} (n : ℕ) {y : ℕ → ℝ} (h : ∀ l, 0 ≤ y l) (u v : Dom Λ ℝ) :
    ⟪u, weightL n y v⟫ = ⟪weightL n (fun l => √(y l)) u, weightL n (fun l => √(y l)) v⟫ := by
  have p (l) (hl : l ∈ range n) : projL l (weightL n (fun l => √(y l)) v) = √(y l) • projL l v := by
    simp [weightL, projL_projL, hl, ← add_smul]
  rw [inner_weightL_left, weightL.eq_1 n (fun l => √(y l)), LinearMap.add_apply, LinearMap.sum_apply, ← weightL.eq_1 n (fun l => √(y l)),
    sum_congr rfl fun l hl => by rw [LinearMap.smul_apply, p l hl]]
  --> ⊢ ⟪u, (weightL n y) v⟫ = ⟪u, (√(y n) • LinearMap.id) ((weightL n fun l => √(y l)) v) + ∑ l ∈ range n, (√(y l) - √(y n)) • √(y l) • (projL l) v⟫
  simp only [weightL, LinearMap.add_apply, LinearMap.sum_apply, LinearMap.smul_apply, LinearMap.id_apply, smul_add, smul_sum,
    add_assoc, ← sum_add_distrib, smul_smul, ← add_smul, sub_mul, Real.mul_self_sqrt (h _), mul_comm √(y n),
    sub_add_sub_cancel']

variable [Prog]

/-- What the back end proves. -/
def Passed : Prop := ∃ b : ℕ → ℝ, (∀ w < fpasses, dag.Bounded w (b w)) ∧ ∑ w ∈ range fpasses, b w < 0

/-- What `Gram.Index.Spec` assumes. -/
theorem engine_facts [Spec] : (∀ B i, |val B i - Engine.flt (fval i)| ≤ if B < zblocks ∨ i < zN then 0 else |Engine.flt (fval i)| / 2 ^ 52) ∧
    (∀ s u e h g, fnlink s u e h g ≤ 2) ∧ fwild = 2 ^ 126 ∧
    ∀ s u e h g k, fplain s ≠ 0 → fang s u e h g k = (-1) ^ (fratio 1 s u e h g k % 2) * √((fratio 1 s u e h g k / 2 : ℕ) / fratio 0 s u e h g k) := by
  refine ⟨val_near, fun s u e h g => ?_, fwild_eq, fun s u e h g k t => ?_⟩
  --> s u e h g : ℕ  ⊢ fnlink s u e h g ≤ 2
  · have : frank h g < 2 := frank_eq h g ▸ Nat.mod_lt _ two_pos
    grw [fnlink_eq, ite_le_sup, ite_le_sup, ite_le_sup]
    --> ⊢ max (max 1 0) (max 0 (1 + min (frank h g) (fell s u e))) ≤ 2
    exact sup_le (by decide) (sup_le zero_le_two (Nat.one_add_le_iff.2 (min_lt_of_left_lt this)))
  --> s u e h g k : ℕ;  t : fplain s ≠ 0
  · obtain ⟨a, b⟩ := not_or.1 fun p => t ((fplain_eq s).trans (if_pos p))
    --> a : ¬s = froot;  b : ¬fkind (fstep s) = 4
    rw [fang_eq, if_neg a, if_neg b, one_mul, ← Nat.div_add_mod (fratio 1 ..) 2, fsurd_spec _ _ (Nat.mod_lt _ two_pos), Nat.div_add_mod,
      Real.sqrt_div' _ (Nat.cast_nonneg _)]

/-- The goals of num/front/goal.py. -/
structure UpperGoal : Prop where
  passes : fpasses = 2
  y : fy = fun _ _ _ _ => 65536
  gamma : fgamma = fun w => if w = 0 then 1 else -1
  shift : fshift = fun w => fgamma w / 4
  delta : fdelta = fun _ => 0

structure SingleGoal : Prop where
  passes : fpasses = 1
  y : fy = fun _ _ _ _ => 65536
  gamma : fgamma 1 = 1
  shift : fshift = fun w => if w = 0 then 1 / (2 * fgamma 0) else 0
  delta : fdelta 0 = 1 / (4 * fgamma 0)
  pos : 0 < fgamma 0

structure LowerGoal : Prop where
  y : fy 0 = fun _ _ _ => 65536
  shift : fshift = fun w => if w = 0 then -1 / (2 * fgamma 0) else 0
  delta : fdelta = fun w => if w = 0 then 1 / (4 * fgamma 0) else 0
  gamma : 0 < fgamma 0

variable [Spec]

abbrev cut {Λ : ℝ} (h : zedge znel ≤ Λ) : Cut := ⟨Λ, h, (Shells.nonempty_rules tiles zedge_pos h).some⟩

theorem Passed.upper (h : Passed) (g : UpperGoal) : Upper fvalue := by
  let _ := cut le_rfl
  obtain ⟨b, h, neg⟩ := h
  --> b : ℕ → ℝ;  h : ∀ w < fpasses, dag.Bounded w (b w);  neg : ∑ w ∈ range fpasses, b w < 0
  have k (w hw) := (Weighs.of_eigen (y := .id) (by simp [g.y])).le hw (h w hw)
  --> k : ∀ w < fpasses, fgamma w * ⟪final Ch.H + fshift w • final Ch.S, (wt LinearMap.id) (final Ch.H + fshift w • final Ch.S)⟫ - max (fdelta w) 0 * ⟪final Ch.S, (wt LinearMap.id) (final Ch.S)⟫ + max (fgamma w) 0 * (4 * ((zedge znel)⁻¹ / 2) * ∑ j, ⟪final (Ch.P j), (wt LinearMap.id) (final (Ch.P j))⟫ + 6 * ((zedge znel)⁻¹ / 2) ^ 2 * ⟪final Ch.S, (wt LinearMap.id) (final Ch.S)⟫) ≤ b w
  have v := good.value_le tiles zedge_pos le_rfl
  --> v : (value + alpha + (-alpha - fvalue)) * ⟪final Ch.S, final Ch.S⟫ ≤ ⟪final Ch.S, final Ch.H⟫
  have p := zedge_pos
  --> p : 0 < zedge znel
  have s : 0 ≤ ⟪final .S, final .S⟫ := real_inner_self_nonneg
  have s' : 0 ≤ ∑ j, ⟪final (.P j), final (.P j)⟫ := sum_nonneg fun _ _ => real_inner_self_nonneg
  simp only [g.passes, g.gamma, g.shift, g.delta, wt_id, real_inner_add_add_self, inner_smul_right,
    real_inner_comm (final .S), sum_range_succ] at k neg
  --> neg : ∑ x ∈ range 0, b x + b 0 + b 1 < 0
  have k := add_le_add (k 0 two_pos) (k 1 one_lt_two)
  norm_num only [if_true, if_false, sum_range_zero, max_def] at k neg
  --> neg : 0 + b 0 + b 1 < 0
  by_contra e
  --> e : ¬Upper fvalue  ⊢ False
  have : 0 ≤ value - fvalue := sub_nonneg.2 (le_of_not_ge e)
  linarith [show 0 ≤ (value - fvalue + 3 / 2 * (zedge znel)⁻¹ ^ 2) * ⟪final .S, final .S⟫ by positivity, mul_nonneg (inv_pos.2 p).le s']

theorem SingleGoal.upper {b : ℝ} (g : SingleGoal) (h : dag.Bounded 0 b) (lt : ∀ _ : Cut, b < fgamma 0 * ⟪final .H, final .H⟫) : Upper fvalue := by
  let c := cut le_rfl
  have k := ((Weighs.of_eigen (y := .id) (by simp [g.y])).le g.passes.ge h).trans_lt (lt c)
  --> k : fgamma 0 * ⟪final Ch.H + fshift 0 • final Ch.S, (wt LinearMap.id) (final Ch.H + fshift 0 • final Ch.S)⟫ - max (fdelta 0) 0 * ⟪final Ch.S, (wt LinearMap.id) (final Ch.S)⟫ + max (fgamma 0) 0 * (4 * ((zedge znel)⁻¹ / 2) * ∑ j, ⟪final (Ch.P j), (wt LinearMap.id) (final (Ch.P j))⟫ + 6 * ((zedge znel)⁻¹ / 2) ^ 2 * ⟪final Ch.S, (wt LinearMap.id) (final Ch.S)⟫) < fgamma 0 * ⟪final Ch.H, final Ch.H⟫
  have p := zedge_pos
  --> p : 0 < zedge znel
  have := g.pos
  --> this : 0 < fgamma 0
  simp only [g.shift, g.delta, if_true, wt_id, real_inner_add_add_self, inner_smul_right, real_inner_comm (final .S)] at k
  --> k : fgamma 0 * (⟪final Ch.H, final Ch.H⟫ + 2 * (1 / (2 * fgamma 0) * ⟪final Ch.S, final Ch.H⟫) + 1 / (2 * fgamma 0) * (1 / (2 * fgamma 0) * ⟪final Ch.S, final Ch.S⟫)) - max (1 / (4 * fgamma 0)) 0 * ⟪final Ch.S, final Ch.S⟫ + max (fgamma 0) 0 * (4 * ((zedge znel)⁻¹ / 2) * ∑ x, ⟪final (Ch.P x), final (Ch.P x)⟫ + 6 * ((zedge znel)⁻¹ / 2) ^ 2 * ⟪final Ch.S, final Ch.S⟫) < fgamma 0 * ⟪final Ch.H, final Ch.H⟫
  replace k := sub_neg.2 (lt_of_add_lt_of_nonneg_left k (by simp only [real_inner_self_eq_norm_sq]; /-> ⊢ 0 ≤ max (fgamma 0) 0 * (4 * ((zedge znel)⁻¹ / 2) * ∑ x, ‖final (Ch.P x)‖ ^ 2 + 6 * ((zedge znel)⁻¹ / 2) ^ 2 * ‖final Ch.S‖ ^ 2) -/ positivity))
  --> k : … - fgamma 0 * ⟪final Ch.H, final Ch.H⟫ < 0
  rw [max_eq_left (by positivity)] at k
  --> k : … - 1 / (4 * fgamma 0) * ⟪final Ch.S, final Ch.S⟫ - fgamma 0 * ⟪final Ch.H, final Ch.H⟫ < 0
  exact (sub_neg.1 (neg_of_mul_neg_left ((good.value_le tiles zedge_pos le_rfl).trans_lt (k.trans_eq' (by field_simp; ring)) |>.trans_eq'
    (by ring)) (real_inner_self_nonneg (x := final .S)))).le

theorem upper_single {b : ℝ} (h : dag.Bounded 0 b) (neg : b < 0) (g : SingleGoal) : Upper fvalue :=
  g.upper h fun _ => neg.trans_le (mul_nonneg g.pos.le real_inner_self_nonneg)

/-- Temple's condition, for any positive weights that are diagonal in the orbitals. Use it with `good` and `tiles`. -/
theorem Passed.temple [Cut] (h : Passed) (g : LowerGoal) {y : ℕ → Dom Cut.Λ ℝ →ₗ[ℝ] Dom Cut.Λ ℝ} (h0 : y 0 = .id)
    (hy : ∀ w < fpasses, Weighs w (y w) ∧ ∀ z, 0 ≤ ⟪z, wt (y w) z⟫) {t : ℕ → ℝ} (ht : ∀ w < fpasses, 0 ≤ t w ∧ t w ≤ (zedge znel)⁻¹ / 2) :
    ∑ w ∈ range fpasses, fgamma w * resid (y w) final (t w) < ⟪final .S, final .H⟫ := by
  obtain ⟨b, h, neg⟩ := h
  --> b : ℕ → ℝ;  h : ∀ w < fpasses, dag.Bounded w (b w);  neg : ∑ w ∈ range fpasses, b w < 0
  have pos : 0 < fpasses := pos_of_ne_zero fun e => by simp [e] at neg
  refine (sum_le_sum (g := fun w => b w + if w = 0 then ⟪final .S, final .H⟫ else 0) fun w hw => ?_).trans_lt
    (by simpa [sum_add_distrib, pos])
  --> w : ℕ;  hw : w ∈ range fpasses
  --> ⊢ fgamma w * resid (y w) final (t w) ≤ b w + if w = 0 then ⟪final Ch.S, final Ch.H⟫ else 0
  rw [mem_range] at hw
  --> hw : w < fpasses
  obtain ⟨hy, p⟩ := hy w hw
  --> hy : Weighs w (y w);  p : ∀ (z : Word (Dom Cut.Λ ℝ)), 0 ≤ ⟪z, (wt (y w)) z⟫
  obtain ⟨t0, t1⟩ := ht w hw
  --> t0 : 0 ≤ t w;  t1 : t w ≤ (zedge znel)⁻¹ / 2
  have s := p (final .S)
  --> s : 0 ≤ ⟪final Ch.S, (wt (y w)) (final Ch.S)⟫
  have s' : 0 ≤ ∑ j, ⟪final (.P j), wt (y w) (final (.P j))⟫ := sum_nonneg fun _ _ => p _
  grw [← hy.le hw (h w hw), ← t1, ← le_max_left (fgamma w)]
  --> ⊢ fgamma w * resid (y w) final (t w) ≤ fgamma w * ⟪final Ch.H + fshift w • final Ch.S, (wt (y w)) (final Ch.H + fshift w • final Ch.S)⟫ - max (fdelta w) 0 * ⟪final Ch.S, (wt (y w)) (final Ch.S)⟫ + fgamma w * (4 * t w * ∑ j, ⟪final (Ch.P j), (wt (y w)) (final (Ch.P j))⟫ + 6 * t w ^ 2 * ⟪final Ch.S, (wt (y w)) (final Ch.S)⟫) + …
  rcases eq_or_ne w 0 with rfl | e
  --> hw : 0 < fpasses;  hy : Weighs 0 (y 0);  p : ∀ (z : Word (Dom Cut.Λ ℝ)), 0 ≤ ⟪z, (wt (y 0)) z⟫
  --> t0 : 0 ≤ t 0;  t1 : t 0 ≤ (zedge znel)⁻¹ / 2;  s : 0 ≤ ⟪final Ch.S, (wt (y 0)) (final Ch.S)⟫
  --> s' : 0 ≤ ∑ j, ⟪final (Ch.P j), (wt (y 0)) (final (Ch.P j))⟫
  --> ⊢ fgamma 0 * resid (y 0) final (t 0) ≤ fgamma 0 * ⟪final Ch.H + fshift 0 • final Ch.S, (wt (y 0)) (final Ch.H + fshift 0 • final Ch.S)⟫ - max (fdelta 0) 0 * ⟪final Ch.S, (wt (y 0)) (final Ch.S)⟫ + fgamma 0 * (4 * t 0 * ∑ j, ⟪final (Ch.P j), (wt (y 0)) (final (Ch.P j))⟫ + 6 * t 0 ^ 2 * ⟪final Ch.S, (wt (y 0)) (final Ch.S)⟫) + if 0 = 0 then ⟪final Ch.S, final Ch.H⟫ else 0
  · have := g.gamma
    --> this : 0 < fgamma 0
    simp only [g.shift, g.delta, if_true, resid, h0, wt_id, real_inner_add_add_self, inner_smul_right,
      real_inner_comm (final .S)]
    rw [max_eq_left (by positivity)]
    apply le_of_eq; field_simp; ring
  --> e : w ≠ 0
  · simp [g.shift, g.delta, e, resid, mul_add, add_assoc]

/-- The lower bound, for weights that depend only on the angular momentum. -/
theorem Passed.lower (h : Passed) (g : LowerGoal) {n : ℕ} {c : ℝ} (hy : ∀ w e l p, fy w e l p = fy w 0 (min l n) 0)
    (h1 : ∀ w < fpasses, fy w 0 0 0 = 65536 ∧ fy w 0 1 0 ≤ 65536) (hc : c ≤ -alpha - fvalue)
    (gap : ∀ᶠ Λ in Filter.atTop, ∀ e : Lab, ‖e‖ = 1 →
      DualGap (Fvec Λ e) c (∑ w : Fin fpasses, fgamma w • Γ (weightL n fun l => fy w 0 l 0 / 65536))) : Lower fvalue := by
  refine (sub_sub_cancel (-alpha) fvalue).ge.trans (le_value (Filter.Eventually.frequently ?_))
  --> ⊢ ∀ᶠ (x : ℝ) in Filter.atTop, CutBound x (-alpha - fvalue)
  filter_upwards [gap, Filter.eventually_ge_atTop (zedge znel)] with Λ gap hΛ
  --> Λ : ℝ
  --> gap : ∀ (e : Lab), ‖e‖ = 1 → DualGap (Fvec Λ e) c (∑ w, fgamma ↑w • Γ (weightL n fun l => ↑(fy (↑w) 0 l 0) / 65536))
  --> hΛ : zedge znel ≤ Λ  ⊢ CutBound Λ (-alpha - fvalue)
  let _ := cut hΛ
  refine good.cutBound tiles zedge_pos hΛ (fun w => by simp [(h1 _ w.2).1]) (fun e he => (gap e he).mono hc fun _ => le_rfl)
    fun t t0 t1 => (sum_range _).ge.trans_lt (h.temple g (y := fun w => weightL n fun l => fy w 0 l 0 / 65536)
      (t := fun w => fy w 0 (min 1 n) 0 / 65536 * t) (by simp [g.y, weightL_one]) (fun w _ => ⟨?_, fun z => ?_⟩) fun w hw => ⟨by positivity, ?_⟩)
  --> t : ℝ;  t0 : 0 ≤ t;  t1 : t ≤ (zedge znel)⁻¹ / 2;  w : ℕ;  x✝ : w < fpasses
  --> ⊢ Weighs w (weightL n fun l => ↑(fy w 0 l 0) / 65536)
  · exact .of_eigen fun e he p l m => by rw [(isShell he).weightL_orbital, ← hy w e l p]
  --> t : ℝ;  t0 : 0 ≤ t;  t1 : t ≤ (zedge znel)⁻¹ / 2;  w : ℕ;  x✝ : w < fpasses;  z : Word (Dom Cut.Λ ℝ)
  --> ⊢ 0 ≤ ⟪z, (wt (weightL n fun l => ↑(fy w 0 l 0) / 65536)) z⟫
  · exact real_inner_self_nonneg.trans_eq (inner_wt (inner_weightL_sqrt n fun _ => by positivity) z z).symm
  --> t : ℝ;  t0 : 0 ≤ t;  t1 : t ≤ (zedge znel)⁻¹ / 2;  w : ℕ;  hw : w < fpasses
  --> ⊢ ↑(fy w 0 (min 1 n) 0) / 65536 * t ≤ (zedge znel)⁻¹ / 2
  · grw [← hy w 0 1 0, (h1 w hw).2, t1]; /-> ⊢ ↑65536 / 65536 * ((zedge znel)⁻¹ / 2) ≤ (zedge znel)⁻¹ / 2 -/ simp

end
end Front
end

section -- Energy.Main
/-! The root of the Dag of energy.py is the expectation of H - fvalue. -/

namespace Energy
open Finset SU2 Fock Fock.Word Front
open scoped RealInnerProductSpace
noncomputable section
set_option maxHeartbeats 200000

variable [Prog] [Vars] [Spec] [Eqs] {n u e p h g a c E : ℕ} {x : ℕ → ℕ → ℝ}

theorem engine_facts : (∀ B i, |val B i - Engine.flt (fval i)| ≤ if B < zblocks ∨ i < zN then 0 else |Engine.flt (fval i)| / 2 ^ 52) ∧
    (∀ s u e h g, enlink s u e h g ≤ 2) ∧ fwild = 2 ^ 126 ∧
    ∀ s u e h g k, fplain s ≠ 0 → eang s u e h g k = (-1) ^ (eratio 1 s u e h g k % 2) * √((eratio 1 s u e h g k / 2 : ℕ) / eratio 0 s u e h g k) := by
  obtain ⟨a, b, c, d⟩ := Front.engine_facts
  --> a : ∀ (B i : ℕ), |Front.val B i - Engine.flt (fval i)| ≤ if B < zblocks ∨ i < zN then 0 else |Engine.flt (fval i)| / 2 ^ 52
  --> b : ∀ (s u e h g : ℕ), fnlink s u e h g ≤ 2;  c : fwild = 2 ^ 126
  --> d : ∀ (s u e h g k : ℕ), fplain s ≠ 0 → fang s u e h g k = (-1) ^ (fratio 1 s u e h g k % 2) * √(↑(fratio 1 s u e h g k / 2) / ↑(fratio 0 s u e h g k))
  refine ⟨a, fun s u e h g => ?_, c, fun s u e h g k t => ?_⟩ <;> by_cases o : eodd s = 0
  --> s u e h g : ℕ;  o : eodd s = 0  ⊢ enlink s u e h g ≤ 2
  · simp only [enlink_eq, if_pos o, b]
  --> s u e h g : ℕ;  o : ¬eodd s = 0  ⊢ enlink s u e h g ≤ 2
  · simp [enlink_eq, o]
  --> s u e h g k : ℕ;  t : fplain s ≠ 0;  o : eodd s = 0
  · simp only [eang_eq, eratio_eq, if_pos o, d s u e h g k t]
  --> s u e h g k : ℕ;  t : fplain s ≠ 0;  o : ¬eodd s = 0
  · simp [eang_eq, eratio_eq, o, not_or.1 fun p => t ((fplain_eq s).trans (if_pos p))]

def step (Q : ℕ → (ℕ → ℕ → ℝ) → ℝ) (n : ℕ) (x : ℕ → ℕ → ℝ) : ℝ :=
  (fstart 0 n - 1 : ℝ) * x 0 0 ^ 2 + ∑ u ∈ range (ensrc n), ∑ e ∈ range (enedge n u), ∑ p ∈ range (fnp n u e),
    fweight 0 n u e p / 65536 * Q (esrc n u) (edag.pull n u e p x)

def four (x : ℕ → ℕ → ℝ) (g k : ℕ) : ℝ := if g < 4 then x g k else 0

theorem entry_eq (b q) : edag.entry b a q c = dag.entry b a q c := by rcases b with _ | _ | b <;> rfl

theorem pull_even (hn : n < froot) (t : fstep n % 2 = 0) (hs : fsrc n u < froot) (t' : fstep (fsrc n u) % 2 = 0) :
    four (edag.pull n u e p x) = dag.pull n u e p (four x) := by
  have o : eodd n = 0 := by rw [eodd_eq, if_neg hn.ne, t]
  have le {n} (hn : n < froot) (t : fstep n % 2 = 0) : 4 ≤ fgroups n := by rw [fgroups_eq, fng_eq]; /-> ⊢ 4 ≤ if n = froot then 1 else if fstep n % 2 = 1 then 1 else if fkind (fstep n) = 4 then 5 else if fnu (fstep n / 256) = 1 then 16 else if fkind (fstep n) = 0 then 8 else 7 -/ split_ifs <;> omega
  have mu : ∀ h < 8, ∀ g < 4, fmu h ≤ fmu g → h < 4 := by simp only [fmu_eq]; /-> ⊢ ∀ h < 8, ∀ g < 4, 1229783011548074256 / 16 ^ h % 16 ≤ 1229783011548074256 / 16 ^ g % 16 → h < 4 -/ decide
  have lt : fgroups (fsrc n u) ≤ 8 := by
    have := fun k => efacts.2 _ ((ok_fstep hs).lt k)
    --> this : fkind (fstep (fsrc n u)) ≠ 4 → fnu (fstep (fsrc n u) / 256) = 2
    rw [fgroups_eq, fng_eq]; /-> ⊢ (if fsrc n u = froot then 1 else if fstep (fsrc n u) % 2 = 1 then 1 else if fkind (fstep (fsrc n u)) = 4 then 5 else if fnu (fstep (fsrc n u) / 256) = 1 then 16 else if fkind (fstep (fsrc n u)) = 0 then 8 else 7) ≤ 8 -/ split_ifs <;> omega
  have amp (h a g c) : edag.amp n u e p h a g c = dag.amp n u e p h a g c := by
    simp [Engine.Dag.amp, entry_eq, enlink_eq, eang_eq, erid_eq, eblk_eq, o]
  ext h a
  --> h a : ℕ  ⊢ four (edag.pull n u e p x) h a = dag.pull n u e p (four x) h a
  simp only [four, Engine.Dag.pull, amp, edag_groups, edag_src, edag_bond, dag_groups, dag_src, dag_bond, esrc_eq, egroups_eq, hn.ne, hs.ne, t, t',
    show fstep n ≠ 1 by omega, if_false]
  --> ⊢ (if h < 4 then if h < 4 - 0 ∧ a < fbond then ∑ x_1 ∈ range (4 - 0), ∑ x_2 ∈ range fbond, dag.amp n u e p h a x_1 x_2 * x x_1 x_2 else 0 else 0) = if h < fgroups (fsrc n u) ∧ a < fbond then ∑ g ∈ range (fgroups n), ∑ c ∈ range fbond, dag.amp n u e p h a g c * if g < 4 then x g c else 0 else 0
  rw [← sum_range_of_le (le hn t) (f := fun g => ∑ c ∈ range fbond, dag.amp n u e p h a g c * x g c) (fun g h => by simp [h]) fun g h => by simp [h]]
  --> ⊢ … = if h < fgroups (fsrc n u) ∧ a < fbond then ∑ i ∈ range 4, ∑ c ∈ range fbond, dag.amp n u e p h a i c * x i c else 0
  by_cases k : h < 4
  --> k : h < 4
  · simp [k, k.trans_le (le hs t')]
  --> k : ¬h < 4
  rw [if_neg k, eq_comm, ite_eq_right_iff]
  --> ⊢ h < fgroups (fsrc n u) ∧ a < fbond → ∑ i ∈ range 4, ∑ c ∈ range fbond, dag.amp n u e p h a i c * x i c = 0
  refine fun l => sum_eq_zero fun g hg => sum_eq_zero fun c _ => mul_eq_zero_of_left (sum_eq_zero fun i hi => ?_) _
  --> l : h < fgroups (fsrc n u) ∧ a < fbond;  g : ℕ;  hg : g ∈ range 4;  c : ℕ;  x✝ : c ∈ range fbond
  --> i : ℕ;  hi : i ∈ range (dag.nlink n u e h g)
  --> ⊢ dag.ang n u e h g i * ∑ q ∈ Ico (dag.rlo (dag.rid n u e h g i) p) (dag.rhi (dag.rid n u e h g i) p), dag.rad (dag.rid n u e h g i) p q * dag.entry (dag.blk n u e h g i) a q c = 0
  exact absurd (mu h (l.1.trans_le lt) g (mem_range.1 hg) (of_fnlink hn (mem_range.1 hi)).1) k

theorem pull_odd (o : eodd n ≠ 0) (he : E < znel) (hE : (if n = froot then 0 else fprev (fstep n) u / 32) = E) : edag.pull n u e p x = fun h =>
    if h < egroups (esrc n u) ∧ p < fnq E then ∑ g ∈ range (egroups n), eang n u e h g 0 • mulv (eblk n u e h g 0) p (x g) else 0 := by
  have := sum_band (d := 0) (l := 0) (L := 0) (p := p) he
  --> this : ∀ (f : ℕ → ℝ), ∑ q ∈ Ico (frlo (fid E 0 0 0) p) (frhi (fid E 0 0 0) p), frad (fid E 0 0 0) p q * f q = ∑ q ∈ range (fnq E), band (fid E 0 0 0) p q * f q
  simp only [show fid E 0 0 0 = E from fid_eq .., ↓band_id he] at this
  --> this : ∀ (f : ℕ → ℝ), ∑ x ∈ Ico (frlo E p) (frhi E p), frad E p x * f x = ∑ x ∈ range (fnq E), (if p = x then if x < fnq E then 1 else 0 else 0) * f x
  ext h a
  --> h a : ℕ  ⊢ edag.pull n u e p x h a = (if h < egroups (esrc n u) ∧ p < fnq E then … else 0) a
  simp only [Engine.Dag.pull, Engine.Dag.amp, edag_rlo, edag_rhi, edag_rid, edag_rad, erid_eq, if_neg o, hE, this]
  --> ⊢ (if h < edag.groups (edag.src n u) ∧ a < edag.bond then ∑ x_1 ∈ range (edag.groups n), ∑ x_2 ∈ range edag.bond, (∑ x ∈ range (edag.nlink n u e h x_1), edag.ang n u e h x_1 x * ∑ x_3 ∈ range (fnq E), (if p = x_3 then if x_3 < fnq E then 1 else 0 else 0) * edag.entry (edag.blk n u e h x_1 x) a x_3 x_2) * x x_1 x_2 else 0) = …
  by_cases t : a < fbond <;> by_cases t' : p < fnq E <;> simp [t, t', ite_apply, mulv, enlink_eq, o, entry_eq, mul_sum, mul_assoc]

theorem mulv_one (y : ℕ → ℝ) : mulv 1 0 y = fun i => if i < fbond then y i else 0 := by
  ext; /-> x✝ : ℕ  ⊢ mulv 1 0 y x✝ = if x✝ < fbond then y x✝ else 0 -/ simp +contextual [mulv, Engine.Dag.entry]

theorem fng_pos (t) : 0 < fng t := by rw [fng_eq]; /-> ⊢ 0 < if t % 2 = 1 then 1 else if fkind t = 4 then 5 else if fnu (t / 256) = 1 then 16 else if fkind t = 0 then 8 else 7 -/ split_ifs <;> decide

theorem group_zero : fmu 0 = 0 ∧ fcr 0 = 0 ∧ fan 0 = 0 ∧ ∀ s, fsub s 0 = s := by simp [fsub_eq, fmu_eq, fcr_eq, fan_eq, fdj_eq, Nat.div_add_mod]

theorem fsize_zero (i s) : fsize i s 0 = fspace (i / 32) (i % 32) s := by simp [fsize_eq, fmade_eq, group_zero]

theorem lt_fns {t} (ok : Ok t) (h : 0 < fspace (t / 8 / 32) (t / 8 % 32) a) : a < fns t := ok.lt_fns (fng_pos t) (by rwa [fsize_zero])

theorem first : fbase 0 < froot ∧ fstep (fbase 0) = 0 ∧ fsec (fbase 0) = 0 :=
  have ok : Ok 0 := ⟨by simp [fsteps_eq], .inl (fkind_eq 0)⟩
  node_spec ok.1 (lt_fns ok facts.2.2.1)

theorem sum_edges (hn : n < froot) (k : fkind (fstep n) = 0) {j} (hE : fstep n / 8 / 32 = E) (hj : fstep n / 8 % 32 = j + 1) (F : ℕ → ℕ → ℝ)
    (hF : ∀ {a l}, F a l ≠ 0 → (0 < fspace E j a ∧ 0 < fspace E (j + 1) (fsec n)) ∧ l < flim 2 E j a (fsec n) ∧ Couples a l (fsec n)) :
    ∑ u ∈ range (fnsrc n), ∑ e ∈ range (fnedge n u), F u (fell n u e) = ∑ a ∈ range fmaxs, ∑ l ∈ tris (a / 2) (fsec n / 2), F a l := by
  simp only [sum_sigma']
  --> ⊢ ∑ x ∈ (range (fnsrc n)).sigma fun a => range (fnedge n a), F x.fst (fell n x.fst x.snd) = ∑ x ∈ (range fmaxs).sigma fun a => tris (a / 2) (fsec n / 2), F x.fst x.snd
  refine sum_bij_ne_zero (fun i _ _ => ⟨i.1, fell n i.1 i.2⟩) (fun _ _ h => ?_) (fun ⟨_, _⟩ _ _ ⟨_, _⟩ _ _ h => ?_) (fun ⟨a, l⟩ _ h => ?_) fun _ _ _ => rfl
  --> x✝¹ : (_ : ℕ) × ℕ;  x✝ : x✝¹ ∈ (range (fnsrc n)).sigma fun a => range (fnedge n a)
  --> h : F x✝¹.fst (fell n x✝¹.fst x✝¹.snd) ≠ 0
  --> ⊢ ⟨x✝¹.fst, fell n x✝¹.fst x✝¹.snd⟩ ∈ (range fmaxs).sigma fun a => tris (a / 2) (fsec n / 2)
  · exact mem_sigma.2 ⟨mem_range.2 (of_fspace (hF h).1.1).2, mem_tris.2 (hF h).2.2.1.swap.cyc⟩
  --> x✝⁵ x✝⁴ : (_ : ℕ) × ℕ;  x✝³ : ⟨fst✝¹, snd✝¹⟩ ∈ (range (fnsrc n)).sigma fun a => range (fnedge n a)
  --> x✝² : F ⟨fst✝¹, snd✝¹⟩.fst (fell n ⟨fst✝¹, snd✝¹⟩.fst ⟨fst✝¹, snd✝¹⟩.snd) ≠ 0
  --> x✝¹ : ⟨fst✝, snd✝⟩ ∈ (range (fnsrc n)).sigma fun a => range (fnedge n a)
  --> x✝ : F ⟨fst✝, snd✝⟩.fst (fell n ⟨fst✝, snd✝⟩.fst ⟨fst✝, snd✝⟩.snd) ≠ 0
  --> h : ⟨⟨fst✝¹, snd✝¹⟩.fst, fell n ⟨fst✝¹, snd✝¹⟩.fst ⟨fst✝¹, snd✝¹⟩.snd⟩ = ⟨⟨fst✝, snd✝⟩.fst, fell n ⟨fst✝, snd✝⟩.fst ⟨fst✝, snd✝⟩.snd⟩
  --> ⊢ ⟨fst✝¹, snd✝¹⟩ = ⟨fst✝, snd✝⟩
  · cases (congrArg Sigma.fst h :)
    --> x✝³ : ⟨fst✝, snd✝¹⟩ ∈ (range (fnsrc n)).sigma fun a => range (fnedge n a)
    --> x✝² : F ⟨fst✝, snd✝¹⟩.fst (fell n ⟨fst✝, snd✝¹⟩.fst ⟨fst✝, snd✝¹⟩.snd) ≠ 0
    --> h : ⟨⟨fst✝, snd✝¹⟩.fst, fell n ⟨fst✝, snd✝¹⟩.fst ⟨fst✝, snd✝¹⟩.snd⟩ = …
    --> ⊢ ⟨fst✝, snd✝¹⟩ = ⟨fst✝, snd✝⟩
    simpa [fell_eq] using h
  --> x✝¹ : (_ : ℕ) × ℕ;  a l : ℕ;  x✝ : ⟨a, l⟩ ∈ (range fmaxs).sigma fun a => tris (a / 2) (fsec n / 2)
  --> h : F ⟨a, l⟩.fst ⟨a, l⟩.snd ≠ 0
  --> ⊢ ∃ a_1, ∃ (_ : a_1 ∈ …) (_ : F a_1.fst (fell n a_1.fst a_1.snd) ≠ 0), ⟨a_1.fst, fell n a_1.fst a_1.snd⟩ = ⟨a, l⟩
  obtain ⟨h1, h2, h3⟩ := @hF a l h
  --> h1 : 0 < fspace E j a ∧ 0 < fspace E (j + 1) (fsec n);  h2 : l < flim 2 E j a (fsec n)
  --> h3 : Couples a l (fsec n)
  have pos := fng_pos
  --> pos : ∀ (t : ℕ), 0 < fng t
  have g := group_zero
  --> g : fmu 0 = 0 ∧ fcr 0 = 0 ∧ fan 0 = 0 ∧ ∀ (s : ℕ), fsub s 0 = s
  have s := fsize_zero
  --> s : ∀ (i s : ℕ), fsize i s 0 = fspace (i / 32) (i % 32) s
  have i : (fstep n / 8 - 1) / 32 = E ∧ (fstep n / 8 - 1) % 32 = j := by clear * - hE hj; omega
  obtain ⟨u, e, -, t, rfl, hu⟩ := exists_edge (v := 0) hn (by simp [nin, k])
    (lt_fns ((ok_fstep hn).input (by simp [nin, k])) (by simp [finput_spec, fprev_eq, k, i, h1])) h3
    (fun _ _ => lt_of_lt_of_le (by simp [fstop_eq, flink_spec, s, i, hE, hj, h1, frule_eq, k, fdep_eq, frank_eq, g, h2, h2.pos.ne'])
      (le_fscan (pos _) (pos _) (by simp [s, hE, hj, h1]))) (absurd k)
  --> u e : ℕ;  t : ffrom n u = a;  hu : u < fnsrc n ∧ e < fnedge n u
  --> x✝ : ⟨a, fell n u e⟩ ∈ (range fmaxs).sigma fun a => tris (a / 2) (fsec n / 2)
  --> h : F ⟨a, fell n u e⟩.fst ⟨a, fell n u e⟩.snd ≠ 0;  h2 : fell n u e < flim 2 E j a (fsec n)
  --> h3 : Couples a (fell n u e) (fsec n)
  --> ⊢ ∃ a_1, ∃ (_ : …) (_ : …), ⟨a_1.fst, fell n a_1.fst a_1.snd⟩ = ⟨a, fell n u e⟩
  rw [ffrom_eq, if_pos k] at t
  --> t : u = a
  subst t
  --> h1 : 0 < fspace E j u ∧ 0 < fspace E (j + 1) (fsec n)
  --> x✝ : ⟨u, fell n u e⟩ ∈ (range fmaxs).sigma fun a => tris (a / 2) (fsec n / 2)
  --> h : F ⟨u, fell n u e⟩.fst ⟨u, fell n u e⟩.snd ≠ 0;  h2 : fell n u e < flim 2 E j u (fsec n)
  --> h3 : Couples u (fell n u e) (fsec n)
  --> ⊢ ∃ a, ∃ (_ : a ∈ …) (_ : F a.fst (fell n a.fst a.snd) ≠ 0), ⟨a.fst, fell n a.fst a.snd⟩ = ⟨u, fell n u e⟩
  exact ⟨⟨u, e⟩, by simpa using hu, h, rfl⟩

section
variable [Cut]

def sol (n : ℕ) (x : ℕ → ℕ → ℝ) : ℝ :=
  if fstep n % 2 = 0 then form 0 .id n (four x) else (if fkind (fstep n) % 4 = 0 then early else late) (fstep n / 8 / 32) (fstep n / 8 % 32) (fsec n) x

variable (hy : fy = fun _ _ _ _ => 65536) (hn : n < froot)
include hy hn

theorem sol_even (t : fstep n % 2 = 0) : sol n x = step sol n x := by
  rw [sol, if_pos t, (Weighs.of_eigen (by simp [hy])).form_eq hn]
  --> ⊢ next 0 (Front.form 0 LinearMap.id) n (four x) = step sol n x
  simp only [next, step, ensrc_eq, enedge_eq, esrc_eq, hn.ne, show fstep n ≠ 1 by omega, or_self, if_false]
  --> ⊢ (↑(fstart 0 n) - 1) * four x 0 0 ^ 2 + ∑ u ∈ range (fnsrc n), ∑ e ∈ range (fnedge n u), ∑ p ∈ range (fnp n u e), ↑(fweight 0 n u e p) / 65536 * Front.form 0 LinearMap.id (fsrc n u) (dag.pull n u e p (four x)) = (↑(fstart 0 n) - 1) * x 0 0 ^ 2 + ∑ x_1 ∈ range (fnsrc n), ∑ x_2 ∈ range (fnedge n x_1), ∑ x_3 ∈ range (fnp n x_1 x_2), ↑(fweight 0 n x_1 x_2 x_3) / 65536 * sol (fsrc n x_1) (edag.pull n x_1 x_2 x_3 x)
  refine congrArg _ ?_
  --> ⊢ ∑ u ∈ range (fnsrc n), ∑ e ∈ range (fnedge n u), ∑ p ∈ range (fnp n u e), ↑(fweight 0 n u e p) / 65536 * Front.form 0 LinearMap.id (fsrc n u) (dag.pull n u e p (four x)) = ∑ x_1 ∈ range (fnsrc n), ∑ x_2 ∈ range (fnedge n x_1), ∑ x_3 ∈ range (fnp n x_1 x_2), ↑(fweight 0 n x_1 x_2 x_3) / 65536 * sol (fsrc n x_1) (edag.pull n x_1 x_2 x_3 x)
  sum_pull u hu; sum_pull e he; sum_pull p _
  --> u : ℕ;  hu : u ∈ range (fnsrc n);  e : ℕ;  he : e ∈ range (fnedge n u);  p : ℕ
  --> x✝ : p ∈ range (fnp n u e)  ⊢ … = ↑(fweight 0 n u e p) / 65536 * sol (fsrc n u) (edag.pull n u e p x)
  obtain ⟨s1, s2, -⟩ := fsrc_spec hn (mem_range.1 hu) (mem_range.1 he)
  --> s1 : fsrc n u < froot;  s2 : fstep (fsrc n u) = finput (fstep n) u
  have : fstep (fsrc n u) % 2 = 0 := by rw [s2, (finput_spec ..).2.1, t]
  rw [sol, if_pos this, pull_even hn t s1 this]

theorem sol_start (t : fstep n = 1) : sol n x = step sol n x := by
  have k0 : fkind 0 = 4 := fkind_eq 0
  have k1 : fkind 1 = 4 := fkind_eq 1
  have o : eodd n ≠ 0 := by simp [eodd_eq, t]
  obtain ⟨b0, b1, b2⟩ := first
  --> b0 : fbase 0 < froot;  b1 : fstep (fbase 0) = 0;  b2 : fsec (fbase 0) = 0
  have one (x) : sol (fbase 0) x = x 0 0 ^ 2 := by
    rw [sol_even hy b0 (by rw [b1])]
    --> ⊢ step sol (fbase 0) x = x 0 0 ^ 2
    norm_num [step, fstart_eq, ensrc_eq, fnsrc_eq, b0.ne, b1, b2, k0, efacts.1]
  simp only [step, esrc_eq, ensrc_eq, enedge_eq, fnp_eq, fweight_eq, fstart_eq, hn.ne, t, k1, if_true, if_false, one]
  --> ⊢ sol n x = (↑(if False ∨ 1 < 1 ∨ 0 < fsec n then 1 else if 1 = 0 ∧ 0 < fgamma 0 then 2 else 0) - 1) * x 0 0 ^ 2 + ∑ x_1 ∈ range (1 - fsec n), ∑ x_2 ∈ range (if False ∨ True then 1 else fnedge n x_1), ∑ x_3 ∈ range (if False ∨ 0 < 4 then 1 else fnq (1 / 256) + 2), ↑(if 0 < 4 then 65536 else fy 0 (1 / 256) (fell n x_1 x_2) x_3) / 65536 * edag.pull n x_1 x_2 x_3 x 0 0 ^ 2
  simp only [sol, t, k1, Nat.reduceMod, Nat.reduceDiv, one_ne_zero, if_true, if_false, early, quad, ave_zero]
  rcases (fsec n).eq_zero_or_pos with s | s
  --> s : fsec n = 0  ⊢ (long)
  · have (y : ℕ → ℝ) : lin (closedState 0 0) y 0 = y 0 • init := by simp [lin, closedState, fbond_eq]
    simp [s, pull_odd (u := 0) o facts.2.1 (by simp [t, fprev_eq]), egroups_eq, esrc_eq, eang_eq, eblk_eq, o, hn.ne, b0.ne, b1, t,
      fnq_pos, sum_range_succ _ 2, sum_range_succ _ 1, mulv_one, ave, lin_before, rest_apply, enter_zero, this, init, fbond_eq, norm_smul, real_inner_smul_left, inner_smul_right]
    --> ⊢ x 1 0 ^ 2 + 2 * (x 0 0 * x 1 0) = -x 0 0 ^ 2 + (x 0 0 + x 1 0) ^ 2
    ring
  --> s : fsec n > 0  ⊢ (long)
  · simp [s, s.ne', Nat.sub_eq_zero_of_le s, ave, lin, before, closedState]

theorem sol_odd (t : fstep n % 2 = 1) (t1 : fstep n ≠ 1) : sol n x = step sol n x := by
  have t2 : 1 < fstep n := by omega
  have o : eodd n ≠ 0 := by simp [eodd_eq, t]
  have ok := ok_fstep hn
  --> ok : Ok (fstep n)
  have kinds : fkind (fstep n) = 0 ∨ fkind (fstep n) = 1 ∨ fkind (fstep n) = 4 := ok.2.elim (.inr ∘ .inr) fun ⟨a, b⟩ => by
    --> x✝ : fstep n / 8 % 32 < ftop (fstep n / 256) ∧ fkind (fstep n) ≤ fanns (fstep n / 8)
    --> a : fstep n / 8 % 32 < ftop (fstep n / 256);  b : fkind (fstep n) ≤ fanns (fstep n / 8)
    --> ⊢ fkind (fstep n) = 0 ∨ fkind (fstep n) = 1 ∨ fkind (fstep n) = 4
    rw [fanns_eq, Nat.div_div_eq_div_mul, if_pos (bare (of_ftop a).1)] at b; /-> b : fkind (fstep n) ≤ 1 -/ omega
  trans ∑ u ∈ range (fnsrc n), ∑ e ∈ range (fnedge n u), ∑ p ∈ range (fnp n u e),
    (if fkind (fstep n) = 1 then early else late) (fprev (fstep n) u / 32) (fprev (fstep n) u % 32) (ffrom n u)
    (back (fkind (fstep n)) (fprev (fstep n) u / 32) (fprev (fstep n) u % 32) (ffrom n u) (fell n u e) (fsec n) p x)
  swap
  --> ⊢ ∑ u ∈ range (fnsrc n), ∑ e ∈ range (fnedge n u), ∑ p ∈ range (fnp n u e), (if fkind (fstep n) = 1 then early else late) (fprev (fstep n) u / 32) (fprev (fstep n) u % 32) (ffrom n u) (back (fkind (fstep n)) (fprev (fstep n) u / 32) (fprev (fstep n) u % 32) (ffrom n u) (fell n u e) (fsec n) p x) = step sol n x
  · simp only [step, fstart_eq, ensrc_eq, enedge_eq, esrc_eq, fweight_eq, hy, hn.ne, t1, t2, false_or, true_or, if_true, if_false, ite_self]
    --> ⊢ … = (↑1 - 1) * x 0 0 ^ 2 + ∑ x_1 ∈ range (fnsrc n), ∑ x_2 ∈ range (fnedge n x_1), ∑ x_3 ∈ range (fnp n x_1 x_2), ↑65536 / 65536 * sol (fsrc n x_1) (edag.pull n x_1 x_2 x_3 x)
    norm_num only [zero_mul, zero_add, one_mul]
    --> ⊢ … = ∑ x_1 ∈ range (fnsrc n), ∑ x_2 ∈ range (fnedge n x_1), ∑ x_3 ∈ range (fnp n x_1 x_2), …
    sum_pull u hu; sum_pull e he; sum_pull p _
    --> u : ℕ;  hu : u ∈ range (fnsrc n);  e : ℕ;  he : e ∈ range (fnedge n u);  p : ℕ
    --> x✝ : p ∈ range (fnp n u e)  ⊢ … = sol (fsrc n u) (edag.pull n u e p x)
    rw [mem_range] at hu he
    --> hu : u < fnsrc n;  he : e < fnedge n u
    obtain ⟨s1, s2, s3⟩ := fsrc_spec hn hu he
    --> s1 : fsrc n u < froot;  s2 : fstep (fsrc n u) = finput (fstep n) u;  s3 : fsec (fsrc n u) = ffrom n u
    have v := (of_edge hn hu he).1
    --> v : which (fstep n) u < nin (fstep n)
    have lt := fprev_which .. ▸ (of_ftop (ok.prev v)).1
    --> lt : fprev (fstep n) u / 32 < znel
    have a : fanns (fprev (fstep n) u) = 1 := by rw [fanns_eq, if_pos (bare lt)]
    have k : fkind (finput (fstep n) u) % 4 = 0 ↔ fkind (fstep n) = 1 := by rw [(finput_spec ..).2.2, a]; /-> ⊢ (if fkind (fstep n) % 4 = 0 then 1 else fkind (fstep n) - 1) = 0 ↔ fkind (fstep n) = 1 -/ rcases kinds with k | k | k <;> simp [k]
    rw [sol, pull_odd o lt (if_neg hn.ne), esrc_eq, if_neg hn.ne, if_neg t1, s2, if_congr k rfl rfl]
    simp only [finput_spec, t, s2, s3, egroups_eq, eang_eq, eblk_eq, o, t1, hn.ne, s1.ne, one_ne_zero, false_or, if_false]
    unfold back
    by_cases k : fkind (fstep n) = 4
    --> k : fkind (fstep n) = 4  ⊢ (long)
    · rw [which, if_pos k] at v
      --> v : u < nin (fstep n)  ⊢ (long)
      rw [(fprev_sum k v).2.1]
    --> k : ¬fkind (fstep n) = 4  ⊢ (long)
    · simp only [if_pos k]
  --> ⊢ sol n x = ∑ u ∈ range (fnsrc n), ∑ e ∈ range (fnedge n u), ∑ p ∈ range (fnp n u e), (if fkind (fstep n) = 1 then early else late) (fprev (fstep n) u / 32) (fprev (fstep n) u % 32) (ffrom n u) (back (fkind (fstep n)) (fprev (fstep n) u / 32) (fprev (fstep n) u % 32) (ffrom n u) (fell n u e) (fsec n) p x)
  have d : fstep n / 256 = fstep n / 8 / 32 := ((fstep n).div_div_eq_div_mul 8 32).symm
  have pos {u} (hu : u < nin (fstep n)) (h : fnedge n u = 0) (k : 0 < fkind (fstep n)) : fspace (fprev (fstep n) u / 32) (fprev (fstep n) u % 32) (fsec n) = 0 := by
    contrapose h
    --> h : ¬fspace (fprev (fstep n) u / 32) (fprev (fstep n) u % 32) (fsec n) = 0  ⊢ ¬fnedge n u = 0
    have := lt_fns (ok.input hu) ((finput_spec ..).1 ▸ pos_of_ne_zero h)
    --> this : fsec n < fns (finput (fstep n) u)
    rw [fnedge_eq, if_neg hn.ne, if_pos k]; clear * - this; /-> ⊢ ¬min 1 (fns (finput (fstep n) u) - fsec n) = 0 -/ omega
  have single (k : 0 < fkind (fstep n)) {u} (F : ℕ → ℕ → ℝ) (h : fnedge n u = 0 → F 0 0 = 0) :
      ∑ e ∈ range (fnedge n u), ∑ p ∈ range (fnp n u e), F e p = F 0 0 := by
    have : fnedge n u ≤ 1 := by simp [fnedge_eq, hn.ne, k]
    rcases Nat.le_one_iff_eq_zero_or_eq_one.1 this with z | z <;> simp [z, h, fnp_eq, k]
  rw [sol, t, if_neg one_ne_zero]
  --> ⊢ (if fkind (fstep n) % 4 = 0 then early else late) (fstep n / 8 / 32) (fstep n / 8 % 32) (fsec n) x = …
  rcases kinds with k | k | k
  --> k : fkind (fstep n) = 0
  · obtain ⟨h1, h2⟩ := fprev_spec (k.trans_ne (by decide)) 0
    --> h1 : fprev (fstep n) 0 / 32 = fstep n / 256
    --> h2 : (fprev (fstep n) 0 % 32 + if fkind (fstep n) = 0 then 1 else 0) = fstep n / 8 % 32
    simp only [fprev_eq, fnp_eq, ffrom_eq, k, d, hn.ne, Nat.reduceEqDiff, Nat.reduceMod, lt_irrefl, or_self, if_true, if_false] at h1 h2 ⊢
    --> h1 : (fstep n / 8 - 1) / 32 = fstep n / 8 / 32;  h2 : (fstep n / 8 - 1) % 32 + 1 = fstep n / 8 % 32
    --> ⊢ early (fstep n / 8 / 32) (fstep n / 8 % 32) (fsec n) x = ∑ x_1 ∈ range (fnsrc n), ∑ x_2 ∈ range (fnedge n x_1), ∑ x_3 ∈ range (fnq (fstep n / 8 / 32) + 2), late ((fstep n / 8 - 1) / 32) ((fstep n / 8 - 1) % 32) x_1 (back 0 ((fstep n / 8 - 1) / 32) ((fstep n / 8 - 1) % 32) x_1 (fell n x_1 x_2) (fsec n) x_3 x)
    rw [← h2, early_succ (d ▸ ok.lt (by simp [k])), h1]
    exact (sum_edges hn k rfl h2.symm _ fun h => of_eR fun z => h (sum_eq_zero fun _ _ => quad_eq_zero (by simp [back, eblock_eq, z]))).symm
  --> k : fkind (fstep n) = 1
  · obtain ⟨h1, h2⟩ := fprev_spec (k.trans_ne (by decide)) 0
    --> h1 : fprev (fstep n) 0 / 32 = fstep n / 256
    --> h2 : (fprev (fstep n) 0 % 32 + if fkind (fstep n) = 0 then 1 else 0) = fstep n / 8 % 32
    rw [k, if_neg one_ne_zero, add_zero] at h2
    --> h2 : fprev (fstep n) 0 % 32 = fstep n / 8 % 32
    rw [show fnsrc n = 1 by simp [fnsrc_eq, hn.ne, k], sum_range_one, single k.ge _ fun h => ?_, k, h1, h2, d, ffrom_eq, k]
    --> ⊢ (if 1 % 4 = 0 then early else late) (fstep n / 8 / 32) (fstep n / 8 % 32) (fsec n) x = (if 1 = 1 then early else late) (fstep n / 8 / 32) (fstep n / 8 % 32) (if 1 = 0 then 0 else fsec n) (back 1 (fstep n / 8 / 32) (fstep n / 8 % 32) (if 1 = 0 then 0 else fsec n) (fell n 0 0) (fsec n) 0 x)
    · exact late_eq (d ▸ ok.lt (by simp [k])) x
    --> h : fnedge n 0 = 0
    --> ⊢ … (fprev (fstep n) 0 / 32) (fprev (fstep n) 0 % 32) (ffrom n 0) (back (fkind (fstep n)) (fprev (fstep n) 0 / 32) (fprev (fstep n) 0 % 32) (ffrom n 0) (fell n 0 0) (fsec n) 0 x) = 0
    · rw [if_pos k]
      --> ⊢ early (fprev (fstep n) 0 / 32) (fprev (fstep n) 0 % 32) (ffrom n 0) … = 0
      exact quad_eq_zero (by simp [back, eblock_eq, ffrom_eq, k, sum_range_succ, eM_eq, pos (by simp [nin, k]) h k.ge])
  --> k : fkind (fstep n) = 4
  · obtain ⟨E, h1, h2, he⟩ : ∃ e, fstep n / 8 / 32 = e + 1 ∧ fstep n / 8 % 32 = 0 ∧ e < znel := ⟨fstep n / 256 - 1, by
      --> ⊢ fstep n / 8 / 32 = fstep n / 256 - 1 + 1 ∧ fstep n / 8 % 32 = 0 ∧ fstep n / 256 - 1 < znel
      have a := (fkind_spec _).2.2.1 k; have := fsteps_eq ▸ ok.1; clear * - a this t2; /-> a : fstep n % 256 < 2;  this : fstep n < 256 * znel + 2 -/ omega⟩
    have s : fnsrc n = ftop E ∧ nin (fstep n) = ftop E := by simp [fnsrc_eq, nin, hn.ne, k, d, h1, t2.not_ge]
    rw [k, h1, h2, s.1, if_pos rfl, early_zero (a := 0) (l := 0) he]
    --> ⊢ ∑ j ∈ range (ftop E), late E j (fsec n) (back 4 E j 0 0 (fsec n) 0 x) = ∑ u ∈ range (ftop E), ∑ e ∈ range (fnedge n u), ∑ p ∈ range (fnp n u e), (if 4 = 1 then early else late) (fprev (fstep n) u / 32) (fprev (fstep n) u % 32) (ffrom n u) (back 4 (fprev (fstep n) u / 32) (fprev (fstep n) u % 32) (ffrom n u) (fell n u e) (fsec n) p x)
    sum_pull u hu
    --> u : ℕ;  hu : u ∈ range (ftop E)  ⊢ late E u (fsec n) (back 4 E u 0 0 (fsec n) 0 x) = …
    rw [mem_range, ← s.2] at hu
    --> hu : u < nin (fstep n)
    obtain ⟨i1, i2, -⟩ := fprev_sum k hu
    --> i1 : fprev (fstep n) u / 32 + 1 = fstep n / 256;  i2 : fprev (fstep n) u % 32 = u
    replace pos := fun h => pos hu h (by simp [k])
    --> pos : fnedge n u = 0 → fspace (fprev (fstep n) u / 32) (fprev (fstep n) u % 32) (fsec n) = 0
    rw [Nat.succ.inj (i1.trans (d.trans h1)), i2] at pos ⊢
    --> pos : fnedge n u = 0 → fspace E u (fsec n) = 0
    --> ⊢ … = ∑ e ∈ range (fnedge n u), ∑ p ∈ range (fnp n u e), (if 4 = 1 then early else late) E u (ffrom n u) (back 4 E u (ffrom n u) (fell n u e) (fsec n) p x)
    rw [single (by simp [k]) _ fun h => ?_, ffrom_eq, k]
    --> ⊢ … = (if 4 = 1 then early else late) E u (if 4 = 0 then u else fsec n) (back 4 E u (if 4 = 0 then u else fsec n) (fell n u 0) (fsec n) 0 x)
    · unfold back; simp [eblock_eq]
    --> h : fnedge n u = 0
    --> ⊢ (if 4 = 1 then early else late) E u (ffrom n u) (back 4 E u (ffrom n u) (fell n u 0) (fsec n) 0 x) = 0
    · simp [ffrom_eq, k, late, quad, ave, lin, after_eq_zero (pos h)]

end

theorem upper {b : ℝ} (h : edag.Bounded 0 b) (neg : b < 0) (hy : fy = fun _ _ _ _ => 65536) : Upper fvalue := by
  let _ := cut le_rfl
  have v := good.value_le tiles zedge_pos le_rfl
  --> v : (value + alpha + (-alpha - fvalue)) * ⟪final Ch.S, final Ch.S⟫ ≤ ⟪final Ch.S, final Ch.H⟫
  rw [← add_sub_assoc, add_neg_cancel_right] at v
  --> v : (value - fvalue) * ⟪final Ch.S, final Ch.S⟫ ≤ ⟪final Ch.S, final Ch.H⟫
  refine (sub_neg.1 (neg_of_mul_neg_left (v.trans_lt (lt_of_le_of_lt ?_ neg)) real_inner_self_nonneg)).le
  --> ⊢ ⟪final Ch.S, final Ch.H⟫ ≤ b
  refine le_of_eq_of_le ?_ (h (step sol) fun n hn x => le_of_eq (congrArg _ (sum_congr rfl fun u hu =>
    sum_congr rfl fun e he => sum_congr rfl fun p _ => congrArg _ ?_)))
  swap
  --> n : ℕ;  hn : n < edag.nodes;  x : ℕ → ℕ → ℝ;  u : ℕ;  hu : u ∈ range (ensrc n);  e : ℕ
  --> he : e ∈ range (enedge n u);  p : ℕ;  x✝ : p ∈ range (fnp n u e)
  --> ⊢ sol (esrc n u) (edag.pull n u e p x) = step sol (edag.src n u) (edag.pull n u e p x)
  · suffices esrc n u < froot from (Nat.mod_two_eq_zero_or_one _).elim (sol_even hy this) fun t => (em _).elim (sol_start hy this) (sol_odd hy this t)
    --> ⊢ esrc n u < froot
    rw [esrc_eq]; split_ifs with r t
    --> r : n = froot  ⊢ fsrc n (u + 1) < froot
    exacts [by rw [r]; exact (root_src _).1, first.1, (fsrc_spec (e := e) ((Nat.le_of_lt_succ (hn.trans_eq fnodes_eq)).lt_of_ne r)
      (by simpa [ensrc_eq, r, t] using hu) (by simpa [enedge_eq, r, t] using he)).1]
  --> ⊢ ⟪final Ch.S, final Ch.H⟫ = step sol edag.root fun g c => if g = 0 ∧ c = 0 then 1 else 0
  have k (i) (h : i < 2) : fkind (256 * znel + i) = 4 ∧ (256 * znel + i) % 2 = i ∧ (256 * znel + i) / 8 / 32 = znel ∧ (256 * znel + i) / 8 % 32 = 0 :=
    ⟨(fkind_spec _).2.2.2 (by omega), by omega⟩
  obtain ⟨a1, a2, a3⟩ := root_src 1
  --> a1 : fsrc froot 1 < froot;  a2 : fstep (fsrc froot 1) = 256 * znel + if 1 = 1 then 1 else 0
  --> a3 : fsec (fsrc froot 1) = if 1 = 2 then 2 else 0
  obtain ⟨b1, b2, b3⟩ := root_src 2
  --> b1 : fsrc froot 2 < froot;  b2 : fstep (fsrc froot 2) = 256 * znel + if 2 = 1 then 1 else 0
  --> b3 : fsec (fsrc froot 2) = if 2 = 2 then 2 else 0
  simp only [if_true, if_false, Nat.reduceEqDiff] at a2 a3 b2 b3
  --> a2 : fstep (fsrc froot 1) = 256 * znel + 1;  a3 : fsec (fsrc froot 1) = 0
  --> b2 : fstep (fsrc froot 2) = 256 * znel + 0;  b3 : fsec (fsrc froot 2) = 2
  have o : eodd froot ≠ 0 := by simp [eodd_eq]
  simp only [step, edag_root, fstart_eq, ensrc_eq, enedge_eq, fnp_eq, fweight_eq, esrc_eq, true_or, if_true, if_false, sum_range_succ, sum_range_zero,
    pull_odd o facts.2.1 (if_pos rfl), o, egroups_eq, eang_eq, eblk_eq, zero_add, Nat.reduceAdd, a1.ne, b1.ne, sol, a2, a3, b2,
    k, Nat.reduceLT, one_ne_zero, Front.form, b3, avg, comb, fgroups_eq, fng_eq]
  have : mulv 1 0 (if · = 0 then 1 else 0) = (if · = 0 then 1 else 0) := by ext (_ | _) <;> simp [mulv_one, fbond_eq]
  simp [early, quad, ave, ↓lin_before, rest_apply, enter_zero, lin, this, outer, fnq_pos, fbond_eq, efacts.1, sum_ms_one, show range 5 = {0, 1, 2, 3, 4} from rfl,
    four, vecOf_vector b3, b2, fam_closed (t := 256 * znel) (k 0 two_pos).1, final, inner_add_right, inner_smul_right, norm_smul, mul_pow, ← mul_sum,
    real_inner_comm (closedState znel 0 0 0 .S)]
  ring

end
end Energy
end

section -- Fock.Counts
/-! From a lower bound in terms of the numbers of phonons of each angular momentum to `DualGap`. -/

open scoped RealInnerProductSpace

noncomputable section

namespace Fock

variable {D I : Type} [NormedAddCommGroup D] [InnerProductSpace ℝ D]

theorem dual_of_family (V : I → Submodule ℝ D) (top : ∀ x, x ∈ ⨆ i, V i)
    (orth : ∀ i j, i ≠ j → ∀ x ∈ V i, ∀ y ∈ V j, ⟪x, y⟫ = 0) {B W : D →ₗ[ℝ] D} {b w : I → ℝ}
    (hB : ∀ i, ∀ x ∈ V i, B x = b i • x) (hW : ∀ i, ∀ x ∈ V i, W x = w i • x) (h : ∀ i, 0 ≤ b i ∧ 1 ≤ w i * b i)
    (r η : D) : 0 ≤ ⟪r, W r⟫ + 2 * ⟪r, η⟫ + ⟪η, B η⟫ := by
  classical
  choose f h1 h2 using fun x => (Submodule.mem_iSup_iff_exists_finsupp V x).1 (top x)
  --> f : D → I →₀ D;  h1 : ∀ (x : D) (i : I), (f x) i ∈ V i
  --> h2 : ∀ (x : D), ((f x).sum fun _i xi => xi) = x
  obtain ⟨s, hr, hη⟩ : ∃ s : Finset I, ∑ i ∈ s, f r i = r ∧ ∑ i ∈ s, f η i = η := by
    refine ⟨(f r).support ∪ (f η).support, ?_, ?_⟩ <;>
      exact (Finsupp.sum_of_support_subset _ (by simp) (fun _ x => x) fun _ _ => rfl).symm.trans (h2 _)
  have key {x y} (hx : ∑ i ∈ s, f x i = x) (hy : ∑ i ∈ s, f y i = y) {A : D →ₗ[ℝ] D} {a : I → ℝ}
      (hA : ∀ i, ∀ x ∈ V i, A x = a i • x) : ⟪x, A y⟫ = ∑ i ∈ s, a i * ⟪f x i, f y i⟫ := by
    conv_lhs => rw [← hx, ← hy, sum_inner]
    --> ⊢ ∑ i ∈ s, ⟪(f x) i, A (∑ i ∈ s, (f y) i)⟫ = ∑ i ∈ s, a i * ⟪(f x) i, (f y) i⟫
    refine Finset.sum_congr rfl fun i hi => ?_
    --> i : I;  hi : i ∈ s  ⊢ ⟪(f x) i, A (∑ i ∈ s, (f y) i)⟫ = a i * ⟪(f x) i, (f y) i⟫
    simp only [map_sum, hA _ _ (h1 _ _), inner_sum, inner_smul_right]
    --> ⊢ ∑ x_1 ∈ s, a x_1 * ⟪(f x) i, (f y) x_1⟫ = a i * ⟪(f x) i, (f y) i⟫
    exact Finset.sum_eq_single_of_mem i hi fun j _ hj => by rw [orth i j hj.symm _ (h1 _ _) _ (h1 _ _), mul_zero]
  rw [key hr hr hW, key hη hη hB, show ⟪r, η⟫ = _ from key hr hη (A := .id) (a := fun _ => 1) (by simp),
    Finset.mul_sum, ← Finset.sum_add_distrib, ← Finset.sum_add_distrib]
  --> ⊢ 0 ≤ ∑ x ∈ s, (w x * ⟪(f r) x, (f r) x⟫ + 2 * (1 * ⟪(f r) x, (f η) x⟫) + b x * ⟪(f η) x, (f η) x⟫)
  exact Finset.sum_nonneg fun i _ => by simpa using dual_const (h i).1 (h i).2 (f r i) (f η i)

/-- Bessel's inequality inside the range of an orthogonal projection. -/
theorem sum_norm_ann_sq_le_dΓ {p : D →ₗ[ℝ] D} (h1 : ∀ f g, ⟪p f, g⟫ = ⟪f, p g⟫) (h2 : ∀ f, p (p f) = p f) {e : I → D}
    (he : Orthonormal ℝ e) (s : Finset I) (hp : ∀ i ∈ s, p (e i) = e i) (φ : Fock D) :
    ∑ i ∈ s, ‖ann (e i) φ‖ ^ 2 ≤ ⟪φ, dΓ p φ⟫ := by
  obtain ⟨m, u, hd, -, ha⟩ := exists_density φ
  --> m : ℕ;  u : Fin m → D;  hd : ∀ (A : D →ₗ[ℝ] D), ⟪φ, (dΓ A) φ⟫ = ∑ i, ⟪u i, A (u i)⟫
  --> ha : ∀ (f g : D), ⟪(ann f) φ, (ann g) φ⟫ = ∑ i, ⟪f, u i⟫ * ⟪g, u i⟫
  simp only [← real_inner_self_eq_norm_sq, ha, hd]
  --> ⊢ ∑ x ∈ s, ∑ i, ⟪e x, u i⟫ * ⟪e x, u i⟫ ≤ ∑ i, ⟪u i, p (u i)⟫
  rw [Finset.sum_comm]
  --> ⊢ ∑ y, ∑ x ∈ s, ⟪e x, u y⟫ * ⟪e x, u y⟫ ≤ ∑ i, ⟪u i, p (u i)⟫
  refine Finset.sum_le_sum fun a _ => ?_
  --> a : Fin m;  x✝ : a ∈ Finset.univ  ⊢ ∑ x ∈ s, ⟪e x, u a⟫ * ⟪e x, u a⟫ ≤ ⟪u a, p (u a)⟫
  rw [← h2, ← h1, real_inner_self_eq_norm_sq]
  --> ⊢ ∑ x ∈ s, ⟪e x, u a⟫ * ⟪e x, u a⟫ ≤ ‖p (u a)‖ ^ 2
  refine le_trans (Finset.sum_le_sum fun i hi => ?_) (he.sum_inner_products_le _)
  --> i : I;  hi : i ∈ s  ⊢ ⟪e i, u a⟫ * ⟪e i, u a⟫ ≤ ‖⟪e i, p (u a)⟫‖ ^ 2
  rw [← h1, hp i hi, Real.norm_eq_abs, sq_abs, sq]

section counted
variable [Fintype I] [DecidableEq I] {p : I → D →ₗ[ℝ] D}

variable (p) in
/-- States with `m i` phonons in the range of `p i`. -/
def counted (m : I → ℕ) : Submodule ℝ (Fock D) where
  carrier := {φ | (∀ i, dΓ (p i) φ = (m i : ℝ) • φ) ∧ (∀ b, fN b φ = b (∑ i, m i) • φ) ∧
    ∀ (y : I → ℝ) (x : D →ₗ[ℝ] D), (∀ i f, x (p i f) = y i • p i f) → Γ x φ = (∏ i, y i ^ m i) • φ}
  zero_mem' := by simp
  add_mem' h k := ⟨by simp [h.1, k.1], by simp [h.2.1, k.2.1], fun y x e => by simp [h.2.2 y x e, k.2.2 y x e]⟩
  smul_mem' c _ h := ⟨by simp [h.1, smul_comm c], by simp [h.2.1, smul_comm c], fun y x e => by simp [h.2.2 y x e, smul_comm c]⟩

theorem mem_iSup_counted (orth : ∀ i j f, p i (p j f) = if i = j then p j f else 0) (top : ∀ f, ∑ i, p i f = f)
    (φ : Fock D) : φ ∈ ⨆ m, counted p m := by
  induction φ with
  --> ⊢ vac ∈ ⨆ m, counted p m
  | vac => exact Submodule.mem_iSup_of_mem 0 ⟨by simp, by simp, by simp⟩
  --> h : φ✝ ∈ ⨆ m, counted p m;  k : ψ✝ ∈ ⨆ m, counted p m  ⊢ φ✝ + ψ✝ ∈ ⨆ m, counted p m
  | add _ _ h k => exact add_mem h k
  --> c : ℝ;  h : φ✝ ∈ ⨆ m, counted p m  ⊢ c • φ✝ ∈ ⨆ m, counted p m
  | smul c _ h => exact Submodule.smul_mem _ c h
  | cre g φ h =>
    --> g : D;  h : φ ∈ ⨆ m, counted p m  ⊢ (cre g) φ ∈ ⨆ m, counted p m
    rw [← top g, cre_sum]
    --> ⊢ ∑ i, (cre ((p i) g)) φ ∈ ⨆ m, counted p m
    refine sum_mem fun j _ => Submodule.mem_comap.1 (iSup_le (α := Submodule ℝ (Fock D)) (fun m ψ k => ?_) h)
    --> j : I;  x✝ : j ∈ Finset.univ;  m : I → ℕ;  ψ : Fock D;  k : ψ ∈ counted p m
    --> ⊢ ψ ∈ Submodule.comap (cre ((p j) g)) (⨆ m, counted p m)
    refine Submodule.mem_comap.2 (Submodule.mem_iSup_of_mem (fun i => m i + if i = j then 1 else 0)
      ⟨fun i => ?_, fun b => ?_, fun y x e => ?_⟩)
    --> i : I
    --> ⊢ (dΓ (p i)) ((cre ((p j) g)) ψ) = ↑((fun i => m i + if i = j then 1 else 0) i) • (cre ((p j) g)) ψ
    · rw [dΓ_cre, k.1, orth]; /-> ⊢ (cre ((p j) g)) (↑(m i) • ψ) + (cre (if i = j then (p j) g else 0)) ψ = … -/ by_cases h : i = j <;> simp [h, add_smul]
    --> b : ℕ → ℝ
    --> ⊢ (fN b) ((cre ((p j) g)) ψ) = b (∑ i, (fun i => m i + if i = j then 1 else 0) i) • (cre ((p j) g)) ψ
    · simp [k.2.1, Finset.sum_add_distrib]
    --> y : I → ℝ;  x : D →ₗ[ℝ] D;  e : ∀ (i : I) (f : D), x ((p i) f) = y i • (p i) f
    --> ⊢ (Γ x) ((cre ((p j) g)) ψ) = (∏ i, y i ^ (fun i => m i + if i = j then 1 else 0) i) • (cre ((p j) g)) ψ
    · simp only [pow_add, Finset.prod_mul_distrib]; /-> ⊢ (Γ x) ((cre ((p j) g)) ψ) = ((∏ x, y x ^ m x) * ∏ x, y x ^ if x = j then 1 else 0) • (cre ((p j) g)) ψ -/ simp [k.2.2 y x e, e, mul_smul]

omit [DecidableEq I] in
theorem inner_counted (symm : ∀ i f g, ⟪p i f, g⟫ = ⟪f, p i g⟫) (m m' : I → ℕ) (h : m ≠ m') (φ) (h1 : φ ∈ counted p m) (ψ)
    (h2 : ψ ∈ counted p m') : ⟪φ, ψ⟫ = 0 := by
  obtain ⟨i, hi⟩ := Function.ne_iff.1 h
  --> i : I;  hi : m i ≠ m' i
  simpa [h1.1, h2.1, inner_smul_left, inner_smul_right, hi] using inner_dΓ_left (symm i) φ ψ

end counted

variable {Λ : ℝ} {E W : Type} [NormedAddCommGroup E] [InnerProductSpace ℝ E] [CompleteSpace E] [Fintype W]

/-- `m l` counts the phonons of angular momentum `l < n`, and `m n` all others. -/
structure HasCounts (n : ℕ) (m : ℕ → ℕ) (φ : Fock (Dom Λ E)) : Prop where
  dΓ : ∀ l < n, dΓ (projL l) φ = (m l : ℝ) • φ
  fN : ∀ b, fN b φ = b (∑ l ∈ Finset.range (n + 1), m l) • φ
  Γ : ∀ y, Γ (weightL n y) φ = (∏ l ∈ Finset.range (n + 1), y l ^ m l) • φ

variable {F : Fin 3 → Dom Λ E} {c : ℝ} {n : ℕ} {γ : W → ℝ} {y : W → ℕ → ℝ}

theorem DualGap.of_eigen (B : Fock (Dom Λ E) →ₗ[ℝ] Fock (Dom Λ E)) (b : (ℕ → ℕ) → ℝ) (ℓ : Fock (Dom Λ E) →ₗ[ℝ] ℝ)
    (gap : ∀ η, Γ par η = η → ℓ η = 0 → ⟪η, B η⟫ ≤ ⟪η, Ham F η⟫ + c * ‖η‖ ^ 2)
    (hB : ∀ m φ, HasCounts n m φ → B φ = b m • φ)
    (h : ∀ m, 0 ≤ b m ∧ 1 ≤ (∑ w, γ w * ∏ l ∈ Finset.range (n + 1), y w l ^ m l) * b m) :
    DualGap F c (∑ w, γ w • Γ (weightL n (y w))) := by
  refine ⟨ℓ, fun η h1 h2 r => ?_⟩
  --> η : Fock (Dom Λ E);  h1 : (Γ par) η = η;  h2 : ℓ η = 0;  r : Fock (Dom Λ E)
  --> ⊢ 0 ≤ ⟪r, (∑ w, γ w • Γ (weightL n (y w))) r⟫ + 2 * ⟪r, η⟫ + (⟪η, (Ham F) η⟫ + c * ‖η‖ ^ 2)
  obtain ⟨p, p1, p2⟩ : ∃ p : Fin (n + 1) → Dom Λ E →ₗ[ℝ] Dom Λ E, (∀ l : Fin n, p l.castSucc = projL l) ∧
      ∀ f, p (.last n) f = f - ∑ l : Fin n, projL l f :=
    ⟨Fin.snoc (fun l => projL l) (.id - ∑ l : Fin n, projL l), by simp, by simp⟩
  have orth (i j f) : p i (p j f) = if i = j then p j f else 0 := by
    cases i using Fin.lastCases <;> cases j using Fin.lastCases <;>
      simp [p1, p2, projL_projL, Fin.val_inj, (Fin.castSucc_ne_last _).symm]
  have wt (y) (i : Fin (n + 1)) (f) : weightL n y (p i f) = y i • p i f := by
    cases i using Fin.lastCases <;> simp [weightL, Finset.sum_range, ← p1, orth, ← add_smul]
  choose M hM using Fin.val_injective.surjective_comp_right (α := Fin (n + 1)) (γ := ℕ)
  --> M : (Fin (n + 1) → ℕ) → ℕ → ℕ;  hM : ∀ (b : Fin (n + 1) → ℕ), (fun g => g ∘ Fin.val) (M b) = b
  simp only [funext_iff, Function.comp_apply] at hM
  --> hM : ∀ (b : Fin (n + 1) → ℕ) (x : Fin (n + 1)), M b ↑x = b x
  grw [← gap η h1 h2]
  --> ⊢ 0 ≤ ⟪r, (∑ w, γ w • Γ (weightL n (y w))) r⟫ + 2 * ⟪r, η⟫ + ⟪η, B η⟫
  refine dual_of_family (counted p) (mem_iSup_counted orth (by simp [Fin.sum_univ_castSucc, p1, p2]))
    (inner_counted fun i f g => by
      --> i : Fin (n + 1);  f g : Dom Λ E  ⊢ ⟪(p i) f, g⟫ = ⟪f, (p i) g⟫
      cases i using Fin.lastCases <;> simp only [p1, p2, inner_sub_left, inner_sub_right, sum_inner, inner_sum, inner_projL_left])
    (fun m φ k => hB _ φ ⟨fun l hl => ?_, ?_, fun y => ?_⟩) (fun m φ k => ?_) (fun m => h (M m)) r η
  --> m : Fin (n + 1) → ℕ;  φ : Fock (Dom Λ E);  k : φ ∈ counted p m;  l : ℕ;  hl : l < n
  --> ⊢ (dΓ (projL l)) φ = ↑(M m l) • φ
  · rw [← p1 ⟨l, hl⟩, k.1, ← hM m]; /-> ⊢ ↑(M m ↑⟨l, hl⟩.castSucc) • φ = ↑(M m l) • φ -/ rfl
  --> m : Fin (n + 1) → ℕ;  φ : Fock (Dom Λ E);  k : φ ∈ counted p m
  --> ⊢ ∀ (b : ℕ → ℝ), (fN b) φ = b (∑ l ∈ Finset.range (n + 1), M m l) • φ
  · simpa only [Finset.sum_range, hM] using k.2.1
  --> h : ∀ (m : ℕ → ℕ), 0 ≤ b m ∧ 1 ≤ (∑ w, γ w * ∏ l ∈ Finset.range (n + 1), y✝ w l ^ m l) * b m
  --> m : Fin (n + 1) → ℕ;  φ : Fock (Dom Λ E);  k : φ ∈ counted p m;  y : ℕ → ℝ
  --> ⊢ (Γ (weightL n y)) φ = (∏ l ∈ Finset.range (n + 1), y l ^ M m l) • φ
  · simp only [Finset.prod_range, hM, k.2.2 _ _ (wt _)]
  --> m : Fin (n + 1) → ℕ;  φ : Fock (Dom Λ E);  k : φ ∈ counted p m
  --> ⊢ (∑ w, γ w • Γ (weightL n (y w))) φ = (∑ w, γ w * ∏ l ∈ Finset.range (n + 1), y w l ^ M m l) • φ
  · simp [k.2.2 _ _ (wt _), Finset.sum_smul, smul_smul, Finset.prod_range, hM]

theorem DualGap.of_counts (b : ℕ → ℝ) (g : ℕ → ℕ → ℝ) (ℓ : Fock (Dom Λ E) →ₗ[ℝ] ℝ) (gap : ∀ η, Γ par η = η → ℓ η = 0 →
      ⟪η, fN b η⟫ - ∑ l ∈ Finset.range n, ⟪η, fN (g l) (dΓ (projL l) η)⟫ ≤ ⟪η, Ham F η⟫ + c * ‖η‖ ^ 2)
    (h : ∀ (m : ℕ → ℕ) N B, N = ∑ l ∈ Finset.range (n + 1), m l → B = b N - ∑ l ∈ Finset.range n, g l N * m l →
      0 ≤ B ∧ 1 ≤ (∑ w, γ w * ∏ l ∈ Finset.range (n + 1), y w l ^ m l) * B) :
    DualGap F c (∑ w, γ w • Γ (weightL n (y w))) := by
  refine .of_eigen (fN b - ∑ l ∈ Finset.range n, fN (g l) ∘ₗ dΓ (projL l)) _ ℓ ?_ (fun m φ k => ?_) fun m => h m _ _ rfl rfl
  --> ⊢ ∀ (η : Fock (Dom Λ E)), (Γ par) η = η → ℓ η = 0 → ⟪η, (fN b - ∑ l ∈ Finset.range n, fN (g l) ∘ₗ dΓ (projL l)) η⟫ ≤ ⟪η, (Ham F) η⟫ + c * ‖η‖ ^ 2
  · simpa only [LinearMap.sub_apply, LinearMap.sum_apply, LinearMap.comp_apply, inner_sub_right, inner_sum] using gap
  --> m : ℕ → ℕ;  φ : Fock (Dom Λ E);  k : HasCounts n m φ
  --> ⊢ (fN b - ∑ l ∈ Finset.range n, fN (g l) ∘ₗ dΓ (projL l)) φ = (b (∑ l ∈ Finset.range (n + 1), m l) - ∑ l ∈ Finset.range n, g l (∑ l ∈ Finset.range (n + 1), m l) * ↑(m l)) • φ
  · simp [Finset.sum_range (n := n), k.1, k.2, sub_smul, Finset.sum_smul, smul_smul, mul_comm]

omit [CompleteSpace E] in
theorem cvec_eq_mode (e : E) {w : C(Problem.Momentum, ℝ)} {f : ℝ → ℝ} (h : ∀ k, w k = f ‖k‖) :
    SU2.Rad f ∧ cvec Λ e w = (√(4 * Real.pi) / 3) • SU2.mode Λ e f 0 0 := by
  have hf : SU2.Rad f := ⟨fun Λ => by simpa only [← h] using memLp_ballVol w.continuous ⊤ Λ⟩
  rw [SU2.mode, SU2.sd_zero, one_smul, map_smul, ← inv_div, inv_smul_smul₀ (by positivity), SU2.mulY,
    mul_vec e (hf.mul_Y 0 0) memLp_vfun, cvec_apply]
  --> ⊢ SU2.Rad f ∧ (vec Λ e fun k => w k * vfun k) = vec Λ e fun k => f ‖k‖ * SU2.Y 0 0 k * vfun k
  simpa [h]

end Fock
end
end

section -- Fock.LYGap
/-! The Lieb-Yamazaki gap, by a Bogoliubov transformation. A fallback for the certified gap. -/

open scoped RealInnerProductSpace
open Filter Topology

noncomputable section

namespace Fock

section abstract
variable {D : Type} [NormedAddCommGroup D] [InnerProductSpace ℝ D] {e : Fin 3 → D}
  {H : Type} [NormedAddCommGroup H] [InnerProductSpace ℝ H] [CompleteSpace H]

theorem summable_pw_pair (he : ∀ j, ‖e j‖ = 1) {t : ℝ} (ht : |t| < 1 / 6) {C : Fock D →ₗ[ℝ] Fock D}
    (hC : ∀ φ, C φ = t • ∑ j, cre (e j) (cre (e j) φ)) (φ : Fock D) : Summable fun n => ‖pw C n φ‖ := by
  obtain ⟨d, h⟩ := exists_few φ
  --> d : ℕ;  h : Few d φ
  have few (n) : Few (d + 2 * n) (pw C n φ) := by
    induction n with
    --> ⊢ Few (d + 2 * 0) ((pw C 0) φ)
    | zero => exact h
    --> ih : Few (d + 2 * n) ((pw C n) φ)  ⊢ Few (d + 2 * (n + 1)) ((pw C (n + 1)) φ)
    | succ n ih => intro m hm; /-> m : ℕ;  hm : d + 2 * (n + 1) ≤ m  ⊢ (proj m) ((pw C (n + 1)) φ) = 0 -/ simp [pw_succ, hC, ((ih.cre _).cre _) m hm]
  have b {d ψ} (h : Few d ψ) (j) : ‖cre (e j) (cre (e j) ψ)‖ ≤ (d + 1) * ‖ψ‖ := by
    refine le_of_sq_le_sq ?_ (by positivity)
    --> ⊢ ‖(cre (e j)) ((cre (e j)) ψ)‖ ^ 2 ≤ ((↑d + 1) * ‖ψ‖) ^ 2
    grw [(h.cre _).norm_cre_sq_le, (h.mono d.le_succ).norm_cre_sq_le, he]
    --> ⊢ 1 ^ 2 * (↑(d + 1) * (1 ^ 2 * (↑d.succ * ‖ψ‖ ^ 2))) ≤ ((↑d + 1) * ‖ψ‖) ^ 2
    push_cast; /-> ⊢ 1 ^ 2 * ((↑d + 1) * (1 ^ 2 * ((↑d + 1) * ‖ψ‖ ^ 2))) ≤ ((↑d + 1) * ‖ψ‖) ^ 2 -/ linarith
  refine summable_of_ratio_norm_eventually_le (r := 1 / 2 + 3 * |t|) (by linarith) ?_
  --> ⊢ ∀ᶠ (n : ℕ) in atTop, ‖‖(pw C (n + 1)) φ‖‖ ≤ (1 / 2 + 3 * |t|) * ‖‖(pw C n) φ‖‖
  filter_upwards [(tendsto_natCast_atTop_atTop.const_mul_atTop (sub_pos.2 ht)).eventually_ge_atTop (|t| * d)] with n hn
  --> n : ℕ;  hn : |t| * ↑d ≤ (1 / 6 - |t|) * ↑n
  rw [norm_norm, norm_norm, pw_succ, norm_smul_of_nonneg (by positivity), inv_mul_le_iff₀ (by positivity), hC, norm_smul]
  --> ⊢ ‖t‖ * ‖∑ j, (cre (e j)) ((cre (e j)) ((pw C n) φ))‖ ≤ (↑n + 1) * ((1 / 2 + 3 * |t|) * ‖(pw C n) φ‖)
  grw [norm_sum_le_of_le _ fun j _ => b (few n) j, Fin.sum_univ_three, Real.norm_eq_abs]
  --> ⊢ |t| * ((↑(d + 2 * n) + 1) * ‖(pw C n) φ‖ + (↑(d + 2 * n) + 1) * ‖(pw C n) φ‖ + (↑(d + 2 * n) + 1) * ‖(pw C n) φ‖) ≤ …
  push_cast
  --> ⊢ |t| * ((↑d + 2 * ↑n + 1) * ‖(pw C n) φ‖ + (↑d + 2 * ↑n + 1) * ‖(pw C n) φ‖ + (↑d + 2 * ↑n + 1) * ‖(pw C n) φ‖) ≤ …
  linarith [mul_le_mul_of_nonneg_right hn (norm_nonneg (pw C n φ)), norm_nonneg (pw C n φ)]

theorem exists_squeeze (J : Fock D →ₗᵢ[ℝ] H) (he : Orthonormal ℝ e) {p : D →ₗ[ℝ] D} (hp : ∀ g, p g = ∑ j, ⟪e j, g⟫ • e j)
    {θ μ : ℝ} (hθ : |θ| < 1 / 3) (hμ : μ ≠ 0) (h : μ ^ 2 + θ ^ 2 = 1) :
    ∃ (Z : ℝ) (W : ℕ → Fock D → Fock D) (V : Fock D →ₗ[ℝ] H), 0 < Z ∧
    (∀ φ ψ, ⟪V φ, V ψ⟫ = Z * ⟪φ, ψ⟫) ∧ (∀ φ, Tendsto (fun m => J (W m φ)) atTop (𝓝 (V φ))) ∧
    (∀ j φ, Tendsto (fun m => J (ann (e j) (W m φ))) atTop (𝓝 (V (μ⁻¹ • (ann (e j) φ + θ • cre (e j) φ))))) ∧
    (∀ A : D →ₗ[ℝ] D, (∀ f g, ⟪A f, g⟫ = ⟪f, A g⟫) → (∀ j, A (e j) = 0) → ∀ m φ, dΓ A (W m φ) = W m (dΓ A φ)) ∧
    ∀ U : D →ₗ[ℝ] D, (∀ f g, ⟪U f, g⟫ = ⟪f, U g⟫) → (∀ j, U (e j) = e j) ∨ (∀ j, U (e j) = -e j) →
      ∀ m φ, Γ U (W m φ) = W m (Γ U φ) := by
  have ee := orthonormal_iff_ite.1 he
  --> ee : ∀ (i j : Fin 3), ⟪e i, e j⟫ = if i = j then 1 else 0
  have pe (j) : p (e j) = e j := by simp [hp, ee]
  have pp (g) : p (p g) = p g := by rw [hp g]; /-> ⊢ p (∑ j, ⟪e j, g⟫ • e j) = ∑ j, ⟪e j, g⟫ • e j -/ simp [pe]
  have ps (f g) : ⟪p f, g⟫ = ⟪f, p g⟫ := by
    simp only [hp, sum_inner, inner_sum, real_inner_smul_left, inner_smul_right, real_inner_comm f, mul_comm]
  obtain ⟨C, hC⟩ : ∃ C : Fock D →ₗ[ℝ] Fock D, ∀ φ, C φ = (θ / 2) • ∑ j, cre (e j) (cre (e j) φ) :=
    ⟨(θ / 2) • ∑ j, cre (e j) ∘ₗ cre (e j), by simp⟩
  have C1 (g φ) : cre g (C φ) = C (cre g φ) := by simp [hC, cre_comm g]
  have C2 (g φ) : ann g (C φ) = C (ann g φ) + cre (θ • p g) φ := by
    simp [hC, hp, Fin.sum_univ_three, real_inner_comm g]; module
  obtain ⟨τ, τ0, τ1⟩ := exists_fold vac (fun g : D => cre g + (μ - 1) • cre (p g) - (θ / μ) • ann (p g))
    (fun _ _ _ => by simp; module) (fun _ _ _ => by simp; module) fun f g _ => by
      --> f g : D;  x✝ : Fock D
      --> ⊢ (cre f + (μ - 1) • cre (p f) - (θ / μ) • ann (p f)) ((cre g + (μ - 1) • cre (p g) - (θ / μ) • ann (p g)) x✝) = (cre g + (μ - 1) • cre (p g) - (θ / μ) • ann (p g)) ((cre f + (μ - 1) • cre (p f) - (θ / μ) • ann (p f)) x✝)
      have : ⟪g, p f⟫ = ⟪f, p g⟫ := by rw [real_inner_comm, ps]
      simp [cre_comm f, cre_comm (p f) g, cre_comm (p f) (p g), ann_comm (p f), ps, pp, this]; module
  --> τ : Fock D →ₗ[ℝ] Fock D;  τ0 : τ vac = vac
  --> τ1 : ∀ (g : D) (φ : Fock D), τ ((cre g) φ) = (cre g + (μ - 1) • cre (p g) - (θ / μ) • ann (p g)) (τ φ)
  have τ2 (g φ) : ann g (τ φ) = τ (ann g φ + (μ - 1) • ann (p g) φ) := by
    clear * - τ0 τ1 ps pp
    induction φ <;> simp [*, ann_comm g (p _)] <;> module
  obtain ⟨X, ne, h0, der⟩ := exists_exp C J (summable_pw_pair he.1 (by rw [abs_div, abs_two]; linarith) hC)
    (by simp [hC, inner_smul_right, inner_sum, inner_cre_right])
  --> X : Fock D →ₗ[ℝ] H;  ne : X vac ≠ 0
  --> h0 : ∀ (φ : Fock D), Tendsto (fun m => J (expTo C m φ)) atTop (𝓝 (X φ))
  --> der : ∀ {L K : Fock D →ₗ[ℝ] Fock D}, (∀ (φ : Fock D), L (C φ) = C (L φ) + K φ) → (∀ (φ : Fock D), K (C φ) = C (K φ)) → ∀ {φ ψ : Fock D}, L φ + K φ = ψ → Tendsto (fun m => J (L (expTo C m φ))) atTop (𝓝 (X ψ))
  have h2 (g φ) := der (C2 g) (C1 _) (φ := φ) rfl
  --> h2 : ∀ (g : D) (φ : Fock D), Tendsto (fun m => J ((ann g) (expTo C m φ))) atTop (𝓝 (X ((ann g) φ + (cre (θ • p g)) φ)))
  have adj (g φ ψ) : ⟪X (cre g φ), X ψ⟫ = ⟪X φ, X (ann g ψ)⟫ + θ * ⟪X φ, X (cre (p g) ψ)⟫ := by
    have a := (h0 (cre g φ)).inner (𝕜 := ℝ) (h0 ψ)
    --> a : Tendsto (fun t => ⟪J (expTo C t ((cre g) φ)), J (expTo C t ψ)⟫) atTop (𝓝 ⟪X ((cre g) φ), X ψ⟫)
    have b := (h0 φ).inner (𝕜 := ℝ) (h2 g ψ)
    --> b : Tendsto (fun t => ⟪J (expTo C t φ), J ((ann g) (expTo C t ψ))⟫) atTop (𝓝 ⟪X φ, X ((ann g) ψ + (cre (θ • p g)) ψ)⟫)
    simp only [J.inner_map_map, ← expTo_comm C (C1 g), inner_cre_left] at a b
    --> a : Tendsto (fun t => ⟪expTo C t φ, (ann g) (expTo C t ψ)⟫) atTop (𝓝 ⟪X ((cre g) φ), X ψ⟫)
    --> b : Tendsto (fun t => ⟪expTo C t φ, (ann g) (expTo C t ψ)⟫) atTop (𝓝 ⟪X φ, X ((ann g) ψ + (cre (θ • p g)) ψ)⟫)
    simpa [inner_add_right, inner_smul_right] using tendsto_nhds_unique a b
  refine ⟨_, fun m φ => expTo C m (τ φ), X ∘ₗ τ, ?_, inner_of_adjoint (X ∘ₗ τ) fun g φ ψ => ?_, fun φ => h0 _,
    fun j φ => der (C2 _) (C1 _) ?_, fun A hA k m φ => ?_, fun U hU k m φ => ?_⟩
  --> ⊢ 0 < ⟪(X ∘ₗ τ) vac, (X ∘ₗ τ) vac⟫
  · rwa [real_inner_self_pos, LinearMap.comp_apply, τ0]
  --> g : D;  φ ψ : Fock D  ⊢ ⟪(X ∘ₗ τ) ((cre g) φ), (X ∘ₗ τ) ψ⟫ = ⟪(X ∘ₗ τ) φ, (X ∘ₗ τ) ((ann g) ψ)⟫
  · have a := adj g (τ φ) (τ ψ)
    --> a : ⟪X ((cre g) (τ φ)), X (τ ψ)⟫ = ⟪X (τ φ), X ((ann g) (τ ψ))⟫ + θ * ⟪X (τ φ), X ((cre (p g)) (τ ψ))⟫
    have b := adj (p g) (τ φ) (τ ψ)
    --> b : ⟪X ((cre (p g)) (τ φ)), X (τ ψ)⟫ = ⟪X (τ φ), X ((ann (p g)) (τ ψ))⟫ + θ * ⟪X (τ φ), X ((cre (p (p g))) (τ ψ))⟫
    have c := adj (p g) (τ ψ) (τ φ)
    --> c : ⟪X ((cre (p g)) (τ ψ)), X (τ φ)⟫ = ⟪X (τ ψ), X ((ann (p g)) (τ φ))⟫ + θ * ⟪X (τ ψ), X ((cre (p (p g))) (τ φ))⟫
    rw [real_inner_comm, real_inner_comm _ (X (τ ψ)), real_inner_comm _ (X (τ ψ))] at c
    --> c : ⟪X (τ φ), X ((cre (p g)) (τ ψ))⟫ = ⟪X ((ann (p g)) (τ φ)), X (τ ψ)⟫ + θ * ⟪X ((cre (p (p g))) (τ φ)), X (τ ψ)⟫
    simp only [LinearMap.comp_apply, τ1, τ2 _ ψ, pp, LinearMap.add_apply, LinearMap.sub_apply, LinearMap.smul_apply, map_add,
      map_sub, map_smul, inner_add_left, inner_sub_left, inner_add_right, real_inner_smul_left, inner_smul_right] at a b c ⊢
    --> a : ⟪X ((cre g) (τ φ)), X (τ ψ)⟫ = ⟪X (τ φ), X (τ ((ann g) ψ))⟫ + (μ - 1) * ⟪X (τ φ), X (τ ((ann (p g)) ψ))⟫ + …
    --> b : ⟪X ((cre (p g)) (τ φ)), X (τ ψ)⟫ = ⟪X (τ φ), X (τ ((ann (p g)) ψ))⟫ + (μ - 1) * ⟪X (τ φ), X (τ ((ann (p g)) ψ))⟫ + θ * ⟪X (τ φ), X ((cre (p g)) (τ ψ))⟫
    --> c : ⟪X (τ φ), X ((cre (p g)) (τ ψ))⟫ = ⟪X ((ann (p g)) (τ φ)), X (τ ψ)⟫ + θ * ⟪X ((cre (p g)) (τ φ)), X (τ ψ)⟫
    --> ⊢ ⟪X ((cre g) (τ φ)), X (τ ψ)⟫ + (μ - 1) * ⟪X ((cre (p g)) (τ φ)), X (τ ψ)⟫ - θ / μ * ⟪X ((ann (p g)) (τ φ)), X (τ ψ)⟫ = ⟪X (τ φ), X (τ ((ann g) ψ))⟫
    linear_combination (norm := (field_simp; ring)) a + (μ⁻¹ - 1) * b + θ / μ * c + ⟪X (cre (p g) (τ φ)), X (τ ψ)⟫ / μ * h
  --> j : Fin 3;  φ : Fock D
  --> ⊢ (ann (e j)) (τ φ) + (cre (θ • p (e j))) (τ φ) = τ (μ⁻¹ • ((ann (e j)) φ + θ • (cre (e j)) φ))
  · simp [τ1, τ2, pe]
    --> ⊢ τ ((ann (e j)) φ) + (μ - 1) • τ ((ann (e j)) φ) + θ • (cre (e j)) (τ φ) = μ⁻¹ • τ ((ann (e j)) φ) + μ⁻¹ • θ • ((cre (e j)) (τ φ) + (μ - 1) • (cre (e j)) (τ φ) - ((θ / μ) • τ ((ann (e j)) φ) + (θ / μ) • (μ - 1) • τ ((ann (e j)) φ)))
    match_scalars <;> field_simp <;> first | linarith | linear_combination μ * h
  --> A : D →ₗ[ℝ] D;  hA : ∀ (f g : D), ⟪A f, g⟫ = ⟪f, A g⟫;  k : ∀ (j : Fin 3), A (e j) = 0;  m : ℕ
  --> φ : Fock D  ⊢ (dΓ A) ((fun m φ => expTo C m (τ φ)) m φ) = (fun m φ => expTo C m (τ φ)) m ((dΓ A) φ)
  · simp only [expTo_comm C (L := dΓ A) (by simp [hC, k])]
    --> ⊢ expTo C m ((dΓ A) (τ φ)) = expTo C m (τ ((dΓ A) φ))
    have a (g) : A (p g) = 0 := by simp [hp, k]
    have b (g) : p (A g) = 0 := by simp [hp, ← hA, k]
    congr 1
    --> ⊢ (dΓ A) (τ φ) = τ ((dΓ A) φ)
    have c (g φ) : dΓ A (ann (p g) φ) = ann (p g) (dΓ A φ) := by simp [ann_dΓ (hA _), a]
    clear * - τ0 τ1 a b c
    induction φ <;> simp [*]; /-> g✝ : D;  a✝ : (dΓ A) (τ φ✝) = τ ((dΓ A) φ✝)  ⊢ (cre g✝) (τ ((dΓ A) φ✝)) + (cre (A g✝)) (τ φ✝) + (μ - 1) • (cre (p g✝)) (τ ((dΓ A) φ✝)) - (θ / μ) • (ann (p g✝)) (τ ((dΓ A) φ✝)) = (cre g✝) (τ ((dΓ A) φ✝)) + (μ - 1) • (cre (p g✝)) (τ ((dΓ A) φ✝)) - (θ / μ) • (ann (p g✝)) (τ ((dΓ A) φ✝)) + (cre (A g✝)) (τ φ✝) -/ abel
  --> U : D →ₗ[ℝ] D;  hU : ∀ (f g : D), ⟪U f, g⟫ = ⟪f, U g⟫
  --> k : (∀ (j : Fin 3), U (e j) = e j) ∨ ∀ (j : Fin 3), U (e j) = -e j;  m : ℕ;  φ : Fock D
  --> ⊢ (Γ U) ((fun m φ => expTo C m (τ φ)) m φ) = (fun m φ => expTo C m (τ φ)) m ((Γ U) φ)
  · simp only [expTo_comm C (L := Γ U) (by rcases k with k | k <;> simp [hC, k])]
    --> ⊢ expTo C m ((Γ U) (τ φ)) = expTo C m (τ ((Γ U) φ))
    have a (g) : U (p g) = p (U g) := by rcases k with k | k <;> simp [hp, ← hU, k]
    have b (f g) : ⟪p (U f), U g⟫ = ⟪p f, g⟫ := by rcases k with k | k <;> simp [hp, ← hU, k]
    congr 1
    --> ⊢ (Γ U) (τ φ) = τ ((Γ U) φ)
    clear * - τ0 τ1 a b
    induction φ <;> simp [*, ← ann_Γ (b _)]

variable {q : D →ₗ[ℝ] D}

theorem inner_Γ_num_le (qs : ∀ f g, ⟪q f, g⟫ = ⟪f, q g⟫) (qq : ∀ f, q (q f) = q f) (η : Fock D) :
    0 ≤ ⟪η, Γ q η⟫ ∧ ⟪η, Γ q (num η)⟫ ≤ ⟪η, dΓ q η⟫ := by
  have a : Γ q (Γ q η) = Γ q η := by induction η <;> simp [*]
  have b : dΓ q (Γ q η) = num (Γ q η) := by clear a; induction η <;> simp [*]
  have := inner_dΓ_nonneg (A := q) (fun u => by rw [← qq, ← qs]; exact real_inner_self_nonneg) (η - Γ q η)
  --> this : 0 ≤ ⟪η - (Γ q) η, (dΓ q) (η - (Γ q) η)⟫
  simp only [map_sub, inner_sub_left, inner_sub_right] at this
  --> this : 0 ≤ ⟪η, (dΓ q) η⟫ - ⟪(Γ q) η, (dΓ q) η⟫ - (⟪η, (dΓ q) ((Γ q) η)⟫ - ⟪(Γ q) η, (dΓ q) ((Γ q) η)⟫)
  rw [← inner_dΓ_left qs (Γ q η), b, inner_Γ_left qs, Γ_num, a, real_inner_comm η (num _)] at this
  --> this : 0 ≤ ⟪η, (dΓ q) η⟫ - ⟪η, num ((Γ q) η)⟫ - (⟪η, num ((Γ q) η)⟫ - ⟪η, num ((Γ q) η)⟫)
  exact ⟨by rw [← a, ← inner_Γ_left qs]; exact real_inner_self_nonneg, by rw [Γ_num]; /-> ⊢ ⟪η, num ((Γ q) η)⟫ ≤ ⟪η, (dΓ q) η⟫ -/ linarith⟩

variable [OneBody D]

theorem gap_squeezed (he : Orthonormal ℝ e) (pe : ∀ j, par (e j) = -e j) (qs : ∀ f g, ⟪q f, g⟫ = ⟪f, q g⟫)
    (qq : ∀ f, q (q f) = q f) (qe : ∀ j, q (e j) = e j) {x : ℝ} (h0 : 0 ≤ x) (h1 : x < 1 / 4) :
    ∃ ℓ : Fock D →L[ℝ] ℝ, ∀ η, Γ par η = η → ⟪η, Γ q η⟫ ≤ ⟪η, dΓ q η⟫ + 3 * x ^ 2 * ⟪η, η⟫ + ℓ η ^ 2 +
      2 * (x * (1 - x)) * ∑ j, (⟪ann (e j) η, cre (e j) η⟫ - ⟪ann (e j) η, ann (e j) η⟫) := by
  obtain ⟨p, hp, dp⟩ : ∃ p : D →ₗ[ℝ] D, (∀ g, p g = ∑ j, ⟪e j, g⟫ • e j) ∧
      ∀ η, ⟪η, dΓ (q - p) η⟫ = ⟪η, dΓ q η⟫ - ∑ j, ⟪ann (e j) η, ann (e j) η⟫ :=
    ⟨∑ j, (innerₗ D (e j)).smulRight (e j), by simp, by simp [dΓ_rankOne, inner_sub_right, inner_sum, inner_cre_right]⟩
  have base (η) (ev : Γ par η = η) :
      ⟪η, Γ q η⟫ ≤ ⟪η, dΓ (q - p) η⟫ + (1 - 2 * x) * ∑ j, ⟪ann (e j) η, ann (e j) η⟫ + ⟪vac, η⟫ ^ 2 := by
    suffices ⟪η, Γ q η⟫ ≤ ⟪η, (2 : ℝ)⁻¹ • (dΓ q η + dΓ (q - p) η) + proj 0 η⟫ by
      --> this : ⟪η, (Γ q) η⟫ ≤ ⟪η, 2⁻¹ • ((dΓ q) η + (dΓ (q - p)) η) + (proj 0) η⟫
      simp only [inner_add_right, inner_smul_right, proj_zero_eq, real_inner_comm vac, dp] at this ⊢
      --> this : ⟪η, (Γ q) η⟫ ≤ 2⁻¹ * (⟪η, (dΓ q) η⟫ + (⟪η, (dΓ q) η⟫ - ∑ j, ⟪(ann (e j)) η, (ann (e j)) η⟫)) + ⟪vac, η⟫ * ⟪vac, η⟫
      --> ⊢ ⟪η, (Γ q) η⟫ ≤ ⟪η, (dΓ q) η⟫ - ∑ j, ⟪(ann (e j)) η, (ann (e j)) η⟫ + … + ⟪vac, η⟫ ^ 2
      linarith [mul_le_mul_of_nonneg_right h1.le (Finset.univ.sum_nonneg fun j _ => real_inner_self_nonneg (x := ann (e j) η))]
    obtain ⟨d, hd⟩ := exists_few η
    --> d : ℕ;  hd : Few d η
    rw [hd.inner_eq, hd.inner_eq]
    --> ⊢ ∑ n ∈ Finset.range d, ⟪(proj n) η, (proj n) ((Γ q) η)⟫ ≤ ∑ n ∈ Finset.range d, ⟪(proj n) η, (proj n) (2⁻¹ • ((dΓ q) η + (dΓ (q - p)) η) + (proj 0) η)⟫
    refine Finset.sum_le_sum fun n _ => ?_
    --> n : ℕ;  x✝ : n ∈ Finset.range d
    --> ⊢ ⟪(proj n) η, (proj n) ((Γ q) η)⟫ ≤ ⟪(proj n) η, (proj n) (2⁻¹ • ((dΓ q) η + (dΓ (q - p)) η) + (proj 0) η)⟫
    obtain ⟨a, b⟩ := inner_Γ_num_le qs qq (proj n η)
    --> a : 0 ≤ ⟪(proj n) η, (Γ q) ((proj n) η)⟫
    --> b : ⟪(proj n) η, (Γ q) (num ((proj n) η))⟫ ≤ ⟪(proj n) η, (dΓ q) ((proj n) η)⟫
    have c := sum_norm_ann_sq_le_dΓ qs qq he .univ (fun j _ => qe j) (proj n η)
    --> c : ∑ i, ‖(ann (e i)) ((proj n) η)‖ ^ 2 ≤ ⟪(proj n) η, (dΓ q) ((proj n) η)⟫
    simp only [map_add, map_smul, proj_dΓ, ← Γ_proj, inner_add_right, inner_smul_right, dp, proj_proj, num_proj,
      real_inner_self_eq_norm_sq] at b ⊢
    --> b : ↑n * ⟪(proj n) η, (Γ q) ((proj n) η)⟫ ≤ ⟪(proj n) η, (dΓ q) ((proj n) η)⟫
    --> ⊢ ⟪(proj n) η, (Γ q) ((proj n) η)⟫ ≤ 2⁻¹ * (⟪(proj n) η, (dΓ q) ((proj n) η)⟫ + (⟪(proj n) η, (dΓ q) ((proj n) η)⟫ - ∑ x, ‖(ann (e x)) ((proj n) η)‖ ^ 2)) + ⟪(proj n) η, if 0 = n then (proj 0) η else 0⟫
    rcases n with _ | _ | n
    --> x✝ : 0 ∈ Finset.range d;  a : 0 ≤ ⟪(proj 0) η, (Γ q) ((proj 0) η)⟫
    --> c : ∑ i, ‖(ann (e i)) ((proj 0) η)‖ ^ 2 ≤ ⟪(proj 0) η, (dΓ q) ((proj 0) η)⟫
    --> b : ↑0 * ⟪(proj 0) η, (Γ q) ((proj 0) η)⟫ ≤ ⟪(proj 0) η, (dΓ q) ((proj 0) η)⟫
    --> ⊢ ⟪(proj 0) η, (Γ q) ((proj 0) η)⟫ ≤ 2⁻¹ * (⟪(proj 0) η, (dΓ q) ((proj 0) η)⟫ + (⟪(proj 0) η, (dΓ q) ((proj 0) η)⟫ - ∑ x, ‖(ann (e x)) ((proj 0) η)‖ ^ 2)) + ⟪(proj 0) η, if 0 = 0 then (proj 0) η else 0⟫
    · simp [proj_zero_eq]
    --> x✝ : 0 + 1 ∈ Finset.range d;  a : 0 ≤ ⟪(proj (0 + 1)) η, (Γ q) ((proj (0 + 1)) η)⟫
    --> c : ∑ i, ‖(ann (e i)) ((proj (0 + 1)) η)‖ ^ 2 ≤ ⟪(proj (0 + 1)) η, (dΓ q) ((proj (0 + 1)) η)⟫
    --> b : ↑(0 + 1) * ⟪(proj (0 + 1)) η, (Γ q) ((proj (0 + 1)) η)⟫ ≤ ⟪(proj (0 + 1)) η, (dΓ q) ((proj (0 + 1)) η)⟫
    --> ⊢ ⟪(proj (0 + 1)) η, (Γ q) ((proj (0 + 1)) η)⟫ ≤ 2⁻¹ * (⟪(proj (0 + 1)) η, (dΓ q) ((proj (0 + 1)) η)⟫ + (⟪(proj (0 + 1)) η, (dΓ q) ((proj (0 + 1)) η)⟫ - ∑ x, ‖(ann (e x)) ((proj (0 + 1)) η)‖ ^ 2)) + ⟪(proj (0 + 1)) η, if 0 = 0 + 1 then (proj 0) η else 0⟫
    · have this (j) : ann (e j) (proj 1 η) = 0 := by
        have := inner_Γ_par_left vac (ann (e j) η)
        --> this : ⟪(Γ par) vac, (ann (e j)) η⟫ = ⟪vac, (Γ par) ((ann (e j)) η)⟫
        rw [Γ_vac, Γ_par_ann, pe, ev, ann_neg, inner_neg_right, self_eq_neg] at this
        --> this : ⟪vac, (ann (e j)) η⟫ = 0
        rw [← proj_ann, proj_zero_eq, this, zero_smul]
      simp [this] at b ⊢; /-> b : ⟪(proj 1) η, (proj 1) ((Γ q) η)⟫ ≤ ⟪(proj 1) η, (dΓ q) ((proj 1) η)⟫  ⊢ ⟪(proj 1) η, (proj 1) ((Γ q) η)⟫ ≤ 2⁻¹ * (⟪(proj 1) η, (dΓ q) ((proj 1) η)⟫ + ⟪(proj 1) η, (dΓ q) ((proj 1) η)⟫) -/ linarith
    --> x✝ : n + 1 + 1 ∈ Finset.range d;  a : 0 ≤ ⟪(proj (n + 1 + 1)) η, (Γ q) ((proj (n + 1 + 1)) η)⟫
    --> c : ∑ i, ‖(ann (e i)) ((proj (n + 1 + 1)) η)‖ ^ 2 ≤ ⟪(proj (n + 1 + 1)) η, (dΓ q) ((proj (n + 1 + 1)) η)⟫
    --> b : ↑(n + 1 + 1) * ⟪(proj (n + 1 + 1)) η, (Γ q) ((proj (n + 1 + 1)) η)⟫ ≤ ⟪(proj (n + 1 + 1)) η, (dΓ q) ((proj (n + 1 + 1)) η)⟫
    --> ⊢ ⟪(proj (n + 1 + 1)) η, (Γ q) ((proj (n + 1 + 1)) η)⟫ ≤ 2⁻¹ * (⟪(proj (n + 1 + 1)) η, (dΓ q) ((proj (n + 1 + 1)) η)⟫ + (⟪(proj (n + 1 + 1)) η, (dΓ q) ((proj (n + 1 + 1)) η)⟫ - ∑ x, ‖(ann (e x)) ((proj (n + 1 + 1)) η)‖ ^ 2)) + ⟪(proj (n + 1 + 1)) η, if 0 = n + 1 + 1 then (proj 0) η else 0⟫
    · push_cast at b; rw [if_neg (by omega), inner_zero_right]; /-> b : (↑n + 1 + 1) * … ≤ …  ⊢ ⟪(proj (n + 1 + 1)) η, (Γ q) ((proj (n + 1 + 1)) η)⟫ ≤ 2⁻¹ * (⟪(proj (n + 1 + 1)) η, (dΓ q) ((proj (n + 1 + 1)) η)⟫ + (⟪(proj (n + 1 + 1)) η, (dΓ q) ((proj (n + 1 + 1)) η)⟫ - ∑ x, ‖(ann (e x)) ((proj (n + 1 + 1)) η)‖ ^ 2)) + 0 -/ linarith [mul_nonneg n.cast_nonneg a]
  obtain ⟨H, _, _, _, ⟨J⟩⟩ := exists_complete (Fock D)
  --> H : Type;  w✝¹ : NormedAddCommGroup H;  w✝ : InnerProductSpace ℝ H;  left✝ : CompleteSpace H
  --> J : Fock D →ₗᵢ[ℝ] H
  have hx : 0 < 1 - x := by linarith
  obtain ⟨w, hw, hw2⟩ : ∃ w, 0 < w ∧ w ^ 2 = 1 - 2 * x := ⟨_, Real.sqrt_pos.2 (by linarith), Real.sq_sqrt (by linarith)⟩
  obtain ⟨Z, W, V, hZ, iso, t0, t1, t2, t3⟩ := exists_squeeze J he hp (θ := x / (1 - x)) (μ := w / (1 - x))
    (by rw [abs_of_nonneg (by positivity), div_lt_iff₀ hx]; linarith) (by positivity) (by field_simp; /-> ⊢ w ^ 2 + x ^ 2 = (1 - x) ^ 2 -/ linarith)
  --> Z : ℝ;  W : ℕ → Fock D → Fock D;  V : Fock D →ₗ[ℝ] H;  hZ : 0 < Z
  --> iso : ∀ (φ ψ : Fock D), ⟪V φ, V ψ⟫ = Z * ⟪φ, ψ⟫
  --> t0 : ∀ (φ : Fock D), Tendsto (fun m => J (W m φ)) atTop (𝓝 (V φ))
  --> t1 : ∀ (j : Fin 3) (φ : Fock D), Tendsto (fun m => J ((ann (e j)) (W m φ))) atTop (𝓝 (V ((w / (1 - x))⁻¹ • ((ann (e j)) φ + (x / (1 - x)) • (cre (e j)) φ))))
  --> t2 : ∀ (A : D →ₗ[ℝ] D), (∀ (f g : D), ⟪A f, g⟫ = ⟪f, A g⟫) → (∀ (j : Fin 3), A (e j) = 0) → ∀ (m : ℕ) (φ : Fock D), (dΓ A) (W m φ) = W m ((dΓ A) φ)
  --> t3 : ∀ (U : D →ₗ[ℝ] D), (∀ (f g : D), ⟪U f, g⟫ = ⟪f, U g⟫) → ((∀ (j : Fin 3), U (e j) = e j) ∨ ∀ (j : Fin 3), U (e j) = -e j) → ∀ (m : ℕ) (φ : Fock D), (Γ U) (W m φ) = W m ((Γ U) φ)
  have hV : Continuous V := AddMonoidHomClass.continuous_of_bound V √Z fun φ => by
    --> φ : Fock D  ⊢ ‖V φ‖ ≤ √Z * ‖φ‖
    simp only [norm_eq_sqrt_real_inner, iso, Real.sqrt_mul hZ.le, le_rfl]
  refine ⟨(√Z)⁻¹ • innerSL ℝ (J vac) ∘L ⟨V, hV⟩, fun η ev => le_of_mul_le_mul_left ?_ hZ⟩
  --> η : Fock D;  ev : (Γ par) η = η
  --> ⊢ Z * ⟪η, (Γ q) η⟫ ≤ Z * (⟪η, (dΓ q) η⟫ + 3 * x ^ 2 * ⟪η, η⟫ + ((√Z)⁻¹ • (innerSL ℝ) (J vac) ∘SL { toLinearMap := V, cont := hV }) η ^ 2 + …)
  have := le_of_tendsto_of_tendsto' ((t0 η).inner (𝕜 := ℝ) (t0 (Γ q η))) ((((t0 η).inner (t0 (dΓ (q - p) η))).add
    ((tendsto_finsetSum .univ fun j _ => (t1 j η).inner (t1 j η)).const_mul (w ^ 2))).add
    ((tendsto_const_nhds (x := J vac) |>.inner (t0 η)).pow 2)) fun m => by
      --> m : ℕ
      --> ⊢ ⟪J (W m η), J (W m ((Γ q) η))⟫ ≤ ⟪J (W m η), J (W m ((dΓ (q - p)) η))⟫ + w ^ 2 * ∑ c, ⟪J ((ann (e c)) (W m η)), J ((ann (e c)) (W m η))⟫ + ⟪J vac, J (W m η)⟫ ^ 2
      simp only [J.inner_map_map, hw2, ← t3 q qs (.inl qe), ← t2 (q - p) (fun f g => by
        --> f g : D  ⊢ ⟪(q - p) f, g⟫ = ⟪f, (q - p) g⟫
        simp only [LinearMap.sub_apply, inner_sub_left, inner_sub_right, qs, hp, sum_inner, inner_sum, real_inner_smul_left,
          inner_smul_right, real_inner_comm f, mul_comm]) (by simp [hp, qe, orthonormal_iff_ite.1 he])]
      --> ⊢ ⟪W m η, (Γ q) (W m η)⟫ ≤ ⟪W m η, (dΓ (q - p)) (W m η)⟫ + (1 - 2 * x) * ∑ x, ⟪(ann (e x)) (W m η), (ann (e x)) (W m η)⟫ + ⟪vac, W m η⟫ ^ 2
      exact base _ (by rw [t3 par inner_par_left (.inr pe), ev])
  --> this : ⟪V η, V ((Γ q) η)⟫ ≤ ⟪V η, V ((dΓ (q - p)) η)⟫ + w ^ 2 * ∑ c, ⟪V ((w / (1 - x))⁻¹ • ((ann (e c)) η + (x / (1 - x)) • (cre (e c)) η)), V ((w / (1 - x))⁻¹ • ((ann (e c)) η + (x / (1 - x)) • (cre (e c)) η))⟫ + ⟪J vac, V η⟫ ^ 2
  rw [← iso]
  --> ⊢ ⟪V η, V ((Γ q) η)⟫ ≤ …
  refine this.trans_eq ?_
  --> ⊢ ⟪V η, V ((dΓ (q - p)) η)⟫ + w ^ 2 * ∑ c, ⟪V ((w / (1 - x))⁻¹ • ((ann (e c)) η + (x / (1 - x)) • (cre (e c)) η)), V ((w / (1 - x))⁻¹ • ((ann (e c)) η + (x / (1 - x)) • (cre (e c)) η))⟫ + ⟪J vac, V η⟫ ^ 2 = …
  rw [smul_apply, smul_eq_mul, mul_pow, inv_pow, Real.sq_sqrt hZ.le]
  --> ⊢ … = Z * (⟪η, (dΓ q) η⟫ + 3 * x ^ 2 * ⟪η, η⟫ + Z⁻¹ * ((innerSL ℝ) (J vac) ∘SL { toLinearMap := V, cont := hV }) η ^ 2 + …)
  simp only [iso, dp, ContinuousLinearMap.comp_apply, innerSL_apply_apply, ContinuousLinearMap.coe_mk', Fin.sum_univ_three,
    real_inner_smul_left, inner_smul_right, real_inner_add_add_self, inner_cre_cre, orthonormal_iff_ite.1 he, if_true]
  field_simp; ring

theorem gap_hLY {F G : Fin 3 → D} (hF : ∀ j, par (F j) = -F j) (hG : ∀ j, par (G j) = -G j) {γ : ℝ}
    (hγ : ∀ i j, ⟪G i, G j⟫ = if i = j then γ else 0) (h0 : 0 < γ) (h1 : γ < 3 / 16) (qs : ∀ f g, ⟪q f, g⟫ = ⟪f, q g⟫)
    (qq : ∀ f, q (q f) = q f) (qG : ∀ j, q (G j) = G j) (hq : q (sLY F G) = sLY F G) :
    ∃ ℓ : Fock D →ₗ[ℝ] ℝ, ∀ η, Γ par η = η → ℓ η = 0 → ⟪η, num η⟫ - ⟪η, dΓ q η⟫ + ⟪η, Γ q η⟫ ≤
      ⟪η, hLY F G η⟫ + (⟪sLY F G, sLY F G⟫ + cLY F G + 3 / 16) * ‖η‖ ^ 2 := by
  have hs : par (sLY F G) = sLY F G := by simp only [sLY, map_sum, par_mom, map_sub, hF, hG, map_neg, neg_neg]
  simp only [hLY_apply]
  --> ⊢ ∃ ℓ, ∀ (η : Fock D), (Γ par) η = η → ℓ η = 0 → … ≤ ⟪η, num η + (cre (sLY F G)) η + (ann (sLY F G)) η - cLY F G • η + ∑ j, ((cre (G j)) ((cre (G j)) η) + (ann (G j)) ((ann (G j)) η) - 2 • (cre (G j)) ((ann (G j)) η))⟫ + …
  generalize sLY F G = s at hs hq
  --> s : D;  hs : par s = s;  hq : q s = s
  --> ⊢ ∃ ℓ, ∀ (η : Fock D), (Γ par) η = η → ℓ η = 0 → … ≤ ⟪η, num η + (cre s) η + (ann s) η - cLY F G • η + …⟫ + (⟪s, s⟫ + cLY F G + 3 / 16) * ‖η‖ ^ 2
  obtain ⟨x, ⟨x0, x1⟩, hx : _ = γ⟩ := intermediate_value_Ico (f := fun x : ℝ => x * (1 - x)) (a := 0) (b := 1 / 4)
    (by norm_num) (by fun_prop) ⟨by linarith, by linarith⟩
  --> x : ℝ;  hx : (fun x => x * (1 - x)) x = γ;  x0 : 0 ≤ x;  x1 : x < 1 / 4
  have hγ' (y) : (√γ)⁻¹ * ((√γ)⁻¹ * y) = γ⁻¹ * y := by rw [← mul_assoc, ← mul_inv, Real.mul_self_sqrt h0.le]
  obtain ⟨ℓ, h⟩ := gap_squeezed (e := fun j => (√γ)⁻¹ • G j) (orthonormal_iff_ite.2 fun i j => by
    --> i j : Fin 3  ⊢ ⟪(√γ)⁻¹ • G i, (√γ)⁻¹ • G j⟫ = if i = j then 1 else 0
    rw [real_inner_smul_left, inner_smul_right, hγ', hγ]; simp [h0.ne']) (by simp [hG]) qs qq (by simp [qG]) x0 x1
  --> ℓ : Fock D →L[ℝ] ℝ
  --> h : ∀ (η : Fock D), (Γ par) η = η → ⟪η, (Γ q) η⟫ ≤ ⟪η, (dΓ q) η⟫ + 3 * x ^ 2 * ⟪η, η⟫ + ℓ η ^ 2 + 2 * (x * (1 - x)) * ∑ j, (⟪(ann ((√γ)⁻¹ • G j)) η, (cre ((√γ)⁻¹ • G j)) η⟫ - ⟪(ann ((√γ)⁻¹ • G j)) η, (ann ((√γ)⁻¹ • G j)) η⟫)
  simp only [hx, ann_smul, cre_smul, real_inner_smul_left, inner_smul_right, hγ', ← mul_sub, ← Finset.mul_sum,
    mul_assoc 2 γ, mul_inv_cancel_left₀ h0.ne'] at h
  --> h : ∀ (η : Fock D), (Γ par) η = η → ⟪η, (Γ q) η⟫ ≤ … + 2 * ∑ i, (⟪(ann (G i)) η, (cre (G i)) η⟫ - ⟪(ann (G i)) η, (ann (G i)) η⟫)
  obtain ⟨H, _, _, _, ⟨J⟩⟩ := exists_complete (Fock D)
  --> H : Type;  w✝¹ : NormedAddCommGroup H;  w✝ : InnerProductSpace ℝ H;  left✝ : CompleteSpace H
  --> J : Fock D →ₗᵢ[ℝ] H
  obtain ⟨Z, W, V, hZ, iso, t0, t1, t2, t3, t4⟩ := exists_weyl s J
  --> Z : ℝ;  W : ℕ → Fock D → Fock D;  V : Fock D →ₗ[ℝ] H;  hZ : 0 < Z
  --> iso : ∀ (φ ψ : Fock D), ⟪V φ, V ψ⟫ = Z * ⟪φ, ψ⟫
  --> t0 : ∀ (φ : Fock D), Tendsto (fun m => J (W m φ)) atTop (𝓝 (V φ))
  --> t1 : ∀ (g : D) (φ : Fock D), Tendsto (fun m => J ((cre g) (W m φ))) atTop (𝓝 (V ((cre g) φ + ⟪s, g⟫ • φ)))
  --> t2 : ∀ (g : D) (φ : Fock D), Tendsto (fun m => J ((ann g) (W m φ))) atTop (𝓝 (V ((ann g) φ + ⟪s, g⟫ • φ)))
  --> t3 : ∀ (A : D →ₗ[ℝ] D), (∀ (g : D), ⟪A s, g⟫ = ⟪s, A g⟫) → ∀ (φ : Fock D), Tendsto (fun m => J ((dΓ A) (W m φ))) atTop (𝓝 (V ((dΓ A) φ + (ann (A s)) φ + ((cre (A s)) φ + ⟪s, A s⟫ • φ))))
  --> t4 : ∀ (U : D →ₗ[ℝ] D), U s = s → (∀ (g : D), ⟪s, U g⟫ = ⟪s, g⟫) → ∀ (m : ℕ) (φ : Fock D), (Γ U) (W m φ) = W m ((Γ U) φ)
  obtain ⟨k, hk⟩ : ∃ k : H →L[ℝ] ℝ, ∀ φ, k (J φ) = ℓ φ := by
    obtain ⟨k, hk, -⟩ := exists_extension_norm_eq _ (ℓ ∘L J.equivRange.symm.toContinuousLinearEquiv.toContinuousLinearMap)
    --> k : StrongDual ℝ H;  hk : ∀ (x : ↥J.range), k ↑x = (ℓ ∘SL ↑↑J.equivRange.symm) x
    exact ⟨k, fun φ => by simpa using hk (J.equivRange φ)⟩
  refine ⟨k.toLinearMap ∘ₗ V, fun η ev (k0 : k (V η) = 0) => le_of_mul_le_mul_left ?_ hZ⟩
  --> η : Fock D;  ev : (Γ par) η = η;  k0 : k (V η) = 0
  --> ⊢ Z * (⟪η, num η⟫ - ⟪η, (dΓ q) η⟫ + ⟪η, (Γ q) η⟫) ≤ Z * (… + …)
  have := le_of_tendsto_of_tendsto' ((t0 η).inner (𝕜 := ℝ) (t0 (Γ q η))) (((((t0 η).inner (t3 q (qs s) η)).add
    (((t0 η).inner (t0 η)).const_mul (3 * x ^ 2))).add (((k.continuous.tendsto _).comp (t0 η)).pow 2)).add
    ((tendsto_finsetSum .univ fun j _ => ((t2 (G j) η).inner (t1 (G j) η)).sub ((t2 (G j) η).inner (t2 (G j) η))).const_mul 2))
    fun m => by
      --> m : ℕ
      --> ⊢ ⟪J (W m η), J (W m ((Γ q) η))⟫ ≤ ⟪J (W m η), J ((dΓ q) (W m η))⟫ + 3 * x ^ 2 * ⟪J (W m η), J (W m η)⟫ + (⇑k ∘ fun m => J (W m η)) m ^ 2 + 2 * ∑ c, (⟪J ((ann (G c)) (W m η)), J ((cre (G c)) (W m η))⟫ - ⟪J ((ann (G c)) (W m η)), J ((ann (G c)) (W m η))⟫)
      simp only [J.inner_map_map, Function.comp_apply, hk, ← t4 q hq fun g => by rw [← qs, hq]]
      --> ⊢ ⟪W m η, (Γ q) (W m η)⟫ ≤ ⟪W m η, (dΓ q) (W m η)⟫ + 3 * x ^ 2 * ⟪W m η, W m η⟫ + ℓ (W m η) ^ 2 + 2 * ∑ x, (⟪(ann (G x)) (W m η), (cre (G x)) (W m η)⟫ - ⟪(ann (G x)) (W m η), (ann (G x)) (W m η)⟫)
      exact h _ (by rw [t4 par hs fun g => by rw [← inner_par_left, hs], ev])
  --> this : ⟪V η, V ((Γ q) η)⟫ ≤ ⟪V η, V ((dΓ q) η + (ann (q s)) η + ((cre (q s)) η + ⟪s, q s⟫ • η))⟫ + 3 * x ^ 2 * ⟪V η, V η⟫ + k (V η) ^ 2 + 2 * ∑ c, (⟪V ((ann (G c)) η + ⟪s, G c⟫ • η), V ((cre (G c)) η + ⟪s, G c⟫ • η)⟫ - ⟪V ((ann (G c)) η + ⟪s, G c⟫ • η), V ((ann (G c)) η + ⟪s, G c⟫ • η)⟫)
  simp only [iso, k0, hq, inner_eq_zero_of_par hs (hG _), zero_smul, add_zero, inner_add_right, inner_sub_right, inner_smul_right,
    Fin.sum_univ_three, inner_cre_right, real_inner_comm (ann _ _) η, real_inner_self_eq_norm_sq η] at this ⊢
  --> this : Z * ⟪η, (Γ q) η⟫ ≤ Z * (⟪η, (dΓ q) η⟫ + ⟪(ann s) η, η⟫ + (⟪(ann s) η, η⟫ + ⟪s, s⟫ * ‖η‖ ^ 2)) + 3 * x ^ 2 * (Z * ‖η‖ ^ 2) + 0 ^ 2 + 2 * (Z * ⟪(ann (G 0)) ((ann (G 0)) η), η⟫ - Z * ⟪(ann (G 0)) η, (ann (G 0)) η⟫ + (Z * ⟪(ann (G 1)) ((ann (G 1)) η), η⟫ - Z * ⟪(ann (G 1)) η, (ann (G 1)) η⟫) + (Z * ⟪(ann (G 2)) ((ann (G 2)) η), η⟫ - Z * ⟪(ann (G 2)) η, (ann (G 2)) η⟫))
  --> ⊢ … ≤ Z * (⟪η, num η⟫ + ⟪(ann s) η, η⟫ + ⟪(ann s) η, η⟫ - cLY F G * ‖η‖ ^ 2 + (⟪(ann (G 0)) ((ann (G 0)) η), η⟫ + ⟪(ann (G 0)) ((ann (G 0)) η), η⟫ - 2 * ⟪(ann (G 0)) η, (ann (G 0)) η⟫ + (⟪(ann (G 1)) ((ann (G 1)) η), η⟫ + ⟪(ann (G 1)) ((ann (G 1)) η), η⟫ - 2 * ⟪(ann (G 1)) η, (ann (G 1)) η⟫) + (⟪(ann (G 2)) ((ann (G 2)) η), η⟫ + ⟪(ann (G 2)) ((ann (G 2)) η), η⟫ - 2 * ⟪(ann (G 2)) η, (ann (G 2)) η⟫)) + …)
  linarith [mul_le_mul_of_nonneg_right (pow_le_pow_left₀ x0 x1.le 2) (mul_nonneg hZ.le (sq_nonneg ‖η‖))]

end abstract

variable {E W : Type} [NormedAddCommGroup E] [InnerProductSpace ℝ E] [CompleteSpace E] [Fintype W]

/-- `Ham + 0.0865 ≥ max(1, N_{l≥2}) - 0.6086` on a hyperplane. -/
theorem dualGap_LY {n : ℕ} {γ : W → ℝ} {y : W → ℕ → ℝ} (h : ∀ m : ℕ → ℕ,
      1 ≤ (∑ w, γ w * ∏ l ∈ Finset.range (n + 3), y w l ^ m l) * ((max 1 (∑ l ∈ Finset.range (n + 1), m (l + 2)) : ℕ) - 0.6086)) :
    ∀ᶠ Λ in atTop, ∀ e : E, ‖e‖ = 1 → DualGap (Fvec Λ e) 0.0865 (∑ w, γ w • Γ (weightL (n + 2) (y w))) := by
  have κ : (0 : ℝ) < 39 / 20 := by norm_num
  filter_upwards [(hasJ_ksqC_resC_sq κ).eventually (Ioo_mem_nhds (a := 0) (b := 9 / 16) (by norm_num; /-> ⊢ 0 < alpha -/ linarith [alpha_gt])
    (by norm_num; linarith [alpha_lt]))] with Λ hΛ e he
  --> Λ : ℝ
  --> hΛ : 0 < (Jv Λ) (ksqC * (resC (39 / 20) * resC (39 / 20))) ∧ (Jv Λ) (ksqC * (resC (39 / 20) * resC (39 / 20))) < 9 / 16
  --> e : E;  he : ‖e‖ = 1
  obtain ⟨q, q1, q2⟩ : ∃ q : Dom Λ E →ₗ[ℝ] Dom Λ E, q = weightL (n + 2) (fun l => if l < 2 then 1 else 0) ∧ q = projL 0 + projL 1 :=
    ⟨_, rfl, by simp [weightL, Finset.sum_range_succ', add_comm (projL 1)]⟩
  obtain ⟨r1, m1⟩ := cvec_eq_mode (Λ := Λ) e (f := fun r => ((39 / 20) ^ 2 + r ^ 2)⁻¹) (resC_apply κ.ne')
  --> r1 : SU2.Rad fun r => ((39 / 20) ^ 2 + r ^ 2)⁻¹
  --> m1 : (cvec Λ e) (resC (39 / 20)) = (√(4 * Real.pi) / 3) • SU2.mode Λ e (fun r => ((39 / 20) ^ 2 + r ^ 2)⁻¹) 0 0
  obtain ⟨r2, m2⟩ := cvec_eq_mode (Λ := Λ) e (w := ksqC * (resC (39 / 20) - resC 1))
    (f := fun r => r ^ 2 * (((39 / 20) ^ 2 + r ^ 2)⁻¹ - (1 + r ^ 2)⁻¹)) (by simp)
  --> r2 : SU2.Rad fun r => r ^ 2 * (((39 / 20) ^ 2 + r ^ 2)⁻¹ - (1 + r ^ 2)⁻¹)
  --> m2 : (cvec Λ e) (ksqC * (resC (39 / 20) - resC 1)) = (√(4 * Real.pi) / 3) • SU2.mode Λ e (fun r => r ^ 2 * (((39 / 20) ^ 2 + r ^ 2)⁻¹ - (1 + r ^ 2)⁻¹)) 0 0
  obtain ⟨ℓ, gap⟩ := gap_hLY (q := q) (par_Gvec e 1) (par_Gvec e (39 / 20)) (inner_Gvec he _ _) (by linarith) (by linarith)
    (fun f g => q1 ▸ inner_weightL_left ..) (by simp [q2, projL_projL])
    (fun j => by
      --> j : Fin 3  ⊢ q (Gvec Λ e (39 / 20) j) = Gvec Λ e (39 / 20) j
      rw [Gvec, ← mom_cvec, m1, map_smul, SU2.mom_eq_mulY, SU2.mulY_mode_scalar .id r1]
      --> ⊢ q ((√(4 * Real.pi) / 3) • (SU2.sd 1)⁻¹ • SU2.mode Λ e (fun r => r * ((39 / 20) ^ 2 + r ^ 2)⁻¹) 1 ↑j) = (√(4 * Real.pi) / 3) • (SU2.sd 1)⁻¹ • SU2.mode Λ e (fun r => r * ((39 / 20) ^ 2 + r ^ 2)⁻¹) 1 ↑j
      simp [q2, projL_mode e (SU2.Rad.id.mul r1)])
    (by rw [sLY_Gvec, m2]; /-> ⊢ q ((√(4 * Real.pi) / 3) • SU2.mode Λ e (fun r => r ^ 2 * (((39 / 20) ^ 2 + r ^ 2)⁻¹ - (1 + r ^ 2)⁻¹)) 0 0) = (√(4 * Real.pi) / 3) • SU2.mode Λ e (fun r => r ^ 2 * (((39 / 20) ^ 2 + r ^ 2)⁻¹ - (1 + r ^ 2)⁻¹)) 0 0 -/ simp [q2, projL_mode e r2])
  --> ℓ : Fock (Dom Λ E) →ₗ[ℝ] ℝ
  --> gap : ∀ (η : Fock (Dom Λ E)), (Γ par) η = η → ℓ η = 0 → ⟪η, num η⟫ - ⟪η, (dΓ q) η⟫ + ⟪η, (Γ q) η⟫ ≤ ⟪η, (hLY (Gvec Λ e 1) (Gvec Λ e (39 / 20))) η⟫ + (⟪sLY (Gvec Λ e 1) (Gvec Λ e (39 / 20)), sLY (Gvec Λ e 1) (Gvec Λ e (39 / 20))⟫ + cLY (Gvec Λ e 1) (Gvec Λ e (39 / 20)) + 3 / 16) * ‖η‖ ^ 2
  have b0 (k : ℕ) : (0 : ℝ) ≤ (max 1 k : ℕ) - 0.6086 := by push_cast; /-> ⊢ 0 ≤ max 1 ↑k - 0.6086 -/ linarith [le_max_left 1 (k : ℝ)]
  refine .of_eigen (num - dΓ q + Γ q - (0.6086 : ℝ) • .id) _ ℓ (fun η h1 h2 => ?_) (fun m φ k => ?_) fun m => ⟨b0 _, h m⟩
  --> η : Fock (Dom Λ E);  h1 : (Γ par) η = η;  h2 : ℓ η = 0
  --> ⊢ ⟪η, (num - dΓ q + Γ q - 0.6086 • LinearMap.id) η⟫ ≤ ⟪η, (Ham (Fvec Λ e)) η⟫ + 865e-4 * ‖η‖ ^ 2
  · have := gap η h1 h2
    --> this : ⟪η, num η⟫ - ⟪η, (dΓ q) η⟫ + ⟪η, (Γ q) η⟫ ≤ ⟪η, (hLY (Gvec Λ e 1) (Gvec Λ e (39 / 20))) η⟫ + (⟪sLY (Gvec Λ e 1) (Gvec Λ e (39 / 20)), sLY (Gvec Λ e 1) (Gvec Λ e (39 / 20))⟫ + cLY (Gvec Λ e 1) (Gvec Λ e (39 / 20)) + 3 / 16) * ‖η‖ ^ 2
    grw [sLY_add_cLY_le he κ, alpha_lt.le] at this
    --> this : … ≤ … + (2.1932454224643019154 * (39 / 20 - 1) ^ 2 / (2 * (39 / 20)) + 3 / 16) * ‖η‖ ^ 2
    simp only [LinearMap.sub_apply, LinearMap.add_apply, LinearMap.smul_apply, LinearMap.id_apply, inner_sub_right,
      inner_add_right, inner_smul_right, real_inner_self_eq_norm_sq, inner_Ham_eq_LY _ (Gvec Λ e (39 / 20))]
    --> ⊢ ⟪η, num η⟫ - ⟪η, (dΓ q) η⟫ + ⟪η, (Γ q) η⟫ - 0.6086 * ‖η‖ ^ 2 ≤ ∑ j, ‖(TLY (Fvec Λ e) (Gvec Λ e (39 / 20)) j) η‖ ^ 2 + ⟪η, (hLY (Fvec Λ e) (Gvec Λ e (39 / 20))) η⟫ + 865e-4 * ‖η‖ ^ 2
    grw [← Finset.sum_nonneg fun _ _ => sq_nonneg _]
    --> ⊢ … ≤ 0 + … + 865e-4 * ‖η‖ ^ 2
    linarith [sq_nonneg ‖η‖]
  --> m : ℕ → ℕ;  φ : Fock (Dom Λ E);  k : HasCounts (n + 2) m φ
  --> ⊢ (num - dΓ q + Γ q - 0.6086 • LinearMap.id) φ = (↑(max 1 (∑ l ∈ Finset.range (n + 1), m (l + 2))) - 0.6086) • φ
  · simp only [LinearMap.sub_apply, LinearMap.add_apply, LinearMap.smul_apply, LinearMap.id_apply]
    --> ⊢ num φ - (dΓ q) φ + (Γ q) φ - 0.6086 • φ = (↑(max 1 (∑ l ∈ Finset.range (n + 1), m (l + 2))) - 0.6086) • φ
    nth_rw 1 [q2]
    --> ⊢ num φ - (dΓ (projL 0 + projL 1)) φ + (Γ q) φ - 0.6086 • φ = …
    rw [q1, k.3, num_eq_fN, k.2, dΓ_add, k.1 0 (by omega), k.1 1 (by omega), Finset.sum_range_succ', Finset.sum_range_succ',
      Finset.prod_range_succ', Finset.prod_range_succ']
    --> ⊢ ↑(∑ k ∈ Finset.range (n + 1), m (k + 1 + 1) + m (0 + 1) + m 0) • φ - (↑(m 0) • φ + ↑(m 1) • φ) + ((∏ k ∈ Finset.range (n + 1), (if k + 1 + 1 < 2 then 1 else 0) ^ m (k + 1 + 1)) * (if 0 + 1 < 2 then 1 else 0) ^ m (0 + 1) * (if 0 < 2 then 1 else 0) ^ m 0) • φ - 0.6086 • φ = …
    simp only [add_assoc, add_lt_iff_neg_right, not_lt_zero, if_false, Finset.prod_pow_eq_pow_sum]
    --> ⊢ ↑(∑ x ∈ Finset.range (n + 1), m (x + (1 + 1)) + (m (0 + 1) + m 0)) • φ - (↑(m 0) • φ + ↑(m 1) • φ) + ((0 ^ ∑ x ∈ Finset.range (n + 1), m (x + (1 + 1))) * … * (if 0 < 2 then 1 else 0) ^ m 0) • φ - 0.6086 • φ = …
    cases ∑ l ∈ Finset.range (n + 1), m (l + 2) <;> simp <;> module

theorem dualGap_LY_const (n : ℕ) :
    ∀ᶠ Λ in atTop, ∀ e : E, ‖e‖ = 1 → DualGap (Fvec Λ e) 0.0865 (∑ _ : Unit, (2.555 : ℝ) • Γ (weightL n fun _ => 1)) := by
  simpa only [weightL_one] using dualGap_LY (E := E) (W := Unit) (n := 0) (γ := fun _ => 2.555) (y := fun _ _ => 1) fun m => by
    --> m : ℕ → ℕ
    --> ⊢ 1 ≤ (∑ w, 2.555 * ∏ l ∈ Finset.range (0 + 3), 1 ^ m l) * (↑(max 1 (∑ l ∈ Finset.range (0 + 1), m (l + 2))) - 0.6086)
    grw [← le_max_left]; /-> ⊢ 1 ≤ (∑ w, 2.555 * ∏ l ∈ Finset.range (0 + 3), 1 ^ m l) * (↑1 - 0.6086) -/ norm_num

end Fock
end
end

section -- Fock.TrivialLower
end

section -- Fock.TrivialUpper
end

section -- SU2.Diag
/-! Weights that are diagonal in finitely many orbitals, and constant on their orthogonal complement. -/

namespace Fock
open Finset SU2
open scoped RealInnerProductSpace
noncomputable section
set_option maxHeartbeats 200000

variable {D I : Type} [NormedAddCommGroup D] [InnerProductSpace ℝ D] [Fintype I] {u : I → D} {y y' : I → ℝ} {z z' : ℝ}

def diagOp (u : I → D) (y : I → ℝ) (z : ℝ) : D →ₗ[ℝ] D := z • .id + ∑ i, (y i - z) • (innerₗ D (u i)).smulRight (u i)

theorem diagOp_apply (v : D) : diagOp u y z v = z • v + ∑ i, ((y i - z) * ⟪u i, v⟫) • u i := by simp [diagOp, mul_smul]

theorem diagOp_one : diagOp u (fun _ => 1) 1 = .id := by simp [diagOp]

theorem inner_diagOp (v w : D) : ⟪v, diagOp u y z w⟫ = z * ⟪v, w⟫ + ∑ i, (y i - z) * (⟪u i, w⟫ * ⟪u i, v⟫) := by
  simp only [diagOp_apply, inner_add_right, inner_sum, inner_smul_right, real_inner_comm v, mul_assoc]

theorem inner_diagOp_left (v w : D) : ⟪diagOp u y z v, w⟫ = ⟪v, diagOp u y z w⟫ := by
  rw [real_inner_comm, inner_diagOp, inner_diagOp, real_inner_comm]; /-> ⊢ z * ⟪v, w⟫ + ∑ i, (y i - z) * (⟪u i, v⟫ * ⟪u i, w⟫) = z * ⟪v, w⟫ + ∑ i, (y i - z) * (⟪u i, w⟫ * ⟪u i, v⟫) -/ simp only [mul_comm]

theorem diagOp_of_orth {v : D} (h : ∀ i, ⟪u i, v⟫ = 0) : diagOp u y z v = z • v := by simp [diagOp_apply, h]

theorem map_diagOp {A : D →ₗ[ℝ] D} (hA : ∀ v w, ⟪A v, w⟫ = ⟪v, A w⟫) {c : I → ℝ} (h : ∀ i, A (u i) = c i • u i) (v : D) :
    A (diagOp u y z v) = diagOp u y z (A v) := by
  simp only [diagOp_apply, map_add, map_sum, map_smul, ← hA, h, real_inner_smul_left, smul_smul, mul_assoc, mul_comm (c _)]

theorem diagOp_self (hu : Orthonormal ℝ u) (i : I) : diagOp u y z (u i) = y i • u i := by
  classical
  simp [diagOp_apply, orthonormal_iff_ite.1 hu, ← add_smul]

theorem diagOp_diagOp (hu : Orthonormal ℝ u) (v : D) : diagOp u y z (diagOp u y' z' v) = diagOp u (fun i => y i * y' i) (z * z') v := by
  rw [diagOp_apply v]
  --> ⊢ (diagOp u y z) (z' • v + ∑ i, ((y' i - z') * ⟪u i, v⟫) • u i) = (diagOp u (fun i => y i * y' i) (z * z')) v
  simp only [map_add, map_sum, map_smul, diagOp_self hu]
  --> ⊢ z' • (diagOp u y z) v + ∑ x, ((y' x - z') * ⟪u x, v⟫) • y x • u x = …
  simp only [diagOp_apply, smul_add, smul_sum, smul_smul, add_assoc, ← sum_add_distrib, ← add_smul, mul_comm z]
  --> ⊢ (z' * z) • v + ∑ x, (z' * ((y x - z) * ⟪u x, v⟫) + (y' x - z') * ⟪u x, v⟫ * y x) • u x = (z' * z) • v + ∑ i, ((y i * y' i - z' * z) * ⟪u i, v⟫) • u i
  exact congrArg _ (sum_congr rfl fun i _ => congrArg (· • u i) (by ring))

theorem inner_diagOp_sqrt (hu : Orthonormal ℝ u) (hy : ∀ i, 0 ≤ y i) (hz : 0 ≤ z) (v w : D) :
    ⟪v, diagOp u y z w⟫ = ⟪diagOp u (fun i => √(y i)) √z v, diagOp u (fun i => √(y i)) √z w⟫ := by
  simp only [inner_diagOp_left, diagOp_diagOp hu, Real.mul_self_sqrt, hy, hz]

/-- The orbitals of `N` elements with `l < n` and `p < n`. -/
structure Low (N n : ℕ) where
  e : Fin N
  (l p : Fin n)
  m : Fin (2 * l + 1)
  deriving Fintype, DecidableEq

theorem Low.eq_iff {N n : ℕ} {i j : Low N n} : i = j ↔ i.e.1 = j.e ∧ i.p.1 = j.p ∧ i.l.1 = j.l ∧ i.m.1 = j.m := by
  obtain ⟨⟨_⟩, ⟨_⟩, ⟨_⟩, ⟨_⟩⟩ := i
  --> isLt✝³ : val✝³ < N;  isLt✝² : val✝² < n;  isLt✝¹ : val✝¹ < n;  isLt✝ : val✝ < 2 * ↑⟨val✝², isLt✝²⟩ + 1
  --> ⊢ (long)
  exact ⟨by rintro rfl; simp, by rintro ⟨rfl, rfl, rfl, rfl⟩; /-> isLt✝³ : ↑j.e < N;  isLt✝² : ↑j.p < n;  isLt✝¹ : ↑j.l < n;  isLt✝ : ↑j.m < 2 * ↑⟨↑j.l, isLt✝¹⟩ + 1  ⊢ { e := ⟨↑j.e, isLt✝³⟩, l := ⟨↑j.l, isLt✝¹⟩, p := ⟨↑j.p, isLt✝²⟩, m := ⟨↑j.m, isLt✝⟩ } = j -/ rfl⟩

def Shells.low (L : Shells) (Λ : ℝ) (s : ℕ → ℕ) (σ : ℕ → ℕ → ℕ) (n : ℕ) (i : Low L.n n) : Dom Λ ℝ :=
  orbital Λ (L.lo i.e) (L.hi i.e) (s i.e) (σ i.e) i.p i.l i.m

end
end Fock
end

section -- Front.All
/-! The lower bound for weights that depend on the element, the angular momentum and the radial index. -/

namespace Front
open Finset SU2 Fock Fock.Word
open scoped RealInnerProductSpace
noncomputable section
set_option maxHeartbeats 200000

variable [Prog] {Λ : ℝ} {n e k w : ℕ}

/-- The weight of pass `w`, if `fy w e l p` is constant outside `l < n`, `p < n`. -/
def weight (Λ : ℝ) (n w : ℕ) : Dom Λ ℝ →ₗ[ℝ] Dom Λ ℝ :=
  diagOp (shells.low Λ zpow fsig n) (fun i => fy w i.e i.l i.p / 65536) (fy w 0 n n / 65536)

variable [Spec]

theorem shell_orbital (hk : k < znel) (he : e < znel) (p l m : ℕ) :
    shell (fleft k) (fright k) (orbital Λ (fleft e) (fright e) (zpow e) (fsig e) p l m) =
      (if k = e then 1 else 0 : ℝ) • orbital Λ (fleft e) (fright e) (zpow e) (fsig e) p l m := by
  obtain ⟨v, h⟩ := (isShell he).orbital_mem (Λ := Λ) (p := p) (σ := fsig e) l m
  --> v : Dom Λ ℝ
  --> h : (shell (fleft e) (fright e)) v = orbital Λ (fleft e) (fright e) (zpow e) (fsig e) p l m
  rw [← h]
  --> ⊢ (shell (fleft k) (fright k)) ((shell (fleft e) (fright e)) v) = (if k = e then 1 else 0) • (shell (fleft e) (fright e)) v
  split_ifs with h
  --> h : k = e
  --> ⊢ (shell (fleft k) (fright k)) ((shell (fleft e) (fright e)) v) = 1 • (shell (fleft e) (fright e)) v
  · rw [h, shell_shell, max_self, min_self, one_smul]
  --> h : ¬k = e
  --> ⊢ (shell (fleft k) (fright k)) ((shell (fleft e) (fright e)) v) = 0 • (shell (fleft e) (fright e)) v
  · exact (tiles.orth hk he h v).trans (zero_smul ..).symm

theorem inner_orbitals (hΛ : zedge znel ≤ Λ) (hk : k < znel) (he : e < znel) (p l m p' l' m' : ℕ) :
    ⟪orbital Λ (fleft k) (fright k) (zpow k) (fsig k) p l m, orbital Λ (fleft e) (fright e) (zpow e) (fsig e) p' l' m'⟫ =
      if (k = e ∧ p = p' ∧ l = l' ∧ m = m') ∧ m < 2 * l + 1 then 1 else 0 := by
  have := shell_orbital (Λ := Λ) hk hk p l m
  --> this : (shell (fleft k) (fright k)) (orbital Λ (fleft k) (fright k) (zpow k) (fsig k) p l m) = (if k = k then 1 else 0) • orbital Λ (fleft k) (fright k) (zpow k) (fsig k) p l m
  rw [if_pos rfl, one_smul] at this
  --> this : (shell (fleft k) (fright k)) (orbital Λ (fleft k) (fright k) (zpow k) (fsig k) p l m) = orbital Λ (fleft k) (fright k) (zpow k) (fsig k) p l m
  rw [← this, inner_shell_left, shell_orbital hk he, inner_smul_right]
  --> ⊢ (if k = e then 1 else 0) * … = …
  by_cases h : k = e
  --> h : k = e
  · simp only [h, (isShell he).inner_orbital ((fright_le he).trans hΛ), kd, mem_ms, ite_and, if_true, one_mul]
  --> h : ¬k = e
  · simp [h]

theorem orthonormal_low (hΛ : zedge znel ≤ Λ) (n : ℕ) : Orthonormal ℝ (shells.low Λ zpow fsig n) :=
  orthonormal_iff_ite.2 fun i j => (inner_orbitals hΛ i.e.2 j.e.2 ..).trans (if_congr ((and_iff_left i.m.2).trans Low.eq_iff.symm) rfl rfl)

theorem weight_orbital (hΛ : zedge znel ≤ Λ) (he : e < znel) (hy : ∀ l p, n ≤ l ∨ n ≤ p → fy w e l p = fy w 0 n n) (p l m : ℕ) :
    weight Λ n w (orbital Λ (fleft e) (fright e) (zpow e) (fsig e) p l m) =
      (fy w e l p / 65536 : ℝ) • orbital Λ (fleft e) (fright e) (zpow e) (fsig e) p l m := by
  by_cases! hm : m ∉ ms l
  --> hm : m ∉ ms l
  · rw [orbital, mode_out _ hm, map_zero, smul_zero]
  --> hm : m ∈ ms l
  by_cases! h : n ≤ l ∨ n ≤ p
  --> h : n ≤ l ∨ n ≤ p
  · rw [hy l p h]
    --> ⊢ … = (↑(fy w 0 n n) / 65536) • …
    exact diagOp_of_orth fun i => (inner_orbitals hΛ i.e.2 he ..).trans (if_neg (by clear * - h; /-> i : Low shells.n n  ⊢ ¬((↑i.e = e ∧ ↑i.p = p ∧ ↑i.l = l ∧ ↑i.m = m) ∧ ↑i.m < 2 * ↑i.l + 1) -/ omega))
  --> h : l < n ∧ p < n
  · exact diagOp_self (orthonormal_low hΛ n) ⟨⟨e, he⟩, ⟨l, h.1⟩, ⟨p, h.2⟩, m, mem_ms.1 hm⟩

theorem Passed.lower_all (h : Passed) (g : LowerGoal) {c : ℝ} (hy : ∀ w e l p, n ≤ l ∨ n ≤ p → fy w e l p = fy w 0 n n)
    (h1 : ∀ w < fpasses, fy w 0 n n ≤ 65536 ∧ ∀ e < znel, fnu e = 1 ∨ ∀ p < zpow e + 1, fy w e 0 p = 65536) (hc : c ≤ -alpha - fvalue)
    (gap : ∀ᶠ Λ in Filter.atTop, AllGap (W := Fin fpasses) (Fvec Λ 1) c (fgamma ·) (weight Λ n ·)) : Lower fvalue := by
  refine (sub_sub_cancel (-alpha) fvalue).ge.trans (le_value (Filter.Eventually.frequently ?_))
  --> ⊢ ∀ᶠ (x : ℝ) in Filter.atTop, CutBound x (-alpha - fvalue)
  filter_upwards [gap, Filter.eventually_ge_atTop (zedge znel)] with Λ gap hΛ
  --> Λ : ℝ;  gap : AllGap (Fvec Λ 1) c (fun x => fgamma ↑x) fun x => weight Λ n ↑x;  hΛ : zedge znel ≤ Λ
  --> ⊢ CutBound Λ (-alpha - fvalue)
  let _ := cut hΛ
  refine good.cutBound_all (z := fun w : Fin fpasses => fy w 0 n n / 65536) tiles zedge_pos hΛ
    (fun w e he => ⟨map_diagOp inner_shell_left fun i => shell_orbital he i.e.2 .., ((h1 w w.2).2 e he).imp (by simp +contextual) fun k => ?_⟩)
    (fun w j => diagOp_of_orth fun i => ?_) (fun _ => inner_diagOp_left) (fun D _ _ _ A => (gap D A).mono hc fun _ => le_rfl)
    fun t t0 t1 => (sum_range _).ge.trans_lt (h.temple g (y := weight Λ n) (t := fun w => fy w 0 n n / 65536 * t)
      (by simp [weight, g.y, diagOp_one]) (fun w _ => ⟨.of_eigen fun e he => weight_orbital hΛ he (hy w e), fun z => ?_⟩)
      fun w hw => ⟨by positivity, by grw [(h1 w hw).1, t1]; /-> t : ℝ;  t0 : 0 ≤ t;  t1 : t ≤ (zedge znel)⁻¹ / 2;  w : ℕ;  hw : w < fpasses  ⊢ ↑65536 / 65536 * ((zedge znel)⁻¹ / 2) ≤ (zedge znel)⁻¹ / 2 -/ simp⟩)
  --> w : Fin fpasses;  e : ℕ;  he : e < shells.n;  k : ∀ p < zpow e + 1, fy (↑w) e 0 p = 65536
  --> ⊢ (diagOp (fun i => orbital Λ (fleft ↑i.e) (fright ↑i.e) (zpow ↑i.e) (fsig ↑i.e) ↑i.p ↑i.l ↑i.m) (fun i => ↑(fy ↑w ↑i.e ↑i.l ↑i.p) / 65536) (↑(fy (↑w) 0 n n) / 65536)) (shellf Λ (shells.lo e) (shells.hi e)) = shellf Λ (shells.lo e) (shells.hi e)
  · rw [← opY_zero (shellf ..), shells_lo, shells_hi, (isShell he).opY_shellf (fsig_mod e 0) three_pos (Nat.lt_succ_self _), map_smul, map_sum]
    --> ⊢ (sd (0 % 2))⁻¹ • ∑ x ∈ range (zpow e + 0 / 2).succ, … (radF (fleft e) (fright e) (zpow e) 0 x • orbital Λ (fleft e) (fright e) (zpow e) (fsig e) x (0 % 2) 0) = (sd (0 % 2))⁻¹ • ∑ p ∈ range (zpow e + 0 / 2).succ, radF (fleft e) (fright e) (zpow e) 0 p • orbital Λ (fleft e) (fright e) (zpow e) (fsig e) p (0 % 2) 0
    exact congrArg _ (sum_congr rfl fun p hp => by
      --> p : ℕ;  hp : p ∈ range (zpow e + 0 / 2).succ
      --> ⊢ … (… • …) = radF (fleft e) (fright e) (zpow e) 0 p • orbital Λ (fleft e) (fright e) (zpow e) (fsig e) p (0 % 2) 0
      rw [map_smul]; /-> ⊢ … • (diagOp (fun i => orbital Λ (fleft ↑i.e) (fright ↑i.e) (zpow ↑i.e) (fsig ↑i.e) ↑i.p ↑i.l ↑i.m) (fun i => ↑(fy ↑w ↑i.e ↑i.l ↑i.p) / 65536) (↑(fy (↑w) 0 n n) / 65536)) (orbital Λ (fleft e) (fright e) (zpow e) (fsig e) p (0 % 2) 0) = … -/ exact congrArg _ ((weight_orbital hΛ he (hy w e) ..).trans (by simp [k p (mem_range.1 hp)])))
  --> w : Fin fpasses;  j : Fin 3;  i : Low shells.n n
  --> ⊢ ⟪orbital Λ (fleft ↑i.e) (fright ↑i.e) (zpow ↑i.e) (fsig ↑i.e) ↑i.p ↑i.l ↑i.m, (mom j) (shellf Λ (zedge znel) Λ)⟫ = 0
  · obtain ⟨u, hu⟩ := (isShell i.e.2).orbital_mem (Λ := Λ) (p := i.p) (σ := fsig i.e) i.l i.m
    --> u : Dom Λ ℝ
    --> hu : (shell (fleft ↑i.e) (fright ↑i.e)) u = orbital Λ (fleft ↑i.e) (fright ↑i.e) (zpow ↑i.e) (fsig ↑i.e) ↑i.p ↑i.l ↑i.m
    obtain ⟨v, hv⟩ := @shellf_mem Λ (zedge znel) Λ
    --> v : Dom Λ ℝ;  hv : (shell (zedge znel) Λ) v = shellf Λ (zedge znel) Λ
    refine (congrArg₂ (⟪·, mom j ·⟫) hu hv).symm.trans ?_
    --> ⊢ ⟪(shell (fleft ↑i.e) (fright ↑i.e)) u, (mom j) ((shell (zedge znel) Λ) v)⟫ = 0
    rw [mom_shell, inner_shell_left, shell_shell, shell_empty _ (min_le_of_left_le (le_max_of_le_right (fright_le i.e.2))), inner_zero_right]
  --> t : ℝ;  t0 : 0 ≤ t;  t1 : t ≤ (zedge znel)⁻¹ / 2;  w : ℕ;  x✝ : w < fpasses;  z : Word (Dom Cut.Λ ℝ)
  --> ⊢ 0 ≤ ⟪z, (wt (weight Λ n w)) z⟫
  · exact real_inner_self_nonneg.trans_eq (inner_wt (inner_diagOp_sqrt (orthonormal_low hΛ n) (fun _ => by positivity) (by positivity)) z z).symm

end
end Front
end

section -- Front.LY
/-! The lower bound with the Lieb-Yamazaki gap, for `goal.py lower BOUND 0.2758 9.117:65536,65536,16384`. -/

namespace Front
open Finset Fock

theorem Passed.lower_LY [Prog] [Spec] (h : Passed) (h1 : fpasses = 2)
    (h2 : fy = fun w _ l _ => if w = 0 then 65536 else if l = 0 then 65536 else if l = 1 then 65536 else 16384)
    (h3 : fgamma = fun w => if w = 0 then 0.2758 else 9.117) (h4 : fshift = fun w => if w = 0 then -1 / (2 * fgamma 0) else 0)
    (h5 : fdelta = fun w => if w = 0 then 1 / (4 * fgamma 0) else 0) {b : ℝ} (h6 : fvalue = b) (hb : b ≤ -2.27975) : Lower b := by
  refine h6 ▸ h.lower ⟨by rw [h2]; rfl, h4, h5, by norm_num [h3]⟩ (n := 0 + 2) (c := 0.0865) (by rintro _ _ (_ | _ | _) _ <;> simp [h2])
    (by simp [h2]) (by linarith [alpha_lt]) (dualGap_LY fun m => ?_)
  --> m : ℕ → ℕ
  --> ⊢ 1 ≤ (∑ w, fgamma ↑w * ∏ l ∈ range (0 + 3), (↑(fy (↑w) 0 l 0) / 65536) ^ m l) * (↑(max 1 (∑ l ∈ range (0 + 1), m (l + 2))) - 0.6086)
  rw [h1]
  simp only [Fin.sum_univ_two, h2, h3, zero_add, sum_range_one, prod_range_succ]
  generalize m 2 = N
  --> N : ℕ  ⊢ (long)
  rcases le_or_gt 5 N with e | e
  --> e : 5 ≤ N  ⊢ (long)
  · norm_num
    --> ⊢ 1 ≤ (1379 / 5000 + 9117 / 1000 * (1 / 4) ^ N) * (max 1 ↑N - 3043 / 5000)
    grw [← le_max_right, ← (Nat.cast_le (α := ℝ)).2 e, ← pow_nonneg (by norm_num) N]; /-> ⊢ 1 ≤ (1379 / 5000 + 9117 / 1000 * 0) * (↑5 - 3043 / 5000) -/ norm_num
  --> e : N < 5  ⊢ (long)
  · interval_cases N <;> norm_num

end Front
end

section -- Front.Test
/-! How to tie a numerics.py that contains front.py to the library. Not part of any hand-in. -/

noncomputable instance Front.testProg : Front.Prog := front_prog%

theorem Front.test_spec (h : Facts) : Front.Spec := front_spec% h.1
end

section -- Sample.Gains
/-! What the sampler needs from the engine, and what it gives to the front end. -/

open Finset

namespace Engine.Dag

variable (D : Dag)

/-- In pass 0, state `c` of group `g` has norm at most `2 ^ (scale σ g c - 512)`, and 0 unless `c < dim σ g`. -/
def Normed (dim : ℕ → ℕ → ℕ) (scale : ℕ → ℕ → ℕ → ℕ) : Prop := ∀ Q, D.Below 0 Q → ∀ σ < D.nodes, ∀ x,
  Q σ x ≤ (∑ g ∈ range (D.groups σ), ∑ c ∈ range (dim σ g), 2 ^ (scale σ g c - 512 : ℤ) * |x g c|) ^ 2

/-- `G m σ x` is at least the sum of `gain * amplitude²` over the paths from `σ` back to a positive start. Each slice updates the label `m`. -/
def Above (next : (m σ u e p : ℕ) → ℕ) (gain : ℕ → ℝ) (G : ℕ → ℕ → (ℕ → ℕ → ℝ) → ℝ) : Prop := ∀ m, ∀ σ < D.root, ∀ x,
  (D.start 0 σ - 1 : ℕ) * gain m * x 0 0 ^ 2 + ∑ u ∈ range (D.nsrc σ), ∑ e ∈ range (D.nedge σ u),
    ∑ p ∈ range (D.np σ u e), G (next m σ u e p) (D.src σ u) (D.pull σ u e p x) ≤ G m σ x

/-- Edge 1 of the root is `√|fgamma 1| (H - fvalue + fshift 1) ψ`. It needn't belong to a pass. -/
def Gains (next : (m σ u e p : ℕ) → ℕ) (gain : ℕ → ℝ) (b : ℝ) : Prop :=
  ∀ G, D.Above next gain G → b ≤ G 0 (D.src D.root 0) (D.pull D.root 0 1 0 fun g c => if g = 0 ∧ c = 0 then 1 else 0)

end Engine.Dag
end

section -- Gain.Words
/-! Each slice has a number `q`, and each word the product of its slices' numbers. A Dag has only finitely many words,
so any bounded weight that depends on this product can be replaced by a polynomial, which is a signed sum of product weights. -/

open Finset Polynomial

noncomputable section

theorem Gain.exists_majorant {W : ℕ → ℝ} (h : ∀ x, W x ≤ 1) (s : Finset ℕ) :
    ∃ P : ℝ[X], (∀ x, W x ≤ P.eval ↑x) ∧ ∀ x ∈ s, P.eval ↑x = W x := by
  obtain ⟨P, hP⟩ : ∃ P : ℝ[X], ∀ x ∈ s, P.eval ↑x = W x := by
    induction s using Finset.induction with
    --> ⊢ ∃ P, ∀ x ∈ ∅, eval (↑x) P = W x
    | empty => simp
    | insert a s ha ih =>
      --> a : ℕ;  ha : a ∉ s;  ih : ∃ P, ∀ x ∈ s, eval (↑x) P = W x  ⊢ ∃ P, ∀ x ∈ insert a s, eval (↑x) P = W x
      obtain ⟨P, hP⟩ := ih
      --> P : ℝ[X];  hP : ∀ x ∈ s, eval (↑x) P = W x
      have : ∏ k ∈ s, (a - k : ℝ) ≠ 0 := by simpa [prod_eq_zero_iff, sub_eq_zero]
      exact ⟨P + C ((W a - P.eval ↑a) / ∏ k ∈ s, (a - k : ℝ)) * ∏ k ∈ s, (X - C (k : ℝ)),
        by simp +contextual [eval_prod, this, hP, prod_eq_zero_iff, sub_eq_zero]⟩
  refine ⟨P + (∏ k ∈ s, (X - C (k : ℝ))) ^ 2 * (P ^ 2 + 2), fun x => ?_, fun x hx => by simp [eval_prod, hP x hx, prod_eq_zero hx]⟩
  --> x : ℕ  ⊢ W x ≤ eval (↑x) (P + (∏ k ∈ s, (X - C ↑k)) ^ 2 * (P ^ 2 + 2))
  by_cases hx : x ∈ s
  --> hx : x ∈ s
  · simp [eval_prod, hP x hx, prod_eq_zero hx]
  --> hx : x ∉ s
  have : (1 : ℤ) ≤ (∏ k ∈ s, (x - k : ℤ)) ^ 2 := sq_pos_of_ne_zero (R := ℤ) (by simpa [prod_eq_zero_iff, sub_eq_zero])
  rify at this
  --> this : 1 ≤ (∏ x_1 ∈ s, (↑x - ↑x_1)) ^ 2
  simp only [eval_add, eval_mul, eval_pow, eval_prod, eval_sub, eval_X, eval_C, eval_ofNat]
  --> ⊢ W x ≤ eval (↑x) P + (∏ x_1 ∈ s, (↑x - ↑x_1)) ^ 2 * (eval (↑x) P ^ 2 + 2)
  grw [← this, h]
  --> ⊢ 1 ≤ eval (↑x) P + 1 * (eval (↑x) P ^ 2 + 2)
  linarith only [sq_nonneg (P.eval ↑x + 1 / 2)]

namespace Engine.Dag

variable (D : Dag) (main : ℕ → Prop)

def slices (σ : ℕ) : Finset ((_ : ℕ) × (_ : ℕ) × ℕ) :=
  (range (D.nsrc σ)).sigma fun u => (range (D.nedge σ u)).sigma fun e => range (D.np σ u e)

def Ranked (rank : ℕ → ℕ) : Prop := ∀ σ, main σ → ∀ i ∈ D.slices σ, main (D.src σ i.1) ∧ rank (D.src σ i.1) < rank σ

/-- `T m σ x` is the sum of `F label * amplitude²`. -/
def Solves (next : (m σ u e p : ℕ) → ℕ) (F : ℕ → ℝ) (T : ℕ → ℕ → (ℕ → ℕ → ℝ) → ℝ) : Prop := ∀ m σ, main σ → ∀ x,
  T m σ x = (D.start 0 σ - 1 : ℕ) * F m * x 0 0 ^ 2 +
    ∑ i ∈ D.slices σ, T (next m σ i.1 i.2.1 i.2.2) (D.src σ i.1) (D.pull σ i.1 i.2.1 i.2.2 x)

variable {D main} {rank : ℕ → ℕ}

theorem Ranked.exists_solves (h : D.Ranked main rank) (next F) : ∃ T, D.Solves main next F T := by
  refine ⟨fun m σ => (measure rank).wf.fix (C := fun _ => ℕ → _ → ℝ) (fun σ T m x => (D.start 0 σ - 1 : ℕ) * F m * x 0 0 ^ 2 +
    ∑ i ∈ D.slices σ, if k : rank (D.src σ i.1) < rank σ then T _ k (next m σ i.1 i.2.1 i.2.2) (D.pull σ i.1 i.2.1 i.2.2 x) else 0) σ m,
    fun m σ hσ x => ?_⟩
  --> m σ : ℕ;  hσ : main σ;  x : ℕ → ℕ → ℝ  ⊢ (long)
  beta_reduce; rw [WellFounded.fix_eq]
  exact congrArg _ (sum_congr rfl fun i hi => dif_pos (h σ hσ i hi).2)

theorem Ranked.eventually_nonneg (h : D.Ranked main rank) (next m σ) (hσ : main σ) :
    ∀ᶠ n in Filter.atTop, ∀ F T, D.Solves main next F T → (∀ k < n, 0 ≤ F k) → ∀ x, 0 ≤ T m σ x := by
  induction σ using (measure rank).wf.induction generalizing m with | _ σ ih
  --> ih : ∀ (y : ℕ), WellFoundedRelation.rel y σ → ∀ (m : ℕ), main y → ∀ᶠ (n : ℕ) in Filter.atTop, ∀ (F : ℕ → ℝ) (T : ℕ → ℕ → (ℕ → ℕ → ℝ) → ℝ), D.Solves main next F T → (∀ k < n, 0 ≤ F k) → ∀ (x : ℕ → ℕ → ℝ), 0 ≤ T m y x
  filter_upwards [(Filter.eventually_all_finset (D.slices σ)).2 fun i hi => ih _ (h σ hσ i hi).2 (next m σ i.1 i.2.1 i.2.2) (h σ hσ i hi).1,
    Filter.eventually_gt_atTop m] with n a b F T hT hF x
  --> n : ℕ
  --> a : ∀ i ∈ D.slices σ, ∀ (F : ℕ → ℝ) (T : ℕ → ℕ → (ℕ → ℕ → ℝ) → ℝ), D.Solves main next F T → (∀ k < n, 0 ≤ F k) → ∀ (x : ℕ → ℕ → ℝ), 0 ≤ T (next m σ i.fst i.snd.fst i.snd.snd) (D.src σ i.fst) x
  --> b : m < n;  F : ℕ → ℝ;  T : ℕ → ℕ → (ℕ → ℕ → ℝ) → ℝ;  hT : D.Solves main next F T
  --> hF : ∀ k < n, 0 ≤ F k;  x : ℕ → ℕ → ℝ
  have := hF m b
  --> this : 0 ≤ F m
  rw [hT m σ hσ]
  --> ⊢ 0 ≤ ↑(D.start 0 σ - 1) * F m * x 0 0 ^ 2 + ∑ i ∈ D.slices σ, T (next m σ i.fst i.snd.fst i.snd.snd) (D.src σ i.fst) (D.pull σ i.fst i.snd.fst i.snd.snd x)
  exact add_nonneg (by positivity) (sum_nonneg fun i hi => a i hi F T hT hF _)

/-- `Q k` is the quadratic form for the weights `q ^ k`. -/
theorem Ranked.exists_coeffs (h : D.Ranked main rank) {Q : ℕ → ℕ → (ℕ → ℕ → ℝ) → ℝ} {q : (σ u e p : ℕ) → ℕ} {next gain G} {label : ℕ → ℕ}
    (hQ : ∀ k σ, main σ → ∀ x, Q k σ x = (D.start 0 σ - 1 : ℕ) * x 0 0 ^ 2 +
      ∑ i ∈ D.slices σ, q σ i.1 i.2.1 i.2.2 ^ k * Q k (D.src σ i.1) (D.pull σ i.1 i.2.1 i.2.2 x))
    (hG : D.Solves main next gain G) (h0 : ∀ m, 0 ≤ gain m) (hl : ∀ m σ u e p, next (label m) σ u e p = label (m * q σ u e p))
    (s : Finset (ℕ × ℕ)) (hs : ∀ i ∈ s, main i.2) : ∃ (n : ℕ) (c : Fin n → ℝ), (∀ x, 1 - gain (label x) ≤ ∑ k, c k * x ^ k.1) ∧
      ∀ i ∈ s, ∀ x, ∀ θ ≤ 1, ∑ k, c k * (i.1 ^ k.1 * Q k i.2 x) ≤ Q 0 i.2 x - θ * G (label i.1) i.2 x := by
  obtain ⟨n, hn⟩ := ((Filter.eventually_all_finset s).2 fun i hi => h.eventually_nonneg (· * q · · · ·) i.1 i.2 (hs i hi)).exists
  --> n : ℕ
  --> hn : ∀ i ∈ s, ∀ (F : ℕ → ℝ) (T : ℕ → ℕ → (ℕ → ℕ → ℝ) → ℝ), D.Solves main (fun x1 x2 x3 x4 x5 => x1 * q x2 x3 x4 x5) F T → (∀ k < n, 0 ≤ F k) → ∀ (x : ℕ → ℕ → ℝ), 0 ≤ T i.1 i.2 x
  obtain ⟨P, a, b⟩ := Gain.exists_majorant (fun x => sub_le_self 1 (h0 (label x))) (range n)
  --> P : ℝ[X];  a : ∀ (x : ℕ), 1 - gain (label x) ≤ eval (↑x) P
  --> b : ∀ x ∈ range n, eval (↑x) P = 1 - gain (label x)
  simp only [eval_eq_sum_range, sum_range, mem_range] at a b
  --> a : ∀ (x : ℕ), 1 - gain (label x) ≤ ∑ i, P.coeff ↑i * ↑x ^ ↑i
  --> b : ∀ x < n, ∑ i, P.coeff ↑i * ↑x ^ ↑i = 1 - gain (label x)
  refine ⟨_, _, a, fun i hi x θ hθ => sub_nonneg.1 (hn i hi
    (fun m => 1 - θ * gain (label m) - ∑ k : Fin (P.natDegree + 1), P.coeff k * m ^ k.1)
    (fun m σ x => Q 0 σ x - θ * G (label m) σ x - ∑ k : Fin (P.natDegree + 1), P.coeff k * (m ^ k.1 * Q k σ x))
    (fun m σ hσ x => ?_) (fun m hm => by linarith only [b m hm, mul_le_of_le_one_left (h0 (label m)) hθ]) x)⟩
  --> i : ℕ × ℕ;  hi : i ∈ s;  x✝ : ℕ → ℕ → ℝ;  θ : ℝ;  hθ : θ ≤ 1;  m σ : ℕ;  hσ : main σ;  x : ℕ → ℕ → ℝ
  --> ⊢ (long)
  simp only [hQ _ σ hσ, hG _ σ hσ, hl, mul_add, mul_sub, sub_mul, sum_add_distrib, sum_sub_distrib, mul_sum, sum_mul,
    sum_comm (s := D.slices σ), Nat.cast_mul, mul_pow]
  simp only [pow_zero, mul_comm, mul_left_comm, mul_assoc]; ring

end Engine.Dag
end
end

section -- Gain.Form
/-! The lower bound from one pass with a constant weight, and a lower bound on what a smaller weight gains. -/

namespace Front
open Finset SU2 Fock Fock.Word
open scoped RealInnerProductSpace
noncomputable section
set_option maxHeartbeats 200000

variable [Prog] [Spec] {n t : ℕ} {x : ℕ → ℕ → ℝ} {Y : ℕ → ℕ → ℕ → ℝ}

def IsMain (n : ℕ) : Prop := n < froot ∧ fstep n % 2 = 0

theorem of_mem_slices (hn : n < froot) (i) (h : i ∈ dag.slices n) :
    (fsrc n i.1 < froot ∧ fstep (fsrc n i.1) % 2 = fstep n % 2) ∧ fstep (fsrc n i.1) < fstep n := by
  simp only [Engine.Dag.slices, mem_sigma, mem_range] at h
  --> h : i.fst < dag.nsrc n ∧ i.snd.fst < dag.nedge n i.fst ∧ i.snd.snd < dag.np n i.fst i.snd.fst
  obtain ⟨a, b, -⟩ := fsrc_spec hn h.1 h.2.1
  --> a : fsrc n i.fst < froot;  b : fstep (fsrc n i.fst) = finput (fstep n) i.fst
  refine ⟨⟨a, b ▸ (finput_spec ..).2.1⟩, ?_⟩
  --> ⊢ fstep (fsrc n i.fst) < fstep n
  have := fanns_le (fprev (fstep n) (which (fstep n) i.1))
  --> this : fanns (fprev (fstep n) (which (fstep n) i.fst)) ≤ 2
  have := fkind_spec (fstep n)
  --> this : fkind (fstep n) % 4 = fstep n / 2 % 4 ∧ fkind (fstep n) ≤ 4 ∧ (fkind (fstep n) = 4 ↔ fstep n % 256 < 2)
  rw [b, ← finput_which, finput_eq]
  --> ⊢ (if fkind (fstep n) % 4 = 0 then 8 * fprev (fstep n) (which (fstep n) i.fst) + 2 * fanns (fprev (fstep n) (which (fstep n) i.fst)) + fstep n % 2 else fstep n - 2) < fstep n
  by_cases k : fkind (fstep n) = 4
  --> k : fkind (fstep n) = 4
  · have := fprev_sum k (of_edge hn h.1 h.2.1).1; /-> this : fprev (fstep n) (which (fstep n) i.fst) / 32 + 1 = fstep n / 256 ∧ fprev (fstep n) (which (fstep n) i.fst) % 32 = which (fstep n) i.fst ∧ which (fstep n) i.fst < ftop (fstep n / 256 - 1) -/ split <;> omega
  --> k : ¬fkind (fstep n) = 4
  · have := fprev_spec k (which (fstep n) i.1); /-> this : fprev (fstep n) (which (fstep n) i.fst) / 32 = fstep n / 256 ∧ (fprev (fstep n) (which (fstep n) i.fst) % 32 + if fkind (fstep n) = 0 then 1 else 0) = fstep n / 8 % 32 -/ split_ifs at * <;> omega

theorem isMain_root {u : ℕ} (h : u ≠ 1) : IsMain (fsrc froot u) := ⟨(root_src u).1, by rw [(root_src u).2.1, if_neg h]; /-> ⊢ (256 * znel + 0) % 2 = 0 -/ omega⟩

section
variable [Cut] {y : Dom Cut.Λ ℝ →ₗ[ℝ] Dom Cut.Λ ℝ}

def Scales (Y : ℕ → ℕ → ℕ → ℝ) (y : Dom Cut.Λ ℝ →ₗ[ℝ] Dom Cut.Λ ℝ) : Prop := ∀ e < znel, ∀ p l m p' l' m',
  ⟪orbit e p l m, y (orbit e p' l' m')⟫ = kd l l' m m' * if p = p' then Y e l p else 0

theorem Scales.of_eigen (h : ∀ e < znel, ∀ p l m, y (orbit e p l m) = Y e l p • orbit e p l m) : Scales Y y := …  -- left out, as it's much like another proof

theorem Scales.inner_emb (hy : Scales Y y) (ok : Ok t) (v p L v' p' L' m m' : ℕ) (z z' : Vec) :
    ⟪emb t v p L m z, wt y (emb t v' p' L' m' z')⟫ = kd L L' m m' * ((if fkind t = 0 then
      if p = p' then Y (t / 256) L p else 0 else if L = 0 ∧ which t v = which t v' then 1 else 0) * ⟪z, wt y z'⟫) := …  -- left out, as it's much like another proof

theorem Scales.form_eq (hy : Scales Y y) (hn : n < froot) (h2 : fstep n % 2 = 0) (pos : 0 < fgamma 0) :
    form 0 y n x = (fstart 0 n - 1 : ℕ) * x 0 0 ^ 2 + ∑ i ∈ dag.slices n,
      (if fkind (fstep n) = 0 then Y (fstep n / 256) (fell n i.1 i.2.1) i.2.2 else 1) * form 0 y (fsrc n i.1) (dag.pull n i.1 i.2.1 i.2.2 x) := by
  by_cases ht : fstep n < 2
  --> ht : fstep n < 2
  · have : fstep n = 0 := by omega
    rw [form_start hn ht, Nat.cast_pred (by simp [fstart_eq, this, pos, ite_pos])]
    --> ⊢ next 0 (form 0 y) n x = (↑(fstart 0 n) - 1) * x 0 0 ^ 2 + …
    simp [next, Engine.Dag.slices, fnsrc_eq, hn.ne, this, fkind_eq, sum_sigma]
  --> ht : ¬fstep n < 2
  have np (u e) : fnp n u e = slices (fstep n) := by simp [fnp_eq, slices, hn.ne, Nat.pos_iff_ne_zero]
  rw [form, comb_eq hn ht, fstart_eq, if_pos (Or.inr (Or.inl (by omega))), Nat.sub_self, Nat.cast_zero, zero_mul, zero_add]
  --> ⊢ ((if fstep n % 2 = 0 ∧ 0 < fgamma 0 then 1 else -1) * avg (wt y) (fsec n / 2) fun M => ∑ u ∈ range (fnsrc n), ∑ e ∈ range (fnedge n u), ∑ p ∈ range (slices (fstep n)), cpl (ffrom n u / 2) (fell n u e) (fsec n / 2) (fun Ma m => (emb (fstep n) (which (fstep n) u) p (fell n u e) m) (comb (fsrc n u) (dag.pull n u e p x) Ma)) M) = …
  simp only [Engine.Dag.slices, dag_nsrc, dag_nedge, dag_np, np, sum_sigma']
  rw [avg_sum (ι := (_ : ℕ) × (_ : ℕ) × ℕ) (wt y) _ _ fun i j => hy.inner_emb (ok_fstep hn) (which (fstep n) i.1) i.2.2
    (fell n i.1 i.2.1) (which (fstep n) j.1) j.2.2 (fell n j.1 j.2.1), mul_sum]
  apply sum_congr rfl
  all_goals simp only [mem_sigma, mem_range, Sigma.forall, Sigma.mk.injEq, heq_eq_eq]; intro u e p ⟨hu, he, hp⟩
  --> u e p : ℕ;  hu : u < fnsrc n;  he : e < fnedge n u;  hp : p < slices (fstep n)
  --> ⊢ … * ((if fkind (fstep n) = 0 then if True then Y (fstep n / 256) (fell n u e) p else 0 else if fell n u e = 0 ∧ True then 1 else 0) * avg (wt y) (ffrom n u / 2) (comb (fsrc n u) (dag.pull n u e p x))) = (if fkind (fstep n) = 0 then Y (fstep n / 256) (fell n u e) p else 1) * form 0 y (fsrc n u) (dag.pull n u e p x)
  · obtain ⟨-, s2, s3⟩ := fsrc_spec hn hu he
    --> s2 : fstep (fsrc n u) = finput (fstep n) u;  s3 : fsec (fsrc n u) = ffrom n u
    rw [form, s2, s3, (finput_spec ..).2.1, mul_left_comm]
    --> ⊢ … * ((if fstep n % 2 = 0 ∧ 0 < fgamma 0 then 1 else -1) * …) = … * ((if fstep n % 2 = 0 ∧ 0 < fgamma 0 then 1 else -1) * avg (wt y) (ffrom n u / 2) (comb (fsrc n u) (dag.pull n u e p x)))
    congr 1
    --> ⊢ … = if fkind (fstep n) = 0 then Y (fstep n / 256) (fell n u e) p else 1
    by_cases h : fkind (fstep n) = 0
    --> h : fkind (fstep n) = 0
    · simp [h]
    --> h : ¬fkind (fstep n) = 0
    · simp [h, (of_edge hn hu he).2.2.2 h]
  --> u e p : ℕ;  hu : u < fnsrc n;  he : e < fnedge n u;  hp : p < slices (fstep n)
  --> ⊢ Tri (ffrom n u / 2) (fell n u e) (fsec n / 2)
  · exact (of_edge hn hu he).2.2.1.1
  --> u e p : ℕ;  hu : u < fnsrc n;  he : e < fnedge n u;  hp : p < slices (fstep n)
  --> ⊢ ∀ (a a_1 b : ℕ), a < fnsrc n ∧ a_1 < fnedge n a ∧ b < slices (fstep n) → (if fkind (fstep n) = 0 then if p = b then Y (fstep n / 256) (fell n u e) p else 0 else if fell n u e = 0 ∧ which (fstep n) (which (fstep n) u) = which (fstep n) (which (fstep n) a) then 1 else 0) ≠ 0 → fell n u e = fell n a a_1 ∧ ffrom n u / 2 = ffrom n a / 2 → a = u ∧ a_1 = e ∧ b = p
  intro u' e' p' ⟨hu', he', hp'⟩ h0 ⟨hL, hA⟩
  --> u' e' p' : ℕ;  hu' : u' < fnsrc n;  he' : e' < fnedge n u';  hp' : p' < slices (fstep n)
  --> h0 : (if fkind (fstep n) = 0 then if p = p' then Y (fstep n / 256) (fell n u e) p else 0 else if fell n u e = 0 ∧ which (fstep n) (which (fstep n) u) = which (fstep n) (which (fstep n) u') then 1 else 0) ≠ 0
  --> hL : fell n u e = fell n u' e';  hA : ffrom n u / 2 = ffrom n u' / 2  ⊢ u' = u ∧ e' = e ∧ p' = p
  obtain ⟨-, -, ⟨-, c⟩, z⟩ := of_edge hn hu he
  --> z : fkind (fstep n) ≠ 0 → fell n u e = 0 ∧ which (fstep n) u = u
  --> c : (ffrom n u / 2 + ffrom n u + fell n u e) % 2 = (fsec n / 2 + fsec n) % 2
  obtain ⟨-, -, ⟨-, c'⟩, z'⟩ := of_edge hn hu' he'
  --> z' : fkind (fstep n) ≠ 0 → fell n u' e' = 0 ∧ which (fstep n) u' = u'
  --> c' : (ffrom n u' / 2 + ffrom n u' + fell n u' e') % 2 = (fsec n / 2 + fsec n) % 2
  suffices u' = u ∧ p' = p from ⟨this.1, by simpa [fell_eq, this] using hL.symm, this.2⟩
  by_cases h : fkind (fstep n) = 0
  --> h : fkind (fstep n) = 0
  · simp only [ffrom_eq, if_pos h, ite_ne_right_iff] at c c' hA h0
    --> c : (u / 2 + u + fell n u e) % 2 = (fsec n / 2 + fsec n) % 2
    --> c' : (u' / 2 + u' + fell n u' e') % 2 = (fsec n / 2 + fsec n) % 2;  hA : u / 2 = u' / 2
    --> h0 : p = p' ∧ Y (fstep n / 256) (fell n u e) p ≠ 0
    exact ⟨by clear * - c c' hA hL; omega, h0.1.symm⟩
  --> h : ¬fkind (fstep n) = 0
  · simp only [slices, if_neg h, z h, z' h, ite_ne_right_iff, Nat.lt_one_iff] at hp hp' h0
    --> hp : p = 0;  hp' : p' = 0;  h0 : (True ∧ u = u') ∧ 1 ≠ 0
    exact ⟨h0.1.2.symm, hp'.trans hp.symm⟩

theorem form_root (pos : 0 < fgamma 0) (h1 : fgamma 1 = 1) (h2 : fshift 1 = 0) :
    ⟪final .H, wt y (final .H)⟫ = form 0 y (fsrc froot 0) (dag.pull froot 0 1 0 fun g c => if g = 0 ∧ c = 0 then 1 else 0) ∧
    ∑ j, ⟪final (.P j), wt y (final (.P j))⟫ = 3 * form 0 y (fsrc froot 2) (fun g c => if c = 0 ∧ g = 1 then 1 else 0) ∧
    ⟪final .S, wt y (final .S)⟫ = form 0 y (fsrc froot 0) fun g c => if c = 0 ∧ g = 0 then 1 else 0 := by
  have k4 (u) : fkind (fstep (fsrc froot u)) = 4 := (fkind_spec _).2.2.2 (by rw [(root_src u).2.1]; split <;> omega)
  have f (u) : fam (fstep (fsrc froot u)) 0 0 = closedState znel := by
    rw [fam_closed (k4 u), (root_src u).2.1]; exact congrArg closedState (by split <;> omega)
  have g (u) : fgroups (fsrc froot u) = if u = 1 then 1 else 5 := by
    rw [fgroups_eq, if_neg (root_src u).1.ne, fng_eq, k4, (root_src u).2.1]; exact if_congr (by split <;> omega) rfl rfl
  have s (u) : fstep (fsrc froot u) % 2 = 0 ↔ u ≠ 1 := by rw [(root_src u).2.1]; split <;> omega
  simp only [form, avg, s, comb_pull, (root_src _).2.2]
  simp [comb, fgroups_eq froot, root_amp, fbond_eq, g, pos, ite_and]
  simp [sum_range_succ, sum_ms_one, vecOf_scalar, vecOf_vector, (root_src _).2.2, f, final, ffinal_eq, h1, h2, show ch 4 0 = .H from rfl]
  exact ⟨by simp only [add_comm], by ring⟩

theorem temple_zero {b t : ℝ} (h : dag.Bounded 0 b) (g : LowerGoal) (pos : 0 < fpasses) (t0 : 0 ≤ t) (t1 : t ≤ (zedge znel)⁻¹ / 2) :
    fgamma 0 * resid .id final t ≤ b + ⟪final .S, final .H⟫ := by
  have s : 0 ≤ ⟪final .S, final .S⟫ := real_inner_self_nonneg
  have s' : 0 ≤ ∑ j, ⟪final (.P j), final (.P j)⟫ := sum_nonneg fun _ _ => real_inner_self_nonneg
  have := g.gamma
  --> this : 0 < fgamma 0
  grw [← (Weighs.of_eigen (y := .id) (by simp [g.y])).le pos h]
  --> ⊢ … ≤ fgamma 0 * ⟪final Ch.H + fshift 0 • final Ch.S, (wt LinearMap.id) (final Ch.H + fshift 0 • final Ch.S)⟫ - max (fdelta 0) 0 * ⟪final Ch.S, (wt LinearMap.id) (final Ch.S)⟫ + max (fgamma 0) 0 * (4 * ((zedge znel)⁻¹ / 2) * ∑ j, ⟪final (Ch.P j), (wt LinearMap.id) (final (Ch.P j))⟫ + 6 * ((zedge znel)⁻¹ / 2) ^ 2 * ⟪final Ch.S, (wt LinearMap.id) (final Ch.S)⟫) + ⟪final Ch.S, final Ch.H⟫
  simp only [g.shift, g.delta, if_true, resid, wt_id, real_inner_add_add_self, inner_smul_right, real_inner_comm (final .S)]
  grw [← t1, max_eq_left (by positivity), max_eq_left this.le]
  apply le_of_eq; field_simp; ring

end

def scale (Λ : ℝ) (n : ℕ) (Y : ℕ → ℕ → ℕ → ℝ) : Dom Λ ℝ →ₗ[ℝ] Dom Λ ℝ := diagOp (shells.low Λ zpow fsig n) (fun i => Y i.e i.l i.p) (Y 0 n n)

theorem scale_orbital {Λ e} (hΛ : zedge znel ≤ Λ) (he : e < znel) (hy : ∀ l p, n ≤ l ∨ n ≤ p → Y e l p = Y 0 n n) (p l m : ℕ) :
    scale Λ n Y (orbital Λ (fleft e) (fright e) (zpow e) (fsig e) p l m) =
      Y e l p • orbital Λ (fleft e) (fright e) (zpow e) (fsig e) p l m := by
  by_cases! hm : m ∉ ms l
  --> hm : m ∉ ms l
  · rw [orbital, mode_out _ hm, map_zero, smul_zero]
  --> hm : m ∈ ms l
  by_cases! h : n ≤ l ∨ n ≤ p
  --> h : n ≤ l ∨ n ≤ p
  · rw [hy l p h]
    --> ⊢ … = Y 0 n n • …
    exact diagOp_of_orth fun i => (inner_orbitals hΛ i.e.2 he ..).trans (if_neg (by clear * - h; omega))
  --> h : l < n ∧ p < n
  · exact diagOp_self (orthonormal_low hΛ n) ⟨⟨e, he⟩, ⟨l, h.1⟩, ⟨p, h.2⟩, m, mem_ms.1 hm⟩

/-- A word whose phonons' numbers `q` multiply to `x` has the weight `fgamma 0 * (1 - gain (label x))`. -/
theorem lower_gains {b b' c : ℝ} {next gain} {label : ℕ → ℕ} {q : ℕ → ℕ → ℕ → ℕ} (h : dag.Bounded 0 b) (h' : dag.Gains next gain b')
    (lt : b < fgamma 0 * b') (g : LowerGoal) (pos : 0 < fpasses) (g1 : fgamma 1 = 1) (h0 : ∀ m, 0 ≤ gain m) (l1 : label 1 = 0)
    (hl : ∀ m σ u e p, next (label m) σ u e p = label (m * if fkind (fstep σ) = 0 then q (fstep σ / 256) (fell σ u e) p else 1))
    (hq : ∀ e l p, n ≤ l ∨ n ≤ p → q e l p = q 0 n n) (h1 : ∀ e < znel, fnu e = 1 ∨ ∀ p < zpow e + 1, q e 0 p = 1) (hc : c ≤ -alpha - fvalue)
    (gap : ∀ Λ ≥ zedge znel, ∀ d (γ : Fin d → ℝ), (∀ x, fgamma 0 * (1 - gain (label x)) ≤ ∑ k, γ k * x ^ k.1) →
      AllGap (Fvec Λ 1) c γ fun k => scale Λ n (q · · · ^ k.1)) : Lower fvalue := by
  refine (sub_sub_cancel (-alpha) fvalue).ge.trans (le_value (Filter.Eventually.frequently ?_))
  --> ⊢ ∀ᶠ (x : ℝ) in Filter.atTop, CutBound x (-alpha - fvalue)
  filter_upwards [Filter.eventually_ge_atTop (zedge znel)] with Λ hΛ
  --> Λ : ℝ;  hΛ : zedge znel ≤ Λ  ⊢ CutBound Λ (-alpha - fvalue)
  let _ := cut hΛ
  have eig (k : ℕ) {e} (he) := scale_orbital (n := n) (e := e) (Y := (q · · · ^ k)) hΛ he fun l p h => by rw [hq e l p h]
  --> eig : ∀ (k : ℕ) {e : ℕ}, e < znel → ∀ (p l m : ℕ), (scale Λ n fun x1 x2 x3 => ↑(q x1 x2 x3) ^ k) (orbital Λ (fleft e) (fright e) (zpow e) (fsig e) p l m) = ↑(q e l p) ^ k • orbital Λ (fleft e) (fright e) (zpow e) (fsig e) p l m
  obtain ⟨G, hG⟩ := Engine.Dag.Ranked.exists_solves (D := dag) (fun n hn i hi => (of_mem_slices hn i hi).imp_left (·.1)) next gain
  --> G : ℕ → ℕ → (ℕ → ℕ → ℝ) → ℝ;  hG : dag.Solves (fun n => n < froot) next gain G
  obtain ⟨d, γ, a, k⟩ := Engine.Dag.Ranked.exists_coeffs (D := dag) (main := IsMain) (Q := fun k => form 0 (scale Λ n (q · · · ^ k)))
    (fun n hn i hi => (of_mem_slices hn.1 i hi).imp_left (.imp id (·.trans hn.2)))
    (fun k σ hσ x => ((Scales.of_eigen fun _ => eig k).form_eq hσ.1 hσ.2 g.gamma).trans (by simp)) (fun m σ h => hG m σ h.1) h0 hl
    {(1, fsrc froot 0), (q 0 n n, fsrc froot 2), (q 0 n n ^ 2, fsrc froot 0)} (by simp [isMain_root])
  --> d : ℕ;  γ : Fin d → ℝ;  a : ∀ (x : ℕ), 1 - gain (label x) ≤ ∑ k, γ k * ↑x ^ ↑k
  --> k : ∀ i ∈ {(1, fsrc froot 0), (q 0 n n, fsrc froot 2), (q 0 n n ^ 2, fsrc froot 0)}, ∀ (x : ℕ → ℕ → ℝ), ∀ θ ≤ 1, ∑ k, γ k * (↑i.1 ^ ↑k * form 0 (scale Λ n fun x1 x2 x3 => ↑(q x1 x2 x3) ^ ↑k) i.2 x) ≤ form 0 (scale Λ n fun x1 x2 x3 => ↑(q x1 x2 x3) ^ 0) i.2 x - θ * G (label i.1) i.2 x
  refine good.cutBound_all (z := fun k : Fin d => q 0 n n ^ k.1) (γ := (fgamma 0 * γ ·)) tiles zedge_pos hΛ
    (fun w e he => ⟨map_diagOp inner_shell_left fun i => shell_orbital he i.e.2 .., (h1 e he).imp (by simp +contextual) fun k => ?_⟩)
    (fun w j => diagOp_of_orth fun i => ?_) (fun _ => inner_diagOp_left)
    (fun D _ _ _ A => (gap Λ hΛ d _ (by simpa [mul_assoc, ← mul_sum, g.gamma] using a) D A).mono hc fun _ => le_rfl) fun t t0 t1 => ?_
  --> w : Fin d;  e : ℕ;  he : e < shells.n;  k : ∀ p < zpow e + 1, q e 0 p = 1
  --> ⊢ (diagOp (fun i => orbital Λ (fleft ↑i.e) (fright ↑i.e) (zpow ↑i.e) (fsig ↑i.e) ↑i.p ↑i.l ↑i.m) (fun i => (fun x1 x2 x3 => ↑(q x1 x2 x3) ^ ↑w) ↑i.e ↑i.l ↑i.p) (↑(q 0 n n) ^ ↑w)) (shellf Λ (shells.lo e) (shells.hi e)) = shellf Λ (shells.lo e) (shells.hi e)
  · rw [← opY_zero (shellf ..), shells_lo, shells_hi, (isShell he).opY_shellf (fsig_mod e 0) three_pos (Nat.lt_succ_self _), map_smul, map_sum]
    --> ⊢ (sd (0 % 2))⁻¹ • ∑ x ∈ range (zpow e + 0 / 2).succ, … (radF (fleft e) (fright e) (zpow e) 0 x • orbital Λ (fleft e) (fright e) (zpow e) (fsig e) x (0 % 2) 0) = (sd (0 % 2))⁻¹ • ∑ p ∈ range (zpow e + 0 / 2).succ, radF (fleft e) (fright e) (zpow e) 0 p • orbital Λ (fleft e) (fright e) (zpow e) (fsig e) p (0 % 2) 0
    exact congrArg _ (sum_congr rfl fun p hp => by
      --> p : ℕ;  hp : p ∈ range (zpow e + 0 / 2).succ
      --> ⊢ … (… • …) = radF (fleft e) (fright e) (zpow e) 0 p • orbital Λ (fleft e) (fright e) (zpow e) (fsig e) p (0 % 2) 0
      rw [map_smul]; /-> ⊢ … • (diagOp (fun i => orbital Λ (fleft ↑i.e) (fright ↑i.e) (zpow ↑i.e) (fsig ↑i.e) ↑i.p ↑i.l ↑i.m) (fun i => (fun x1 x2 x3 => ↑(q x1 x2 x3) ^ ↑w) ↑i.e ↑i.l ↑i.p) (↑(q 0 n n) ^ ↑w)) (orbital Λ (fleft e) (fright e) (zpow e) (fsig e) p (0 % 2) 0) = … -/ exact congrArg _ ((eig w he ..).trans (by simp [k p (mem_range.1 hp)])))
  --> w : Fin d;  j : Fin 3;  i : Low shells.n n
  --> ⊢ ⟪orbital Λ (fleft ↑i.e) (fright ↑i.e) (zpow ↑i.e) (fsig ↑i.e) ↑i.p ↑i.l ↑i.m, (mom j) (shellf Λ (zedge znel) Λ)⟫ = 0
  · obtain ⟨u, hu⟩ := (isShell i.e.2).orbital_mem (Λ := Λ) (p := i.p) (σ := fsig i.e) i.l i.m
    --> u : Dom Λ ℝ
    --> hu : (shell (fleft ↑i.e) (fright ↑i.e)) u = orbital Λ (fleft ↑i.e) (fright ↑i.e) (zpow ↑i.e) (fsig ↑i.e) ↑i.p ↑i.l ↑i.m
    obtain ⟨v, hv⟩ := @shellf_mem Λ (zedge znel) Λ
    --> v : Dom Λ ℝ;  hv : (shell (zedge znel) Λ) v = shellf Λ (zedge znel) Λ
    refine (congrArg₂ (⟪·, mom j ·⟫) hu hv).symm.trans ?_
    --> ⊢ ⟪(shell (fleft ↑i.e) (fright ↑i.e)) u, (mom j) ((shell (zedge znel) Λ) v)⟫ = 0
    rw [mom_shell, inner_shell_left, shell_shell, shell_empty _ (min_le_of_left_le (le_max_of_le_right (fright_le i.e.2))), inner_zero_right]
  --> t : ℝ;  t0 : 0 ≤ t;  t1 : t ≤ (zedge znel)⁻¹ / 2
  --> ⊢ ∑ w, fgamma 0 * γ w * resid (diagOp (fun i => orbital Λ (fleft ↑i.e) (fright ↑i.e) (zpow ↑i.e) (fsig ↑i.e) ↑i.p ↑i.l ↑i.m) (fun i => (fun x1 x2 x3 => ↑(q x1 x2 x3) ^ ↑w) ↑i.e ↑i.l ↑i.p) (↑(q 0 n n) ^ ↑w)) final (↑(q 0 n n) ^ ↑w * t) < ⟪final Ch.S, final Ch.H⟫
  replace h := temple_zero h g pos t0 t1
  --> h : fgamma 0 * resid LinearMap.id final t ≤ b + ⟪final Ch.S, final Ch.H⟫
  replace h' := h' G fun m σ hσ x => by simpa only [Engine.Dag.slices, sum_sigma] using (hG m σ hσ x).ge
  --> h' : b' ≤ G 0 (dag.src dag.root 0) (dag.pull dag.root 0 1 0 fun g c => if g = 0 ∧ c = 0 then 1 else 0)
  suffices ∑ k, γ k * resid (scale Λ n (q · · · ^ k.1)) final (q 0 n n ^ k.1 * t) ≤ resid .id final t - b' by
    --> this : ∑ k, γ k * resid (scale Λ n fun x1 x2 x3 => ↑(q x1 x2 x3) ^ ↑k) final (↑(q 0 n n) ^ ↑k * t) ≤ resid LinearMap.id final t - b'
    simp only [mul_assoc, ← mul_sum]
    --> ⊢ fgamma 0 * ∑ i, γ i * resid (diagOp … (fun i_1 => ↑(q ↑i_1.e ↑i_1.l ↑i_1.p) ^ ↑i) (↑(q 0 n n) ^ ↑i)) final (↑(q 0 n n) ^ ↑i * t) < ⟪final Ch.S, final Ch.H⟫
    exact (mul_le_mul_of_nonneg_left this g.gamma.le).trans_lt (by linarith only [h, lt])
  simp only [mem_insert, mem_singleton, forall_eq_or_imp, forall_eq] at k
  simp only [resid, form_root g.gamma g1 (by simp [g.shift])]
  have a := k.1 (dag.pull froot 0 1 0 fun g c => if g = 0 ∧ c = 0 then 1 else 0) 1 le_rfl
  --> a : ∑ x, γ x * (↑1 ^ ↑x * form 0 (scale Λ n fun x1 x2 x3 => ↑(q x1 x2 x3) ^ ↑x) (fsrc froot 0) (dag.pull froot 0 1 0 fun g c => if g = 0 ∧ c = 0 then 1 else 0)) ≤ form 0 (scale Λ n fun x1 x2 x3 => ↑(q x1 x2 x3) ^ 0) (fsrc froot 0) (dag.pull froot 0 1 0 fun g c => if g = 0 ∧ c = 0 then 1 else 0) - 1 * G (label 1) (fsrc froot 0) (dag.pull froot 0 1 0 fun g c => if g = 0 ∧ c = 0 then 1 else 0)
  --> ⊢ (long)
  have b := mul_le_mul_of_nonneg_left (k.2.1 (fun g c => if c = 0 ∧ g = 1 then 1 else 0) 0 zero_le_one) t0
  --> lt : b✝ < fgamma 0 * b';  h : fgamma 0 * resid LinearMap.id final t ≤ b✝ + ⟪final Ch.S, final Ch.H⟫
  --> b : t * ∑ x, γ x * (↑(q 0 n n) ^ ↑x * form 0 (scale Λ n fun x1 x2 x3 => ↑(q x1 x2 x3) ^ ↑x) (fsrc froot 2) fun g c => if c = 0 ∧ g = 1 then 1 else 0) ≤ t * ((form 0 (scale Λ n fun x1 x2 x3 => ↑(q x1 x2 x3) ^ 0) (fsrc froot 2) fun g c => if c = 0 ∧ g = 1 then 1 else 0) - 0 * G (label (q 0 n n)) (fsrc froot 2) fun g c => if c = 0 ∧ g = 1 then 1 else 0)
  --> ⊢ (long)
  have c := mul_le_mul_of_nonneg_left (k.2.2 (fun g c => if c = 0 ∧ g = 0 then 1 else 0) 0 zero_le_one) (sq_nonneg t)
  --> hc : c✝ ≤ -alpha - fvalue
  --> gap : ∀ Λ ≥ zedge znel, ∀ (d : ℕ) (γ : Fin d → ℝ), … → AllGap (Fvec Λ 1) c✝ γ …
  --> c : t ^ 2 * ∑ x, γ x * (↑(q 0 n n ^ 2) ^ ↑x * form 0 (scale Λ n fun x1 x2 x3 => ↑(q x1 x2 x3) ^ ↑x) (fsrc froot 0) fun g c => if c = 0 ∧ g = 0 then 1 else 0) ≤ t ^ 2 * ((form 0 (scale Λ n fun x1 x2 x3 => ↑(q x1 x2 x3) ^ 0) (fsrc froot 0) fun g c => if c = 0 ∧ g = 0 then 1 else 0) - 0 * G (label (q 0 n n ^ 2)) (fsrc froot 0) fun g c => if c = 0 ∧ g = 0 then 1 else 0)
  --> ⊢ (long)
  simp only [show scale Λ n (q · · · ^ 0) = .id by simp [scale, diagOp_one], l1, dag_src, dag_root] at a b c h'
  --> a : … ≤ form 0 LinearMap.id (fsrc froot 0) … - 1 * G 0 (fsrc froot 0) …
  --> b : … ≤ t * ((form 0 LinearMap.id (fsrc froot 2) …) - …)
  --> c : … ≤ t ^ 2 * ((form 0 LinearMap.id (fsrc froot 0) …) - …)
  --> h' : b' ≤ G 0 (fsrc froot 0) (dag.pull froot 0 1 0 fun g c => if g = 0 ∧ c = 0 then 1 else 0)
  --> ⊢ (long)
  refine (le_of_eq ?_).trans ((add_le_add (add_le_add a (nsmul_le_nsmul_right b 12)) (nsmul_le_nsmul_right c 6)).trans (by linear_combination h'))
  simp only [mul_sum, smul_sum, ← sum_add_distrib]
  exact sum_congr rfl fun _ _ => by push_cast; /-> x✝¹ : Fin d;  x✝ : x✝¹ ∈ univ  ⊢ (long) -/ ring

end
end Front
end

section -- Front.Upper
/-! The upper bound, from an upper bound on energy + γ · variance and a lower bound on the variance. -/

namespace Front
open Finset Fock Fock.Word
open scoped RealInnerProductSpace
set_option maxHeartbeats 200000

variable [Prog] [Spec] {b g : ℝ} {next : ℕ → ℕ → ℕ → ℕ → ℕ → ℕ}

theorem le_variance [Cut] (q : dag.Gains next (fun _ => 1) g) (pos : 0 < fgamma 0) (h1 : fgamma 1 = 1) (h2 : fshift 1 = 0) :
    g ≤ ⟪final .H, final .H⟫ := by
  refine (q (fun _ n x => if fstep n % 2 = 0 then form 0 .id n x else 0) fun m n (hn : n < froot) x => le_of_eq ?_).trans_eq
    ((if_pos (isMain_root zero_ne_one).2).trans ((form_root pos h1 h2).1.symm.trans (by rw [wt_id])))
  --> m n : ℕ;  hn : n < froot;  x : ℕ → ℕ → ℝ
  --> ⊢ ↑(dag.start 0 n - 1) * (fun x => 1) m * x 0 0 ^ 2 + ∑ u ∈ range (dag.nsrc n), ∑ e ∈ range (dag.nedge n u), ∑ p ∈ range (dag.np n u e), (fun x n x_1 => if fstep n % 2 = 0 then form 0 LinearMap.id n x_1 else 0) (next m n u e p) (dag.src n u) (dag.pull n u e p x) = (fun x n x_1 => if fstep n % 2 = 0 then form 0 LinearMap.id n x_1 else 0) m n x
  trans (fstart 0 n - 1 : ℕ) * x 0 0 ^ 2 + ∑ i ∈ dag.slices n,
    if fstep (fsrc n i.1) % 2 = 0 then form 0 .id (fsrc n i.1) (dag.pull n i.1 i.2.1 i.2.2 x) else 0
  --> ⊢ … = ↑(fstart 0 n - 1) * x 0 0 ^ 2 + ∑ i ∈ dag.slices n, if fstep (fsrc n i.fst) % 2 = 0 then form 0 LinearMap.id (fsrc n i.fst) (dag.pull n i.fst i.snd.fst i.snd.snd x) else 0
  · simp only [Engine.Dag.slices, sum_sigma, mul_one]; rfl
  --> ⊢ (↑(fstart 0 n - 1) * x 0 0 ^ 2 + ∑ i ∈ dag.slices n, if fstep (fsrc n i.fst) % 2 = 0 then form 0 LinearMap.id (fsrc n i.fst) (dag.pull n i.fst i.snd.fst i.snd.snd x) else 0) = …
  rw [sum_congr rfl fun i hi => by rw [(of_mem_slices hn i hi).1.2]]
  --> ⊢ (↑(fstart 0 n - 1) * x 0 0 ^ 2 + ∑ i ∈ dag.slices n, if fstep n % 2 = 0 then … else 0) = …
  dsimp only
  --> ⊢ … = if fstep n % 2 = 0 then form 0 LinearMap.id n x else 0
  split_ifs with h
  --> h : fstep n % 2 = 0
  --> ⊢ ↑(fstart 0 n - 1) * x 0 0 ^ 2 + ∑ x_1 ∈ dag.slices n, form 0 LinearMap.id (fsrc n x_1.fst) (dag.pull n x_1.fst x_1.snd.fst x_1.snd.snd x) = form 0 LinearMap.id n x
  · simp only [(Scales.of_eigen (Y := fun _ _ _ => 1) (y := .id) (by simp)).form_eq hn h pos, ite_self, one_mul]
  --> h : ¬fstep n % 2 = 0  ⊢ ↑(fstart 0 n - 1) * x 0 0 ^ 2 + ∑ x ∈ dag.slices n, 0 = 0
  · have : fstep n ≠ 0 := fun e => h (by rw [e])
    rw [fstart_eq]; /-> ⊢ ↑((if n = froot ∨ 1 < fstep n ∨ 0 < fsec n then 1 else if fstep n = 0 ∧ 0 < fgamma 0 then 2 else 0) - 1) * x 0 0 ^ 2 + ∑ x ∈ dag.slices n, 0 = 0 -/ split <;> simp [this]

theorem upper_gains (p : dag.Bounded 0 b) (q : dag.Gains next (fun _ => 1) g) (lt : b < fgamma 0 * g) (h : SingleGoal) : Upper fvalue :=
  h.upper p fun _ => lt.trans_le (mul_le_mul_of_nonneg_left (le_variance q h.pos h.gamma (congrFun h.shift 1)) h.pos.le)

end Front
end

section -- Gain.Hardy
/-! Hardy's inequality `P dΓ(K) P ≥ dΓ([k, w] - wᵀ K⁻¹ w)`, for antisymmetric `w` of finite rank. -/

namespace Hardy
open Finset Fock SU2
open scoped RealInnerProductSpace
noncomputable section
set_option maxHeartbeats 200000

variable {D D' ι : Type} [NormedAddCommGroup D] [InnerProductSpace ℝ D] [NormedAddCommGroup D'] [InnerProductSpace ℝ D']

theorem two_inner_le (x y : D) : 2 * ⟪x, y⟫ ≤ ⟪x, x⟫ + ⟪y, y⟫ := by
  linarith only [real_inner_sub_sub_self x y, real_inner_self_nonneg (x := x - y)]

theorem dΓ_mul_le {Q Q' R R' : D →ₗ[ℝ] D} (hQ : ∀ u v, ⟪Q' u, v⟫ = ⟪u, Q v⟫) (hR : ∀ u v, ⟪R' u, v⟫ = ⟪u, R v⟫) (χ η : Fock D) :
    2 * ⟪χ, dΓ (Q' * R) η⟫ ≤ ⟪χ, dΓ (Q' * Q) χ⟫ + ⟪η, dΓ (R' * R) η⟫ := by
  obtain ⟨S, s, hS⟩ := exists_isOver χ
  --> S : Set D;  s : S.Finite;  hS : IsOver S χ
  obtain ⟨T, t, hT⟩ := exists_isOver η
  --> T : Set D;  t : T.Finite;  hT : IsOver T η
  obtain ⟨m, e, -, he⟩ := exists_orthonormal ((s.image Q).union (t.image R))
  --> m : ℕ;  e : Fin m → D;  he : ∀ g ∈ ⇑Q '' S ∪ ⇑R '' T, ∑ i, ⟪e i, g⟫ • e i = g
  have key {U ψ} {X Y Y' : D →ₗ[ℝ] D} (o : IsOver U ψ) (h : ∀ u v, ⟪Y' u, v⟫ = ⟪u, Y v⟫) (k : Y '' U ⊆ Q '' S ∪ R '' T) :
      dΓ (X * Y) ψ = ∑ i, cre (X (e i)) (ann (Y' (e i)) ψ) := by
    simp only [← dΓ_rankOne, ← dΓ_sum]
    --> ⊢ (dΓ (X * Y)) ψ = (dΓ (∑ i, ((innerₗ D) (Y' (e i))).smulRight (X (e i)))) ψ
    exact o.dΓ_congr fun g hg => by simpa [h] using congrArg X (he _ (k ⟨g, hg, rfl⟩)).symm
  simp only [key hS hQ Set.subset_union_left, key hT hR Set.subset_union_right, inner_sum, inner_cre_right, mul_sum, ← sum_add_distrib]
  --> ⊢ ∑ i, 2 * ⟪(ann (Q' (e i))) χ, (ann (R' (e i))) η⟫ ≤ ∑ x, (⟪(ann (Q' (e x))) χ, (ann (Q' (e x))) χ⟫ + ⟪(ann (R' (e x))) η, (ann (R' (e x))) η⟫)
  exact sum_le_sum fun _ _ => two_inner_le ..

def outer (f g : D) : D →ₗ[ℝ] D := (innerₗ D g).smulRight f

theorem inner_outer (f g u v : D) : ⟪u, outer f g v⟫ = ⟪g, v⟫ * ⟪f, u⟫ := (real_inner_comm ..).trans (real_inner_smul_left ..)

theorem outer_adj (f g u v : D) : ⟪outer f g u, v⟫ = ⟪u, outer g f v⟫ := by rw [real_inner_comm, inner_outer, inner_outer, mul_comm]

variable [OneBody D] [OneBody D'] (A : Ampl D D') (χ η : Fock D')

def mean : (D →ₗ[ℝ] D) →ₗ[ℝ] ℝ := innerₗ _ χ ∘ₗ dΓL.flip η ∘ₗ A.map.toLinearMap

theorem mean_apply (y) : mean A χ η y = ⟪χ, dΓ (A.map y) η⟫ := rfl

theorem mean_mono {y z : D →ₗ[ℝ] D} (h : ∀ v, ⟪v, y v⟫ ≤ ⟪v, z v⟫) : mean A η η y ≤ mean A η η z := by
  have k (v) : 0 ≤ ⟪v, (z - y) v⟫ := (sub_nonneg.2 (h v)).trans_eq (inner_sub_right ..).symm
  rw [← sub_nonneg, ← map_sub]
  --> ⊢ 0 ≤ (mean A η η) (z - y)
  exact inner_dΓ_nonneg (A.lift (fun _ => 0) k k) η

theorem mean_outer (f g : D) : 2 * mean A χ η (outer f g) ≤ mean A χ χ (outer f f) + mean A η η (outer g g) := by
  obtain ⟨o, h⟩ | h := em (∃ o : D, o ≠ 0)
  --> o : D;  h : o ≠ 0
  · have e (f g : D) : outer f o * outer o g = ⟪o, o⟫ • outer f g := LinearMap.ext fun v => ext_inner_left ℝ fun u => by
      --> v u : D  ⊢ ⟪u, (outer f o * outer o g) v⟫ = ⟪u, (⟪o, o⟫ • outer f g) v⟫
      simp only [Module.End.mul_apply, LinearMap.smul_apply, inner_smul_right, inner_outer]; /-> ⊢ ⟪g, v⟫ * ⟪o, o⟫ * ⟪f, u⟫ = ⟪o, o⟫ * (⟪g, v⟫ * ⟪f, u⟫) -/ ring1
    have := dΓ_mul_le (A.inner_map (outer_adj f o)) (A.inner_map (outer_adj g o)) χ η
    --> this : 2 * ⟪χ, (dΓ (A.map (outer f o) * A.map (outer o g))) η⟫ ≤ ⟪χ, (dΓ (A.map (outer f o) * A.map (outer o f))) χ⟫ + ⟪η, (dΓ (A.map (outer g o) * A.map (outer o g))) η⟫
    simp only [← map_mul, ← mean_apply, e, LinearMap.map_smul, smul_eq_mul, mul_left_comm (2 : ℝ), ← mul_add] at this
    --> this : ⟪o, o⟫ * (2 * (mean A χ η) (outer f g)) ≤ ⟪o, o⟫ * ((mean A χ χ) (outer f f) + (mean A η η) (outer g g))
    exact le_of_mul_le_mul_left this (real_inner_self_pos.2 h)
  --> h : ¬∃ o, o ≠ 0
  · have e (f g : D) : outer f g = 0 := LinearMap.ext fun _ => not_exists_not.1 h _
    simp only [e, map_zero, mul_zero, add_zero, le_rfl]

theorem mean_mom {w : D →ₗ[ℝ] D} (h : ∀ u v, ⟪w u, v⟫ = ⟪u, (-w) v⟫) (j) : mean A (dΓ (mom j) η) η w = mean A η η (mom j * w) := by
  have flip {y z χ} (h : ∀ u v, ⟪(y : D →ₗ[ℝ] D) u, v⟫ = ⟪u, (-z : D →ₗ[ℝ] D) v⟫) : mean A η χ y = -mean A χ η z :=
    ((real_inner_comm ..).trans (inner_dΓ_left (A.inner_map h) ..)).trans ((mean A χ η).map_neg z)
  have := congrArg (⟪η, ·⟫) (dΓ_dΓ (A.map (mom j)) (A.map w) η)
  --> this : ⟪η, (dΓ (A.map (mom j))) ((dΓ (A.map w)) η)⟫ = ⟪η, (dΓ (A.map w)) ((dΓ (A.map (mom j))) η) + (dΓ (A.map (mom j) ∘ₗ A.map w)) η - (dΓ (A.map w ∘ₗ A.map (mom j))) η⟫
  simp only [inner_add_right, inner_sub_right, ← Module.End.mul_eq_comp, ← map_mul, ← mean_apply] at this
  --> this : (mean A η ((dΓ (A.map w)) η)) (mom j) = (mean A η ((dΓ (A.map (mom j))) η)) w + (mean A η η) (mom j * w) - (mean A η η) (w * mom j)
  rw [flip h, @flip (w * mom j) (mom j * w) _ fun u v => by simp [h, inner_mom_left], mean_apply, A.map_mom, ← inner_P_left, ← mean_apply] at this
  --> this : (mean A ((dΓ (mom j)) η) η) w = -(mean A ((dΓ (mom j)) η) η) w + (mean A η η) (mom j * w) - -(mean A η η) (mom j * w)
  linarith only [this]

theorem mean_le {s : Finset ι} {u : ι → D} {w : Fin 3 → ι → ι → ℝ} {K c : ι → ℝ} (hw : ∀ j a b, w j a b = -w j b a) (hK : ∀ a ∈ s, 0 < K a)
    (h : ∀ v, ∑ a ∈ s, c a * (⟪u a, v⟫ * ⟪u a, v⟫) ≤
      ∑ j, ∑ a ∈ s, (∑ b ∈ s, w j a b * ⟪u b, v⟫) * (2 * ⟪mom j (u a), v⟫ - (∑ b ∈ s, w j a b * ⟪u b, v⟫) / K a)) :
    mean A η η (∑ a ∈ s, c a • outer (u a) (u a)) ≤ ∑ j, mean A (dΓ (mom j) η) (dΓ (mom j) η) (∑ a ∈ s, K a • outer (u a) (u a)) := by
  obtain ⟨g, hg⟩ : ∃ g : Fin 3 → ι → D, ∀ j a v, ∑ b ∈ s, w j a b * ⟪u b, v⟫ = ⟪g j a, v⟫ :=
    ⟨fun j a => ∑ b ∈ s, w j a b • u b, fun _ _ _ => by simp only [sum_inner, real_inner_smul_left]⟩
  refine (mean_mono A η (z := ∑ j, ((2 : ℝ) • (mom j * ∑ a ∈ s, outer (u a) (g j a)) - ∑ a ∈ s, (K a)⁻¹ • outer (g j a) (g j a))) fun v => ?_).trans ?_
  --> v : D
  --> ⊢ ⟪v, (∑ a ∈ s, c a • outer (u a) (u a)) v⟫ ≤ ⟪v, (∑ j, (2 • (mom j * ∑ a ∈ s, outer (u a) (g j a)) - ∑ a ∈ s, (K a)⁻¹ • outer (g j a) (g j a))) v⟫
  · simp only [LinearMap.sum_apply, LinearMap.smul_apply, LinearMap.sub_apply, Module.End.mul_apply, inner_sum, inner_smul_right,
      inner_sub_right, ← inner_mom_left, inner_outer, mul_sum, ← sum_sub_distrib]
    --> ⊢ ∑ x ∈ s, c x * (⟪u x, v⟫ * ⟪u x, v⟫) ≤ ∑ x, ∑ x_1 ∈ s, (2 * (⟪g x x_1, v⟫ * ⟪(mom x) (u x_1), v⟫) - (K x_1)⁻¹ * (⟪g x x_1, v⟫ * ⟪g x x_1, v⟫))
    exact (h v).trans_eq (sum_congr rfl fun _ _ => sum_congr rfl fun _ _ => by rw [hg]; /-> x✝³ : Fin 3;  x✝² : x✝³ ∈ univ;  x✝¹ : ι;  x✝ : x✝¹ ∈ s  ⊢ ⟪g x✝³ x✝¹, v⟫ * (2 * ⟪(mom x✝³) (u x✝¹), v⟫ - ⟪g x✝³ x✝¹, v⟫ / K x✝¹) = 2 * (⟪g x✝³ x✝¹, v⟫ * ⟪(mom x✝³) (u x✝¹), v⟫) - (K x✝¹)⁻¹ * (⟪g x✝³ x✝¹, v⟫ * ⟪g x✝³ x✝¹, v⟫) -/ ring1)
  --> ⊢ (mean A η η) (∑ j, (2 • (mom j * ∑ a ∈ s, outer (u a) (g j a)) - ∑ a ∈ s, (K a)⁻¹ • outer (g j a) (g j a))) ≤ …
  rw [map_sum]; refine sum_le_sum fun j _ => ?_
  --> j : Fin 3;  x✝ : j ∈ univ  ⊢ (mean A η η) … ≤ …
  rw [map_sub, map_smul, ← mean_mom A η fun x y => ?_]
  --> ⊢ 2 • (mean A ((dΓ (mom j)) η) η) (∑ a ∈ s, outer (u a) (g j a)) - (mean A η η) (∑ a ∈ s, (K a)⁻¹ • outer (g j a) (g j a)) ≤ …
  · simp only [map_sum, map_smul, smul_eq_mul, mul_sum, ← sum_sub_distrib]
    --> ⊢ ∑ x ∈ s, (2 * (mean A ((dΓ (mom j)) η) η) (outer (u x) (g j x)) - (K x)⁻¹ * (mean A η η) (outer (g j x) (g j x))) ≤ ∑ x ∈ s, K x * … (outer (u x) (u x))
    refine sum_le_sum fun a ha => le_of_mul_le_mul_left ?_ (hK a ha)
    --> a : ι;  ha : a ∈ s
    --> ⊢ K a * (2 * (mean A ((dΓ (mom j)) η) η) (outer (u a) (g j a)) - (K a)⁻¹ * (mean A η η) (outer (g j a) (g j a))) ≤ K a * (K a * … (outer (u a) (u a)))
    have := mean_outer A (K a • dΓ (mom j) η) η (u a) (g j a)
    --> this : 2 * (mean A (K a • (dΓ (mom j)) η) η) (outer (u a) (g j a)) ≤ (mean A (K a • (dΓ (mom j)) η) (K a • (dΓ (mom j)) η)) (outer (u a) (u a)) + (mean A η η) (outer (g j a) (g j a))
    simp only [mean_apply, map_smul, real_inner_smul_left, inner_smul_right, mul_sub, mul_inv_cancel_left₀ (hK a ha).ne'] at this ⊢
    --> this : 2 * (K a * ⟪(dΓ (mom j)) η, (dΓ (A.map (outer (u a) (g j a)))) η⟫) ≤ K a * (K a * ⟪(dΓ (mom j)) η, (dΓ (A.map (outer (u a) (u a)))) ((dΓ (mom j)) η)⟫) + ⟪η, (dΓ (A.map (outer (g j a) (g j a)))) η⟫
    --> ⊢ K a * (2 * ⟪(dΓ (mom j)) η, (dΓ (A.map (outer (u a) (g j a)))) η⟫) - ⟪η, (dΓ (A.map (outer (g j a) (g j a)))) η⟫ ≤ K a * (K a * ⟪(dΓ (mom j)) η, (dΓ (A.map (outer (u a) (u a)))) ((dΓ (mom j)) η)⟫)
    linarith only [this]
  --> x y : D  ⊢ ⟪(∑ a ∈ s, outer (u a) (g j a)) x, y⟫ = ⟪x, (-∑ a ∈ s, outer (u a) (g j a)) y⟫
  rw [real_inner_comm]
  --> ⊢ ⟪y, (∑ a ∈ s, outer (u a) (g j a)) x⟫ = ⟪x, (-∑ a ∈ s, outer (u a) (g j a)) y⟫
  simp only [LinearMap.neg_apply, LinearMap.sum_apply, inner_neg_right, inner_sum, inner_outer, ← hg, sum_mul, ← sum_neg_distrib]
  --> ⊢ ∑ x_1 ∈ s, ∑ i ∈ s, w j x_1 i * ⟪u i, x⟫ * ⟪u x_1, y⟫ = ∑ x_1 ∈ s, ∑ x_2 ∈ s, -(w j x_1 x_2 * ⟪u x_2, y⟫ * ⟪u x_1, x⟫)
  exact sum_comm.trans (sum_congr rfl fun _ _ => sum_congr rfl fun _ _ => by rw [hw]; /-> x✝³ : ι;  x✝² : x✝³ ∈ s;  x✝¹ : ι;  x✝ : x✝¹ ∈ s  ⊢ -w j x✝³ x✝¹ * ⟪u x✝³, x⟫ * ⟪u x✝¹, y⟫ = -(w j x✝³ x✝¹ * ⟪u x✝¹, y⟫ * ⟪u x✝³, x⟫) -/ ring1)

/-- The matrix of the unit vector. -/
def dir (j l m L M : ℕ) : ℝ := tj L 1 l M j m * redY L 1 l

theorem dir_comm (j l m L M : ℕ) : dir j l m L M = dir j L M l m := by
  unfold dir redY; /-> ⊢ tj L 1 l M j m * (sd L * sd l * gaunt L 1 l) = tj l 1 L m j M * (sd l * sd L * gaunt l 1 L) -/ linear_combination sd L * sd l * gaunt_tj_swap L 1 l M j m

theorem sum_dir (s : Finset ℕ) (l : ℕ) (x y : ℕ → ℕ → ℝ) :
    ∑ j ∈ ms 1, ∑ m ∈ ms l, (∑ L ∈ s, ∑ M ∈ ms L, dir j l m L M * x L M) * ∑ L ∈ s, ∑ M ∈ ms L, dir j l m L M * y L M =
      ∑ L ∈ s, ∑ M ∈ ms L, redY L 1 l ^ 2 * (x L M * y L M) / (2 * L + 1) := by
  trans ∑ L ∈ s, ∑ M ∈ ms L, ∑ L' ∈ s, ∑ M' ∈ ms L', kd L L' M M' • (redY L 1 l * tri L 1 l * redY L' 1 l * (x L M * y L' M') / (2 * L + 1))
  --> ⊢ … = ∑ L ∈ s, ∑ M ∈ ms L, ∑ L' ∈ s, ∑ M' ∈ ms L', kd L L' M M' • (redY L 1 l * tri L 1 l * redY L' 1 l * (x L M * y L' M') / (2 * ↑L + 1))
  · simp only [sum_mul]; simp only [mul_sum]
    --> ⊢ ∑ x_1 ∈ ms 1, ∑ x_2 ∈ ms l, ∑ x_3 ∈ s, ∑ x_4 ∈ ms x_3, ∑ x_5 ∈ s, ∑ i ∈ ms x_5, dir x_1 l x_2 x_3 x_4 * x x_3 x_4 * (dir x_1 l x_2 x_5 i * y x_5 i) = …
    sum_pull L _; sum_pull M _; sum_pull L' _; sum_pull M' _
    --> L : ℕ;  x✝³ : L ∈ s;  M : ℕ;  x✝² : M ∈ ms L;  L' : ℕ;  x✝¹ : L' ∈ s;  M' : ℕ;  x✝ : M' ∈ ms L'
    --> ⊢ ∑ a1 ∈ ms 1, ∑ a2 ∈ ms l, dir a1 l a2 L M * x L M * (dir a1 l a2 L' M' * y L' M') = …
    refine .trans ?_ ((congrArg (· * (redY L 1 l * redY L' 1 l * (x L M * y L' M'))) (tj_orth₁ L L' 1 l M M')).trans (by rw [smul_eq_mul]; /-> ⊢ tri L 1 l * kd L L' M M' / (2 * ↑L + 1) * (redY L 1 l * redY L' 1 l * (x L M * y L' M')) = kd L L' M M' * … -/ ring1))
    --> ⊢ … = (∑ j ∈ ms 1, ∑ k ∈ ms l, tj L 1 l M j k * tj L' 1 l M' j k) * (redY L 1 l * redY L' 1 l * (x L M * y L' M'))
    unfold dir; /-> ⊢ ∑ a1 ∈ ms 1, ∑ a2 ∈ ms l, tj L 1 l M a1 a2 * redY L 1 l * x L M * (tj L' 1 l M' a1 a2 * redY L' 1 l * y L' M') = … -/ sum_ring
  --> ⊢ ∑ L ∈ s, ∑ M ∈ ms L, ∑ L' ∈ s, ∑ M' ∈ ms L', kd L L' M M' • (redY L 1 l * tri L 1 l * redY L' 1 l * (x L M * y L' M') / (2 * ↑L + 1)) = …
  refine sum_congr rfl fun L hL => sum_congr rfl fun M hM => ?_
  --> L : ℕ;  hL : L ∈ s;  M : ℕ;  hM : M ∈ ms L
  --> ⊢ ∑ L' ∈ s, ∑ M' ∈ ms L', kd L L' M M' • (redY L 1 l * tri L 1 l * redY L' 1 l * (x L M * y L' M') / (2 * ↑L + 1)) = redY L 1 l ^ 2 * (x L M * y L M) / (2 * ↑L + 1)
  simp only [sum_kd_smul hM, sum_ite_eq, hL, if_true, sq, redY, mul_assoc _ _ (tri ..), gaunt_mul_tri]

theorem sum_redY {n L : ℕ} {f : ℕ → ℝ} (h : L < n) (h0 : f n = 0) :
    ∑ l ∈ range n, redY L 1 l ^ 2 * f l = (max (L + 1) L : ℕ) * f (L + 1) + (max (L - 1) L : ℕ) * f (L - 1) := by
  rw [← sum_insert_zero (a := n) (by rw [h0, mul_zero]), ← range_add_one, sum_eq_add_of_mem (L + 1) (L - 1) (mem_range_succ_iff.2 h)
    (mem_range_succ_iff.2 (L.pred_le.trans h.le)) (Nat.lt_succ_of_le L.pred_le).ne' fun l _ k => by
      --> l : ℕ;  x✝ : l ∈ range n.succ;  k : l ≠ L + 1 ∧ l ≠ L - 1  ⊢ redY L 1 l ^ 2 * f l = 0
      rw [redY_one, if_neg k.1, if_neg fun e : L = l + 1 => k.2 (e ▸ rfl), sq, zero_mul, zero_mul]]
  --> ⊢ redY L 1 (L + 1) ^ 2 * f (L + 1) + redY L 1 (L - 1) ^ 2 * f (L - 1) = …
  cases L <;> simp +arith [redY_one, -Nat.cast_add]

def cells (n k : ℕ) : Finset ((_ : ℕ) × (_ : ℕ) × ℕ) := (range n).sigma fun l => (ms l).sigma fun _ => range k

theorem reduce {n k : ℕ} {c : ℕ → ℕ → ℝ} (x : ℕ → ℕ → ℕ → ℝ) (w z : ℕ → ℕ → ℕ → ℕ → ℝ)
    (h : ∀ L < n, ∀ x : ℕ → ℝ, 0 ≤ ∑ q ∈ range k, ∑ r ∈ range k, x q *
      (∑ l ∈ range n, redY L 1 l ^ 2 * ∑ p ∈ range k, w l p L q * z l p L r - if q = r then (2 * L + 1) * c L q else 0) * x r) :
    ∑ a ∈ cells n k, c a.1 a.2.2 * (x a.2.2 a.1 a.2.1 * x a.2.2 a.1 a.2.1) ≤ ∑ j ∈ ms 1, ∑ a ∈ cells n k,
      (∑ b ∈ cells n k, dir j a.1 a.2.1 b.1 b.2.1 * w a.1 a.2.2 b.1 b.2.2 * x b.2.2 b.1 b.2.1) *
        ∑ b ∈ cells n k, dir j a.1 a.2.1 b.1 b.2.1 * z a.1 a.2.2 b.1 b.2.2 * x b.2.2 b.1 b.2.1 := by
  simp only [cells, sum_sigma, mul_assoc (dir ..), ← mul_sum _ _ (dir ..)]
  --> ⊢ ∑ x_1 ∈ range n, ∑ x_2 ∈ ms x_1, ∑ x_3 ∈ range k, c x_1 x_3 * (x x_3 x_1 x_2 * x x_3 x_1 x_2) ≤ ∑ j ∈ ms 1, ∑ x_1 ∈ range n, ∑ x_2 ∈ ms x_1, ∑ x_3 ∈ range k, (∑ x_4 ∈ range n, ∑ x_5 ∈ ms x_4, dir j x_1 x_2 x_4 x_5 * ∑ x_6 ∈ range k, w x_1 x_3 x_4 x_6 * x x_6 x_4 x_5) * ∑ x_4 ∈ range n, ∑ x_5 ∈ ms x_4, dir j x_1 x_2 x_4 x_5 * ∑ x_6 ∈ range k, z x_1 x_3 x_4 x_6 * x x_6 x_4 x_5
  conv_rhs => rw [sum_comm]; enter [2, l]; rw [sum_comm_cycle]; enter [2, p]; rw [sum_dir]
  --> ⊢ … ≤ ∑ l ∈ range n, ∑ p ∈ range k, ∑ L ∈ range n, ∑ M ∈ ms L, redY L 1 l ^ 2 * ((∑ x_1 ∈ range k, w l p L x_1 * x x_1 L M) * ∑ x_1 ∈ range k, z l p L x_1 * x x_1 L M) / (2 * ↑L + 1)
  rw [sum_comm_cycle (s := range n) (t := range k)]
  --> ⊢ … ≤ ∑ z_1 ∈ range n, ∑ x_1 ∈ range n, ∑ y ∈ range k, ∑ M ∈ ms z_1, redY z_1 1 x_1 ^ 2 * ((∑ x_2 ∈ range k, w x_1 y z_1 x_2 * x x_2 z_1 M) * ∑ x_2 ∈ range k, z x_1 y z_1 x_2 * x x_2 z_1 M) / (2 * ↑z_1 + 1)
  refine sum_le_sum fun L hL => (sum_le_sum fun M _ => ?_).trans_eq sum_comm_cycle.symm
  --> L : ℕ;  hL : L ∈ range n;  M : ℕ;  x✝ : M ∈ ms L
  --> ⊢ ∑ x_1 ∈ range k, c L x_1 * (x x_1 L M * x x_1 L M) ≤ ∑ x_1 ∈ range n, ∑ y ∈ range k, redY L 1 x_1 ^ 2 * ((∑ x_2 ∈ range k, w x_1 y L x_2 * x x_2 L M) * ∑ x_2 ∈ range k, z x_1 y L x_2 * x x_2 L M) / (2 * ↑L + 1)
  have := h L (mem_range.1 hL) (x · L M)
  --> this : 0 ≤ ∑ q ∈ range k, ∑ r ∈ range k, x q L M * (∑ l ∈ range n, redY L 1 l ^ 2 * ∑ p ∈ range k, w l p L q * z l p L r - if q = r then (2 * ↑L + 1) * c L q else 0) * x r L M
  simp only [mul_sub, sub_mul, sum_sub_distrib, mul_ite, ite_mul, mul_zero, zero_mul, sum_ite_eq, sum_ite_mem, inter_self, sub_nonneg] at this
  --> this : ∑ x_1 ∈ range k, x x_1 L M * ((2 * ↑L + 1) * c L x_1) * x x_1 L M ≤ ∑ x_1 ∈ range k, ∑ x_2 ∈ range k, (x x_1 L M * ∑ l ∈ range n, redY L 1 l ^ 2 * ∑ p ∈ range k, w l p L x_1 * z l p L x_2) * x x_2 L M
  simp only [← sum_div]
  --> ⊢ … ≤ (∑ i ∈ range n, ∑ i_1 ∈ range k, redY L 1 i ^ 2 * ((∑ x_1 ∈ range k, w i i_1 L x_1 * x x_1 L M) * ∑ x_1 ∈ range k, z i i_1 L x_1 * x x_1 L M)) / (2 * ↑L + 1)
  exact (le_div_iff₀ (by positivity)).2 (le_of_eq_of_le (by sum_ring) (this.trans_eq (by sum_ring)))

theorem mom_orbital {Λ a b s n k l p} (h : Shell a b s) {σ : ℕ → ℕ} (hσ : ∀ l, σ (l + 1) = σ l + 1 ∨ σ l = σ (l + 1) + 1)
    (hl : l + 1 < n) (hp : p + 1 < k) (j m) : mom j (orbital Λ a b s σ p l m) =
      ∑ i ∈ cells n k, (dir j l m i.1 i.2.1 * radJ a b s (σ i.1) (σ l) i.2.2 p) • orbital Λ a b s σ i.2.2 i.1 i.2.1 := by
  rw [orbital, mom_mode (h.rad p) (s := range n) _ _ _ fun _ _ => mem_range.2 (by omega)]
  --> ⊢ ∑ c ∈ range n, ∑ n ∈ ms c, (tj c 1 l n (↑j) m * redY c 1 l) • mode Λ 1 (fun r => r * (shellFn a b r * orb a b s (σ l) p r)) c n = …
  simp only [cells, sum_sigma, mul_smul (dir ..), ← smul_sum]
  --> ⊢ … = ∑ x ∈ range n, ∑ x_1 ∈ ms x, dir (↑j) l m x x_1 • ∑ x_2 ∈ range k, radJ a b s (σ x) (σ l) x_2 p • orbital Λ a b s σ x_2 x x_1
  refine sum_congr rfl fun L _ => sum_congr rfl fun M _ => ?_
  --> L : ℕ;  x✝¹ : L ∈ range n;  M : ℕ;  x✝ : M ∈ ms L
  --> ⊢ (tj L 1 l M (↑j) m * redY L 1 l) • mode Λ 1 … L M = dir (↑j) l m L M • ∑ x ∈ range k, radJ a b s (σ L) (σ l) x p • orbital Λ a b s σ x L M
  by_cases! e : L = l + 1 ∨ l = L + 1
  --> e : L = l + 1 ∨ l = L + 1
  · have : σ L = σ l + 1 ∨ σ l = σ L + 1 := e.elim (· ▸ hσ l) (· ▸ (hσ L).symm)
    exact congrArg _ (h.mode_eq_sum _ _ fun r _ => h.mul_orb this (by clear * - this hp; omega) r)
  --> e : L ≠ l + 1 ∧ l ≠ L + 1
  · simp only [dir, redY_one, if_neg e.1, if_neg e.2, mul_zero, zero_smul]

end
end Hardy
end

section -- Gap.Spec
/-! What the sum-of-squares certificate proves. See docs/gap.md. -/

namespace Gap
open Finset Fock SU2
open scoped RealInnerProductSpace
noncomputable section

/-- For each `l`, these are orthogonal on `(0, ∞)`, with squared norm `π / 4`. -/
def basis (l j : ℕ) (r : ℝ) : ℝ :=
  Real.cos r.arctan * if l % 2 = 0 then Real.cos ((2 * j + 1) * r.arctan) else Real.sin ((2 * j + 1) * r.arctan)

@[fun_prop] theorem continuous_basis (l j : ℕ) : Continuous (basis l j) := by unfold basis; /-> ⊢ Continuous fun r => Real.cos (Real.arctan r) * if l % 2 = 0 then Real.cos ((2 * ↑j + 1) * Real.arctan r) else Real.sin ((2 * ↑j + 1) * Real.arctan r) -/ split_ifs <;> fun_prop

/-- Its squared norm is at most `(2l+1) π²/9 ∑ v²`. -/
def gmode (Λ : ℝ) (l : ℕ) (v : ℕ → ℝ) (m : ℕ) : Dom Λ ℝ :=
  (sd l * (√(4 * Real.pi) / 3)) • ∑ j ∈ range 24, v j • mode Λ 1 (basis l j) l m

def pairs {D : Type} [NormedAddCommGroup D] [InnerProductSpace ℝ D] (L : ℕ) (nm : ℕ → ℕ) (E : ℕ → ℕ → ℕ → D) (G : ℕ → ℕ → ℕ → ℝ) (φ : Fock D) : ℝ :=
  ∑ l ∈ range L, ∑ a ∈ range (nm l), ∑ a' ∈ range (nm l), G l a a' * ∑ m ∈ ms l, ⟪ann (E l a m) φ, ann (E l a' m) φ⟫

/-- `Ham + 0.0865 ≥ b n - dΓ(G n) + b (K + n + 1) * P dΓ(1 - G K) P` on `n + 1 ≤ K` phonons, and `≥ b K` on more. -/
def SOS (L K : ℕ) (nm : ℕ → ℕ) (V : ℕ → ℕ → ℕ → ℝ) (b : ℕ → ℝ) (G : ℕ → ℕ → ℕ → ℕ → ℝ) : Prop :=
  ∀ (Λ : ℝ) (D : Type) [NormedAddCommGroup D] [InnerProductSpace ℝ D] [OneBody D] (A : Ampl (Dom Λ ℝ) D) (E : ℕ → ℕ → ℕ → D),
    (∀ l a m, E l a m = A.i (gmode Λ l (V l a) m)) →
    (∀ u, ∑ l ∈ range L, ∑ a ∈ range (nm l), ∑ m ∈ ms l, ⟪E l a m, u⟫ ^ 2 ≤ ‖u‖ ^ 2) →
    ∀ η d, ⟪vac, η⟫ = 0 → Few d η →
      ∑ n ∈ range d, (b (min n K) * ‖proj (n + 1) η‖ ^ 2 - if n < K then pairs L nm E (G n) (proj (n + 1) η) - b (K + (n + 1)) *
        ∑ j, ((n + 1) * ‖proj (n + 1) (dΓ (mom j) η)‖ ^ 2 - pairs L nm E (G K) (proj (n + 1) (dΓ (mom j) η))) else 0) ≤
      ⟪η, Ham (fun j => A.i (Fvec Λ 1 j)) η⟫ + 0.0865 * ‖η‖ ^ 2

end
end Gap
end

section -- Weight.Basis
/-! Norms of the modes of the gap certificate, and their overlaps with the orbitals. -/

namespace Weight
open Finset Fock SU2 Gap
open Real (sin cos pi arctan)
open scoped RealInnerProductSpace
noncomputable section
set_option maxHeartbeats 200000

variable {Λ a b : ℝ} {m n s : ℕ} (l j : ℕ) (r : ℝ)

theorem basis_eq : basis l j r = cos r.arctan * cos ((2 * j + 1) * r.arctan - (l % 2 : ℕ) * pi / 2) := by
  rcases l.mod_two_eq_zero_or_one with h | h <;> simp [basis, h, Real.cos_sub_pi_div_two]

theorem sin_arctan : sin r.arctan = r * cos r.arctan := by rw [Real.sin_arctan, Real.cos_arctan, mul_one_div]

theorem basis_zero : basis m 0 r = r ^ (m % 2) * (1 / (1 + r ^ 2)) := by
  rw [← Real.cos_sq_arctan]; /-> ⊢ basis m 0 r = r ^ (m % 2) * cos (arctan r) ^ 2 -/ rcases m.mod_two_eq_zero_or_one with h | h <;> simp [basis, sin_arctan, h] <;> ring

theorem basis_succ (h : n % 2 = 1 - m % 2) : r * basis m j r + r * basis m (j + 1) r + (-1) ^ m * basis n j r = (-1) ^ m * basis n (j + 1) r := by
  rw [neg_one_pow_eq_pow_mod_two]
  --> ⊢ r * basis m j r + r * basis m (j + 1) r + (-1) ^ (m % 2) * basis n j r = (-1) ^ (m % 2) * basis n (j + 1) r
  obtain ⟨x, h1, h2⟩ : ∃ x, (2 * j + 1) * r.arctan = x - r.arctan ∧ (2 * (j + 1) + 1) * r.arctan = x + r.arctan :=
    ⟨(2 * j + 2) * r.arctan, by ring, by ring⟩
  rcases m.mod_two_eq_zero_or_one with k | k <;> simp [basis, h, k, h1, h2, Real.cos_add, Real.cos_sub, Real.sin_add, Real.sin_sub, sin_arctan] <;> ring

theorem integral_arctan {g : ℝ → ℝ} (h : Continuous g) : ∫ r in a..b, g r.arctan * cos r.arctan ^ 2 = ∫ t in a.arctan..b.arctan, g t :=
  intervalIntegral.integral_comp_mul_deriv (fun r _ => r.cos_sq_arctan ▸ r.hasDerivAt_arctan) (by fun_prop) h

theorem integral_cos_cos (p q c d : ℝ) : ∫ t in a..b, cos (p * t - c) * cos (q * t - d) =
    let I (k c : ℝ) := if k = 0 then (b - a) * cos c else (sin (k * b - c) - sin (k * a - c)) / k
    (I (p - q) (c - d) + I (p + q) (c + d)) / 2 := by
  extract_lets I
  --> I : ℝ → ℝ → ℝ
  --> ⊢ ∫ (t : ℝ) in a..b, cos (p * t - c) * cos (q * t - d) = (I (p - q) (c - d) + I (p + q) (c + d)) / 2
  have this (k c) : I k c = ∫ t in a..b, cos (k * t - c) := by
    by_cases h : k = 0 <;> simp [I, h, intervalIntegral.integral_comp_mul_sub cos, div_eq_inv_mul]
  rw [this, this, ← intervalIntegral.integral_add, ← intervalIntegral.integral_div]
  --> ⊢ … = ∫ (x : ℝ) in a..b, (cos ((p - q) * x - (c - d)) + cos ((p + q) * x - (c + d))) / 2
  · congr with t; rw [eq_div_iff two_ne_zero, ← mul_rotate, Real.two_mul_cos_mul_cos]; /-> t : ℝ  ⊢ cos (p * t - c - (q * t - d)) + cos (p * t - c + (q * t - d)) = cos ((p - q) * t - (c - d)) + cos ((p + q) * t - (c + d)) -/ congr 2 <;> ring
  --> ⊢ IntervalIntegrable (fun t => cos ((p - q) * t - (c - d))) MeasureTheory.volume a b
  all_goals exact Continuous.intervalIntegrable (by fun_prop) ..

theorem integral_basis_sq (h : 0 ≤ Λ) (v : ℕ → ℝ) (s : Finset ℕ) :
    ∑ i ∈ s, ∑ j ∈ s, v i * v j * ∫ r in 0..Λ, basis l i r * basis l j r ≤ pi / 4 * ∑ j ∈ s, v j * v j := by
  obtain ⟨g, hg⟩ : ∃ g : ℕ → ℝ → ℝ, ∀ j, g j = fun t => cos ((2 * j + 1) * t - (l % 2 : ℕ) * pi / 2) := ⟨_, fun _ => rfl⟩
  have c (j) : Continuous (g j) := by rw [hg]; /-> ⊢ Continuous fun t => cos ((2 * ↑j + 1) * t - ↑(l % 2) * Real.pi / 2) -/ fun_prop
  have a (i j) : ∫ r in 0..Λ, basis l i r * basis l j r = ∫ t in arctan 0..Λ.arctan, g i t * g j t := by
    rw [← integral_arctan (by fun_prop)]; congr with r; rw [basis_eq, basis_eq, hg, hg]; /-> r : ℝ  ⊢ cos (arctan r) * cos ((2 * ↑i + 1) * arctan r - ↑(l % 2) * Real.pi / 2) * (cos (arctan r) * cos ((2 * ↑j + 1) * arctan r - ↑(l % 2) * Real.pi / 2)) = (fun t => cos ((2 * ↑i + 1) * t - ↑(l % 2) * Real.pi / 2)) (arctan r) * (fun t => cos ((2 * ↑j + 1) * t - ↑(l % 2) * Real.pi / 2)) (arctan r) * cos (arctan r) ^ 2 -/ ring
  have b (x) : ∑ i ∈ s, ∑ j ∈ s, v i * v j * ∫ t in 0..x, g i t * g j t = ∫ t in 0..x, (∑ j ∈ s, v j * g j t) ^ 2 := by
    simp only [sq, sum_mul_sum, ← sum_product', ← intervalIntegral.integral_const_mul, mul_mul_mul_comm (v _) (v _)]
    --> ⊢ ∑ x_1 ∈ s ×ˢ s, ∫ (x : ℝ) in 0..x, v x_1.1 * g x_1.1 x * (v x_1.2 * g x_1.2 x) = ∫ (t : ℝ) in 0..x, ∑ x ∈ s ×ˢ s, v x.1 * g x.1 t * (v x.2 * g x.2 t)
    rw [intervalIntegral.integral_finsetSum fun _ _ => Continuous.intervalIntegrable (by fun_prop) ..]
  have o (i j : ℕ) : ∫ t in 0..pi / 2, g i t * g j t = if i = j then pi / 4 else 0 := by
    have a : sin (((2 * i + 1) - (2 * j + 1)) * (pi / 2)) = 0 := Real.sin_eq_zero_iff.2 ⟨i - j, by push_cast; /-> ⊢ (↑i - ↑j) * Real.pi = (2 * ↑i + 1 - (2 * ↑j + 1)) * (Real.pi / 2) -/ ring⟩
    have b : sin (((2 * i + 1) + (2 * j + 1)) * (pi / 2)) = 0 := Real.sin_eq_zero_iff.2 ⟨i + j + 1, by push_cast; /-> ⊢ (↑i + ↑j + 1) * Real.pi = (2 * ↑i + 1 + (2 * ↑j + 1)) * (Real.pi / 2) -/ ring⟩
    simp only [hg, integral_cos_cos, sub_self, sub_zero]
    simp only [Real.sin_sub, a, b, show (2 * i + 1) + (2 * j + 1) ≠ (0 : ℝ) by positivity]
    simp [sub_eq_zero, ite_div, div_div]; /-> ⊢ (if i = j then Real.pi / (2 * 2) else 0) = if i = j then Real.pi / 4 else 0 -/ norm_num
  simp only [a, Real.arctan_zero, b]
  --> ⊢ ∫ (t : ℝ) in 0..arctan Λ, (∑ j ∈ s, v j * g j t) ^ 2 ≤ Real.pi / 4 * ∑ j ∈ s, v j * v j
  refine (intervalIntegral.integral_mono_interval le_rfl (Real.arctan_nonneg.2 h) Λ.arctan_lt_pi_div_two.le
    (.of_forall fun _ => sq_nonneg _) (Continuous.intervalIntegrable (by fun_prop) ..)).trans_eq ?_
  --> ⊢ ∫ (x : ℝ) in 0..Real.pi / 2, (∑ j ∈ s, v j * g j x) ^ 2 = Real.pi / 4 * ∑ j ∈ s, v j * v j
  simp only [← b, o, mul_ite, mul_zero, sum_ite_eq, sum_ite_mem, inter_self, sum_mul, mul_comm (Real.pi / 4)]

theorem rad_basis : Rad (basis l j) := .of_continuous (continuous_basis l j)

theorem inner_gmode {f : ℝ → ℝ} (hf : Rad f) (l' m' l v m) : ⟪mode Λ 1 f l' m', gmode Λ l v m⟫ =
    kd l' l m' m * (sd l * ∑ j ∈ range 24, v j * (√(4 * pi) / 3 * ∫ r in Set.Ioo 0 Λ, f r * basis l j r)) := by
  simp only [gmode, inner_sum, inner_smul_right, inner_mode hf (rad_basis ..), real_inner_self_eq_norm_sq, norm_one]
  --> ⊢ sd l * (√(4 * Real.pi) / 3) * ∑ x ∈ range 24, v x * (kd l' l m' m * (1 ^ 2 * ∫ (r : ℝ) in Set.Ioo 0 Λ, f r * basis l x r)) = …
  sum_ring

theorem inner_gmode_le (h : 0 ≤ Λ) (v : ℕ → ℕ → ℕ → ℝ) (l' m' l m) : ⟪gmode Λ l' (v l' m') m', gmode Λ l (v l m) m⟫ ≤
    kd l' l m' m * ((2 * l + 1) * (pi ^ 2 / 9) * ∑ j ∈ range 24, v l m j * v l m j) := by
  rw [gmode, real_inner_smul_left, sum_inner]
  --> ⊢ sd l' * (√(4 * Real.pi) / 3) * ∑ i ∈ range 24, ⟪v l' m' i • mode Λ 1 (basis l' i) l' m', gmode Λ l (v l m) m⟫ ≤ …
  simp only [real_inner_smul_left, inner_gmode (rad_basis ..), kd]
  --> ⊢ sd l' * (√(4 * Real.pi) / 3) * ∑ x ∈ range 24, v l' m' x * ((if l' = l ∧ m' = m ∧ m' ∈ ms l' then 1 else 0) * (sd l * ∑ j ∈ range 24, v l m j * (√(4 * Real.pi) / 3 * ∫ (r : ℝ) in Set.Ioo 0 Λ, basis l' x r * basis l j r))) ≤ (if l' = l ∧ m' = m ∧ m' ∈ ms l' then 1 else 0) * …
  split_ifs with e
  swap
  --> e : ¬(l' = l ∧ m' = m ∧ m' ∈ ms l')
  --> ⊢ sd l' * (√(4 * Real.pi) / 3) * ∑ x ∈ range 24, v l' m' x * (0 * …) ≤ 0 * …
  · simp
  --> e : l' = l ∧ m' = m ∧ m' ∈ ms l'
  --> ⊢ sd l' * (√(4 * Real.pi) / 3) * ∑ x ∈ range 24, v l' m' x * (1 * …) ≤ 1 * …
  rw [e.1, e.2.1, one_mul]
  --> ⊢ sd l * (√(4 * Real.pi) / 3) * ∑ x ∈ range 24, v l m x * (1 * (sd l * ∑ j ∈ range 24, v l m j * (√(4 * Real.pi) / 3 * ∫ (r : ℝ) in Set.Ioo 0 Λ, basis l x r * basis l j r))) ≤ (2 * ↑l + 1) * (Real.pi ^ 2 / 9) * ∑ j ∈ range 24, v l m j * v l m j
  refine le_of_eq_of_le ?_ ((mul_le_mul_of_nonneg_left (integral_basis_sq l h (v l m) (range 24)) (sq_nonneg (sd l * √(4 * pi) / 3))).trans_eq ?_)
  --> ⊢ … = (sd l * √(4 * Real.pi) / 3) ^ 2 * ∑ i ∈ range 24, ∑ j ∈ range 24, v l m i * v l m j * ∫ (r : ℝ) in 0..Λ, basis l i r * basis l j r
  · simp only [intervalIntegral.integral_of_le h, MeasureTheory.integral_Ioc_eq_integral_Ioo]; /-> ⊢ … = (sd l * √(4 * Real.pi) / 3) ^ 2 * ∑ x ∈ range 24, ∑ x_1 ∈ range 24, v l m x * v l m x_1 * ∫ (r : ℝ) in Set.Ioo 0 Λ, basis l x r * basis l x_1 r ∂MeasureTheory.volume -/ sum_ring
  --> ⊢ (sd l * √(4 * Real.pi) / 3) ^ 2 * (Real.pi / 4 * ∑ j ∈ range 24, v l m j * v l m j) = …
  · rw [div_pow, mul_pow, sd_sq, Real.sq_sqrt (by positivity)]; /-> ⊢ (2 * ↑l + 1) * (4 * Real.pi) / 3 ^ 2 * … = … -/ ring

variable (a b) in
def pair (f : ℝ → ℝ) (j m : ℕ) : ℝ := √(4 * pi) / 3 * ∫ r in a..b, f r * basis m j r

theorem integrable_pair {f : ℝ → ℝ} (h : a ≤ b) (hf : ContinuousOn f (.Icc a b)) {m j} :
    IntervalIntegrable (fun r => f r * basis m j r) MeasureTheory.volume a b :=
  (hf.mul (continuous_basis m j).continuousOn).intervalIntegrable_of_Icc h

theorem pair_succ {f g : ℝ → ℝ} (h : a ≤ b) (hf : ContinuousOn f (.Icc a b)) (e : ∀ r, a ≤ r → g r = r * f r) (hm : n % 2 = 1 - m % 2) :
    pair a b g j m + pair a b g (j + 1) m = (-1) ^ m * (pair a b f (j + 1) n - pair a b f j n) := by
  have k (j) : ∫ r in a..b, g r * basis m j r = ∫ r in a..b, r * f r * basis m j r :=
    intervalIntegral.integral_congr fun r hr => congrArg (· * _) (e r (Set.uIcc_of_le h ▸ hr).1)
  have := congrArg (fun g : ℝ → ℝ => ∫ r in a..b, f r * g r) (funext (basis_succ j · hm))
  --> this : ∫ (r : ℝ) in a..b, f r * (r * basis m j r + r * basis m (j + 1) r + (-1) ^ m * basis n j r) = ∫ (r : ℝ) in a..b, f r * ((-1) ^ m * basis n (j + 1) r)
  have J := @integrable_pair a b (fun r => r * f r) h (continuousOn_id.mul hf)
  --> J : ∀ {m j : ℕ}, IntervalIntegrable (fun r => r * f r * basis m j r) MeasureTheory.volume a b
  simp only [mul_add, mul_left_comm (f _) (_ ^ _), fun r x => (mul_left_comm (f r) r x).trans (mul_assoc ..).symm] at this
  --> this : ∫ (r : ℝ) in a..b, r * f r * basis m j r + r * f r * basis m (j + 1) r + (-1) ^ m * (f r * basis n j r) = ∫ (r : ℝ) in a..b, (-1) ^ m * (f r * basis n (j + 1) r)
  rw [intervalIntegral.integral_add (J.add J) ((integrable_pair h hf).const_mul _), intervalIntegral.integral_add J J] at this
  --> this : ((∫ (x : ℝ) in a..b, x * f x * basis m j x) + ∫ (x : ℝ) in a..b, x * f x * basis m (j + 1) x) + ∫ (x : ℝ) in a..b, (-1) ^ m * (f x * basis n j x) = …
  simp only [pair, k, intervalIntegral.integral_const_mul] at this ⊢
  --> this : … + (-1) ^ m * ∫ (x : ℝ) in a..b, f x * basis n j x = (-1) ^ m * ∫ (x : ℝ) in a..b, f x * basis n (j + 1) x
  --> ⊢ (√(4 * Real.pi) / 3 * ∫ (r : ℝ) in a..b, r * f r * basis m j r) + √(4 * Real.pi) / 3 * ∫ (r : ℝ) in a..b, r * f r * basis m (j + 1) r = (-1) ^ m * ((√(4 * Real.pi) / 3 * ∫ (r : ℝ) in a..b, f r * basis n (j + 1) r) - √(4 * Real.pi) / 3 * ∫ (r : ℝ) in a..b, f r * basis n j r)
  linear_combination √(4 * pi) / 3 * this

theorem pair_zero {k} (h : Shell a b s) (hj : Shell a b (2 * j)) (e : 2 * k + s = n + m % 2 + 2 * j) :
    4 * pi / 9 * SU2.moment a b 2 j k = pair a b (fun r => r ^ n * (rad₀ r / r ^ s)) 0 m := by
  simp only [pair, SU2.moment, ← intervalIntegral.integral_const_mul, basis_zero, rad₀]
  --> ⊢ ∫ (x : ℝ) in a..b, 4 * Real.pi / 9 * (x ^ (2 * k) / x ^ (2 * j) / (1 + x ^ 2) ^ 2) = ∫ (x : ℝ) in a..b, √(4 * Real.pi) / 3 * (x ^ n * (√(4 * Real.pi) / 3 * (1 + x ^ 2)⁻¹ / x ^ s) * (x ^ (m % 2) * (1 / (1 + x ^ 2))))
  refine intervalIntegral.integral_congr fun r hr => ?_
  --> r : ℝ;  hr : r ∈ Set.uIcc a b
  --> ⊢ 4 * Real.pi / 9 * (r ^ (2 * k) / r ^ (2 * j) / (1 + r ^ 2) ^ 2) = √(4 * Real.pi) / 3 * (r ^ n * (√(4 * Real.pi) / 3 * (1 + r ^ 2)⁻¹ / r ^ s) * (r ^ (m % 2) * (1 / (1 + r ^ 2))))
  replace hr := (Set.uIcc_of_lt h.lt ▸ hr).1
  --> hr : a ≤ r
  have : r ^ (2 * k) / r ^ (2 * j) = r ^ (n + m % 2) / r ^ s := by
    rw [div_eq_div_iff (hj.pow_pos hr).ne' (h.pow_pos hr).ne', ← pow_add, ← pow_add, e]
  simp only [this, div_eq_mul_inv _ (_ ^ 2), ← inv_pow]
  --> ⊢ 4 * Real.pi / 9 * (r ^ (n + m % 2) / r ^ s * (1 + r ^ 2)⁻¹ ^ 2) = …
  nth_rw 1 [← Real.mul_self_sqrt (x := 4 * pi) (by positivity)]; /-> ⊢ √(4 * Real.pi) * √(4 * Real.pi) / 9 * … = … -/ ring

variable (a b s) in
def pairP (f : Polynomial ℝ) : ℕ → ℕ → ℝ := pair a b fun r => f.eval r * (rad₀ r / r ^ (2 * s))

theorem pairP_smul (f) : pairP a b s (r • f) j m = r * pairP a b s f j m := by
  simp only [pairP, pair, Polynomial.eval_smul, smul_eq_mul, mul_assoc r, intervalIntegral.integral_const_mul]; /-> ⊢ √(4 * Real.pi) / 3 * (r * ∫ (x : ℝ) in a..b, Polynomial.eval x f * (rad₀ x / x ^ (2 * s)) * basis m j x) = r * (√(4 * Real.pi) / 3 * ∫ (r : ℝ) in a..b, Polynomial.eval r f * (rad₀ r / r ^ (2 * s)) * basis m j r) -/ ring

theorem pairP_sub (h : Shell a b s) (f g) : pairP a b s (f - g) j m = pairP a b s f j m - pairP a b s g j m := by
  have this (f) := @integrable_pair a b _ h.lt.le (h.continuousOn_eval f) m j
  --> this : ∀ (f : Polynomial ℝ), IntervalIntegrable (fun r => Polynomial.eval r f * (rad₀ r / r ^ (2 * s)) * basis m j r) MeasureTheory.volume a b
  simp only [pairP, pair, Polynomial.eval_sub, sub_mul, intervalIntegral.integral_sub (this f) (this g), mul_sub]

end
end Weight
end

section -- Weight.Sectors
/-! From one-body bounds in each sector to `DualGap`. -/

namespace Fock
open Finset
open scoped RealInnerProductSpace
set_option maxHeartbeats 200000

variable {D D' I : Type} [NormedAddCommGroup D] [InnerProductSpace ℝ D] [NormedAddCommGroup D'] [InnerProductSpace ℝ D']
  [Fintype I] {u : I → D} (hu : Orthonormal ℝ u)
include hu

theorem diagOp_dual {y : I → ℝ} {z : ℝ} (hy : ∀ i, 0 < y i) (hz : 0 < z) (x v : D) :
    2 * ⟪x, v⟫ ≤ ⟪v, diagOp u y z v⟫ + ⟪x, diagOp u (1 / y ·) (1 / z) x⟫ := by
  have := real_inner_self_nonneg.trans_eq (inner_diagOp_sqrt hu (hy · |>.le) hz.le (v - diagOp u (1 / y ·) (1 / z) x) _).symm
  --> this : 0 ≤ ⟪v - (diagOp u (fun x => 1 / y x) (1 / z)) x, (diagOp u y z) (v - (diagOp u (fun x => 1 / y x) (1 / z)) x)⟫
  simp only [map_sub, inner_sub_left, inner_sub_right, ← inner_diagOp_left (diagOp _ _ _ x) v, diagOp_diagOp hu,
    mul_one_div_cancel (hy _).ne', mul_one_div_cancel hz.ne', diagOp_one, LinearMap.id_apply] at this
  --> this : 0 ≤ ⟪v, (diagOp u y z) v⟫ - ⟪x, v⟫ - (⟪v, x⟫ - ⟪(diagOp u (fun x => 1 / y x) (1 / z)) x, x⟫)
  rw [inner_diagOp_left, real_inner_comm x v] at this
  --> this : 0 ≤ ⟪v, (diagOp u y z) v⟫ - ⟪x, v⟫ - (⟪x, v⟫ - ⟪x, (diagOp u (fun x => 1 / y x) (1 / z)) x⟫)
  linarith

theorem Ampl.dualGap_sum [OneBody D] [OneBody D'] (A : Ampl D D') {F : Fin 3 → D'} {c : ℝ} {d : ℕ} (γ : Fin d → ℝ) (y : Fin d → Option I → ℝ)
    (b : ℕ → ℝ) (U : ℕ → Option I → ℝ) (pos : ∀ m : Option I → ℕ, 0 < ∑ k, γ k * ∏ i, y k i ^ m i)
    (h : ∀ n (m : Option I → ℕ), ∑ i, m i = n + 1 → 1 / ∑ k, γ k * ∏ i, y k i ^ m i ≤ b n - ∑ i, m i * U n i)
    (sos : ∀ η d, ⟪vac, η⟫ = 0 → Few d η → ∑ n ∈ range d, (b n * ‖proj (n + 1) η‖ ^ 2 -
      ⟪proj (n + 1) η, dΓ (A.map (diagOp u (U n <| some ·) (U n none))) (proj (n + 1) η)⟫) ≤ ⟪η, Ham F η⟫ + c * ‖η‖ ^ 2) :
    DualGap F c (∑ k, γ k • Γ (A.map (diagOp u (y k <| some ·) (y k none)))) := by
  classical
  obtain ⟨L, hL⟩ : ∃ L : (Option I → ℝ) →ₗ[ℝ] D →ₗ[ℝ] D, ∀ y, L y = diagOp u (y <| some ·) (y none) :=
    ⟨.smulRight (.proj none) .id + ∑ i, .smulRight (.proj (some i) - .proj none : (Option I → ℝ) →ₗ[ℝ] ℝ) ((innerₗ D (u i)).smulRight (u i)), by simp [diagOp]⟩
  have mul (y z f) : A.map (L y) (A.map (L z) f) = A.map (L (y * z)) f := by
    rw [← Module.End.mul_apply, ← map_mul, hL, hL, hL]; /-> ⊢ (A.map (diagOp u (fun x => y (some x)) (y none) * diagOp u (fun x => z (some x)) (z none))) f = (A.map (diagOp u (fun x => (y * z) (some x)) ((y * z) none))) f -/ exact congrArg (A.map · f) (LinearMap.ext (diagOp_diagOp hu))
  obtain ⟨p, hp⟩ : ∃ p : Option I → D' →ₗ[ℝ] D', ∀ i, p i = A.map (L (Pi.single i 1)) := ⟨_, fun _ => rfl⟩
  have sum (y) : A.map (L y) = ∑ i, y i • p i := by simp only [hp, ← map_smul, ← map_sum, ← pi_eq_sum_univ']
  have eig (y i f) : A.map (L y) (p i f) = y i • p i f := by rw [hp, mul, ← hp, sum]; /-> ⊢ (∑ i_1, (y * Pi.single i 1) i_1 • p i_1) f = y i • (p i) f -/ simp [Pi.single_apply, -Fintype.sum_option]
  simp only [← hL] at sos ⊢
  --> sos : ∀ (η : Fock D') (d : ℕ), ⟪vac, η⟫ = 0 → Few d η → ∑ x ∈ range d, (b x * ‖(proj (x + 1)) η‖ ^ 2 - ⟪(proj (x + 1)) η, (dΓ (A.map (L (U x)))) ((proj (x + 1)) η)⟫) ≤ ⟪η, (Ham F) η⟫ + c * ‖η‖ ^ 2
  --> ⊢ DualGap F c (∑ x, γ x • Γ (A.map (L (y x))))
  refine ⟨innerₗ _ vac, fun η _ (h0 : ⟪vac, η⟫ = 0) r => le_add_of_le_add_left (dual_of_family (counted p)
    (mem_iSup_counted (fun i j f => by rw [hp i, eig]; simp [Pi.single_apply, eq_comm]) fun f => ?_)
    (inner_counted fun i => by rw [hp, hL]; /-> η : Fock D';  x✝ : (Γ par) η = η;  h0 : ⟪vac, η⟫ = 0;  r : Fock D';  i : Option I  ⊢ ∀ (f g : D'), ⟪(A.map (diagOp u (fun x => Pi.single i 1 (some x)) (Pi.single i 1 none))) f, g⟫ = ⟪f, (A.map (diagOp u (fun x => Pi.single i 1 (some x)) (Pi.single i 1 none))) g⟫ -/ exact A.inner_map inner_diagOp_left)
    (B := fN (·.rec (1 / ∑ k, γ k) fun n _ => b n) - ∑ i, fN (fun n => U (n - 1) i) ∘ₗ dΓ (p i))
    (b := fun m => (∑ i, m i).rec (1 / ∑ k, γ k) (fun n _ => b n) - ∑ i, m i * U (∑ i, m i - 1) i)
    (w := fun m => ∑ k, γ k * ∏ i, y k i ^ m i) (fun m φ k => ?_) (fun m φ k => ?_) (fun m => ?_) r η) ?_⟩
  --> η : Fock D';  x✝ : (Γ par) η = η;  h0 : ⟪vac, η⟫ = 0;  r : Fock D';  f : D'  ⊢ ∑ i, (p i) f = f
  · simpa [hL, diagOp_one, ← Module.End.one_eq_id] using (LinearMap.congr_fun (sum 1) f).symm
  --> η : Fock D';  x✝ : (Γ par) η = η;  h0 : ⟪vac, η⟫ = 0;  r : Fock D';  m : Option I → ℕ;  φ : Fock D'
  --> k : φ ∈ counted p m
  --> ⊢ ((fN fun x => Nat.rec (1 / ∑ k, γ k) (fun n x => b n) x) - ∑ i, (fN fun n => U (n - 1) i) ∘ₗ dΓ (p i)) φ = (Nat.rec (1 / ∑ k, γ k) (fun n x => b n) (∑ i, m i) - ∑ i, ↑(m i) * U (∑ i, m i - 1) i) • φ
  · simp [k.1, k.2.1, sub_smul, sum_smul, smul_smul, -Fintype.sum_option]
  --> η : Fock D';  x✝ : (Γ par) η = η;  h0 : ⟪vac, η⟫ = 0;  r : Fock D';  m : Option I → ℕ;  φ : Fock D'
  --> k : φ ∈ counted p m  ⊢ (∑ x, γ x • Γ (A.map (L (y x)))) φ = (∑ k, γ k * ∏ i, y k i ^ m i) • φ
  · simp [k.2.2 _ _ (eig (y _)), sum_smul, smul_smul]
  --> η : Fock D';  x✝ : (Γ par) η = η;  h0 : ⟪vac, η⟫ = 0;  r : Fock D';  m : Option I → ℕ
  --> ⊢ 0 ≤ Nat.rec (1 / ∑ k, γ k) (fun n x => b n) (∑ i, m i) - ∑ i, ↑(m i) * U (∑ i, m i - 1) i ∧ 1 ≤ (∑ k, γ k * ∏ i, y k i ^ m i) * (Nat.rec (1 / ∑ k, γ k) (fun n x => b n) (∑ i, m i) - ∑ i, ↑(m i) * U (∑ i, m i - 1) i)
  · refine (fun h => ⟨(one_div_pos.2 (pos m)).le.trans h, (div_le_iff₀' (pos m)).1 h⟩ : (1 : ℝ) / _ ≤ _ → _) ?_
    --> ⊢ 1 / ∑ k, γ k * ∏ i, y k i ^ m i ≤ …
    cases e : ∑ i, m i
    --> e : ∑ i, m i = 0
    --> ⊢ 1 / ∑ k, γ k * ∏ i, y k i ^ m i ≤ Nat.rec (1 / ∑ k, γ k) (fun n x => b n) 0 - ∑ i, ↑(m i) * U (0 - 1) i
    · simp [sum_eq_zero_iff.1 e]
    --> e : ∑ i, m i = n✝ + 1
    --> ⊢ 1 / ∑ k, γ k * ∏ i, y k i ^ m i ≤ Nat.rec (1 / ∑ k, γ k) (fun n x => b n) (n✝ + 1) - ∑ i, ↑(m i) * U (n✝ + 1 - 1) i
    · exact h _ m e
  --> η : Fock D';  x✝ : (Γ par) η = η;  h0 : ⟪vac, η⟫ = 0;  r : Fock D'
  --> ⊢ ⟪η, ((fN fun x => Nat.rec (1 / ∑ k, γ k) (fun n x => b n) x) - ∑ i, (fN fun n => U (n - 1) i) ∘ₗ dΓ (p i)) η⟫ ≤ ⟪η, (Ham F) η⟫ + c * ‖η‖ ^ 2
  obtain ⟨d, hd⟩ := exists_few η
  --> γ : Fin d✝ → ℝ;  y : Fin d✝ → Option I → ℝ;  hd : Few d η
  refine le_of_eq_of_le ?_ (sos η d h0 hd)
  --> ⊢ … = ∑ x ∈ range d, (b x * ‖(proj (x + 1)) η‖ ^ 2 - ⟪(proj (x + 1)) η, (dΓ (A.map (L (U x)))) ((proj (x + 1)) η)⟫)
  rw [(hd.mono d.le_succ).inner_eq, sum_range_succ', proj_zero_eq, h0]
  --> ⊢ ∑ k ∈ range d, ⟪(proj (k + 1)) η, (proj (k + 1)) (… η)⟫ + ⟪0 • vac, (proj 0) (((fN fun x => Nat.rec (1 / ∑ k, γ k) (fun n x => b n) x) - ∑ i, (fN fun n => U (n - 1) i) ∘ₗ dΓ (p i)) η)⟫ = …
  simp [sum, inner_sub_right, inner_smul_right, -fN_dΓ, -Fintype.sum_option]

theorem Ampl.dualGap [OneBody D] [OneBody D'] (A : Ampl D D') {F : Fin 3 → D'} {c γ₀ γ₁ : ℝ} (y : Option I → ℝ) (b : ℕ → ℝ)
    (U : ℕ → Option I → ℝ) (pos : ∀ m : Option I → ℕ, 0 < γ₀ + γ₁ * ∏ i, y i ^ m i)
    (h : ∀ n (m : Option I → ℕ), ∑ i, m i = n + 1 → 1 / (γ₀ + γ₁ * ∏ i, y i ^ m i) ≤ b n - ∑ i, m i * U n i)
    (sos : ∀ η d, ⟪vac, η⟫ = 0 → Few d η → ∑ n ∈ range d, (b n * ‖proj (n + 1) η‖ ^ 2 -
      ⟪proj (n + 1) η, dΓ (A.map (diagOp u (U n <| some ·) (U n none))) (proj (n + 1) η)⟫) ≤ ⟪η, Ham F η⟫ + c * ‖η‖ ^ 2) :
    DualGap F c (γ₀ • Γ .id + γ₁ • Γ (A.map (diagOp u (y <| some ·) (y none)))) := by
  simpa [diagOp_one, ← Module.End.one_eq_id] using A.dualGap_sum hu ![γ₀, γ₁] ![1, y] b U (by simpa using pos) (by simpa using h) sos

end Fock
end

section -- Gain.Main
/-! The assertion of gain.py and the sum-of-squares certificate imply the gap inequality. -/

namespace Gain
open Finset Fock SU2 Front Weight
open Gap (gmode pairs)
open Hardy (mean outer cells)
open scoped RealInnerProductSpace
noncomputable section
set_option maxHeartbeats 200000

variable [Prog] [Vars] [Eqs] {Λ : ℝ} {n e d p m c x : ℕ}

omit [Prog] [Vars] [Eqs] in
theorem sum_of_rec {f g : ℕ → ℝ} (h : ∀ n, f n = if n = 0 then 0 else f (n - 1) + g n) (n) : f n = ∑ i ∈ range n, g (i + 1) :=
  (sum_range_induction _ f (h 0) n fun i _ => h (i + 1)).symm

theorem of_gcheck {l} (he : e < znel) (hl : l < gN) (hp : p < gN) : letI c := gclass e l p
    (gok c = 1 ∧ (gkind c = gkind gz ∨ gL ≤ l ∨ p < gmax e) ∧ (l < gwide e ∧ p < gdeep e ∨ c = gz)) ∧ gwide e ≤ gN ∧ gdeep e ≤ gN ∧
      gdeep e ≤ fnq e + 3 ∧ zpow e < gN ∧ (fnu e = 1 ∨ zpow e < p ∨ gclass e 0 p = 1) ∧ (gsize e l p = 0 ∨ psd (gsize e l p) (gentry e l p)) := by
  have k {a b n} (h : a < n) (k : b < gN) : ∃ i < n * gN, i / gN = a ∧ i % gN = b :=
    have := (Nat.div_mod_unique (d := a) k.pos).2 ⟨rfl, k⟩
    ⟨_, (Nat.div_lt_iff_lt_mul k.pos).1 (this.1.trans_lt h), this⟩
  obtain ⟨j, hj, rfl, rfl⟩ := k he hl
  --> j : ℕ;  hj : j < znel * gN;  he : j / gN < znel;  hl : j % gN < gN  ⊢ (long)
  obtain ⟨i, h, rfl, rfl⟩ := k hj hp
  --> i : ℕ;  h : i < znel * gN * gN;  hj : i / gN < znel * gN;  he : i / gN / gN < znel
  --> hl : i / gN % gN < gN;  hp : i % gN < gN  ⊢ (long)
  simpa only [gcheck_eq, ite_eq_left_iff, zero_ne_one, imp_false, not_not, and_assoc] using gassert.2.2.2.2.2.2.2.2 i h

theorem gfacts : 0 < fgamma 0 ∧ 0 < fpasses ∧ 1 ≤ fgamma 0 * gb gK ∧ gok gz = 1 ∧ fgamma 1 = 1 ∧ (gL ≤ gN ∧ gP ≤ gN ∧ gbonus gz ≤ 0) ∧
    (∀ e < znel, fnu e = 1 ∨ ∀ p < zpow e + 1, gclass e 0 p = 1) ∧ 0 < gN :=
  have ⟨a, b, c, d, f, g, _, h, _⟩ := gassert
  ⟨a, b, c, d, f, g, fun _ e => or_iff_not_imp_left.2 fun k _ p => ((of_gcheck e h.pos (p.trans_le
    (of_gcheck e h h).2.2.2.2.1)).2.2.2.2.2.1.resolve_left k).resolve_left (Nat.le_of_lt_succ p).not_gt, h.pos⟩

theorem gN_pos : 0 < gN := gfacts.2.2.2.2.2.2.2

theorem gpsd {l} (he : e < znel) (hl : l < gN) (hp : p < gN) : psd (gsize e l p) (gentry e l p) :=
  (of_gcheck he hl hp).2.2.2.2.2.2.elim (fun h => h ▸ fun _ => le_rfl) id

theorem gpsd_modes {l} (hl : l < gL) (h : p ≠ 0) (hp : p - 2 < gK + 1) : psd (gnm l) (gentry 0 l p) := by
  obtain ⟨a, b, c, -⟩ := gassert.2.2.2.2.2
  --> a : gL ≤ gN ∧ gP ≤ gN ∧ gbonus gz ≤ 0;  b : 0 < znel;  c : gK + 2 < gN
  have := gpsd b (hl.trans_le a.1) ((Nat.le_add_of_sub_le (Nat.le_of_lt_succ hp)).trans_lt c)
  --> this : psd (gsize 0 l p) (gentry 0 l p)
  rwa [gsize_eq, if_neg h, if_pos ⟨rfl, hl, hp⟩] at this

theorem gprime_iff : gprime c = 1 ↔ c.Prime := by
  rw [gprime_eq, Nat.prime_def_lt']
  --> ⊢ (if ∑ d ∈ range c, (1 - c % d) = 1 then 1 else 0) = 1 ↔ 2 ≤ c ∧ ∀ (m : ℕ), 2 ≤ m → m < c → ¬m ∣ c
  rcases c with _ | _ | c
  --> ⊢ (if ∑ d ∈ range 0, (1 - 0 % d) = 1 then 1 else 0) = 1 ↔ 2 ≤ 0 ∧ ∀ (m : ℕ), 2 ≤ m → m < 0 → ¬m ∣ 0
  iterate 2 simp
  --> ⊢ (if ∑ d ∈ range (c + 1 + 1), (1 - (c + 1 + 1) % d) = 1 then 1 else 0) = 1 ↔ 2 ≤ c + 1 + 1 ∧ ∀ (m : ℕ), 2 ≤ m → m < c + 1 + 1 → ¬m ∣ c + 1 + 1
  simp only [sum_range_succ', forall_comm (α := 2 ≤ _), Nat.forall_lt_succ_left]
  --> ⊢ (if ∑ k ∈ range c, (1 - (c + 1 + 1) % (k + 1 + 1)) + (1 - (c + 1 + 1) % (0 + 1)) + (1 - (c + 1 + 1) % 0) = 1 then 1 else 0) = 1 ↔ 2 ≤ c + 1 + 1 ∧ (0 ∣ c + 1 + 1 → 2 ≤ 0 → False) ∧ (0 + 1 ∣ c + 1 + 1 → 2 ≤ 0 + 1 → False) ∧ ∀ m < c, m + 1 + 1 ∣ c + 1 + 1 → 2 ≤ m + 1 + 1 → False
  simp [Nat.sub_eq_zero_iff_le, Nat.one_le_iff_ne_zero, Nat.dvd_iff_mod_eq_zero, Nat.mod_one]

theorem gfactor_spec (c x) : (gfactor c x).Prime ∧ gfactor c x ∣ x ∨ gfactor c x = 1 ∧ ∀ p < gC, gC ≤ p + c → p.Prime → ¬p ∣ x := by
  induction c <;> rw [gfactor_eq] <;> simp only [gprime_iff, ← Nat.dvd_iff_mod_eq_zero] <;> grind only

theorem of_gok (h : gok c = 1) : c < gC ∧ (c = 1 ∨ c.Prime) ∧ 0 < gshare c ∧ (∀ n < gK + 1, 0 < groom n (gkind c)) ∧
    ∀ n < gK, 0 ≤ gb (gK + (n + 1)) ∧ 1 ≤ fgamma 0 * (gb n - (n + 1) * gnet n c) := by
  simpa only [gok_eq, gprime_iff, ite_eq_left_iff, zero_ne_one, imp_false, not_not, Nat.cast_succ] using h

theorem gleft_spec (s : Multiset ℕ) (h : ∀ c ∈ s, gok c = 1) (k : s.card = d) (b) : gleft d n s.prod b = b - (s.map (gnet n)).sum := by
  induction d generalizing s b with rw [gleft_eq]
  --> k : s.card = 0
  --> ⊢ (let c := if s.prod = 1 then 1 else gfactor gC s.prod; if 0 = 0 then if s.prod = 1 then b else gb gK else gleft (0 - 1) n (s.prod / c) (b - gnet n c)) = b - (Multiset.map (gnet n) s).sum
  | zero => simp [Multiset.card_eq_zero.1 k]
  | succ d ih =>
    --> ih : ∀ (s : Multiset ℕ), (∀ c ∈ s, gok c = 1) → s.card = d → ∀ (b : ℝ), gleft d n s.prod b = b - (Multiset.map (gnet n) s).sum
    --> k : s.card = d + 1
    --> ⊢ (let c := if s.prod = 1 then 1 else gfactor gC s.prod; if d + 1 = 0 then if s.prod = 1 then b else gb gK else gleft (d + 1 - 1) n (s.prod / c) (b - gnet n c)) = b - (Multiset.map (gnet n) s).sum
    have this {c} (e : (if s.prod = 1 then 1 else gfactor gC s.prod) = c) : c ∈ s := by
      rw [ite_eq_right_iff.2 fun h => ((gfactor_spec ..).elim (fun k => Nat.dvd_one.1 (k.2.trans h.dvd)) (·.1)).symm] at e
      --> e : gfactor gC s.prod = c
      obtain ⟨a, b⟩ | ⟨rfl, b⟩ := e ▸ gfactor_spec _ _
      --> a : Nat.Prime c;  b : c ∣ s.prod
      · obtain ⟨p, hp, b⟩ := a.prime.exists_mem_multiset_dvd b
        --> p : ℕ;  hp : p ∈ s;  b : c ∣ p
        obtain rfl | k := (of_gok (h p hp)).2.1
        --> hp : 1 ∈ s;  b : c ∣ 1
        exacts [(a.not_dvd_one b).elim, (Nat.prime_dvd_prime_iff_eq a k).1 b ▸ hp]
      --> b : ∀ p < gC, gC ≤ p + gC → Nat.Prime p → ¬p ∣ s.prod;  e : gfactor gC s.prod = 1  ⊢ 1 ∈ s
      obtain ⟨p, hp⟩ := Multiset.card_pos_iff_exists_mem.1 (d.succ_pos.trans_eq k.symm)
      --> p : ℕ;  hp : p ∈ s
      obtain ⟨a, rfl | k, -⟩ := of_gok (h p hp)
      --> hp : 1 ∈ s;  a : 1 < gC
      · exact hp
      --> a : p < gC;  k : Nat.Prime p
      exact (b p a le_add_self k (Multiset.dvd_prod hp)).elim
    generalize ite (s.prod = 1) 1 _ = c at this
    --> c : ℕ;  this : ∀ {c_1 : ℕ}, c = c_1 → c_1 ∈ s  ⊢ (let c := c; …) = b - (Multiset.map (gnet n) s).sum
    obtain ⟨s, rfl⟩ := Multiset.exists_cons_of_mem (this rfl)
    --> h : ∀ c_1 ∈ c ::ₘ s, gok c_1 = 1;  k : (c ::ₘ s).card = d + 1
    --> this : ∀ {c_1 : ℕ}, c = c_1 → c_1 ∈ c ::ₘ s
    --> ⊢ (let c_1 := c; if d + 1 = 0 then if (c ::ₘ s).prod = 1 then b else gb gK else gleft (d + 1 - 1) n ((c ::ₘ s).prod / c_1) (b - gnet n c_1)) = b - (Multiset.map (gnet n) (c ::ₘ s)).sum
    rw [Multiset.forall_mem_cons] at h
    --> h : gok c = 1 ∧ ∀ x ∈ s, gok x = 1
    have : c ≠ 0 := fun k => absurd (of_gok (k ▸ h.1)).2.1 (by decide)
    simp [this, ih s h.2 (by simpa using k), sub_sub]

theorem gleast_le (d x) : gleast d x ≤ gb gK ∧ ∀ n < d, gleast d x ≤ gleft (n + 1) n x (gb n) := by
  induction d <;> rw [gleast_eq] <;> simp +contextual only [Nat.forall_lt_succ_right] <;> simp_all

theorem fgain_nonneg (m) : 0 ≤ fgain m := by rw [fgain_eq]; /-> ⊢ 0 ≤ if m = gtop then 0 else max 0 (1 - 1 / max 1 (fgamma 0 * gleast gK (m + 1))) -/ split <;> simp

def label (x : ℕ) : ℕ := if 0 < x ∧ x ≤ gtop then x - 1 else gtop

theorem fnext_label (m s u e p) :
    fnext (label m) s u e p = label (m * if fkind (fstep s) = 0 then gclass (fstep s / 256) (fell s u e) p else 1) := by
  rw [fnext_eq]; generalize (if fkind _ = 0 then _ else 1) = c
  --> c : ℕ  ⊢ (let c := c; if label m < gtop / c then (label m + 1) * c - 1 else gtop) = label (m * c)
  obtain rfl | hc := c.eq_zero_or_pos
  --> ⊢ (let c := 0; if label m < gtop / c then (label m + 1) * c - 1 else gtop) = label (m * 0)
  · simp [label]
  --> hc : c > 0
  have := Nat.div_le_self gtop c
  --> this : gtop / c ≤ gtop
  simp only [label, ← Nat.le_div_iff_mul_le hc, Nat.mul_pos_iff_of_pos_right hc]
  --> ⊢ (if (if 0 < m ∧ m ≤ gtop then m - 1 else gtop) < gtop / c then ((if 0 < m ∧ m ≤ gtop then m - 1 else gtop) + 1) * c - 1 else gtop) = if 0 < m ∧ m ≤ gtop / c then m * c - 1 else gtop
  split_ifs <;> first | omega | rw [Nat.sub_add_cancel (by omega)]

theorem weight_spec (x) : ∃ b > 0, fgamma 0 * (1 - fgain (label x)) = 1 / b ∧ b ≤ max (1 / fgamma 0) (gleast gK x) := by
  have := gfacts.1
  --> this : 0 < fgamma 0
  rw [fgain_eq]
  --> ⊢ ∃ b > 0, fgamma 0 * (1 - if label x = gtop then 0 else max 0 (1 - 1 / max 1 (fgamma 0 * gleast gK (label x + 1)))) = 1 / b ∧ …
  split_ifs with h
  --> h : label x = gtop  ⊢ ∃ b > 0, fgamma 0 * (1 - 0) = 1 / b ∧ b ≤ max (1 / fgamma 0) (gleast gK x)
  · exact ⟨_, by positivity, by simp, le_max_left ..⟩
  --> h : ¬label x = gtop  ⊢ ∃ b > 0, fgamma 0 * (1 - …) = 1 / b ∧ …
  refine ⟨_, by positivity, ?_, le_rfl⟩
  --> ⊢ … = 1 / max (1 / fgamma 0) (gleast gK x)
  rw [show label x + 1 = x by grind only [label], max_eq_right (sub_nonneg.2 (div_le_self zero_le_one (le_max_left ..))),
    sub_sub_cancel, ← mul_div_mul_left 1 (max (1 / _) _) this.ne', mul_max_of_nonneg _ _ this.le, mul_one_div_cancel this.ne', mul_div_assoc]

theorem least_le {I : Type} [Fintype I] {q m : I → ℕ} (hq : ∀ i, gok (q i) = 1) (h : ∑ i, m i = n + 1) :
    max (1 / fgamma 0) (gleast gK (∏ i, q i ^ m i)) ≤ gb (min n gK) - ∑ i, m i * if n < gK then gnet n (q i) else 0 := by
  rw [max_le_iff, div_le_iff₀' gfacts.1]
  --> ⊢ 1 ≤ fgamma 0 * (gb (min n gK) - …) ∧ gleast gK (∏ i, q i ^ m i) ≤ gb (min n gK) - ∑ i, ↑(m i) * if n < gK then gnet n (q i) else 0
  split_ifs with k
  swap
  --> k : ¬n < gK
  --> ⊢ 1 ≤ fgamma 0 * (gb (min n gK) - ∑ x, ↑(m x) * 0) ∧ gleast gK (∏ i, q i ^ m i) ≤ gb (min n gK) - ∑ x, ↑(m x) * 0
  · simpa [not_lt.1 k, gleast_le] using gfacts.2.2.1
  --> k : n < gK
  --> ⊢ 1 ≤ fgamma 0 * (gb (min n gK) - ∑ x, ↑(m x) * gnet n (q x)) ∧ gleast gK (∏ i, q i ^ m i) ≤ gb (min n gK) - ∑ x, ↑(m x) * gnet n (q x)
  rw [min_eq_left k.le]
  --> ⊢ 1 ≤ fgamma 0 * (gb n - ∑ x, ↑(m x) * gnet n (q x)) ∧ gleast gK (∏ i, q i ^ m i) ≤ gb n - ∑ x, ↑(m x) * gnet n (q x)
  refine ⟨le_of_mul_le_mul_left ?_ n.cast_add_one_pos, ((gleast_le ..).2 n k).trans_eq ?_⟩
  --> ⊢ (↑n + 1) * 1 ≤ (↑n + 1) * (fgamma 0 * (gb n - ∑ x, ↑(m x) * gnet n (q x)))
  · have := univ.sum_le_sum fun i _ => mul_le_mul_of_nonneg_left ((of_gok (hq i)).2.2.2.2 n k).2 (m i).cast_nonneg
    --> this : ∑ i, ↑(m i) * 1 ≤ ∑ i, ↑(m i) * (fgamma 0 * (gb n - (↑n + 1) * gnet n (q i)))
    simpa only [mul_left_comm (m _ : ℝ), mul_sub, sum_sub_distrib, ← mul_sum, ← sum_mul, ← Nat.cast_sum, h, Nat.cast_succ,
      mul_left_comm _ (fgamma 0)] using this
  --> ⊢ gleft (n + 1) n (∏ i, q i ^ m i) (gb n) = gb n - ∑ x, ↑(m x) * gnet n (q x)
  have := gleft_spec (n := n) (d := n + 1) (univ.val.bind fun i => .replicate (m i) (q i))
    (by simp +contextual [Multiset.mem_replicate, hq]) (by simpa) (gb n)
  --> this : gleft (n + 1) n (univ.val.bind fun i => Multiset.replicate (m i) (q i)).prod (gb n) = gb n - (Multiset.map (gnet n) (univ.val.bind fun i => Multiset.replicate (m i) (q i))).sum
  simpa [Multiset.map_bind] using this

variable (Λ) in
def synth (c : ℕ → ℕ → ℕ → ℝ) : Dom Λ ℝ := ∑ l ∈ range gL, ∑ m ∈ ms l, gmode Λ l (fun j => ∑ a ∈ range (gnm l), c l m a * gV l a j) m

omit [Prog] [Eqs] in
theorem inner_synth (c) (v : Dom Λ ℝ) :
    ⟪synth Λ c, v⟫ = ∑ l ∈ range gL, ∑ m ∈ ms l, ∑ a ∈ range (gnm l), c l m a * ⟪gmode Λ l (gV l a) m, v⟫ := by
  simp only [synth, gmode, sum_inner, real_inner_smul_left]; /-> ⊢ ∑ x ∈ range gL, ∑ x_1 ∈ ms x, sd x * (√(4 * Real.pi) / 3) * ∑ x_2 ∈ range 24, (∑ a ∈ range (gnm x), c x x_1 a * gV x a x_2) * ⟪mode Λ 1 (Gap.basis x x_2) x x_1, v⟫ = ∑ x ∈ range gL, ∑ x_1 ∈ ms x, ∑ x_2 ∈ range (gnm x), c x x_1 x_2 * (sd x * (√(4 * Real.pi) / 3) * ∑ x_3 ∈ range 24, gV x x_2 x_3 * ⟪mode Λ 1 (Gap.basis x x_3) x x_1, v⟫) -/ sum_ring

theorem synth_le (h : 0 ≤ Λ) (c) : ⟪synth Λ c, synth Λ c⟫ ≤ ∑ l ∈ range gL, ∑ m ∈ ms l, ∑ a ∈ range (gnm l), c l m a * c l m a := by
  simp only [synth, sum_inner]; simp only [inner_sum]
  --> ⊢ ∑ x ∈ range gL, ∑ x_1 ∈ ms x, ∑ x_2 ∈ range gL, ∑ i ∈ ms x_2, ⟪gmode Λ x (fun j => ∑ a ∈ range (gnm x), c x x_1 a * gV x a j) x_1, gmode Λ x_2 (fun j => ∑ a ∈ range (gnm x_2), c x_2 i a * gV x_2 a j) i⟫ ≤ …
  refine sum_le_sum fun l hl => sum_le_sum fun m hm => (sum_le_sum fun _ _ => sum_le_sum fun _ _ =>
    inner_gmode_le h (fun l m j => ∑ a ∈ range (gnm l), c l m a * gV l a j) ..).trans ?_
  --> l : ℕ;  hl : l ∈ range gL;  m : ℕ;  hm : m ∈ ms l
  --> ⊢ ∑ i ∈ range gL, ∑ i_1 ∈ ms i, kd l i m i_1 * ((2 * ↑i + 1) * (Real.pi ^ 2 / 9) * ∑ j ∈ range 24, (∑ a ∈ range (gnm i), c i i_1 a * gV i a j) * ∑ a ∈ range (gnm i), c i i_1 a * gV i a j) ≤ …
  simp only [← smul_eq_mul (kd ..), sum_kd_smul hm, sum_ite_eq, hl, if_true]
  --> ⊢ (2 * ↑l + 1) * (Real.pi ^ 2 / 9) * ∑ j ∈ range 24, (∑ a ∈ range (gnm l), c l m a * gV l a j) * ∑ a ∈ range (gnm l), c l m a * gV l a j ≤ …
  have := gpsd_modes (mem_range.1 hl) one_ne_zero gK.succ_pos (c l m)
  simp only [gentry_eq, one_ne_zero, ↓reduceIte, sum_of_rec (ggram_eq _ _ _), Nat.add_sub_cancel] at this
  push_cast [mul_sub, sub_mul, sum_sub_distrib, mul_boole, ite_mul, zero_mul, sum_ite_eq, sum_ite_mem, inter_self, sub_nonneg] at this
  --> this : ∑ x ∈ range (gnm l), ∑ x_1 ∈ range (gnm l), c l m x * ((2 * ↑l + 1) * (Real.pi ^ 2 / 9) * …) * c l m x_1 ≤ ∑ x ∈ range (gnm l), c l m x * c l m x
  exact le_of_eq_of_le (by sum_ring) this

theorem gok_low (i : Low znel gN) : gok (gclass i.e i.l i.p) = 1 ∧ (gkind (gclass i.e i.l i.p) = gkind gz ∨ gL ≤ i.l ∨ i.p < gmax i.e) ∧
    (i.l < gwide i.e ∧ i.p < gdeep i.e ∨ gclass i.e i.l i.p = gz) :=
  (of_gcheck i.e.2 i.l.2 i.p.2).1

variable [Spec]

theorem gone_spec : gone = 1 := by simp [gone_eq]

theorem gint_spec (he : e < znel) (hd : d ≤ 2 * zpow e) (j) : gint e d j = pair (fleft e) (fright e) (fun r => rad₀ r / r ^ d) j d := by
  induction d using Nat.strong_induction_on generalizing j with | _ d ih
  --> ih : ∀ m < d, m ≤ 2 * zpow e → ∀ (j : ℕ), gint e m j = pair (fleft e) (fright e) (fun r => rad₀ r / r ^ m) j m
  have sh := (isShell he).mono hd
  --> sh : Shell (fleft e) (fright e) d
  induction j with rw [gint_eq, if_neg hd.not_gt]
  | zero =>
    --> ⊢ (if 0 = 0 then 4 * Real.pi / 9 * frI e 2 (d / 2) 0 else if d = 0 then Real.pi / 9 * (gsine 0 (Real.arctan (fright e * gone)) - gsine 0 (Real.arctan (fleft e * gone))) else gint e d (0 - 1) + (-1) ^ (d - 1) * (gint e (d - 1) (0 - 1) + gint e (d - 1) 0)) = pair (fleft e) (fright e) (fun r => rad₀ r / r ^ d) 0 d
    rw [if_pos rfl, (radTables he).I_eq (by decide) ((d.div_le_self 2).trans hd),
      pair_zero (n := 0) (m := d) _ sh ((isShell he).mono ((d.mul_div_le 2).trans hd)) (by simp [Nat.mod_add_div])]
    --> ⊢ pair (fleft e) (fright e) (fun r => r ^ 0 * (rad₀ r / r ^ d)) 0 d = …
    simp only [pow_zero, one_mul]
  | succ j ij =>
    --> ij : gint e d j = pair (fleft e) (fright e) (fun r => rad₀ r / r ^ d) j d
    --> ⊢ (if j + 1 = 0 then 4 * Real.pi / 9 * frI e 2 (d / 2) 0 else if d = 0 then Real.pi / 9 * (gsine (j + 1) (Real.arctan (fright e * gone)) - gsine (j + 1) (Real.arctan (fleft e * gone))) else gint e d (j + 1 - 1) + (-1) ^ (d - 1) * (gint e (d - 1) (j + 1 - 1) + gint e (d - 1) (j + 1))) = pair (fleft e) (fright e) (fun r => rad₀ r / r ^ d) (j + 1) d
    rw [if_neg j.succ_ne_zero, gone_spec, mul_one, mul_one]
    --> ⊢ (if d = 0 then Real.pi / 9 * (gsine (j + 1) (Real.arctan (fright e)) - gsine (j + 1) (Real.arctan (fleft e))) else …) = …
    rcases d with _ | d
    --> ih : ∀ m < 0, m ≤ 2 * zpow e → ∀ (j : ℕ), gint e m j = pair (fleft e) (fright e) (fun r => rad₀ r / r ^ m) j m
    --> hd : 0 ≤ 2 * zpow e;  sh : Shell (fleft e) (fright e) 0
    --> ij : gint e 0 j = pair (fleft e) (fright e) (fun r => rad₀ r / r ^ 0) j 0
    --> ⊢ (if 0 = 0 then … else gint e 0 (j + 1 - 1) + (-1) ^ (0 - 1) * (gint e (0 - 1) (j + 1 - 1) + gint e (0 - 1) (j + 1))) = pair (fleft e) (fright e) (fun r => rad₀ r / r ^ 0) (j + 1) 0
    · have := (integral_arctan (a := fleft e) (b := fright e) (by fun_prop)).trans (integral_cos_cos (2 * (j + 1) + 1) 1 0 0)
      --> this : ∫ (r : ℝ) in fleft e..fright e, Real.cos ((2 * (↑j + 1) + 1) * Real.arctan r - 0) * Real.cos (1 * Real.arctan r - 0) * Real.cos (Real.arctan r) ^ 2 = have I := fun k c => if k = 0 then (Real.arctan (fright e) - Real.arctan (fleft e)) * Real.cos c else (Real.sin (k * Real.arctan (fright e) - c) - Real.sin (k * Real.arctan (fleft e) - c)) / k; (I (2 * (↑j + 1) + 1 - 1) (0 - 0) + I (2 * (↑j + 1) + 1 + 1) (0 + 0)) / 2
      simp only [add_sub_cancel_right, show (2 * (j + 1) + 1 + 1 : ℝ) = 2 * (j + 1 + 1) by ring, sub_zero, add_zero] at this
      rw [if_neg (by positivity), if_neg (by positivity)] at this
      --> this : ∫ (r : ℝ) in fleft e..fright e, Real.cos ((2 * (↑j + 1) + 1) * Real.arctan r) * Real.cos (1 * Real.arctan r) * Real.cos (Real.arctan r) ^ 2 = ((Real.sin (2 * (↑j + 1) * Real.arctan (fright e)) - Real.sin (2 * (↑j + 1) * Real.arctan (fleft e))) / (2 * (↑j + 1)) + (Real.sin (2 * (↑j + 1 + 1) * Real.arctan (fright e)) - Real.sin (2 * (↑j + 1 + 1) * Real.arctan (fleft e))) / (2 * (↑j + 1 + 1))) / 2
      convert congrArg (√(4 * Real.pi) ^ 2 / 9 * ·) this.symm using 1
      --> ⊢ … = √(4 * Real.pi) ^ 2 / 9 * (((Real.sin (2 * (↑j + 1) * Real.arctan (fright e)) - Real.sin (2 * (↑j + 1) * Real.arctan (fleft e))) / (2 * (↑j + 1)) + (Real.sin (2 * (↑j + 1 + 1) * Real.arctan (fright e)) - Real.sin (2 * (↑j + 1 + 1) * Real.arctan (fleft e))) / (2 * (↑j + 1 + 1))) / 2)
      · rw [if_pos rfl, Real.sq_sqrt (by positivity), gsine_eq, gsine_eq]; push_cast [← div_div]; /-> ⊢ Real.pi / 9 * (… / (↑j + 1) + … / (↑j + 1 + 1) - (Real.sin (2 * (↑j + 1) * Real.arctan (fleft e)) / (↑j + 1) + … / (↑j + 1 + 1))) = 4 * Real.pi / 9 * (((Real.sin (2 * (↑j + 1) * Real.arctan (fright e)) - Real.sin (2 * (↑j + 1) * Real.arctan (fleft e))) / 2 / (↑j + 1) + (Real.sin (2 * (↑j + 1 + 1) * Real.arctan (fright e)) - Real.sin (2 * (↑j + 1 + 1) * Real.arctan (fleft e))) / 2 / (↑j + 1 + 1)) / 2) -/ ring
      --> ⊢ … = √(4 * Real.pi) ^ 2 / 9 * ∫ (r : ℝ) in fleft e..fright e, Real.cos ((2 * (↑j + 1) + 1) * Real.arctan r) * Real.cos (1 * Real.arctan r) * Real.cos (Real.arctan r) ^ 2
      · simp only [pair, ← intervalIntegral.integral_const_mul, Gap.basis, if_true, rad₀, ← one_div, ← Real.cos_sq_arctan]
        --> ⊢ ∫ (x : ℝ) in fleft e..fright e, √(4 * Real.pi) / 3 * (√(4 * Real.pi) / 3 * Real.cos (Real.arctan x) ^ 2 / x ^ 0 * (Real.cos (Real.arctan x) * Real.cos ((2 * ↑(j + 1) + 1) * Real.arctan x))) = ∫ (x : ℝ) in fleft e..fright e, √(4 * Real.pi) ^ 2 / 9 * (Real.cos ((2 * (↑j + 1) + 1) * Real.arctan x) * Real.cos (1 * Real.arctan x) * Real.cos (Real.arctan x) ^ 2)
        congr with r; push_cast; /-> r : ℝ  ⊢ √(4 * Real.pi) / 3 * (√(4 * Real.pi) / 3 * Real.cos (Real.arctan r) ^ 2 / r ^ 0 * (Real.cos (Real.arctan r) * Real.cos ((2 * (↑j + 1) + 1) * Real.arctan r))) = √(4 * Real.pi) ^ 2 / 9 * (Real.cos ((2 * (↑j + 1) + 1) * Real.arctan r) * Real.cos (1 * Real.arctan r) * Real.cos (Real.arctan r) ^ 2) -/ ring
    --> ih : ∀ m < d + 1, m ≤ 2 * zpow e → ∀ (j : ℕ), gint e m j = pair (fleft e) (fright e) (fun r => rad₀ r / r ^ m) j m
    --> hd : d + 1 ≤ 2 * zpow e;  sh : Shell (fleft e) (fright e) (d + 1)
    --> ij : gint e (d + 1) j = pair (fleft e) (fright e) (fun r => rad₀ r / r ^ (d + 1)) j (d + 1)
    --> ⊢ (if d + 1 = 0 then … else gint e (d + 1) (j + 1 - 1) + (-1) ^ (d + 1 - 1) * (gint e (d + 1 - 1) (j + 1 - 1) + gint e (d + 1 - 1) (j + 1))) = pair (fleft e) (fright e) (fun r => rad₀ r / r ^ (d + 1)) (j + 1) (d + 1)
    simp only [d.succ_ne_zero, if_false, Nat.add_sub_cancel, ij, ih d d.lt_succ_self (Nat.le_of_succ_le hd)]
    --> ⊢ pair (fleft e) (fright e) (fun r => rad₀ r / r ^ (d + 1)) j (d + 1) + (-1) ^ d * (pair (fleft e) (fright e) (fun r => rad₀ r / r ^ d) j d + pair (fleft e) (fright e) (fun r => rad₀ r / r ^ d) (j + 1) d) = …
    rw [pair_succ j (n := d + 1) sh.lt.le sh.continuousOn_weight (fun r hr => ?_) (by clear * -; omega), ← mul_assoc, ← mul_pow]
    --> ⊢ … + (-1 * -1) ^ d * (… - pair (fleft e) (fright e) (fun r => rad₀ r / r ^ (d + 1)) j (d + 1)) = pair (fleft e) (fright e) (fun r => rad₀ r / r ^ (d + 1)) (j + 1) (d + 1)
    · simp
    --> r : ℝ;  hr : fleft e ≤ r  ⊢ rad₀ r / r ^ d = r * (rad₀ r / r ^ (d + 1))
    · have := (sh.pos.resolve_left nofun).trans_le hr
      --> this : 0 < r
      rw [pow_succ]; /-> ⊢ rad₀ r / r ^ d = r * (rad₀ r / (r ^ d * r)) -/ field_simp

theorem gpow_spec (he : e < znel) (n j) : gpow e n j = pairP (fleft e) (fright e) (zpow e) (.X ^ n) j n := by
  have sh := (isShell he).mono le_rfl
  --> sh : Shell (fleft e) (fright e) (2 * zpow e)
  induction n generalizing j with
  --> ⊢ gpow e 0 j = pairP (fleft e) (fright e) (zpow e) (Polynomial.X ^ 0) j 0
  | zero => rw [gpow_eq]; /-> ⊢ (if 0 = 0 then gint e (2 * zpow e) j / gone else if j = 0 then 4 * Real.pi / 9 * frI e 2 (zpow e) ((0 + 1) / 2) / gone else (-1) ^ 0 * (gpow e (0 - 1) j - gpow e (0 - 1) (j - 1)) - gpow e 0 (j - 1)) = … -/ simp [gone_spec, gint_spec he le_rfl, pairP, pair, Gap.basis]
  | succ n ih =>
    --> ih : ∀ (j : ℕ), gpow e n j = pairP (fleft e) (fright e) (zpow e) (Polynomial.X ^ n) j n
    --> ⊢ gpow e (n + 1) j = pairP (fleft e) (fright e) (zpow e) (Polynomial.X ^ (n + 1)) j (n + 1)
    induction j with rw [gpow_eq, if_neg n.succ_ne_zero]
    | zero =>
      --> ⊢ (if 0 = 0 then 4 * Real.pi / 9 * frI e 2 (zpow e) ((n + 1 + 1) / 2) / gone else (-1) ^ (n + 1) * (gpow e (n + 1 - 1) 0 - gpow e (n + 1 - 1) (0 - 1)) - gpow e (n + 1) (0 - 1)) = pairP (fleft e) (fright e) (zpow e) (Polynomial.X ^ (n + 1)) 0 (n + 1)
      rw [if_pos rfl, (radTables he).I_eq (by decide) (Nat.le_mul_of_pos_left _ two_pos), pair_zero (n := n + 1) (m := n + 1) _ sh sh (by omega)]
      --> ⊢ pair (fleft e) (fright e) (fun r => r ^ (n + 1) * (rad₀ r / r ^ (2 * zpow e))) 0 (n + 1) / gone = …
      simp [gone_spec, pairP]
    | succ j ij =>
      --> ij : gpow e (n + 1) j = pairP (fleft e) (fright e) (zpow e) (Polynomial.X ^ (n + 1)) j (n + 1)
      --> ⊢ (if j + 1 = 0 then 4 * Real.pi / 9 * frI e 2 (zpow e) ((n + 1 + 1) / 2) / gone else (-1) ^ (n + 1) * (gpow e (n + 1 - 1) (j + 1) - gpow e (n + 1 - 1) (j + 1 - 1)) - gpow e (n + 1) (j + 1 - 1)) = pairP (fleft e) (fright e) (zpow e) (Polynomial.X ^ (n + 1)) (j + 1) (n + 1)
      rw [if_neg j.succ_ne_zero, Nat.add_sub_cancel, Nat.add_sub_cancel, ij, ih, ih, sub_eq_iff_eq_add']
      --> ⊢ (-1) ^ (n + 1) * (pairP (fleft e) (fright e) (zpow e) (Polynomial.X ^ n) (j + 1) n - pairP (fleft e) (fright e) (zpow e) (Polynomial.X ^ n) j n) = pairP (fleft e) (fright e) (zpow e) (Polynomial.X ^ (n + 1)) j (n + 1) + …
      exact (pair_succ j sh.lt.le ((isShell he).continuousOn_eval _) (by simp [pow_succ', mul_assoc]) (by omega)).symm

omit [Spec] in
theorem of_gmax (h : p < gmax e) : p ≤ fnq e + 2 := Nat.le_of_lt_succ (lt_min_iff.1 (gmax_eq e ▸ h)).2

theorem gorb_spec (he : e < znel) {l a i} (ha : a < gnm l) (hp : p + i < gmax e) : gorb l e a p i = ∑ j ∈ range 24,
    gV l a j * pairP (fleft e) (fright e) (zpow e) (.X ^ i * QD.op (radL (fleft e) (fright e) (zpow e)) (fsig e l + i) p) j l := by
  induction p generalizing i with (rw [gorb_eq]; simp only [ha.not_ge, hp.not_ge, or_self, if_false, gone_spec, div_one])
  | zero =>
    --> hp : 0 + i < gmax e
    --> ⊢ (if True then gfirst l e a i else gorb l e a (0 - 1) (i + 1) - frT e (0 - 1) (fsig e l + i + 1 + 2 * (0 - 1)) / frT e (0 - 1) (fsig e l + i + 2 * (0 - 1)) * gorb l e a (0 - 1) i) = ∑ j ∈ range 24, gV l a j * pairP (fleft e) (fright e) (zpow e) (Polynomial.X ^ i * QD.op … (fsig e l + i) 0) j l
    have this (l) : fsig e l % 2 = l % 2 := by
      clear * -; induction l with
      --> ⊢ fsig e 0 % 2 = 0 % 2
      | zero => rw [fsig_mod e 0]
      --> a✝ : fsig e l % 2 = l % 2  ⊢ fsig e (l + 1) % 2 = (l + 1) % 2
      | succ l => have := fsig_step e l; /-> this : fsig e (l + 1) = fsig e l + 1 ∨ fsig e l = fsig e (l + 1) + 1 -/ omega
    simp only [if_true, gfirst_eq, sum_of_rec (gdot_eq _ _ _ _), Nat.add_sub_cancel, ha, gone_spec, div_one, gpow_spec he, QD.op, ← pow_add, add_left_comm i, ← two_mul, pairP, pair, Gap.basis, Nat.add_mul_mod_self_left, this]
  | succ p ih =>
    --> ih : ∀ {i : ℕ}, p + i < gmax e → gorb l e a p i = ∑ j ∈ range 24, gV l a j * pairP (fleft e) (fright e) (zpow e) (Polynomial.X ^ i * QD.op (radL (fleft e) (fright e) (zpow e)) (fsig e l + i) p) j l
    --> hp : p + 1 + i < gmax e
    --> ⊢ (if p + 1 = 0 then gfirst l e a i else gorb l e a (p + 1 - 1) (i + 1) - frT e (p + 1 - 1) (fsig e l + i + 1 + 2 * (p + 1 - 1)) / frT e (p + 1 - 1) (fsig e l + i + 2 * (p + 1 - 1)) * gorb l e a (p + 1 - 1) i) = ∑ j ∈ range 24, gV l a j * pairP (fleft e) (fright e) (zpow e) (Polynomial.X ^ i * QD.op … (fsig e l + i) (p + 1)) j l
    rw [add_right_comm] at hp
    --> hp : p + i + 1 < gmax e
    simp only [p.succ_ne_zero, if_false, Nat.add_sub_cancel, @ih (i + 1) hp, ih (Nat.lt_of_succ_lt hp), QD.op_succ, mul_sub, mul_smul_comm,
      (radTables he).T_eq (of_gmax (Nat.lt_of_add_right_lt (Nat.lt_of_succ_lt hp))), pairP_sub _ (isShell he), pairP_smul, sum_sub_distrib,
      mul_sum, pow_succ, mul_assoc, mul_left_comm (gV ..), ← add_assoc]

theorem orbital_synth (hΛ : zedge znel ≤ Λ) (he : e < znel) {l} (hp : gL ≤ l ∨ p < gmax e) (hm : m ∈ ms l) (c) :
    ⟪orbital Λ (fleft e) (fright e) (zpow e) (fsig e) p l m, synth Λ c⟫ =
      if l ∈ range gL then sd l * ∑ a ∈ range (gnm l), c l m a * gover l e p a else 0 := by
  have sh := isShell he
  --> sh : Shell (fleft e) (fright e) (zpow e)
  simp only [synth, inner_sum, orbital, inner_gmode (sh.rad p), ← smul_eq_mul (kd ..), sum_kd_smul hm, sum_ite_eq, mul_assoc,
    integral_shellFn sh.nonneg sh.lt.le ((fright_le he).trans hΛ), sum_mul]
  --> ⊢ (if l ∈ range gL then sd l * ∑ x ∈ range 24, ∑ x_1 ∈ range (gnm l), c l m x_1 * (gV l x_1 x * (√(4 * Real.pi) / 3 * ∫ (r : ℝ) in fleft e..fright e, orb (fleft e) (fright e) (zpow e) (fsig e l) p r * Gap.basis l x r)) else 0) = …
  refine ite_congr rfl (fun hl => congrArg _ (sum_comm.trans (sum_congr rfl fun a ha => ?_))) fun _ => rfl
  --> hl : l ∈ range gL;  a : ℕ;  ha : a ∈ range (gnm l)
  --> ⊢ ∑ x ∈ range 24, c l m a * (gV l a x * …) = c l m a * gover l e p a
  replace hp := hp.resolve_left (mem_range.1 hl).not_ge
  --> hp : p < gmax e
  simp only [gover_eq, hp, if_true, ftrim_spec, gorb_spec (i := 0) he (mem_range.1 ha) hp,
    frN_spec he (of_gmax hp), div_eq_inv_mul _ (QD.nrm ..), mul_sum, mul_left_comm _⁻¹]
  --> ⊢ … = ∑ i ∈ range 24, c l m a * (gV l a i * ((QD.nrm (radL (fleft e) (fright e) (zpow e)) (fsig e l) p)⁻¹ * pairP (fleft e) (fright e) (zpow e) (Polynomial.X ^ 0 * QD.op (radL (fleft e) (fright e) (zpow e)) (fsig e l + 0) p) i l))
  simp only [← pairP_smul _ _⁻¹, pow_zero, one_mul]; /-> ⊢ … = ∑ x ∈ range 24, c l m a * (gV l a x * pairP (fleft e) (fright e) (zpow e) (… • …) x l) -/ rfl

omit [Spec] in
theorem groom_pos (hn : n < gK + 1) (h : gok c = 1) : 0 < groom n (gkind c) := (of_gok h).2.2.2.1 n hn

omit [Eqs] [Spec] in
theorem sum_low (A B : ℕ → ℕ) (h : ∀ e < znel, A e ≤ gN ∧ B e ≤ gN) (F : ℕ → ℕ → ℕ → ℕ → ℝ) :
    ∑ i : Low shells.n gN, (if i.l < A i.e ∧ i.p < B i.e then F i.e i.l i.m i.p else 0) =
      ∑ e ∈ range znel, ∑ a ∈ cells (A e) (B e), F e a.1 a.2.1 a.2.2 := by
  rw [← sum_filter, sum_sigma']
  --> ⊢ ∑ a with ↑a.l < A ↑a.e ∧ ↑a.p < B ↑a.e, F ↑a.e ↑a.l ↑a.m ↑a.p = ∑ x ∈ (range znel).sigma fun e => cells (A e) (B e), F x.fst x.snd.fst x.snd.snd.fst x.snd.snd.snd
  refine sum_bij (fun i _ => ⟨i.e, i.l, i.m, i.p⟩) ?_ (fun i _ j _ e => Low.eq_iff.2
    ⟨congrArg (·.1) e, congrArg (·.2.2.2) e, congrArg (·.2.1) e, congrArg (·.2.2.1) e⟩) ?_ fun _ _ => rfl <;>
    simp only [cells, mem_sigma, ms, mem_range, mem_filter_univ]
  --> ⊢ ∀ (a : Low shells.n gN), ↑a.l < A ↑a.e ∧ ↑a.p < B ↑a.e → ↑a.e < znel ∧ ↑a.l < A ↑a.e ∧ ↑a.m < 2 * ↑a.l + 1 ∧ ↑a.p < B ↑a.e
  · exact fun i k => ⟨i.e.2, k.1, i.m.2, k.2⟩
  --> ⊢ ∀ (b : (_ : ℕ) × (_ : ℕ) × (_ : ℕ) × ℕ), b.fst < znel ∧ b.snd.fst < A b.fst ∧ b.snd.snd.fst < 2 * b.snd.fst + 1 ∧ b.snd.snd.snd < B b.fst → ∃ a, ∃ (_ : ↑a.l < A ↑a.e ∧ ↑a.p < B ↑a.e), ⟨↑a.e, ⟨↑a.l, ⟨↑a.m, ↑a.p⟩⟩⟩ = b
  · exact fun _ ⟨a, b, c, d⟩ => ⟨⟨⟨_, a⟩, ⟨_, b.trans_le (h _ a).1⟩, ⟨_, d.trans_le (h _ a).2⟩, _, c⟩, ⟨b, d⟩, rfl⟩

variable (Λ) in
abbrev byClass (f : ℕ → ℝ) : Dom Λ ℝ →ₗ[ℝ] Dom Λ ℝ := diagOp (shells.low Λ zpow fsig gN) (fun i => f (gclass i.e i.l i.p)) (f gz)

variable (Λ n) in
def room : Dom Λ ℝ →ₗ[ℝ] Dom Λ ℝ := byClass Λ fun c => groom n (gkind c)

theorem room_dual (hΛ : zedge znel ≤ Λ) (hn : n < gK + 1) (c v) : 2 * ⟪synth Λ c, v⟫ ≤ ⟪v, room Λ n v⟫ +
    ∑ l ∈ range gL, ∑ m ∈ ms l, ∑ a ∈ range (gnm l), ∑ b ∈ range (gnm l), c l m a * gmat n l a b * c l m b := by
  have z := groom_pos hn gfacts.2.2.2.1
  --> z : 0 < groom n (gkind gz)
  refine le_add_of_le_add_left (diagOp_dual (orthonormal_low hΛ _) (fun i => groom_pos hn (gok_low i).1) z _ v) ?_
  --> ⊢ ⟪synth Λ c, (diagOp (shells.low Λ zpow fsig gN) (fun x => 1 / groom n (gkind (gclass ↑x.e ↑x.l ↑x.p))) (1 / groom n (gkind gz))) (synth Λ c)⟫ ≤ …
  have b := (gbulk_eq n).trans (ftrim_spec _)
  --> b : gbulk n = 1 / groom n (gkind gz)
  rw [inner_diagOp, ← b]
  --> ⊢ gbulk n * ⟪synth Λ c, synth Λ c⟫ + ∑ i, (1 / groom n (gkind (gclass ↑i.e ↑i.l ↑i.p)) - gbulk n) * (⟪shells.low Λ zpow fsig gN i, synth Λ c⟫ * ⟪shells.low Λ zpow fsig gN i, synth Λ c⟫) ≤ …
  refine add_le_of_add_le_right (le_of_eq ?_) (mul_le_mul_of_nonneg_left (synth_le (zedge_pos.le.trans hΛ) c)
    (b ▸ (one_div_pos.2 z).le))
  --> ⊢ gbulk n * ∑ l ∈ range gL, ∑ m ∈ ms l, ∑ a ∈ range (gnm l), c l m a * c l m a + … = …
  refine (congrArg (_ + ·) ((sum_congr rfl fun i _ => ?_).trans (sum_low (fun _ => gL) (fun _ => gP) (fun _ _ => gfacts.2.2.2.2.2.1.imp id (·.1))
    fun e l m p => sd l ^ 2 * gdiff n l e p * (∑ a ∈ range (gnm l), c l m a * gover l e p a) ^ 2))).trans ?_
  --> i : Low shells.n gN;  x✝ : i ∈ univ
  --> ⊢ … = if ↑i.l < gL ∧ ↑i.p < gP then sd ↑i.l ^ 2 * gdiff n ↑i.l ↑i.e ↑i.p * (∑ a ∈ range (gnm ↑i.l), c (↑i.l) (↑i.m) a * gover (↑i.l) (↑i.e) (↑i.p) a) ^ 2 else 0
  · obtain h | h := (gok_low i).2.1
    --> h : gkind (gclass ↑i.e ↑i.l ↑i.p) = gkind gz
    · simp [gdiff_eq, h, b]
    --> h : gL ≤ ↑i.l ∨ ↑i.p < gmax ↑i.e
    simp only [and_iff_left_of_imp fun k : i.l < gL => (lt_min_iff.1 (gmax_eq _ ▸ h.resolve_left k.not_ge)).1]
    --> ⊢ … = if ↑i.l < gL then … else 0
    rw [Shells.low, shells_lo, shells_hi, orbital_synth hΛ i.e.2 h (mem_ms.2 i.m.2), gdiff_eq, ftrim_spec]
    --> ⊢ … * ((if ↑i.l ∈ range gL then sd ↑i.l * ∑ a ∈ range (gnm ↑i.l), … else 0) * if ↑i.l ∈ range gL then sd ↑i.l * ∑ a ∈ range (gnm ↑i.l), c (↑i.l) (↑i.m) a * gover (↑i.l) (↑i.e) (↑i.p) a else 0) = if ↑i.l < gL then sd ↑i.l ^ 2 * (1 / groom n (gkind (gclass ↑i.e ↑i.l ↑i.p)) - gbulk n) * (∑ a ∈ range (gnm ↑i.l), c (↑i.l) (↑i.m) a * gover (↑i.l) (↑i.e) (↑i.p) a) ^ 2 else 0
    simp only [mem_range]; /-> ⊢ … * ((if ↑i.l < gL then … else 0) * if ↑i.l < gL then … else 0) = … -/ split_ifs <;> ring
  --> ⊢ … + ∑ e ∈ range znel, ∑ a ∈ cells gL gP, sd a.fst ^ 2 * gdiff n a.fst e a.snd.snd * (∑ a_1 ∈ range (gnm a.fst), c a.fst a.snd.fst a_1 * gover a.fst e a.snd.snd a_1) ^ 2 = …
  rw [sum_comm]; simp only [cells, sum_sigma]
  --> ⊢ … + ∑ x ∈ range gL, ∑ x_1 ∈ ms x, ∑ x_2 ∈ range gP, ∑ x_3 ∈ range znel, sd x ^ 2 * gdiff n x x_3 x_2 * (∑ x_4 ∈ range (gnm x), c x x_1 x_4 * gover x x_3 x_2 x_4) ^ 2 = …
  rw [mul_sum, ← sum_add_distrib]; refine sum_congr rfl fun l _ => ?_
  --> l : ℕ;  x✝ : l ∈ range gL
  --> ⊢ gbulk n * … + ∑ x ∈ ms l, ∑ x_1 ∈ range gP, ∑ x_2 ∈ range znel, sd l ^ 2 * gdiff n l x_2 x_1 * (∑ x_3 ∈ range (gnm l), c l x x_3 * gover l x_2 x_1 x_3) ^ 2 = …
  rw [mul_sum, ← sum_add_distrib]; refine sum_congr rfl fun m _ => ?_
  --> m : ℕ;  x✝ : m ∈ ms l
  --> ⊢ gbulk n * … + ∑ x ∈ range gP, ∑ x_1 ∈ range znel, sd l ^ 2 * gdiff n l x_1 x * (∑ x_2 ∈ range (gnm l), c l m x_2 * gover l x_1 x x_2) ^ 2 = …
  refine .trans ?_ (sum_congr rfl fun a ha => sum_congr rfl fun b hb => by rw [gmat_eq, if_pos ⟨mem_range.1 ha, mem_range.1 hb⟩])
  --> ⊢ … = ∑ a ∈ range (gnm l), ∑ b ∈ range (gnm l), c l m a * ((if a = b then gbulk n else 0) + ↑(2 * l + 1) * gtotal n l a b znel) * c l m b
  simp only [mul_add, add_mul, sum_add_distrib, mul_ite, ite_mul, mul_zero, zero_mul, sum_ite_eq, sum_ite_mem, inter_self]
  --> ⊢ … = ∑ x ∈ range (gnm l), c l m x * gbulk n * c l m x + ∑ x ∈ range (gnm l), ∑ x_1 ∈ range (gnm l), c l m x * (↑(2 * l + 1) * gtotal n l x x_1 znel) * c l m x_1
  push_cast [sd_sq]; simp only [sq, sum_of_rec (gtotal_eq _ _ _ _), sum_of_rec (gradial_eq _ _ _ _ _), Nat.add_sub_cancel]
  --> ⊢ … + ∑ x ∈ range gP, ∑ x_1 ∈ range znel, (2 * ↑l + 1) * gdiff n l x_1 x * (… * ∑ x_2 ∈ range (gnm l), c l m x_2 * gover l x_1 x x_2) = … + ∑ x ∈ range (gnm l), ∑ x_1 ∈ range (gnm l), c l m x * ((2 * ↑l + 1) * ∑ x_2 ∈ range znel, ∑ x_3 ∈ range gP, gdiff n l x_2 x_3 * (gover l x_2 x_3 x * gover l x_2 x_3 x_1)) * c l m x_1
  refine congrArg₂ _ ?_ ?_ <;> sum_ring

theorem le_room (hΛ : zedge znel ≤ Λ) (hn : n < gK + 1) (v) : ∑ l ∈ range gL, ∑ a ∈ range (gnm l), ∑ b ∈ range (gnm l),
    gH n l a b * ∑ m ∈ ms l, ⟪gmode Λ l (gV l a) m, v⟫ * ⟪gmode Λ l (gV l b) m, v⟫ ≤ ⟪v, room Λ n v⟫ := by
  have a := room_dual hΛ hn (fun l m a => ∑ b ∈ range (gnm l), gH n l a b * ⟪gmode Λ l (gV l b) m, v⟫) v
  --> a : 2 * ⟪synth Λ fun l m a => ∑ b ∈ range (gnm l), gH n l a b * ⟪gmode Λ l (gV l b) m, v⟫, v⟫ ≤ ⟪v, (room Λ n) v⟫ + ∑ l ∈ range gL, ∑ m ∈ ms l, ∑ a ∈ range (gnm l), ∑ b ∈ range (gnm l), (∑ b ∈ range (gnm l), gH n l a b * ⟪gmode Λ l (gV l b) m, v⟫) * gmat n l a b * ∑ b_1 ∈ range (gnm l), gH n l b b_1 * ⟪gmode Λ l (gV l b_1) m, v⟫
  refine le_trans ?_ (sub_le_iff_le_add.2 a)
  --> ⊢ … ≤ 2 * ⟪synth Λ fun l m a => ∑ b ∈ range (gnm l), gH n l a b * ⟪gmode Λ l (gV l b) m, v⟫, v⟫ - ∑ l ∈ range gL, ∑ m ∈ ms l, ∑ a ∈ range (gnm l), ∑ b ∈ range (gnm l), (∑ b ∈ range (gnm l), gH n l a b * ⟪gmode Λ l (gV l b) m, v⟫) * gmat n l a b * ∑ b_1 ∈ range (gnm l), gH n l b b_1 * ⟪gmode Λ l (gV l b_1) m, v⟫
  rw [inner_synth]; simp only [mul_sum (range gL), mul_sum (ms _), ← sum_sub_distrib, sum_comm (t := ms _)]
  refine sum_le_sum fun l hl => sum_le_sum fun m _ => sub_nonneg.1 ((gpsd_modes (mem_range.1 hl) (n + 1).succ_ne_zero hn
    fun a => ⟪gmode Λ l (gV l a) m, v⟫).trans_eq ?_)
  --> l : ℕ;  hl : l ∈ range gL;  m : ℕ;  x✝ : m ∈ ms l  ⊢ (long)
  simp only [gentry_eq, Nat.succ_ne_zero, Nat.succ_succ_ne_one, ↓reduceIte, sum_of_rec (gHMH_eq _ _ _ _), sum_of_rec (gMH_eq _ _ _ _),
    Nat.add_sub_cancel, show (n + 1).succ - 2 = n from rfl, mul_sub, sub_mul, sum_sub_distrib]
  have k {a b c d e : ℝ} (h : a = c) (h' : a = e) (k : b = d) : a - b = 2 * c - d - e := by linarith
  refine k (by sum_ring) (by sum_ring) (.trans ?_ (sum_congr rfl fun _ _ => sum_congr rfl fun _ _ => by rw [sum_mul, sum_mul_sum]))
  --> ⊢ ∑ x ∈ range (gnm l), ∑ x_1 ∈ range (gnm l), (⟪gmode Λ l (gV l x) m, v⟫ * ∑ x_2 ∈ range (gnm l), gH n l x_2 x * ∑ x ∈ range (gnm l), gmat n l x_2 x * gH n l x x_1) * ⟪gmode Λ l (gV l x_1) m, v⟫ = ∑ x ∈ range (gnm l), ∑ x_1 ∈ range (gnm l), ∑ i ∈ range (gnm l), ∑ j ∈ range (gnm l), gH n l x i * ⟪gmode Λ l (gV l i) m, v⟫ * gmat n l x x_1 * (gH n l x_1 j * ⟪gmode Λ l (gV l j) m, v⟫)
  simp only [mul_sum, sum_mul]
  --> ⊢ ∑ x ∈ range (gnm l), ∑ x_1 ∈ range (gnm l), ∑ x_2 ∈ range (gnm l), ∑ i ∈ range (gnm l), ⟪gmode Λ l (gV l x) m, v⟫ * (gH n l x_2 x * (gmat n l x_2 i * gH n l i x_1)) * ⟪gmode Λ l (gV l x_1) m, v⟫ = …
  refine (sum_congr rfl fun _ _ => sum_comm_cycle.symm).trans (sum_comm_cycle.symm.trans ?_)
  --> ⊢ ∑ x ∈ range (gnm l), ∑ y ∈ range (gnm l), ∑ z ∈ range (gnm l), ∑ z_1 ∈ range (gnm l), ⟪gmode Λ l (gV l z) m, v⟫ * (gH n l x z * (gmat n l x y * gH n l y z_1)) * ⟪gmode Λ l (gV l z_1) m, v⟫ = …
  iterate 4 refine sum_congr rfl fun _ _ => ?_
  --> x✝⁶ : x✝⁷ ∈ range (gnm l);  x✝⁴ : x✝⁵ ∈ range (gnm l);  x✝² : x✝³ ∈ range (gnm l)
  --> x✝ : x✝¹ ∈ range (gnm l)
  --> ⊢ ⟪gmode Λ l (gV l x✝³) m, v⟫ * (gH n l x✝⁷ x✝³ * (gmat n l x✝⁷ x✝⁵ * gH n l x✝⁵ x✝¹)) * ⟪gmode Λ l (gV l x✝¹) m, v⟫ = gH n l x✝⁷ x✝³ * ⟪gmode Λ l (gV l x✝³) m, v⟫ * gmat n l x✝⁷ x✝⁵ * (gH n l x✝⁵ x✝¹ * ⟪gmode Λ l (gV l x✝¹) m, v⟫)
  ring

variable (Λ) in
abbrev inBox (f : ℕ → ℝ) (e : ℕ) : Dom Λ ℝ →ₗ[ℝ] Dom Λ ℝ := ∑ a ∈ cells (gwide e) (gdeep e), f (gclass e a.1 a.2.2) •
  outer (orbital Λ (fleft e) (fright e) (zpow e) (fsig e) a.2.2 a.1 a.2.1) (orbital Λ (fleft e) (fright e) (zpow e) (fsig e) a.2.2 a.1 a.2.1)

section
variable {D : Type} [NormedAddCommGroup D] [InnerProductSpace ℝ D] [OneBody D] (A : Ampl (Dom Λ ℝ) D) (φ : Fock D)

theorem hardy (he : e < znel) : mean A φ φ (inBox Λ gbonus e) ≤ ∑ j, mean A (dΓ (mom j) φ) (dΓ (mom j) φ) (inBox Λ gshare e) := by
  obtain ⟨-, wide, deep, known, -⟩ := of_gcheck he gN_pos gN_pos
  --> wide : gwide e ≤ gN;  deep : gdeep e ≤ gN;  known : gdeep e ≤ fnq e + 3
  have mem {a} (h : a ∈ cells (gwide e) (gdeep e)) : a.1 < gwide e ∧ a.2.2 < gdeep e :=
    (mem_sigma.1 h).imp mem_range.1 fun h => mem_range.1 (mem_sigma.1 h).2
  have out {l p} (h : ¬(l + 1 < gwide e ∧ p + 1 < gdeep e)) (L q) : gw e l p L q = 0 :=
    (gw_eq ..).trans (if_neg fun k => h ⟨(Nat.succ_le_succ le_sup_left).trans_lt k.1, (Nat.succ_le_succ le_sup_left).trans_lt k.2⟩)
  refine Hardy.mean_le A φ (w := fun j (a b : (_ : ℕ) × (_ : ℕ) × ℕ) => Hardy.dir j a.1 a.2.1 b.1 b.2.1 * gw e a.1 a.2.2 b.1 b.2.2) (fun j a b => ?_)
    (fun a h => (of_gok (of_gcheck he ((mem h).1.trans_le wide) ((mem h).2.trans_le deep)).1.1).2.2.1) fun v =>
    (Hardy.reduce (c := (gbonus <| gclass e · ·)) (⟪orbital Λ (fleft e) (fright e) (zpow e) (fsig e) · · ·, v⟫) (gw e)
      (fun l p L r => 2 * frJ e (fsig e L) (fsig e l) r p - gw e l p L r / gshare (gclass e l p)) fun L h x => ?_).trans_eq ?_
  --> j : Fin 3;  a b : (_ : ℕ) × (_ : ℕ) × ℕ
  --> ⊢ Hardy.dir (↑j) a.fst a.snd.fst b.fst b.snd.fst * gw e a.fst a.snd.snd b.fst b.snd.snd = -(Hardy.dir (↑j) b.fst b.snd.fst a.fst a.snd.fst * gw e b.fst b.snd.snd a.fst a.snd.snd)
  · rw [Hardy.dir_comm, ← mul_neg, gw_eq, gw_eq, max_comm a.1, max_comm a.2.2]
    obtain h | h | h := lt_trichotomy a.1 b.1 <;> simp [h, h.not_gt, neg_ite]
  --> v : Dom Λ ℝ;  L : ℕ;  h : L < gwide e;  x : ℕ → ℝ
  · refine (gpsd he (h.trans_le wide) gN_pos |> (((gsize_eq ..).trans (if_pos rfl)).trans (if_pos h)).subst (motive := (psd · _)) <| x).trans_eq (sum_congr rfl fun q _ => sum_congr rfl fun r _ => ?_)
    --> q : ℕ;  x✝¹ : q ∈ range (gdeep e);  r : ℕ;  x✝ : r ∈ range (gdeep e)
    --> ⊢ x q * gentry e L 0 q r * x r = …
    rw [Hardy.sum_redY h (sum_eq_zero fun p _ => by rw [out fun h => h.1.not_ge le_self_add, zero_mul])]
    --> ⊢ x q * gentry e L 0 q r * x r = x q * (↑(max (L + 1) L) * ∑ p ∈ range (gdeep e), gw e (L + 1) p L q * (2 * frJ e (fsig e L) (fsig e (L + 1)) r p - gw e (L + 1) p L r / gshare (gclass e (L + 1) p)) + ↑(max (L - 1) L) * ∑ p ∈ range (gdeep e), gw e (L - 1) p L q * (2 * frJ e (fsig e L) (fsig e (L - 1)) r p - gw e (L - 1) p L r / gshare (gclass e (L - 1) p)) - …) * x r
    have (x y : ℝ) : (if x = 0 then 0 else x * y) = x * y := ite_eq_right_iff.2 fun h => by rw [h, zero_mul]
    push_cast only [gentry_eq, if_true, eq_self, sum_of_rec (gside_eq _ _ _ _ _), Nat.add_sub_cancel, this, frough_eq, fblur_spec two_ne_zero, mul_one, Nat.cast_add, Nat.cast_mul, Nat.cast_one, Nat.cast_ofNat]
  --> v : Dom Λ ℝ  ⊢ (long)
  refine (sum_range _).trans (sum_congr rfl fun j _ => sum_congr rfl fun a ha => ?_)
  --> j : Fin (2 * 1 + 1);  x✝ : j ∈ univ;  a : (_ : ℕ) × (_ : ℕ) × ℕ;  ha : a ∈ cells (gwide e) (gdeep e)
  --> ⊢ (long)
  obtain h | h := em (a.1 + 1 < gwide e ∧ a.2.2 + 1 < gdeep e)
  --> h : a.fst + 1 < gwide e ∧ a.snd.snd + 1 < gdeep e  ⊢ (long)
  · rw [Hardy.mom_orbital (isShell he) (fsig_step e) h.1 h.2, sum_inner, mul_sum _ _ 2, sum_div, ← sum_sub_distrib]
    refine congrArg _ (sum_congr rfl fun b hb => ?_)
    --> b : (_ : ℕ) × (_ : ℕ) × ℕ;  hb : b ∈ cells (gwide e) (gdeep e)  ⊢ (long)
    rw [real_inner_smul_left, frJ_spec he (Nat.le_of_lt_succ ((mem hb).2.trans_le known)) (Nat.le_of_lt_succ ((mem ha).2.trans_le known))]; ring1
  --> h : ¬(a.fst + 1 < gwide e ∧ a.snd.snd + 1 < gdeep e)  ⊢ (long)
  · simp only [out h, mul_zero, zero_mul, sum_const_zero]

variable (hΛ : zedge znel ≤ Λ)
include hΛ

theorem inBox_le {f} (h : 0 ≤ f gz) : ∑ e ∈ range znel, mean A φ φ (inBox Λ f e) ≤ mean A φ φ (byClass Λ f) := by
  refine (map_sum ..).ge.trans (Hardy.mean_mono A φ fun v => ?_)
  --> v : Dom Λ ℝ  ⊢ ⟪v, (∑ x ∈ range znel, inBox Λ f x) v⟫ ≤ ⟪v, (byClass Λ f) v⟫
  simp only [LinearMap.sum_apply, LinearMap.smul_apply, inner_sum, inner_smul_right, Hardy.inner_outer, inner_diagOp, ← sq]
  --> ⊢ ∑ x ∈ range znel, ∑ x_1 ∈ cells (gwide x) (gdeep x), f (gclass x x_1.fst x_1.snd.snd) * ⟪orbital Λ (fleft x) (fright x) (zpow x) (fsig x) x_1.snd.snd x_1.fst x_1.snd.fst, v⟫ ^ 2 ≤ f gz * ⟪v, v⟫ + ∑ x, (f (gclass ↑x.e ↑x.l ↑x.p) - f gz) * ⟪shells.low Λ zpow fsig gN x, v⟫ ^ 2
  refine (sum_low gwide gdeep (fun e he => (of_gcheck he gN_pos gN_pos).2.imp id (·.1))
    fun e l m p => f (gclass e l p) * ⟪orbital Λ (fleft e) (fright e) (zpow e) (fsig e) p l m, v⟫ ^ 2).ge.trans ?_
  --> ⊢ (∑ i, if ↑i.l < gwide ↑i.e ∧ ↑i.p < gdeep ↑i.e then f (gclass ↑i.e ↑i.l ↑i.p) * ⟪orbital Λ (fleft ↑i.e) (fright ↑i.e) (zpow ↑i.e) (fsig ↑i.e) ↑i.p ↑i.l ↑i.m, v⟫ ^ 2 else 0) ≤ …
  grw [real_inner_self_eq_norm_sq, ← (orthonormal_low hΛ gN).sum_inner_products_le (s := univ), mul_sum, ← sum_add_distrib]
  --> ⊢ … ≤ ∑ x, (f gz * ‖⟪shells.low Λ zpow fsig gN x, v⟫‖ ^ 2 + …)
  refine sum_le_sum fun i _ => ?_
  --> i : Low shells.n gN;  x✝ : i ∈ univ
  --> ⊢ (if … then … else 0) ≤ f gz * ‖⟪shells.low Λ zpow fsig gN i, v⟫‖ ^ 2 + (f (gclass ↑i.e ↑i.l ↑i.p) - f gz) * ⟪shells.low Λ zpow fsig gN i, v⟫ ^ 2
  rw [Real.norm_eq_abs, sq_abs, ← add_mul, add_sub_cancel, Shells.low, shells_lo, shells_hi]
  --> ⊢ … ≤ f (gclass ↑i.e ↑i.l ↑i.p) * ⟪orbital Λ (fleft ↑i.e) (fright ↑i.e) (zpow ↑i.e) (fsig ↑i.e) ↑i.p ↑i.l ↑i.m, v⟫ ^ 2
  split_ifs with k
  --> k : ↑i.l < gwide ↑i.e ∧ ↑i.p < gdeep ↑i.e
  --> ⊢ f (gclass ↑i.e ↑i.l ↑i.p) * ⟪orbital Λ (fleft ↑i.e) (fright ↑i.e) (zpow ↑i.e) (fsig ↑i.e) ↑i.p ↑i.l ↑i.m, v⟫ ^ 2 ≤ f (gclass ↑i.e ↑i.l ↑i.p) * ⟪orbital Λ (fleft ↑i.e) (fright ↑i.e) (zpow ↑i.e) (fsig ↑i.e) ↑i.p ↑i.l ↑i.m, v⟫ ^ 2
  exacts [le_rfl, mul_nonneg ((gok_low i).2.2.resolve_left k ▸ h) (sq_nonneg _)]

theorem pairs_le (hn : n < gK + 1) : pairs gL gnm (fun l a m => A.i (gmode Λ l (gV l a) m)) (gG n) φ ≤ mean A φ φ (room Λ n) := by
  trans pairs gL gnm (fun l a m => A.i (gmode Λ l (gV l a) m)) (gH n) φ
  --> ⊢ … ≤ pairs gL gnm (fun l a m => A.i (gmode Λ l (gV l a) m)) (gH n) φ
  · refine sum_le_sum fun l _ => sum_le_sum fun a ha => sum_le_sum fun b hb => ?_
    --> l : ℕ;  x✝ : l ∈ range gL;  a : ℕ;  ha : a ∈ range (gnm l);  b : ℕ;  hb : b ∈ range (gnm l)
    --> ⊢ gG n l a b * ∑ m ∈ ms l, ⟪(ann (… l a m)) φ, (ann (… l b m)) φ⟫ ≤ gH n l a b * ∑ m ∈ ms l, ⟪(ann ((fun l a m => A.i (gmode Λ l (gV l a) m)) l a m)) φ, (ann ((fun l a m => A.i (gmode Λ l (gV l a) m)) l b m)) φ⟫
    rw [gH_eq, if_pos ⟨mem_range.1 ha, mem_range.1 hb⟩, add_mul, le_add_iff_nonneg_right]
    --> ⊢ 0 ≤ (if a = b then 0.5 ^ 21 else 0) * …
    split_ifs with h
    --> h : a = b  ⊢ 0 ≤ 0.5 ^ 21 * …
    exacts [mul_nonneg (by norm_num) (sum_nonneg fun _ _ => h ▸ real_inner_self_nonneg), (zero_mul _).ge]
  --> ⊢ pairs gL gnm (fun l a m => A.i (gmode Λ l (gV l a) m)) (gH n) φ ≤ (mean A φ φ) (room Λ n)
  obtain ⟨N, u, a, -, b⟩ := exists_density φ
  --> N : ℕ;  u : Fin N → D;  a : ∀ (A : D →ₗ[ℝ] D), ⟪φ, (dΓ A) φ⟫ = ∑ i, ⟪u i, A (u i)⟫
  --> b : ∀ (f g : D), ⟪(ann f) φ, (ann g) φ⟫ = ∑ i, ⟪f, u i⟫ * ⟪g, u i⟫
  simp only [pairs, Hardy.mean_apply, a, b]
  --> ⊢ ∑ x ∈ range gL, ∑ x_1 ∈ range (gnm x), ∑ x_2 ∈ range (gnm x), gH n x x_1 x_2 * ∑ x_3 ∈ ms x, ∑ i, ⟪A.i (gmode Λ x (gV x x_1) x_3), u i⟫ * ⟪A.i (gmode Λ x (gV x x_2) x_3), u i⟫ ≤ ∑ i, ⟪u i, (A.map (room Λ n)) (u i)⟫
  refine le_of_eq_of_le ?_ (sum_le_sum fun i _ => A.lift (fun f => ∑ l ∈ range gL, ∑ a ∈ range (gnm l), ∑ b ∈ range (gnm l),
    gH n l a b * ∑ m ∈ ms l, f (gmode Λ l (gV l a) m) * f (gmode Λ l (gV l b) m))
    (fun v => by simpa [inner_synth] using room_dual hΛ hn 0 v) (le_room hΛ hn) (u i))
  --> ⊢ … = ∑ i, ∑ l ∈ range gL, ∑ a ∈ range (gnm l), ∑ b ∈ range (gnm l), gH n l a b * ∑ m ∈ ms l, (fun x => ⟪A.i x, u i⟫) (gmode Λ l (gV l a) m) * (fun x => ⟪A.i x, u i⟫) (gmode Λ l (gV l b) m)
  sum_ring

theorem le_net (hn : n < gK) : pairs gL gnm (fun l a m => A.i (gmode Λ l (gV l a) m)) (gG n) φ - gb (gK + (n + 1)) *
    ∑ j, (mean A (dΓ (mom j) φ) (dΓ (mom j) φ) 1 - pairs gL gnm (fun l a m => A.i (gmode Λ l (gV l a) m)) (gG gK) (dΓ (mom j) φ)) ≤
      mean A φ φ (byClass Λ (gnet n)) := by
  have lin {f g h : ℕ → ℝ} (t : ℝ) (e : ∀ c, f c = g c - t * h c) : byClass Λ f = byClass Λ g - t • byClass Λ h := by
    simp only [diagOp, e, sub_sub_sub_comm (g _) (t * _), ← mul_sub, sub_smul _ (t * _), mul_smul, sum_sub_distrib, ← smul_sum, smul_add, add_sub_add_comm]
  rw [lin _ (gnet_eq n), map_sub, map_smul]
  --> ⊢ … ≤ (mean A φ φ) (byClass Λ fun c => groom n (gkind c)) - gb (gK + (n + 1)) • (mean A φ φ) (byClass Λ gbonus)
  refine sub_le_sub (pairs_le A φ hΛ (Nat.lt_succ_of_lt hn)) (mul_le_mul_of_nonneg_left ?_ ((of_gok gfacts.2.2.2.1).2.2.2.2 n hn).1)
  --> ⊢ (mean A φ φ) (byClass Λ gbonus) ≤ …
  have a := inBox_le A φ hΛ (f := (-gbonus ·)) (neg_nonneg.2 gfacts.2.2.2.2.2.1.2.2)
  --> a : ∑ e ∈ range znel, (mean A φ φ) (inBox Λ (fun x => -gbonus x) e) ≤ (mean A φ φ) (byClass Λ fun x => -gbonus x)
  simp only [inBox, diagOp, ← neg_sub', neg_smul, sum_neg_distrib, ← neg_add, map_neg, neg_le_neg_iff] at a
  refine a.trans ((sum_le_sum fun e he => hardy A φ (mem_range.1 he)).trans (sum_comm.trans_le (sum_le_sum fun j _ =>
    (inBox_le A _ hΛ (of_gok gfacts.2.2.2.1).2.2.1.le).trans ?_)))
  --> j : Fin 3;  x✝ : j ∈ univ  ⊢ … (byClass Λ gshare) ≤ (mean A ((dΓ (mom j)) φ) ((dΓ (mom j)) φ)) 1 - …
  rw [@lin gshare (fun _ => 1) (groom gK <| gkind ·) 1 fun c => by rw [gshare_eq, one_mul], one_smul, map_sub, byClass, diagOp_one]
  --> ⊢ … LinearMap.id - … (byClass Λ fun x => groom gK (gkind x)) ≤ (mean A ((dΓ (mom j)) φ) ((dΓ (mom j)) φ)) 1 - …
  exact sub_le_sub_left (pairs_le A _ hΛ gK.lt_succ_self) _

end

theorem allGap (sos : Gap.SOS gL gK gnm gV gb gG) (hΛ : zedge znel ≤ Λ) (d) (γ : Fin d → ℝ)
    (h : ∀ x, fgamma 0 * (1 - fgain (label x)) ≤ ∑ k, γ k * x ^ k.1) :
    AllGap (Fvec Λ 1) 0.0865 γ fun k => scale Λ gN (gclass · · · ^ k.1) := fun D _ _ _ A => by
  --> ⊢ DualGap (fun j => A.i (Fvec Λ 1 j)) 865e-4 (∑ w, γ w • Γ (A.map ((fun k => scale Λ gN fun x1 x2 x3 => ↑(gclass x1 x2 x3) ^ ↑k) w)))
  let q (i : Option (Low shells.n gN)) := i.elim gz fun i => gclass i.e i.l i.p
  choose B pos e le using weight_spec
  --> B : ℕ → ℝ;  pos : ∀ (x : ℕ), B x > 0;  e : ∀ (x : ℕ), fgamma 0 * (1 - fgain (label x)) = 1 / B x
  --> le : ∀ (x : ℕ), B x ≤ max (1 / fgamma 0) (gleast gK x)
  replace h (m : _ → ℕ) : 1 / B (∏ i, q i ^ m i) ≤ ∑ k, γ k * ∏ i, (q i ^ k.1 : ℝ) ^ m i := by
    simpa only [e, Nat.cast_prod, Nat.cast_pow, ← prod_pow, pow_right_comm _ (m _)] using h (∏ i, q i ^ m i)
  simp only [scale, ← gz_eq]
  --> ⊢ DualGap (fun j => A.i (Fvec Λ 1 j)) 865e-4 (∑ x, γ x • Γ (A.map (diagOp (shells.low Λ zpow fsig gN) (fun i => ↑(gclass ↑i.e ↑i.l ↑i.p) ^ ↑x) (↑gz ^ ↑x))))
  refine A.dualGap_sum (orthonormal_low hΛ gN) γ (fun k i => q i ^ k.1) (fun n => gb (min n gK))
    (fun n i => if n < gK then gnet n (q i) else 0) (fun m => (one_div_pos.2 (pos _)).trans_le (h m)) (fun n m e => ?_) fun η d a b =>
    (sum_le_sum fun n _ => sub_le_sub_left ?_ _).trans (sos Λ D A _ (fun _ _ _ => rfl) (fun g => ?_) η d a b)
  --> n : ℕ;  m : Option (Low shells.n gN) → ℕ;  e : ∑ i, m i = n + 1
  --> ⊢ 1 / ∑ k, γ k * ∏ i, (↑(q i) ^ ↑k) ^ m i ≤ gb (min n gK) - ∑ i, ↑(m i) * if n < gK then gnet n (q i) else 0
  · refine ((one_div_le_one_div_of_le (one_div_pos.2 (pos _)) (h m)).trans_eq (one_div_one_div _)).trans ((le _).trans (least_le ?_ e))
    --> ⊢ ∀ (i : Option (Low shells.n gN)), gok (q i) = 1
    exact Option.rec gfacts.2.2.2.1 fun i => (gok_low i).1
  --> γ : Fin d✝ → ℝ;  η : Fock D;  a : ⟪vac, η⟫ = 0;  b : Few d η;  n : ℕ;  x✝ : n ∈ range d  ⊢ (long)
  · split_ifs with k
    swap
    --> k : ¬n < gK
    --> ⊢ 0 ≤ ⟪(proj (n + 1)) η, (dΓ (A.map (diagOp (shells.low Λ zpow fsig gN) (fun x => 0) 0))) ((proj (n + 1)) η)⟫
    · simp [diagOp]
    --> k : n < gK
    --> ⊢ pairs gL gnm (fun x x_1 x_2 => A.i (gmode Λ x (gV x x_1) x_2)) (gG n) ((proj (n + 1)) η) - gb (gK + (n + 1)) * ∑ j, ((↑n + 1) * ‖(proj (n + 1)) ((dΓ (mom j)) η)‖ ^ 2 - pairs gL gnm (fun x x_1 x_2 => A.i (gmode Λ x (gV x x_1) x_2)) (gG gK) ((proj (n + 1)) ((dΓ (mom j)) η))) ≤ ⟪(proj (n + 1)) η, (dΓ (A.map (diagOp (shells.low Λ zpow fsig gN) (fun x => gnet n (q (some x))) (gnet n (q none))))) ((proj (n + 1)) η)⟫
    have := le_net A (proj (n + 1) η) hΛ k
    --> this : pairs gL gnm (fun l a m => A.i (gmode Λ l (gV l a) m)) (gG n) ((proj (n + 1)) η) - gb (gK + (n + 1)) * ∑ j, ((mean A ((dΓ (mom j)) ((proj (n + 1)) η)) ((dΓ (mom j)) ((proj (n + 1)) η))) 1 - pairs gL gnm (fun l a m => A.i (gmode Λ l (gV l a) m)) (gG gK) ((dΓ (mom j)) ((proj (n + 1)) η))) ≤ (mean A ((proj (n + 1)) η) ((proj (n + 1)) η)) (byClass Λ (gnet n))
    simp only [Hardy.mean_apply, map_one] at this
    --> this : … - gb (gK + (n + 1)) * ∑ x, (⟪(dΓ (mom x)) ((proj (n + 1)) η), (dΓ 1) ((dΓ (mom x)) ((proj (n + 1)) η))⟫ - pairs gL gnm … (gG gK) ((dΓ (mom x)) ((proj (n + 1)) η))) ≤ ⟪(proj (n + 1)) η, (dΓ (A.map (byClass Λ (gnet n)))) ((proj (n + 1)) η)⟫
    simpa only [Module.End.one_eq_id, dΓ_id, ← proj_dΓ, num_proj, proj_num, inner_smul_right, real_inner_self_eq_norm_sq, Nat.cast_succ, q, Option.elim] using this
  --> γ : Fin d✝ → ℝ;  η : Fock D;  a : ⟪vac, η⟫ = 0;  b : Few d η;  g : D
  --> ⊢ ∑ l ∈ range gL, ∑ a ∈ range (gnm l), ∑ m ∈ ms l, ⟪A.i (gmode Λ l (gV l a) m), g⟫ ^ 2 ≤ ‖g‖ ^ 2
  simpa using A.lift (y := 1) (fun f => ∑ l ∈ range gL, ∑ a ∈ range (gnm l), ∑ m ∈ ms l, f (gmode Λ l (gV l a) m) ^ 2)
    (fun _ => real_inner_self_nonneg) (fun v => by
      --> v : Dom Λ ℝ
      --> ⊢ ∑ l ∈ range gL, ∑ a ∈ range (gnm l), ∑ m ∈ ms l, (fun x => ⟪x, v⟫) (gmode Λ l (gV l a) m) ^ 2 ≤ ⟪v, 1 v⟫
      have := synth_le (zedge_pos.le.trans hΛ) fun l m a => ⟪gmode Λ l (gV l a) m, v⟫
      --> this : ⟪synth Λ fun l m a => ⟪gmode Λ l (gV l a) m, v⟫, synth Λ fun l m a => ⟪gmode Λ l (gV l a) m, v⟫⟫ ≤ ∑ l ∈ range gL, ∑ m ∈ ms l, ∑ a ∈ range (gnm l), ⟪gmode Λ l (gV l a) m, v⟫ * ⟪gmode Λ l (gV l a) m, v⟫
      simp only [sum_comm (t := ms _), sq, ← inner_synth, Module.End.one_apply] at this ⊢
      --> this : … ≤ ⟪synth Λ fun l m a => ⟪gmode Λ l (gV l a) m, v⟫, v⟫
      --> ⊢ ⟪synth Λ fun l m a => ⟪gmode Λ l (gV l a) m, v⟫, v⟫ ≤ ⟪v, v⟫
      generalize synth Λ _ = x at this
      --> x : Dom Λ ℝ;  this : ⟪x, x⟫ ≤ ⟪x, v⟫  ⊢ ⟪x, v⟫ ≤ ⟪v, v⟫
      linarith [Hardy.two_inner_le x v]) g

theorem lower {b b' x : ℝ} (h : dag.Bounded 0 b) (h' : dag.Gains fnext fgain b') (lt : b < fgamma 0 * b') (sos : Gap.SOS gL gK gnm gV gb gG)
    {Y : ℕ → ℕ → ℕ → ℕ} {z : ℕ} (hq : gclass = fun e l p => if l < gN ∧ p < gN then Y e l p else z) (hy : fy 0 = fun _ _ _ => 65536)
    (hs : fshift = fun w => if w = 0 then -1 / (2 * fgamma 0) else 0) (hd : fdelta = fun w => if w = 0 then 1 / (4 * fgamma 0) else 0)
    (hx : fvalue = x) (hb : x ≤ -2.27975) : Lower x := by
  obtain ⟨h0, h1, -, -, a, -, b, -⟩ := gfacts
  --> h : dag.Bounded 0 b✝;  lt : b✝ < fgamma 0 * b';  h0 : 0 < fgamma 0;  h1 : 0 < fpasses
  --> a : fgamma 1 = 1;  b : ∀ e < znel, fnu e = 1 ∨ ∀ p < zpow e + 1, gclass e 0 p = 1
  exact hx ▸ lower_gains (n := gN) (c := 0.0865) h h' lt ⟨hy, hs, hd, h0⟩ h1 a fgain_nonneg (by simp [label, gtop_eq]) fnext_label
    (fun e l p k => by simp [hq, show ¬(l < gN ∧ p < gN) by omega]) b (by linarith [alpha_lt]) fun _ => allGap sos

end
end Gain
end

section -- Gain.Test
noncomputable instance : Front.Prog := front_prog%
noncomputable instance : Gain.Vars := gain_vars%

example (h : Facts) : Gain.Eqs := gain_eqs% h.2.1
end

section -- Gap.Tensor
/-! Scalars made of four multiplets, normalised so that recoupling is rational. -/

namespace Gap
open Finset SU2
noncomputable section
set_option maxHeartbeats 400000

def tt (a b c i j k : ℕ) : ℝ := del a b c * tj a b c i j k

/-- `[a b]_L · [c d]_L`. -/
def red (a b c d L : ℕ) (X : ℕ → ℕ → ℕ → ℕ → ℝ) : ℝ :=
  ∑ i ∈ ms a, ∑ j ∈ ms b, ∑ k ∈ ms c, ∑ l ∈ ms d, (∑ M ∈ ms L, tt a b L i j M * tt c d L k l M) * X i j k l

def rw6 (a b c d L J : ℕ) : ℝ := (-1) ^ (b + c + L + J) * (2 * J + 1) * (del a b L ^ 2 * del c d L ^ 2) *
  ∑ z ∈ range (a + c + J + (d + b + L + 1)), racah a c J d b L z

theorem del_mul_tri (a b c : ℕ) : del a b c * tri a b c = del a b c := by
  by_cases h : Tri a b c
  --> h : Tri a b c
  · rw [h.tri, mul_one]
  --> h : ¬Tri a b c
  · rw [del_eq_zero h, zero_mul]

theorem tt_cyc (a b c i j k : ℕ) : tt a b c i j k = tt b c a j k i := by rw [tt, tt, del_cyc, tj_cyc]

theorem tt_swap (a b c i j k : ℕ) : tt a b c i j k = (-1) ^ (a + b + c) * tt b a c j i k := by
  rw [tt, tt, del_swap, tj_swap₁₂, mul_left_comm]

theorem tt_zero (a b i j : ℕ) : tt a b 0 i j 0 = kd a b i j * (2 * a + 1 : ℝ)⁻¹ := by
  rw [tt, tj_zero₃]
  --> ⊢ del a b 0 * (kd a b i j / sd a) = kd a b i j * (2 * ↑a + 1)⁻¹
  by_cases h : a = b
  --> h : a = b
  · rw [← h, eq_inv_of_mul_eq_one_right (sd_mul_del a), ← sd_sq]; /-> ⊢ (sd a)⁻¹ * (kd a a i j / sd a) = kd a a i j * (sd a ^ 2)⁻¹ -/ ring
  --> h : ¬a = b
  · simp [kd_ne h]

theorem tt_orth (a b c c' k k' : ℕ) :
    ∑ i ∈ ms a, ∑ j ∈ ms b, tt a b c i j k * tt a b c' i j k' = del a b c ^ 2 * tt c c' 0 k k' 0 := by
  rw [tt_zero]
  --> ⊢ ∑ i ∈ ms a, ∑ j ∈ ms b, tt a b c i j k * tt a b c' i j k' = del a b c ^ 2 * (kd c c' k k' * (2 * ↑c + 1)⁻¹)
  simp only [tt, mul_mul_mul_comm (del a b c), ← mul_sum, tj_orth]
  --> ⊢ del a b c * del a b c' * (tri a b c * kd c c' k k' / (2 * ↑c + 1)) = …
  by_cases h : c = c'
  --> h : c = c'
  · rw [← h]; /-> ⊢ del a b c * del a b c * (tri a b c * kd c c k k' / (2 * ↑c + 1)) = del a b c ^ 2 * (kd c c k k' * (2 * ↑c + 1)⁻¹) -/ linear_combination del a b c * kd c c k k' / (2 * c + 1) * del_mul_tri a b c
  --> h : ¬c = c'
  · simp [kd_ne h]

@[simp] theorem tt_one : tt 0 0 0 0 0 0 = 1 := by simp [tt_zero, kd]

variable {a b c d L : ℕ} {X Y : ℕ → ℕ → ℕ → ℕ → ℝ}

theorem red_congr (h : ∀ i ∈ ms a, ∀ j ∈ ms b, ∀ k ∈ ms c, ∀ l ∈ ms d, X i j k l = Y i j k l) :
    red a b c d L X = red a b c d L Y := by
  unfold red; /-> ⊢ ∑ i ∈ ms a, ∑ j ∈ ms b, ∑ k ∈ ms c, ∑ l ∈ ms d, (∑ M ∈ ms L, tt a b L i j M * tt c d L k l M) * X i j k l = ∑ i ∈ ms a, ∑ j ∈ ms b, ∑ k ∈ ms c, ∑ l ∈ ms d, (∑ M ∈ ms L, tt a b L i j M * tt c d L k l M) * Y i j k l -/ sum_match (rw [h] <;> assumption)

theorem red_add : red a b c d L (fun i j k l => X i j k l + Y i j k l) = red a b c d L X + red a b c d L Y := by
  simp only [red, mul_add, sum_add_distrib]

theorem red_mul (r : ℝ) : red a b c d L (fun i j k l => r * X i j k l) = r * red a b c d L X := by
  simp only [red, mul_left_comm _ r, ← mul_sum]

@[simp] theorem red_zero : red a b c d L (fun _ _ _ _ => 0) = 0 := by simp [red]

theorem red_list {ι : Type} (s : List ι) (X : ι → ℕ → ℕ → ℕ → ℕ → ℝ) :
    red a b c d L (fun i j k l => (s.map (X · i j k l)).sum) = (s.map fun t => red a b c d L (X t)).sum := by
  induction s <;> simp [red_add, *]

theorem red_tri (h : ¬Tri a b L) : red a b c d L X = 0 := by simp [red, tt, del_eq_zero h]

theorem red_swap : red a b c d L X = (-1) ^ (a + b + L) * red b a c d L fun j i => X i j := by
  simp only [red, tt_swap a b, mul_assoc, ← mul_sum]
  --> ⊢ (-1) ^ (a + b + L) * ∑ i ∈ ms a, ∑ i_1 ∈ ms b, ∑ i_2 ∈ ms c, ∑ i_3 ∈ ms d, (∑ i_4 ∈ ms L, tt b a L i_1 i i_4 * tt c d L i_2 i_3 i_4) * X i i_1 i_2 i_3 = (-1) ^ (a + b + L) * ∑ x ∈ ms b, ∑ x_1 ∈ ms a, ∑ x_2 ∈ ms c, ∑ x_3 ∈ ms d, (∑ M ∈ ms L, tt b a L x x_1 M * tt c d L x_2 x_3 M) * X x_1 x x_2 x_3
  rw [sum_comm]

theorem red_pairs : red a b c d L X = red c d a b L fun k l i j => X i j k l := by unfold red; /-> ⊢ ∑ i ∈ ms a, ∑ j ∈ ms b, ∑ k ∈ ms c, ∑ l ∈ ms d, (∑ M ∈ ms L, tt a b L i j M * tt c d L k l M) * X i j k l = ∑ i ∈ ms c, ∑ j ∈ ms d, ∑ k ∈ ms a, ∑ l ∈ ms b, (∑ M ∈ ms L, tt c d L i j M * tt a b L k l M) * (fun k l i j => X i j k l) i j k l -/ sum_ring

theorem red_recouple {N : ℕ} (h : a + c < N) :
    red a b c d L X = ∑ J ∈ range N, rw6 a b c d L J * red a c b d J fun i k j => X i j k := by
  have (i j k l : ℕ) : ∑ M ∈ ms L, tt a b L i j M * tt c d L k l M =
      ∑ J ∈ range N, rw6 a b c d L J * ∑ M ∈ ms J, tt a c J i k M * tt b d J j l M := by
    trans (-1) ^ (c + d + L) * del a b L * del c d L * ∑ M ∈ ms L, tj a b L i j M * tj c L d k M l
    --> ⊢ … = (-1) ^ (c + d + L) * del a b L * del c d L * ∑ M ∈ ms L, tj a b L i j M * tj c L d k M l
    · simp only [tt, tj_swap₂₃ c d]; /-> ⊢ ∑ M ∈ ms L, del a b L * tj a b L i j M * (del c d L * ((-1) ^ (c + d + L) * tj c L d k M l)) = … -/ sum_ring
    --> ⊢ (-1) ^ (c + d + L) * del a b L * del c d L * ∑ M ∈ ms L, tj a b L i j M * tj c L d k M l = …
    rw [recouple (s := range N) fun _ _ _ => mem_range.2 (by omega), mul_sum]
    --> ⊢ ∑ i_1 ∈ range N, … * ((2 * ↑i_1 + 1) * sixj a c i_1 d b L * ∑ k_1 ∈ ms i_1, tj a c i_1 i k k_1 * tj i_1 d b k_1 l j) = …
    sum_pull J _
    --> J : ℕ;  x✝ : J ∈ range N
    --> ⊢ … * ((2 * ↑J + 1) * sixj a c J d b L * ∑ k_1 ∈ ms J, tj a c J i k k_1 * tj J d b k_1 l j) = …
    rw [rw6, sixj, del_swap c L, del_cyc L, del_swap J, ← del_cyc b, del_cyc b, del_cyc d, del_cyc J]
    --> ⊢ … * ((2 * ↑J + 1) * (del a c J * (del a b L * del c d L * del b d J) * ∑ z ∈ range (a + c + J + (d + b + L + 1)), racah a c J d b L z) * …) = ((-1) ^ (b + c + L + J) * (2 * ↑J + 1) * (del a b L ^ 2 * del c d L ^ 2) * ∑ z ∈ range (a + c + J + (d + b + L + 1)), racah a c J d b L z) * …
    generalize ∑ z ∈ range _, racah a c J d b L z = R
    --> R : ℝ  ⊢ … * ((2 * ↑J + 1) * (… * R) * …) = … * R * …
    sum_front; sum_pull M _
    --> M : ℕ;  x✝ : M ∈ ms J
    --> ⊢ … * (… * (tj a c J i k M * tj J d b M l j)) = … * (tt a c J i k M * tt b d J j l M)
    rw [tt, tt, tj_swap₁₃ J]; /-> ⊢ … * (… * (tj a c J i k M * ((-1) ^ (J + d + b) * tj b d J j l M))) = … * (del a c J * tj a c J i k M * (del b d J * tj b d J j l M)) -/ sgn_ring
  simp only [red, this]; /-> ⊢ ∑ x ∈ ms a, ∑ x_1 ∈ ms b, ∑ x_2 ∈ ms c, ∑ x_3 ∈ ms d, (∑ J ∈ range N, rw6 a b c d L J * ∑ M ∈ ms J, tt a c J x x_2 M * tt b d J x_1 x_3 M) * X x x_1 x_2 x_3 = ∑ x ∈ range N, rw6 a b c d L x * ∑ x_1 ∈ ms a, ∑ x_2 ∈ ms c, ∑ x_3 ∈ ms b, ∑ x_4 ∈ ms d, (∑ M ∈ ms x, tt a c x x_1 x_2 M * tt b d x x_3 x_4 M) * X x_1 x_3 x_2 x_4 -/ sum_ring

theorem red_scalar : red a a c c 0 X = (∑ i ∈ ms a, ∑ k ∈ ms c, X i i k k) / (2 * a + 1) / (2 * c + 1) := by
  simp only [red, ms_zero, sum_singleton, tt_zero, mul_assoc, ← mul_sum]
  --> ⊢ ∑ x ∈ ms a, ∑ x_1 ∈ ms a, kd a a x x_1 * ((2 * ↑a + 1)⁻¹ * ∑ i ∈ ms c, ∑ i_1 ∈ ms c, kd c c i i_1 * ((2 * ↑c + 1)⁻¹ * X x x_1 i i_1)) = …
  simp +contextual only [sum_kd_mul]
  --> ⊢ ∑ x ∈ ms a, (2 * ↑a + 1)⁻¹ * ∑ x_1 ∈ ms c, (2 * ↑c + 1)⁻¹ * X x x x_1 x_1 = …
  sum_ring

theorem red_contract (X : ℕ → ℕ → ℝ) :
    red a b a d L (fun i j k l => if i = k then X j l else 0) = del a b L ^ 2 * red 0 0 b d 0 fun _ _ => X := by
  simp only [red, ms_zero, sum_singleton, tt_one, one_mul, mul_sum, ← mul_assoc, ← del_cyc L a b, ← tt_orth, tt_cyc L a]
  --> ⊢ (∑ x ∈ ms a, ∑ x_1 ∈ ms b, ∑ x_2 ∈ ms a, ∑ x_3 ∈ ms d, (∑ M ∈ ms L, tt a b L x x_1 M * tt a d L x_2 x_3 M) * if x = x_2 then X x_1 x_3 else 0) = ∑ x ∈ ms b, ∑ x_1 ∈ ms d, (∑ x_2 ∈ ms L, ∑ x_3 ∈ ms a, tt a b L x_3 x x_2 * tt a d L x_3 x_1 x_2) * X x x_1
  simp +contextual only [mul_ite, mul_zero, sum_ite_irrel, sum_const_zero, sum_ite_eq, if_true]
  --> ⊢ ∑ x ∈ ms a, ∑ x_1 ∈ ms b, ∑ x_2 ∈ ms d, (∑ x_3 ∈ ms L, tt a b L x x_1 x_3 * tt a d L x x_2 x_3) * X x_1 x_2 = …
  sum_ring

theorem red_emit (e : ℕ) (X : ℕ → ℕ → ℕ → ℝ) : red a b c d L (fun i j k l => ∑ n ∈ ms e, tt a b e i j n * X n k l) =
    (if e = L then 1 else 0) * (del a b e ^ 2 * red 0 e c d e fun _ => X) := by
  trans del a b e ^ 2 * red 0 e c d L fun _ => X
  --> ⊢ (red a b c d L fun i j k l => ∑ n ∈ ms e, tt a b e i j n * X n k l) = del a b e ^ 2 * red 0 e c d L fun x => X
  · simp only [red, ms_zero, sum_singleton, tt_cyc 0, mul_sum, sum_mul, ← mul_assoc, ← tt_orth]
    --> ⊢ ∑ x ∈ ms a, ∑ x_1 ∈ ms b, ∑ x_2 ∈ ms c, ∑ x_3 ∈ ms d, ∑ x_4 ∈ ms e, ∑ i ∈ ms L, tt a b L x x_1 i * tt c d L x_2 x_3 i * tt a b e x x_1 x_4 * X x_4 x_2 x_3 = ∑ x ∈ ms e, ∑ x_1 ∈ ms c, ∑ x_2 ∈ ms d, ∑ x_3 ∈ ms L, ∑ x_4 ∈ ms a, ∑ i ∈ ms b, tt a b e x_4 i x * tt a b L x_4 i x_3 * tt c d L x_1 x_2 x_3 * X x x_1 x_2
    sum_ring
  --> ⊢ (del a b e ^ 2 * red 0 e c d L fun x => X) = …
  split_ifs with h
  --> h : e = L
  --> ⊢ (del a b e ^ 2 * red 0 e c d L fun x => X) = 1 * (del a b e ^ 2 * red 0 e c d e fun x => X)
  · rw [h, one_mul]
  --> h : ¬e = L
  --> ⊢ (del a b e ^ 2 * red 0 e c d L fun x => X) = 0 * (del a b e ^ 2 * red 0 e c d e fun x => X)
  · rw [red_tri (by omega)]; /-> ⊢ del a b e ^ 2 * 0 = 0 * (del a b e ^ 2 * red 0 e c d e fun x => X) -/ simp

theorem red_emit₃ {e : ℕ} (X : ℕ → ℕ → ℕ → ℝ) : red a b c d L (fun i j k l => ∑ n ∈ ms e, tt a c e i k n * X n j l) =
    rw6 a b c d L e * (del a c e ^ 2 * red 0 e b d e fun _ => X) := by
  rw [red_recouple (N := a + c + e + 1) (by omega)]
  --> ⊢ (∑ J ∈ range (a + c + e + 1), rw6 a b c d L J * red a c b d J fun i k j l => …) = …
  simp [red_emit]

theorem red_emit₄ {e : ℕ} (X : ℕ → ℕ → ℕ → ℝ) : red a b c d L (fun i j k l => ∑ n ∈ ms e, tt a d e i l n * X n j k) =
    (-1) ^ (c + d + L) * rw6 a b d c L e * (del a d e ^ 2 * red 0 e b c e fun _ => X) := by
  rw [red_pairs, red_swap, red_pairs, red_emit₃, mul_assoc]

/-! ### Positive kernels -/

structure PSD {ι : Type} (M : ι → ι → ℝ) : Prop where
  symm i j : M i j = M j i
  pos {κ : Type} (s : Finset κ) (f : κ → ι) (v : κ → ℝ) : 0 ≤ ∑ i ∈ s, ∑ j ∈ s, v i * v j * M (f i) (f j)

namespace PSD
variable {ι κ μ : Type} {M : ι → ι → ℝ}

theorem congr {M' : ι → ι → ℝ} (h : PSD M) (e : ∀ i j, M' i j = M i j) : PSD M' := funext₂ e ▸ h

theorem comp (h : PSD M) (f : κ → ι) : PSD fun i j => M (f i) (f j) := ⟨fun _ _ => h.symm .., fun s _ v => h.pos s _ v⟩

protected theorem sum (t : Finset κ) {M : κ → ι → ι → ℝ} (h : ∀ k, PSD (M k)) : PSD fun i j => ∑ k ∈ t, M k i j :=
  ⟨fun i j => sum_congr rfl fun k _ => (h k).symm i j,
    fun s f v => (sum_nonneg (s := t) fun k _ => (h k).pos s f v).trans_eq (by sum_ring)⟩

theorem combine (h : PSD M) (t : κ → Finset μ) (g : κ → μ → ι) (c : κ → μ → ℝ) :
    PSD fun i j => ∑ p ∈ t i, ∑ q ∈ t j, c i p * c j q * M (g i p) (g j q) := by
  refine ⟨fun i j => by sum_match rw [h.symm, mul_comm (c i _)], fun s f v => ?_⟩
  --> s : Finset κ✝;  f : κ✝ → κ;  v : κ✝ → ℝ
  --> ⊢ 0 ≤ ∑ i ∈ s, ∑ j ∈ s, v i * v j * ∑ p ∈ t (f i), ∑ q ∈ t (f j), c (f i) p * c (f j) q * M (g (f i) p) (g (f j) q)
  refine (h.pos (s.sigma fun i => t (f i)) (fun x => g (f x.1) x.2) fun x => v x.1 * c (f x.1) x.2).trans_eq ?_
  --> ⊢ ∑ i ∈ s.sigma fun i => t (f i), ∑ j ∈ s.sigma fun i => t (f i), v i.fst * c (f i.fst) i.snd * (v j.fst * c (f j.fst) j.snd) * M (g (f i.fst) i.snd) (g (f j.fst) j.snd) = …
  simp only [sum_sigma]; /-> ⊢ ∑ x ∈ s, ∑ x_1 ∈ t (f x), ∑ x_2 ∈ s, ∑ x_3 ∈ t (f x_2), v x * c (f x) x_1 * (v x_2 * c (f x_2) x_3) * M (g (f x) x_1) (g (f x_2) x_3) = … -/ sum_ring

protected theorem red (h : PSD M) (a b : κ → ℕ) (g : κ → ℕ → ℕ → ι) (L : ℕ) :
    PSD fun x y => red (a x) (b x) (a y) (b y) L fun i j k l => M (g x i j) (g y k l) :=
  (PSD.sum (ms L) fun m => h.combine (fun x => ms (a x) ×ˢ ms (b x)) (fun x p => g x p.1 p.2)
    fun x p => tt (a x) (b x) L p.1 p.2 m).congr fun x y => by simp only [red, sum_product]; /-> ⊢ ∑ x_1 ∈ ms (a x), ∑ x_2 ∈ ms (b x), ∑ x_3 ∈ ms (a y), ∑ x_4 ∈ ms (b y), (∑ M ∈ ms L, tt (a x) (b x) L x_1 x_2 M * tt (a y) (b y) L x_3 x_4 M) * M (g x x_1 x_2) (g y x_3 x_4) = ∑ x_1 ∈ ms L, ∑ x_2 ∈ ms (a x), ∑ x_3 ∈ ms (b x), ∑ x_4 ∈ ms (a y), ∑ x_5 ∈ ms (b y), tt (a x) (b x) L x_2 x_3 x_1 * tt (a y) (b y) L x_4 x_5 x_1 * M (g x x_2 x_3) (g y x_4 x_5) -/ sum_ring

theorem abs_le (h : PSD M) (i j : ι) : |M i j| ≤ (M i i + M j j) / 2 := by
  have e (x : ℝ) := h.pos univ ![i, j] ![1, x]
  --> e : ∀ (x : ℝ), 0 ≤ ∑ i_1, ∑ j_1, ![1, x] i_1 * ![1, x] j_1 * M (![i, j] i_1) (![i, j] j_1)
  simp [h.symm j i] at e
  --> e : ∀ (x : ℝ), 0 ≤ M i i + x * M i j + (x * M i j + x * x * M j j)
  exact _root_.abs_le.2 ⟨by linarith [e 1], by linarith [e (-1)]⟩

theorem sum_triangle {f : ℕ → ℕ → ℝ} (h : ∀ i j, f i j = f j i) (n : ℕ) :
    ∑ i ∈ range n, ∑ j ∈ range (i + 1), (if j = i then 1 else 2) * f i j = ∑ i ∈ range n, ∑ j ∈ range n, f i j := by
  induction n with
  --> ⊢ ∑ i ∈ range 0, ∑ j ∈ range (i + 1), (if j = i then 1 else 2) * f i j = ∑ i ∈ range 0, ∑ j ∈ range 0, f i j
  | zero => rfl
  | succ n ih =>
    --> ih : ∑ i ∈ range n, ∑ j ∈ range (i + 1), (if j = i then 1 else 2) * f i j = ∑ i ∈ range n, ∑ j ∈ range n, f i j
    --> ⊢ ∑ i ∈ range (n + 1), … = ∑ i ∈ range (n + 1), ∑ j ∈ range (n + 1), f i j
    rw [sum_range_succ, ih]
    --> ⊢ ∑ i ∈ range n, ∑ j ∈ range n, f i j + ∑ j ∈ range (n + 1), (if j = n then 1 else 2) * f n j = …
    simp +contextual only [sum_range_succ, sum_add_distrib, mem_range.1 _ |>.ne, h _ n, ↓reduceIte, ← mul_sum]
    --> ⊢ ∑ i ∈ range n, ∑ j ∈ range n, f i j + (2 * ∑ i ∈ range n, f n i + 1 * f n n) = ∑ i ∈ range n, ∑ j ∈ range n, f i j + ∑ i ∈ range n, f n i + (∑ i ∈ range n, f n i + f n n)
    ring

/-- A matrix that is within `ρ` of `c UUᵀ + nρ` is positive. -/
theorem pair {M G U : ℕ → ℕ → ℝ} (h : PSD M) {n : ℕ} {c ρ : ℝ} (hc : 0 ≤ c)
    (e : ∀ i < n, ∀ j ≤ i, |G i j - c * ∑ k ∈ range n, U i k * U j k - if j = i then n * ρ else 0| ≤ ρ) :
    0 ≤ ∑ i ∈ range n, ∑ j ∈ range (i + 1), (if j = i then 1 else 2) * (G i j * M i j) := by
  have := sum_triangle (f := fun i j => c * ((∑ k ∈ range n, U i k * U j k) * M i j) + (if j = i then n * ρ else 0) * M i j -
    ρ * ((M i i + M j j) / 2)) (fun i j => by simp only [h.symm i j, mul_comm (U i _), eq_comm (a := i), add_comm (M i i)]) n
  --> this : ∑ i ∈ range n, ∑ j ∈ range (i + 1), (if j = i then 1 else 2) * (c * ((∑ k ∈ range n, U i k * U j k) * M i j) + (if j = i then ↑n * ρ else 0) * M i j - ρ * ((M i i + M j j) / 2)) = ∑ i ∈ range n, ∑ j ∈ range n, (c * ((∑ k ∈ range n, U i k * U j k) * M i j) + (if j = i then ↑n * ρ else 0) * M i j - ρ * ((M i i + M j j) / 2))
  refine le_trans ?_ (this.ge.trans (sum_le_sum fun i hi => sum_le_sum fun j hj => mul_le_mul_of_nonneg_left ?_ (by positivity)))
  --> ⊢ 0 ≤ ∑ i ∈ range n, ∑ j ∈ range n, (c * ((∑ k ∈ range n, U i k * U j k) * M i j) + (if j = i then ↑n * ρ else 0) * M i j - ρ * ((M i i + M j j) / 2))
  · have p : 0 ≤ ∑ i ∈ range n, ∑ j ∈ range n, (∑ k ∈ range n, U i k * U j k) * M i j :=
      (sum_nonneg (s := range n) fun k _ => h.pos (range n) (·) (U · k)).trans_eq (by sum_ring)
    simp +contextual only [sum_add_distrib, sum_sub_distrib, ← mul_sum, ← sum_div, ite_mul, zero_mul, sum_ite_eq', if_true,
      sum_const, card_range, nsmul_eq_mul]
    --> ⊢ 0 ≤ c * ∑ i ∈ range n, ∑ i_1 ∈ range n, (∑ k ∈ range n, U i k * U i_1 k) * M i i_1 + ↑n * ρ * ∑ i ∈ range n, M i i - ρ * ((↑n * ∑ i ∈ range n, M i i + ↑n * ∑ i ∈ range n, M i i) / 2)
    linarith [mul_nonneg hc p]
  --> i : ℕ;  hi : i ∈ range n;  j : ℕ;  hj : j ∈ range (i + 1)
  --> ⊢ c * ((∑ k ∈ range n, U i k * U j k) * M i j) + (if j = i then ↑n * ρ else 0) * M i j - ρ * ((M i i + M j j) / 2) ≤ G i j * M i j
  · have k := e i (mem_range.1 hi) j (mem_range_succ_iff.1 hj)
    --> k : |G i j - c * ∑ k ∈ range n, U i k * U j k - if j = i then ↑n * ρ else 0| ≤ ρ
    have := neg_le_of_abs_le ((abs_mul ..).trans_le (mul_le_mul k (h.abs_le i j) (abs_nonneg _) ((abs_nonneg _).trans k)))
    --> this : -(ρ * ((M i i + M j j) / 2)) ≤ (G i j - c * ∑ k ∈ range n, U i k * U j k - if j = i then ↑n * ρ else 0) * M i j
    linarith

end PSD

end
end Gap
end

section -- Gap.Loop
/-! Loops, packed vectors and recoupling coefficients, written for evaluation by the kernel. -/

namespace Gap
open Finset SU2
noncomputable section
set_option maxHeartbeats 400000

scoped infixl:65 " +ₙ " => Nat.add
scoped infixl:65 " -ₙ " => Nat.sub
scoped infixl:70 " *ₙ " => Nat.mul
scoped infixl:70 " /ₙ " => Nat.div
scoped infixl:70 " %ₙ " => Nat.mod
scoped infixl:75 " <<ₙ " => Nat.shiftLeft
scoped infixl:75 " >>ₙ " => Nat.shiftRight
scoped infix:50 " ≤ₙ " => Nat.ble
scoped infix:50 " =ₙ " => Nat.beq

variable {α β : Type}

def rep (n : ℕ) (f : ℕ → α → α) (r : α) : α := Nat.rec r f n
def each (l : List β) (f : β → α → α) (r : α) : α := List.rec r (fun a _ => f a) l
def pick (c : Bool) (a b : α) : α := Bool.rec b a c
def both (a b : Bool) : Bool := Bool.rec false b a
/-- Passes `n` to `f` as a literal, so that the kernel's cache recognises the call. -/
def force (n : ℕ) (f : ℕ → α) : α := Nat.rec (f 0) (fun k _ => f k) (n +ₙ 1)
def nsum (n : ℕ) (f : ℕ → ℕ) : ℕ := Nat.rec 0 (fun i => Nat.add (f i)) n
def lsum (l : List β) (f : β → ℕ) : ℕ := List.rec 0 (fun a _ => Nat.add (f a)) l
def nall (n : ℕ) (f : ℕ → Bool) : Bool := Nat.rec true (fun i => both (f i)) n
def lall (l : List β) (f : β → Bool) : Bool := List.rec true (fun a _ => both (f a)) l
def nmin (a b : ℕ) : ℕ := a -ₙ (a -ₙ b)
def nmax (a b : ℕ) : ℕ := a +ₙ (b -ₙ a)

scoped infixr:35 " ∧ₙ " => both

@[scoped simp] theorem div_eq (a b : ℕ) : a /ₙ b = a / b := rfl
@[scoped simp] theorem mod_eq (a b : ℕ) : a %ₙ b = a % b := rfl
@[scoped simp ↓] theorem shl_eq (a b : ℕ) : a <<ₙ b = a * 2 ^ b := Nat.shiftLeft_eq ..
@[scoped simp ↓] theorem shr_eq (a b : ℕ) : a >>ₙ b = a / 2 ^ b := Nat.shiftRight_eq_div_pow ..
@[simp] theorem pick_eq (c : Bool) (a b : α) : pick c a b = if c then a else b := by cases c <;> rfl
@[simp] theorem both_eq (a b : Bool) : both a b ↔ a ∧ b := by cases a <;> simp [both]
@[simp] theorem force_eq (n : ℕ) (f : ℕ → α) : force n f = f n := rfl
@[simp] theorem nmin_eq (a b : ℕ) : nmin a b = min a b := Nat.sub_sub_eq_min ..
@[simp] theorem nmax_eq (a b : ℕ) : nmax a b = max a b := add_tsub_eq_max

@[simp] theorem nsum_eq (n : ℕ) (f : ℕ → ℕ) : nsum n f = ∑ i ∈ range n, f i :=
  (sum_range_induction f (nsum · f) rfl n fun _ _ => Nat.add_comm ..).symm

@[simp] theorem lsum_eq (l : List β) (f : β → ℕ) : lsum l f = (l.map f).sum :=
  l.rec rfl fun a _ => congrArg (f a + ·)

@[simp] theorem nall_eq (n : ℕ) (f : ℕ → Bool) : nall n f ↔ ∀ i < n, f i := by
  unfold nall; induction n <;> simp only [*, Nat.forall_lt_succ_right, both_eq, and_comm, Nat.rec_zero]; /-> ⊢ True ↔ ∀ i < 0, f i = true -/ simp

@[simp] theorem lall_eq (l : List β) (f : β → Bool) : lall l f ↔ ∀ a ∈ l, f a := by
  unfold lall; /-> ⊢ List.rec true (fun a x => both (f a)) l = true ↔ ∀ a ∈ l, f a = true -/ induction l <;> simp [*]

/-! ### Packing -/

def pack (W n : ℕ) (f : ℕ → ℕ) : ℕ := nsum n fun i => f i <<ₙ (W *ₙ i)
def ones (W n : ℕ) : ℕ := pack W n fun _ => 1

section pack
variable {W n : ℕ} {f g : ℕ → ℕ}

theorem pack_succ : pack W (n + 1) f = f 0 + 2 ^ W * pack W n fun i => f (i + 1) := by
  simp [pack, sum_range_succ', mul_sum, mul_add, pow_add, add_comm, mul_left_comm]

theorem pack_add : pack W n f + pack W n g = pack W n fun i => f i + g i := by simp [pack, add_mul, sum_add_distrib]
theorem mul_pack (c : ℕ) : c * pack W n f = pack W n fun i => c * f i := by simp [pack, mul_sum, mul_assoc]

theorem pack_sub (h : ∀ i < n, g i ≤ f i) : pack W n f - pack W n g = pack W n fun i => f i - g i := by
  refine Nat.sub_eq_of_eq_add ?_
  --> ⊢ pack W n f = (pack W n fun i => f i - g i) + pack W n g
  rw [pack_add, pack, pack, nsum_eq, nsum_eq]
  --> ⊢ ∑ i ∈ range n, f i <<ₙ (W *ₙ i) = ∑ i ∈ range n, (f i - g i + g i) <<ₙ (W *ₙ i)
  exact sum_congr rfl fun i hi => by rw [Nat.sub_add_cancel (h i (mem_range.1 hi))]

theorem sum_pack (s : Finset α) (f : α → ℕ → ℕ) : ∑ k ∈ s, pack W n (f k) = pack W n fun i => ∑ k ∈ s, f k i := by
  simp [pack, sum_mul, sum_comm (s := s)]

theorem pack_digit (h : ∀ i < n, f i < 2 ^ W) {j : ℕ} (hj : j < n) : pack W n f / 2 ^ (W * j) % 2 ^ W = f j := by
  induction j generalizing f n with (obtain ⟨n, rfl⟩ := Nat.exists_eq_add_one.2 (Nat.zero_lt_of_lt hj); have h0 := h 0 n.succ_pos)
  --> h : ∀ i < n + 1, f i < 2 ^ W;  hj : 0 < n + 1;  h0 : f 0 < 2 ^ W
  --> ⊢ pack W (n + 1) f / 2 ^ (W * 0) % 2 ^ W = f 0
  | zero => simp [pack_succ, Nat.mod_eq_of_lt h0]
  | succ j ih =>
    --> ih : ∀ {n : ℕ} {f : ℕ → ℕ}, (∀ i < n, f i < 2 ^ W) → j < n → pack W n f / 2 ^ (W * j) % 2 ^ W = f j
    --> h : ∀ i < n + 1, f i < 2 ^ W;  hj : j + 1 < n + 1;  h0 : f 0 < 2 ^ W
    --> ⊢ pack W (n + 1) f / 2 ^ (W * (j + 1)) % 2 ^ W = f (j + 1)
    rw [pack_succ, mul_add_one, Nat.pow_add', ← Nat.div_div_eq_div_mul, Nat.add_mul_div_left _ _ W.two_pow_pos,
      Nat.div_eq_of_lt h0, zero_add]
    --> ⊢ (pack W n fun i => f (i + 1)) / 2 ^ (W * j) % 2 ^ W = f (j + 1)
    exact ih (fun i _ => h _ (by omega)) (by omega)

theorem land_pack (h : ∀ i, f i < 2 ^ W) (x : ℕ) : x &&& pack W n f = pack W n fun j => x / 2 ^ (W * j) &&& f j := by
  induction n generalizing x f with
  --> ⊢ x &&& pack W 0 f = pack W 0 fun j => x / 2 ^ (W * j) &&& f j
  | zero => simp [pack]
  | succ n ih =>
    --> ih : ∀ {f : ℕ → ℕ}, (∀ (i : ℕ), f i < 2 ^ W) → ∀ (x : ℕ), x &&& pack W n f = pack W n fun j => x / 2 ^ (W * j) &&& f j
    --> ⊢ x &&& pack W (n + 1) f = pack W (n + 1) fun j => x / 2 ^ (W * j) &&& f j
    rw [← Nat.mod_add_div (x &&& _) (2 ^ W), Nat.and_mod_two_pow, Nat.and_div_two_pow, pack_succ, pack_succ,
      Nat.add_mul_mod_self_left, ← Nat.and_mod_two_pow, Nat.mod_eq_of_lt (Nat.and_lt_two_pow _ (h 0)),
      Nat.add_mul_div_left _ _ W.two_pow_pos, Nat.div_eq_of_lt (h 0), zero_add, ih fun _ => h _]
    --> ⊢ ((x &&& f 0) + 2 ^ W * pack W n fun j => x / 2 ^ W / 2 ^ (W * j) &&& f (j + 1)) = (x / 2 ^ (W * 0) &&& f 0) + 2 ^ W * pack W n fun i => x / 2 ^ (W * (i + 1)) &&& f (i + 1)
    simp [Nat.div_div_eq_div_mul, mul_add_one, Nat.pow_add']

def chunk (W n a : ℕ) (ι f : ℕ → ℕ) : ℕ := pack W n fun i => force (ι i) f >>ₙ a %ₙ 1 <<ₙ W

theorem land_chunk {a o m : ℕ} (h : m * 2 ^ o < 2 ^ W) :
    chunk W n a g f / 2 ^ o &&& m * ones W n = pack W n fun i => f (g i) / 2 ^ (a + o) &&& m := by
  have k (x : ℕ) : x % 2 ^ W / 2 ^ o &&& m = x / 2 ^ o &&& m := by
    rw [← m.mul_div_cancel o.two_pow_pos, ← Nat.and_div_two_pow, ← Nat.and_div_two_pow, ← Nat.mod_eq_of_lt (Nat.and_lt_two_pow x h),
      Nat.and_mod_two_pow, Nat.mod_eq_of_lt h]
  rw [ones, mul_pack, mul_one, land_pack fun _ => (Nat.le_mul_of_pos_right m o.two_pow_pos).trans_lt h, pack, pack, nsum_eq, nsum_eq]
  --> ⊢ ∑ i ∈ range n, (chunk W n a g f / 2 ^ o / 2 ^ (W * i) &&& m) <<ₙ (W *ₙ i) = ∑ i ∈ range n, (f (g i) / 2 ^ (a + o) &&& m) <<ₙ (W *ₙ i)
  sum_pull i hi
  --> i : ℕ;  hi : i ∈ range n
  --> ⊢ (chunk W n a g f / 2 ^ o / 2 ^ (W * i) &&& m) <<ₙ (W *ₙ i) = (f (g i) / 2 ^ (a + o) &&& m) <<ₙ (W *ₙ i)
  rw [Nat.div_div_eq_div_mul, mul_comm, ← Nat.div_div_eq_div_mul, ← k, chunk, pack_digit (by simp [Nat.mod_lt]) (mem_range.1 hi)]
  --> ⊢ (force (g i) f >>ₙ a %ₙ 1 <<ₙ W / 2 ^ o &&& m) <<ₙ (W *ₙ i) = (f (g i) / 2 ^ (a + o) &&& m) <<ₙ (W *ₙ i)
  simp [k, pow_add, Nat.div_div_eq_div_mul]

end pack

/-! ### Recoupling -/

/-- A common denominator of `del ^ 2` for spins below 6. -/
def den : ℕ := 51090942171709440000

theorem den_eq : den = Nat.factorial 21 := rfl
theorem den_pos : 0 < den := by decide
attribute [irreducible] den

def fac₀ (n : ℕ) : ℕ := rep n (fun i => Nat.mul (i +ₙ 1)) 1
def fac (n : ℕ) : ℕ := force n fac₀

@[simp] theorem fac_eq (n : ℕ) : fac n = n.factorial := n.rec rfl fun i => congrArg ((i + 1) * ·)

def isTri (a b c : ℕ) : Bool := a ≤ₙ b +ₙ c ∧ₙ b ≤ₙ c +ₙ a ∧ₙ c ≤ₙ a +ₙ b

@[simp] theorem isTri_eq (a b c : ℕ) : isTri a b c ↔ Tri a b c := by simp [isTri]

def dq (a b c : ℕ) : ℕ :=
  pick (isTri a b c) (den /ₙ fac (a +ₙ b +ₙ c +ₙ 1) *ₙ (fac (b +ₙ c -ₙ a) *ₙ fac (c +ₙ a -ₙ b) *ₙ fac (a +ₙ b -ₙ c))) 0

theorem dq_eq {a b : ℕ} (ha : a < 6) (hb : b < 6) (c : ℕ) : (dq a b c : ℝ) = den * del a b c ^ 2 := by
  simp only [dq, pick_eq, isTri_eq, del, fac_eq, div_eq, Nat.add_eq, Nat.mul_eq, Nat.sub_eq]
  --> ⊢ ↑(if Tri a b c then den / (a + b + c + 1).factorial * ((b + c - a).factorial * (c + a - b).factorial * (a + b - c).factorial) else 0) = ↑den * (if Tri a b c then √(↑(b + c - a).factorial * ↑(c + a - b).factorial * ↑(a + b - c).factorial / ↑(a + b + c + 1).factorial) else 0) ^ 2
  split_ifs
  --> h✝ : Tri a b c  ⊢ ↑(den / (a + b + c + 1).factorial * …) = ↑den * … ^ 2
  · rw [Real.sq_sqrt (by positivity), Nat.cast_mul, Nat.cast_div_charZero (den_eq ▸ Nat.factorial_dvd_factorial (by omega))]
    --> ⊢ ↑den / ↑(a + b + c + 1).factorial * ↑… = ↑den * …
    push_cast; /-> ⊢ ↑den / ↑(a + b + c + 1).factorial * (… * ↑(a + b - c).factorial) = ↑den * (↑(b + c - a).factorial * ↑(c + a - b).factorial * ↑(a + b - c).factorial / ↑(a + b + c + 1).factorial) -/ ring
  --> h✝ : ¬Tri a b c  ⊢ ↑0 = ↑den * 0 ^ 2
  · simp

def facs (z n1 n2 n3 n4 n5 n6 n7 : ℕ) : ℕ :=
  fac (z +ₙ 1) /ₙ (fac n1 *ₙ fac n2 *ₙ fac n3 *ₙ fac n4 *ₙ fac n5 *ₙ fac n6 *ₙ fac n7)

theorem facs_eq {z n1 n2 n3 n4 n5 n6 n7 : ℕ} (h : n1 + n2 + n3 + n4 + n5 + n6 + n7 ≤ z + 1) : (facs z n1 n2 n3 n4 n5 n6 n7 : ℝ) =
    (z + 1).factorial * (ifac n1 * ifac n2 * ifac n3 * ifac n4 * ifac n5 * ifac n6 * ifac n7) := by
  have k {x a b : ℕ} (h : x ∣ a.factorial) : x * b.factorial ∣ (a + b).factorial :=
    (mul_dvd_mul_right h _).trans (Nat.factorial_mul_factorial_dvd_factorial_add ..)
  simp only [facs, fac_eq, div_eq, Nat.add_eq, Nat.mul_eq, ifac_nat]
  --> ⊢ ↑((z + 1).factorial / (n1.factorial * n2.factorial * n3.factorial * n4.factorial * n5.factorial * n6.factorial * n7.factorial)) = ↑(z + 1).factorial * ((↑n1.factorial)⁻¹ * (↑n2.factorial)⁻¹ * (↑n3.factorial)⁻¹ * (↑n4.factorial)⁻¹ * (↑n5.factorial)⁻¹ * (↑n6.factorial)⁻¹ * (↑n7.factorial)⁻¹)
  rw [Nat.cast_div_charZero ((k (k (k (k (k (k dvd_rfl)))))).trans (Nat.factorial_dvd_factorial h))]
  --> ⊢ ↑(z + 1).factorial / ↑… = …
  push_cast; /-> ⊢ ↑(z + 1).factorial / (↑n1.factorial * ↑n2.factorial * ↑n3.factorial * ↑n4.factorial * ↑n5.factorial * ↑n6.factorial * ↑n7.factorial) = … -/ ring

/-- The terms of Racah's sum in which `z + s` is odd. -/
def rac (t1 t2 t3 t4 u1 u2 u3 s : ℕ) : ℕ := force (nmax (nmax t1 t2) (nmax t3 t4)) fun lo =>
  nsum (nmin (nmin u1 u2) u3 +ₙ 1 -ₙ lo) fun i => force (lo +ₙ i) fun z =>
    (z +ₙ s) %ₙ 2 *ₙ facs z (z -ₙ t1) (z -ₙ t2) (z -ₙ t3) (z -ₙ t4) (u1 -ₙ z) (u2 -ₙ z) (u3 -ₙ z)

def rac6 (a b c d e f : ℕ) : ℕ → ℕ :=
  rac (a +ₙ b +ₙ c) (a +ₙ e +ₙ f) (d +ₙ b +ₙ f) (d +ₙ e +ₙ c) (b +ₙ c +ₙ e +ₙ f) (a +ₙ c +ₙ d +ₙ f) (a +ₙ b +ₙ d +ₙ e)

theorem rac6_eq (a b c d e f : ℕ) :
    ∑ z ∈ range (a + b + c + (d + e + f + 1)), racah a b c d e f z = rac6 a b c d e f 1 - rac6 a b c d e f 0 := by
  rw [sum_eq_of_support (t := Ico (max (max (a + b + c) (a + e + f)) (max (d + b + f) (d + e + c)))
    (min (min (b + c + e + f) (a + c + d + f)) (a + b + d + e) + 1)) fun z hz => by
      --> z : ℕ;  hz : racah a b c d e f z ≠ 0
      --> ⊢ z ∈ range (a + b + c + (d + e + f + 1)) ↔ z ∈ Ico (max (max (a + b + c) (a + e + f)) (max (d + b + f) (d + e + c))) (min (min (b + c + e + f) (a + c + d + f)) (a + b + d + e) + 1)
      have := racah_support hz
      --> this : a + b + c ≤ z ∧ a + e + f ≤ z ∧ d + b + f ≤ z ∧ d + e + c ≤ z ∧ z ≤ b + c + e + f ∧ z ≤ a + c + d + f ∧ z ≤ a + b + d + e
      simp only [mem_range, mem_Ico, max_le_iff, Nat.lt_succ_iff, le_min_iff]; omega, sum_Ico_eq_sum_range]
  --> ⊢ ∑ k ∈ range (min (min (b + c + e + f) (a + c + d + f)) (a + b + d + e) + 1 - max (max (a + b + c) (a + e + f)) (max (d + b + f) (d + e + c))), racah a b c d e f (max (max (a + b + c) (a + e + f)) (max (d + b + f) (d + e + c)) + k) = …
  simp only [rac6, rac, force_eq, nsum_eq, nmax_eq, nmin_eq, Nat.add_eq, Nat.mul_eq, Nat.sub_eq, mod_eq, Nat.cast_sum, ← sum_sub_distrib]
  sum_pull i hi
  --> i : ℕ
  --> hi : i ∈ range (min (min (b + c + e + f) (a + c + d + f)) (a + b + d + e) + 1 - max (max (a + b + c) (a + e + f)) (max (d + b + f) (d + e + c)))
  --> ⊢ (long)
  have h := And.intro (Nat.add_lt_of_lt_sub' (mem_range.1 hi)) (Nat.le_add_right (max (max (a + b + c) (a + e + f)) (max (d + b + f) (d + e + c))) i)
  --> h : max (max (a + b + c) (a + e + f)) (max (d + b + f) (d + e + c)) + i < min (min (b + c + e + f) (a + c + d + f)) (a + b + d + e) + 1 ∧ max (max (a + b + c) (a + e + f)) (max (d + b + f) (d + e + c)) ≤ max (max (a + b + c) (a + e + f)) (max (d + b + f) (d + e + c)) + i
  --> ⊢ (long)
  clear hi
  generalize _ + i = z at h ⊢
  --> z : ℕ
  --> h : z < min (min (b + c + e + f) (a + c + d + f)) (a + b + d + e) + 1 ∧ max (max (a + b + c) (a + e + f)) (max (d + b + f) (d + e + c)) ≤ z
  --> ⊢ racah a b c d e f z = ↑((z + 1) % 2 * facs z (z - (a + b + c)) (z - (a + e + f)) (z - (d + b + f)) (z - (d + e + c)) (b + c + e + f - z) (a + c + d + f - z) (a + b + d + e - z)) - ↑(z % 2 * facs z (z - (a + b + c)) (z - (a + e + f)) (z - (d + b + f)) (z - (d + e + c)) (b + c + e + f - z) (a + c + d + f - z) (a + b + d + e - z))
  simp only [max_le_iff, Nat.lt_succ_iff, le_min_iff] at h
  --> h : ((z ≤ b + c + e + f ∧ z ≤ a + c + d + f) ∧ z ≤ a + b + d + e) ∧ (a + b + c ≤ z ∧ a + e + f ≤ z) ∧ d + b + f ≤ z ∧ d + e + c ≤ z
  rw [Nat.cast_mul, Nat.cast_mul, ← sub_mul, facs_eq (by omega), racah, mul_assoc]
  simp only [Nat.cast_sub, h, Nat.cast_add]
  rw [neg_one_pow_eq_pow_mod_two, Nat.add_mod]
  rcases z.mod_two_eq_zero_or_one with h | h <;> simp [h]

def rwS (a b c d L J : ℕ) : ℕ := b +ₙ c +ₙ L +ₙ J +ₙ pick (rac6 a c J d b L 0 ≤ₙ rac6 a c J d b L 1) 0 1

def rwQ (a b c d L J : ℕ) : ℕ := (2 *ₙ J +ₙ 1) *ₙ dq a b L *ₙ dq c d L *ₙ
  (rac6 a c J d b L 1 -ₙ rac6 a c J d b L 0 +ₙ (rac6 a c J d b L 0 -ₙ rac6 a c J d b L 1))

theorem signed_sub (p m : ℕ) : (p - m : ℝ) = (-1) ^ pick (m ≤ₙ p) 0 1 * (p - m + (m - p) : ℕ) := by
  rcases le_or_gt m p with h | h
  --> h : m ≤ p
  · simp [h]
  --> h : p < m
  · simp [h.le, h.not_ge]

theorem rwQ_eq {a b c d : ℕ} (ha : a < 6) (hb : b < 6) (hc : c < 6) (hd : d < 6) (L J : ℕ) :
    (-1 : ℝ) ^ rwS a b c d L J * rwQ a b c d L J = den ^ 2 * rw6 a b c d L J := by
  simp only [rwS, rwQ, rw6, rac6_eq, signed_sub, Nat.add_eq, Nat.mul_eq, Nat.sub_eq]
  push_cast [dq_eq ha hb, dq_eq hc hd]; ring

end
end Gap
end

section -- Gap.Term
/-! Linear combinations of moments, with coefficients that depend on the sector, and a test that one vanishes.

The letter `12 (a + 1) + 2 l` annihilates multiplet `a` of spin `l`, the letter 2 is `P`, and 0 is the identity.
Even letters act on the ket; adding 1 makes them act on the bra. -/

namespace Gap
open Finset SU2
noncomputable section
set_option maxHeartbeats 400000

def sp (x : ℕ) : ℕ := x /ₙ 2 %ₙ 6
def cj (x : ℕ) : ℕ := x +ₙ 1 -ₙ 2 *ₙ (x %ₙ 2) -ₙ (1 -ₙ x)
def noCre (x : ℕ) : Bool := x %ₙ 2 *ₙ x ≤ₙ 11

theorem sp_eq (x : ℕ) : sp x = x / 2 % 6 := rfl
theorem cj_eq (x : ℕ) : cj x = x + 1 - 2 * (x % 2) - (1 - x) := rfl
theorem sp_lt (x : ℕ) : sp x < 6 := Nat.mod_lt _ (by decide)
@[simp] theorem cj_div (x : ℕ) : cj x / 2 = x / 2 := by rw [cj_eq]; /-> ⊢ (x + 1 - 2 * (x % 2) - (1 - x)) / 2 = x / 2 -/ omega
@[simp] theorem sp_cj (x : ℕ) : sp (cj x) = sp x := by rw [sp_eq, sp_eq, cj_div]
@[simp] theorem sp_zero : sp 0 = 0 := rfl
@[simp] theorem cj_zero : cj 0 = 0 := rfl

/-- `Θ n x y z w L` is the normally ordered `[x y]_L · [z w]_L`, with `n` phonons left over. -/
structure Mom where
  Θ : ℤ → ℕ → ℕ → ℕ → ℕ → ℕ → ℝ
  d : ℕ
  swap n x y z w L : Θ n x y z w L = (-1) ^ (sp x + sp y + L) * Θ n y x z w L
  pairs n x y z w L : Θ n x y z w L = Θ n z w x y L
  conj n x y z w L : Θ n (cj x) (cj y) (cj z) (cj w) L = Θ n x y z w L
  recouple n x y z w L : Θ n x y z w L = ∑ J ∈ range 11, rw6 (sp x) (sp y) (sp z) (sp w) L J * Θ n x z y w J
  tri {n x y z w L} : ¬Tri (sp x) (sp y) L → Θ n x y z w L = 0
  dead {x y z w L} : noCre x ∧ noCre y ∧ noCre z ∧ noCre w → Θ 0 x y z w L = 0
  supp {n : ℤ} {x y z w L} : n < 0 ∨ d ≤ n + 3 → Θ n x y z w L = 0

theorem Mom.swap' (M : Mom) (n x y z w L) : M.Θ n x y z w L = (-1) ^ (sp z + sp w + L) * M.Θ n x y w z L := by
  rw [M.pairs, M.swap, M.pairs]

/-- The integers `g n - h`, with a quick way to pack them. -/
structure Coef where
  g : ℕ → ℕ
  h : ℕ
  le n : g n ≤ 2 * h
  pk (W n : ℕ) (ι : ℕ → ℕ) : ℕ
  pk_eq W n ι : pk W n ι = pack W n fun i => g (ι i)

@[simp] def Coef.of (g : ℕ → ℕ) (h : ℕ) (le : ∀ n, g n ≤ 2 * h) : Coef := ⟨g, h, le, fun W n ι => pack W n fun i => g (ι i), fun _ _ _ => rfl⟩

namespace Coef
variable (c : Coef) (W K σ n : ℕ)

def val : ℝ := c.g (min n K) - c.h
def aff : ℝ := c.val K n + (n - K : ℕ) * (c.g (K + 1) - c.g K)

def sh : ℕ := force (nmin (n +ₙ σ) K) c.g
def shift : Coef := ⟨c.sh K σ, c.h, fun _ => c.le _, fun W n ι => force σ fun σ => c.pk W n fun i => nmin (ι i +ₙ σ) K, fun _ _ _ => c.pk_eq ..⟩

def tm : ℕ := nmin (K +ₙ 1) n *ₙ c.sh K σ n +ₙ (K +ₙ 1 -ₙ n) *ₙ c.h

theorem tm_le : c.tm K σ n ≤ 2 * ((K +ₙ 1) *ₙ c.h) := by
  simp only [tm, sh, force_eq, nmin_eq, Nat.add_eq, Nat.mul_eq, Nat.sub_eq]
  --> ⊢ min (K + 1) n * c.g (min (n + σ) K) + (K + 1 - n) * c.h ≤ 2 * ((K + 1) * c.h)
  grw [c.le, ← mul_assoc, ← mul_assoc, ← add_mul]
  --> ⊢ (min (K + 1) n * 2 + (K + 1 - n)) * c.h ≤ 2 * (K + 1) * c.h
  exact Nat.mul_le_mul_right _ (by omega)

def times : Coef := .of (c.tm K σ) ((K +ₙ 1) *ₙ c.h) (c.tm_le K σ)

theorem aff_shift : (c.shift K σ).aff K n = c.val K (n + σ) := by
  simp [aff, val, shift, sh, add_assoc, show min (min n K + σ) K = min (n + σ) K by omega]

theorem aff_times : (c.times K σ).aff K n = n * c.val K (n + σ) := by
  rcases le_total n K with h | h
  --> h : n ≤ K
  · simp [aff, val, times, tm, sh, h, Nat.le_add_right_of_le h]; /-> ⊢ ↑n * ↑(c.g (min (n + σ) K)) + (↑K + 1 - ↑n) * ↑c.h - (↑K + 1) * ↑c.h = ↑n * (↑(c.g (min (n + σ) K)) - ↑c.h) -/ ring
  --> h : K ≤ n
  · simp [aff, val, times, tm, sh, h, add_assoc, le_add_right h]; /-> ⊢ ↑K * ↑(c.g K) + ↑c.h - (↑K + 1) * ↑c.h + (↑n - ↑K) * ((↑K + 1) * ↑(c.g K) - (↑K * ↑(c.g K) + ↑c.h)) = ↑n * (↑(c.g K) - ↑c.h) -/ ring

def wide : ℕ := c.pk W (K +ₙ 2) fun i => i
def wideNeg : ℕ := 2 *ₙ c.h *ₙ ones W (K +ₙ 2) -ₙ c.wide W K
def signed (s : ℕ) : ℕ := Bool.rec (c.wideNeg W K) (c.wide W K) (s %ₙ 2 =ₙ 0)

theorem signed_eq (s : ℕ) : ∃ f : ℕ → ℕ, c.signed W K s = pack W (K + 2) f ∧ (∀ n, f n ≤ 2 * c.h) ∧
    ∀ n, (f n : ℝ) = c.h + (-1) ^ s * (c.g n - c.h) := by
  rw [neg_one_pow_eq_pow_mod_two, signed, mod_eq, wideNeg, wide, pk_eq]
  --> ⊢ ∃ f, Bool.rec (2 *ₙ c.h *ₙ ones W (K +ₙ 2) -ₙ pack W (K +ₙ 2) fun i => c.g i) (pack W (K +ₙ 2) fun i => c.g i) (s % 2 =ₙ 0) = pack W (K + 2) f ∧ (∀ (n : ℕ), f n ≤ 2 * c.h) ∧ ∀ (n : ℕ), ↑(f n) = ↑c.h + (-1) ^ (s % 2) * (↑(c.g n) - ↑c.h)
  rcases s.mod_two_eq_zero_or_one with h | h <;> rw [h]
  --> h : s % 2 = 0
  --> ⊢ ∃ f, Bool.rec … (pack W (K +ₙ 2) fun i => c.g i) (0 =ₙ 0) = pack W (K + 2) f ∧ (∀ (n : ℕ), f n ≤ 2 * c.h) ∧ ∀ (n : ℕ), ↑(f n) = ↑c.h + (-1) ^ 0 * (↑(c.g n) - ↑c.h)
  · exact ⟨c.g, rfl, c.le, by simp⟩
  --> h : s % 2 = 1
  --> ⊢ ∃ f, Bool.rec … (pack W (K +ₙ 2) fun i => c.g i) (1 =ₙ 0) = pack W (K + 2) f ∧ (∀ (n : ℕ), f n ≤ 2 * c.h) ∧ ∀ (n : ℕ), ↑(f n) = ↑c.h + (-1) ^ 1 * (↑(c.g n) - ↑c.h)
  refine ⟨fun n => 2 * c.h - c.g n, ?_, by simp, fun n => by simp [c.le]; /-> n : ℕ  ⊢ 2 * ↑c.h - ↑(c.g n) = ↑c.h + (↑c.h - ↑(c.g n)) -/ ring⟩
  --> ⊢ … = pack W (K + 2) fun n => 2 * c.h - c.g n
  show 2 * c.h * pack .. - pack .. = _
  --> ⊢ ((2 * c.h * pack W (K +ₙ 2) fun x => 1) - pack W (K +ₙ 2) fun i => c.g i) = …
  rw [mul_pack, mul_one]; /-> ⊢ ((pack W (K +ₙ 2) fun i => 2 * c.h) - pack W (K +ₙ 2) fun i => c.g i) = … -/ exact pack_sub fun i _ => c.le i

variable {W K n} in
theorem sum_aff {ι : Type} [Fintype ι] {c : ι → Coef} {s q : ι → ℕ} {o : ℕ} (h1 : 2 * ∑ i, q i * (c i).h < 2 ^ W)
    (h2 : (∑ i, q i * (c i).signed W K (s i)) / 2 ^ (W * o) = (∑ i, q i * (c i).h) * ones W (K + 2) / 2 ^ (W * o))
    (hn : o ≤ n) (hK : o ≤ K) : ∑ i, (c i).aff K n * ((-1) ^ s i * q i) = 0 := by
  choose f f1 f2 f3 using fun i => (c i).signed_eq W K (s i)
  --> f : ι → ℕ → ℕ;  f1 : ∀ (i : ι), (c i).signed W K (s i) = pack W (K + 2) (f i)
  --> f2 : ∀ (i : ι) (n : ℕ), f i n ≤ 2 * (c i).h
  --> f3 : ∀ (i : ι) (n : ℕ), ↑(f i n) = ↑(c i).h + (-1) ^ s i * (↑((c i).g n) - ↑(c i).h)
  have key (n : ℕ) (k : o ≤ n) (k' : n < K + 2) : ∑ i, q i * ((-1 : ℝ) ^ s i * ((c i).g n - (c i).h)) = 0 := by
    have := congrArg (· / 2 ^ (W * (n - o)) % 2 ^ W) h2
    --> this : (∑ i, q i * (c i).signed W K (s i)) / 2 ^ (W * o) / 2 ^ (W * (n - o)) % 2 ^ W = (∑ i, q i * (c i).h) * ones W (K + 2) / 2 ^ (W * o) / 2 ^ (W * (n - o)) % 2 ^ W
    simp only [Nat.div_div_eq_div_mul, ← pow_add, ← mul_add, Nat.add_sub_cancel' k, f1, ones, mul_pack, sum_pack] at this
    --> this : (pack W (K + 2) fun i => ∑ k, q k * f k i) / 2 ^ (W * n) % 2 ^ W = (pack W (K + 2) fun i => (∑ i, q i * (c i).h) * 1) / 2 ^ (W * n) % 2 ^ W
    rw [pack_digit (fun n _ => by grw [f2]; simpa only [mul_sum, mul_left_comm] using h1) k', pack_digit (by omega) k'] at this
    --> this : ∑ k, q k * f k n = (∑ i, q i * (c i).h) * 1
    simpa [f3, mul_add, sum_add_distrib] using congrArg (Nat.cast (R := ℝ)) this
  have := congr($(key (min n K) (by omega) (by omega)) +
    (n - K : ℕ) * ($(key (K + 1) (by omega) (by omega)) - $(key K hK (by omega))))
  --> this : ∑ i, ↑(q i) * ((-1) ^ s i * (↑((c i).g (min n K)) - ↑(c i).h)) + ↑(n - K) * (∑ i, ↑(q i) * ((-1) ^ s i * (↑((c i).g (K + 1)) - ↑(c i).h)) - ∑ i, ↑(q i) * ((-1) ^ s i * (↑((c i).g K) - ↑(c i).h))) = 0 + ↑(n - K) * (0 - 0)
  simp only [sub_self, mul_zero, add_zero, ← sum_sub_distrib, mul_sum, ← sum_add_distrib] at this
  --> this : ∑ x, (↑(q x) * ((-1) ^ s x * (↑((c x).g (min n K)) - ↑(c x).h)) + ↑(n - K) * (↑(q x) * ((-1) ^ s x * (↑((c x).g (K + 1)) - ↑(c x).h)) - ↑(q x) * ((-1) ^ s x * (↑((c x).g K) - ↑(c x).h)))) = 0
  exact .trans (sum_congr rfl fun _ _ => by rw [aff, val]; ring) this

end Coef

structure Term where
  (x y z w : ℕ)
  (s q : ℕ → ℕ)
  c : Coef

variable (M : Mom) (W K : ℕ)

def Term.val (n : ℕ) (t : Term) : ℝ := ∑ J ∈ range 11, t.c.aff K n * ((-1) ^ t.s J * t.q J) * M.Θ n t.x t.y t.z t.w J

def Term.key (t : Term) : ℕ := 2654435761 *ₙ (256 *ₙ (256 *ₙ (256 *ₙ t.1 +ₙ t.2) +ₙ t.3) +ₙ t.4) %ₙ 4294967296

def tot (n : ℕ) (l : List Term) : ℝ := (l.map (Term.val M K n)).sum

@[simp] theorem tot_nil (n : ℕ) : tot M K n [] = 0 := rfl
@[simp] theorem tot_cons (n t l) : tot M K n (t :: l) = t.val M K n + tot M K n l := rfl

def zeroAt (l : List Term) (o J Q : ℕ) : Bool := (2 *ₙ Q) >>ₙ W =ₙ 0 ∧ₙ
  lsum l (fun t => t.6 J *ₙ t.7.signed W K (t.5 J)) >>ₙ (W *ₙ o) =ₙ (Q *ₙ ones W (K +ₙ 2)) >>ₙ (W *ₙ o)

/-- The kernel's cache keeps the list, so only the first loop over it takes `n` steps. -/
def those (n : ℕ) (p : ℕ → Bool) : List ℕ := rep n (fun i r => pick (p i) (i :: r) r) []

theorem those_succ (n p) : those (n + 1) p = if p n then n :: those n p else those n p := pick_eq ..

theorem mem_those {n p i} (h : i < n) (k : p i = true) : i ∈ those n p := by
  induction h <;> rw [those_succ] <;> split_ifs <;> simp [*]

theorem sum_those (n p) (f : ℕ → ℝ) : ((those n p).map f).sum = ∑ i ∈ range n, if p i then f i else 0 :=
  n.rec rfl fun n ih => by rw [sum_range_succ_comm, ← ih, those_succ]; /-> ⊢ (List.map f (if p n = true then n :: those n p else those n p)).sum = (if p n = true then f n else 0) + (List.map f (those n p)).sum -/ split_ifs <;> simp

def spins (a b c d : ℕ) : List ℕ := those 11 fun J => isTri a b J ∧ₙ isTri c d J

def force4 {α : Type} (a b c d : ℕ) (f : ℕ → ℕ → ℕ → ℕ → α) : α :=
  force a fun a => force b fun b => force c fun c => force d (f a b c)

@[simp] theorem force4_eq {α : Type} (a b c d : ℕ) (f : ℕ → ℕ → ℕ → ℕ → α) : force4 a b c d f = f a b c d := rfl

def zeroGroup (l : List Term) (x y z w : ℕ) : Bool := lall l (fun t => t.1 =ₙ x ∧ₙ t.2 =ₙ y ∧ₙ t.3 =ₙ z ∧ₙ t.4 =ₙ w) ∧ₙ
  force4 (sp x) (sp y) (sp z) (sp w) fun a b c d => lall (spins a b c d) fun J =>
    zeroAt W K l (pick (noCre x ∧ₙ noCre y ∧ₙ noCre z ∧ₙ noCre w) (nmin 1 K) 0) J (lsum l fun t => t.6 J *ₙ t.7.2)

variable {W K}

theorem zeroGroup_sound {l x y z w} (h : zeroGroup W K l x y z w) (n : ℕ) : tot M K n l = 0 := by
  simp only [zeroGroup, both_eq, lall_eq, Nat.beq_eq, force4_eq, pick_eq] at h
  --> h : (∀ a ∈ l, a.x = x ∧ a.y = y ∧ a.z = z ∧ a.w = w) ∧ ∀ a ∈ spins (sp x) (sp y) (sp z) (sp w), zeroAt W K l (if noCre x = true ∧ noCre y = true ∧ noCre z = true ∧ noCre w = true then nmin 1 K else 0) a (lsum l fun t => t.q a *ₙ t.c.h) = true
  simp only [tot, ← Fin.sum_univ_fun_getElem, Term.val, h.1 _ (List.getElem_mem _)]
  --> ⊢ ∑ i, ∑ x_1 ∈ range 11, l[↑i].c.aff K n * ((-1) ^ l[↑i].s x_1 * ↑(l[↑i].q x_1)) * M.Θ (↑n) x y z w x_1 = 0
  rw [sum_comm]
  --> ⊢ ∑ y_1 ∈ range 11, ∑ x_1, l[↑x_1].c.aff K n * ((-1) ^ l[↑x_1].s y_1 * ↑(l[↑x_1].q y_1)) * M.Θ (↑n) x y z w y_1 = 0
  refine sum_eq_zero fun J hJ => ?_
  --> J : ℕ;  hJ : J ∈ range 11
  --> ⊢ ∑ x_1, l[↑x_1].c.aff K n * ((-1) ^ l[↑x_1].s J * ↑(l[↑x_1].q J)) * M.Θ (↑n) x y z w J = 0
  rw [← sum_mul, mul_eq_zero, or_iff_not_imp_right]
  --> ⊢ ¬M.Θ (↑n) x y z w J = 0 → ∑ i, l[↑i].c.aff K n * ((-1) ^ l[↑i].s J * ↑(l[↑i].q J)) = 0
  intro k
  --> k : ¬M.Θ (↑n) x y z w J = 0
  have e := h.2 J (mem_those (mem_range.1 hJ) (by
    --> ⊢ (isTri (sp x) (sp y) J ∧ₙ isTri (sp z) (sp w) J) = true
    rw [both_eq, isTri_eq, isTri_eq]; /-> ⊢ Tri (sp x) (sp y) J ∧ Tri (sp z) (sp w) J -/ exact ⟨not_imp_comm.1 M.tri k, not_imp_comm.1 M.tri (M.pairs .. ▸ k)⟩))
  --> e : zeroAt W K l (if noCre x = true ∧ noCre y = true ∧ noCre z = true ∧ noCre w = true then nmin 1 K else 0) J (lsum l fun t => t.q J *ₙ t.c.h) = true
  simp only [zeroAt, both_eq, Nat.beq_eq, shr_eq, lsum_eq, ← Fin.sum_univ_fun_getElem, Nat.mul_eq] at e
  --> e : (2 * ∑ i, l[↑i].q J * l[↑i].c.h) / 2 ^ W = 0 ∧ (∑ i, l[↑i].q J * l[↑i].c.signed W K (l[↑i].s J)) / 2 ^ (W * if … then nmin 1 K else 0) = (∑ i, l[↑i].q J * l[↑i].c.h) * ones W (K +ₙ 2) / 2 ^ (W * if noCre x = true ∧ noCre y = true ∧ noCre z = true ∧ noCre w = true then nmin 1 K else 0)
  refine Coef.sum_aff (Nat.lt_of_div_eq_zero W.two_pow_pos e.1) e.2 ?_ (by split_ifs <;> simp)
  --> ⊢ (if noCre x = true ∧ noCre y = true ∧ noCre z = true ∧ noCre w = true then nmin 1 K else 0) ≤ n
  split_ifs with d
  --> d : noCre x = true ∧ noCre y = true ∧ noCre z = true ∧ noCre w = true  ⊢ nmin 1 K ≤ n
  · rcases n with _ | n
    --> k : ¬M.Θ (↑0) x y z w J = 0  ⊢ nmin 1 K ≤ 0
    exacts [(k (M.dead d)).elim, by simp]
  --> d : ¬(noCre x = true ∧ noCre y = true ∧ noCre z = true ∧ noCre w = true)  ⊢ 0 ≤ n
  · exact n.zero_le

def sort1 (key : Term → ℕ) (h : ℕ) (t : Term) (k : List Term → List Term → List Term → Bool) (lo eq hi : List Term) : Bool :=
  Bool.rec (k (t :: lo) eq hi) (Bool.rec (k lo eq (t :: hi)) (k lo (t :: eq) hi) (h =ₙ key t)) (h ≤ₙ key t)

variable (W K) in
/-- Quicksort, to depth `n`. -/
def cancels (key : Term → ℕ) (n : ℕ) : List Term → Bool := rep n (fun _ ih l => List.rec true (fun t _ _ => force (key t) fun h =>
  each l (sort1 key h) (fun lo eq hi => zeroGroup W K eq t.1 t.2 t.3 t.4 ∧ₙ ih lo ∧ₙ ih hi) [] [] []) l) fun _ => false

theorem sort_sound {key h k} (n : ℕ) (H : ∀ a b c, k a b c = true → tot M K n a + tot M K n b + tot M K n c = 0) (l) {a b c}
    (e : each l (sort1 key h) k a b c) : tot M K n l + (tot M K n a + tot M K n b + tot M K n c) = 0 := by
  induction l generalizing a b c with
  --> e : each [] (sort1 key h) k a b c = true
  --> ⊢ tot M K n [] + (tot M K n a + tot M K n b + tot M K n c) = 0
  | nil => simpa using H a b c e
  | cons t l ih =>
    --> t : Term
    --> ih : ∀ {a b c : List Term}, each l (sort1 key h) k a b c = true → tot M K n l + (tot M K n a + tot M K n b + tot M K n c) = 0
    --> e : each (t :: l) (sort1 key h) k a b c = true
    --> ⊢ tot M K n (t :: l) + (tot M K n a + tot M K n b + tot M K n c) = 0
    change pick (h ≤ₙ key t) (pick (h =ₙ key t) _ _) _ = true at e
    --> e : pick (h ≤ₙ key t) (pick (h =ₙ key t) (List.rec (motive := fun x => List Term → List Term → List Term → Bool) k (fun a x => sort1 key h a) l a (t :: b) c) (List.rec (motive := fun x => List Term → List Term → List Term → Bool) k (fun a x => sort1 key h a) l a b (t :: c))) (List.rec (motive := fun x => List Term → List Term → List Term → Bool) k (fun a x => sort1 key h a) l (t :: a) b c) = true
    simp only [pick_eq] at e
    --> e : (if (h ≤ₙ key t) = true then if (h =ₙ key t) = true then List.rec (motive := …) k (fun a x => sort1 key h a) l a (t :: b) c else List.rec (motive := …) k (fun a x => sort1 key h a) l a b (t :: c) else List.rec (motive := …) k (fun a x => sort1 key h a) l (t :: a) b c) = true
    split_ifs at e <;> have := ih e <;> simp only [tot_cons] at this ⊢ <;> linarith

theorem cancels_sound {key f l} (h : cancels W K key f l) (n : ℕ) : tot M K n l = 0 := by
  induction f generalizing l with
  --> h : cancels W K key 0 l = true
  | zero => cases h
  | succ f ih =>
    --> ih : ∀ {l : List Term}, cancels W K key f l = true → tot M K n l = 0
    --> h : cancels W K key (f + 1) l = true
    rcases l with _ | ⟨t, l⟩
    --> h : cancels W K key (f + 1) [] = true  ⊢ tot M K n [] = 0
    · rfl
    --> t : Term;  h : cancels W K key (f + 1) (t :: l) = true  ⊢ tot M K n (t :: l) = 0
    refine Eq.trans (by simp) (sort_sound M (K := K) n (fun a b c e => ?_) (t :: l) h)
    --> a b c : List Term  ⊢ tot M K n a + tot M K n b + tot M K n c = 0
    simp only [both_eq] at e
    simp [ih e.2.1, ih e.2.2, zeroGroup_sound M e.1]

/-! ### Normal form -/

def den2 : ℕ := den *ₙ den

variable (x y z w L s q : ℕ) (c : Coef)

def plain : Term := ⟨x, y, z, w, fun _ => s, fun J => pick (J =ₙ L) (den2 *ₙ q) 0, c⟩

def cross : Term := force4 (sp x) (sp y) (sp z) (sp w) fun a b e d => force L fun L =>
  ⟨x, z, y, w, fun J => s +ₙ rwS a b e d L J, fun J => q *ₙ rwQ a b e d L J, c⟩

def Term.flip (t : Term) : Term := t.rec fun x y z w s q c => ⟨x, y, w, z, fun J => s J +ₙ (sp z +ₙ sp w +ₙ J), q, c⟩

def nf4 : Term := pick (y ≤ₙ z) (plain x y z w L s q c) (pick (y ≤ₙ w) (fun t => t) Term.flip (cross x y z w L s q c))
def nf3 := pick (256 *ₙ x +ₙ y ≤ₙ 256 *ₙ z +ₙ w) (nf4 x y z w) (nf4 z w x y)
def nf2 := pick (z ≤ₙ w) (nf3 x y z w L s) (nf3 x y w z L (s +ₙ (sp z +ₙ sp w +ₙ L)))
def nf1 := pick (x ≤ₙ y) (nf2 x y z w L s) (nf2 y x z w L (s +ₙ (sp x +ₙ sp y +ₙ L)))
def wt2 : ℕ := Nat.pow 5 x +ₙ Nat.pow 5 y
def wt2' : ℕ := wt2 (cj x) (cj y)
def nf := pick (wt2 x y +ₙ wt2 z w ≤ₙ wt2' x y +ₙ wt2' z w) (nf1 x y z w) (nf1 (cj x) (cj y) (cj z) (cj w))

variable (n : ℕ)

theorem val_plain : (plain x y z w L s q c).val M K n = den ^ 2 * c.aff K n * ((-1) ^ s * q) * M.Θ n x y z w L := by
  rw [Term.val, sum_eq_single L (by simp +contextual [plain]) fun h => ?_]
  --> ⊢ (plain x y z w L s q c).c.aff K n * ((-1) ^ (plain x y z w L s q c).s L * ↑((plain x y z w L s q c).q L)) * M.Θ (↑n) (plain x y z w L s q c).x (plain x y z w L s q c).y (plain x y z w L s q c).z (plain x y z w L s q c).w L = …
  · simp only [plain, den2, pick_eq, Nat.beq_eq, if_true, Nat.mul_eq, Nat.cast_mul]; /-> ⊢ c.aff K n * ((-1) ^ s * (↑den * ↑den * ↑q)) * M.Θ (↑n) x y z w L = … -/ ring
  --> h : L ∉ range 11
  --> ⊢ (plain x y z w L s q c).c.aff K n * ((-1) ^ (plain x y z w L s q c).s L * ↑((plain x y z w L s q c).q L)) * M.Θ (↑n) (plain x y z w L s q c).x (plain x y z w L s q c).y (plain x y z w L s q c).z (plain x y z w L s q c).w L = 0
  · exact mul_eq_zero_of_right _ (M.tri (x := x) (y := y) (by simp only [mem_range, sp_eq] at *; /-> h : ¬L < 11  ⊢ ¬Tri (x / 2 % 6) (y / 2 % 6) L -/ omega))

theorem val_cross : (cross x y z w L s q c).val M K n = den ^ 2 * c.aff K n * ((-1) ^ s * q) * M.Θ n x y z w L := by
  rw [M.recouple, mul_sum, Term.val]
  --> ⊢ ∑ J ∈ range 11, (cross x y z w L s q c).c.aff K n * ((-1) ^ (cross x y z w L s q c).s J * ↑((cross x y z w L s q c).q J)) * M.Θ (↑n) (cross x y z w L s q c).x (cross x y z w L s q c).y (cross x y z w L s q c).z (cross x y z w L s q c).w J = ∑ i ∈ range 11, … * (rw6 (sp x) (sp y) (sp z) (sp w) L i * M.Θ (↑n) x z y w i)
  sum_pull J _
  --> J : ℕ;  x✝ : J ∈ range 11  ⊢ … = … * (rw6 (sp x) (sp y) (sp z) (sp w) L J * M.Θ (↑n) x z y w J)
  simp only [cross, force4_eq, force_eq, Nat.add_eq, Nat.mul_eq, Nat.cast_mul]
  --> ⊢ c.aff K n * ((-1) ^ (s + rwS (sp x) (sp y) (sp z) (sp w) L J) * (↑q * ↑(rwQ (sp x) (sp y) (sp z) (sp w) L J))) * M.Θ (↑n) x z y w J = …
  rw [pow_add, mul_mul_mul_comm, rwQ_eq (sp_lt _) (sp_lt _) (sp_lt _) (sp_lt _)]; /-> ⊢ c.aff K n * ((-1) ^ s * ↑q * (↑den ^ 2 * rw6 (sp x) (sp y) (sp z) (sp w) L J)) * M.Θ (↑n) x z y w J = … -/ ring

theorem val_flip (t : Term) : t.flip.val M K n = t.val M K n := by
  obtain ⟨x, y, z, w, s, q, c⟩ := t
  --> x y z w : ℕ;  s q : ℕ → ℕ;  c : Coef
  --> ⊢ Term.val M K n { x := x, y := y, z := z, w := w, s := s, q := q, c := c }.flip = Term.val M K n { x := x, y := y, z := z, w := w, s := s, q := q, c := c }
  simp only [Term.val, Term.flip, Nat.add_eq, M.swap' n x y z w]; /-> ⊢ ∑ J ∈ range 11, c.aff K n * ((-1) ^ (s J + (sp z + sp w + J)) * ↑(q J)) * M.Θ (↑n) x y w z J = ∑ x_1 ∈ range 11, c.aff K n * ((-1) ^ s x_1 * ↑(q x_1)) * ((-1) ^ (sp z + sp w + x_1) * M.Θ (↑n) x y w z x_1) -/ sum_ring

theorem val_nf1 : (nf1 x y z w L s q c).val M K n = den ^ 2 * c.aff K n * ((-1) ^ s * q) * M.Θ n x y z w L := by
  have (x y z w s : ℕ) : (nf3 x y z w L s q c).val M K n = den ^ 2 * c.aff K n * ((-1) ^ s * q) * M.Θ n x y z w L := by
    simp only [nf3, nf4, pick_eq, ite_apply, apply_ite (Term.val M K n), val_flip, val_cross, val_plain, M.pairs n z w x y, ite_self]
  simp only [nf1, nf2, pick_eq, Nat.add_eq]
  --> ⊢ Term.val M K n ((if (x ≤ₙ y) = true then if (z ≤ₙ w) = true then nf3 x y z w L s else nf3 x y w z L (s + (sp z + sp w + L)) else if (z ≤ₙ w) = true then nf3 y x z w L (s + (sp x + sp y + L)) else nf3 y x w z L (s + (sp x + sp y + L) + (sp z + sp w + L))) q c) = …
  split_ifs <;> rw [this]
  --> h✝¹ : (x ≤ₙ y) = true;  h✝ : ¬(z ≤ₙ w) = true
  --> ⊢ ↑den ^ 2 * c.aff K n * ((-1) ^ (s + (sp z + sp w + L)) * ↑q) * M.Θ (↑n) x y w z L = …
  · rw [M.swap' n x y z w]; /-> ⊢ … = … * ((-1) ^ (sp z + sp w + L) * M.Θ (↑n) x y w z L) -/ ring
  --> h✝¹ : ¬(x ≤ₙ y) = true;  h✝ : (z ≤ₙ w) = true
  --> ⊢ ↑den ^ 2 * c.aff K n * ((-1) ^ (s + (sp x + sp y + L)) * ↑q) * M.Θ (↑n) y x z w L = …
  · rw [M.swap n x y]; /-> ⊢ … = … * ((-1) ^ (sp x + sp y + L) * M.Θ (↑n) y x z w L) -/ ring
  --> h✝¹ : ¬(x ≤ₙ y) = true;  h✝ : ¬(z ≤ₙ w) = true
  --> ⊢ ↑den ^ 2 * c.aff K n * ((-1) ^ … * ↑q) * M.Θ (↑n) y x w z L = …
  · rw [M.swap n x y, M.swap' n y x z w]; /-> ⊢ … = … * ((-1) ^ (sp x + sp y + L) * ((-1) ^ (sp z + sp w + L) * M.Θ (↑n) y x w z L)) -/ ring

theorem val_nf : (nf x y z w L s q c).val M K n = den ^ 2 * c.aff K n * ((-1) ^ s * q) * M.Θ n x y z w L := by
  simp only [nf, pick_eq]
  --> ⊢ Term.val M K n ((if (wt2 x y +ₙ wt2 z w ≤ₙ wt2' x y +ₙ wt2' z w) = true then nf1 x y z w else nf1 (cj x) (cj y) (cj z) (cj w)) L s q c) = …
  split_ifs <;> simp only [val_nf1, M.conj]

/-- The symmetries that the normal form misses when letters repeat. -/
def hint (k : ℕ) (r : List Term) : List Term := plain x y z w L 0 q c ::
  pick (k ≤ₙ 1) (pick (k =ₙ 0) (plain y x z w L (1 +ₙ (sp x +ₙ sp y +ₙ L)) q c) (plain x y z w L 1 q c).flip)
    (pick (k =ₙ 2) (cross x y z w L 1 q c) (nf1 (cj x) (cj y) (cj z) (cj w) L 1 q c)) :: r

theorem tot_hint (k r) : tot M K n (hint x y z w L q c k r) = tot M K n r := by
  simp only [hint, pick_eq, Nat.add_eq]
  --> ⊢ tot M K n (plain x y z w L 0 q c :: (if (k ≤ₙ 1) = true then if (k =ₙ 0) = true then plain y x z w L (1 + (sp x + sp y + L)) q c else (plain x y z w L 1 q c).flip else if (k =ₙ 2) = true then cross x y z w L 1 q c else nf1 (cj x) (cj y) (cj z) (cj w) L 1 q c) :: r) = tot M K n r
  split_ifs <;> simp only [tot_cons, val_flip, val_plain, val_cross, val_nf1, M.conj] <;> rw [M.swap n x y] <;> ring

end
end Gap
end

section -- Gap.Matrix
/-! An encoding of integer matrices in which every code stands for a positive matrix.

The code is the list of the columns of an upper triangular `U`, packed in slots of `w` bits. The matrix is `2UUᵀ + 2Hn`, plus
a correction of at most `2H` in each entry, which is kept in the upper half of the slot. -/

namespace Gap
open Finset SU2
noncomputable section
set_option maxHeartbeats 400000

scoped infixl:72 " &ₙ " => Nat.land

variable {α : Type}

def headOf (l : List α) (a : α) : α := List.rec a (fun a _ _ => a) l
def tailOf (l : List α) : List α := List.rec [] (fun _ t _ => t) l
def after (l : List α) (i : ℕ) : List α := Nat.rec l (fun _ => tailOf) i
def len (l : List α) : ℕ := lsum l fun _ => 1

@[simp] theorem headOf_eq (l : List α) (a : α) : headOf l a = l.headD a := by cases l <;> rfl
@[simp] theorem len_eq (l : List α) : len l = l.length := by simp [len]

@[simp] theorem after_eq (l : List α) (i : ℕ) : after l i = l.drop i := by
  induction i with
  --> ⊢ after l 0 = List.drop 0 l
  | zero => rfl
  --> ih : after l i = List.drop i l  ⊢ after l (i + 1) = List.drop (i + 1) l
  | succ i ih => rw [← List.tail_drop, ← ih]; show tailOf (after l i) = _; /-> ⊢ tailOf (after l i) = (after l i).tail -/ cases after l i <;> rfl

theorem sum_map_getD (l : List ℕ) (f : ℕ → ℝ) : (l.map f).sum = ∑ k ∈ range l.length, f (l.getD k 0) := by
  induction l <;> simp [sum_range_succ', add_comm (f _), *]

def slot (H w i c : ℕ) : ℕ := c >>ₙ (w *ₙ i) &ₙ (2 *ₙ H -ₙ 1)

theorem pack_lt {W n : ℕ} {f : ℕ → ℕ} (h : ∀ i, f i < 2 ^ W) : pack W n f < 2 ^ (W * n) := by
  induction n generalizing f with
  --> ⊢ pack W 0 f < 2 ^ (W * 0)
  | zero => simp [pack]
  | succ n ih =>
    --> ih : ∀ {f : ℕ → ℕ}, (∀ (i : ℕ), f i < 2 ^ W) → pack W n f < 2 ^ (W * n)
    --> ⊢ pack W (n + 1) f < 2 ^ (W * (n + 1))
    have := Nat.mul_le_mul_left (2 ^ W) (Nat.add_one_le_of_lt (ih fun i => h (i + 1)))
    --> this : 2 ^ W * ((pack W n fun i => f (i + 1)) + 1) ≤ 2 ^ W * 2 ^ (W * n)
    rw [pack_succ, mul_add_one, Nat.pow_add']; rw [mul_add_one] at this; have := h 0; /-> this✝ : (2 ^ W * pack W n fun i => f (i + 1)) + 2 ^ W ≤ 2 ^ W * 2 ^ (W * n);  this : f 0 < 2 ^ W  ⊢ (f 0 + 2 ^ W * pack W n fun i => f (i + 1)) < 2 ^ W * 2 ^ (W * n) -/ omega

/-- Slot `i` of copy `i` of `u`, times `u`. -/
def outer (w N u : ℕ) : ℕ := u *ₙ (u *ₙ ones (w *ₙ N) N) &ₙ ((1 <<ₙ w -ₙ 1) *ₙ ones (w *ₙ N +ₙ w) N)

theorem outer_pack {w N : ℕ} {f : ℕ → ℕ} (h : ∀ i, f i < 2 ^ w) :
    outer w N (pack w N f) = pack (w * N + w) N fun i => f i * pack w N f := by
  have a := pack_lt (n := N) h
  --> a : pack w N f < 2 ^ (w * N)
  have b {j} := pack_digit (n := N) (j := j) fun i _ => h i
  --> b : ∀ {j : ℕ}, j < N → pack w N f / 2 ^ (w * j) % 2 ^ w = f j
  generalize pack w N f = u at *
  --> u : ℕ;  a : u < 2 ^ (w * N);  b : ∀ {j : ℕ}, j < N → u / 2 ^ (w * j) % 2 ^ w = f j
  --> ⊢ outer w N u = pack (w * N + w) N fun i => f i * u
  simp only [outer, ones, Nat.mul_eq, Nat.add_eq, Nat.sub_eq, Nat.land_eq, shl_eq, mul_pack, mul_one, one_mul, Nat.and_two_pow_sub_one_eq_mod,
    land_pack fun _ => (Nat.sub_lt w.two_pow_pos one_pos).trans_le (Nat.pow_le_pow_right two_pos (w.le_add_left (w * N)))]
  --> ⊢ (pack (w * N + w) N fun i => u * ((pack (w * N) N fun i => u) / 2 ^ ((w * N + w) * i) % 2 ^ w)) = pack (w * N + w) N fun i => f i * u
  rw [pack, pack.eq_1 (_ + w), nsum_eq, nsum_eq]
  --> ⊢ ∑ i ∈ range N, (u * …) <<ₙ ((w * N + w) *ₙ i) = ∑ i ∈ range N, (f i * u) <<ₙ ((w * N + w) *ₙ i)
  refine sum_congr rfl fun i hi => congrArg (· <<ₙ _) ?_
  --> i : ℕ;  hi : i ∈ range N
  --> ⊢ u * ((pack (w * N) N fun i => u) / 2 ^ ((w * N + w) * i) % 2 ^ w) = f i * u
  rw [mem_range] at hi
  --> hi : i < N
  rw [mul_comm, ← b hi, add_mul, pow_add, ← Nat.div_div_eq_div_mul, ← Nat.mod_mul_right_div_self, ← Nat.mod_mul_right_div_self u, ← pow_add,
    ← Nat.mul_succ, ← Nat.mod_mod_of_dvd _ (pow_dvd_pow 2 (Nat.mul_le_mul_left w hi)), pack_digit (fun _ _ => a) hi]

def column (H o c : ℕ) : ℕ := (c +ₙ H *ₙ o) &ₙ ((2 *ₙ H -ₙ 1) *ₙ o)
def squares (H w N o : ℕ) (l : List ℕ) : ℕ := lsum l fun c => outer w N (column H o c) +ₙ outer w N (2 *ₙ H *ₙ o -ₙ column H o c)

def matRow (H w N o i : ℕ) (l : List ℕ) : ℕ := squares H w N o l >>ₙ ((w *ₙ N +ₙ w) *ₙ i) &ₙ (1 <<ₙ (w *ₙ N +ₙ w) -ₙ 1) +ₙ
  (headOf (after l i) 0 /ₙ (2 *ₙ H)) &ₙ ((4 *ₙ H -ₙ 1) *ₙ o) +ₙ ((256 -ₙ len l) *ₙ H -ₙ 1) *ₙ (2 *ₙ H) *ₙ o +ₙ (len l *ₙ (2 *ₙ H)) <<ₙ (w *ₙ i)

theorem matRow_spec {H w N i j : ℕ} {l : List ℕ} (hH : 2 ≤ H) (hw : 2 ^ w = 2 * (512 * H * H)) (hl : l.length ≤ 128)
    (hi : i < N) (hj : j < N) {s : ℕ → ℕ → ℕ} (hs : ∀ i c, slot H w i (c + pack w N fun _ => H) = s i c) :
    |(matRow H w N (ones w N) i l / 2 ^ (w * j) % 2 ^ w : ℕ) - 512 * H * H -
      2 * (l.map fun c => (s i c - H : ℝ) * (s j c - H)).sum - if j = i then l.length * (2 * H : ℝ) else 0| ≤ 2 * H := by
  have h0 := one_le_two.trans hH
  --> h0 : 1 ≤ H
  have h1 := Nat.mul_le_mul_right H hH
  --> h1 : 2 * H ≤ H * H
  rw [mul_assoc] at hw
  --> hw : 2 ^ w = 2 * (512 * (H * H))
  have a (j c) : s j c ≤ 2 * H := hs j c ▸ Nat.and_le_right.trans (Nat.sub_le ..)
  have b (c : ℕ) : column H (pack w N fun _ => 1) c = pack w N (s · c) := by
    simp only [column, Nat.mul_eq, Nat.sub_eq, mul_pack, Nat.land_eq]; rw [land_pack (by omega)]; /-> ⊢ (pack w N fun j => (c +ₙ pack w N fun i => H * 1) / 2 ^ (w * j) &&& (2 * H - 1) * 1) = pack w N fun x => s x c -/ simp [← hs, slot]
  --> b : ∀ (c : ℕ), column H (pack w N fun x => 1) c = pack w N fun x => s x c
  have o {f : ℕ → ℕ} (h : ∀ i, f i ≤ 2 * H) := outer_pack (w := w) (N := N) fun i => (h i).trans_lt (by omega)
  --> o : ∀ {f : ℕ → ℕ}, (∀ (i : ℕ), f i ≤ 2 * H) → outer w N (pack w N f) = pack (w * N + w) N fun i => f i * pack w N f
  have d (x : ℕ) : x <<ₙ (w * i) = pack w N (if · = i then x else 0) := by simp [pack, hi]
  simp only [matRow, squares, o fun _ => a _ _, o fun _ => Nat.sub_le _ _, ↓shl_eq 1, one_mul, Nat.and_two_pow_sub_one_eq_mod,
    lsum_eq, ← Fin.sum_univ_fun_getElem, Nat.add_eq, Nat.mul_eq, Nat.sub_eq, Nat.land_eq, ones, mul_pack, mul_one, b,
    pack_sub fun _ _ => a _ _, pack_add, sum_pack, d, land_pack (W := w) (f := fun _ => 4 * H - 1) (by omega), len_eq]
  rw [shr_eq, pack_digit (fun i _ => (pack_lt fun j => ?_).trans_le (Nat.pow_le_pow_right two_pos le_self_add)) hi]; swap
  --> hi : i✝ < N;  hj : j✝ < N
  --> d : ∀ (x : ℕ), x <<ₙ (w * i✝) = pack w N fun x_1 => if x_1 = i✝ then x else 0
  --> ⊢ ∑ k, (s i l[↑k] * s j l[↑k] + (2 * H - s i l[↑k]) * (2 * H - s j l[↑k])) < 2 ^ w
  · grw [sum_le_card_nsmul _ _ (2 * 2 * (H * H)) fun _ _ => by
      --> x✝¹ : Fin l.length;  x✝ : x✝¹ ∈ univ
      --> ⊢ s i l[↑x✝¹] * s j l[↑x✝¹] + (2 * H - s i l[↑x✝¹]) * (2 * H - s j l[↑x✝¹]) ≤ 2 * 2 * (H * H)
      grw [Nat.sub_le _ (s j _), a j, ← add_mul, Nat.add_sub_cancel' (a ..), mul_mul_mul_comm], card_fin, smul_eq_mul, hl]
    --> ⊢ 128 * (2 * 2 * (H * H)) < 2 ^ w
    omega
  --> ⊢ |↑(((((pack w N fun i_1 => ∑ k, (s i l[↑k] * s i_1 l[↑k] + (2 * H - s i l[↑k]) * (2 * H - s i_1 l[↑k]))) + pack w N fun j => headOf (after l i) 0 /ₙ (2 * H) / 2 ^ (w * j) &&& 4 * H - 1) + pack w N fun i => ((256 - l.length) * H - 1) * (2 * H)) + pack w N fun x => if x = i then l.length * (2 * H) else 0) / 2 ^ (w * j) % 2 ^ w) - 512 * ↑H * ↑H - 2 * ∑ i_1, (↑(s i l[↑i_1]) - ↑H) * (↑(s j l[↑i_1]) - ↑H) - …| ≤ 2 * ↑H
  simp only [pack_add]
  --> ⊢ |↑((pack w N fun i_1 => … + (headOf (after l i) 0 /ₙ (2 * H) / 2 ^ (w * i_1) &&& 4 * H - 1) + … + if i_1 = i then l.length * (2 * H) else 0) / 2 ^ (w * j) % 2 ^ w) - 512 * ↑H * ↑H - … - …| ≤ 2 * ↑H
  generalize headOf _ 0 /ₙ _ = r
  --> r : ℕ
  --> ⊢ |↑((pack w N fun i_1 => … + (r / 2 ^ (w * i_1) &&& 4 * H - 1) + … + …) / 2 ^ (w * j) % 2 ^ w) - 512 * ↑H * ↑H - … - …| ≤ 2 * ↑H
  generalize hf : (fun j : ℕ => (_ + ite (j = i) _ _ : ℕ)) = f
  --> f : ℕ → ℕ
  --> hf : (fun j => ∑ k, (s i l[↑k] * s j l[↑k] + (2 * H - s i l[↑k]) * (2 * H - s j l[↑k])) + (r / 2 ^ (w * j) &&& 4 * H - 1) + ((256 - l.length) * H - 1) * (2 * H) + if j = i then l.length * (2 * H) else 0) = f
  --> ⊢ |↑(pack w N f / 2 ^ (w * j) % 2 ^ w) - 512 * ↑H * ↑H - … - …| ≤ 2 * ↑H
  have e (j : ℕ) : |f j - 512 * H * H - 2 * ∑ k : Fin l.length, (s i l[k.1] - H : ℝ) * (s j l[k.1] - H) -
      if j = i then l.length * (2 * H : ℝ) else 0| ≤ 2 * H := by
    have p (x y : ℝ) : x * y + (2 * H - x) * (2 * H - y) = 2 * ((x - H) * (y - H)) + 2 * H * H := by ring
    have : ((r / 2 ^ (w * j) &&& 4 * H - 1 : ℕ) : ℝ) ≤ 4 * H := mod_cast Nat.and_le_right.trans (Nat.sub_le ..)
    push_cast [← hf, a, p, one_le_mul (by omega : 1 ≤ 256 - l.length) h0, hl.trans (by decide : 128 ≤ 256)]
    --> ⊢ |(∑ x, (2 * ((↑(s i l[↑x]) - ↑H) * (↑(s j l[↑x]) - ↑H)) + 2 * ↑H * ↑H) + ↑(r / 2 ^ (w * j) &&& 4 * H - 1) + ((256 - ↑l.length) * ↑H - 1) * (2 * ↑H) + …) - 512 * ↑H * ↑H - 2 * ∑ k, (↑(s i l[↑k]) - ↑H) * (↑(s j l[↑k]) - ↑H) - if j = i then ↑l.length * (2 * ↑H) else 0| ≤ 2 * ↑H
    rw [sum_add_distrib, ← mul_sum, sum_const, card_fin, nsmul_eq_mul, abs_le]
    constructor <;> linarith [(r / 2 ^ (w * j) &&& 4 * H - 1).cast_nonneg (α := ℝ)]
  rw [pack_digit (fun j _ => ?_) hj]
  --> ⊢ |↑(f j) - 512 * ↑H * ↑H - … - …| ≤ 2 * ↑H
  · exact e j
  --> hj : j✝ < N
  --> e : ∀ (j : ℕ), |↑(f j) - 512 * ↑H * ↑H - 2 * ∑ k, (↑(s i l[↑k]) - ↑H) * (↑(s j l[↑k]) - ↑H) - if j = i then ↑l.length * (2 * ↑H) else 0| ≤ 2 * ↑H
  --> ⊢ f j < 2 ^ w
  have p (j c) : |(s j c - H : ℝ)| ≤ H := abs_le.2 ⟨by simp, by rw [sub_le_iff_le_add, ← two_mul]; /-> hj : j✝¹ < N;  c : ℕ  ⊢ ↑(s j c) ≤ 2 * ↑H -/ exact mod_cast a j c⟩
  have := le_of_abs_le (e j)
  --> this : (↑(f j) - 512 * ↑H * ↑H - 2 * ∑ k, (↑(s i l[↑k]) - ↑H) * (↑(s j l[↑k]) - ↑H) - if j = i then ↑l.length * (2 * ↑H) else 0) ≤ 2 * ↑H
  grw [sum_le_card_nsmul _ _ (H * H : ℝ) fun _ _ => by grw [le_abs_self (_ * (_ - _)), abs_mul, p, p], card_fin, nsmul_eq_mul, hl,
    ite_le_sup, max_eq_left (by positivity), hl] at this
  --> this : ↑(f j) - 512 * ↑H * ↑H - 2 * (↑128 * (↑H * ↑H)) - ↑128 * (2 * ↑H) ≤ 2 * ↑H
  rify at h0 h1 hw this ⊢
  --> this : ↑(f j) - 512 * ↑H * ↑H - 2 * (128 * (↑H * ↑H)) - 128 * (2 * ↑H) ≤ 2 * ↑H;  h0 : 1 ≤ ↑H
  --> h1 : 2 * ↑H ≤ ↑H * ↑H;  hw : 2 ^ w = 2 * (512 * (↑H * ↑H))  ⊢ ↑(f j) < 2 ^ w
  linarith

def digits (h : ℕ) (f : ℕ → ℕ) : Coef :=
  .of (fun n => f n &ₙ (2 *ₙ h -ₙ 1)) h fun _ => Nat.and_le_right.trans (Nat.sub_le ..)

def cut (W n m o : ℕ) (ι f : ℕ → ℕ) (a : ℕ) : ℕ := pick ((m <<ₙ (o -ₙ a)) >>ₙ W =ₙ 0)
  (chunk W n a ι f >>ₙ (o -ₙ a) &ₙ (m *ₙ ones W n)) (pack W n fun i => f (ι i) >>ₙ o &ₙ m)

theorem cut_eq {W n m o a : ℕ} {ι f} (h : a ≤ o) : cut W n m o ι f a = pack W n fun i => f (ι i) >>ₙ o &ₙ m := by
  simp only [cut, pick_eq, shl_eq, shr_eq, Nat.beq_eq, Nat.sub_eq, Nat.mul_eq, Nat.land_eq, ite_eq_right_iff]
  --> ⊢ m * 2 ^ (o - a) / 2 ^ W = 0 → chunk W n a ι f / 2 ^ (o - a) &&& m * ones W n = pack W n fun i => f (ι i) / 2 ^ o &&& m
  exact fun k => by rw [land_chunk (Nat.lt_of_div_eq_zero W.two_pow_pos k), Nat.add_sub_cancel' h]

/-- Neighbouring offsets share a `chunk`, through the kernel's cache. -/
def slice (h : ℕ) (f : ℕ → ℕ) (o : ℕ) : Coef := ⟨fun n => f n >>ₙ o &ₙ (2 *ₙ h -ₙ 1), h, (digits h (f · >>ₙ o)).le,
  fun W n ι => force (o -ₙ o %ₙ (W -ₙ 100)) (cut W n (2 *ₙ h -ₙ 1) o ι f), fun _ _ _ => cut_eq (Nat.sub_le ..)⟩

def rowOf (H w N i : ℕ) (l : List ℕ) : ℕ :=
  pick (len l ≤ₙ i) (512 *ₙ H *ₙ H *ₙ ones w N) (matRow H w N (ones w N) i l)

def rowAt (H w N i : ℕ) (s : List (List ℕ)) (m : ℕ) : ℕ := rowOf H w N i (headOf (after s m) [])

def entry (H w N : ℕ) (s : List (List ℕ)) (i j : ℕ) : Coef := slice (512 *ₙ H *ₙ H) (rowAt H w N i s) (w *ₙ j)

def fits (H w N : ℕ) (s : List (List ℕ)) : Bool := 2 ≤ₙ H ∧ₙ 1 <<ₙ w =ₙ 2 *ₙ (512 *ₙ H *ₙ H) ∧ₙ N ≤ₙ 128 ∧ₙ lall s (len · ≤ₙ N)

theorem PSD.entry {A : ℕ → ℕ → ℝ} (hA : PSD A) {H w N s} (h : fits H w N s) (K m : ℕ) :
    0 ≤ ∑ i ∈ range N, ∑ j ∈ range (i + 1), (if j = i then 1 else 2) * ((entry H w N s i j).val K m * A i j) := by
  simp only [fits, both_eq, lall_eq, len_eq, Nat.ble_eq, Nat.beq_eq, Nat.mul_eq, shl_eq, one_mul] at h
  --> h : 2 ≤ H ∧ 2 ^ w = 2 * (512 * H * H) ∧ N ≤ 128 ∧ ∀ a ∈ s, a.length ≤ N
  obtain ⟨hH, hw, hN, h⟩ := h
  --> hH : 2 ≤ H;  hw : 2 ^ w = 2 * (512 * H * H);  hN : N ≤ 128;  h : ∀ a ∈ s, a.length ≤ N
  have hl : (headOf (after s (min m K)) []).length ≤ N := by
    rcases k : after s (min m K) with _ | ⟨l, _⟩
    --> k : after s (min m K) = []  ⊢ (headOf [] []).length ≤ N
    exacts [N.zero_le, h l (List.mem_of_mem_drop (by rw [← after_eq, k]; /-> l : List ℕ;  k : after s (min m K) = l :: tail✝  ⊢ l ∈ l :: tail✝ -/ simp))]
  simp only [Coef.val, Gap.entry, slice, rowAt, rowOf, Nat.mul_eq, Nat.sub_eq, Nat.land_eq, ← hw, Nat.and_two_pow_sub_one_eq_mod,
    shr_eq, pick_eq, len_eq, Nat.ble_eq]
  --> ⊢ 0 ≤ ∑ x ∈ range N, ∑ x_1 ∈ range (x + 1), (if x_1 = x then 1 else 2) * ((↑((if (headOf (after s (min m K)) []).length ≤ x then 512 * H * H * ones w N else matRow H w N (ones w N) x (headOf (after s (min m K)) [])) / 2 ^ (w * x_1) % 2 ^ w) - ↑(512 * H * H)) * A x x_1)
  generalize headOf _ [] = l at hl ⊢
  --> l : List ℕ;  hl : l.length ≤ N
  --> ⊢ 0 ≤ ∑ x ∈ range N, ∑ x_1 ∈ range (x + 1), (if x_1 = x then 1 else 2) * ((↑((if l.length ≤ x then 512 * H * H * ones w N else matRow H w N (ones w N) x l) / 2 ^ (w * x_1) % 2 ^ w) - ↑(512 * H * H)) * A x x_1)
  rw [← sum_subset (range_mono hl) fun i hi k => ?_]
  --> ⊢ 0 ≤ ∑ x ∈ range l.length, …
  · refine hA.pair (U := fun i k => slot H w i (l.getD k 0 + pack w N fun _ => H) - H) (ρ := 2 * H) zero_le_two fun i hi j hj => ?_
    --> i : ℕ;  hi : i < l.length;  j : ℕ;  hj : j ≤ i
    --> ⊢ |↑((if l.length ≤ i then 512 * H * H * ones w N else matRow H w N (ones w N) i l) / 2 ^ (w * j) % 2 ^ w) - ↑(512 * H * H) - 2 * ∑ k ∈ range l.length, (↑(slot H w i (l.getD k 0 + pack w N fun x => H)) - ↑H) * (↑(slot H w j (l.getD k 0 + pack w N fun x => H)) - ↑H) - if j = i then ↑l.length * (2 * ↑H) else 0| ≤ 2 * ↑H
    refine le_of_eq_of_le ?_ (matRow_spec (N := N) (i := i) (j := j) hH hw (hl.trans hN) (by omega) (by omega) fun _ _ => rfl)
    --> ⊢ … = |↑(matRow H w N (ones w N) i l / 2 ^ (w * j) % 2 ^ w) - 512 * ↑H * ↑H - 2 * (List.map (fun c => (↑(slot H w i (c + pack w N fun x => H)) - ↑H) * (↑(slot H w j (c + pack w N fun x => H)) - ↑H)) l).sum - if j = i then ↑l.length * (2 * ↑H) else 0|
    rw [if_neg hi.not_ge, sum_map_getD]; simp
  --> i : ℕ;  hi : i ∈ range N;  k : i ∉ range l.length
  --> ⊢ ∑ x ∈ range (i + 1), (if x = i then 1 else 2) * ((↑((if l.length ≤ i then 512 * H * H * ones w N else matRow H w N (ones w N) i l) / 2 ^ (w * x) % 2 ^ w) - ↑(512 * H * H)) * A i x) = 0
  · refine sum_eq_zero fun j hj => ?_
    --> j : ℕ;  hj : j ∈ range (i + 1)
    --> ⊢ (if j = i then 1 else 2) * ((↑(… / 2 ^ (w * j) % 2 ^ w) - ↑(512 * H * H)) * A i j) = 0
    rw [mem_range] at hi hj k
    --> hi : i < N;  k : ¬i < l.length;  hj : j < i + 1
    have := w.two_pow_pos
    --> this : 0 < 2 ^ w
    rw [if_pos (not_lt.1 k), ones, mul_pack, pack_digit (by omega) (by omega)]; /-> ⊢ (if j = i then 1 else 2) * ((↑(512 * H * H * 1) - ↑(512 * H * H)) * A i j) = 0 -/ simp

end
end Gap
end

section -- Gap.Kernel
/-! Normally ordered squares are positive if the modes obey Bessel's inequality. -/

namespace Gap
open Finset Fock
open scoped RealInnerProductSpace
noncomputable section
set_option maxHeartbeats 400000

variable {D ι : Type} [NormedAddCommGroup D] [InnerProductSpace ℝ D]

theorem PSD.add {M M' : ι → ι → ℝ} (h : PSD M) (h' : PSD M') : PSD fun i j => M i j + M' i j :=
  ⟨fun i j => by rw [h.symm, h'.symm], fun s f v => by
    --> ⊢ 0 ≤ ∑ i ∈ s, ∑ j ∈ s, v i * v j * (M (f i) (f j) + M' (f i) (f j))
    simpa only [mul_add, sum_add_distrib] using add_nonneg (h.pos s f v) (h'.pos s f v)⟩

theorem sum_sum_inner (s : Finset ι) (v : ι → ℝ) (χ : ι → D) :
    ∑ i ∈ s, ∑ j ∈ s, v i * v j * ⟪χ i, χ j⟫ = ‖∑ i ∈ s, v i • χ i‖ ^ 2 := by
  simp only [← real_inner_self_eq_norm_sq, sum_inner, inner_sum, real_inner_smul_left, real_inner_smul_right]; /-> ⊢ ∑ i ∈ s, ∑ j ∈ s, v i * v j * ⟪χ i, χ j⟫ = ∑ x ∈ s, ∑ x_1 ∈ s, v x * (v x_1 * ⟪χ x_1, χ x⟫) -/ sum_ring

theorem psd_inner (χ : ι → D) : PSD fun i j => ⟪χ i, χ j⟫ :=
  ⟨fun _ _ => real_inner_comm .., fun s f v => by rw [sum_sum_inner]; /-> ⊢ 0 ≤ ‖∑ i ∈ s, v i • χ (f i)‖ ^ 2 -/ positivity⟩

theorem PSD.mul_inner {M : ι → ι → ℝ} (h : PSD M) (χ : ι → D) : PSD fun i j => M i j * ⟪χ i, χ j⟫ := by
  refine ⟨fun i j => by rw [h.symm, real_inner_comm], fun s f v => ?_⟩
  --> s : Finset κ✝;  f : κ✝ → ι;  v : κ✝ → ℝ
  --> ⊢ 0 ≤ ∑ i ∈ s, ∑ j ∈ s, v i * v j * (M (f i) (f j) * ⟪χ (f i), χ (f j)⟫)
  obtain ⟨m, e, -, he⟩ := exists_orthonormal (s.finite_toSet.image fun i => χ (f i))
  --> m : ℕ;  e : Fin m → D;  he : ∀ g ∈ (fun i => χ (f i)) '' ↑s, ∑ i, ⟪e i, g⟫ • e i = g
  refine (sum_nonneg (s := univ) fun t _ => h.pos s f fun i => v i * ⟪e t, χ (f i)⟫).trans_eq ?_
  --> ⊢ ∑ i, ∑ i_1 ∈ s, ∑ j ∈ s, v i_1 * ⟪e i, χ (f i_1)⟫ * (v j * ⟪e i, χ (f j)⟫) * M (f i_1) (f j) = …
  sum_pull i hi; sum_pull j _
  --> i : κ✝;  hi : i ∈ s;  j : κ✝;  x✝ : j ∈ s
  --> ⊢ ∑ a1, v i * ⟪e a1, χ (f i)⟫ * (v j * ⟪e a1, χ (f j)⟫) * M (f i) (f j) = …
  conv_rhs => rw [← he (χ (f i)) ⟨i, hi, rfl⟩]
  --> ⊢ … = v i * v j * (M (f i) (f j) * ⟪∑ i_1, ⟪e i_1, χ (f i)⟫ • e i_1, χ (f j)⟫)
  simp only [sum_inner, real_inner_smul_left]; /-> ⊢ … = v i * v j * (M (f i) (f j) * ∑ x, ⟪e x, χ (f i)⟫ * ⟪e x, χ (f j)⟫) -/ sum_ring

def Bessel (E : ι → D) : Prop := ∀ (s : Finset ι) u, ∑ i ∈ s, ⟪E i, u⟫ ^ 2 ≤ ‖u‖ ^ 2

variable {E : ι → D}

theorem Bessel.psd [DecidableEq ι] (h : Bessel E) : PSD fun i j => (if i = j then 1 else 0) - ⟪E i, E j⟫ := by
  refine ⟨fun i j => by simp only [eq_comm (a := i), real_inner_comm], fun s f v => ?_⟩
  --> s : Finset κ✝;  f : κ✝ → ι;  v : κ✝ → ℝ
  --> ⊢ 0 ≤ ∑ i ∈ s, ∑ j ∈ s, v i * v j * ((if f i = f j then 1 else 0) - ⟪E (f i), E (f j)⟫)
  obtain ⟨c, hc⟩ : ∃ c : ι → ℝ, ∀ e, c e = ∑ i ∈ s, v i * if e = f i then 1 else 0 := ⟨_, fun _ => rfl⟩
  have k (g : ι → ℝ) : ∑ e ∈ s.image f, c e * g e = ∑ i ∈ s, v i * g (f i) := by
    simp only [hc, sum_mul]; sum_pull i hi
    --> i : κ✝;  hi : i ∈ s  ⊢ ∑ a1 ∈ image f s, (v i * if a1 = f i then 1 else 0) * g a1 = v i * g (f i)
    simp [mem_image_of_mem f hi]
  simp only [mul_sub, sum_sub_distrib, sum_sum_inner]
  --> ⊢ 0 ≤ (∑ x ∈ s, ∑ x_1 ∈ s, v x * v x_1 * if f x = f x_1 then 1 else 0) - ‖∑ i ∈ s, v i • E (f i)‖ ^ 2
  simp only [mul_assoc, ← mul_sum, ← hc, ← k]
  --> ⊢ 0 ≤ ∑ e ∈ image f s, c e * c e - ‖∑ i ∈ s, v i • E (f i)‖ ^ 2
  generalize hu : ∑ i ∈ s, v i • E (f i) = u
  --> u : D;  hu : ∑ i ∈ s, v i • E (f i) = u  ⊢ 0 ≤ ∑ e ∈ image f s, c e * c e - ‖u‖ ^ 2
  have a := congrArg (⟪·, u⟫) hu
  --> a : ⟪∑ i ∈ s, v i • E (f i), u⟫ = ⟪u, u⟫
  simp only [sum_inner, real_inner_smul_left, real_inner_self_eq_norm_sq, ← k (⟪E ·, u⟫)] at a
  --> a : ∑ e ∈ image f s, c e * ⟪E e, u⟫ = ‖u‖ ^ 2
  have b := sum_le_sum (s := s.image f) fun e _ => two_mul_le_add_sq (c e) ⟪E e, u⟫
  --> b : ∑ i ∈ image f s, 2 * c i * ⟪E i, u⟫ ≤ ∑ i ∈ image f s, (c i ^ 2 + ⟪E i, u⟫ ^ 2)
  simp only [mul_assoc, ← mul_sum, sum_add_distrib, sq (c _)] at b
  --> b : 2 * ∑ i ∈ image f s, c i * ⟪E i, u⟫ ≤ ∑ x ∈ image f s, c x * c x + ∑ x ∈ image f s, ⟪E x, u⟫ ^ 2
  linarith [h (s.image f) u]

/-- A Bessel family can be completed to a tight frame for finitely many vectors. -/
theorem exists_frame (s : Finset ι) (h : Bessel E) {T : Set D} (hT : T.Finite) : ∃ (n : ℕ) (u : Fin n → D),
    (∀ g, ∑ i ∈ s, ⟪E i, g⟫ ^ 2 + ∑ t, ⟪u t, g⟫ ^ 2 ≤ ‖g‖ ^ 2) ∧ ∀ g ∈ T, ∑ i ∈ s, ⟪E i, g⟫ • E i + ∑ t, ⟪u t, g⟫ • u t = g := by
  induction T, hT using Set.Finite.induction_on with
  --> ⊢ ∃ n u, … ∧ ∀ g ∈ ∅, …
  | empty => exact ⟨0, ![], by simpa using h s, by simp⟩
  | @insert g T _ _ ih =>
  --> g : D;  a✝ : g ∉ T
  --> ih : ∃ n u, (∀ (g : D), ∑ i ∈ s, ⟪E i, g⟫ ^ 2 + ∑ t, ⟪u t, g⟫ ^ 2 ≤ ‖g‖ ^ 2) ∧ ∀ g ∈ T, ∑ i ∈ s, ⟪E i, g⟫ • E i + ∑ t, ⟪u t, g⟫ • u t = g
  --> ⊢ ∃ n u, … ∧ ∀ g_1 ∈ insert g T, ∑ i ∈ s, ⟪E i, g_1⟫ • E i + ∑ t, ⟪u t, g_1⟫ • u t = g_1
  obtain ⟨n, u, a, b⟩ := ih
  --> n : ℕ;  u : Fin n → D;  a : ∀ (g : D), ∑ i ∈ s, ⟪E i, g⟫ ^ 2 + ∑ t, ⟪u t, g⟫ ^ 2 ≤ ‖g‖ ^ 2
  --> b : ∀ g ∈ T, ∑ i ∈ s, ⟪E i, g⟫ • E i + ∑ t, ⟪u t, g⟫ • u t = g
  obtain ⟨R, hR⟩ : ∃ R : D →ₗ[ℝ] D, ∀ g, R g = g - (∑ i ∈ s, ⟪E i, g⟫ • E i + ∑ t, ⟪u t, g⟫ • u t) :=
    ⟨.id - (∑ i ∈ s, (innerₗ D (E i)).smulRight (E i) + ∑ t, (innerₗ D (u t)).smulRight (u t)), by simp⟩
  have e (f g : D) : ⟪R f, g⟫ = ⟪f, g⟫ - (∑ i ∈ s, ⟪E i, f⟫ * ⟪E i, g⟫ + ∑ t, ⟪u t, f⟫ * ⟪u t, g⟫) := by
    simp only [hR, inner_sub_left, inner_add_left, sum_inner, real_inner_smul_left]
  have sy (f g : D) : ⟪R f, g⟫ = ⟪R g, f⟫ := by simp only [e, mul_comm, real_inner_comm f g]
  have pos (f : D) : 0 ≤ ⟪R f, f⟫ := by simpa [e, ← sq] using a f
  have cs (f : D) : ⟪R g, f⟫ ^ 2 ≤ ⟪R g, g⟫ * ⟪R f, f⟫ := by
    have := discrim_le_zero (a := ⟪R g, g⟫) (b := 2 * ⟪R g, f⟫) (c := ⟪R f, f⟫) fun x => (pos (x • g + f)).trans_eq (by
      --> x : ℝ  ⊢ ⟪R (x • g + f), x • g + f⟫ = ⟪R g, g⟫ * (x * x) + 2 * ⟪R g, f⟫ * x + ⟪R f, f⟫
      simp only [map_add, map_smul, inner_add_left, inner_add_right, real_inner_smul_left, real_inner_smul_right, sy f g]; /-> ⊢ x * (x * ⟪R g, g⟫) + x * ⟪R g, f⟫ + (x * ⟪R g, f⟫ + ⟪R f, f⟫) = … -/ ring)
    --> this : discrim ⟪R g, g⟫ (2 * ⟪R g, f⟫) ⟪R f, f⟫ ≤ 0
    rw [discrim] at this; /-> this : (2 * ⟪R g, f⟫) ^ 2 - 4 * ⟪R g, g⟫ * ⟪R f, f⟫ ≤ 0 -/ linarith
  refine ⟨n + 1, Fin.cons (√⟪R g, g⟫⁻¹ • R g) u, fun f => ?_, fun f hf => ?_⟩ <;>
    simp only [Fin.sum_univ_succ, Fin.cons_zero, Fin.cons_succ, real_inner_smul_left]
  --> f : D  ⊢ ∑ i ∈ s, ⟪E i, f⟫ ^ 2 + ((√⟪R g, g⟫⁻¹ * ⟪R g, f⟫) ^ 2 + ∑ x, ⟪u x, f⟫ ^ 2) ≤ ‖f‖ ^ 2
  · grw [mul_pow, Real.sq_sqrt (inv_nonneg.2 (pos g)), inv_mul_le_of_le_mul₀ (pos g) (pos f) (cs f), e]
    --> ⊢ ∑ i ∈ s, ⟪E i, f⟫ ^ 2 + (⟪f, f⟫ - (∑ i ∈ s, ⟪E i, f⟫ * ⟪E i, f⟫ + ∑ t, ⟪u t, f⟫ * ⟪u t, f⟫) + ∑ x, ⟪u x, f⟫ ^ 2) ≤ ‖f‖ ^ 2
    simp only [← sq, real_inner_self_eq_norm_sq]; /-> ⊢ ∑ i ∈ s, ⟪E i, f⟫ ^ 2 + (‖f‖ ^ 2 - (∑ i ∈ s, ⟪E i, f⟫ ^ 2 + ∑ x, ⟪u x, f⟫ ^ 2) + ∑ x, ⟪u x, f⟫ ^ 2) ≤ ‖f‖ ^ 2 -/ linarith
  --> f : D;  hf : f ∈ insert g T
  --> ⊢ ∑ i ∈ s, ⟪E i, f⟫ • E i + ((√⟪R g, g⟫⁻¹ * ⟪R g, f⟫) • √⟪R g, g⟫⁻¹ • R g + ∑ x, ⟪u x, f⟫ • u x) = f
  suffices (⟪R g, g⟫⁻¹ * ⟪R g, f⟫) • R g = R f by
    --> this : (⟪R g, g⟫⁻¹ * ⟪R g, f⟫) • R g = R f
    rw [smul_smul, mul_right_comm, Real.mul_self_sqrt (inv_nonneg.2 (pos g)), this, hR]; /-> ⊢ ∑ i ∈ s, ⟪E i, f⟫ • E i + (f - (∑ i ∈ s, ⟪E i, f⟫ • E i + ∑ t, ⟪u t, f⟫ • u t) + ∑ x, ⟪u x, f⟫ • u x) = f -/ abel
  rcases hf with rfl | hf
  --> a✝ : f ∉ T;  cs : ∀ (f_1 : D), ⟪R f, f_1⟫ ^ 2 ≤ ⟪R f, f⟫ * ⟪R f_1, f_1⟫
  --> ⊢ (⟪R f, f⟫⁻¹ * ⟪R f, f⟫) • R f = R f
  · by_cases k : ⟪R f, f⟫ = 0
    --> k : ⟪R f, f⟫ = 0
    · rw [show R f = 0 by simpa [k] using cs (R f), smul_zero]
    --> k : ¬⟪R f, f⟫ = 0
    · simp [k]
  --> hf : f ∈ T
  · simp [sy g f, hR f, b f hf]

/-- The projection on `n` phonons. -/
def pz (n : ℤ) : Fock D →ₗ[ℝ] Fock D := fN fun k => if k = n then 1 else 0

variable (n : ℤ) (φ ψ : Fock D)

@[simp] theorem pz_nat (n : ℕ) : (pz n : Fock D →ₗ[ℝ] Fock D) = proj n := by simp [pz, proj]

theorem pz_neg (h : n < 0) : pz n φ = 0 := by simp [pz, show ∀ k : ℕ, k ≠ n by omega]

theorem pz_cre (f : D) : pz n (cre f φ) = cre f (pz (n - 1) φ) := by simp [pz, eq_sub_iff_add_eq]

theorem ann_pz (f : D) : ann f (pz n φ) = pz (n - 1) (ann f φ) := by simp [pz, eq_sub_iff_add_eq]

theorem inner_pz_comm : ⟪φ, pz n ψ⟫ = ⟪ψ, pz n φ⟫ := by rw [real_inner_comm, pz, inner_fN_left]

theorem inner_pz_pz : ⟪pz n φ, pz n ψ⟫ = ⟪φ, pz n ψ⟫ := by simp +contextual [pz, inner_fN_left, fN_fN]

theorem pz_num : pz n (num φ) = (n : ℝ) • pz n φ := by
  rcases n with n | n
  --> n : ℕ  ⊢ (pz (Int.ofNat n)) (num φ) = ↑(Int.ofNat n) • (pz (Int.ofNat n)) φ
  · simp
  --> n : ℕ  ⊢ (pz (Int.negSucc n)) (num φ) = ↑(Int.negSucc n) • (pz (Int.negSucc n)) φ
  · simp [pz_neg _ _ (Int.negSucc_lt_zero n)]

theorem Bessel.rest (h : Bessel E) (s : Finset ι) {T : Set D} (hT : T.Finite) : ∃ (k : ℕ) (u : Fin k → D),
    ∀ (n : ℤ) φ ψ, IsOver T ψ → n * ⟪φ, pz n ψ⟫ - ∑ i ∈ s, ⟪ann (E i) φ, pz (n - 1) (ann (E i) ψ)⟫ =
      ∑ t, ⟪ann (u t) φ, pz (n - 1) (ann (u t) ψ)⟫ := by
  obtain ⟨k, u, -, e⟩ := exists_frame s h hT
  --> k : ℕ;  u : Fin k → D;  e : ∀ g ∈ T, ∑ i ∈ s, ⟪E i, g⟫ • E i + ∑ t, ⟪u t, g⟫ • u t = g
  refine ⟨k, u, fun n φ ψ o => sub_eq_of_eq_add' ?_⟩
  --> n : ℤ;  φ ψ : Fock D;  o : IsOver T ψ  ⊢ ↑n * ⟪φ, (pz n) ψ⟫ = … + …
  have := o.dΓ_eq_sum (e := Sum.elim (fun i : s => E i) u) (by simpa [← sum_attach s] using e) .id
  --> this : (dΓ LinearMap.id) ψ = ∑ i, (cre (LinearMap.id (Sum.elim (fun i => E ↑i) u i))) ((ann (Sum.elim (fun i => E ↑i) u i)) ψ)
  simpa [← sum_attach s, pz_num, pz_cre, inner_smul_right, inner_add_right, inner_sum, inner_cre_right] using
    congrArg (⟪φ, pz n ·⟫) this

def lo (c : ℕ) (f : D) : Fock D →ₗ[ℝ] Fock D := if c % 2 = 1 then ann f else .id

/-- `⟪a†(E e)ᶜ χ, a†(E e')ᶜ' χ'⟫` in the sector `n`, ordered normally as if the modes were orthonormal. -/
theorem Bessel.gram [DecidableEq ι] {κ : Type} (h : Bessel E) (c : κ → ℕ) (e : κ → ι) (χ : κ → Fock D) : PSD fun i j =>
    ⟪lo (c j) (E (e j)) (χ i), pz (n - (c i % 2 + c j % 2 : ℕ)) (lo (c i) (E (e i)) (χ j))⟫ +
      if c i % 2 = 1 ∧ c j % 2 = 1 ∧ e i = e j then ⟪χ i, pz (n - 1) (χ j)⟫ else 0 := by
  refine ((psd_inner fun i => pz n (if c i % 2 = 1 then cre (E (e i)) (χ i) else χ i)).add
    ((h.psd.comp e).mul_inner fun i => pz (n - 1) (if c i % 2 = 1 then χ i else 0))).congr fun i j => ?_
  --> i j : κ
  --> ⊢ (… + …) = ⟪(pz n) (if c i % 2 = 1 then (cre (E (e i))) (χ i) else χ i), (pz n) (if c j % 2 = 1 then (cre (E (e j))) (χ j) else χ j)⟫ + ((if e i = e j then 1 else 0) - ⟪E (e i), E (e j)⟫) * ⟪(pz (n - 1)) (if c i % 2 = 1 then χ i else 0), (pz (n - 1)) (if c j % 2 = 1 then χ j else 0)⟫
  rcases (c i).mod_two_eq_zero_or_one with a | a <;> rcases (c j).mod_two_eq_zero_or_one with b | b <;>
    simp only [inner_pz_pz, a, b, lo] <;>
    simp [pz_cre, inner_cre_left, inner_cre_right, ann_pz, inner_add_left, real_inner_smul_left, real_inner_comm (E (e i))]
  --> a : c i % 2 = 1;  b : c j % 2 = 1
  --> ⊢ (⟪(ann (E (e j))) (χ i), (pz (n - 2)) ((ann (E (e i))) (χ j))⟫ + if e i = e j then ⟪χ i, (pz (n - 1)) (χ j)⟫ else 0) = ⟪(ann (E (e j))) (χ i), (pz (n - 1 - 1)) ((ann (E (e i))) (χ j))⟫ + ⟪E (e i), E (e j)⟫ * ⟪χ i, (pz (n - 1)) (χ j)⟫ + … * ⟪χ i, (pz (n - 1)) (χ j)⟫
  split_ifs <;> ring

end
end Gap
end

section -- Gap.Moment
/-! The moments of a state, their linear relations, and their positivity. -/

namespace Gap
open Finset Fock SU2
open scoped RealInnerProductSpace
noncomputable section
set_option maxHeartbeats 400000

/-- The letter of multiplet `e = 6a + l`, on the side `s`. -/
def ltr (e s : ℕ) : ℕ := 2 *ₙ e +ₙ 12 +ₙ s %ₙ 2

theorem ltr_eq (e s : ℕ) : ltr e s = 2 * e + 12 + s % 2 := rfl
@[simp] theorem sp_ltr (e s : ℕ) : sp (ltr e s) = e % 6 := by rw [sp_eq, ltr_eq]; /-> ⊢ (2 * e + 12 + s % 2) / 2 % 6 = e % 6 -/ omega
@[simp] theorem cj_ltr (e s : ℕ) : cj (ltr e s) = ltr e (s + 1) := by simp only [cj_eq, ltr_eq]; /-> ⊢ 2 * e + 12 + s % 2 + 1 - 2 * ((2 * e + 12 + s % 2) % 2) - (1 - (2 * e + 12 + s % 2)) = 2 * e + 12 + (s + 1) % 2 -/ omega

/-- A multiplet with the coefficient `(-1)^s q / 2^24`. -/
structure Part where (e s q : ℕ)

def Part.c (t : Part) : ℝ := (-1) ^ t.s * t.q / 16777216

namespace Mom
variable (M : Mom) (n : ℤ)

def gram (x y z w L : ℕ) : ℝ := M.Θ (n - (x % 2 + z % 2 : ℕ)) (cj x) (cj y) z w L +
  if x = z ∧ x % 2 = 1 then del (sp x) (sp y) L ^ 2 * M.Θ (n - 1) 0 0 (cj y) w 0 else 0

def rest (S : ℕ → Bool) (x z : ℕ) : ℝ := n * M.Θ n 0 0 x z 0 -
  ∑ e ∈ range 120 with S e, (2 * (e % 6 : ℕ) + 1) * M.Θ (n - 1) (ltr e 1) (ltr e 0) x z 0

def bessel (S : ℕ → Bool) (x z : ℕ) : ℝ :=
  M.rest (n - (x % 2 + z % 2 : ℕ)) S (cj x) z + if x = z ∧ x % 2 = 1 then M.rest (n - 1) S 0 0 else 0

def der (ks : List Part) (x y z : ℕ) (f : ℕ → ℝ) : ℝ :=
  (ks.map fun t => (-1) ^ x * t.c * (f (t.e % 6) * (del 1 (sp x) (t.e % 6) ^ 2 * M.Θ n 0 (ltr t.e x) y z (t.e % 6)))).sum

structure Valid (dom : ℕ → Bool) (ks : ℕ → List Part) : Prop where
  gram n L (x y : ℕ → ℕ) : (∀ i, x i % 2 = 0 ∨ 12 ≤ x i) → (∀ i, y i % 2 = 0) →
    PSD fun i j => M.gram n (x i) (y i) (x j) (y j) L
  bessel n S (x : ℕ → ℕ) : (∀ i, x i % 2 = 0 ∨ 12 ≤ x i) → PSD fun i j => M.bessel n S (x i) (x j)
  rel n {x y z} L : dom x → dom y → dom z → M.Θ n 2 x y z L = M.Θ n 3 x y z L +
    M.der n (ks x) x y z (if · = L then 1 else 0) + M.der n (ks y) y x z (rw6 1 (sp x) (sp y) (sp z) L) +
    M.der n (ks z) z x y ((-1) ^ (sp y + sp z + L) * rw6 1 (sp x) (sp z) (sp y) L ·)

end Mom

variable {D : Type} [NormedAddCommGroup D] [InnerProductSpace ℝ D] (E : ℕ × ℕ → D) (η : Fock D)

def act (x m : ℕ) : Fock D →ₗ[ℝ] Fock D := if x % 2 = 0 ∧ 12 ≤ x then ann (E (x / 2 - 6, m)) else .id

def tag (x m : ℕ) : ℕ := if x = 2 then m + 1 else 0

theorem act_comm (x i y j : ℕ) : act E x i (act E y j η) = act E y j (act E x i η) := by
  unfold act; /-> ⊢ (if x % 2 = 0 ∧ 12 ≤ x then ann (E (x / 2 - 6, i)) else LinearMap.id) ((if y % 2 = 0 ∧ 12 ≤ y then ann (E (y / 2 - 6, j)) else LinearMap.id) η) = (if y % 2 = 0 ∧ 12 ≤ y then ann (E (y / 2 - 6, j)) else LinearMap.id) ((if x % 2 = 0 ∧ 12 ≤ x then ann (E (x / 2 - 6, i)) else LinearMap.id) η) -/ split_ifs <;> simp [ann_comm]

@[simp] theorem act_small {x m : ℕ} (h : x < 12) : act E x m = .id := if_neg (by omega)

@[simp] theorem act_ltr (e s m : ℕ) : act E (ltr e s) m = if s % 2 = 0 then ann (E (e, m)) else .id := by
  rw [act, ltr_eq]; /-> ⊢ (if (2 * e + 12 + s % 2) % 2 = 0 ∧ 12 ≤ 2 * e + 12 + s % 2 then ann (E ((2 * e + 12 + s % 2) / 2 - 6, m)) else LinearMap.id) = … -/ exact if_congr (by omega) (by congr; omega) rfl

@[simp] theorem tag_large {x m : ℕ} (h : x ≠ 2) : tag x m = 0 := if_neg h
@[simp] theorem tag_two (m : ℕ) : tag 2 m = m + 1 := rfl
@[simp] theorem tag_ltr (e s m : ℕ) : tag (ltr e s) m = 0 := if_neg (by rw [ltr_eq]; /-> ⊢ ¬2 * e + 12 + s % 2 = 2 -/ omega)
@[simp] theorem cj_two : cj 2 = 3 ∧ cj 3 = 2 ∧ sp 2 = 1 ∧ sp 3 = 1 := by decide

theorem act_cj {x : ℕ} (h : x % 2 = 0 ∨ 12 ≤ x) (m : ℕ) : act E (cj x) m = lo x (E (x / 2 - 6, m)) ∧ tag (cj x) m = 0 := by
  rw [act, cj_div, cj_eq]; /-> ⊢ (if (x + 1 - 2 * (x % 2) - (1 - x)) % 2 = 0 ∧ 12 ≤ x + 1 - 2 * (x % 2) - (1 - x) then ann (E (x / 2 - 6, m)) else LinearMap.id) = lo x (E (x / 2 - 6, m)) ∧ tag (x + 1 - 2 * (x % 2) - (1 - x)) m = 0 -/ exact ⟨if_congr (by omega) rfl rfl, if_neg (by omega)⟩

theorem act_cj_cj (x m : ℕ) : act E (cj (cj x)) m = act E x m ∧ tag (cj (cj x)) m = tag x m := by
  obtain rfl | h : x = 1 ∨ cj (cj x) = x := by simp only [cj_eq]; /-> ⊢ x = 1 ∨ x + 1 - 2 * (x % 2) - (1 - x) + 1 - 2 * ((x + 1 - 2 * (x % 2) - (1 - x)) % 2) - (1 - (x + 1 - 2 * (x % 2) - (1 - x))) = x -/ omega
  --> ⊢ act E (cj (cj 1)) m = act E 1 m ∧ tag (cj (cj 1)) m = tag 1 m
  · simp [cj_eq]
  · simp [h]

theorem act_lo (x i c : ℕ) (f : D) : act E x i (lo c f η) = lo c f (act E x i η) := by
  unfold act lo; /-> ⊢ (if x % 2 = 0 ∧ 12 ≤ x then ann (E (x / 2 - 6, i)) else LinearMap.id) ((if c % 2 = 1 then ann f else LinearMap.id) η) = (if c % 2 = 1 then ann f else LinearMap.id) ((if x % 2 = 0 ∧ 12 ≤ x then ann (E (x / 2 - 6, i)) else LinearMap.id) η) -/ split_ifs <;> simp [ann_comm]

theorem ann_lo (c : ℕ) (f g : D) : ann g (lo c f η) = lo c f (ann g η) := by unfold lo; /-> ⊢ (ann g) ((if c % 2 = 1 then ann f else LinearMap.id) η) = (if c % 2 = 1 then ann f else LinearMap.id) ((ann g) η) -/ split_ifs <;> simp [ann_comm]

variable [OneBody D]

def base (t : ℕ) : Fock D := if t = 0 then η else dΓ (mom (Fin.ofNat 3 (t - 1))) η

@[simp] theorem base_zero : base η 0 = η := if_pos rfl
@[simp] theorem base_succ (j : Fin 3) : base η (j + 1) = dΓ (mom j) η := by simp [base]

def ket (x y z w i j k l : ℕ) : Fock D :=
  act E x i (act E y j (act E z k (act E w l (base η (tag x i + tag y j + (tag z k + tag w l))))))

def cart (n : ℤ) (x y z w i j k l : ℕ) : ℝ := ⟪ket E η (cj x) (cj y) (cj z) (cj w) i j k l, pz n (ket E η x y z w i j k l)⟫

def moment (n : ℤ) (x y z w L : ℕ) : ℝ := red (sp x) (sp y) (sp z) (sp w) L (cart E η n x y z w)

variable {E η}

theorem ket_ind (p : Fock D → Prop) (h0 : ∀ t, p (base η t)) (h : ∀ f φ, p φ → p (ann f φ)) (x y z w i j k l : ℕ) :
    p (ket E η x y z w i j k l) := by
  have e {x i φ} (k : p φ) : p (act E x i φ) := by unfold act; split_ifs; /-> h✝ : x % 2 = 0 ∧ 12 ≤ x  ⊢ p ((ann (E (x / 2 - 6, i))) φ) -/ exacts [h _ _ k, k]
  exact e (e (e (e (h0 _))))

theorem few_ket {d : ℕ} (h : Few d η) (x y z w i j k l : ℕ) : Few d (ket E η x y z w i j k l) :=
  ket_ind _ (fun t n k => by unfold base; split_ifs <;> simp [h n k]) (fun f φ h n k => by simp [h _ k.step]) ..

variable (E) in
def moments {d : ℕ} (h0 : ⟪vac, η⟫ = 0) (h : Few d η) : Mom where
  Θ := moment E η
  d := d + 3
  swap n x y z w L := red_swap.trans (congrArg _ (red_congr fun i _ j _ k _ l _ => by
    --> ⊢ cart E η n x y z w j i k l = cart E η n y x z w i j k l
    simp only [cart, ket, act_comm E _ _ i _ j, add_comm (tag _ i)]))
  pairs n x y z w L := red_pairs.trans (red_congr fun i _ j _ k _ l _ => by
    --> ⊢ cart E η n x y z w k l i j = cart E η n z w x y i j k l
    simp only [cart, ket, act_comm E _ _ _ _ i, act_comm E _ _ l _ j, act_comm E _ _ k _ j, add_comm (tag _ i + _)])
  conj n x y z w L := by
    --> ⊢ moment E η n (cj x) (cj y) (cj z) (cj w) L = moment E η n x y z w L
    simp only [moment, sp_cj]
    --> ⊢ red (sp x) (sp y) (sp z) (sp w) L (cart E η n (cj x) (cj y) (cj z) (cj w)) = red (sp x) (sp y) (sp z) (sp w) L (cart E η n x y z w)
    exact red_congr fun _ _ _ _ _ _ _ _ => (inner_pz_comm ..).trans (by simp only [cart, ket, act_cj_cj E])
  recouple n x y z w L := (red_recouple (by simp only [sp_eq]; omega)).trans (sum_congr rfl fun J _ =>
    congrArg _ (red_congr fun i _ j _ k _ l _ => by simp only [cart, ket, act_comm E _ _ j _ k, add_add_add_comm _ (tag _ j)]))
  tri := red_tri
  dead k := by
    --> ⊢ moment E η 0 x✝ y✝ z✝ w✝ L✝ = 0
    have a {x} (h : noCre x) (m) : act E (cj x) m = .id := if_neg (by
      --> x : ℕ;  h : noCre x = true;  m : ℕ  ⊢ ¬(cj x % 2 = 0 ∧ 12 ≤ cj x)
      rcases x.mod_two_eq_zero_or_one with e | e <;> simp [noCre, e] at h <;> rw [cj_eq] <;> omega)
    have b (t) : proj 0 (base η t) = 0 := by unfold base; /-> ⊢ (proj 0) (if t = 0 then η else (dΓ (mom (Fin.ofNat 3 (t - 1)))) η) = 0 -/ split_ifs <;> simp [proj_zero_eq η, h0]
    simp [moment, red, cart, ket, a, k, show pz (D := D) 0 = _ from pz_nat 0, ← inner_proj_left, b]
  supp {n x y z w L} k := by
    --> ⊢ moment E η n x y z w L = 0
    suffices ∀ φ : Fock D, Few d φ → pz n φ = 0 by simp [moment, red, cart, this _ (few_ket h _ _ _ _ _ _ _ _)]
    rcases n with n | n
    --> n : ℕ;  k : Int.ofNat n < 0 ∨ ↑(d + 3) ≤ Int.ofNat n + 3
    --> ⊢ ∀ (φ : Fock D), Few d φ → (pz (Int.ofNat n)) φ = 0
    · exact fun φ e => by simpa using e n (by simp at k; /-> φ : Fock D;  e : Few d φ;  k : ↑n < 0 ∨ d ≤ n  ⊢ d ≤ n -/ omega)
    --> n : ℕ;  k : Int.negSucc n < 0 ∨ ↑(d + 3) ≤ Int.negSucc n + 3
    --> ⊢ ∀ (φ : Fock D), Few d φ → (pz (Int.negSucc n)) φ = 0
    · exact fun φ _ => pz_neg _ _ (Int.negSucc_lt_zero n)

theorem moment_scalar (n : ℤ) (x y z w : ℕ) (h : sp y = sp x) : (2 * sp x + 1) * moment E η n x y z w 0 =
    ∑ k ∈ ms (sp z), ∑ l ∈ ms (sp w), tt (sp z) (sp w) 0 k l 0 * ∑ i ∈ ms (sp x), cart E η n x y z w i i k l := by
  simp only [moment, red, h, ms_zero, sum_singleton, tt_zero (sp x), mul_assoc, ← mul_sum]
  --> ⊢ (2 * ↑(sp x) + 1) * ∑ x_1 ∈ ms (sp x), ∑ x_2 ∈ ms (sp x), kd (sp x) (sp x) x_1 x_2 * ((2 * ↑(sp x) + 1)⁻¹ * ∑ i ∈ ms (sp z), ∑ i_1 ∈ ms (sp w), tt (sp z) (sp w) 0 i i_1 0 * cart E η n x y z w x_1 x_2 i i_1) = …
  simp +contextual only [sum_kd_mul]
  --> ⊢ (2 * ↑(sp x) + 1) * ∑ x_1 ∈ ms (sp x), (2 * ↑(sp x) + 1)⁻¹ * ∑ i ∈ ms (sp z), ∑ i_1 ∈ ms (sp w), tt (sp z) (sp w) 0 i i_1 0 * cart E η n x y z w x_1 x_1 i i_1 = …
  rw [← mul_sum, mul_inv_cancel_left₀ (by positivity)]; /-> ⊢ ∑ i ∈ ms (sp x), ∑ i_1 ∈ ms (sp z), ∑ i_2 ∈ ms (sp w), tt (sp z) (sp w) 0 i_1 i_2 0 * cart E η n x y z w i i i_1 i_2 = … -/ sum_ring

theorem moment_pair (n : ℤ) {z w L : ℕ} (h : sp z = L) (h' : sp w = L) :
    (2 * L + 1) * moment E η n 0 0 z w 0 = ∑ k ∈ ms L, cart E η n 0 0 z w 0 0 k k := by
  rw [moment, h, h', red_scalar, mul_div_cancel₀ _ (by positivity)]; /-> ⊢ (∑ i ∈ ms (sp 0), ∑ k ∈ ms L, cart E η n 0 0 z w i i k k) / (2 * ↑(sp 0) + 1) = … -/ simp

variable (E) in
/-- `k` times the multiplet of the letter `x` is the combination `ks`. -/
def Closed (x : ℕ) (ks : List Part) : Prop := x = 0 ∧ ks = [] ∨ ∃ e s, x = ltr e s ∧ ∀ (q : Fin 3) m,
  mom q (E (e, m)) = (ks.map fun t => t.c • ∑ n ∈ ms (t.e % 6), tt 1 (e % 6) (t.e % 6) q m n • E (t.e, n)).sum

theorem Closed.tag_eq {x ks} (h : Closed E x ks) (m : ℕ) : tag x m = 0 ∧ tag (cj x) m = 0 := by
  obtain ⟨rfl, -⟩ | ⟨e, s, rfl, -⟩ := h <;> simp

theorem Closed.comm {x ks} (h : Closed E x ks) (A B : Fock D →ₗ[ℝ] Fock D) (q : Fin 3) (m : ℕ) (φ ψ : Fock D) :
    ⟪A (act E (cj x) m φ), B (act E x m (dΓ (mom q) ψ))⟫ - ⟪A (act E (cj x) m (dΓ (mom q) φ)), B (act E x m ψ)⟫ =
    ⟪A (act E (cj x) m φ), B (dΓ (mom q) (act E x m ψ))⟫ - ⟪A (dΓ (mom q) (act E (cj x) m φ)), B (act E x m ψ)⟫ +
    (ks.map fun t => (-1) ^ x * t.c * ∑ n ∈ ms (t.e % 6), tt 1 (sp x) (t.e % 6) q m n *
      ⟪A (act E (cj (ltr t.e x)) n φ), B (act E (ltr t.e x) n ψ)⟫).sum := by
  obtain ⟨rfl, rfl⟩ | ⟨e, s, rfl, h⟩ := h
  --> ⊢ ⟪A ((act E (cj 0) m) φ), B ((act E 0 m) ((dΓ (mom q)) ψ))⟫ - ⟪A ((act E (cj 0) m) ((dΓ (mom q)) φ)), B ((act E 0 m) ψ)⟫ = ⟪A ((act E (cj 0) m) φ), B ((dΓ (mom q)) ((act E 0 m) ψ))⟫ - ⟪A ((dΓ (mom q)) ((act E (cj 0) m) φ)), B ((act E 0 m) ψ)⟫ + (List.map (fun t => (-1) ^ 0 * t.c * ∑ n ∈ ms (t.e % 6), tt 1 (sp 0) (t.e % 6) (↑q) m n * ⟪A ((act E (cj (ltr t.e 0)) n) φ), B ((act E (ltr t.e 0) n) ψ)⟫) []).sum
  · simp
  --> e s : ℕ
  --> h : ∀ (q : Fin 3) (m : ℕ), (mom q) (E (e, m)) = (List.map (fun t => t.c • ∑ n ∈ ms (t.e % 6), tt 1 (e % 6) (t.e % 6) (↑q) m n • E (t.e, n)) ks).sum
  --> ⊢ (long)
  have a : ltr e s % 2 = s % 2 := by rw [ltr_eq]; /-> ⊢ (2 * e + 12 + s % 2) % 2 = s % 2 -/ omega
  simp only [cj_ltr, act_ltr, sp_ltr, Nat.succ_mod_two_eq_zero_iff, neg_one_pow_eq_pow_mod_two (ltr e s), a, ← Fin.sum_univ_fun_getElem] at h ⊢
  --> h : ∀ (q : Fin 3) (m : ℕ), (mom q) (E (e, m)) = ∑ i, ks[↑i].c • ∑ n ∈ ms (ks[↑i].e % 6), tt 1 (e % 6) (ks[↑i].e % 6) (↑q) m n • E (ks[↑i].e, n)
  --> ⊢ (long)
  rcases s.mod_two_eq_zero_or_one with k | k <;>
    simp only [k, if_true, zero_ne_one, one_ne_zero, if_false, LinearMap.id_apply, ann_P, h, ann_sum, ann_smul,
      map_add, map_sum, map_smul, inner_add_left, inner_add_right, sum_inner, inner_sum, real_inner_smul_left, real_inner_smul_right,
      mul_assoc, ← mul_sum] <;> ring

theorem PSD.scalar {κ : Type} {M : κ × ℕ → κ × ℕ → ℝ} (h : PSD M) (x : κ → ℕ) :
    PSD fun a b => ∑ k ∈ ms (sp (x a)), ∑ l ∈ ms (sp (x b)), tt (sp (x a)) (sp (x b)) 0 k l 0 * M (a, k) (b, l) := by
  refine (PSD.sum ((range 6).sigma ms) fun p => h.combine (fun a => ms (sp (x a))) (·, ·)
    fun a k => kd (sp (x a)) p.1 k p.2 / sd p.1).congr fun a b => .symm ?_
  --> a b : κ
  --> ⊢ ∑ k ∈ (range 6).sigma ms, ∑ p ∈ ms (sp (x a)), ∑ q ∈ ms (sp (x b)), kd (sp (x a)) k.fst p k.snd / sd k.fst * (kd (sp (x b)) k.fst q k.snd / sd k.fst) * M (a, p) (b, q) = …
  rw [sum_comm]; sum_pull k hk; rw [sum_comm]; sum_pull l _
  --> k : ℕ;  hk : k ∈ ms (sp (x a));  l : ℕ;  x✝ : l ∈ ms (sp (x b))
  --> ⊢ ∑ x_1 ∈ (range 6).sigma ms, kd (sp (x a)) x_1.fst k x_1.snd / sd x_1.fst * (kd (sp (x b)) x_1.fst l x_1.snd / sd x_1.fst) * M (a, k) (b, l) = …
  rw [← sum_mul, sum_sigma, sum_eq_single_of_mem _ (mem_range.2 (sp_lt (x a))) fun _ _ e => by simp [kd_ne e.symm]]
  --> ⊢ (∑ s ∈ ms (sp (x a)), kd (sp (x a)) ⟨sp (x a), s⟩.fst k ⟨sp (x a), s⟩.snd / sd ⟨sp (x a), s⟩.fst * (kd (sp (x b)) ⟨sp (x a), s⟩.fst l ⟨sp (x a), s⟩.snd / sd ⟨sp (x a), s⟩.fst)) * M (a, k) (b, l) = …
  simp only [div_mul_div_comm, ← sum_div, sum_kd_mul hk, sd_mul_self, tt_zero, kd_comm _ _ l, div_eq_mul_inv (kd _ _ k l)]

variable (hE : Bessel E) {d : ℕ} (h0 : ⟪vac, η⟫ = 0) (hd : Few d η)
include hE

theorem moments_gram (n L) (x y : ℕ → ℕ) (hx : ∀ i, x i % 2 = 0 ∨ 12 ≤ x i) (hy : ∀ i, y i % 2 = 0) :
    PSD fun i j => (moments E h0 hd).gram n (x i) (y i) (x j) (y j) L := by
  refine ((hE.gram n (κ := ℕ × ℕ × ℕ) (x ·.1) (fun p => (x p.1 / 2 - 6, p.2.1)) fun p => ket E η (x p.1) (y p.1) 0 0 p.2.1 p.2.2 0 0).red
    (sp <| x ·) (sp <| y ·) (·, ·, ·) L).congr fun a b => ?_
  --> a b : ℕ  ⊢ (long)
  have e (i m : ℕ) : act E (cj (y i)) m = .id ∧ tag (cj (y i)) m = 0 := by simpa [lo, hy] using act_cj E (.inl (hy i)) m
  simp only [red_add, Mom.gram, moments, moment, sp_cj, sp_zero]
  refine congrArg₂ _ (red_congr fun _ _ _ _ _ _ _ _ => ?_) ?_
  --> x✝⁶ : x✝⁷ ∈ ms (sp (x a));  x✝⁴ : x✝⁵ ∈ ms (sp (y a));  x✝² : x✝³ ∈ ms (sp (x b))
  --> x✝ : x✝¹ ∈ ms (sp (y b))
  --> ⊢ cart E η (n - ↑(x a % 2 + x b % 2)) (cj (x a)) (cj (y a)) (x b) (y b) x✝⁷ x✝⁵ x✝³ x✝¹ = ⟪(lo (x b) (E (x b / 2 - 6, x✝³))) (ket E η (x a) (y a) 0 0 x✝⁷ x✝⁵ 0 0), (pz (n - ↑(x a % 2 + x b % 2))) ((lo (x a) (E (x a / 2 - 6, x✝⁷))) (ket E η (x b) (y b) 0 0 x✝³ x✝¹ 0 0))⟫
  · simp [cart, ket, act_cj_cj E, act_cj E (hx _), e, act_lo]
  --> ⊢ (if x a = x b ∧ x a % 2 = 1 then del (sp (x a)) (sp (y a)) L ^ 2 * red 0 0 (sp (y a)) (sp (y b)) 0 (cart E η (n - 1) 0 0 (cj (y a)) (y b)) else 0) = red (sp (x a)) (sp (y a)) (sp (x b)) (sp (y b)) L fun i j k l => if x a % 2 = 1 ∧ x b % 2 = 1 ∧ (x a / 2 - 6, i) = (x b / 2 - 6, k) then ⟪ket E η (x a) (y a) 0 0 i j 0 0, (pz (n - 1)) (ket E η (x b) (y b) 0 0 k l 0 0)⟫ else 0
  split_ifs with k
  --> k : x a = x b ∧ x a % 2 = 1
  --> ⊢ del (sp (x a)) (sp (y a)) L ^ 2 * red 0 0 (sp (y a)) (sp (y b)) 0 (cart E η (n - 1) 0 0 (cj (y a)) (y b)) = red (sp (x a)) (sp (y a)) (sp (x b)) (sp (y b)) L fun i j k l => if x a % 2 = 1 ∧ x b % 2 = 1 ∧ (x a / 2 - 6, i) = (x b / 2 - 6, k) then ⟪ket E η (x a) (y a) 0 0 i j 0 0, (pz (n - 1)) (ket E η (x b) (y b) 0 0 k l 0 0)⟫ else 0
  · have o (m : ℕ) : act E (x a) m = .id ∧ tag (x a) m = 0 := ⟨if_neg (by omega), if_neg (by omega)⟩
    rw [← k.1]
    --> ⊢ … = red (sp (x a)) (sp (y a)) (sp (x a)) (sp (y b)) L fun i j k l => if x a % 2 = 1 ∧ x a % 2 = 1 ∧ (x a / 2 - 6, i) = (x a / 2 - 6, k) then ⟪ket E η (x a) (y a) 0 0 i j 0 0, (pz (n - 1)) (ket E η (x a) (y b) 0 0 k l 0 0)⟫ else 0
    refine (red_contract fun j l => cart E η (n - 1) 0 0 (cj (y a)) (y b) 0 0 j l).symm.trans (red_congr fun _ _ _ _ _ _ _ _ => ?_)
    --> x✝⁶ : x✝⁷ ∈ ms (sp (x a));  x✝⁴ : x✝⁵ ∈ ms (sp (y a));  x✝² : x✝³ ∈ ms (sp (x a))
    --> x✝ : x✝¹ ∈ ms (sp (y b))
    --> ⊢ (if x✝⁷ = x✝³ then cart E η (n - 1) 0 0 (cj (y a)) (y b) 0 0 x✝⁵ x✝¹ else 0) = if x a % 2 = 1 ∧ x a % 2 = 1 ∧ (x a / 2 - 6, x✝⁷) = (x a / 2 - 6, x✝³) then ⟪ket E η (x a) (y a) 0 0 x✝⁷ x✝⁵ 0 0, (pz (n - 1)) (ket E η (x a) (y b) 0 0 x✝³ x✝¹ 0 0)⟫ else 0
    simp [cart, ket, act_cj_cj E, e, k.2, o]
  --> k : ¬(x a = x b ∧ x a % 2 = 1)
  --> ⊢ 0 = red (sp (x a)) (sp (y a)) (sp (x b)) (sp (y b)) L fun i j k l => if x a % 2 = 1 ∧ x b % 2 = 1 ∧ (x a / 2 - 6, i) = (x b / 2 - 6, k) then ⟪ket E η (x a) (y a) 0 0 i j 0 0, (pz (n - 1)) (ket E η (x b) (y b) 0 0 k l 0 0)⟫ else 0
  · exact red_zero.symm.trans (red_congr fun _ _ _ _ _ _ _ _ => (if_neg (by have := hx a; have := hx b; rw [Prod.mk.injEq]; omega)).symm)

theorem moments_bessel (n S) (x : ℕ → ℕ) (hx : ∀ i, x i % 2 = 0 ∨ 12 ≤ x i) :
    PSD fun i j => (moments E h0 hd).bessel n S (x i) (x j) := by
  choose T T1 T2 using exists_isOver (D := D)
  --> T : Fock D → Set D;  T1 : ∀ (φ : Fock D), (T φ).Finite;  T2 : ∀ (φ : Fock D), IsOver (T φ) φ
  obtain ⟨r, u, hu⟩ := hE.rest ((range 120 ×ˢ range 11).filter fun p => S p.1 ∧ p.2 ∈ ms (p.1 % 6))
    ((T1 η).union (Set.finite_iUnion fun j => T1 (dΓ (mom j) η)))
  --> r : ℕ;  u : Fin r → D
  --> hu : ∀ (n : ℤ) (φ ψ : Fock D), IsOver (T η ∪ ⋃ i, T ((dΓ (mom i)) η)) ψ → ↑n * ⟪φ, (pz n) ψ⟫ - ∑ i ∈ range 120 ×ˢ range 11 with S i.1 = true ∧ i.2 ∈ ms (i.1 % 6), ⟪(ann (E i)) φ, (pz (n - 1)) ((ann (E i)) ψ)⟫ = ∑ t, ⟪(ann (u t)) φ, (pz (n - 1)) ((ann (u t)) ψ)⟫
  have e (n : ℤ) (z w : ℕ) : (moments E h0 hd).rest n S z w = ∑ k ∈ ms (sp z), ∑ l ∈ ms (sp w), tt (sp z) (sp w) 0 k l 0 *
      ∑ t, ⟪ann (u t) (ket E η 0 0 (cj z) (cj w) 0 0 k l), pz (n - 1) (ann (u t) (ket E η 0 0 z w 0 0 k l))⟫ := by
    have a := moment_scalar (E := E) (η := η) n 0 0 z w rfl
    --> a : (2 * ↑(sp 0) + 1) * moment E η n 0 0 z w 0 = ∑ k ∈ ms (sp z), ∑ l ∈ ms (sp w), tt (sp z) (sp w) 0 k l 0 * ∑ i ∈ ms (sp 0), cart E η n 0 0 z w i i k l
    have b (e : ℕ) := moment_scalar (E := E) (η := η) (n - 1) (ltr e 1) (ltr e 0) z w (by simp)
    --> b : ∀ (e : ℕ), (2 * ↑(sp (ltr e 1)) + 1) * moment E η (n - 1) (ltr e 1) (ltr e 0) z w 0 = ∑ k ∈ ms (sp z), ∑ l ∈ ms (sp w), tt (sp z) (sp w) 0 k l 0 * ∑ i ∈ ms (sp (ltr e 1)), cart E η (n - 1) (ltr e 1) (ltr e 0) z w i i k l
    simp only [sp_ltr, sp_zero, Nat.cast_zero, mul_zero, zero_add, one_mul, ms_zero, sum_singleton] at a b
    --> a : moment E η n 0 0 z w 0 = ∑ x ∈ ms (sp z), ∑ x_1 ∈ ms (sp w), tt (sp z) (sp w) 0 x x_1 0 * cart E η n 0 0 z w 0 0 x x_1
    --> b : ∀ (e : ℕ), (2 * ↑(e % 6) + 1) * … = ∑ x ∈ ms (sp z), ∑ x_1 ∈ ms (sp w), tt (sp z) (sp w) 0 x x_1 0 * ∑ x_2 ∈ ms (e % 6), cart E η (n - 1) (ltr e 1) (ltr e 0) z w x_2 x_2 x x_1
    have o := ket_ind (E := E) (η := η) (IsOver (T η ∪ ⋃ j, T (dΓ (mom j) η))) (fun t => (T2 _).mono fun g k => by
      --> t : ℕ;  g : D;  k : g ∈ T (base η t)  ⊢ g ∈ T η ∪ ⋃ j, T ((dΓ (mom j)) η)
      unfold base at k; split_ifs at k; exacts [.inl k, .inr (Set.mem_iUnion.2 ⟨_, k⟩)]) fun f _ h => h.ann f
    --> o : ∀ (x y z w i j k l : ℕ), IsOver (T η ∪ ⋃ j, T ((dΓ (mom j)) η)) (ket E η x y z w i j k l)
    simp only [Mom.rest, moments, a, b, ← hu _ _ _ (o ..), mul_sub, sum_sub_distrib]
    congr 1
    --> ⊢ ↑n * ∑ x ∈ ms (sp z), ∑ x_1 ∈ ms (sp w), tt (sp z) (sp w) 0 x x_1 0 * cart E η n 0 0 z w 0 0 x x_1 = ∑ x ∈ ms (sp z), ∑ x_1 ∈ ms (sp w), tt (sp z) (sp w) 0 x x_1 0 * (↑n * ⟪ket E η 0 0 (cj z) (cj w) 0 0 x x_1, (pz n) (ket E η 0 0 z w 0 0 x x_1)⟫)
    · simp only [cart, cj_zero]; /-> ⊢ ↑n * ∑ x ∈ ms (sp z), ∑ x_1 ∈ ms (sp w), tt (sp z) (sp w) 0 x x_1 0 * … = ∑ x ∈ ms (sp z), ∑ x_1 ∈ ms (sp w), tt (sp z) (sp w) 0 x x_1 0 * (↑n * ⟪ket E η 0 0 (cj z) (cj w) 0 0 x x_1, (pz n) (ket E η 0 0 z w 0 0 x x_1)⟫) -/ sum_ring
    --> ⊢ ∑ e ∈ range 120 with S e = true, ∑ x ∈ ms (sp z), ∑ x_1 ∈ ms (sp w), tt (sp z) (sp w) 0 x x_1 0 * ∑ x_2 ∈ ms (e % 6), cart E η (n - 1) (ltr e 1) (ltr e 0) z w x_2 x_2 x x_1 = ∑ x ∈ ms (sp z), ∑ x_1 ∈ ms (sp w), tt (sp z) (sp w) 0 x x_1 0 * ∑ i ∈ range 120 ×ˢ range 11 with S i.1 = true ∧ i.2 ∈ ms (i.1 % 6), ⟪(ann (E i)) (ket E η 0 0 (cj z) (cj w) 0 0 x x_1), (pz (n - 1)) ((ann (E i)) (ket E η 0 0 z w 0 0 x x_1))⟫
    rw [sum_comm]; sum_pull k _; rw [sum_comm]; sum_pull l _
    --> k : ℕ;  x✝¹ : k ∈ ms (sp z);  l : ℕ;  x✝ : l ∈ ms (sp w)
    --> ⊢ ∑ x ∈ range 120 with S x = true, tt (sp z) (sp w) 0 k l 0 * ∑ x_1 ∈ ms (x % 6), cart E η (n - 1) (ltr x 1) (ltr x 0) z w x_1 x_1 k l = tt (sp z) (sp w) 0 k l 0 * ∑ i ∈ range 120 ×ˢ range 11 with S i.1 = true ∧ i.2 ∈ ms (i.1 % 6), ⟪(ann (E i)) (ket E η 0 0 (cj z) (cj w) 0 0 k l), (pz (n - 1)) ((ann (E i)) (ket E η 0 0 z w 0 0 k l))⟫
    rw [← mul_sum, sum_finset_product _ ((range 120).filter (S ·)) (fun e => ms (e % 6)) fun p => by
      --> p : ℕ × ℕ
      --> ⊢ p ∈ {p ∈ range 120 ×ˢ range 11 | S p.1 = true ∧ p.2 ∈ ms (p.1 % 6)} ↔ p.1 ∈ {x ∈ range 120 | S x = true} ∧ p.2 ∈ ms (p.1 % 6)
      by_cases h : S p.1 <;> simp [h, mem_ms]; /-> h : S p.1 = true  ⊢ p.2 ≤ 2 * (p.1 % 6) → p.1 < 120 → p.2 < 11 -/ omega]
    --> ⊢ tt (sp z) (sp w) 0 k l 0 * ∑ i ∈ range 120 with S i = true, ∑ x ∈ ms (i % 6), cart E η (n - 1) (ltr i 1) (ltr i 0) z w x x k l = tt (sp z) (sp w) 0 k l 0 * ∑ c ∈ range 120 with S c = true, ∑ a ∈ ms (c % 6), ⟪(ann (E (c, a))) (ket E η 0 0 (cj z) (cj w) 0 0 k l), (pz (n - 1)) ((ann (E (c, a))) (ket E η 0 0 z w 0 0 k l))⟫
    simp [cart, ket]
  refine ((PSD.sum univ fun t => hE.gram (n - 1) (κ := ℕ × ℕ) (x ·.1) (fun p => (x p.1 / 2 - 6, p.2))
    fun p => ann (u t) (ket E η (x p.1) 0 0 0 p.2 0 0 0)).scalar x).congr fun a b => ?_
  --> a b : ℕ  ⊢ (long)
  simp only [Mom.bessel, e, sum_add_distrib, mul_add, sp_cj]
  congr 1
  · simp [ket, act_cj_cj E, act_cj E (hx _), act_lo, ann_lo, sub_right_comm n 1]
  split_ifs with k
  --> k : x a = x b ∧ x a % 2 = 1  ⊢ (long)
  · have o (m : ℕ) : act E (x a) m = .id ∧ tag (x a) m = 0 := ⟨if_neg (by omega), if_neg (by omega)⟩
    have : (2 * sp (x a) + 1 : ℝ) ≠ 0 := by positivity
    simp +contextual [← k.1, k.2, ket, o, tt_zero, kd, this]
  --> k : ¬(x a = x b ∧ x a % 2 = 1)
  --> ⊢ 0 = ∑ x_1 ∈ ms (sp (x a)), ∑ x_2 ∈ ms (sp (x b)), tt (sp (x a)) (sp (x b)) 0 x_1 x_2 0 * ∑ x_3, if x a % 2 = 1 ∧ x b % 2 = 1 ∧ (x a / 2 - 6, x_1) = (x b / 2 - 6, x_2) then ⟪(ann (u x_3)) (ket E η (x a) 0 0 0 x_1 0 0 0), (pz (n - 1 - 1)) ((ann (u x_3)) (ket E η (x b) 0 0 0 x_2 0 0 0))⟫ else 0
  · have (i j : ℕ) : ¬(x a % 2 = 1 ∧ x b % 2 = 1 ∧ (x a / 2 - 6, i) = (x b / 2 - 6, j)) := by
      have := hx a; have := hx b; rw [Prod.mk.injEq]; /-> this✝ : x a % 2 = 0 ∨ 12 ≤ x a;  this : x b % 2 = 0 ∨ 12 ≤ x b  ⊢ ¬(x a % 2 = 1 ∧ x b % 2 = 1 ∧ x a / 2 - 6 = x b / 2 - 6 ∧ i = j) -/ omega
    simp only [this, if_false, sum_const_zero, mul_zero]

theorem moments_valid {dom : ℕ → Bool} {ks} (hk : ∀ x, dom x → Closed E x (ks x)) : (moments E h0 hd).Valid dom ks := by
  refine ⟨moments_gram hE h0 hd, moments_bessel hE h0 hd, fun n x y z L hx hy hz => ?_⟩
  --> n : ℤ;  x y z L : ℕ;  hx : dom x = true;  hy : dom y = true;  hz : dom z = true
  --> ⊢ (moments E h0 hd).Θ n 2 x y z L = ((moments E h0 hd).Θ n 3 x y z L + (moments E h0 hd).der n (ks x) x y z fun x => if x = L then 1 else 0) + (moments E h0 hd).der n (ks y) y x z (rw6 1 (sp x) (sp y) (sp z) L) + (moments E h0 hd).der n (ks z) z x y fun x_1 => (-1) ^ (sp y + sp z + L) * rw6 1 (sp x) (sp z) (sp y) L x_1
  let X (x y z q i j k : ℕ) : ℝ := ((ks x).map fun t => (-1) ^ x * t.c * ∑ m ∈ ms (t.e % 6),
    tt 1 (sp x) (t.e % 6) q i m * cart E η n 0 (ltr t.e x) y z 0 m j k).sum
  trans red 1 (sp x) (sp y) (sp z) L fun q i j k => cart E η n 3 x y z q i j k + X x y z q i j k + X y x z q j i k + X z x y q k i j
  swap
  --> ⊢ (red 1 (sp x) (sp y) (sp z) L fun q i j k => cart E η n 3 x y z q i j k + X x y z q i j k + X y x z q j i k + X z x y q k i j) = …
  · simp only [red_add, X, red_list, red_mul, red_emit, red_emit₃, red_emit₄, Mom.der, moments, moment, sp_ltr]; rfl
  --> ⊢ (moments E h0 hd).Θ n 2 x y z L = red 1 (sp x) (sp y) (sp z) L fun q i j k => cart E η n 3 x y z q i j k + X x y z q i j k + X y x z q j i k + X z x y q k i j
  refine red_congr fun q hq i _ j _ k _ => ?_
  --> q : ℕ;  hq : q ∈ ms (sp 2);  i : ℕ;  x✝² : i ∈ ms (sp x);  j : ℕ;  x✝¹ : j ∈ ms (sp y);  k : ℕ
  --> x✝ : k ∈ ms (sp z)
  --> ⊢ cart E η n 2 x y z q i j k = cart E η n 3 x y z q i j k + X x y z q i j k + X y x z q j i k + X z x y q k i j
  lift q to Fin 3 using mem_ms.1 hq
  --> q : Fin 3;  hq : ↑q ∈ ms (sp 2)
  --> ⊢ cart E η n 2 x y z (↑q) i j k = cart E η n 3 x y z (↑q) i j k + X x y z (↑q) i j k + X y x z (↑q) j i k + X z x y (↑q) k i j
  have a := (hk x hx).comm .id (pz n) q i (act E (cj y) j (act E (cj z) k η)) (act E y j (act E z k η))
  have b := (hk y hy).comm (act E (cj x) i) (pz n ∘ₗ act E x i) q j (act E (cj z) k η) (act E z k η)
  have c := (hk z hz).comm (act E (cj x) i ∘ₗ act E (cj y) j) (pz n ∘ₗ act E x i ∘ₗ act E y j) q k η η
  simp only [LinearMap.comp_apply, LinearMap.id_apply, inner_P_left, pz, fN_dΓ, sub_self, zero_add] at a b c
  simp (disch := decide) only [X, cart, ket, cj_two, cj_zero, cj_ltr, act_small, tag_two, tag_large, tag_ltr, add_zero, base_zero, base_succ,
    LinearMap.id_apply, pz, (hk x hx).tag_eq, (hk y hy).tag_eq, (hk z hz).tag_eq, act_comm] at a b c ⊢
  linarith

end
end Gap
end

section -- Gap.Gen
/-! Generators of terms whose sum over the sectors is nonnegative. -/

namespace Gap
open Finset SU2
noncomputable section
set_option maxHeartbeats 400000
set_option genInjectivity false
set_option genSizeOf false

abbrev Gen := List Term → List Term

def andThen (g g' : Gen) : Gen := fun r => g (g' r)
def onlyIf (c : Bool) (g : Gen) : Gen := fun r => Bool.rec r (g r) c

scoped infixr:30 " ⨾ " => andThen

def total (M : Mom) (K : ℕ) (l : List Term) : ℝ := (∑ n ∈ range M.d, tot M K n l) / den ^ 2

structure Adds (M : Mom) (K : ℕ) (g : Gen) (v : ℕ → ℝ) : Prop where
  le r : ∑ m ∈ range M.d, v m + total M K r ≤ total M K (g r)

variable {M : Mom} {K : ℕ}

namespace Adds
variable {g g' : Gen} {v v' : ℕ → ℝ} {α : Type}

theorem mono (h : Adds M K g v) (e : ∀ m, v' m ≤ v m) : Adds M K g v' := ⟨fun r => by grw [e, h.le]⟩

theorem congr (h : Adds M K g v) (e : ∀ m, v m = v' m) : Adds M K g v' := funext e ▸ h

theorem seq (h : Adds M K g v) (h' : Adds M K g' v') : Adds M K (g ⨾ g') fun m => v m + v' m :=
  ⟨fun r => by grw [sum_add_distrib, add_assoc, h'.le, h.le, andThen]⟩

theorem skip : Adds M K (fun r => r) fun _ => 0 := ⟨by simp⟩

theorem cond {c : Bool} (h : c → Adds M K g v) : Adds M K (onlyIf c g) fun m => if c then v m else 0 := by
  cases c; /-> h : false = true → Adds M K g v  ⊢ Adds M K (onlyIf false g) fun m => if false = true then v m else 0 -/ exacts [skip, h rfl]

theorem loop {n : ℕ} {g : ℕ → Gen} {v : ℕ → ℕ → ℝ} (h : ∀ i, Adds M K (g i) (v i)) :
    Adds M K (rep n g) fun m => ∑ i ∈ range n, v i m :=
  n.rec skip fun n ih => ((h n).seq ih).congr fun _ => (sum_range_succ_comm (v · _) n).symm

theorem list {l : List α} {g : α → Gen} {v : α → ℕ → ℝ} (h : ∀ i, Adds M K (g i) (v i)) :
    Adds M K (each l g) fun m => (l.map (v · m)).sum := l.rec skip fun a _ => (h a).seq

theorem all {l : List α} {g : α → Gen} (h : ∀ i, Adds M K (g i) 0) : Adds M K (each l g) 0 := (list h).congr (by simp)

theorem of_tot (h : ∀ n r, tot M K n (g r) = den ^ 2 * v n + tot M K n r) : Adds M K g v :=
  ⟨by simp [total, h, sum_add_distrib, ← mul_sum, add_div, den_pos.ne']⟩

theorem term {x y z w L s q : ℕ} {c : Coef} :
    Adds M K (.cons (nf x y z w L s q c)) fun m => (-1) ^ s * q * c.aff K m * M.Θ m x y z w L :=
  of_tot fun n r => by rw [tot_cons, val_nf]; /-> ⊢ ↑den ^ 2 * c.aff K n * ((-1) ^ s * ↑q) * M.Θ (↑n) x y z w L + tot M K n r = ↑den ^ 2 * ((-1) ^ s * ↑q * c.aff K n * M.Θ (↑n) x y z w L) + tot M K n r -/ ring

theorem shift {σ x y z w L : ℕ} (hσ : σ ≤ 3) (h : Adds M K g fun m => v (m + σ) * M.Θ m x y z w L) :
    Adds M K g fun m => v m * M.Θ (m - σ) x y z w L := by
  refine ⟨fun r => le_of_eq_of_le (congrArg (· + _) ?_) (h.le r)⟩
  --> r : List Term
  --> ⊢ ∑ m ∈ range M.d, v m * M.Θ (↑m - ↑σ) x y z w L = ∑ m ∈ range M.d, v (m + σ) * M.Θ (↑m) x y z w L
  rw [sum_subset (range_mono (M.d.le_add_left σ)) fun m _ k => by rw [M.supp (by rw [mem_range] at k; omega), mul_zero], sum_range_add,
    sum_eq_zero fun m k => by rw [M.supp (by rw [mem_range] at k; omega), mul_zero]]
  --> ⊢ 0 + ∑ x_1 ∈ range M.d, v (σ + x_1) * M.Θ (↑(σ + x_1) - ↑σ) x y z w L = …
  simp [add_comm σ]

theorem nonpos {W key f} (h : Adds M K g v) (e : cancels W K key f (g [])) : ∑ m ∈ range M.d, v m ≤ 0 := by
  simpa [total, cancels_sound M e] using h.le []

end Adds

/-- `N` words, with their letters packed in `X`, and for each sector a matrix, times `q`. -/
structure Block where
  (N L X H w q : ℕ)
  s : List (List ℕ)

/-- A linear relation, with its multipliers packed in slots of `b` bits in `D`, times `q`. -/
structure Item where (x y z w L k q b D : ℕ)

section
variable (K) (dom : ℕ → Bool) (ks : ℕ → List Part) (S σ x y z w L s q : ℕ) (c : Coef)

def put : Gen := .cons (nf x y z w L s q (c.shift K σ))
def putN : Gen := .cons (nf x y z w L s q (c.times K σ))

def matGen (N H w q : ℕ) (s : List (List ℕ)) (g : ℕ → ℕ → ℕ → Coef → Gen) : Gen :=
  onlyIf (fits H w N s) <| rep N fun i => rep (i +ₙ 1) fun j => g i j (q *ₙ pick (j =ₙ i) 1 2) (entry H w N s i j)

def gramGen : Gen := put K (x %ₙ 2 +ₙ z %ₙ 2) (cj x) (cj y) z w L 0 (den *ₙ q) c ⨾
  onlyIf (x =ₙ z ∧ₙ x %ₙ 2 =ₙ 1) (put K 1 0 0 (cj y) w 0 0 (dq (sp x) (sp y) L *ₙ q) c)

def member (S e : ℕ) : Bool := S >>ₙ e %ₙ 2 =ₙ 1

def restGen : Gen := putN K σ 0 0 x z 0 0 q c ⨾
  each (those 120 (member S)) fun e => put K (σ +ₙ 1) (ltr e 1) (ltr e 0) x z 0 1 ((2 *ₙ (e %ₙ 6) +ₙ 1) *ₙ q) c

def besselGen : Gen :=
  restGen K S (x %ₙ 2 +ₙ z %ₙ 2) (cj x) z q c ⨾ onlyIf (x =ₙ z ∧ₙ x %ₙ 2 =ₙ 1) (restGen K S 1 0 0 q c)

def derGen (s f : ℕ → ℕ) : Gen := each (ks x) fun t => force (t.1 %ₙ 6) fun e => onlyIf (1 ≤ₙ f e) <|
  put K 0 0 (ltr t.1 x) y z e (x +ₙ t.2 +ₙ s e) (t.3 *ₙ (q *ₙ f e *ₙ dq 1 (sp x) e)) c

def relGen : Gen := onlyIf (dom x ∧ₙ dom y ∧ₙ dom z) <| force4 (sp x) (sp y) (sp z) L fun a b d L =>
  put K 0 2 x y z L 1 (16777216 *ₙ den *ₙ den2 *ₙ q) c ⨾ put K 0 3 x y z L 0 (16777216 *ₙ den *ₙ den2 *ₙ q) c ⨾
  derGen K ks x y z q c (fun _ => 0) (fun e => pick (e =ₙ L) den2 0) ⨾ derGen K ks y x z q c (rwS 1 a b d L) (rwQ 1 a b d L) ⨾
  derGen K ks z x y q c (b +ₙ d +ₙ L +ₙ rwS 1 a d b L ·) (rwQ 1 a d b L)

def first (X i : ℕ) : ℕ := X >>ₙ (16 *ₙ i) %ₙ 256 +ₙ 12 *ₙ (X >>ₙ (16 *ₙ i) %ₙ 2)
def second (X i : ℕ) : ℕ := 2 *ₙ (X >>ₙ (16 *ₙ i +ₙ 8) %ₙ 256)

def excess : Coef := .of (fun n => pick (n ≤ₙ K) 1 2) 1 fun n => by cases n ≤ₙ K <;> decide

def positive (gs bs : List Block) (rs hs : List Item) : Gen :=
  each gs (Block.rec fun N L X H w q s => matGen N H w q s fun i j => gramGen K (first X i) (second X i) (first X j) (second X j) L) ⨾
  each bs (Block.rec fun N S X H w q s => matGen N H w q s fun i j => besselGen K S (first X i) (first X j)) ⨾
  each rs (Item.rec fun x y z _ L _ q b D => relGen K dom ks x y z L q (digits (1 <<ₙ b /ₙ 2) fun n => D >>ₙ (b *ₙ n))) ⨾
  each hs (Item.rec fun x y z w L k q b D => hint x y z w L q (digits (1 <<ₙ b /ₙ 2) fun n => D >>ₙ (b *ₙ n)) k) ⨾
  .cons (nf 0 0 0 0 0 0 q (excess K))

end

variable {dom : ℕ → Bool} {ks : ℕ → List Part} {S σ x y z w L s q : ℕ} {c : Coef}

theorem adds_put (h : σ ≤ 3) : Adds M K (put K σ x y z w L s q c) fun m => (-1) ^ s * q * c.val K m * M.Θ (m - σ) x y z w L :=
  .shift h (Adds.term.congr fun m => by rw [c.aff_shift])

theorem adds_put₀ : Adds M K (put K 0 x y z w L s q c) fun m => (-1) ^ s * q * c.val K m * M.Θ m x y z w L :=
  adds_put (Nat.zero_le _)

theorem adds_putN (h : σ ≤ 3) :
    Adds M K (putN K σ x y z w L s q c) fun m => (-1) ^ s * q * ((m - σ) * c.val K m) * M.Θ (m - σ) x y z w L :=
  .shift h (Adds.term.congr (by simp [c.aff_times]))

theorem adds_mat {N H s g} {A : ℕ → ℕ → ℕ → ℝ} (k : ℕ) (hA : ∀ m, PSD (A m))
    (h : ∀ i j (q : ℕ) (c : Coef), Adds M K (g i j q c) fun m => k * q * c.val K m * A m i j) : Adds M K (matGen N H w q s g) 0 := by
  refine (Adds.cond fun _ => .loop fun i => .loop fun j => h ..).mono fun m => ?_
  --> m : ℕ
  --> ⊢ 0 m ≤ if fits H w N s = true then ∑ i ∈ range N, ∑ i_1 ∈ range (i +ₙ 1), ↑k * ↑(q *ₙ pick (i_1 =ₙ i) 1 2) * (entry H w N s i i_1).val K m * A m i i_1 else 0
  split_ifs with e
  --> e : fits H w N s = true
  --> ⊢ 0 m ≤ ∑ i ∈ range N, ∑ i_1 ∈ range (i +ₙ 1), ↑k * ↑(q *ₙ pick (i_1 =ₙ i) 1 2) * (entry H w N s i i_1).val K m * A m i i_1
  · refine (mul_nonneg (k * q).cast_nonneg ((hA m).entry e K m)).trans_eq ?_
    --> ⊢ ↑(k * q) * ∑ i ∈ range N, ∑ j ∈ range (i + 1), (if j = i then 1 else 2) * ((entry H w N s i j).val K m * A m i j) = …
    push_cast [Nat.add_eq, Nat.mul_eq, pick_eq, Nat.beq_eq]; /-> ⊢ ↑k * ↑q * … = ∑ x ∈ range N, ∑ x_1 ∈ range (x + 1), ↑k * (↑q * if x_1 = x then 1 else 2) * (entry H w N s x x_1).val K m * A m x x_1 -/ sum_ring
  --> e : ¬fits H w N s = true  ⊢ 0 m ≤ 0
  · rfl

theorem adds_gram : Adds M K (gramGen K x y z w L q c) fun m => den * q * c.val K m * M.gram m x y z w L := by
  refine ((adds_put (σ := x % 2 + z % 2) (by omega)).seq (.cond fun _ => adds_put (σ := 1) (by decide))).congr fun m => ?_
  --> m : ℕ
  --> ⊢ ((-1) ^ 0 * ↑(den *ₙ q) * c.val K m * M.Θ (↑m - ↑(x % 2 + z % 2)) (cj x) (cj y) z w L + if (x =ₙ z ∧ₙ x %ₙ 2 =ₙ 1) = true then (-1) ^ 0 * ↑(dq (sp x) (sp y) L *ₙ q) * c.val K m * M.Θ (↑m - ↑1) 0 0 (cj y) w 0 else 0) = …
  simp only [Mom.gram, both_eq, Nat.beq_eq, mod_eq, Nat.mul_eq, Nat.cast_mul, dq_eq (sp_lt x) (sp_lt y), Nat.cast_one]
  --> ⊢ ((-1) ^ 0 * (↑den * ↑q) * c.val K m * … + if x = z ∧ x % 2 = 1 then (-1) ^ 0 * (↑den * del (sp x) (sp y) L ^ 2 * ↑q) * c.val K m * M.Θ (↑m - 1) 0 0 (cj y) w 0 else 0) = ↑den * ↑q * c.val K m * (M.Θ (↑m - ↑(x % 2 + z % 2)) (cj x) (cj y) z w L + if x = z ∧ x % 2 = 1 then del (sp x) (sp y) L ^ 2 * M.Θ (↑m - 1) 0 0 (cj y) w 0 else 0)
  split_ifs <;> ring

theorem adds_rest (h : σ ≤ 2) : Adds M K (restGen K S σ x z q c) fun m => q * c.val K m * M.rest (m - σ) (member S) x z := by
  refine ((adds_putN h.step).seq (.list fun e => adds_put (Nat.succ_le_succ h))).congr fun m => ?_
  --> m : ℕ
  --> ⊢ (-1) ^ 0 * ↑q * ((↑m - ↑σ) * c.val K m) * M.Θ (↑m - ↑σ) 0 0 x z 0 + (List.map (fun x_1 => (-1) ^ 1 * ↑((2 *ₙ (x_1 %ₙ 6) +ₙ 1) *ₙ q) * c.val K m * M.Θ (↑m - ↑σ.succ) (ltr x_1 1) (ltr x_1 0) x z 0) (those 120 (member S))).sum = …
  push_cast [Mom.rest, sum_those, ← sum_filter, Nat.mul_eq, Nat.add_eq, mod_eq, sub_sub]
  --> ⊢ … + ∑ x_1 ∈ range 120 with member S x_1 = true, (-1) ^ 1 * ((2 * ↑(x_1 % 6) + 1) * ↑q) * c.val K m * M.Θ (↑m - (↑σ + 1)) (ltr x_1 1) (ltr x_1 0) x z 0 = ↑q * c.val K m * ((↑m - ↑σ) * M.Θ (↑m - ↑σ) 0 0 x z 0 - ∑ x_1 ∈ range 120 with member S x_1 = true, (2 * ↑(x_1 % 6) + 1) * M.Θ (↑m - (↑σ + 1)) (ltr x_1 1) (ltr x_1 0) x z 0)
  rw [mul_sub, sub_eq_add_neg (_ * _), ← neg_mul]
  --> ⊢ … = ↑q * c.val K m * ((↑m - ↑σ) * M.Θ (↑m - ↑σ) 0 0 x z 0) + -(↑q * c.val K m) * …
  exact congrArg₂ _ (by ring) (by sum_ring)

theorem adds_bessel : Adds M K (besselGen K S x z q c) fun m => (1 : ℕ) * q * c.val K m * M.bessel m (member S) x z :=
  ((adds_rest (σ := x % 2 + z % 2) (by omega)).seq (.cond fun _ => adds_rest (σ := 1) one_le_two)).congr (by simp [Mom.bessel, mul_add])

theorem adds_der {s f : ℕ → ℕ} (g : ℕ → ℝ) (h : ∀ e, (-1) ^ s e * f e = den ^ 2 * g e) :
    Adds M K (derGen K ks x y z q c s f) fun m => 16777216 * den ^ 3 * q * c.val K m * M.der m (ks x) x y z g := by
  simp only [derGen, force_eq]
  --> ⊢ Adds M K (each (ks x) fun t => onlyIf (1 ≤ₙ f (t.e %ₙ 6)) (put K 0 0 (ltr t.e x) y z (t.e %ₙ 6) (x +ₙ t.s +ₙ s (t.e %ₙ 6)) (t.q *ₙ (q *ₙ f (t.e %ₙ 6) *ₙ dq 1 (sp x) (t.e %ₙ 6))) c)) …
  refine (Adds.list fun t => .cond fun _ => adds_put₀).congr fun m => ?_
  --> m : ℕ
  --> ⊢ (List.map (fun x_1 => if (1 ≤ₙ f (x_1.e %ₙ 6)) = true then (-1) ^ (x +ₙ x_1.s +ₙ s (x_1.e %ₙ 6)) * ↑(x_1.q *ₙ (q *ₙ f (x_1.e %ₙ 6) *ₙ dq 1 (sp x) (x_1.e %ₙ 6))) * c.val K m * M.Θ (↑m) 0 (ltr x_1.e x) y z (x_1.e %ₙ 6) else 0) (ks x)).sum = …
  rw [Mom.der, ← List.sum_map_mul_left]
  --> ⊢ … = (List.map (fun b => … * ((-1) ^ x * b.c * (g (b.e % 6) * (del 1 (sp x) (b.e % 6) ^ 2 * M.Θ (↑m) 0 (ltr b.e x) y z (b.e % 6))))) (ks x)).sum
  refine congrArg _ (List.map_congr_left fun t _ => ?_)
  --> t : Part;  x✝ : t ∈ ks x
  --> ⊢ (if (1 ≤ₙ f (t.e %ₙ 6)) = true then (-1) ^ (x +ₙ t.s +ₙ s (t.e %ₙ 6)) * ↑(t.q *ₙ (q *ₙ f (t.e %ₙ 6) *ₙ dq 1 (sp x) (t.e %ₙ 6))) * c.val K m * M.Θ (↑m) 0 (ltr t.e x) y z (t.e %ₙ 6) else 0) = … * ((-1) ^ x * t.c * (g (t.e % 6) * (del 1 (sp x) (t.e % 6) ^ 2 * M.Θ (↑m) 0 (ltr t.e x) y z (t.e % 6))))
  have := h (t.e % 6)
  --> this : (-1) ^ s (t.e % 6) * ↑(f (t.e % 6)) = ↑den ^ 2 * g (t.e % 6)
  rw [ite_eq_left_iff.2 (by simp +contextual)]
  --> ⊢ (-1) ^ (x +ₙ t.s +ₙ s (t.e %ₙ 6)) * ↑(t.q *ₙ (q *ₙ f (t.e %ₙ 6) *ₙ dq 1 (sp x) (t.e %ₙ 6))) * c.val K m * M.Θ (↑m) 0 (ltr t.e x) y z (t.e %ₙ 6) = 16777216 * ↑den ^ 3 * ↑q * c.val K m * ((-1) ^ x * t.c * (g (t.e % 6) * (del 1 (sp x) (t.e % 6) ^ 2 * M.Θ (↑m) 0 (ltr t.e x) y z (t.e % 6))))
  push_cast [Nat.add_eq, Nat.mul_eq, mod_eq, dq_eq (by decide : 1 < 6) (sp_lt x), Part.c]
  --> ⊢ (-1) ^ (x + t.s + s (t.e % 6)) * (↑t.q * (↑q * ↑(f (t.e % 6)) * (↑den * del 1 (sp x) (t.e % 6) ^ 2))) * c.val K m * … = 16777216 * ↑den ^ 3 * ↑q * c.val K m * ((-1) ^ x * ((-1) ^ t.s * ↑t.q / 16777216) * (g (t.e % 6) * (del 1 (sp x) (t.e % 6) ^ 2 * M.Θ (↑m) 0 (ltr t.e x) y z (t.e % 6))))
  linear_combination (-1) ^ (x + t.s) * t.q * q * den * del 1 (sp x) (t.e % 6) ^ 2 * c.val K m * M.Θ m 0 (ltr t.e x) y z (t.e % 6) * this

theorem adds_rel (h : M.Valid dom ks) : Adds M K (relGen K dom ks x y z L q c) 0 := by
  simp only [relGen, force4_eq]
  have e (y z : ℕ) := rwQ_eq (by decide : 1 < 6) (sp_lt x) (sp_lt y) (sp_lt z) L
  --> e : ∀ (y z J : ℕ), (-1) ^ rwS 1 (sp x) (sp y) (sp z) L J * ↑(rwQ 1 (sp x) (sp y) (sp z) L J) = ↑den ^ 2 * rw6 1 (sp x) (sp y) (sp z) L J
  --> ⊢ (long)
  refine (Adds.cond fun _ => adds_put₀.seq <| adds_put₀.seq <| .seq (adds_der (if · = L then 1 else 0) (by simp [den2, sq])) <|
    .seq (adds_der _ (e y z)) (adds_der ((-1) ^ (sp y + sp z + L) * rw6 1 (sp x) (sp z) (sp y) L ·) fun _ => by
      --> x✝¹ : (dom x ∧ₙ dom y ∧ₙ dom z) = true
      --> ⊢ (-1) ^ (sp y +ₙ sp z +ₙ L +ₙ rwS 1 (sp x) (sp z) (sp y) L x✝) * ↑(rwQ 1 (sp x) (sp z) (sp y) L x✝) = ↑den ^ 2 * ((-1) ^ (sp y + sp z + L) * rw6 1 (sp x) (sp z) (sp y) L x✝)
      rw [mul_left_comm, ← e, ← mul_assoc, ← pow_add]; rfl)).congr fun m => ite_eq_right_iff.2 fun k => ?_
  --> m : ℕ;  k : (dom x ∧ₙ dom y ∧ₙ dom z) = true  ⊢ (long)
  simp only [both_eq] at k
  --> k : dom x = true ∧ dom y = true ∧ dom z = true  ⊢ (long)
  push_cast [h.rel m L k.1 k.2.1 k.2.2, den2, Nat.mul_eq]
  ring

theorem adds_positive (h : M.Valid dom ks) {gs bs rs hs} : Adds M K (positive K dom ks q gs bs rs hs) 0 := by
  have a (X i : ℕ) : first X i % 2 = 0 ∨ 12 ≤ first X i := by simp only [first, Nat.add_eq, Nat.mul_eq, mod_eq]; /-> ⊢ (X >>ₙ (16 * i) % 256 + 12 * (X >>ₙ (16 * i) % 2)) % 2 = 0 ∨ 12 ≤ X >>ₙ (16 * i) % 256 + 12 * (X >>ₙ (16 * i) % 2) -/ omega
  refine ((Adds.all ?_).seq <| .seq (.all ?_) <| .seq (.all ?_) <| .seq (.all ?_) .term).mono fun m => ?_
  --> ⊢ ∀ (i : Block), Adds M K (Block.rec (motive := fun x => List Term → List Term) (fun N L X H w q s => matGen N H w q s fun i j => gramGen K (first X i) (second X i) (first X j) (second X j) L) i) 0
  · exact fun ⟨_, L, X, _, _, _, _⟩ => adds_mat den (h.gram · L _ (second X) (a X) fun _ => Nat.mul_mod_right ..) fun _ _ _ _ => adds_gram
  --> ⊢ ∀ (i : Block), Adds M K (Block.rec (motive := fun x => List Term → List Term) (fun N S X H w q s => matGen N H w q s fun i j => besselGen K S (first X i) (first X j)) i) 0
  · exact fun ⟨_, S, X, _, _, _, _⟩ => adds_mat 1 (h.bessel · (member S) _ (a X)) fun _ _ _ _ => adds_bessel
  --> ⊢ ∀ (i : Item), Adds M K (Item.rec (motive := fun x => List Term → List Term) (fun x y z x_1 L x_2 q b D => relGen K dom ks x y z L q (digits (1 <<ₙ b /ₙ 2) fun n => D >>ₙ (b *ₙ n))) i) 0
  · rintro ⟨⟩; /-> ⊢ Adds M K (Item.rec (motive := fun x => List Term → List Term) … { x := x✝, y := y✝, z := z✝, w := w✝, L := L✝, k := k✝, q := q✝, b := b✝, D := D✝ }) 0 -/ exact adds_rel h
  --> ⊢ ∀ (i : Item), Adds M K (Item.rec (motive := fun x => List Term → List Term) (fun x y z w L k q b D => hint x y z w L q (digits (1 <<ₙ b /ₙ 2) fun n => D >>ₙ (b *ₙ n)) k) i) 0
  · rintro ⟨⟩; exact .of_tot (by simp [tot_hint])
  --> m : ℕ  ⊢ 0 m ≤ 0 m + (0 m + (0 m + (0 m + (-1) ^ 0 * ↑q * (excess K).aff K m * M.Θ (↑m) 0 0 0 0 0)))
  have : 0 ≤ M.Θ m 0 0 0 0 0 := by simpa [Mom.gram] using (abs_nonneg _).trans ((h.gram m 0 0 0 (by simp) (by simp)).abs_le 0 0)
  norm_num [excess, Coef.aff, Coef.val]; /-> ⊢ 0 ≤ ↑q * ↑(m - K) * M.Θ (↑m) 0 0 0 0 0 -/ positivity

end
end Gap
end

section -- Gap.Modes
/-! Multiplication of the modes by `k`. -/

namespace Gap
open Finset Fock SU2 Real
noncomputable section
set_option maxHeartbeats 400000

/-- `r ∑ f j * basis l j r = ∑ g j * basis (l + 1) j r`. -/
structure Next (l : ℕ) (f g : ℕ → ℝ) : Prop where
  odd : l % 2 = 1 → f 0 = g 0
  step : ∀ j < 24, f (j + l % 2) = f (j + (1 - l % 2)) + g j + g (j + 1)
  last : f 24 = 0 ∧ g 24 = 0

variable {l c : ℕ} {f g : ℕ → ℝ} {Λ : ℝ}

theorem sin_arctan' (r : ℝ) : sin r.arctan = r * cos r.arctan := by rw [sin_arctan, cos_arctan]; ring

theorem Next.eq (h : Next l f g) (hc : c = l + 1 ∨ l = c + 1) (r : ℝ) :
    r * ∑ j ∈ range 24, f j * basis l j r = ∑ j ∈ range 24, g j * basis c j r := by
  rw [← sub_eq_zero, mul_sum, ← sum_sub_distrib]
  --> ⊢ ∑ x ∈ range 24, (r * (f x * basis l x r) - g x * basis c x r) = 0
  trans ∑ j ∈ range 24, let u (j : ℕ) := if l % 2 = 0 then (f j + g j) / 2 * sin (2 * j * r.arctan) else
    (g j - f j) / 2 * cos (2 * j * r.arctan); u (j + 1) - u j
  --> ⊢ … = ∑ j ∈ range 24, let u := fun j => if l % 2 = 0 then (f j + g j) / 2 * sin (2 * ↑j * arctan r) else (g j - f j) / 2 * cos (2 * ↑j * arctan r); u (j + 1) - u j
  · sum_pull j hj
    --> j : ℕ;  hj : j ∈ range 24  ⊢ r * (f j * basis l j r) - g j * basis c j r = …
    have a := h.step j (mem_range.1 hj)
    --> a : f (j + l % 2) = f (j + (1 - l % 2)) + g j + g (j + 1)
    simp only [basis, show 2 * j * r.arctan = (2 * j + 1) * r.arctan - r.arctan by ring,
      show 2 * (j + 1 : ℕ) * r.arctan = (2 * j + 1) * r.arctan + r.arctan by push_cast; ring, show c % 2 = 1 - l % 2 by omega,
      sin_add, sin_sub, cos_add, cos_sub, sin_arctan']
    rcases l.mod_two_eq_zero_or_one with k | k <;> simp only [k, Nat.reduceSub, add_zero, if_true, one_ne_zero, if_false] at a ⊢ <;>
      rw [a] <;> ring
  --> ⊢ (∑ j ∈ range 24, let u := fun j => if l % 2 = 0 then (f j + g j) / 2 * sin (2 * ↑j * arctan r) else (g j - f j) / 2 * cos (2 * ↑j * arctan r); u (j + 1) - u j) = 0
  refine (sum_range_sub (fun j : ℕ => ite (l % 2 = 0) ((f j + g j) / 2 * sin (2 * j * _)) ((g j - f j) / 2 * cos (2 * j * _))) _).trans ?_
  --> ⊢ ((if l % 2 = 0 then (f 24 + g 24) / 2 * sin (2 * ↑24 * arctan r) else (g 24 - f 24) / 2 * cos (2 * ↑24 * arctan r)) - if l % 2 = 0 then (f 0 + g 0) / 2 * sin (2 * ↑0 * arctan r) else (g 0 - f 0) / 2 * cos (2 * ↑0 * arctan r)) = 0
  rcases l.mod_two_eq_zero_or_one with k | k <;> simp [k, h.last, h.odd]

theorem gmode_eq (m : ℕ) :
    gmode Λ l f m = (sd l * (√(4 * π) / 3)) • mode Λ 1 (fun r => ∑ j ∈ range 24, f j * basis l j r) l m := by
  rw [gmode, mode_sum (h := fun j => .of_continuous (continuous_basis l j))]

theorem gaunt_next (hc : c = l + 1 ∨ l = c + 1) : gaunt c 1 l = max l c * del c 1 l := by
  rcases hc with rfl | rfl
  --> ⊢ gaunt (l + 1) 1 l = ↑(max l (l + 1)) * del (l + 1) 1 l
  · simp [gaunt_eq 0 l 1 ⟨rfl, rfl, l.zero_add.symm⟩, Nat.factorial_succ, Nat.factorial_ne_zero]
  --> ⊢ gaunt c 1 (c + 1) = ↑(max (c + 1) c) * del c 1 (c + 1)
  · simp [gaunt_eq (a := c) 1 c 0 ⟨rfl, rfl, add_comm ..⟩, add_comm 1, Nat.factorial_succ, Nat.factorial_ne_zero]

theorem mom_gmode {s : Finset ℕ} (hs : ∀ c, c ∈ s ↔ c = l + 1 ∨ l = c + 1) {g : ℕ → ℕ → ℝ} (h : ∀ c ∈ s, Next l f (g c))
    (q : Fin 3) (m : ℕ) : mom q (gmode Λ l f m) =
      ∑ c ∈ s, ∑ n ∈ ms c, (((2 * l + 1) * max l c : ℕ) * tt 1 l c q m n) • gmode Λ c (g c) n := by
  simp only [gmode_eq]
  --> ⊢ (mom q) ((sd l * (√(4 * π) / 3)) • mode Λ 1 (fun r => ∑ j ∈ range 24, f j * basis l j r) l m) = ∑ x ∈ s, ∑ x_1 ∈ ms x, (↑((2 * l + 1) * max l x) * tt 1 l x (↑q) m x_1) • (sd x * (√(4 * π) / 3)) • mode Λ 1 (fun r => ∑ j ∈ range 24, g x j * basis x j r) x x_1
  rw [map_smul, mom_mode (by fun_prop) _ _ _ fun c => (hs c).2]
  --> ⊢ (sd l * (√(4 * π) / 3)) • ∑ c ∈ s, ∑ n ∈ ms c, (tj c 1 l n (↑q) m * redY c 1 l) • mode Λ 1 (fun r => r * ∑ j ∈ range 24, f j * basis l j r) c n = …
  simp only [smul_sum, smul_smul]
  --> ⊢ ∑ x ∈ s, ∑ x_1 ∈ ms x, (sd l * (√(4 * π) / 3) * (tj x 1 l x_1 (↑q) m * redY x 1 l)) • mode Λ 1 … x x_1 = ∑ x ∈ s, ∑ x_1 ∈ ms x, (↑((2 * l + 1) * max l x) * tt 1 l x (↑q) m x_1 * (sd x * (√(4 * π) / 3))) • …
  sum_pull c hc; sum_pull n _
  --> c : ℕ;  hc : c ∈ s;  n : ℕ;  x✝ : n ∈ ms c
  --> ⊢ (sd l * (√(4 * π) / 3) * (tj c 1 l n (↑q) m * redY c 1 l)) • mode Λ 1 … c n = (↑((2 * l + 1) * max l c) * tt 1 l c (↑q) m n * (sd c * (√(4 * π) / 3))) • mode Λ 1 (fun r => ∑ j ∈ range 24, g c j * basis c j r) c n
  simp only [(h c hc).eq ((hs c).1 hc), redY, gaunt_next ((hs c).1 hc), ← tt_cyc c]
  --> ⊢ (sd l * (√(4 * π) / 3) * (tj c 1 l n (↑q) m * (sd c * sd l * (↑(max l c) * del c 1 l)))) • … = (↑((2 * l + 1) * max l c) * tt c 1 l n (↑q) m * (sd c * (√(4 * π) / 3))) • mode Λ 1 (fun r => ∑ j ∈ range 24, g c j * basis c j r) c n
  push_cast [tt, ← sd_sq]
  --> ⊢ (sd l * (√(4 * π) / 3) * (tj c 1 l n (↑q) m * (sd c * sd l * (max ↑l ↑c * del c 1 l)))) • … = (sd l ^ 2 * max ↑l ↑c * (del c 1 l * tj c 1 l n (↑q) m) * (sd c * (√(4 * π) / 3))) • …
  congr 1; /-> ⊢ sd l * (√(4 * π) / 3) * … = … * (sd c * (√(4 * π) / 3)) -/ ring

theorem Fvec_eq_gmode (j : Fin 3) : Fvec Λ 1 j = (3 : ℝ)⁻¹ • gmode Λ 1 (if · = 0 then 1 else 0) j := by
  have (r : ℝ) : r * rad₀ r = √(4 * π) / 3 * basis 1 0 r := by
    rw [rad₀, ← one_div, ← cos_sq_arctan]; norm_num [basis, sin_arctan']; /-> ⊢ r * (2 * √π / 3 * cos (arctan r) ^ 2) = 2 * √π / 3 * (cos (arctan r) * (r * cos (arctan r))) -/ ring
  simp only [Fvec_eq_mode, this, mode_const_mul (.of_continuous (continuous_basis 1 0)), gmode, ite_smul, one_smul, zero_smul,
    sum_ite_eq', mem_range, Nat.ofNat_pos, if_true, smul_smul, ← mul_assoc]
  --> ⊢ ((sd 1)⁻¹ * (√(4 * π) / 3)) • mode Λ 1 (basis 1 0) 1 ↑j = (3⁻¹ * sd 1 * (√(4 * π) / 3)) • mode Λ 1 (basis 1 0) 1 ↑j
  congr 2
  --> ⊢ (sd 1)⁻¹ = 3⁻¹ * sd 1
  exact inv_eq_of_mul_eq_one_left (by norm_num [mul_assoc, sd_mul_self])

end
end Gap
end

section -- Gap.Main
/-! A certificate that passes `Claim.check` proves `SOS`. -/

namespace Gap
open Finset Fock SU2
open scoped RealInnerProductSpace
noncomputable section
set_option maxHeartbeats 400000
set_option genInjectivity false
set_option genSizeOf false

def Mom.two (M : Mom) (n l a s b : ℕ) : ℝ := M.Θ n 0 0 (ltr (6 * a + l) s) (ltr (6 * b + l) 0) 0

def Mom.energy (M : Mom) (r : ℕ) (f : ℕ → ℝ) (n : ℕ) : ℝ := (n + 0.0865) * M.Θ n 0 0 0 0 0 + 3 * M.Θ n 0 0 3 2 0 +
  ∑ a ∈ range r, (4 * f a * M.Θ n 0 0 (ltr (6 * a + 1) 1) 2 0 + ∑ b ∈ range r, ∑ s ∈ range 2, 2 / 3 * f a * f b * M.two n 1 a s b)

variable {D : Type} [NormedAddCommGroup D] [InnerProductSpace ℝ D] [OneBody D]

section
variable {E : ℕ × ℕ → D} {η : Fock D} {d : ℕ} (h0 : ⟪vac, η⟫ = 0) (hd : Few d η)

theorem moments_zero (n : ℕ) : (moments E h0 hd).Θ n 0 0 0 0 0 = ⟪η, proj n η⟫ := by simp [moments, moment, red, cart, ket]

theorem moments_two {l : ℕ} (h : l < 6) (n a s b : ℕ) : (moments E h0 hd).two n l a s b = (2 * l + 1 : ℝ)⁻¹ *
    ∑ m ∈ ms l, ⟪lo s (E (6 * a + l, m)) η, proj n (lo (s + 1) (E (6 * a + l, m)) (ann (E (6 * b + l, m)) η))⟫ := by
  refine (eq_inv_mul_iff_mul_eq₀ (by positivity)).2 ((moment_pair n (by simpa) (by simpa)).trans ?_)
  --> ⊢ ∑ k ∈ ms l, cart E η (↑n) 0 0 (ltr (6 * a + l) s) (ltr (6 * b + l) 0) 0 0 k k = …
  simp [cart, ket, lo, Nat.succ_mod_two_eq_zero_iff, Nat.succ_mod_two_eq_one_iff]

theorem moments_mom (n : ℤ) {x y : ℕ} (h : sp y = sp x) : 3 * ((2 * sp x + 1) * (moments E h0 hd).Θ n x y 3 2 0) =
    ∑ j : Fin 3, ∑ m ∈ ms (sp x), cart E η n x y 3 2 m m j j := by
  refine (congrArg _ (moment_scalar n x y 3 2 h)).trans (.trans ?_ (sum_range fun j => ∑ m ∈ ms (sp x), cart E η n x y 3 2 m m j j))
  --> ⊢ 3 * ∑ k ∈ ms (sp 3), ∑ l ∈ ms (sp 2), tt (sp 3) (sp 2) 0 k l 0 * ∑ i ∈ ms (sp x), cart E η n x y 3 2 i i k l = ∑ i ∈ range 3, ∑ m ∈ ms (sp x), cart E η n x y 3 2 m m i i
  rw [mul_sum]; refine sum_congr rfl fun j (hj : j ∈ ms 1) => ?_
  --> j : ℕ;  hj : j ∈ ms 1
  --> ⊢ 3 * ∑ l ∈ ms (sp 2), tt (sp 3) (sp 2) 0 j l 0 * ∑ i ∈ ms (sp x), cart E η n x y 3 2 i i j l = ∑ m ∈ ms (sp x), cart E η n x y 3 2 m m j j
  simp only [cj_two, tt_zero, mul_assoc, sum_kd_mul hj]; /-> ⊢ 3 * ((2 * ↑1 + 1)⁻¹ * ∑ i ∈ ms (sp x), cart E η n x y 3 2 i i j j) = ∑ i ∈ ms (sp x), cart E η n x y 3 2 i i j j -/ ring1

theorem sum_energy {F : Fin 3 → D} {r : ℕ} {f : ℕ → ℝ} (hF : ∀ j, F j = (3 : ℝ)⁻¹ • ∑ a ∈ range r, f a • E (6 * a + 1, j)) :
    ∑ n ∈ range (d + 3), (moments E h0 hd).energy r f n = ⟪η, Ham F η⟫ + 0.0865 * ‖η‖ ^ 2 := by
  have s (φ : Fock D) {ψ} (h : Few d ψ) : ∑ n ∈ range (d + 3), ⟪φ, proj n ψ⟫ = ⟪φ, ψ⟫ := by
    rw [← inner_sum, (h.mono le_self_add).sum_proj]
  have p (n : ℕ) {x : ℕ} (h : sp x = 1) : (moments E h0 hd).Θ n 0 0 x 2 0 = 3⁻¹ * ∑ j : Fin 3, cart E η n 0 0 x 2 0 0 j j := by
    rw [← (moment_pair (w := 2) n h rfl).trans (sum_range _)]; push_cast [moments]; /-> ⊢ moment E η (↑n) 0 0 x 2 0 = 3⁻¹ * ((2 * 1 + 1) * moment E η (↑n) 0 0 x 2 0) -/ ring
  trans ∑ n ∈ range (d + 3), (⟪η, proj n (num η)⟫ + ∑ j, (⟪dΓ (mom j) η, proj n (dΓ (mom j) η)⟫ + 4 * ⟪ann (F j) η, proj n (dΓ (mom j) η)⟫ +
    2 * ⟪η, proj n (ann (F j) (ann (F j) η))⟫ + 2 * ⟪ann (F j) η, proj n (ann (F j) η)⟫) + 0.0865 * ⟪η, proj n η⟫)
  --> ⊢ … = ∑ n ∈ range (d + 3), (⟪η, (proj n) (num η)⟫ + ∑ j, (⟪(dΓ (mom j)) η, (proj n) ((dΓ (mom j)) η)⟫ + 4 * ⟪(ann (F j)) η, (proj n) ((dΓ (mom j)) η)⟫ + 2 * ⟪η, (proj n) ((ann (F j)) ((ann (F j)) η))⟫ + 2 * ⟪(ann (F j)) η, (proj n) ((ann (F j)) η)⟫) + 865e-4 * ⟪η, (proj n) η⟫)
  · sum_pull n _
    --> n : ℕ;  x✝ : n ∈ range (d + 3)  ⊢ (moments E h0 hd).energy r f n = … + 865e-4 * ⟪η, (proj n) η⟫
    simp (disch := simp) only [Mom.energy, moments_zero, p, moments_two, cart, ket, cj_two, cj_zero, cj_ltr, act_small, tag_two, tag_large,
      tag_ltr, act_ltr, ms, sum_range (n := 2 * 1 + 1), sum_range_succ _ 1, sum_range_one, lo, Nat.reduceAdd, Nat.reduceMod, if_true,
      zero_ne_one, one_ne_zero, if_false, add_zero, zero_add, base_zero, base_succ, LinearMap.id_apply, proj_num, hF, ann_smul, ann_sum,
      map_smul, map_sum, real_inner_smul_left, real_inner_smul_right, sum_inner, inner_sum, sum_add_distrib, pz_nat, Nat.cast_one]
    rw [add_mul, add_right_comm _ _ (3 * _), add_right_comm, mul_inv_cancel_left₀ three_ne_zero, add_left_inj]
    simp only [add_assoc, add_right_inj]
    refine congrArg₂ _ ?_ (congrArg₂ _ ?_ ?_) <;> sum_ring
  --> ⊢ ∑ n ∈ range (d + 3), (⟪η, (proj n) (num η)⟫ + ∑ j, (⟪(dΓ (mom j)) η, (proj n) ((dΓ (mom j)) η)⟫ + 4 * ⟪(ann (F j)) η, (proj n) ((dΓ (mom j)) η)⟫ + 2 * ⟪η, (proj n) ((ann (F j)) ((ann (F j)) η))⟫ + 2 * ⟪(ann (F j)) η, (proj n) ((ann (F j)) η)⟫) + 865e-4 * ⟪η, (proj n) η⟫) = ⟪η, (Ham F) η⟫ + 865e-4 * ‖η‖ ^ 2
  have a {ψ : Fock D} (h : Few d ψ) (f) : Few d (ann f ψ) := fun n k => by simp [h _ k.step]
  have b (A) : Few d (dΓ A η) := fun n k => by simp [hd n k]
  simp only [inner_Ham_self, @s η (num η) fun n k => by simp [hd n k], ↓sum_comm (t := univ), sum_add_distrib, ← mul_sum, s _ hd, s _ (b _), s _ (a hd _), s _ (a (a hd _) _),
    real_inner_self_eq_norm_sq]

end

/-- The numbers of the claim, laid out as in num/gap/claim.py. `row e c` is the row of spin `c` that expands `k` times multiplet `e`,
and `rF` is the row of spin 1 that expands `3F`. -/
structure Claim where
  (L K : ℕ)
  (nm off raw : ℕ → ℕ)
  (rows rF : ℕ)

namespace Claim
variable (C : Claim) (i n l a c j q : ℕ)

def nat : ℕ := force (i /ₙ 2) C.raw /ₙ Nat.pow 4294967296 (i %ₙ 2) %ₙ 4294967296
def real : ℝ := (C.nat i - 2147483648) / 16777216
def pair : ℕ := force l C.off +ₙ 24 *ₙ force l C.nm +ₙ (a *ₙ (a +ₙ 1) /ₙ 2 +ₙ c) *ₙ (C.K +ₙ 2)
def atG : ℕ := C.pair l (max a c) (min a c) +ₙ n +ₙ 1
def row : ℕ := C.rows >>ₙ (8 *ₙ (6 *ₙ (6 *ₙ a +ₙ l) +ₙ c)) %ₙ 256
def genN : ℕ := pick (24 ≤ₙ j) 2147483648 (C.nat (C.off l +ₙ 24 *ₙ a +ₙ j))
def gen : ℝ := (C.genN l a j - 2147483648) / 16777216
def sgn : ℕ := pick (2147483648 ≤ₙ C.nat i) 0 1
def mag : ℕ := C.nat i -ₙ 2147483648 +ₙ (2147483648 -ₙ C.nat i)

theorem real_eq : C.real i = (-1) ^ C.sgn i * C.mag i / 16777216 := congrArg (· / _) (signed_sub _ 2147483648)

def good : Bool := l +ₙ 1 ≤ₙ C.L ∧ₙ a +ₙ 1 ≤ₙ C.nm l ∧ₙ 1 ≤ₙ C.mag (C.pair l a a)

def next (f g : ℕ → ℕ) : Bool := l %ₙ 2 *ₙ f 0 =ₙ l %ₙ 2 *ₙ g 0 ∧ₙ
  nall 24 fun j => f (j +ₙ l %ₙ 2) +ₙ 4294967296 =ₙ f (j +ₙ (1 -ₙ l %ₙ 2)) +ₙ g j +ₙ g (j +ₙ 1)

def near : List ℕ := (l +ₙ 1) :: pick (l =ₙ 0) [] [l -ₙ 1]

def closed : Bool := C.good l a ∧ₙ nall (a +ₙ 1) (fun b => C.nat (C.pair l a b) =ₙ pick (b =ₙ a) 2164260864 2147483648) ∧ₙ
  lall (near l) fun c => C.good c (C.row l a c) ∧ₙ next l (C.genN l a) (C.genN c (C.row l a c))

def parts : List Part := (near l).flatMap fun c => (List.range (C.row l a c +ₙ 1)).map fun b =>
  ⟨6 *ₙ b +ₙ c, C.sgn (C.pair c (C.row l a c) b), (2 *ₙ l +ₙ 1) *ₙ nmax l c *ₙ C.mag (C.pair c (C.row l a c) b)⟩

def dom (x : ℕ) : Bool := pick (x ≤ₙ 11) (x =ₙ 0) (C.closed (sp x) (x /ₙ 12 -ₙ 1))
def ks (x : ℕ) : List Part := pick (x ≤ₙ 11) [] (C.parts (sp x) (x /ₙ 12 -ₙ 1))

def one : Coef := .of (fun _ => 2) 1 fun _ => le_rfl

def putConst (x y s q : ℕ) : Gen := put (C.K +ₙ 1) 0 0 0 x y 0 (1 +ₙ s) q one

def energyGen (s f : ℕ → ℕ) : Gen := putN (C.K +ₙ 1) 0 0 0 0 0 0 1 (6000 *ₙ (281474976710656 *ₙ q)) one ⨾
  C.putConst 0 0 0 (519 *ₙ (281474976710656 *ₙ q)) ⨾ C.putConst 3 2 0 (18000 *ₙ (281474976710656 *ₙ q)) ⨾
  rep (C.rF +ₙ 1) fun a => C.putConst (ltr (6 *ₙ a +ₙ 1) 1) 2 (s a) (24000 *ₙ (16777216 *ₙ q) *ₙ f a) ⨾
    rep (C.rF +ₙ 1) fun b => rep 2 fun t => C.putConst (ltr (6 *ₙ a +ₙ 1) t) (ltr (6 *ₙ b +ₙ 1) 0) (s a +ₙ s b) (4000 *ₙ q *ₙ f a *ₙ f b)

def coef (f : ℕ → ℕ) (p : ℕ → Bool) : Coef := .of (fun n => pick (p n) (force (f n) C.nat) 2147483648) 2147483648 fun n => by
  --> ⊢ pick (p n) (force (f n) C.nat) 2147483648 ≤ 2 * 2147483648
  rw [pick_eq, force_eq, nat, mod_eq]; /-> ⊢ (if p n = true then force (f n /ₙ 2) C.raw /ₙ Nat.pow 4294967296 (f n %ₙ 2) % 4294967296 else 2147483648) ≤ 2 * 2147483648 -/ split_ifs <;> omega

def targetGen : Gen := put (C.K +ₙ 1) 0 0 0 0 0 0 0 q (C.coef (· -ₙ 1) fun _ => true) ⨾
  rep C.L fun l => rep (C.nm l) fun a => rep (C.nm l) fun b => force (C.pair l (nmax a b) (nmin a b)) fun i =>
    put (C.K +ₙ 1) 0 0 0 (ltr (6 *ₙ a +ₙ l) 1) (ltr (6 *ₙ b +ₙ l) 0) 0 1 ((2 *ₙ l +ₙ 1) *ₙ q) (C.coef (i +ₙ · +ₙ 1) (· +ₙ 1 ≤ₙ C.K))

def target (M : Mom) (n : ℕ) : ℝ := C.real (min (n - 1) C.K) * M.Θ n 0 0 0 0 0 - if n < C.K then
  ∑ l ∈ range C.L, ∑ a ∈ range (C.nm l), ∑ b ∈ range (C.nm l), C.real (C.atG n l a b) * ((2 * l + 1) * M.two n l a 1 b) else 0

def kineticGen (κ : Coef) : Gen := putN (C.K +ₙ 1) 0 0 0 3 2 0 0 (16777216 *ₙ q) κ ⨾
  rep C.L fun l => rep (C.nm l) fun a => rep (C.nm l) fun b => force (C.atG C.K l a b) fun i => onlyIf (1 ≤ₙ C.mag i) <|
    put (C.K +ₙ 1) 1 (ltr (6 *ₙ a +ₙ l) 1) (ltr (6 *ₙ b +ₙ l) 0) 3 2 0 (1 +ₙ C.sgn i) ((2 *ₙ l +ₙ 1) *ₙ C.mag i *ₙ q) κ

def kappa : Coef := C.coef (C.K +ₙ ·) (· ≤ₙ C.K)

def kinetic (M : Mom) (n : ℕ) : ℝ := n * M.Θ n 0 0 3 2 0 - ∑ l ∈ range C.L, ∑ a ∈ range (C.nm l), ∑ b ∈ range (C.nm l),
  C.real (C.atG C.K l a b) * ((2 * l + 1) * M.Θ (n - 1) (ltr (6 * a + l) 1) (ltr (6 * b + l) 0) 3 2 0)

def terms (qx : ℕ) (gs bs : List Block) (rs hs : List Item) : Gen := positive (C.K +ₙ 1) C.dom C.ks qx gs bs rs hs ⨾
  C.targetGen (6000 *ₙ (16777216 *ₙ q)) ⨾ C.kineticGen (18000 *ₙ q) C.kappa ⨾ C.energyGen q (C.sgn <| C.pair 1 C.rF ·) (C.mag <| C.pair 1 C.rF ·)

def check (W q qx : ℕ) (gs bs : List Block) (rs hs : List Item) : Bool := C.L ≤ₙ 6 ∧ₙ C.good 1 C.rF ∧ₙ
  nall 24 (fun j => C.genN 1 C.rF j =ₙ pick (j =ₙ 0) 2164260864 2147483648) ∧ₙ cancels W (C.K +ₙ 1) Term.key 100 (C.terms q qx gs bs rs hs [])

variable {C l a c q} {M : Mom}

theorem adds_energy {s f : ℕ → ℕ} : Adds M (C.K + 1) (C.energyGen q s f) fun n =>
    -(6000 * 281474976710656 * q) * M.energy (C.rF + 1) (fun a => (-1) ^ s a * f a / 16777216) n := by
  refine ((adds_putN (Nat.zero_le _)).seq <| adds_put₀.seq <| adds_put₀.seq <| .loop fun a => adds_put₀.seq <|
    .loop fun b => .loop fun t => adds_put₀).congr fun n => ?_
  --> n : ℕ  ⊢ (long)
  push_cast [Nat.mul_eq, Nat.add_eq, Mom.energy, Mom.two, Coef.val, one, Coef.of, sub_zero, ← add_assoc]
  rw [mul_add]; refine congrArg₂ _ (by ring) ?_
  rw [mul_sum]; sum_pull a _
  --> a : ℕ;  x✝ : a ∈ range (C.rF + 1)  ⊢ (long)
  rw [mul_add]; exact congrArg₂ _ (by ring) (by sum_ring)

theorem adds_target : Adds M (C.K + 1) (C.targetGen q) fun n => 16777216 * q * C.target M n := by
  simp only [targetGen, force_eq, nmax_eq, nmin_eq, ← atG.eq_1]
  --> ⊢ Adds M (C.K + 1) (put (C.K +ₙ 1) 0 0 0 0 0 0 0 q (C.coef (fun x => x -ₙ 1) fun x => true) ⨾ rep C.L fun l => rep (C.nm l) fun a => rep (C.nm l) fun b => put (C.K +ₙ 1) 0 0 0 (ltr (6 *ₙ a +ₙ l) 1) (ltr (6 *ₙ b +ₙ l) 0) 0 1 ((2 *ₙ l +ₙ 1) *ₙ q) (C.coef (fun x => C.atG x l a b) fun x => x +ₙ 1 ≤ₙ C.K)) …
  refine (adds_put₀.seq <| .loop fun l => .loop fun a => .loop fun b => adds_put₀).congr fun n => ?_
  --> n : ℕ
  --> ⊢ (-1) ^ 0 * ↑q * ….val (C.K + 1) n * M.Θ (↑n) 0 0 0 0 0 + ∑ i ∈ range C.L, ∑ i_1 ∈ range (C.nm i), ∑ i_2 ∈ range (C.nm i), (-1) ^ 1 * ↑((2 *ₙ i +ₙ 1) *ₙ q) * (C.coef (fun x => C.atG x i i_1 i_2) fun x => x +ₙ 1 ≤ₙ C.K).val (C.K + 1) n * M.Θ (↑n) 0 0 (ltr (6 *ₙ i_1 +ₙ i) 1) (ltr (6 *ₙ i_2 +ₙ i) 0) 0 = 16777216 * ↑q * C.target M n
  simp only [Nat.mul_eq, Nat.add_eq, Nat.sub_eq, target, Mom.two, Coef.val, coef, Coef.of, force_eq, pick_eq, Nat.ble_eq, real, if_true,
    show min n (C.K + 1) - 1 = min (n - 1) C.K by omega, show min n (C.K + 1) + 1 ≤ C.K ↔ n < C.K by omega]
  conv_rhs => rw [mul_sub, sub_eq_add_neg, ← neg_mul]
  refine congrArg₂ _ (by push_cast; ring1) ?_
  split_ifs with h
  --> h : n < C.K  ⊢ (long)
  · rw [min_eq_left (by omega)]; push_cast; /-> ⊢ ∑ x ∈ range C.L, ∑ x_1 ∈ range (C.nm x), ∑ x_2 ∈ range (C.nm x), (-1) ^ 1 * ((2 * ↑x + 1) * ↑q) * (↑(C.nat (C.atG n x x_1 x_2)) - 2147483648) * M.Θ (↑n) 0 0 (ltr (6 * x_1 + x) 1) (ltr (6 * x_2 + x) 0) 0 = -(16777216 * ↑q) * ∑ l ∈ range C.L, ∑ a ∈ range (C.nm l), ∑ b ∈ range (C.nm l), (↑(C.nat (C.atG n l a b)) - 2147483648) / 16777216 * ((2 * ↑l + 1) * M.Θ (↑n) 0 0 (ltr (6 * a + l) 1) (ltr (6 * b + l) 0) 0) -/ sum_ring
  --> h : ¬n < C.K
  --> ⊢ ∑ x ∈ range C.L, ∑ x_1 ∈ range (C.nm x), ∑ x_2 ∈ range (C.nm x), (-1) ^ 1 * ↑((2 * x + 1) * q) * (↑2147483648 - ↑2147483648) * M.Θ (↑n) 0 0 (ltr (6 * x_1 + x) 1) (ltr (6 * x_2 + x) 0) 0 = -(16777216 * ↑q) * 0
  · simp

theorem adds_kinetic : Adds M (C.K + 1) (C.kineticGen q C.kappa) fun n =>
    281474976710656 * q * if n ≤ C.K then C.real (C.K + n) * C.kinetic M n else 0 := by
  simp only [kineticGen, force_eq]
  --> ⊢ Adds M (C.K + 1) (putN (C.K +ₙ 1) 0 0 0 3 2 0 0 (16777216 *ₙ q) C.kappa ⨾ rep C.L fun l => rep (C.nm l) fun a => rep (C.nm l) fun b => onlyIf (1 ≤ₙ C.mag (C.atG C.K l a b)) (put (C.K +ₙ 1) 1 (ltr (6 *ₙ a +ₙ l) 1) (ltr (6 *ₙ b +ₙ l) 0) 3 2 0 (1 +ₙ C.sgn (C.atG C.K l a b)) ((2 *ₙ l +ₙ 1) *ₙ C.mag (C.atG C.K l a b) *ₙ q) C.kappa)) …
  refine ((adds_putN (Nat.zero_le _)).seq <| .loop fun l => .loop fun a => .loop fun b =>
    (Adds.cond fun _ => adds_put (by decide)).congr fun _ => ite_eq_left_iff.2 (by simp +contextual)).congr fun n => ?_
  --> n : ℕ
  --> ⊢ (-1) ^ 0 * ↑(16777216 *ₙ q) * ((↑n - ↑0) * C.kappa.val (C.K + 1) n) * M.Θ (↑n - ↑0) 0 0 3 2 0 + ∑ i ∈ range C.L, ∑ i_1 ∈ range (C.nm i), ∑ i_2 ∈ range (C.nm i), (-1) ^ (1 +ₙ C.sgn (C.atG C.K i i_1 i_2)) * ↑((2 *ₙ i +ₙ 1) *ₙ C.mag (C.atG C.K i i_1 i_2) *ₙ q) * C.kappa.val (C.K + 1) n * M.Θ (↑n - ↑1) (ltr (6 *ₙ i_1 +ₙ i) 1) (ltr (6 *ₙ i_2 +ₙ i) 0) 3 2 0 = …
  simp only [Nat.mul_eq, Nat.add_eq, Coef.val, kappa, coef, Coef.of, force_eq, pick_eq, Nat.ble_eq, min_le_iff, Nat.not_succ_le_self, or_false]
  split_ifs with h
  --> h : n ≤ C.K  ⊢ (long)
  · simp only [kinetic, C.real_eq (C.atG ..), min_eq_left (h.trans le_self_add)]
    conv_rhs => rw [← mul_assoc, mul_sub, sub_eq_add_neg, ← neg_mul, real]
    push_cast [sub_zero]; refine congrArg₂ _ ?_ ?_ <;> sum_ring
  --> h : ¬n ≤ C.K
  --> ⊢ (-1) ^ 0 * ↑(16777216 * q) * ((↑n - ↑0) * (↑2147483648 - ↑2147483648)) * M.Θ (↑n - ↑0) 0 0 3 2 0 + ∑ x ∈ range C.L, ∑ x_1 ∈ range (C.nm x), ∑ x_2 ∈ range (C.nm x), (-1) ^ (1 + C.sgn (C.atG C.K x x_1 x_2)) * ↑((2 * x + 1) * C.mag (C.atG C.K x x_1 x_2) * q) * (↑2147483648 - ↑2147483648) * M.Θ (↑n - ↑1) (ltr (6 * x_1 + x) 1) (ltr (6 * x_2 + x) 0) 3 2 0 = 281474976710656 * ↑q * 0
  · simp

theorem kinetic_eq {E : ℕ × ℕ → D} {E' η d} (h0 : ⟪vac, η⟫ = 0) (hd : Few d η) (hL : C.L ≤ 6)
    (e : ∀ {l a}, l < C.L → a < C.nm l → ∀ m, E (6 * a + l, m) = E' l a m) (n : ℕ) :
    ∑ j, ((n + 1) * ‖proj (n + 1) (dΓ (mom j) η)‖ ^ 2 - pairs C.L C.nm E' (C.real <| C.atG C.K · · ·) (proj (n + 1) (dΓ (mom j) η))) =
      3 * C.kinetic (moments E h0 hd) (n + 1) := by
  rw [sum_sub_distrib, kinetic, mul_sub]
  --> ⊢ ∑ x, (↑n + 1) * ‖(proj (n + 1)) ((dΓ (mom x)) η)‖ ^ 2 - ∑ x, pairs C.L C.nm E' … ((proj (n + 1)) ((dΓ (mom x)) η)) = 3 * (↑(n + 1) * (moments E h0 hd).Θ (↑(n + 1)) 0 0 3 2 0) - 3 * ∑ l ∈ range C.L, ∑ a ∈ range (C.nm l), ∑ b ∈ range (C.nm l), C.real (C.atG C.K l a b) * ((2 * ↑l + 1) * (moments E h0 hd).Θ (↑(n + 1) - 1) (ltr (6 * a + l) 1) (ltr (6 * b + l) 0) 3 2 0)
  refine congrArg₂ _ ?_ ?_
  --> ⊢ ∑ x, (↑n + 1) * ‖(proj (n + 1)) ((dΓ (mom x)) η)‖ ^ 2 = 3 * (↑(n + 1) * (moments E h0 hd).Θ (↑(n + 1)) 0 0 3 2 0)
  · have := moments_mom (E := E) (x := 0) h0 hd (n + 1 : ℕ) rfl
    --> this : 3 * ((2 * ↑(sp 0) + 1) * (moments E h0 hd).Θ (↑(n + 1)) 0 0 3 2 0) = ∑ j, ∑ m ∈ ms (sp 0), cart E η (↑(n + 1)) 0 0 3 2 m m ↑j ↑j
    rw [sp_zero, Nat.cast_zero, mul_zero, zero_add, one_mul] at this
    --> this : 3 * (moments E h0 hd).Θ (↑(n + 1)) 0 0 3 2 0 = ∑ j, ∑ m ∈ ms 0, cart E η (↑(n + 1)) 0 0 3 2 m m ↑j ↑j
    simp only [mul_left_comm (3 : ℝ), this, cart, pz_nat]
    --> ⊢ … = ↑(n + 1) * ∑ x, ∑ m ∈ ms 0, ⟪ket E η (cj 0) (cj 0) (cj 3) (cj 2) m m ↑x ↑x, (proj (n + 1)) (ket E η 0 0 3 2 m m ↑x ↑x)⟫
    simp [ket, mul_sum, ← inner_proj_proj _ (dΓ _ _), -proj_dΓ]
  --> ⊢ ∑ x, pairs C.L C.nm E' (fun x1 x2 x3 => C.real (C.atG C.K x1 x2 x3)) ((proj (n + 1)) ((dΓ (mom x)) η)) = 3 * ∑ l ∈ range C.L, ∑ a ∈ range (C.nm l), ∑ b ∈ range (C.nm l), C.real (C.atG C.K l a b) * ((2 * ↑l + 1) * (moments E h0 hd).Θ (↑(n + 1) - 1) (ltr (6 * a + l) 1) (ltr (6 * b + l) 0) 3 2 0)
  simp only [pairs, mul_sum (range _)]
  sum_pull l hl; sum_pull a ha; sum_pull b hb
  --> l : ℕ;  hl : l ∈ range C.L;  a : ℕ;  ha : a ∈ range (C.nm l);  b : ℕ;  hb : b ∈ range (C.nm l)
  --> ⊢ ∑ a1, C.real (C.atG C.K l a b) * ∑ m ∈ ms l, ⟪(ann (E' l a m)) ((proj (n + 1)) ((dΓ (mom a1)) η)), (ann (E' l b m)) ((proj (n + 1)) ((dΓ (mom a1)) η))⟫ = 3 * (C.real (C.atG C.K l a b) * …)
  rw [mem_range] at hl ha hb
  --> hl : l < C.L;  ha : a < C.nm l;  hb : b < C.nm l
  have := moments_mom (E := E) (x := ltr (6 * a + l) 1) (y := ltr (6 * b + l) 0) h0 hd n (by simp)
  --> this : 3 * ((2 * ↑(sp (ltr (6 * a + l) 1)) + 1) * (moments E h0 hd).Θ (↑n) (ltr (6 * a + l) 1) (ltr (6 * b + l) 0) 3 2 0) = ∑ j, ∑ m ∈ ms (sp (ltr (6 * a + l) 1)), cart E η (↑n) (ltr (6 * a + l) 1) (ltr (6 * b + l) 0) 3 2 m m ↑j ↑j
  rw [sp_ltr, Nat.mul_add_mod, Nat.mod_eq_of_lt (hl.trans_le hL)] at this
  --> this : 3 * ((2 * ↑l + 1) * …) = ∑ j, ∑ m ∈ ms l, …
  rw [mul_left_comm, Nat.cast_succ, add_sub_cancel_right, this, ← mul_sum]
  --> ⊢ C.real (C.atG C.K l a b) * ∑ i, ∑ m ∈ ms l, ⟪(ann (E' l a m)) ((proj (n + 1)) ((dΓ (mom i)) η)), (ann (E' l b m)) ((proj (n + 1)) ((dΓ (mom i)) η))⟫ = C.real (C.atG C.K l a b) * ∑ j, ∑ m ∈ ms l, cart E η (↑n) (ltr (6 * a + l) 1) (ltr (6 * b + l) 0) 3 2 m m ↑j ↑j
  simp [cart, ket, e hl, ha, hb, ← proj_ann, inner_proj_proj, -proj_dΓ, -ann_P]

theorem next_sound {b : ℕ} (h : next l (C.genN l a) (C.genN c b)) : Next l (C.gen l a) (C.gen c b) := by
  simp only [next, both_eq, nall_eq, Nat.beq_eq, Nat.add_eq, Nat.mul_eq, Nat.sub_eq, mod_eq] at h
  --> h : l % 2 * C.genN l a 0 = l % 2 * C.genN c b 0 ∧ ∀ i < 24, C.genN l a (i + l % 2) + 4294967296 = C.genN l a (i + (1 - l % 2)) + C.genN c b i + C.genN c b (i + 1)
  refine ⟨fun k => by simpa [k, gen] using h.1, fun j k => ?_, by simp [gen, genN]⟩
  --> j : ℕ;  k : j < 24
  --> ⊢ C.gen l a (j + l % 2) = C.gen l a (j + (1 - l % 2)) + C.gen c b j + C.gen c b (j + 1)
  have := congrArg (Nat.cast (R := ℝ)) (h.2 j k)
  --> this : ↑(C.genN l a (j + l % 2) + 4294967296) = ↑(C.genN l a (j + (1 - l % 2)) + C.genN c b j + C.genN c b (j + 1))
  push_cast [gen] at this ⊢
  --> this : ↑(C.genN l a (j + l % 2)) + 4294967296 = ↑(C.genN l a (j + (1 - l % 2))) + ↑(C.genN c b j) + ↑(C.genN c b (j + 1))
  --> ⊢ (↑(C.genN l a (j + l % 2)) - 2147483648) / 16777216 = (↑(C.genN l a (j + (1 - l % 2))) - 2147483648) / 16777216 + (↑(C.genN c b j) - 2147483648) / 16777216 + (↑(C.genN c b (j + 1)) - 2147483648) / 16777216
  linarith

variable (C) in
def Expands (Λ : ℝ) (A : Ampl (Dom Λ ℝ) D) (E : ℕ × ℕ → D) : Prop := ∀ {l a}, C.good l a → l < 6 ∧
  ∀ m, A.i (gmode Λ l (C.gen l a) m) = ∑ b ∈ range (a + 1), C.real (C.pair l a b) • E (6 * b + l, m)

theorem dom_sound {Λ A} {E : ℕ × ℕ → D} (h : C.Expands Λ A E) (x : ℕ) (k : C.dom x) : Closed E x (C.ks x) := by
  simp only [dom, ks, pick_eq, Nat.ble_eq, closed, Nat.sub_eq, div_eq] at k ⊢
  --> k : (if x ≤ 11 then x =ₙ 0 else C.good (sp x) (x / 12 - 1) ∧ₙ (nall (x / 12 - 1 +ₙ 1) fun b => C.nat (C.pair (sp x) (x / 12 - 1) b) =ₙ if (b =ₙ x / 12 - 1) = true then 2164260864 else 2147483648) ∧ₙ lall (near (sp x)) fun c => C.good c (C.row (sp x) (x / 12 - 1) c) ∧ₙ next (sp x) (C.genN (sp x) (x / 12 - 1)) (C.genN c (C.row (sp x) (x / 12 - 1) c))) = true
  --> ⊢ Closed E x (if x ≤ 11 then [] else C.parts (sp x) (x / 12 - 1))
  split_ifs at k ⊢ with e
  --> e : x ≤ 11;  k : (x =ₙ 0) = true  ⊢ Closed E x []
  · exact .inl (by simpa using k)
  --> e : ¬x ≤ 11;  k : (C.good (sp x) (x / 12 - 1) ∧ₙ …) = true
  --> ⊢ Closed E x (C.parts (sp x) (x / 12 - 1))
  have e : x = ltr (6 * (x / 12 - 1) + sp x) x := by rw [ltr_eq, sp_eq]; /-> ⊢ x = 2 * (6 * (x / 12 - 1) + x / 2 % 6) + 12 + x % 2 -/ omega
  generalize x / 12 - 1 = a, sp x = l at k e ⊢
  --> a l : ℕ
  --> k : (C.good l a ∧ₙ (nall (a +ₙ 1) fun b => C.nat (C.pair l a b) =ₙ if (b =ₙ a) = true then 2164260864 else 2147483648) ∧ₙ lall (near l) fun c => C.good c (C.row l a c) ∧ₙ next l (C.genN l a) (C.genN c (C.row l a c))) = true
  --> e : x = ltr (6 * a + l) x  ⊢ Closed E x (C.parts l a)
  simp only [both_eq, nall_eq, lall_eq, Nat.beq_eq, Nat.add_eq, ← List.mem_toFinset] at k
  --> k : C.good l a = true ∧ (∀ i < a + 1, C.nat (C.pair l a i) = if i = a then 2164260864 else 2147483648) ∧ ∀ a_1 ∈ (near l).toFinset, C.good a_1 (C.row l a a_1) = true ∧ next l (C.genN l a) (C.genN a_1 (C.row l a a_1)) = true
  refine .inr ⟨_, _, e, fun q m => ?_⟩
  --> q : Fin 3;  m : ℕ
  --> ⊢ (mom q) (E (6 * a + l, m)) = (List.map (fun t => t.c • ∑ n ∈ ms (t.e % 6), tt 1 ((6 * a + l) % 6) (t.e % 6) (↑q) m n • E (t.e, n)) (C.parts l a)).sum
  have u := (h k.1).2 m
  --> u : A.i (gmode Λ l (C.gen l a) m) = ∑ b ∈ range (a + 1), C.real (C.pair l a b) • E (6 * b + l, m)
  rw [sum_range_succ, sum_eq_zero fun b e => by simp [real, k.2.1 b (Nat.lt_succ_of_lt (mem_range.1 e)), (mem_range.1 e).ne]] at u
  --> u : A.i (gmode Λ l (C.gen l a) m) = 0 + C.real (C.pair l a a) • E (6 * a + l, m)
  norm_num [real, k.2.1 a a.lt_succ_self] at u
  --> u : A.i (gmode Λ l (C.gen l a) m) = E (6 * a + l, m)
  rw [← u, A.mom_i, mom_gmode (by cases l <;> simp [near]; omega) fun c e => next_sound (k.2.2 c e).2, map_sum,
    parts, List.map_flatMap, List.flatMap_def, List.sum_flatten, List.map_map, ← List.sum_toFinset _ (by cases l <;> simp +arith [near])]
  --> ⊢ ∑ x ∈ (near l).toFinset, A.i (∑ n ∈ ms x, (↑((2 * l + 1) * max l x) * tt 1 l x (↑q) m n) • gmode Λ x (C.gen x (C.row l a x)) n) = (near l).toFinset.sum (List.sum ∘ fun a_1 => List.map … (List.map (fun b => { e := 6 *ₙ b +ₙ a_1, s := C.sgn (C.pair a_1 (C.row l a a_1) b), q := (2 *ₙ l +ₙ 1) *ₙ nmax l a_1 *ₙ C.mag (C.pair a_1 (C.row l a a_1) b) }) (List.range (C.row l a a_1 +ₙ 1))))
  sum_pull c hc
  --> c : ℕ;  hc : c ∈ (near l).toFinset
  --> ⊢ A.i (∑ n ∈ ms c, (↑((2 * l + 1) * max l c) * tt 1 l c (↑q) m n) • gmode Λ c (C.gen c (C.row l a c)) n) = … c
  have v := h (k.2.2 c hc).1
  --> v : c < 6 ∧ ∀ (m : ℕ), A.i (gmode Λ c (C.gen c (C.row l a c)) m) = ∑ b ∈ range (C.row l a c + 1), C.real (C.pair c (C.row l a c) b) • E (6 * b + c, m)
  simp only [List.map_map, ← List.sum_toFinset _ List.nodup_range, List.toFinset_range, Function.comp, Nat.add_eq, Nat.mul_eq,
    Nat.mul_add_mod, Nat.mod_eq_of_lt, v, (h k.1).1, map_sum, map_smul, smul_sum, smul_smul, Part.c, real_eq, nmax_eq, Nat.cast_mul]
  sum_match (congr 1; /-> x✝² : x✝³ ∈ range (C.row l a c + 1);  x✝ : x✝¹ ∈ ms c  ⊢ ↑(2 * l + 1) * ↑(max l c) * tt 1 l c (↑q) m x✝¹ * ((-1) ^ C.sgn (C.pair c (C.row l a c) x✝³) * ↑(C.mag (C.pair c (C.row l a c) x✝³)) / 16777216) = (-1) ^ C.sgn (C.pair c (C.row l a c) x✝³) * (↑(2 * l + 1) * ↑(max l c) * ↑(C.mag (C.pair c (C.row l a c) x✝³))) / 16777216 * tt 1 l c (↑q) m x✝¹ -/ ring1)

theorem sos {V : ℕ → ℕ → ℕ → ℝ} {W qx gs bs rs hs} (hV : ∀ l a j, V l a j = if a < C.nm l then
    (C.real (C.off l + 24 * a + j) - ∑ c ∈ range a, C.real (C.pair l a c) * V l c j) / C.real (C.pair l a a) else 0)
    (h : C.check W (q +ₙ 1) qx gs bs rs hs) : SOS C.L C.K C.nm V C.real fun n l a b => C.real (C.atG n l a b) := by
  classical
  intro Λ D _ _ _ A E' hE hB η d h0 hd
  --> Λ : ℝ;  D : Type;  A : Ampl (Dom Λ ℝ) D;  E' : ℕ → ℕ → ℕ → D
  --> hE : ∀ (l a m : ℕ), E' l a m = A.i (gmode Λ l (V l a) m)
  --> hB : ∀ (u : D), ∑ l ∈ range C.L, ∑ a ∈ range (C.nm l), ∑ m ∈ ms l, ⟪E' l a m, u⟫ ^ 2 ≤ ‖u‖ ^ 2
  --> η : Fock D;  d : ℕ;  h0 : ⟪vac, η⟫ = 0;  hd : Few d η
  --> ⊢ ∑ n ∈ range d, (C.real (min n C.K) * ‖(proj (n + 1)) η‖ ^ 2 - if n < C.K then pairs C.L C.nm E' ((fun n l a b => C.real (C.atG n l a b)) n) ((proj (n + 1)) η) - C.real (C.K + (n + 1)) * ∑ j, ((↑n + 1) * ‖(proj (n + 1)) ((dΓ (mom j)) η)‖ ^ 2 - pairs C.L C.nm E' ((fun n l a b => C.real (C.atG n l a b)) C.K) ((proj (n + 1)) ((dΓ (mom j)) η))) else 0) ≤ ⟪η, (Ham fun j => A.i (Fvec Λ 1 j)) η⟫ + 865e-4 * ‖η‖ ^ 2
  simp only [check, both_eq, nall_eq, Nat.beq_eq, Nat.ble_eq, pick_eq] at h
  --> h : C.L ≤ 6 ∧ C.good 1 C.rF = true ∧ (∀ i < 24, C.genN 1 C.rF i = if i = 0 then 2164260864 else 2147483648) ∧ cancels W (C.K +ₙ 1) Term.key 100 (C.terms (q +ₙ 1) qx gs bs rs hs []) = true
  obtain ⟨hL, g, hF, h⟩ := h
  --> hL : C.L ≤ 6;  g : C.good 1 C.rF = true
  --> hF : ∀ i < 24, C.genN 1 C.rF i = if i = 0 then 2164260864 else 2147483648
  --> h : cancels W (C.K +ₙ 1) Term.key 100 (C.terms (q +ₙ 1) qx gs bs rs hs []) = true
  obtain ⟨E, e⟩ : ∃ E : ℕ × ℕ → D, ∀ p, E p = if p.1 % 6 < C.L ∧ p.1 / 6 < C.nm (p.1 % 6) then E' (p.1 % 6) (p.1 / 6) p.2 else 0 :=
    ⟨_, fun _ => rfl⟩
  have e' {l a} (h : l < C.L) (k : a < C.nm l) (m) : E (6 * a + l, m) = E' l a m := by
    simp only [e, show (6 * a + l) % 6 = l by omega, show (6 * a + l) / 6 = a by omega, h, k, and_self, if_true]
  have B : Bessel E := fun s u => by
    --> s : Finset (ℕ × ℕ);  u : D  ⊢ ∑ i ∈ s, ⟪E i, u⟫ ^ 2 ≤ ‖u‖ ^ 2
    grw [← hB, sum_sigma', sum_sigma', ← sum_filter_of_ne (p := (E · ≠ 0)) fun _ _ h k => by simp [k] at h]
    --> ⊢ ∑ x ∈ s with E x ≠ 0, ⟪E x, u⟫ ^ 2 ≤ ∑ x ∈ ((range C.L).sigma fun l => range (C.nm l)).sigma fun x => ms x.fst, ⟪E' x.fst.fst x.fst.snd x.snd, u⟫ ^ 2
    refine le_trans ?_ (sum_le_sum_of_subset_of_nonneg (s := (s.filter (E · ≠ 0)).image fun p => ⟨⟨p.1 % 6, p.1 / 6⟩, p.2⟩)
      (image_subset_iff.2 fun p k => ?_) fun _ _ _ => sq_nonneg _)
    --> ⊢ ∑ x ∈ s with E x ≠ 0, ⟪E x, u⟫ ^ 2 ≤ ∑ i ∈ image (fun p => ⟨⟨p.1 % 6, p.1 / 6⟩, p.2⟩) ({x ∈ s | E x ≠ 0}), ⟪E' i.fst.fst i.fst.snd i.snd, u⟫ ^ 2
    · rw [sum_image fun _ _ _ _ => by simp [Prod.ext_iff]; /-> x✝³ : ℕ × ℕ;  x✝² : x✝³ ∈ ↑({x ∈ s | E x ≠ 0});  x✝¹ : ℕ × ℕ;  x✝ : x✝¹ ∈ ↑({x ∈ s | E x ≠ 0})  ⊢ x✝³.1 % 6 = x✝¹.1 % 6 → x✝³.1 / 6 = x✝¹.1 / 6 → x✝³.2 = x✝¹.2 → x✝³.1 = x✝¹.1 ∧ x✝³.2 = x✝¹.2 -/ omega]
      --> ⊢ ∑ x ∈ s with E x ≠ 0, ⟪E x, u⟫ ^ 2 ≤ ∑ x ∈ s with E x ≠ 0, ⟪E' ⟨⟨x.1 % 6, x.1 / 6⟩, x.2⟩.fst.fst ⟨⟨x.1 % 6, x.1 / 6⟩, x.2⟩.fst.snd ⟨⟨x.1 % 6, x.1 / 6⟩, x.2⟩.snd, u⟫ ^ 2
      exact sum_le_sum fun p _ => by rw [e]; /-> p : ℕ × ℕ;  x✝ : p ∈ {x ∈ s | E x ≠ 0}  ⊢ ⟪if p.1 % 6 < C.L ∧ p.1 / 6 < C.nm (p.1 % 6) then E' (p.1 % 6) (p.1 / 6) p.2 else 0, u⟫ ^ 2 ≤ ⟪E' ⟨⟨p.1 % 6, p.1 / 6⟩, p.2⟩.fst.fst ⟨⟨p.1 % 6, p.1 / 6⟩, p.2⟩.fst.snd ⟨⟨p.1 % 6, p.1 / 6⟩, p.2⟩.snd, u⟫ ^ 2 -/ split_ifs <;> simp [sq_nonneg]
    --> p : ℕ × ℕ;  k : p ∈ {x ∈ s | E x ≠ 0}
    --> ⊢ ⟨⟨p.1 % 6, p.1 / 6⟩, p.2⟩ ∈ ((range C.L).sigma fun l => range (C.nm l)).sigma fun x => ms x.fst
    rw [mem_filter, e, ite_ne_right_iff] at k
    --> k : p ∈ s ∧ (p.1 % 6 < C.L ∧ p.1 / 6 < C.nm (p.1 % 6)) ∧ E' (p.1 % 6) (p.1 / 6) p.2 ≠ 0
    simpa [k.2.1] using not_imp_comm.1 (fun h : p.2 ∉ ms (p.1 % 6) => by simp [hE, gmode, mode_out _ h]) k.2.2
  have X : C.Expands Λ A E := fun {l a} k => by
    --> l a : ℕ;  k : C.good l a = true
    --> ⊢ l < 6 ∧ ∀ (m : ℕ), A.i (gmode Λ l (C.gen l a) m) = ∑ b ∈ range (a + 1), C.real (C.pair l a b) • E (6 * b + l, m)
    simp only [good, both_eq, Nat.ble_eq, Nat.add_eq] at k
    --> k : l + 1 ≤ C.L ∧ a + 1 ≤ C.nm l ∧ 1 ≤ C.mag (C.pair l a a)
    refine ⟨by omega, fun m => ?_⟩
    --> m : ℕ
    have (j) (h : j ∈ range 24) : C.gen l a j = ∑ b ∈ range (a + 1), C.real (C.pair l a b) * V l b j := by
      rw [sum_range_succ, hV l a, if_pos (by omega), mul_div_cancel₀ _ (by simp [real_eq]; /-> ⊢ ¬C.mag (C.pair l a a) = 0 -/ omega)]
      --> ⊢ C.gen l a j = ∑ x ∈ range a, C.real (C.pair l a x) * V l x j + (C.real (C.off l + 24 * a + j) - ∑ c ∈ range a, C.real (C.pair l a c) * V l c j)
      simp [gen, genN, real, (mem_range.1 h).not_ge]
    rw [sum_congr rfl fun b h => by rw [e' k.1 ((mem_range.1 h).trans_le k.2.1), hE]]
    --> ⊢ A.i (gmode Λ l (C.gen l a) m) = ∑ b ∈ range (a + 1), C.real (C.pair l a b) • A.i (gmode Λ l (V l b) m)
    simp +contextual only [gmode, this, map_smul, map_sum, smul_sum, sum_smul, smul_smul]
    --> ⊢ ∑ x ∈ range 24, ∑ x_1 ∈ range (a + 1), (sd l * (√(4 * Real.pi) / 3) * (C.real (C.pair l a x_1) * V l x_1 x)) • A.i (mode Λ 1 (basis l x) l m) = ∑ x ∈ range (a + 1), ∑ x_1 ∈ range 24, (C.real (C.pair l a x) * (sd l * (√(4 * Real.pi) / 3) * V l x x_1)) • A.i (mode Λ 1 (basis l x_1) l m)
    sum_match (congr 1; /-> x✝² : x✝³ ∈ range (a + 1);  x✝ : x✝¹ ∈ range 24  ⊢ sd l * (√(4 * Real.pi) / 3) * (C.real (C.pair l a x✝³) * V l x✝³ x✝¹) = C.real (C.pair l a x✝³) * (sd l * (√(4 * Real.pi) / 3) * V l x✝³ x✝¹) -/ ring1)
  have F (j : Fin 3) : Fvec Λ 1 j = (3 : ℝ)⁻¹ • gmode Λ 1 (C.gen 1 C.rF) j := by
    rw [Fvec_eq_gmode, gmode, gmode, sum_congr rfl fun i k => ?_]
    --> i : ℕ;  k : i ∈ range 24
    --> ⊢ (if i = 0 then 1 else 0) • mode Λ 1 (basis 1 i) 1 ↑j = C.gen 1 C.rF i • mode Λ 1 (basis 1 i) 1 ↑j
    rw [gen, hF i (mem_range.1 k)]; /-> ⊢ … = ((↑(if i = 0 then 2164260864 else 2147483648) - 2147483648) / 16777216) • mode Λ 1 (basis 1 i) 1 ↑j -/ split_ifs <;> norm_num
  have := ((adds_positive (moments_valid B h0 hd (dom_sound X))).seq (adds_target.seq (adds_kinetic.seq adds_energy))).nonpos h
  --> this : ∑ m ∈ range (moments E h0 hd).d, (0 m + (16777216 * ↑(6000 *ₙ (16777216 *ₙ (q +ₙ 1))) * C.target (moments E h0 hd) m + ((281474976710656 * ↑(18000 *ₙ (q +ₙ 1)) * if m ≤ C.K then C.real (C.K + m) * C.kinetic (moments E h0 hd) m else 0) + -(6000 * 281474976710656 * ↑(q +ₙ 1)) * (moments E h0 hd).energy (C.rF + 1) (fun a => (-1) ^ C.sgn (C.pair 1 C.rF a) * ↑(C.mag (C.pair 1 C.rF a)) / 16777216) m))) ≤ 0
  simp only [Pi.zero_apply, zero_add, sum_add_distrib, ← mul_sum, ← real_eq, show (moments E h0 hd).d = d + 3 from rfl] at this
  --> this : … * ∑ i ∈ range (d + 3), C.target (moments E h0 hd) i + ((… * ∑ i ∈ range (d + 3), if i ≤ C.K then C.real (C.K + i) * C.kinetic (moments E h0 hd) i else 0) + … * ∑ i ∈ range (d + 3), (moments E h0 hd).energy (C.rF + 1) (fun a => C.real (C.pair 1 C.rF a)) i) ≤ 0
  rw [sum_energy (F := fun j => A.i (Fvec Λ 1 j)) h0 hd fun j => by rw [F, map_smul, (X g).2]] at this
  --> this : … + (… + … * (⟪η, (Ham fun j => A.i (Fvec Λ 1 j)) η⟫ + 865e-4 * ‖η‖ ^ 2)) ≤ 0
  push_cast [Nat.mul_eq, Nat.add_eq] at this
  --> this : 16777216 * (6000 * (16777216 * (↑q + 1))) * … + ((281474976710656 * (18000 * (↑q + 1)) * …) + -(6000 * 281474976710656 * (↑q + 1)) * …) ≤ 0
  refine le_of_eq_of_le (b := ∑ n ∈ range (d + 3), C.target (moments E h0 hd) n +
    3 * ∑ n ∈ range (d + 3), if n ≤ C.K then C.real (C.K + n) * C.kinetic (moments E h0 hd) n else 0) ?_
    (le_of_mul_le_mul_left (by linarith) q.cast_add_one_pos)
  --> ⊢ … = ∑ n ∈ range (d + 3), C.target (moments E h0 hd) n + 3 * ∑ n ∈ range (d + 3), if n ≤ C.K then C.real (C.K + n) * C.kinetic (moments E h0 hd) n else 0
  rw [sum_subset (range_mono (d.le_add_right 2)) fun n _ k => by simp [pairs, hd (n + 1) (by rw [mem_range] at k; /-> n : ℕ;  x✝ : n ∈ range (d + 2);  k : ¬n < d  ⊢ d ≤ n + 1 -/ omega)]]
  --> ⊢ ∑ x ∈ range (d + 2), (C.real (min x C.K) * ‖(proj (x + 1)) η‖ ^ 2 - if x < C.K then pairs C.L C.nm E' (… x) ((proj (x + 1)) η) - C.real (C.K + (x + 1)) * ∑ j, ((↑x + 1) * ‖(proj (x + 1)) ((dΓ (mom j)) η)‖ ^ 2 - pairs C.L C.nm E' … ((proj (x + 1)) ((dΓ (mom j)) η))) else 0) = …
  have s (n) (x y z : ℝ) : x - (if n < C.K then y - z else 0) = x - (if n < C.K then y else 0) + if n < C.K then z else 0 := by
    split_ifs <;> ring1
  simp only [s, kinetic_eq h0 hd hL e', sum_add_distrib]
  --> ⊢ (∑ x ∈ range (d + 2), (… - if x < C.K then pairs C.L C.nm E' (fun l a b => C.real (C.atG x l a b)) ((proj (x + 1)) η) else 0) + ∑ x ∈ range (d + 2), if x < C.K then C.real (C.K + (x + 1)) * (3 * C.kinetic (moments E h0 hd) (x + 1)) else 0) = …
  refine congrArg₂ _ ?_ ?_; swap
  --> ⊢ (∑ x ∈ range (d + 2), …) = …
  · rw [sum_range_succ' _ (d + 2), show C.kinetic _ 0 = 0 by simp [kinetic, (moments E h0 hd).supp (n := -1) (by omega)]]
    --> ⊢ … = 3 * ((∑ k ∈ range (d + 2), if k + 1 ≤ C.K then C.real (C.K + (k + 1)) * C.kinetic (moments E h0 hd) (k + 1) else 0) + if 0 ≤ C.K then C.real (C.K + 0) * 0 else 0)
    simp [mul_sum, mul_left_comm]
  --> ⊢ ∑ x ∈ range (d + 2), (C.real (min x C.K) * ‖(proj (x + 1)) η‖ ^ 2 - if x < C.K then pairs C.L C.nm E' (fun l a b => C.real (C.atG x l a b)) ((proj (x + 1)) η) else 0) = ∑ n ∈ range (d + 3), C.target (moments E h0 hd) n
  simp only [target, pairs, sum_sub_distrib]
  congr 1
  --> ⊢ ∑ x ∈ range (d + 2), … = ∑ x ∈ range (d + 3), C.real (min (x - 1) C.K) * (moments E h0 hd).Θ (↑x) 0 0 0 0 0
  · simp [sum_range_succ' _ (d + 2), moments_zero, proj_zero_eq, h0, ← inner_proj_proj _ η]
  symm
  have (l : ℕ) : (2 * l + 1 : ℝ) ≠ 0 := by positivity
  have t (l) (k : l < C.L) := moments_two (E := E) h0 hd (k.trans_le hL)
  --> t : ∀ l < C.L, ∀ (n a s b : ℕ), (moments E h0 hd).two n l a s b = (2 * ↑l + 1)⁻¹ * ∑ m ∈ ms l, ⟪(lo s (E (6 * a + l, m))) η, (proj n) ((lo (s + 1) (E (6 * a + l, m))) ((ann (E (6 * b + l, m))) η))⟫
  --> ⊢ (long)
  simp +contextual only [t, e', ← mem_range (n := C.L), ← mem_range (n := C.nm _)]
  simp [this, lo, sum_range_succ _ (d + 2), hd (d + 2 + 1) (by omega)]
  simp only [← proj_ann, inner_proj_proj]

theorem tie {W qx gs bs rs hs} (h : C.check W (q +ₙ 1) qx gs bs rs hs) {L K : ℕ} {nm off raw nat : ℕ → ℕ} {num b : ℕ → ℝ}
    {pair : ℕ → ℕ → ℕ → ℕ} {V : ℕ → ℕ → ℕ → ℝ} {G : ℕ → ℕ → ℕ → ℕ → ℝ}
    (h1 : ∀ i, nat i = raw (i / 2) / 4294967296 ^ (i % 2) % 4294967296) (h2 : ∀ i, num i = (nat i - 2147483648) / 16777216)
    (h3 : ∀ l a c, pair l a c = off l + 24 * nm l + (a * (a + 1) / 2 + c) * (K + 2)) (h4 : ∀ n, b n = num n)
    (h5 : ∀ n l a c, G n l a c = num (pair l (max a c) (min a c) + n + 1)) (h6 : ∀ l a j, V l a j = if a < nm l then
      (num (off l + 24 * a + j) - (∑ c ∈ range (a - 7), num (pair l a c) * V l c j +
        ∑ c ∈ range (min a 7), num (pair l a (a - 7 + c)) * V l (a - 7 + c) j)) / num (pair l a a) else 0)
    (e1 : nm = C.nm) (e2 : off = C.off) (e3 : raw = C.raw) (e4 : L = C.L) (e5 : K = C.K) : SOS L K nm V b G := by
  subst e1 e2 e3 e4 e5
  --> h6 : ∀ (l a j : ℕ), V l a j = if a < C.nm l then (num (C.off l + 24 * a + j) - …) / num (pair l a a) else 0
  --> h1 : ∀ (i : ℕ), nat i = C.raw (i / 2) / 4294967296 ^ (i % 2) % 4294967296
  --> h3 : ∀ (l a c : ℕ), pair l a c = C.off l + 24 * C.nm l + (a * (a + 1) / 2 + c) * (C.K + 2)
  --> ⊢ SOS C.L C.K C.nm V b G
  obtain rfl : nat = C.nat := funext fun i => by rw [h1, Claim.nat, force_eq, mod_eq, mod_eq, div_eq, div_eq, Nat.pow_eq]
  obtain rfl : num = C.real := funext fun i => by rw [h2, real]
  obtain rfl : pair = C.pair := funext₃ (by simp [h3, Claim.pair])
  rw [funext h4, funext fun n => funext₃ (h5 n)]
  --> ⊢ SOS C.L C.K C.nm V C.real fun n a b c => C.real (C.pair a (max b c) (min b c) + n + 1)
  exact sos (C := C) (fun l a j => by rw [h6, ← sum_range_add fun c => C.real (C.pair l a c) * V l c j, Nat.sub_add_min_cancel]) h

end Claim
end
end Gap
end

section -- Gap.Hex
/-! numerics.py has the claim in real literals of 128 words each, and takes them apart by comparisons. -/

namespace Gap

def word (f : ℕ → ℕ) (s i : ℕ) : ℕ := force (i /ₙ 128) f <<ₙ (64 *ₙ (i %ₙ 128)) %ₙ s <<ₙ 64 /ₙ s

structure IsWords (s : ℕ) (x : ℝ) (n : ℕ) : Prop where
  eq : x = n
  lt : n < s * 2 ^ 64

theorem IsWords.lit {s : ℕ} (n : ℕ) (h : (n +ₙ 1 ≤ₙ s <<ₙ 64) = true) : IsWords s n n := ⟨rfl, shl_eq s 64 ▸ Nat.le_of_ble_eq_true h⟩

theorem IsWords.node {s m n x y} (i k : ℕ) (h : IsWords s x m) (h' : IsWords s y n) : IsWords s (if i < k then x else y) (if i < k then m else n) := by
  split_ifs <;> assumption

theorem word_eq {f raw : ℕ → ℕ} {s : ℕ} {u : ℝ} {hex : ℕ → ℝ} {bit floor : ℕ → ℝ → ℝ → ℕ} {tail : ℕ → ℕ → ℝ}
    (h : ∀ i, IsWords s (hex i) (f i)) (h1 : ∀ i s x, bit i s x = if x < (i + 1 : ℕ) * s then i else i + 1)
    (h2 : ∀ i s x, floor i s x = if i = 0 then 0 else bit (2 * floor (i - 1) (2 * s) x) s x)
    (h3 : ∀ j i, tail j i = if j = 0 then hex i else (tail (j - 1) i - u * floor 64 u (tail (j - 1) i)) * 18446744073709551616)
    (h4 : ∀ i, raw i = floor 64 u (tail (i % 128) (i / 128))) (hu : u = s) : raw = word f s := by
  have a (n k : ℕ) : ∀ {s}, n < s * 2 ^ k → floor k s n = n / s := by
    induction k with (intro s e; rw [h2])
    --> h : ∀ (i : ℕ), IsWords s✝ (hex i) (f i);  hu : u = ↑s✝;  e : n < s * 2 ^ 0
    --> ⊢ (if 0 = 0 then 0 else bit (2 * floor (0 - 1) (2 * ↑s) ↑n) ↑s ↑n) = n / s
    | zero => exact (Nat.div_eq_of_lt (by omega)).symm
    | succ k ih =>
      --> h : ∀ (i : ℕ), IsWords s✝ (hex i) (f i);  hu : u = ↑s✝
      --> ih : ∀ {s : ℕ}, n < s * 2 ^ k → floor k ↑s ↑n = n / s;  e : n < s * 2 ^ (k + 1)
      --> ⊢ (if k + 1 = 0 then 0 else bit (2 * floor (k + 1 - 1) (2 * ↑s) ↑n) ↑s ↑n) = n / s
      have p : 0 < s := Nat.pos_of_lt_mul_right e
      have := @ih (2 * s) (e.trans_eq (by ring))
      --> this : floor k ↑(2 * s) ↑n = n / (2 * s)
      push_cast at this
      --> this : floor k (2 * ↑s) ↑n = n / (2 * s)
      simp only [k.add_one_ne_zero, if_false, Nat.add_sub_cancel, this, h1, ← Nat.cast_mul, Nat.cast_lt, ← Nat.div_lt_iff_lt_mul p,
        mul_comm 2 s, ← Nat.div_div_eq_div_mul]
      --> ⊢ (if n / s < 2 * (n / s / 2) + 1 then 2 * (n / s / 2) else 2 * (n / s / 2) + 1) = n / s
      split_ifs <;> omega
  have b (n : ℕ) := a _ _ (n.mod_lt (h 0).lt.pos)
  --> b : ∀ (n : ℕ), floor 64 ↑s ↑(n % (s * 2 ^ 64)) = n % (s * 2 ^ 64) / s
  have c (i j : ℕ) : tail j i = (f i * 2 ^ (64 * j) % (s * 2 ^ 64) : ℕ) := by
    induction j with rw [h3]
    --> ⊢ (if 0 = 0 then hex i else (tail (0 - 1) i - u * ↑(floor 64 u (tail (0 - 1) i))) * 18446744073709551616) = ↑(f i * 2 ^ (64 * 0) % (s * 2 ^ 64))
    | zero => rw [if_pos rfl, (h i).eq, mul_zero, pow_zero, mul_one, Nat.mod_eq_of_lt (h i).lt]
    | succ j ih =>
      --> ih : tail j i = ↑(f i * 2 ^ (64 * j) % (s * 2 ^ 64))
      --> ⊢ (if j + 1 = 0 then hex i else (tail (j + 1 - 1) i - u * ↑(floor 64 u (tail (j + 1 - 1) i))) * 18446744073709551616) = ↑(f i * 2 ^ (64 * (j + 1)) % (s * 2 ^ 64))
      rw [if_neg j.add_one_ne_zero, Nat.add_sub_cancel, ih, hu, b, ← Nat.cast_mul, ← Nat.cast_sub (Nat.mul_div_le ..), ← Nat.mod_def,
        Nat.mod_mul_right_mod, mul_add_one, pow_add, ← mul_assoc, Nat.mul_mod_mul_right]
      --> ⊢ ↑(f i * 2 ^ (64 * j) % s) * 18446744073709551616 = ↑(f i * 2 ^ (64 * j) % s * 2 ^ 64)
      norm_num
  exact funext fun i => by simp only [h4, c, hu, b, word, force_eq, shl_eq, mod_eq, div_eq, Nat.mul_eq]

end Gap
end

section -- Gap.Test
/-! Not part of any hand-in. -/

open Numerics in
theorem Gap.test : Gap.SOS gL gK gnm gV gb gG := gap_sos%
end

section -- Gram.Arith
/-! The rounding errors of the basic word operations. -/

open Finset

namespace Gram

open Base

/-- The numeral for a power of two, as the program writes it. -/
scoped macro:max "𝟚^" n:num : term => pure (Lean.quote (2 ^ n.getNat))

theorem div_near (a : ℕ) {b : ℕ} (hb : 0 < b) : b * ((a / b : ℕ) : ℝ) ≤ a ∧ (a + 1 : ℝ) ≤ b * ((a / b : ℕ) + 1) :=
  ⟨mod_cast Nat.mul_div_le a b, mod_cast Nat.lt_mul_div_succ a hb⟩

theorem div_pow_near (a k : ℕ) : 2 ^ k * ((a / 2 ^ k : ℕ) : ℝ) ≤ a ∧ (a + 1 : ℝ) ≤ 2 ^ k * ((a / 2 ^ k : ℕ) + 1) := by
  simpa only [Nat.cast_pow, Nat.cast_ofNat] using div_near a (Nat.two_pow_pos k)

theorem real_le {a b : ℕ} (h : a ≤ b) : (a : ℝ) ≤ b := Nat.cast_le.2 h

theorem sign_cases (n : ℕ) : n % 2 = 0 ∧ (-1 : ℝ) ^ n = 1 ∨ n % 2 = 1 ∧ (-1 : ℝ) ^ n = -1 := by
  rw [neg_one_pow_eq_pow_mod_two]
  --> ⊢ n % 2 = 0 ∧ (-1) ^ (n % 2) = 1 ∨ n % 2 = 1 ∧ (-1) ^ (n % 2) = -1
  rcases Nat.mod_two_eq_zero_or_one n with h | h <;> simp [h]

theorem le_sum {n k : ℕ} (f : ℕ → ℕ) (h : k < n) : f k ≤ ∑ k ∈ range n, f k := single_le_sum (fun _ _ => Nat.zero_le _) (mem_range.2 h)

theorem abs_sum_le {n : ℕ} {f ε : ℕ → ℝ} (h : ∀ k < n, |f k| ≤ ε k) : |∑ k ∈ range n, f k| ≤ ∑ k ∈ range n, ε k :=
  (abs_sum_le_sum_abs ..).trans (sum_le_sum fun k hk => h k (mem_range.1 hk))

theorem abs_mul_le {x y a b : ℝ} (hx : |x| ≤ a) (hy : |y| ≤ b) : |x * y| ≤ a * b :=
  (abs_mul x y).trans_le (mul_le_mul hx hy (abs_nonneg _) ((abs_nonneg _).trans hx))

theorem checked {p : Prop} {_ : Decidable p} {x : ℕ} (e : x = if p then 1 else 0) (h : x = 1) : p :=
  by_contra fun hp => by rw [e, if_neg hp] at h; /-> h : 0 = 1  ⊢ False -/ cases h

theorem unfailed {n k : ℕ} {p : ℕ → Prop} {_ : DecidablePred p} (h : (∑ k ∈ range n, if p k then 0 else 1) = 0) (hk : k < n) : p k :=
  by_contra fun hp => one_ne_zero ((if_neg hp).symm.trans (sum_eq_zero_iff.1 h k (mem_range.2 hk)))

noncomputable def pw (z : ℤ) : ℝ := 2 ^ z

theorem pw_pos (z : ℤ) : 0 < pw z := zpow_pos two_pos z

theorem pw_add (a b : ℤ) : pw (a + b) = pw a * pw b := zpow_add₀ two_ne_zero a b

theorem pw_sub (a b : ℤ) : pw (a - b) = pw a / pw b := zpow_sub₀ two_ne_zero a b

theorem pw_nat (n : ℕ) : pw n = 2 ^ n := zpow_natCast 2 n

variable [Base] [Base.Spec]

theorem shr_div (x k : ℕ) : shr x k = x / 2 ^ k := by
  simp only [shr_eq, Power_eq]
  --> ⊢ (if k < 64 then x / 2 ^ k else if x ≤ 18446744073709551615 then 0 else x / 2 ^ k) = x / 2 ^ k
  split_ifs with h hx
  --> h : k < 64  ⊢ x / 2 ^ k = x / 2 ^ k
  exacts [rfl, (Nat.div_eq_of_lt ((Nat.lt_succ_of_le hx).trans_le (Nat.pow_le_pow_right two_pos (not_lt.1 h)))).symm, rfl]

theorem shift_near (x up down : ℕ) : shift x up down ≤ x * pw (up - down) ∧ x * pw (up - down) ≤ shift x up down + 1 := by
  simp only [shift_eq, Power_eq, shr_div]
  --> ⊢ ↑(if down ≤ up then x * 2 ^ (up - down) else x / 2 ^ (down - up)) ≤ ↑x * pw (↑up - ↑down) ∧ ↑x * pw (↑up - ↑down) ≤ ↑(if down ≤ up then x * 2 ^ (up - down) else x / 2 ^ (down - up)) + 1
  split_ifs with h
  --> h : down ≤ up
  --> ⊢ ↑(x * 2 ^ (up - down)) ≤ ↑x * pw (↑up - ↑down) ∧ ↑x * pw (↑up - ↑down) ≤ ↑(x * 2 ^ (up - down)) + 1
  · rw [← Nat.cast_sub h, pw_nat]; /-> ⊢ ↑(x * 2 ^ (up - down)) ≤ ↑x * 2 ^ (up - down) ∧ ↑x * 2 ^ (up - down) ≤ ↑(x * 2 ^ (up - down)) + 1 -/ simp
  --> h : ¬down ≤ up
  --> ⊢ ↑(x / 2 ^ (down - up)) ≤ ↑x * pw (↑up - ↑down) ∧ ↑x * pw (↑up - ↑down) ≤ ↑(x / 2 ^ (down - up)) + 1
  · obtain ⟨a, b⟩ := div_pow_near x (down - up)
    --> a : 2 ^ (down - up) * ↑(x / 2 ^ (down - up)) ≤ ↑x
    --> b : ↑x + 1 ≤ 2 ^ (down - up) * (↑(x / 2 ^ (down - up)) + 1)
    rw [show (up - down : ℤ) = (0 : ℕ) - (down - up : ℕ) by omega, pw_sub, pw_nat, pw_nat, pow_zero, mul_one_div,
      le_div_iff₀' (by positivity), div_le_iff₀' (by positivity)]
    --> ⊢ 2 ^ (down - up) * ↑(x / 2 ^ (down - up)) ≤ ↑x ∧ ↑x ≤ 2 ^ (down - up) * (↑(x / 2 ^ (down - up)) + 1)
    exact ⟨a, by linarith⟩

theorem Two_pw (e : ℕ) : Two e = pw (e - 576) := by
  rw [Two_eq, unitTwo_eq, mul_one_div, pw_sub, pw_nat, ← pw_nat 576, Nat.cast_ofNat]

theorem mulhi_near (x y : ℕ) : (mulhi x y : ℝ) ≤ x * y / 𝟚^64 ∧ (x * y / 𝟚^64 : ℝ) ≤ mulhi x y + 3 := by
  have e (a b c d : ℕ) : (𝟚^32 * a + b) * (𝟚^32 * c + d) = 𝟚^64 * (a * c) + 𝟚^32 * (a * d) + 𝟚^32 * (b * c) + b * d := by ring
  have e := e (x / 𝟚^32) (x % 𝟚^32) (y / 𝟚^32) (y % 𝟚^32)
  --> e : (4294967296 * (x / 4294967296) + x % 4294967296) * (4294967296 * (y / 4294967296) + y % 4294967296) = 18446744073709551616 * (x / 4294967296 * (y / 4294967296)) + 4294967296 * (x / 4294967296 * (y % 4294967296)) + 4294967296 * (x % 4294967296 * (y / 4294967296)) + x % 4294967296 * (y % 4294967296)
  rw [Nat.div_add_mod, Nat.div_add_mod] at e
  --> e : x * y = 18446744073709551616 * (x / 4294967296 * (y / 4294967296)) + 4294967296 * (x / 4294967296 * (y % 4294967296)) + 4294967296 * (x % 4294967296 * (y / 4294967296)) + x % 4294967296 * (y % 4294967296)
  have : x % 𝟚^32 * (y % 𝟚^32) < 𝟚^32 * 𝟚^32 := Nat.mul_lt_mul'' (Nat.mod_lt _ (by norm_num)) (Nat.mod_lt _ (by norm_num))
  have h := mulhi_eq x y
  --> h : mulhi x y = x / 4294967296 * (y / 4294967296) + x / 4294967296 * (y % 4294967296) / 4294967296 + x % 4294967296 * (y / 4294967296) / 4294967296
  generalize x / 𝟚^32 = a, x % 𝟚^32 = b, y / 𝟚^32 = c, y % 𝟚^32 = d at *
  --> a b c d : ℕ
  --> e : x * y = 18446744073709551616 * (a * c) + 4294967296 * (a * d) + 4294967296 * (b * c) + b * d
  --> this : b * d < 4294967296 * 4294967296
  --> h : mulhi x y = a * c + a * d / 4294967296 + b * c / 4294967296
  rw [le_div_iff₀' (by norm_num), div_le_iff₀' (by norm_num)]
  --> ⊢ 18446744073709551616 * ↑(mulhi x y) ≤ ↑x * ↑y ∧ ↑x * ↑y ≤ 18446744073709551616 * (↑(mulhi x y) + 3)
  exact_mod_cast (by omega : 𝟚^64 * mulhi x y ≤ x * y ∧ x * y ≤ 𝟚^64 * (mulhi x y + 3))

theorem mulhi_approx {A B δ : ℝ} {a b : ℕ} (ha : |A - a| ≤ δ ∧ a ≤ 𝟚^64) (hb : |B - b| ≤ 1 ∧ b < 𝟚^64) :
    |A * B / 𝟚^64 - mulhi a b| ≤ δ + 4 ∧ mulhi a b ≤ 𝟚^64 := by
  have a1 : |(a : ℝ)| ≤ 𝟚^64 := mod_cast ha.2
  have b1 : |(b : ℝ)| + 1 ≤ 𝟚^64 := mod_cast hb.2
  obtain ⟨p1, p2⟩ := abs_le.1 (abs_mul_le ha.1 (by linarith [abs_sub_abs_le_abs_sub B b, hb.1] : |B| ≤ 𝟚^64))
  --> p1 : -(δ * 18446744073709551616) ≤ (A - ↑a) * B;  p2 : (A - ↑a) * B ≤ δ * 18446744073709551616
  obtain ⟨q1, q2⟩ := abs_le.1 (abs_mul_le a1 hb.1)
  --> q1 : -(18446744073709551616 * 1) ≤ ↑a * (B - ↑b);  q2 : ↑a * (B - ↑b) ≤ 18446744073709551616 * 1
  have r := le_of_abs_le (abs_mul_le a1 (by linarith only [b1] : |(b : ℝ)| ≤ 𝟚^64))
  --> r : ↑a * ↑b ≤ 18446744073709551616 * 18446744073709551616
  obtain ⟨m1, m2⟩ := mulhi_near a b
  --> m1 : ↑(mulhi a b) ≤ ↑a * ↑b / 18446744073709551616
  --> m2 : ↑a * ↑b / 18446744073709551616 ≤ ↑(mulhi a b) + 3
  exact ⟨abs_le.2 ⟨by linarith only [p1, q1, m1], by linarith only [p2, q2, m2]⟩, mod_cast (by linarith only [r, m1] : (mulhi a b : ℝ) ≤ 𝟚^64)⟩

end Gram
end

section -- Gram.Coef
/-! The mantissas of the coefficients are off by at most 1. -/

namespace Gram.Index

open Base

set_option maxHeartbeats 200000

def Near (x : ℝ) (m e : ℕ) : Prop := ∃ y : ℝ, |y - m| ≤ 1 ∧ x = (-1) ^ (e / 1024) * y * pw ((e % 1024 : ℕ) - 576)

variable [Base] [Index] [Index.Spec] {x : ℝ} {q r y e : ℕ}

theorem of_tame {p : Prop} {_ : Decidable p} (e : y = if p then q else fwild) (h : y < 𝟚^64) : p ∧ y = q := by
  split_ifs at e with t
  --> t : p;  e : y = q
  exacts [⟨t, e⟩, absurd h (by rw [e, front.2.2.1]; /-> t : ¬p;  e : y = fwild  ⊢ ¬2 ^ 126 < 18446744073709551616 -/ decide)]

theorem nearRoot_near (h : nearRoot q r < 𝟚^64) (lo : r ≤ 1024 * x) (hi : 1024 * x ≤ r + 1) : |√(𝟚^64 * (q + x)) - nearRoot q r| ≤ 1 := by
  obtain ⟨⟨h1, h2⟩, e⟩ := of_tame (nearRoot_eq q r) h
  --> e : nearRoot q r = guessRoot q r
  --> h1 : (q - guessRoot q r / 4294967296 * (guessRoot q r / 4294967296)) * 1024 + r + 8 < (guessRoot q r / 4294967296 * (guessRoot q r / 4294967296) - q) * 1024 + guessRoot q r / 4294967296 * (guessRoot q r % 4294967296) / 2097152 + guessRoot q r % 4294967296 * (guessRoot q r % 4294967296) / 18014398509481984 + guessRoot q r / 4294967296 / 2097152
  --> h2 : (guessRoot q r / 4294967296 * (guessRoot q r / 4294967296) - q) * 1024 + guessRoot q r / 4294967296 * (guessRoot q r % 4294967296) / 2097152 + guessRoot q r % 4294967296 * (guessRoot q r % 4294967296) / 18014398509481984 + 8 < (q - guessRoot q r / 4294967296 * (guessRoot q r / 4294967296)) * 1024 + r + guessRoot q r / 4294967296 / 2097152
  rw [e, ← Nat.div_add_mod (guessRoot q r) 𝟚^32]
  --> ⊢ |√(18446744073709551616 * (↑q + x)) - ↑(4294967296 * (guessRoot q r / 4294967296) + guessRoot q r % 4294967296)| ≤ 1
  generalize guessRoot q r / 𝟚^32 = a, guessRoot q r % 𝟚^32 = c at h1 h2
  --> a c : ℕ
  --> h1 : (q - a * a) * 1024 + r + 8 < (a * a - q) * 1024 + a * c / 2097152 + c * c / 18014398509481984 + a / 2097152
  --> h2 : (a * a - q) * 1024 + a * c / 2097152 + c * c / 18014398509481984 + 8 < (q - a * a) * 1024 + r + a / 2097152
  --> ⊢ |√(18446744073709551616 * (↑q + x)) - ↑(4294967296 * a + c)| ≤ 1
  have d : ((q - a * a : ℕ) + a * a : ℝ) = (a * a - q : ℕ) + q := by norm_cast; /-> ⊢ q - a * a + a * a = a * a - q + q -/ rw [tsub_add_eq_max, tsub_add_eq_max, max_comm]
  have d1 := div_near (a * c) (b := 𝟚^21) (by decide)
  --> d1 : ↑2097152 * ↑(a * c / 2097152) ≤ ↑(a * c) ∧ ↑(a * c) + 1 ≤ ↑2097152 * (↑(a * c / 2097152) + 1)
  have d2 := div_near (c * c) (b := 𝟚^54) (by decide)
  --> d2 : ↑18014398509481984 * ↑(c * c / 18014398509481984) ≤ ↑(c * c) ∧ ↑(c * c) + 1 ≤ ↑18014398509481984 * (↑(c * c / 18014398509481984) + 1)
  have d3 := div_near a (b := 𝟚^21) (by decide)
  --> d3 : ↑2097152 * ↑(a / 2097152) ≤ ↑a ∧ ↑a + 1 ≤ ↑2097152 * (↑(a / 2097152) + 1)
  replace h1 := real_le h1.le
  --> h1 : ↑((q - a * a) * 1024 + r + 8) ≤ ↑(… + a / 2097152)
  replace h2 := real_le h2.le
  --> h2 : ↑(… + 8) ≤ ↑((q - a * a) * 1024 + r + a / 2097152)
  simp only [Nat.cast_add, Nat.cast_mul, Nat.cast_ofNat] at h1 h2 d1 d2 d3 ⊢
  --> d3 : 2097152 * ↑(a / 2097152) ≤ ↑a ∧ ↑a + 1 ≤ 2097152 * (↑(a / 2097152) + 1)
  --> h1 : ↑(q - a * a) * 1024 + ↑r + 8 ≤ ↑(a * a - q) * 1024 + ↑(a * c / 2097152) + ↑(c * c / 18014398509481984) + ↑(a / 2097152)
  --> h2 : ↑(a * a - q) * 1024 + ↑(a * c / 2097152) + ↑(c * c / 18014398509481984) + 8 ≤ ↑(q - a * a) * 1024 + ↑r + ↑(a / 2097152)
  --> d1 : 2097152 * ↑(a * c / 2097152) ≤ ↑a * ↑c ∧ ↑a * ↑c + 1 ≤ 2097152 * (↑(a * c / 2097152) + 1)
  --> d2 : 18014398509481984 * ↑(c * c / 18014398509481984) ≤ ↑c * ↑c ∧ ↑c * ↑c + 1 ≤ 18014398509481984 * (↑(c * c / 18014398509481984) + 1)
  --> ⊢ |√(18446744073709551616 * (↑q + x)) - (4294967296 * ↑a + ↑c)| ≤ 1
  have c0 := c.cast_nonneg (α := ℝ)
  --> c0 : 0 ≤ ↑c
  refine abs_sub_le_iff.2 ⟨sub_le_iff_le_add.2 (Real.sqrt_le_iff.2 ⟨by positivity, ?_⟩), sub_le_comm.1 (Real.le_sqrt_of_sq_le ?_)⟩
  --> ⊢ 18446744073709551616 * (↑q + x) ≤ (1 + (4294967296 * ↑a + ↑c)) ^ 2
  · linear_combination 𝟚^54 * (hi + h1 - 1024 * d) + 𝟚^33 * (d1.1 + d3.1) + d2.1 + 2 * c0
  --> ⊢ (4294967296 * ↑a + ↑c - 1) ^ 2 ≤ 18446744073709551616 * (↑q + x)
  · linear_combination 𝟚^54 * (lo + h2 + 1024 * d) + 𝟚^33 * (d1.2 + d3.1) + d2.2 + 2 * c0

variable [Base.Spec]

theorem longRoot_near (n : ℕ) (h : longRoot n r y q < 𝟚^64) : |√(𝟚^64 * (2 ^ n * (q + r / y))) - longRoot n r y q| ≤ 1 := by
  induction n using Nat.strongRecOn generalizing r q with | _ n ih => ?_
  --> ih : ∀ m < n, ∀ {q r : ℕ}, longRoot m r y q < 18446744073709551616 → |√(18446744073709551616 * (2 ^ m * (↑q + ↑r / ↑y))) - ↑(longRoot m r y q)| ≤ 1
  rw [longRoot_eq, Power_eq] at h ⊢
  --> h : (let m := 2 ^ min n 10; if n = 0 then nearRoot q (r * 1024 / y) else longRoot (n - 10) (r * m % y) y (q * m + r * m / y)) < 18446744073709551616
  --> ⊢ |… - ↑(let m := 2 ^ min n 10; if n = 0 then nearRoot q (r * 1024 / y) else longRoot (n - 10) (r * m % y) y (q * m + r * m / y))| ≤ 1
  dsimp only at h ⊢
  --> h : (if n = 0 then nearRoot q (r * 1024 / y) else longRoot (n - 10) (r * 2 ^ min n 10 % y) y (q * 2 ^ min n 10 + r * 2 ^ min n 10 / y)) < 18446744073709551616
  --> ⊢ |… - ↑(if n = 0 then nearRoot q (r * 1024 / y) else longRoot (n - 10) (r * 2 ^ min n 10 % y) y (q * 2 ^ min n 10 + r * 2 ^ min n 10 / y))| ≤ 1
  split_ifs at h ⊢ with z
  --> z : n = 0;  h : nearRoot q (r * 1024 / y) < 18446744073709551616
  --> ⊢ |√(18446744073709551616 * (2 ^ n * (↑q + ↑r / ↑y))) - ↑(nearRoot q (r * 1024 / y))| ≤ 1
  · have e : 1024 * (r / y : ℝ) = (r * 1024 : ℕ) / y := by push_cast; /-> ⊢ 1024 * (↑r / ↑y) = ↑r * 1024 / ↑y -/ ring
    rw [z, pow_zero, one_mul]
    --> ⊢ |√(18446744073709551616 * (↑q + ↑r / ↑y)) - ↑(nearRoot q (r * 1024 / y))| ≤ 1
    exact nearRoot_near h (e ▸ Nat.cast_div_le) (e ▸ Nat.floor_div_eq_div (K := ℝ) _ y ▸ (Nat.lt_floor_add_one _).le)
  --> z : ¬n = 0
  --> h : longRoot (n - 10) (r * 2 ^ min n 10 % y) y (q * 2 ^ min n 10 + r * 2 ^ min n 10 / y) < 18446744073709551616
  --> ⊢ |… - ↑(longRoot (n - 10) (r * 2 ^ min n 10 % y) y …)| ≤ 1
  · have e (a : ℕ) : ((a / y : ℕ) + (a % y : ℕ) / y : ℝ) = a / y := by
      rcases eq_or_ne y 0 with rfl | t
      --> ih : ∀ m < n, ∀ {q r : ℕ}, longRoot m r 0 q < 18446744073709551616 → |√(18446744073709551616 * (2 ^ m * (↑q + ↑r / ↑0))) - ↑(longRoot m r 0 q)| ≤ 1
      --> h : longRoot (n - 10) (r * 2 ^ min n 10 % 0) 0 (q * 2 ^ min n 10 + r * 2 ^ min n 10 / 0) < 18446744073709551616
      --> ⊢ ↑(a / 0) + ↑(a % 0) / ↑0 = ↑a / ↑0
      · simp
      --> t : y ≠ 0
      · field_simp; /-> ⊢ ↑(a / y) * ↑y + ↑(a % y) = ↑a -/ exact mod_cast Nat.div_add_mod' a y
    have := ih (n - 10) (Nat.sub_lt (pos_of_ne_zero z) (by decide)) h
    --> this : |√(18446744073709551616 * (2 ^ (n - 10) * (↑(q * 2 ^ min n 10 + r * 2 ^ min n 10 / y) + ↑(r * 2 ^ min n 10 % y) / ↑y))) - ↑(longRoot (n - 10) (r * 2 ^ min n 10 % y) y (q * 2 ^ min n 10 + r * 2 ^ min n 10 / y))| ≤ 1
    rwa [Nat.cast_add, add_assoc, e, Nat.cast_mul, Nat.cast_mul, mul_div_right_comm, ← add_mul, ← mul_rotate' _ (2 ^ (n - 10)), ← mul_assoc _ (2 ^ (n - 10)),
      Nat.cast_pow, Nat.cast_ofNat, ← pow_add, add_comm (min ..), Nat.sub_add_min_cancel] at this

theorem nearSurd_near (h : nearSurd r y e < 𝟚^64) : Near ((-1) ^ (r % 2) * √((r / 2 : ℕ) / y)) (nearSurd r y e) e := by
  by_cases z : r < 2
  --> z : r < 2
  · exact ⟨0, by simp [nearSurd_eq, z, Nat.div_eq_of_lt z]⟩
  --> z : ¬r < 2
  obtain ⟨⟨s, le⟩, k⟩ := of_tame ((nearSurd_eq ..).trans (if_neg z)) h
  --> k : nearSurd r y e = longRoot (2 * (544 - e % 1024)) (r / 2) y 0;  s : e / 1024 % 2 = r % 2
  --> le : e % 1024 ≤ 544
  rw [k] at h ⊢
  --> h : longRoot (2 * (544 - e % 1024)) (r / 2) y 0 < 18446744073709551616
  --> ⊢ Near ((-1) ^ (r % 2) * √(↑(r / 2) / ↑y)) (longRoot (2 * (544 - e % 1024)) (r / 2) y 0) e
  refine ⟨_, longRoot_near _ h, ?_⟩
  --> ⊢ (-1) ^ (r % 2) * √(↑(r / 2) / ↑y) = (-1) ^ (e / 1024) * √(18446744073709551616 * (2 ^ (2 * (544 - e % 1024)) * (↑0 + ↑(r / 2) / ↑y))) * pw (↑(e % 1024) - 576)
  rw [← s, ← neg_one_pow_eq_pow_mod_two, Nat.cast_zero, zero_add, ← mul_assoc, show (𝟚^64 * 2 ^ (2 * (544 - e % 1024)) : ℝ) = (2 ^ (544 - e % 1024 + 32)) ^ 2 by ring,
    Real.sqrt_mul (sq_nonneg _), Real.sqrt_sq (by positivity), show ((e % 1024 : ℕ) - 576 : ℤ) = (0 : ℕ) - (544 - e % 1024 + 32 : ℕ) by push_cast [le]; /-> ⊢ ↑e % 1024 - 576 = 0 - (544 - ↑e % 1024 + 32) -/ ring,
    pw_sub, pw_nat, pw_nat]
  --> ⊢ (-1) ^ (e / 1024) * √(↑(r / 2) / ↑y) = (-1) ^ (e / 1024) * (2 ^ (544 - e % 1024 + 32) * √(↑(r / 2) / ↑y)) * (2 ^ 0 / 2 ^ (544 - e % 1024 + 32))
  field_simp

theorem nearReal_near (h : nearReal x e < 𝟚^64) : Near x (nearReal x e) e := by
  obtain ⟨lt, k⟩ := of_tame (nearReal_eq x e) h
  --> lt : |(if e / 1024 % 2 = 0 then x else -x) - ↑(mantissa x e) * Two (e % 1024)| < Two (e % 1024)
  --> k : nearReal x e = mantissa x e
  rw [← k, Two_pw] at lt
  --> lt : |(if e / 1024 % 2 = 0 then x else -x) - ↑(nearReal x e) * pw (↑(e % 1024) - 576)| < pw (↑(e % 1024) - 576)
  have p := pw_pos ((e % 1024 : ℕ) - 576)
  --> p : 0 < pw (↑(e % 1024) - 576)
  refine ⟨(if e / 1024 % 2 = 0 then x else -x) / _, by rw [div_sub' p.ne', abs_div, abs_of_pos p, div_le_one p, mul_comm]; exact lt.le, ?_⟩
  --> ⊢ x = (-1) ^ (e / 1024) * ((if e / 1024 % 2 = 0 then x else -x) / pw (↑(e % 1024) - 576)) * pw (↑(e % 1024) - 576)
  rw [mul_assoc, div_mul_cancel₀ _ p.ne']
  --> ⊢ x = (-1) ^ (e / 1024) * if e / 1024 % 2 = 0 then x else -x
  rcases sign_cases (e / 1024) with s | s <;> simp [s]

end Gram.Index
end

section -- Gram.Flat
/-! The interface between the two halves of the proof. A node `s` has `Dim s` states and a range of slices `y`, and each slice is a sum of terms `t`.
`A s y a b` is the amplitude from state `a` of `src y` to state `b` of `s`, times `nu (src y) a / nu s b`. -/

open Finset

namespace Gram

open Base Engine

def form (n : ℕ) (G : ℕ → ℕ → ℝ) (x : ℕ → ℝ) : ℝ := ∑ a ∈ range n, ∑ b ∈ range n, G a b * (x a * x b)

variable [Base]

def key (s a : ℕ) : ℕ := Key (Col0 s + a)

noncomputable def nu (s a : ℕ) : ℝ := mant (key s a / 𝟚^16) * pw ((key s a / 𝟚^19 : ℕ) - 515)

def src (y : ℕ) : ℕ := SliceT y % 𝟚^24

def slicesOf (s : ℕ) : Finset ℕ := Ico (Raw0 s) (Raw0 (s + 1))

def termsOf (y : ℕ) : Finset ℕ := Ico (SliceT y / 𝟚^32) (SliceT y / 𝟚^32 + SliceT y / 𝟚^24 % 256)

/-- An entry of term `t`, if its coefficient has the mantissa `x`. -/
noncomputable def termValue (t a c : ℕ) (x : ℝ) : ℝ := (-1) ^ (TermB t / 2048) * x * pw ((TermB t % 2048 : ℕ) - 1088) * flt (entry (TermB t) a c)

structure Slice (s y : ℕ) (A : ℕ → ℕ → ℝ) : Prop where
  src_lt : src y < fnodes
  level_lt : flevel (src y) < flevel s
  support : ∀ a < Dim (src y), ∀ b < Dim s, A a b ≠ 0 → ∃ t ∈ termsOf y, ∃ c < termCols (TermB t), ∃ k < termLen (TermB t) c,
    a = stateAt (src y) (termH (TermB t)) + termOne (TermB t) * c + k ∧ b = stateAt s (termGH (TermB t) / 16) + c
  /-- A block F is rounded, but it is the only term between its groups. -/
  panel : ∀ a < Dim (src y), ∀ b < Dim s, ∀ t ∈ termsOf y, termCount (TermB t) ≠ 0 → termGH (TermB t) = key s b / 4096 % 16 * 16 + key (src y) a / 4096 % 16 →
    termCount (TermB t) ≤ 9 ∧ ∃ (θ : ℝ) (x : ℕ → ℝ), |θ| ≤ 1 / 𝟚^52 ∧ (∀ k < termCount (TermB t), |x k - TermA (t + k)| ≤ 5 ∧ TermA (t + k) ≤ 𝟚^64) ∧
      A a b = (1 + θ) * (∑ k ∈ range (termCount (TermB t)), termValue (t + k) (key (src y) a % 4096) (key s b % 4096) (x k)) * nu (src y) a / nu s b

structure Dominates (A : ℕ → ℕ → ℕ → ℕ → ℝ) (G : ℕ → ℕ → ℕ → ℝ) (s : ℕ) : Prop where
  /-- Group 0, state 0, and `nu = 4`. -/
  start : fstart 0 s = 1 ∨ 0 < Dim s ∧ key s 0 = 269484032
  small : ∀ a < Dim s, ∀ b < Dim s, |G s a b| ≤ 1
  step (x : ℕ → ℝ) : (fstart 0 s - 1) / 16 * x 0 ^ 2 + ∑ y ∈ slicesOf s, form (Dim (src y)) (G (src y)) (fun a => ∑ b ∈ range (Dim s), A s y a b * x b) ≤
    form (Dim s) (G s) x

/-- What the kernel proves, with `b = bound`. -/
def Contracts (b : ℝ) : Prop := ∀ A : ℕ → ℕ → ℕ → ℕ → ℝ, (∀ s < fnodes, ∀ y ∈ slicesOf s, Slice s y (A s y)) →
  ∃ G, (∀ s < fnodes, Dominates A G s) ∧ G froot 0 0 * nu froot 0 ^ 2 = b

end Gram
end

section -- Gram.Layout
/-! The interface between the planner and the kernel. A node's slices are cut into bundles `b`, and its states have places `i`.
Column `i` of a bundle is a strip of `V`, and the part of it in slice `m` is a lane. -/

open Finset

namespace Gram

open Base Shape

noncomputable def val (w : ℕ) : ℝ := w / 𝟚^62 - 1

variable [Base] [Shape]

def strip (b i : ℕ) : ℕ := Bundle b / 𝟚^32 + i

noncomputable def scale (t : ℕ) : ℝ := mant (StripC t) * pw ((StripC t % 512 / 8 : ℕ) - 43)

def word (j k : ℕ) : ℕ := V (lane j / 𝟚^32 + k)

/-- `x` is the key of a word of X for state `a` of the source of slice `m`, and for the wide column `i` or the narrow pair that has `i`. -/
def Holds (b m a i x : ℕ) : Prop :=
  eRow x = eAt (src (Slice0 b + m)) a ∧ xLane x = if i < wides (Bundle b) then 2 * (strip b i * 512 + m) else 2 * (strip b (i / 2 * 2) * 512 + m) + 1

/-- Lane `j` has the amplitudes `A`, and its word `k` is for the state `row k` of the source. -/
structure Lane (s b m i j : ℕ) (A : ℕ → ℝ) (row : ℕ → ℕ) : Prop where
  row_lt : ∀ k < laneLen (lane j), row k < Dim (src (Slice0 b + m))
  row_inj : ∀ k < laneLen (lane j), ∀ l < k, row k ≠ row l
  cover : ∀ a < Dim (src (Slice0 b + m)), A a ≠ 0 → ∃ k < laneLen (lane j), row k = a
  near : ∀ k < laneLen (lane j), word j k < 𝟚^63 ∧ |A (row k) / scale (strip b i) - val (word j k)| ≤ (11 + 5 * |val (word j k)|) / 𝟚^54
  slot_eq : ∀ k < laneLen (lane j), Row (Lanes (strip b i) % 𝟚^28 + word j k % 4096) % 2048 = slot (src (Slice0 b + m)) (row k)
  state_eq : ∀ k < laneLen (lane j), letI r := Row (Lanes (strip b i) % 𝟚^28 + word j k % 4096); eRow (r / 𝟚^20) = eAt (src (Slice0 b + m)) (row k) ∧ r / 2048 % 512 = m
  quad : ∀ q < quads (lane j), 4 * q + 3 < laneLen (lane j) ∧ ∃ x, ∀ k < 4, slot (src (Slice0 b + m)) (row (4 * q + k)) = 5 * x + k
  holds : ∀ k < laneLen (lane j), ∀ i' ≤ i, word j k % 4096 < xSpan (Depth s) (strip b i') / 𝟚^31 →
    Holds b m (row k) i' (xKey (Depth s) (xSpan (Depth s) (strip b i') % 𝟚^31 + tile * (word j k % 4096)))

structure Column (s b i : ℕ) (A : ℕ → ℕ → ℝ) : Prop where
  count_le : Count (strip b i) ≤ min 511 (Slice0 (b + 1) - Slice0 b) ∧ ∀ i' ≤ i, Count (strip b i) ≤ Count (strip b i')
  sum_eq (f : ℕ → ℕ) : ∑ k ∈ range (Strip (strip b i + 1) / 𝟚^32 - Strip (strip b i) / 𝟚^32), f (V (Strip (strip b i) / 𝟚^32 + k)) =
    ∑ m ∈ range (Count (strip b i)), ∑ k ∈ range (laneLen (lane (strip b i * 512 + m))), f (word (strip b i * 512 + m) k)
  lanes : ∀ m < Count (strip b i), ∃ row, Lane s b m i (strip b i * 512 + m) (A m) row

structure Layout (s : ℕ) (A : ℕ → ℕ → ℕ → ℝ) : Prop where
  first : Slice0 (Bundle0 s) = Raw0 s
  last : Slice0 (Bundle0 s + bundles s) = Raw0 (s + 1)
  mono : ∀ n < bundles s, Slice0 (Bundle0 s + n) ≤ Slice0 (Bundle0 s + n + 1)
  column : ∀ b ∈ Ico (Bundle0 s) (Bundle0 s + bundles s), ∀ i < width (Bundle b), i < Dim s ∧ Column s b i fun m a => A (Slice0 b + m) a (Col (Col0 s + i))
  support : ∀ b ∈ Ico (Bundle0 s) (Bundle0 s + bundles s), ∀ m < Slice0 (b + 1) - Slice0 b, ∀ a < Dim (src (Slice0 b + m)), ∀ i < Dim s,
    A (Slice0 b + m) a (Col (Col0 s + i)) ≠ 0 → i < width (Bundle b) ∧ m < Count (strip b i)

/-- What values.tpl and check.tpl prove. -/
def Planned : Prop := ∀ s < fnodes, ∀ A, (∀ y ∈ slicesOf s, Slice s y (A y)) → Layout s A

end Gram
end

section -- Gram.Words
/-! The kernel's operations on words. Each is accurate if its result fits in a word, and then so do its arguments. -/

open Finset

namespace Gram.Kernel

open Base Shape

scoped notation "MAX" => 18446744073709551615

noncomputable def ent (w : ℕ) : ℝ := w / 𝟚^61 - 1

theorem close {x y ε δ : ℝ} (h : |x| ≤ ε) (e : y = x := by ring) (le : ε ≤ δ := by linear_combination) : |y| ≤ δ := e ▸ h.trans le

theorem abs_add_le' {x y a b : ℝ} (hx : |x| ≤ a) (hy : |y| ≤ b) : |x + y| ≤ a + b := (abs_add_le ..).trans (add_le_add hx hy)

theorem abs_smul_le {c x a : ℝ} (hc : 0 ≤ c) (h : |x| ≤ a) : |c * x| ≤ c * a := abs_mul_le (abs_of_nonneg hc).le h

theorem div_bounds (a b : ℕ) : (a / b : ℕ) ≤ (a / b : ℝ) ∧ (a / b : ℝ) ≤ (a / b : ℕ) + 1 :=
  ⟨Nat.cast_div_le, by rw [← Nat.floor_div_eq_div (K := ℝ)]; exact (Nat.lt_floor_add_one _).le⟩

theorem div_sub_div (a b c : ℕ) : |(a / c : ℕ) - (b / c : ℕ) - (a / c - b / c : ℝ)| ≤ 1 :=
  abs_le.2 ⟨by linear_combination (div_bounds a c).2 + (div_bounds b c).1, by linear_combination (div_bounds a c).1 + (div_bounds b c).2⟩

variable [Base] [Shape] [Kernel] [Kernel.Spec] {a b d j l v x z : ℕ} {c f ε : ℝ}

theorem unpoison {p : Prop} {_ : Decidable p} (e : x = if p then poison else z) (h : x ≤ MAX) : ¬p ∧ x = z := by
  have : ¬p := fun hp => by rw [e, if_pos hp, poison_eq] at h; /-> h : 9223372036854775808 * 9223372036854775808 ≤ 18446744073709551615;  hp : p  ⊢ False -/ norm_num at h
  exact ⟨this, e.trans (if_neg this)⟩

theorem absWord_cast (v : ℕ) : (absWord v : ℝ) = (v / 2 : ℕ) + 2305843009213693954 - (min v 𝟚^62 : ℕ) := by
  rw [absWord_eq, Nat.cast_sub (by omega), Nat.cast_add, Nat.cast_ofNat]

theorem le_absWord (v : ℕ) : |val v| ≤ absWord v / 𝟚^61 := by
  rw [absWord_cast, val, Nat.cast_min]
  --> ⊢ |↑v / 4611686018427387904 - 1| ≤ (↑(v / 2) + 2305843009213693954 - min ↑v ↑4611686018427387904) / 2305843009213693952
  exact abs_le.2 ⟨by linear_combination ((div_bounds v 2).2 + min_le_left (v : ℝ) (𝟚^62 : ℕ)) / 𝟚^61,
    by linear_combination ((div_bounds v 2).2 + min_le_right (v : ℝ) (𝟚^62 : ℕ)) / 𝟚^61⟩

theorem times_near [Base.Spec] (h : times v x ≤ MAX) (near : x ≤ MAX → |x - 𝟚^63 - f| ≤ ε) : |times v x - absWord v - val v * f / 4| ≤ 9 / 4 + |val v| * (ε / 4) := by
  obtain ⟨hx, e⟩ := unpoison (times_eq v x) h
  --> hx : ¬18446744073709551615 < x
  --> e : times v x = minus (mulhi v x + ((18446744073709551615 - x) / 4 + 4)) (min v 4611686018427387904)
  obtain ⟨le, e'⟩ := unpoison (e.trans (minus_eq ..)) h
  --> le : ¬mulhi v x + ((18446744073709551615 - x) / 4 + 4) < min v 4611686018427387904
  --> e' : times v x = mulhi v x + ((18446744073709551615 - x) / 4 + 4) - min v 4611686018427387904
  have : |times v x - absWord v - val v * (x - 𝟚^63) / 4| ≤ 9 / 4 := by
    have q := div_near (MAX - x) four_pos
    --> q : ↑4 * ↑((18446744073709551615 - x) / 4) ≤ ↑(18446744073709551615 - x) ∧ ↑(18446744073709551615 - x) + 1 ≤ ↑4 * (↑((18446744073709551615 - x) / 4) + 1)
    rw [Nat.cast_sub (not_lt.1 hx)] at q
    --> q : … ≤ ↑18446744073709551615 - ↑x ∧ ↑18446744073709551615 - ↑x + 1 ≤ …
    rw [e', Nat.cast_sub (not_lt.1 le), absWord_cast, val, Nat.cast_add, Nat.cast_add]
    --> ⊢ |↑(mulhi v x) + (↑((18446744073709551615 - x) / 4) + ↑4) - ↑(min v 4611686018427387904) - (↑(v / 2) + 2305843009213693954 - ↑(min v 4611686018427387904)) - (↑v / 4611686018427387904 - 1) * (↑x - 9223372036854775808) / 4| ≤ 9 / 4
    exact abs_le.2 ⟨by linear_combination q.2 / 4 + (mulhi_near v x).2 + (div_near v two_pos).1 / 2,
      by linear_combination q.1 / 4 + (mulhi_near v x).1 + (div_near v two_pos).2 / 2⟩
  exact close (abs_add_le' this (abs_smul_le (c := 1 / 4) (by norm_num) (abs_mul_le (le_refl |val v|) (near (not_lt.1 hx)))))

theorem signed_near (h : signed a x d z ≤ MAX) (near : |x - c * dist d z| ≤ ε) : |signed a x d z - a - c * (d - z)| ≤ ε := by
  obtain ⟨le, e⟩ := unpoison (signed_eq ..) h
  --> le : ¬a < x;  e : signed a x d z = a + x - (if d < z then 1 else 0) * 2 * x
  rw [dist_eq, Nat.cast_sub min_le_max] at near
  --> near : |↑x - c * (↑(max d z) - ↑(min d z))| ≤ ε
  rw [e]
  --> ⊢ |↑(a + x - (if d < z then 1 else 0) * 2 * x) - ↑a - c * (↑d - ↑z)| ≤ ε
  split_ifs with lt
  --> lt : d < z  ⊢ |↑(a + x - 1 * 2 * x) - ↑a - c * (↑d - ↑z)| ≤ ε
  · rw [max_eq_right lt.le, min_eq_left lt.le, abs_sub_comm] at near
    --> near : |c * (↑z - ↑d) - ↑x| ≤ ε
    rw [one_mul, two_mul, Nat.add_sub_add_right, Nat.cast_sub (not_lt.1 le)]
    --> ⊢ |↑a - ↑x - ↑a - c * (↑d - ↑z)| ≤ ε
    exact close near
  --> lt : ¬d < z  ⊢ |↑(a + x - 0 * 2 * x) - ↑a - c * (↑d - ↑z)| ≤ ε
  · rw [max_eq_left (not_lt.1 lt), min_eq_right (not_lt.1 lt)] at near
    --> near : |↑x - c * (↑d - ↑z)| ≤ ε
    rwa [zero_mul, zero_mul, Nat.sub_zero, Nat.cast_add, add_sub_cancel_left]

/-- `x` stands for `f`, in a column of X whose `Info` is `v`. -/
def Near (v x : ℕ) (f : ℝ) : Prop := x ≤ MAX → |x - 𝟚^63 - gain v * 𝟚^55 * f| ≤ gain v * (infoError v / 8)

theorem gain_pos (v : ℕ) : (0 : ℝ) < gain v := by rw [gain_eq]; /-> ⊢ 0 < ↑(v / 9007199254740992 * 16 + 256) -/ positivity

theorem endDot_near (near : l ≤ MAX → |d - z - 𝟚^55 * f| ≤ infoError v / 8) : Near v (endDot v d z l) f := fun h => by
  --> ⊢ |↑(endDot v d z l) - 9223372036854775808 - ↑(gain v) * 36028797018963968 * f| ≤ ↑(gain v) * (↑(infoError v) / 8)
  obtain ⟨hl, e⟩ := unpoison (endDot_eq ..) h
  --> hl : ¬18446744073709551615 < l
  --> e : endDot v d z l = minus (d + 9223372036854775808 / gain v) z * gain v + 9223372036854775808 % gain v
  have pos := Nat.cast_pos.1 (gain_pos v)
  --> pos : 0 < gain v
  obtain ⟨le, k⟩ := unpoison (minus_eq ..) ((Nat.le_mul_of_pos_right _ pos).trans (Nat.le_of_add_right_le (e ▸ h)))
  --> le : ¬d + 9223372036854775808 / gain v < z
  --> k : minus (d + 9223372036854775808 / gain v) z = d + 9223372036854775808 / gain v - z
  have split := congrArg (Nat.cast : ℕ → ℝ) (Nat.div_add_mod 𝟚^63 (gain v))
  --> split : ↑(gain v * (9223372036854775808 / gain v) + 9223372036854775808 % gain v) = ↑9223372036854775808
  refine (congrArg abs ?_).trans_le (abs_smul_le (gain v).cast_nonneg (near (not_lt.1 hl)))
  --> ⊢ … = ↑(gain v) * (↑d - ↑z - 36028797018963968 * f)
  push_cast [e, k, not_lt.1 le] at split ⊢
  --> split : ↑(gain v) * ↑(9223372036854775808 / gain v) + ↑(9223372036854775808 % gain v) = 9223372036854775808
  --> ⊢ (↑d + ↑(9223372036854775808 / gain v) - ↑z) * ↑(gain v) + ↑(9223372036854775808 % gain v) - 9223372036854775808 - ↑(gain v) * 36028797018963968 * f = …
  linear_combination split

theorem excess_near (h : excess a b ≤ MAX) : |excess a b - (a - b - 8 : ℝ) / 16| ≤ 1 / 2 := by
  obtain ⟨le, e⟩ := unpoison (excess_eq ..) h
  --> le : ¬a < b;  e : excess a b = (a - b) / 16
  have := div_bounds (a - b) 16
  --> this : ↑((a - b) / 16) ≤ ↑(a - b) / ↑16 ∧ ↑(a - b) / ↑16 ≤ ↑((a - b) / 16) + 1
  rw [← e, Nat.cast_sub (not_lt.1 le)] at this
  --> this : ↑(excess a b) ≤ (↑a - ↑b) / ↑16 ∧ (↑a - ↑b) / ↑16 ≤ ↑(excess a b) + 1
  exact abs_le.2 ⟨by linear_combination this.2, by linear_combination this.1⟩

theorem excess_sub (h : excess a b ≤ MAX) (h' : excess x z ≤ MAX) (near : |a - b - (x - z) - 𝟚^59 * f| ≤ 18) : |excess a b - excess x z - 𝟚^55 * f| ≤ 17 / 8 :=
  close (abs_add_le' (abs_add_le' (excess_near h) ((abs_neg _).trans_le (excess_near h'))) (abs_smul_le (c := 1 / 16) (by norm_num) near))

theorem single_near [Base.Spec] (h : single v x ≤ MAX) : |single v x - 𝟚^55 - 𝟚^55 * (val v * ent x)| ≤ 6 / 8 := by
  rw [single_eq] at h ⊢
  --> h : excess (mulhi v x + 1152921504606846984) (x / 4 + v / 8) ≤ 18446744073709551615
  --> ⊢ |↑(excess (mulhi v x + 1152921504606846984) (x / 4 + v / 8)) - 36028797018963968 - 36028797018963968 * (val v * ent x)| ≤ 6 / 8
  obtain ⟨a, b⟩ := abs_le.1 (excess_near h)
  --> a : -(1 / 2) ≤ ↑(excess (mulhi v x + 1152921504606846984) (x / 4 + v / 8)) - (↑(mulhi v x + 1152921504606846984) - ↑(x / 4 + v / 8) - 8) / 16
  --> b : ↑(excess (mulhi v x + 1152921504606846984) (x / 4 + v / 8)) - (↑(mulhi v x + 1152921504606846984) - ↑(x / 4 + v / 8) - 8) / 16 ≤ 1 / 2
  simp only [Nat.cast_add, val, ent] at a b ⊢
  --> a : -(1 / 2) ≤ … - (↑(mulhi v x) + ↑1152921504606846984 - (↑(x / 4) + ↑(v / 8)) - 8) / 16
  --> b : … - (↑(mulhi v x) + ↑1152921504606846984 - (↑(x / 4) + ↑(v / 8)) - 8) / 16 ≤ 1 / 2
  --> ⊢ |… - 36028797018963968 * ((↑v / 4611686018427387904 - 1) * (↑x / 2305843009213693952 - 1))| ≤ 6 / 8
  exact abs_le.2 ⟨by linear_combination a + ((mulhi_near v x).2 + (div_bounds x 4).1 + (div_bounds v 8).1) / 16,
    by linear_combination b + ((mulhi_near v x).1 + (div_bounds x 4).2 + (div_bounds v 8).2) / 16⟩

theorem pair_near [Base.Spec] (v w d e : ℕ) :
    |mulhi (v + e) (w + d) - mulhi (𝟚^62 + e) (𝟚^62 + d) - mulhi (v + 𝟚^61) (w + 𝟚^61) + 9 * 𝟚^58 - 3 / 2 - 𝟚^59 * (val v * ent d + val w * ent e)| ≤ 9 / 2 := by
  have a := mulhi_near (v + e) (w + d)
  --> a : ↑(mulhi (v + e) (w + d)) ≤ ↑(v + e) * ↑(w + d) / 18446744073709551616 ∧ ↑(v + e) * ↑(w + d) / 18446744073709551616 ≤ ↑(mulhi (v + e) (w + d)) + 3
  have b := mulhi_near (𝟚^62 + e) (𝟚^62 + d)
  --> b : ↑(mulhi (4611686018427387904 + e) (4611686018427387904 + d)) ≤ ↑(4611686018427387904 + e) * ↑(4611686018427387904 + d) / 18446744073709551616 ∧ ↑(4611686018427387904 + e) * ↑(4611686018427387904 + d) / 18446744073709551616 ≤ ↑(mulhi (4611686018427387904 + e) (4611686018427387904 + d)) + 3
  have c := mulhi_near (v + 𝟚^61) (w + 𝟚^61)
  --> c : ↑(mulhi (v + 2305843009213693952) (w + 2305843009213693952)) ≤ ↑(v + 2305843009213693952) * ↑(w + 2305843009213693952) / 18446744073709551616 ∧ ↑(v + 2305843009213693952) * ↑(w + 2305843009213693952) / 18446744073709551616 ≤ ↑(mulhi (v + 2305843009213693952) (w + 2305843009213693952)) + 3
  simp only [Nat.cast_add, val, ent] at a b c ⊢
  --> a : ↑(mulhi (v + e) (w + d)) ≤ (↑v + ↑e) * (↑w + ↑d) / 18446744073709551616 ∧ (↑v + ↑e) * (↑w + ↑d) / 18446744073709551616 ≤ ↑(mulhi (v + e) (w + d)) + 3
  --> b : … ≤ (↑4611686018427387904 + ↑e) * (↑4611686018427387904 + ↑d) / 18446744073709551616 ∧ (↑4611686018427387904 + ↑e) * (↑4611686018427387904 + ↑d) / 18446744073709551616 ≤ …
  --> c : … ≤ (↑v + ↑2305843009213693952) * (↑w + ↑2305843009213693952) / 18446744073709551616 ∧ (↑v + ↑2305843009213693952) * (↑w + ↑2305843009213693952) / 18446744073709551616 ≤ …
  --> ⊢ |… - 576460752303423488 * ((↑v / 4611686018427387904 - 1) * (↑d / 2305843009213693952 - 1) + (↑w / 4611686018427387904 - 1) * (↑e / 2305843009213693952 - 1))| ≤ 9 / 2
  exact abs_le.2 ⟨by linear_combination a.2 + b.1 + c.1, by linear_combination a.1 + b.2 + c.2⟩

theorem eta_cast [Base.Spec] (a b c d : ℕ) : (eta a b c d : ℝ) = mulhi (𝟚^62 + b) (𝟚^62 + a) + mulhi (𝟚^62 + d) (𝟚^62 + c) + 3 - 𝟚^60 := by
  rw [eta_eq, Nat.cast_add, Nat.cast_sub ((Nat.cast_le (α := ℝ)).1 _)] <;> push_cast
  --> ⊢ … - 1152921504606846973 + … = ↑(mulhi (4611686018427387904 + b) (4611686018427387904 + a)) + ↑(mulhi (4611686018427387904 + d) (4611686018427387904 + c)) + 3 - 1152921504606846976
  · ring
  --> ⊢ 1152921504606846973 ≤ ↑(mulhi (4611686018427387904 + b) (4611686018427387904 + a))
  have := (mulhi_near (𝟚^62 + b) (𝟚^62 + a)).2
  --> this : ↑(4611686018427387904 + b) * ↑(4611686018427387904 + a) / 18446744073709551616 ≤ ↑(mulhi (4611686018427387904 + b) (4611686018427387904 + a)) + 3
  push_cast at this
  --> this : (4611686018427387904 + ↑b) * (4611686018427387904 + ↑a) / 18446744073709551616 ≤ …
  linear_combination this + (by positivity : (0 : ℝ) ≤ (a + b) / 4 + a * b / 𝟚^64)

end Gram.Kernel
end

section -- Gram.Dots
/-! Both variants of `P` compute the product of a lane and a row of `E`. -/

open Finset

namespace Gram.Kernel

open Base Shape

variable [Base] [Shape] [Kernel] {E F : ℕ → ℕ} {R Q : ℕ → ℕ → ℕ → ℕ → ℕ} {e j k n v : ℕ}

def slotIn (j k : ℕ) : ℕ := slotOf (Lanes (j / 512)) (word j k)

noncomputable def term (E : ℕ → ℕ) (e j k : ℕ) : ℝ := val (word j k) * ent (E (e % 𝟚^32 + 10 + slotIn j k))

def Aligned (j : ℕ) : Prop := ∀ q < quads (lane j), 4 * q + 3 < laneLen (lane j) ∧ ∃ x, ∀ k < 4, slotIn j (4 * q + k) = 5 * x + k

def IsDot (E : ℕ → ℕ) (e j x : ℕ) : Prop :=
  e % 𝟚^32 % 5 = 0 → Aligned j → okDot j (Info (j / 512)) = 1 → Near (Info (j / 512)) x (∑ k ∈ range (laneLen (lane j)), term E e j k)

def Reads (t : ℕ) (T E : ℕ → ℕ) (P : ℕ → ℕ → ℕ) : Prop := (∀ x, x % 5 ≠ 4 → E (x + 10) = T (eKey t x)) ∧ ∀ e j, IsDot E e j (P e j)

theorem le_of_sum_le {f : ℕ → ℕ} (h : ∑ k ∈ range n, f k ≤ v) (hk : k < n) : f k ≤ v := (le_sum f hk).trans h

theorem eq_sum {f g : ℕ → ℕ} (h : ∀ n, f n = if n = 0 then 0 else f (n - 1) + g (n - 1)) (n : ℕ) : f n = ∑ k ∈ range n, g k :=
  (sum_range_induction g f (h 0) n fun k _ => h (k + 1)).symm

theorem sum_steps (g : ℕ → ℝ) (m n : ℕ) : ∑ k ∈ range (8 * m + 4 * n), g k =
    ∑ k ∈ range (m + n), if k < m then ∑ l ∈ range 8, g (8 * k + l) else ∑ l ∈ range 4, g (4 * (m + k) + l) := by
  induction n with
  --> ⊢ ∑ k ∈ range (8 * m + 4 * 0), g k = ∑ k ∈ range (m + 0), …
  | zero => exact (sum_range_induction _ (fun m => ∑ k ∈ range (8 * m), g k) rfl m fun k hk => by rw [if_pos hk, mul_add_one, sum_range_add]).symm
  --> ih : ∑ k ∈ range (8 * m + 4 * n), g k = ∑ k ∈ range (m + n), if k < m then ∑ l ∈ range 8, g (8 * k + l) else ∑ l ∈ range 4, g (4 * (m + k) + l)
  --> ⊢ ∑ k ∈ range (8 * m + 4 * (n + 1)), g k = ∑ k ∈ range (m + (n + 1)), …
  | succ n ih => rw [← add_assoc, sum_range_succ, ← ih, if_neg (m.le_add_right n).not_gt, mul_add_one, ← add_assoc, sum_range_add, show 4 * (m + (m + n)) = 8 * m + 4 * n by ring]

variable [Base.Spec] [Kernel.Spec]

theorem _root_.Gram.Is.R0.sum (E R) (h : Is.R0 E R) : Is.R1 E R := fun n e s a =>
  eq_sum (f := (R · e s a)) (fun n => by rw [h, rowStep_eq, rowWord_eq]) n

theorem rest_near (hR : Is.R1 E R) (h : R n e (Lanes (j / 512)) (lane j / 𝟚^32 + k) ≤ MAX) :
    |R n e (Lanes (j / 512)) (lane j / 𝟚^32 + k) - (n * 𝟚^55 : ℕ) - 𝟚^55 * ∑ l ∈ range n, term E e j (k + l)| ≤ n * (6 / 8) := by
  simp only [hR _, add_assoc _ k] at h ⊢
  --> h : ∑ x ∈ range n, single (V (lane j / 4294967296 + (k + x))) (E (e % 4294967296 + 10 + slotOf (Lanes (j / 512)) (V (lane j / 4294967296 + (k + x))))) ≤ 18446744073709551615
  --> ⊢ |↑(∑ x ∈ range n, single (V (lane j / 4294967296 + (k + x))) (E (e % 4294967296 + 10 + slotOf (Lanes (j / 512)) (V (lane j / 4294967296 + (k + x)))))) - ↑(n * 36028797018963968) - …| ≤ ↑n * (6 / 8)
  have := abs_sum_le fun l hl => single_near (le_of_sum_le (k := l) h hl :)
  --> this : |∑ k_1 ∈ range n, (↑(single (V (lane j / 4294967296 + (k + k_1))) (E (e % 4294967296 + 10 + slotOf (Lanes (j / 512)) (V (lane j / 4294967296 + (k + k_1)))))) - 36028797018963968 - 36028797018963968 * (val (V (lane j / 4294967296 + (k + k_1))) * ent (E (e % 4294967296 + 10 + slotOf (Lanes (j / 512)) (V (lane j / 4294967296 + (k + k_1)))))))| ≤ ∑ k ∈ range n, 6 / 8
  simp only [sum_sub_distrib, sum_const, card_range, nsmul_eq_mul, ← mul_sum] at this
  --> this : |∑ x ∈ range n, ↑(single (V (lane j / 4294967296 + (k + x))) (E (e % 4294967296 + 10 + slotOf (Lanes (j / 512)) (V (lane j / 4294967296 + (k + x)))))) - ↑n * 36028797018963968 - 36028797018963968 * ∑ i ∈ range n, val (V (lane j / 4294967296 + (k + i))) * ent (E (e % 4294967296 + 10 + slotOf (Lanes (j / 512)) (V (lane j / 4294967296 + (k + i)))))| ≤ ↑n * (6 / 8)
  rwa [Nat.cast_sum, Nat.cast_mul, Nat.cast_ofNat]

theorem plain_isDot (hR : Is.R1 E R) : IsDot E e j (endPlain j (lane j) (R (laneLen (lane j)) e (Lanes (j / 512)) (lane j / 𝟚^32))) := fun _ _ _ fits => by
  --> ⊢ |↑(endPlain j (lane j) (R (laneLen (lane j)) e (Lanes (j / 512)) (lane j / 4294967296))) - 9223372036854775808 - ↑(gain (Info (j / 512))) * 36028797018963968 * ∑ k ∈ range (laneLen (lane j)), term E e j k| ≤ ↑(gain (Info (j / 512))) * (↑(infoError (Info (j / 512))) / 8)
  obtain ⟨err, eq⟩ := unpoison (endPlain_eq ..) fits
  --> err : ¬infoError (Info (j / 512)) < 6 * laneLen (lane j)
  --> eq : endPlain j (lane j) (R (laneLen (lane j)) e (Lanes (j / 512)) (lane j / 4294967296)) = endDot (Info (j / 512)) (R (laneLen (lane j)) e (Lanes (j / 512)) (lane j / 4294967296)) (laneLen (lane j) * 36028797018963968) (R (laneLen (lane j)) e (Lanes (j / 512)) (lane j / 4294967296))
  have err := real_le (not_lt.1 err)
  --> err : ↑(6 * laneLen (lane j)) ≤ ↑(infoError (Info (j / 512)))
  rw [eq] at fits ⊢
  --> fits : endDot (Info (j / 512)) … (laneLen (lane j) * 36028797018963968) (R (laneLen (lane j)) e (Lanes (j / 512)) (lane j / 4294967296)) ≤ 18446744073709551615
  --> ⊢ |↑(endDot (Info (j / 512)) … (laneLen (lane j) * 36028797018963968) (R (laneLen (lane j)) e (Lanes (j / 512)) (lane j / 4294967296))) - 9223372036854775808 - …| ≤ …
  refine endDot_near (fun h => ?_) fits
  --> h : R (laneLen (lane j)) e (Lanes (j / 512)) (lane j / 4294967296) ≤ 18446744073709551615
  --> ⊢ |↑… - ↑… - 36028797018963968 * …| ≤ ↑(infoError (Info (j / 512))) / 8
  have near := rest_near (k := 0) hR h
  --> near : |↑(R (laneLen (lane j)) e (Lanes (j / 512)) (lane j / 4294967296 + 0)) - ↑(laneLen (lane j) * 36028797018963968) - 36028797018963968 * ∑ l ∈ range (laneLen (lane j)), term E e j (0 + l)| ≤ ↑(laneLen (lane j)) * (6 / 8)
  simp only [zero_add, Nat.cast_mul 6] at near err
  --> near : |… - 36028797018963968 * ∑ x ∈ range (laneLen (lane j)), term E e j x| ≤ ↑(laneLen (lane j)) * (6 / 8)
  --> err : ↑6 * ↑(laneLen (lane j)) ≤ ↑(infoError (Info (j / 512)))
  exact near.trans (by linear_combination err / 8)

theorem empty_isDot {x : ℕ} (h : IsDot E e j x) : IsDot E e j (if laneLen (lane j) = 0 then 𝟚^63 else x) := by
  split_ifs with e
  --> h : IsDot E e✝ j x;  e : laneLen (lane j) = 0  ⊢ IsDot E e✝ j 9223372036854775808
  exacts [fun _ _ _ _ => by rw [e, sum_range_zero, mul_zero, Nat.cast_ofNat, sub_self, sub_self, abs_zero]; positivity, h]

theorem entry_read (hE : Is.E1 F E) (h : k % 5 ≠ 4) : E (k + 10) = F k := by
  rw [hE, Nat.add_mul_mod_self_left k 5 2, if_neg h, Nat.add_sub_cancel]

theorem quad_near (hE : Is.E1 F E) (he : e % 𝟚^32 % 5 = 0) (al : Aligned j) {q : ℕ} (hq : q < quads (lane j)) (hk : k = 4 * q) :
    letI i := lane j / 𝟚^32 + k
    ∃ x, e % 𝟚^32 + 11 + slotOf (Lanes (j / 512)) (V (i + 3)) = x + 14 ∧
      |mulhi (V i + E (x + 11)) (V (i + 1) + E (x + 10)) + mulhi (V (i + 2) + E (x + 13)) (V (i + 3) + E (x + 12)) - E (x + 14) - zeroQuad i + 7 * 𝟚^59 -
        𝟚^59 * ∑ l ∈ range 4, term E e j (k + l)| ≤ 9 := by
  obtain ⟨-, y, slots⟩ := al q hq
  --> y : ℕ;  slots : ∀ k < 4, slotIn j (4 * q + k) = 5 * y + k
  obtain ⟨x, hx⟩ : ∃ x, x = e % 𝟚^32 + 5 * y := ⟨_, rfl⟩
  have mod (l) : (x + l) % 5 = l % 5 := by rw [← Nat.mod_add_mod, hx, Nat.add_mul_mod_self_left, he, zero_add]
  have (l) (hl : l < 4) : E (x + (l + 10)) = F (x + l) ∧ term E e j (k + l) = val (V (lane j / 𝟚^32 + k + l)) * ent (F (x + l)) := by
    rw [← entry_read hE (by rw [mod, Nat.mod_eq_of_lt (Nat.lt_succ_of_lt hl)]; exact hl.ne), term, hk, slots l hl, word, hx]
    --> ⊢ E (e % 4294967296 + 5 * y + (l + 10)) = E (e % 4294967296 + 5 * y + l + 10) ∧ val (V (lane j / 4294967296 + (4 * q + l))) * ent (E (e % 4294967296 + 10 + (5 * y + l))) = val (V (lane j / 4294967296 + 4 * q + l)) * ent (E (e % 4294967296 + 5 * y + l + 10))
    exact ⟨rfl, by congr 3 <;> ring⟩
  refine ⟨x, by rw [add_assoc _ k, hk, ← word, ← slotIn, slots 3 (by decide), hx]; ring, ?_⟩
  --> ⊢ |↑(mulhi (V (lane j / 4294967296 + k) + E (x + 11)) (V (lane j / 4294967296 + k + 1) + E (x + 10))) + ↑(mulhi (V (lane j / 4294967296 + k + 2) + E (x + 13)) (V (lane j / 4294967296 + k + 3) + E (x + 12))) - ↑(E (x + 14)) - ↑(zeroQuad (lane j / 4294967296 + k)) + 7 * 576460752303423488 - 576460752303423488 * ∑ l ∈ range 4, term E e j (k + l)| ≤ 9
  rw [sum_congr rfl fun l hl => (this l (mem_range.1 hl)).2, hE (x + 14), if_pos (mod 14), eta_cast, zeroQuad_eq,
    (this 0 (by decide)).1, (this 1 (by decide)).1, (this 2 (by decide)).1, (this 3 (by decide)).1]
  generalize lane j / 𝟚^32 + k = i
  --> i : ℕ  ⊢ (long)
  simp only [sum_range_succ, sum_range_zero, Nat.reduceSubDiff, Nat.cast_add, add_zero]
  exact close (abs_add_le' (pair_near (V i) (V (i + 1)) (F x) (F (x + 1))) (pair_near (V (i + 2)) (V (i + 3)) (F (x + 2)) (F (x + 3))))

theorem endFast_near (hR : Is.R1 E R) (ok : okDot j (Info (j / 512)) = 1) (len : 4 * quads (lane j) ≤ laneLen (lane j)) {step : ℕ → ℕ}
    (near : ∀ k, octs (lane j) + k < quads (lane j) → step k ≤ MAX → zeroStep (lane j / 𝟚^32) (octs (lane j)) k ≤ MAX →
      |step k - zeroStep (lane j / 𝟚^32) (octs (lane j)) k - 𝟚^55 *
        if k < octs (lane j) then ∑ l ∈ range 8, term E e j (8 * k + l) else ∑ l ∈ range 4, term E e j (4 * (octs (lane j) + k) + l)| ≤ 17 / 8) :
    Near (Info (j / 512)) (endFast j (lane j) (∑ k ∈ range (quads (lane j) - octs (lane j)), step k)
      (R (laneLen (lane j) - 4 * quads (lane j)) e (Lanes (j / 512)) (lane j / 𝟚^32 + 4 * quads (lane j)))) (∑ k ∈ range (laneLen (lane j)), term E e j k) := by
  obtain ⟨zero, err, le, -⟩ := checked (okDot_eq ..) ok
  --> zero : cached (lane j) = 0 ∨ cached (lane j) = zeroDot (lane j)
  --> err : fastError (lane j) ≤ infoError (Info (j / 512));  le : 2 * octs (lane j) ≤ quads (lane j)
  simp only [endFast_eq, ite_eq_left_iff.2 zero.resolve_left]
  --> ⊢ Near (Info (j / 512)) (endDot (Info (j / 512)) (∑ k ∈ …, step k + R … e (Lanes (j / 512)) …) (zeroDot (lane j) + (laneLen (lane j) - 4 * quads (lane j)) * 36028797018963968) (max (max (∑ k ∈ range (quads (lane j) - octs (lane j)), step k) (R (laneLen (lane j) - 4 * quads (lane j)) e (Lanes (j / 512)) (lane j / 4294967296 + 4 * quads (lane j)))) (zeroDot (lane j)))) …
  refine endDot_near fun h => ?_
  --> h : max (max (∑ k ∈ range (quads (lane j) - octs (lane j)), step k) (R (laneLen (lane j) - 4 * quads (lane j)) e (Lanes (j / 512)) (lane j / 4294967296 + 4 * quads (lane j)))) (zeroDot (lane j)) ≤ 18446744073709551615
  --> ⊢ |↑… - ↑… - 36028797018963968 * ∑ k ∈ range (laneLen (lane j)), term E e j k| ≤ ↑(infoError (Info (j / 512))) / 8
  simp only [max_le_iff, zeroDot_eq] at h ⊢
  --> h : (∑ k ∈ …, step k ≤ 18446744073709551615 ∧ R … e (Lanes (j / 512)) … ≤ 18446744073709551615) ∧ ∑ x ∈ range (quads (lane j) - octs (lane j)), zeroStep (lane j / 4294967296) (octs (lane j)) x ≤ 18446744073709551615
  --> ⊢ |… - ↑(∑ x ∈ range (quads (lane j) - octs (lane j)), zeroStep (lane j / 4294967296) (octs (lane j)) x + …) - …| ≤ ↑(infoError (Info (j / 512))) / 8
  have fast := abs_sum_le fun k hk => near k (Nat.add_lt_of_lt_sub' hk) (le_of_sum_le h.1.1 hk) (le_of_sum_le h.2 hk)
  --> fast : |∑ k ∈ range (quads (lane j) - octs (lane j)), (↑(step k) - ↑(zeroStep (lane j / 4294967296) (octs (lane j)) k) - 36028797018963968 * if k < octs (lane j) then ∑ l ∈ range 8, term E e j (8 * k + l) else ∑ l ∈ range 4, term E e j (4 * (octs (lane j) + k) + l))| ≤ ∑ k ∈ range (quads (lane j) - octs (lane j)), 17 / 8
  have steps := sum_steps (term E e j) (octs (lane j)) (quads (lane j) - 2 * octs (lane j))
  --> steps : ∑ k ∈ range (8 * octs (lane j) + 4 * (quads (lane j) - 2 * octs (lane j))), term E e j k = ∑ k ∈ range (octs (lane j) + (quads (lane j) - 2 * octs (lane j))), if k < octs (lane j) then ∑ l ∈ range 8, term E e j (8 * k + l) else ∑ l ∈ range 4, term E e j (4 * (octs (lane j) + k) + l)
  have sizes {m q : ℕ} (_ : 2 * m ≤ q) : 8 * m + 4 * (q - 2 * m) = 4 * q ∧ m + (q - 2 * m) = q - m := by clear h; omega
  rw [(sizes le).1, (sizes le).2] at steps
  --> steps : ∑ k ∈ range (4 * quads (lane j)), term E e j k = ∑ k ∈ range (quads (lane j) - octs (lane j)), …
  rw [sum_sub_distrib, sum_sub_distrib, ← mul_sum, ← steps, sum_const, card_range, nsmul_eq_mul] at fast
  --> fast : |∑ x ∈ …, ↑(step x) - ∑ x ∈ …, ↑(zeroStep (lane j / 4294967296) (octs (lane j)) x) - 36028797018963968 * ∑ k ∈ range (4 * quads (lane j)), term E e j k| ≤ ↑(quads (lane j) - octs (lane j)) * (17 / 8)
  have split := sum_range_add (term E e j) (4 * quads (lane j)) (laneLen (lane j) - 4 * quads (lane j))
  --> split : ∑ x ∈ range (4 * quads (lane j) + (laneLen (lane j) - 4 * quads (lane j))), term E e j x = ∑ x ∈ range (4 * quads (lane j)), term E e j x + ∑ x ∈ range (laneLen (lane j) - 4 * quads (lane j)), term E e j (4 * quads (lane j) + x)
  have err := real_le err
  --> err : ↑(fastError (lane j)) ≤ ↑(infoError (Info (j / 512)))
  simp only [Nat.add_sub_cancel' len, Nat.cast_add, fastError_eq, Nat.cast_mul 17, Nat.cast_mul 6, Nat.cast_sum] at split err ⊢
  --> split : ∑ x ∈ range (laneLen (lane j)), term E e j x = …
  --> err : ↑17 * ↑(quads (lane j) - octs (lane j)) + ↑6 * ↑(laneLen (lane j) - 4 * quads (lane j)) ≤ ↑(infoError (Info (j / 512)))
  --> ⊢ |∑ x ∈ …, ↑(step x) + ↑(R … e (Lanes (j / 512)) …) - (∑ x ∈ …, ↑(zeroStep (lane j / 4294967296) (octs (lane j)) x) + ↑(… * 36028797018963968)) - …| ≤ ↑(infoError (Info (j / 512))) / 8
  exact close (abs_add_le' fast (rest_near hR h.1.2)) (by rw [split]; ring) (by linear_combination err / 8)

theorem fast_isDot (hE : Is.E1 F E) (hR : Is.R1 E R) (hQ : Is.Q1 E R Q) (pos : 0 < quads (lane j)) : IsDot E e j (Q e j (lane j) (Lanes (j / 512))) := fun he al ok => by
  --> ⊢ Near (Info (j / 512)) (Q e j (lane j) (Lanes (j / 512))) (∑ k ∈ range (laneLen (lane j)), term E e j k)
  obtain ⟨-, -, le, start, few, joined⟩ := checked (okDot_eq ..) ok
  --> le : 2 * octs (lane j) ≤ quads (lane j);  start : quads (lane j) = 0 ∨ 4 ≤ lane j / 4294967296
  --> few : quads (lane j) ≤ 4294967296
  --> joined : ∑ k ∈ range (octs (lane j)), (fun i => if slotOf (Lanes (j / 512)) (V (i + 7)) = slotOf (Lanes (j / 512)) (V (i + 3)) + 5 then 0 else 1) (lane j / 4294967296 + 8 * k) = 0
  have len := (al _ (Nat.sub_one_lt pos.ne')).1
  --> len : 4 * (quads (lane j) - 1) + 3 < laneLen (lane j)
  rw [hQ]
  refine endFast_near hR ok (Nat.sub_add_cancel pos ▸ len) fun k hk => ?_
  --> k : ℕ;  hk : octs (lane j) + k < quads (lane j)  ⊢ (long)
  have high (x) : max (x + 14) 9 = x + 14 := max_eq_left (le_add_left (by decide))
  by_cases oct : k < octs (lane j) <;> simp only [zeroStep_eq, Nat.mod_eq_of_lt ((Nat.lt_of_add_left_lt hk).trans_le few), oct, ↓reduceIte]
  --> oct : k < octs (lane j)  ⊢ (long)
  · have lt : 2 * k + 1 < quads (lane j) := (Nat.mul_le_mul_left 2 oct).trans le
    obtain ⟨x, hx, near⟩ := quad_near (k := 8 * k) hE he al (Nat.lt_of_succ_lt lt) (by ring)
    --> x : ℕ
    --> hx : e % 4294967296 + 11 + slotOf (Lanes (j / 512)) (V (lane j / 4294967296 + 8 * k + 3)) = x + 14
    --> near : |↑(mulhi (V (lane j / 4294967296 + 8 * k) + E (x + 11)) (V (lane j / 4294967296 + 8 * k + 1) + E (x + 10))) + ↑(mulhi (V (lane j / 4294967296 + 8 * k + 2) + E (x + 13)) (V (lane j / 4294967296 + 8 * k + 3) + E (x + 12))) - ↑(E (x + 14)) - ↑(zeroQuad (lane j / 4294967296 + 8 * k)) + 7 * 576460752303423488 - 576460752303423488 * ∑ l ∈ range 4, term E e j (8 * k + l)| ≤ 9
    --> ⊢ (long)
    obtain ⟨x', hx', near'⟩ := quad_near (k := 8 * k + 4) hE he al lt (by ring)
    --> x' : ℕ
    --> hx' : e % 4294967296 + 11 + slotOf (Lanes (j / 512)) (V (lane j / 4294967296 + (8 * k + 4) + 3)) = x' + 14
    --> near' : |↑(mulhi (V (lane j / 4294967296 + (8 * k + 4)) + E (x' + 11)) (V (lane j / 4294967296 + (8 * k + 4) + 1) + E (x' + 10))) + ↑(mulhi (V (lane j / 4294967296 + (8 * k + 4) + 2) + E (x' + 13)) (V (lane j / 4294967296 + (8 * k + 4) + 3) + E (x' + 12))) - ↑(E (x' + 14)) - ↑(zeroQuad (lane j / 4294967296 + (8 * k + 4))) + 7 * 576460752303423488 - 576460752303423488 * ∑ l ∈ range 4, term E e j (8 * k + 4 + l)| ≤ 9
    --> ⊢ (long)
    have joined := unfailed joined oct
    --> joined : slotOf (Lanes (j / 512)) (V (lane j / 4294967296 + 8 * k + 7)) = slotOf (Lanes (j / 512)) (V (lane j / 4294967296 + 8 * k + 3)) + 5
    --> ⊢ (long)
    rw [← add_assoc _ _ 4] at hx' near'
    --> hx' : e % 4294967296 + 11 + slotOf (Lanes (j / 512)) (V (lane j / 4294967296 + 8 * k + 4 + 3)) = x' + 14
    --> near' : |↑(mulhi (V (lane j / 4294967296 + 8 * k + 4) + E (x' + 11)) (V (lane j / 4294967296 + 8 * k + 4 + 1) + E (x' + 10))) + ↑(mulhi (V (lane j / 4294967296 + 8 * k + 4 + 2) + E (x' + 13)) (V (lane j / 4294967296 + 8 * k + 4 + 3) + E (x' + 12))) - ↑(E (x' + 14)) - ↑(zeroQuad (lane j / 4294967296 + 8 * k + 4)) + 7 * 576460752303423488 - …| ≤ 9
    --> ⊢ (long)
    rw [add_right_comm _ 7, max_eq_left le_add_self, hx', high, sum_range_add _ 4 4]
    obtain rfl : x' = x + 5 := by linear_combination hx + joined - hx'
    generalize lane j / 𝟚^32 + 8 * k = i at near near' ⊢
    --> i : ℕ
    --> near : |↑(mulhi (V i + E (x + 11)) (V (i + 1) + E (x + 10))) + ↑(mulhi (V (i + 2) + E (x + 13)) (V (i + 3) + E (x + 12))) - ↑(E (x + 14)) - ↑(zeroQuad i) + 7 * 576460752303423488 - …| ≤ 9
    --> near' : |↑(mulhi (V (i + 4) + E (x + 5 + 11)) (V (i + 4 + 1) + E (x + 5 + 10))) + ↑(mulhi (V (i + 4 + 2) + E (x + 5 + 13)) (V (i + 4 + 3) + E (x + 5 + 12))) - ↑(E (x + 5 + 14)) - ↑(zeroQuad (i + 4)) + 7 * 576460752303423488 - …| ≤ 9
    --> ⊢ (long)
    simp only [Nat.reduceSubDiff, add_assoc i, add_assoc x, add_assoc (8 * k), Nat.reduceAdd] at near' ⊢
    --> near' : |↑(mulhi (V (i + 4) + E (x + 16)) (V (i + 5) + E (x + 15))) + ↑(mulhi (V (i + 6) + E (x + 18)) (V (i + 7) + E (x + 17))) - ↑(E (x + 19)) - ↑(zeroQuad (i + 4)) + 7 * 576460752303423488 - 576460752303423488 * ∑ x ∈ range 4, term E e j (8 * k + (4 + x))| ≤ 9
    --> ⊢ (long)
    exact fun h h' => excess_sub h h' (close (abs_add_le' near near') (by push_cast; /-> h : excess (mulhi (V i + E (x + 11)) (V (i + 1) + E (x + 10)) + mulhi (V (i + 2) + E (x + 13)) (V (i + 3) + E (x + 12)) + (mulhi (V (i + 4) + E (x + 16)) (V (i + 5) + E (x + 15)) + mulhi (V (i + 6) + E (x + 18)) (V (i + 7) + E (x + 17)))) (E (x + 14) + E (x + 19)) ≤ 18446744073709551615;  h' : excess (zeroQuad i + zeroQuad (i + 4)) (7 * 1152921504606846976) ≤ 18446744073709551615  ⊢ (long) -/ ring))
  --> oct : ¬k < octs (lane j)  ⊢ (long)
  · obtain ⟨x, hx, near⟩ := quad_near hE he al hk rfl
    --> x : ℕ
    --> hx : e % 4294967296 + 11 + slotOf (Lanes (j / 512)) (V (lane j / 4294967296 + 4 * (octs (lane j) + k) + 3)) = x + 14
    --> ⊢ (long)
    rw [show lane j / 𝟚^32 + (4 * octs (lane j) + 3) + 4 * k = lane j / 𝟚^32 + 4 * (octs (lane j) + k) + 3 by ring,
      max_eq_left (Nat.add_le_add_right (le_add_right (start.resolve_left pos.ne')) 3), hx, high]
    generalize lane j / 𝟚^32 + 4 * (octs (lane j) + k) = i at near ⊢
    --> i : ℕ
    --> near : |↑(mulhi (V i + E (x + 11)) (V (i + 1) + E (x + 10))) + ↑(mulhi (V (i + 2) + E (x + 13)) (V (i + 3) + E (x + 12))) - ↑(E (x + 14)) - ↑(zeroQuad i) + 7 * 576460752303423488 - 576460752303423488 * ∑ l ∈ range 4, term E e j (4 * (octs (lane j) + k) + l)| ≤ 9
    --> ⊢ (long)
    simp only [Nat.reduceSubDiff]
    exact fun h h' => excess_sub h h' (close near (by push_cast; /-> h : excess (1152921504606846976 + (mulhi (V i + E (x + 11)) (V (i + 1) + E (x + 10)) + mulhi (V (i + 2) + E (x + 13)) (V (i + 3) + E (x + 12)))) (E (x + 14)) ≤ 18446744073709551615;  h' : excess (9 * 576460752303423488 + zeroQuad i) (7 * 1152921504606846976) ≤ 18446744073709551615  ⊢ (long) -/ ring))

theorem _root_.Gram.Is.plain (t T E R P) (hE : Is.E0 t T E) (hR : Is.R1 E R) (hP : Is.P0 R P) : Reads t T E P :=
  ⟨fun x _ => by rw [hE, Nat.add_sub_cancel], fun e j => by simp only [hP e, ← lane_eq]; /-> ⊢ IsDot E e j (if laneLen (lane j) = 0 then 9223372036854775808 else endPlain j (lane j) (R (laneLen (lane j)) e (Lanes (j / 512)) (lane j / 4294967296))) -/ exact empty_isDot (plain_isDot hR)⟩

theorem _root_.Gram.Is.fast (t T F E R Q P) (hF : Is.F1 t T F) (hE : Is.E1 F E) (hR : Is.R1 E R) (hQ : Is.Q1 E R Q) (hP : Is.P1 R Q P) : Reads t T E P :=
  ⟨fun _ h => (entry_read hE h).trans (hF _), fun e j => by simp only [hP e, ← lane_eq]; /-> ⊢ IsDot E e j (if laneLen (lane j) = 0 then 9223372036854775808 else if 1 < quads (lane j) then Q e j (lane j) (Lanes (j / 512)) else endPlain j (lane j) (R (laneLen (lane j)) e (Lanes (j / 512)) (lane j / 4294967296))) -/ exact empty_isDot (iteInduction (fun h => fast_isDot hE hR hQ h.pos) fun _ => plain_isDot hR)⟩

end Gram.Kernel
end

section -- Gram.Loewner
/-! Bounds on quadratic forms whose matrices are known up to rounding. -/

open Finset

namespace Gram

/-- Schur's test. -/
theorem schur {n : ℕ} {D err : ℕ → ℕ → ℝ} (ρ c y : ℕ → ℝ) (pos : ∀ i, 0 < ρ i) (comm : ∀ i < n, ∀ j < n, err i j = err j i)
    (near : ∀ i < n, ∀ j < n, |D i j - if i = j then c i else 0| ≤ err i j) :
    ∑ i ∈ range n, (c i - ∑ j ∈ range n, err i j * (ρ j / ρ i)) * y i ^ 2 ≤ form n D y := by
  have key := sum_le_sum fun i (hi : i ∈ range n) => sum_le_sum fun j (hj : j ∈ range n) =>
    show (if i = j then c i else 0) * (y i * y j) ≤ (err j i * (ρ i / ρ j) * y j ^ 2 + err i j * (ρ j / ρ i) * y i ^ 2) / 2 + D i j * (y i * y j) by
    have mean : |y i * y j| ≤ (ρ i / ρ j * y j ^ 2 + ρ j / ρ i * y i ^ 2) / 2 := by
      rw [abs_mul, ← sq_abs (y i), ← sq_abs (y j), ← inv_div (ρ i)]
      --> ⊢ |y i| * |y j| ≤ (ρ i / ρ j * |y j| ^ 2 + (ρ i / ρ j)⁻¹ * |y i| ^ 2) / 2
      linear_combination two_mul_le_add_mul_sq (a := |y j|) (b := |y i|) (div_pos (pos i) (pos j)) / 2
    rw [comm j (mem_range.1 hj) i (mem_range.1 hi)]
    --> ⊢ … ≤ (err i j * (ρ i / ρ j) * y j ^ 2 + err i j * (ρ j / ρ i) * y i ^ 2) / 2 + D i j * (y i * y j)
    linear_combination neg_le_of_abs_le (abs_mul_le (near i (mem_range.1 hi) j (mem_range.1 hj)) mean)
  --> key : ∑ i ∈ range n, ∑ i_1 ∈ range n, (if i = i_1 then c i else 0) * (y i * y i_1) ≤ ∑ i ∈ range n, ∑ i_1 ∈ range n, ((err i_1 i * (ρ i / ρ i_1) * y i_1 ^ 2 + err i i_1 * (ρ i_1 / ρ i) * y i ^ 2) / 2 + D i i_1 * (y i * y i_1))
  simp +contextual only [ite_mul, zero_mul, sum_ite_eq, if_true, sum_add_distrib, ← sum_div, ← sq] at key
  --> key : ∑ x ∈ range n, c x * y x ^ 2 ≤ (∑ x ∈ range n, ∑ x_1 ∈ range n, err x_1 x * (ρ x / ρ x_1) * y x_1 ^ 2 + ∑ x ∈ range n, ∑ x_1 ∈ range n, err x x_1 * (ρ x_1 / ρ x) * y x ^ 2) / 2 + ∑ x ∈ range n, ∑ x_1 ∈ range n, D x x_1 * (y x * y x_1)
  rw [sum_comm (f := fun i j => err j i * _ * _)] at key
  --> key : ∑ x ∈ range n, c x * y x ^ 2 ≤ (∑ y_1 ∈ range n, ∑ x ∈ range n, err y_1 x * (ρ x / ρ y_1) * y y_1 ^ 2 + …) / 2 + …
  simp only [sub_mul, sum_sub_distrib, sum_mul, form]
  --> ⊢ ∑ x ∈ range n, c x * y x ^ 2 - ∑ x ∈ range n, ∑ i ∈ range n, err x i * (ρ i / ρ x) * y x ^ 2 ≤ ∑ a ∈ range n, ∑ b ∈ range n, D a b * (y a * y b)
  linear_combination key

def bil (n : ℕ) (G : ℕ → ℕ → ℝ) (u v : ℕ → ℝ) : ℝ := ∑ a ∈ range n, ∑ b ∈ range n, G a b * (u a * v b)

def l1 (n : ℕ) (u : ℕ → ℝ) : ℝ := ∑ a ∈ range n, |u a|

theorem l1_nonneg (n : ℕ) (u : ℕ → ℝ) : 0 ≤ l1 n u := sum_nonneg fun _ _ => abs_nonneg _

def Small (n : ℕ) (G : ℕ → ℕ → ℝ) : Prop := ∀ a < n, ∀ b < n, G a b = G b a ∧ |G a b| ≤ 1

theorem Small.comm {n G} (h : Small n G) (u v : ℕ → ℝ) : bil n G u v = bil n G v u :=
  sum_comm.trans (sum_congr rfl fun a ha => sum_congr rfl fun b hb => by rw [(h a (mem_range.1 ha) b (mem_range.1 hb)).1, mul_comm (u b)])

theorem Small.le {n G} (h : Small n G) (u v : ℕ → ℝ) : |bil n G u v| ≤ l1 n u * l1 n v := by
  rw [l1, l1, sum_mul_sum]
  --> ⊢ |bil n G u v| ≤ ∑ i ∈ range n, ∑ j ∈ range n, |u i| * |v j|
  exact abs_sum_le fun a ha => abs_sum_le fun b hb => (abs_mul_le (h a ha b hb).2 (abs_mul ..).le).trans_eq (one_mul _)

theorem form_add (n G) (u v : ℕ → ℝ) (c : ℝ) : form n G (fun a => u a + c * v a) = bil n G u u + c * (bil n G u v + bil n G v u) + c * c * bil n G v v := by
  simp only [form, bil, ← sum_add_distrib, mul_sum]
  --> ⊢ ∑ x ∈ range n, ∑ x_1 ∈ range n, G x x_1 * ((u x + c * v x) * (u x_1 + c * v x_1)) = ∑ x ∈ range n, ∑ x_1 ∈ range n, (G x x_1 * (u x * u x_1) + c * (G x x_1 * (u x * v x_1) + G x x_1 * (v x * u x_1)) + c * c * (G x x_1 * (v x * v x_1)))
  exact sum_congr rfl fun _ _ => sum_congr rfl fun _ _ => by ring

theorem form_sum (n : ℕ) (t : Finset ℕ) (G : ℕ → ℕ → ℕ → ℝ) (x) : form n (fun a b => ∑ m ∈ t, G m a b) x = ∑ m ∈ t, form n (G m) x := by
  simp_rw [form, sum_mul, sum_comm (t := t)]

/-- For `K = 0` this is the form of `u + v`. Otherwise `v` enters only to second order. -/
def padded (K n : ℕ) (G : ℕ → ℕ → ℝ) (u v u' v' : ℕ → ℝ) : ℝ :=
  bil n G u u' + if K = 0 then bil n G u v' + bil n G v u' + bil n G v v' else K * bil n G v v'

theorem le_padded {K n : ℕ} {G} (psd : K ≠ 0 → ∀ x, 0 ≤ form n G x) (u v : ℕ → ℝ) : form n G (fun a => u a + 1 * v a) ≤ (1 + (K : ℝ)⁻¹) * padded K n G u v u v := by
  rw [form_add, padded]
  --> ⊢ bil n G u u + 1 * (bil n G u v + bil n G v u) + 1 * 1 * bil n G v v ≤ (1 + (↑K)⁻¹) * (bil n G u u + if K = 0 then bil n G u v + bil n G v u + bil n G v v else ↑K * bil n G v v)
  split_ifs with h
  --> h : K = 0  ⊢ … ≤ (1 + (↑K)⁻¹) * (bil n G u u + (bil n G u v + bil n G v u + bil n G v v))
  · rw [h]; /-> ⊢ … ≤ (1 + (↑0)⁻¹) * … -/ linear_combination
  --> h : ¬K = 0  ⊢ … ≤ (1 + (↑K)⁻¹) * (bil n G u u + ↑K * bil n G v v)
  have e : (K : ℝ)⁻¹ * K = 1 := inv_mul_cancel₀ (Nat.cast_ne_zero.2 h)
  linear_combination (K : ℝ)⁻¹ * (psd h _).trans_eq (form_add n G u v (-K)) + ((K - 1) * bil n G v v - bil n G u v - bil n G v u) * e

def mulVec (n : ℕ) (A : ℕ → ℕ → ℝ) (x : ℕ → ℝ) (a : ℕ) : ℝ := ∑ i ∈ range n, A i a * x i

theorem form_bil (n d G) (U V : ℕ → ℕ → ℝ) (x) : bil d G (mulVec n U x) (mulVec n V x) = form n (fun i j => bil d G (U i) (V j)) x := by
  simp only [form, bil, mulVec, sum_mul_sum]
  --> ⊢ ∑ x_1 ∈ range d, ∑ x_2 ∈ range d, G x_1 x_2 * ∑ i ∈ range n, ∑ j ∈ range n, U i x_1 * x i * (V j x_2 * x j) = ∑ a ∈ range n, ∑ b ∈ range n, (∑ a_1 ∈ range d, ∑ b_1 ∈ range d, G a_1 b_1 * (U a a_1 * V b b_1)) * (x a * x b)
  simp only [sum_mul, mul_sum]
  --> ⊢ ∑ x_1 ∈ range d, ∑ x_2 ∈ range d, ∑ x_3 ∈ range n, ∑ i ∈ range n, G x_1 x_2 * (U x_3 x_1 * x x_3 * (V i x_2 * x i)) = ∑ x_1 ∈ range n, ∑ x_2 ∈ range n, ∑ x_3 ∈ range d, ∑ i ∈ range d, G x_3 i * (U x_1 x_3 * V x_2 i) * (x x_1 * x x_2)
  simp_rw [sum_comm (s := range d) (t := range n)]
  --> ⊢ ∑ x_1 ∈ range n, ∑ y ∈ range n, ∑ x_2 ∈ range d, ∑ x_3 ∈ range d, G x_2 x_3 * (U x_1 x_2 * x x_1 * (V y x_3 * x y)) = …
  iterate 4 refine sum_congr rfl fun _ _ => ?_
  --> x✝⁶ : x✝⁷ ∈ range n;  x✝⁴ : x✝⁵ ∈ range n;  x✝² : x✝³ ∈ range d;  x✝ : x✝¹ ∈ range d
  --> ⊢ G x✝³ x✝¹ * (U x✝⁷ x✝³ * x x✝⁷ * (V x✝⁵ x✝¹ * x x✝⁵)) = G x✝³ x✝¹ * (U x✝⁷ x✝³ * V x✝⁵ x✝¹) * (x x✝⁷ * x x✝⁵)
  ring

theorem le_form_padded {K d : ℕ} {G} (psd : K ≠ 0 → ∀ x, 0 ≤ form d G x) (n) (A R : ℕ → ℕ → ℝ) (x) :
    form d G (mulVec n A x) ≤ (1 + (K : ℝ)⁻¹) * form n (fun i j => padded K d G (R i) (A i - R i) (R j) (A j - R j)) x := by
  refine le_of_eq_of_le (congrArg _ (funext fun a => ?_)) ((le_padded psd (mulVec n R x) (mulVec n (fun i => A i - R i) x)).trans_eq (congrArg _ ?_))
  --> a : ℕ  ⊢ mulVec n A x a = mulVec n R x a + 1 * mulVec n (fun i => A i - R i) x a
  · simp only [mulVec, one_mul, ← sum_add_distrib, ← add_mul, Pi.sub_apply, add_sub_cancel]
  --> ⊢ padded K d G (mulVec n R x) (mulVec n (fun i => A i - R i) x) (mulVec n R x) (mulVec n (fun i => A i - R i) x) = …
  · by_cases h : K = 0 <;> simp only [padded, h, ↓reduceIte, form_bil, form, add_mul, sum_add_distrib, mul_sum, mul_assoc]

theorem Small.padded_comm {n G} (h : Small n G) (K u v u' v') : padded K n G u v u' v' = padded K n G u' v' u v := by
  rw [padded, padded, h.comm u, h.comm u, h.comm v, h.comm v, add_comm (bil n G v' u)]

/-- Bounds on a column `u` and its error `v`, which have a part of dimension `d m` for each `m < M`. -/
def Sizes (M : ℕ) (d : ℕ → ℕ) (u v : ℕ → ℕ → ℝ) (μ δ : ℝ) : Prop := ∑ m ∈ range M, l1 (d m) (u m) ≤ μ ∧ √(∑ m ∈ range M, l1 (d m) (v m) ^ 2) ≤ δ

variable {M : ℕ} {d : ℕ → ℕ} {u v u' v' : ℕ → ℕ → ℝ} {μ δ μ' δ' : ℝ} {G : ℕ → ℕ → ℕ → ℝ}

theorem Sizes.cross (S : Sizes M d u v μ δ) (S' : Sizes M d u' v' μ' δ') (h : ∀ m < M, Small (d m) (G m)) :
    |∑ m ∈ range M, bil (d m) (G m) (u m) (v' m)| ≤ μ * δ' := by
  refine le_trans ?_ (mul_le_mul_of_nonneg_right S.1 ((Real.sqrt_nonneg _).trans S'.2))
  --> ⊢ |∑ m ∈ range M, bil (d m) (G m) (u m) (v' m)| ≤ (∑ m ∈ range M, l1 (d m) (u m)) * δ'
  rw [sum_mul]
  --> ⊢ |∑ m ∈ range M, bil (d m) (G m) (u m) (v' m)| ≤ ∑ i ∈ range M, l1 (d i) (u i) * δ'
  refine abs_sum_le fun m hm => ((h m hm).le ..).trans (mul_le_mul_of_nonneg_left (le_trans ?_ S'.2) (l1_nonneg ..))
  --> m : ℕ;  hm : m < M  ⊢ l1 (d m) (v' m) ≤ √(∑ m ∈ range M, l1 (d m) (v' m) ^ 2)
  exact Real.le_sqrt_of_sq_le (single_le_sum (fun m _ => sq_nonneg (l1 (d m) (v' m))) (mem_range.2 hm))

theorem Sizes.near (S : Sizes M d u v μ δ) (S' : Sizes M d u' v' μ' δ') (h : ∀ m < M, Small (d m) (G m)) (K : ℕ) :
    |∑ m ∈ range M, bil (d m) (G m) (u m) (u' m) - ∑ m ∈ range M, padded K (d m) (G m) (u m) (v m) (u' m) (v' m)| ≤
      if K = 0 then μ * δ' + μ' * δ + δ * δ' else K * (δ * δ') := by
  have second := ((abs_sum_le fun m hm => (h m hm).le (v m) (v' m)).trans (Real.sum_mul_le_sqrt_mul_sqrt ..)).trans
    (mul_le_mul S.2 S'.2 (Real.sqrt_nonneg _) ((Real.sqrt_nonneg _).trans S.2))
  --> second : |∑ k ∈ range M, bil (d k) (G k) (v k) (v' k)| ≤ δ * δ'
  split_ifs with e <;> simp only [padded, e, ↓reduceIte, sum_add_distrib, sub_add_cancel_left, abs_neg, ← mul_sum]
  --> e : K = 0
  --> ⊢ |∑ x ∈ range M, bil (d x) (G x) (u x) (v' x) + ∑ x ∈ range M, bil (d x) (G x) (v x) (u' x) + ∑ x ∈ range M, bil (d x) (G x) (v x) (v' x)| ≤ μ * δ' + μ' * δ + δ * δ'
  · rw [sum_congr rfl fun m hm => (h m (mem_range.1 hm)).comm (v m) (u' m)]
    --> ⊢ |… + ∑ m ∈ range M, bil (d m) (G m) (u' m) (v m) + …| ≤ μ * δ' + μ' * δ + δ * δ'
    exact (abs_add_three ..).trans (add_le_add_three (S.cross S' h) (S'.cross S h) second)
  --> e : ¬K = 0  ⊢ |↑K * ∑ i ∈ range M, bil (d i) (G i) (v i) (v' i)| ≤ ↑K * (δ * δ')
  · exact abs_mul_le (Nat.abs_cast K).le second

end Gram
end

section -- Gram.Rounded
/-! The amplitudes that a strip of `V` stands for exactly, and their distance from the true ones. -/

open Finset

namespace Gram.Kernel

open Base Shape

scoped notation "slices(" b ")" => Slice0 (b + 1) - Slice0 b
scoped notation "dim(" b ", " m ")" => Dim (src (Slice0 b + m))
scoped notation "len(" b ", " i ", " m ")" => laneLen (lane (strip b i * 512 + m))
scoped notation "word(" b ", " i ", " m ", " k ")" => word (strip b i * 512 + m) k

variable [Base] [Shape] [Kernel] {s b i m : ℕ} {A : ℕ → ℕ → ℝ} {row : ℕ → ℕ → ℕ}

noncomputable def rounded (b i : ℕ) (row : ℕ → ℕ → ℕ) (m a : ℕ) : ℝ :=
  if i < width (Bundle b) ∧ m < Count (strip b i) then ∑ k ∈ range len(b, i, m), if row m k = a then scale (strip b i) * val word(b, i, m, k) else 0 else 0

structure Place (s b i : ℕ) (A : ℕ → ℕ → ℝ) (row : ℕ → ℕ → ℕ) : Prop extends Column s b i A where
  lt : i < width (Bundle b)
  ok : okInfo (strip b i) = 1
  rows : ∀ m < Count (strip b i), Lane s b m i (strip b i * 512 + m) (A m) (row m)
  support : ∀ m < slices(b), ∀ a < dim(b, m), A m a ≠ 0 → m < Count (strip b i)

theorem scale_pos [Base.Spec] (t : ℕ) : 0 < scale t := mul_pos (by rw [mant_eq]; positivity) (pw_pos _)

namespace Place

variable (p : Place s b i A row) {F : ℕ → ℝ → ℝ → ℝ}
include p

theorem sum_rows (F : ℕ → ℝ → ℝ → ℝ) (zero : ∀ a, F a 0 0 = 0) (hm : m < slices(b)) : ∑ a ∈ range dim(b, m), F a (A m a) (rounded b i row m a) =
    if m < Count (strip b i) then ∑ k ∈ range len(b, i, m), F (row m k) (A m (row m k)) (scale (strip b i) * val word(b, i, m, k)) else 0 := by
  split_ifs with h <;> simp only [rounded, p.lt, h, true_and, ↓reduceIte]
  --> h : m < Count (strip b i)
  --> ⊢ ∑ x ∈ range dim(b, m), F x (A m x) (∑ k ∈ range len(b, i, m), if row m k = x then scale (strip b i) * val word(b, i, m, k) else 0) = …
  · have L := p.rows m h
    --> L : Lane s b m i (strip b i * 512 + m) (A m) (row m)
    have inj : Set.InjOn (row m) (range len(b, i, m)) := fun k hk l hl e =>
      le_antisymm (not_lt.1 (L.row_inj k (mem_range.1 hk) l · e)) (not_lt.1 (L.row_inj l (mem_range.1 hl) k · e.symm))
    refine (sum_of_injOn _ inj (fun k hk => mem_range.2 (L.row_lt k (mem_range.1 hk))) (fun a ha none => ?_) fun k hk => ?_).symm
    --> a : ℕ;  ha : a ∈ range dim(b, m);  none : a ∉ row m '' ↑(range len(b, i, m))
    --> ⊢ F a (A m a) (∑ k ∈ range len(b, i, m), if row m k = a then … else 0) = 0
    · rw [sum_eq_zero fun k hk => if_neg fun e => none ⟨k, hk, e⟩, not_imp_comm.1 (L.cover a (mem_range.1 ha)) fun ⟨k, hk, e⟩ => none ⟨k, mem_range.2 hk, e⟩, zero]
    --> k : ℕ;  hk : k ∈ range len(b, i, m)
    --> ⊢ … = F (row m k) (A m (row m k)) (∑ k_1 ∈ range len(b, i, m), if row m k_1 = row m k then scale (strip b i) * val word(b, i, m, k_1) else 0)
    · rw [sum_eq_single_of_mem k hk fun l hl ne => if_neg fun e => ne (inj hl hk e), if_pos rfl]
  --> h : ¬m < Count (strip b i)  ⊢ ∑ x ∈ range dim(b, m), F x (A m x) 0 = 0
  · exact sum_eq_zero fun a ha => by rw [not_imp_comm.1 (p.support m hm a (mem_range.1 ha)) h, zero]

theorem sum_slices (F : ℕ → ℕ → ℝ → ℝ → ℝ) (g : ℝ → ℝ) (zero : ∀ m a, F m a 0 0 = 0) (g0 : g 0 = 0) :
    ∑ m ∈ range slices(b), g (∑ a ∈ range dim(b, m), F m a (A m a) (rounded b i row m a)) =
      ∑ m ∈ range (Count (strip b i)), g (∑ k ∈ range len(b, i, m), F m (row m k) (A m (row m k)) (scale (strip b i) * val word(b, i, m, k))) := by
  have sub := range_mono (le_min_iff.1 p.count_le.1).2
  --> sub : range (Count (strip b i)) ⊆ range (Slice0 (b + 1) - Slice0 b)
  refine (sum_subset_zero_on_sdiff sub (fun m hm => ?_) fun m hm => ?_).symm
  --> m : ℕ;  hm : m ∈ range (Slice0 (b + 1) - Slice0 b) \ range (Count (strip b i))
  --> ⊢ g (∑ a ∈ range dim(b, m), F m a (A m a) (rounded b i row m a)) = 0
  · rw [mem_sdiff, mem_range, mem_range] at hm
    --> hm : m < Slice0 (b + 1) - Slice0 b ∧ ¬m < Count (strip b i)
    rw [p.sum_rows _ (zero m) hm.1, if_neg hm.2, g0]
  --> m : ℕ;  hm : m ∈ range (Count (strip b i))
  --> ⊢ … = g (∑ a ∈ range dim(b, m), F m a (A m a) (rounded b i row m a))
  · rw [p.sum_rows _ (zero m) (mem_range.1 (sub hm)), if_pos (mem_range.1 hm)]

theorem sum_mul (hm : m < Count (strip b i)) (f : ℕ → ℝ) :
    ∑ a ∈ range dim(b, m), rounded b i row m a * f a = scale (strip b i) * ∑ k ∈ range len(b, i, m), val word(b, i, m, k) * f (row m k) := by
  simp only [p.sum_rows (fun a _ x => x * f a) (fun _ => zero_mul _) (lt_min_iff.1 (hm.trans_le p.count_le.1)).2, if_pos hm, mul_sum, mul_assoc]

theorem strip_eq (hm : m < Count (strip b i)) : (strip b i * 512 + m) / 512 = strip b i := by
  rw [mul_comm, Nat.mul_add_div (by decide), Nat.div_eq_of_lt (Nat.lt_succ_of_lt (lt_min_iff.1 (hm.trans_le p.count_le.1)).1), add_zero]

variable [Base.Spec] [Kernel.Spec]

theorem mass_sum : Mass (strip b i) = ∑ m ∈ range (Count (strip b i)), ∑ k ∈ range len(b, i, m), absWord word(b, i, m, k) := by
  simp only [Mass_eq, mass_eq, stripLen_eq, p.sum_eq]

theorem mass_le : ∑ m ∈ range (Count (strip b i)), ∑ k ∈ range len(b, i, m), |val word(b, i, m, k)| ≤ infoMass (Info (strip b i)) / 1024 := by
  refine (sum_le_sum fun _ _ => sum_le_sum fun _ _ => le_absWord _).trans ?_
  --> ⊢ ∑ i_1 ∈ range (Count (strip b i)), ∑ i_2 ∈ range len(b, i, i_1), ↑(absWord word(b, i, i_1, i_2)) / 2305843009213693952 ≤ …
  simp only [← sum_div, ← Nat.cast_sum, ← p.mass_sum, (checked (okInfo_eq _) p.ok).2.2.2.1, Nat.cast_add]
  --> ⊢ ↑(Mass (strip b i)) / 2305843009213693952 ≤ (↑(Mass (strip b i) / 2251799813685248) + ↑2) / 1024
  linear_combination (div_bounds (Mass (strip b i)) 𝟚^51).2 / 1024

theorem error_le (hm : m < Count (strip b i)) :
    ∑ k ∈ range len(b, i, m), |A m (row m k) - scale (strip b i) * val word(b, i, m, k)| ≤ scale (strip b i) * (11 / 𝟚^54) * roundings len(b, i, m) := by
  rw [roundings_eq]
  --> ⊢ … ≤ … * ↑(if len(b, i, m) = 0 then 0 else len(b, i, m) + 2)
  split_ifs with h
  --> h : len(b, i, m) = 0
  --> ⊢ ∑ k ∈ range len(b, i, m), |A m (row m k) - scale (strip b i) * val word(b, i, m, k)| ≤ scale (strip b i) * (11 / 18014398509481984) * ↑0
  · rw [h, sum_range_zero, Nat.cast_zero, mul_zero]
  --> h : ¬len(b, i, m) = 0  ⊢ … ≤ … * ↑(len(b, i, m) + 2)
  have pos := scale_pos (strip b i)
  --> pos : 0 < scale (strip b i)
  refine (sum_le_sum fun k hk => close (abs_smul_le pos.le ((p.rows m hm).near k (mem_range.1 hk)).2) (by rw [mul_sub, mul_div_cancel₀ _ pos.ne']) le_rfl).trans ?_
  --> ⊢ ∑ i_1 ∈ range len(b, i, m), scale (strip b i) * ((11 + 5 * |val word(b, i, m, i_1)|) / 18014398509481984) ≤ …
  have mass := p.mass_le.trans' (single_le_sum (fun m _ => l1_nonneg len(b, i, m) fun k => val word(b, i, m, k)) (mem_range.2 hm))
  --> mass : (l1 len(b, i, m) fun k => val word(b, i, m, k)) ≤ ↑(infoMass (Info (strip b i))) / 1024
  simp only [← mul_sum, ← sum_div, sum_add_distrib, sum_const, card_range, nsmul_eq_mul, Nat.cast_add, l1, infoMass_eq] at mass ⊢
  --> mass : ∑ x ∈ range len(b, i, m), |val word(b, i, m, x)| ≤ (↑(Info (strip b i) / 8589934592 % 4096) + ↑2) / 1024
  --> ⊢ scale (strip b i) * ((↑len(b, i, m) * 11 + 5 * ∑ i_1 ∈ range len(b, i, m), |val word(b, i, m, i_1)|) / 18014398509481984) ≤ … * (↑len(b, i, m) + ↑2)
  have := real_le (Nat.mod_lt (Info (strip b i) / 𝟚^33) (by decide : 0 < 4096)).le
  --> this : ↑(Info (strip b i) / 8589934592 % 4096) ≤ ↑4096
  rw [mul_assoc]
  --> ⊢ … ≤ scale (strip b i) * (11 / 18014398509481984 * (↑len(b, i, m) + ↑2))
  exact mul_le_mul_of_nonneg_left (by linear_combination 5 / 𝟚^54 * (mass + this / 1024)) pos.le

theorem sizes : Sizes slices(b) (dim(b, ·)) (rounded b i row) (fun m => A m - rounded b i row m)
    (scale (strip b i) * (infoMass (Info (strip b i)) / 1024)) (scale (strip b i) * (11 / 𝟚^54) * infoRoot (Info (strip b i))) := by
  have pos := scale_pos (strip b i)
  --> pos : 0 < scale (strip b i)
  refine ⟨(p.sum_slices (fun _ _ _ y => |y|) id (fun _ _ => abs_zero) rfl).trans_le ?_, Real.sqrt_le_iff.2 ⟨by positivity,
    (p.sum_slices (fun _ _ x y => |x - y|) (· ^ 2) (fun _ _ => by rw [sub_self, abs_zero]) (zero_pow two_ne_zero)).trans_le ?_⟩⟩
  --> ⊢ ∑ m ∈ range (Count (strip b i)), id (∑ k ∈ range len(b, i, m), |scale (strip b i) * val word(b, i, m, k)|) ≤ scale (strip b i) * …
  · simpa only [id, abs_mul, abs_of_pos pos, ← mul_sum] using mul_le_mul_of_nonneg_left p.mass_le pos.le
  --> ⊢ ∑ m ∈ range (Count (strip b i)), (∑ k ∈ range len(b, i, m), |A m (row m k) - scale (strip b i) * val word(b, i, m, k)|) ^ 2 ≤ … ^ 2
  refine (sum_le_sum fun m hm => pow_le_pow_left₀ (l1_nonneg ..) (p.error_le (mem_range.1 hm)) 2).trans ?_
  --> ⊢ ∑ i_1 ∈ range (Count (strip b i)), (… * ↑(roundings len(b, i, i_1))) ^ 2 ≤ (scale (strip b i) * (11 / 18014398509481984) * ↑(infoRoot (Info (strip b i)))) ^ 2
  have := real_le (checked (okInfo_eq _) p.ok).2.2.2.2.1
  --> this : ↑(squares (strip b i)) ≤ ↑(infoRoot (Info (strip b i)) ^ 2)
  simp only [mul_pow, ← mul_sum, squares_eq, Nat.cast_sum, Nat.cast_pow] at this ⊢
  --> this : ∑ x ∈ range (Count (strip b i)), ↑(roundings len(b, i, x)) ^ 2 ≤ ↑(infoRoot (Info (strip b i))) ^ 2
  --> ⊢ scale (strip b i) ^ 2 * (11 / 18014398509481984) ^ 2 * ∑ i_1 ∈ range (Count (strip b i)), ↑(roundings len(b, i, i_1)) ^ 2 ≤ scale (strip b i) ^ 2 * (11 / 18014398509481984) ^ 2 * ↑(infoRoot (Info (strip b i))) ^ 2
  exact mul_le_mul_of_nonneg_left this (by positivity)

theorem times_near {X : ℕ → ℕ} {f : ℕ → ℕ → ℝ} {c ε : ℝ} {dot : ℕ} (e : dot = ∑ m ∈ range (Count (strip b i)), ∑ k ∈ range len(b, i, m), times word(b, i, m, k) (X word(b, i, m, k)))
    (h : dot ≤ MAX) (near : ∀ m < Count (strip b i), ∀ k < len(b, i, m), X word(b, i, m, k) ≤ MAX → |X word(b, i, m, k) - 𝟚^63 - c * f m k| ≤ ε) (pos : 0 ≤ ε) :
    |dot - Mass (strip b i) - c / 4 * ∑ m ∈ range (Count (strip b i)), ∑ k ∈ range len(b, i, m), val word(b, i, m, k) * f m k| ≤
      9 / 4 * infoLen (Info (strip b i)) + ε / 4 * (infoMass (Info (strip b i)) / 1024) := by
  refine le_add_of_le_add_left ?_ (mul_le_mul_of_nonneg_left p.mass_le (by positivity))
  --> ⊢ … ≤ … + ε / 4 * ∑ m ∈ range (Count (strip b i)), ∑ k ∈ range len(b, i, m), |val word(b, i, m, k)|
  rw [(checked (okInfo_eq _) p.ok).2.2.1, ← card_range (stripLen _), card_eq_sum_ones, stripLen_eq, p.sum_eq fun _ => 1]
  --> ⊢ … ≤ 9 / 4 * ↑(∑ m ∈ range (Count (strip b i)), ∑ k ∈ range len(b, i, m), 1) + …
  simp only [e, p.mass_sum, Nat.cast_sum, mul_sum, ← sum_sub_distrib, ← sum_add_distrib] at h ⊢
  --> h : ∑ m ∈ range (Count (strip b i)), ∑ k ∈ range len(b, i, m), times word(b, i, m, k) (X word(b, i, m, k)) ≤ 18446744073709551615
  --> ⊢ |∑ x ∈ range (Count (strip b i)), ∑ x_1 ∈ range len(b, i, x), (↑(times word(b, i, x, x_1) (X word(b, i, x, x_1))) - ↑(absWord word(b, i, x, x_1)) - c / 4 * (val word(b, i, x, x_1) * f x x_1))| ≤ ∑ x ∈ range (Count (strip b i)), ∑ x_1 ∈ range len(b, i, x), (9 / 4 * ↑1 + ε / 4 * |val word(b, i, x, x_1)|)
  exact abs_sum_le fun m hm => abs_sum_le fun k hk => close (Kernel.times_near (le_of_sum_le (le_of_sum_le h hm :) hk :) (near m hm k hk))

end Place

end Gram.Kernel
end

section -- Gram.Share
/-! A bundle's share of an entry is computed to within `shareError`. The bra has the place `i`, and the ket the place `j`. -/

open Finset

namespace Gram.Kernel

open Base Shape

variable [Base] [Shape] [Kernel] {s b i j k m n key acc : ℕ} {A A' : ℕ → ℕ → ℝ} {G : ℕ → ℕ → ℕ → ℝ} {row row' prev C : ℕ → ℕ → ℕ} {X : ℕ → ℕ}

/-- `prev` multiplies lanes by `G`, the matrix of node `r`. -/
def Source (prev : ℕ → ℕ → ℕ) (r : ℕ) (G : ℕ → ℕ → ℝ) : Prop := Small (Dim r) G ∧
  ∀ a < Dim r, eAt r a % 𝟚^32 % 5 = 0 ∧ ∃ E, (∀ j, IsDot E (eAt r a) j (prev (eAt r a) j) ∨ j = 𝟚^63) ∧ ∀ c < Dim r, G a c = ent (E (eAt r a % 𝟚^32 + 10 + slot r c))

/-- `x` is `y`, as it is stored in column `j` of X. -/
def Fetched (b j x y : ℕ) : Prop := x ≤ MAX → y ≤ MAX ∧ |(x - y : ℝ)| ≤ (if j < wides (Bundle b) then 0 else 𝟚^34 : ℕ) / 8

def Tiled : Prop := ∀ J v, xWord J v = J % 𝟚^32 / 2 + tile * (v % 4096)

/-- `C` multiplies a strip by a column of X. -/
def Columns (t : ℕ) (prev C : ℕ → ℕ → ℕ) : Prop := ∃ Y : ℕ → ℕ → ℕ, (∀ n J, C n J = ∑ k ∈ range n, letI v := V (Strip (J / 𝟚^32) / 𝟚^32 + k); times v (Y J v)) ∧
  ∀ s b i j m k A row, Depth s = t → Tiled → Lane s b m i (strip b i * 512 + m) A row → strip b i < 𝟚^31 → j ≤ i → k < len(b, i, m) →
    Fetched b j (Y (jobWord (Bundle b) i j) word(b, i, m, k)) (prev (eAt (src (Slice0 b + m)) (row k)) (strip b j * 512 + m))

def addShare (C : ℕ → ℕ → ℕ) (key n acc : ℕ) : ℕ := if job key n = MAX then acc else share key n (C (jobLen (job key n)) (job key n)) acc

def fresh (prev : ℕ → ℕ → ℕ) (J v : ℕ) : ℕ := prev (rowOf J (v % 4096) / 512) (colLane J (rowOf J (v % 4096)))

theorem job_parts {t x r J : ℕ} (hx : x < 𝟚^31) (hr : r < 2) (e : J = t * 𝟚^32 + x * 2 + r) : J / 𝟚^32 = t ∧ J % 𝟚^32 / 2 = x ∧ J % 2 = r := by
  obtain ⟨a, b⟩ := (Nat.div_mod_unique (a := J) (b := 𝟚^32) (c := r + 2 * x) (d := t) (by norm_num)).2 ⟨by linear_combination e.symm, by linear_combination hr + 2 * Nat.le_of_lt_succ hx⟩
  --> a : J / 4294967296 = t;  b : J % 4294967296 = r + 2 * x
  obtain ⟨c, d⟩ := (Nat.div_mod_unique two_pos).2 ⟨b.symm, hr⟩
  --> c : J % 4294967296 / 2 = x;  d : J % 4294967296 % 2 = r
  exact ⟨a, c, (Nat.mod_mul_left_mod J 𝟚^31 2).symm.trans d⟩

variable [Base.Spec] [Kernel.Spec]

theorem Place.prev_near (p : Place s b i A row) (hm : m < Count (strip b i)) (S : Source prev (src (Slice0 b + m)) A') {a : ℕ} (ha : a < dim(b, m)) :
    Near (Info (strip b i)) (prev (eAt (src (Slice0 b + m)) a) (strip b i * 512 + m)) (∑ k ∈ range len(b, i, m), val word(b, i, m, k) * A' a (row m k)) := by
  obtain ⟨five, E, dot, entry⟩ := S.2 a ha
  --> five : eAt (src (Slice0 b + m)) a % 4294967296 % 5 = 0;  E : ℕ → ℕ
  --> dot : ∀ (j : ℕ), IsDot E (eAt (src (Slice0 b + m)) a) j (prev (eAt (src (Slice0 b + m)) a) j) ∨ j = 9223372036854775808
  --> entry : ∀ c < dim(b, m), A' a c = ent (E (eAt (src (Slice0 b + m)) a % 4294967296 + 10 + slot (src (Slice0 b + m)) c))
  obtain ⟨lt, -, -, -, -, ok⟩ := checked (okInfo_eq _) p.ok
  --> lt : strip b i < 2147483648
  --> ok : ∀ m < Count (strip b i), okDot (strip b i * 512 + m) (Info (strip b i)) = 1
  have L := p.rows m hm
  --> L : Lane s b m i (strip b i * 512 + m) (A m) (row m)
  have slots (k) (hk : k < len(b, i, m)) : slotIn (strip b i * 512 + m) k = slot (src (Slice0 b + m)) (row m k) := by
    rw [slotIn, slotOf_eq, p.strip_eq hm, L.slot_eq k hk]
  rw [sum_congr (g := term E (eAt (src (Slice0 b + m)) a) (strip b i * 512 + m)) rfl fun k hk => by rw [term, slots k (mem_range.1 hk), entry _ (L.row_lt k (mem_range.1 hk))]]
  --> ⊢ Near (Info (strip b i)) … ((range len(b, i, m)).sum (term E (eAt (src (Slice0 b + m)) a) (strip b i * 512 + m)))
  have dot := (dot (strip b i * 512 + m)).resolve_right (fun e => by rw [← p.strip_eq hm, e] at lt; /-> lt : 9223372036854775808 / 512 < 2147483648;  e : strip b i * 512 + m = 9223372036854775808  ⊢ False -/ norm_num at lt)
  --> dot : IsDot E (eAt (src (Slice0 b + m)) a) (strip b i * 512 + m) (prev (eAt (src (Slice0 b + m)) a) (strip b i * 512 + m))
  rw [IsDot, p.strip_eq hm] at dot
  --> dot : eAt (src (Slice0 b + m)) a % 4294967296 % 5 = 0 → Aligned (strip b i * 512 + m) → okDot (strip b i * 512 + m) (Info (strip b i)) = 1 → Near (Info (strip b i)) … (∑ k ∈ range len(b, i, m), term E (eAt (src (Slice0 b + m)) a) (strip b i * 512 + m) k)
  refine dot five (fun q hq => ?_) (ok m hm)
  --> q : ℕ;  hq : q < quads (lane (strip b i * 512 + m))
  --> ⊢ 4 * q + 3 < len(b, i, m) ∧ ∃ x, ∀ k < 4, slotIn (strip b i * 512 + m) (4 * q + k) = 5 * x + k
  obtain ⟨len, x, h⟩ := L.quad q hq
  --> len : 4 * q + 3 < len(b, i, m);  x : ℕ
  --> h : ∀ k < 4, slot (src (Slice0 b + m)) (row m (4 * q + k)) = 5 * x + k
  exact ⟨len, x, fun k hk => (slots _ (add_lt_of_add_lt_left len (Nat.le_of_lt_succ hk))).trans (h k hk)⟩

theorem jobWord_parts (lt : strip b i < 𝟚^31) (le : j ≤ i) : letI J := jobWord (Bundle b) i j
    J ≠ MAX ∧ J / 𝟚^32 = strip b i ∧ J % 𝟚^32 / 2 = strip b j ∧ J % 2 = if j < wides (Bundle b) then 0 else j % 2 := by
  have := job_parts (t := strip b i) (x := strip b j) (add_lt_of_add_lt_left lt le) (iteInduction (motive := (· < 2)) (fun _ => two_pos) fun _ => j.mod_lt two_pos) (jobWord_eq ..)
  --> this : jobWord (Bundle b) i j / 4294967296 = strip b i ∧ jobWord (Bundle b) i j % 4294967296 / 2 = strip b j ∧ jobWord (Bundle b) i j % 2 = if j < wides (Bundle b) then 0 else j % 2
  exact ⟨fun h => by norm_num [← this.1, h] at lt, this⟩

theorem Fetched.refl (y : ℕ) : Fetched b j y y := fun fits => ⟨fits, by rw [sub_self, abs_zero]; /-> ⊢ 0 ≤ ↑(if j < wides (Bundle b) then 0 else 17179869184) / 8 -/ positivity⟩

theorem fetch_fresh {A row} (L : Lane s b m i (strip b i * 512 + m) A row) (lt : strip b i < 𝟚^31) (le : j ≤ i) (hk : k < len(b, i, m)) :
    Fetched b j (fresh prev (jobWord (Bundle b) i j) word(b, i, m, k)) (prev (eAt (src (Slice0 b + m)) (row k)) (strip b j * 512 + m)) := by
  simp only [fresh, rowOf_eq, colLane_eq, jobWord_parts lt le, Nat.mul_add_mod, Nat.mul_add_div (by decide : 0 < 512), Nat.mod_mod, Nat.mod_div_self, add_zero]
  --> ⊢ Fetched b j (prev (eRow (Row (Lanes (strip b i) % 268435456 + word(b, i, m, k) % 4096) / 1048576)) (strip b j * 512 + Row (Lanes (strip b i) % 268435456 + word(b, i, m, k) % 4096) / 2048 % 512)) …
  rw [(L.state_eq k hk).1, (L.state_eq k hk).2]
  --> ⊢ Fetched b j … (prev (eAt (src (Slice0 b + m)) (row k)) (strip b j * 512 + m))
  exact .refl _

theorem fetch_holds (hX : Is.X1 n prev X) {a x : ℕ} (h : Holds b m a j (xKey n x)) :
    Fetched b j (X x) (prev (eAt (src (Slice0 b + m)) a) (strip b j * 512 + m)) := fun fits => by
  --> ⊢ prev (eAt (src (Slice0 b + m)) a) (strip b j * 512 + m) ≤ 18446744073709551615 ∧ |↑(X x) - ↑(prev (eAt (src (Slice0 b + m)) a) (strip b j * 512 + m))| ≤ ↑(if j < wides (Bundle b) then 0 else 17179869184) / 8
  obtain ⟨even, e⟩ := unpoison (hX x) fits
  --> even : ¬xLane (xKey n x) % 2 = 1;  e : X x = prev (eRow (xKey n x)) (xLane (xKey n x) / 2)
  rw [h.1, h.2, if_pos (by_contra fun k => even (by rw [h.2, if_neg k, Nat.mul_add_mod])), Nat.mul_div_right _ two_pos] at e
  --> e : X x = prev (eAt (src (Slice0 b + m)) a) (strip b j * 512 + m)
  exact (e ▸ .refl _ : Fetched b j (X x) (prev _ _)) fits

theorem _root_.Gram.Is.stored (t prev X C) (hX : Is.X1 t prev X) (hC : Is.C1 t prev X C) : Columns t prev C := by
  refine ⟨fun J v => if colSpan t J / 𝟚^32 ≤ v % 4096 then fresh prev J v else X (xWord (colSpan t J) v), hC, fun s b i j m k A row ht tiled L lt le hk => ?_⟩
  --> s b i j m k : ℕ;  A : ℕ → ℝ;  row : ℕ → ℕ;  ht : Depth s = t;  tiled : Tiled
  --> L : Lane s b m i (strip b i * 512 + m) A row;  lt : strip b i < 2147483648;  le : j ≤ i
  --> hk : k < len(b, i, m)
  --> ⊢ Fetched b j ((fun J v => if colSpan t J / 4294967296 ≤ v % 4096 then fresh prev J v else X (xWord (colSpan t J) v)) (jobWord (Bundle b) i j) word(b, i, m, k)) (prev (eAt (src (Slice0 b + m)) (row k)) (strip b j * 512 + m))
  obtain ⟨-, -, ket, -⟩ := jobWord_parts lt le
  --> ket : jobWord (Bundle b) i j % 4294967296 / 2 = strip b j
  obtain ⟨high, low, -⟩ := job_parts (J := colSpan t (jobWord (Bundle b) i j)) (t := xSpan t (strip b j) / 𝟚^31) (Nat.mod_lt (xSpan t (strip b j)) (by norm_num))
    (Nat.mod_lt (jobWord (Bundle b) i j) two_pos) (by rw [colSpan_eq, ket]; /-> ⊢ 2 * xSpan t (strip b j) + jobWord (Bundle b) i j % 2 = xSpan t (strip b j) / 2147483648 * 4294967296 + xSpan t (strip b j) % 2147483648 * 2 + jobWord (Bundle b) i j % 2 -/ linear_combination 2 * (Nat.div_add_mod (xSpan t (strip b j)) 𝟚^31).symm)
  --> high : colSpan t (jobWord (Bundle b) i j) / 4294967296 = xSpan t (strip b j) / 2147483648
  --> low : colSpan t (jobWord (Bundle b) i j) % 4294967296 / 2 = xSpan t (strip b j) % 2147483648
  refine iteInduction (motive := (Fetched b j · _)) (fun _ => fetch_fresh L lt le hk) fun stored => ?_
  --> stored : ¬colSpan t (jobWord (Bundle b) i j) / 4294967296 ≤ word(b, i, m, k) % 4096
  --> ⊢ Fetched b j (X (xWord (colSpan t (jobWord (Bundle b) i j)) word(b, i, m, k))) …
  rw [high, not_le] at stored
  --> stored : word(b, i, m, k) % 4096 < xSpan t (strip b j) / 2147483648
  exact fetch_holds hX (by simpa only [tiled _, low, ht] using L.holds k hk j le (ht ▸ stored))

theorem _root_.Gram.Is.direct (t prev C) (hC : Is.C0 prev C) : Columns t prev C :=
  ⟨fresh prev, fun n J => eq_sum (f := (C · J)) (fun n => (hC n J).trans (ite_congr rfl (fun _ => rfl) fun h => by rw [colStep_eq, colRow_eq, if_neg h, fresh])) n,
    fun _ _ _ _ _ _ _ _ _ _ => fetch_fresh⟩

theorem Place.product (p : Place s b i A row) (q : Place s b j A' row') (le : j ≤ i) :
    ∑ m ∈ range slices(b), bil dim(b, m) (G m) (rounded b i row m) (rounded b j row' m) = scale (strip b i) * scale (strip b j) * ∑ m ∈ range (Count (strip b i)),
      ∑ k ∈ range len(b, i, m), val word(b, i, m, k) * ∑ l ∈ range len(b, j, m), val word(b, j, m, l) * G m (row m k) (row' m l) := by
  simp only [bil, mul_rotate' (G _ _ _), ← mul_sum]
  --> ⊢ ∑ m ∈ range (Slice0 (b + 1) - Slice0 b), ∑ x ∈ range dim(b, m), rounded b i row m x * ∑ i ∈ range dim(b, m), rounded b j row' m i * G m x i = …
  refine (p.sum_slices (fun m a _ x => x * ∑ c ∈ range dim(b, m), rounded b j row' m c * G m a c) id (fun _ _ => zero_mul _) rfl).trans ?_
  --> ⊢ ∑ m ∈ range (Count (strip b i)), id (∑ k ∈ range len(b, i, m), scale (strip b i) * val word(b, i, m, k) * ∑ c ∈ range dim(b, m), rounded b j row' m c * G m (row m k) c) = …
  refine (sum_congr rfl fun m hm => (sum_congr rfl fun k _ => ?_).trans (mul_sum ..).symm).trans (mul_sum ..).symm
  --> m : ℕ;  hm : m ∈ range (Count (strip b i));  k : ℕ;  x✝ : k ∈ range len(b, i, m)
  --> ⊢ … = … * (val word(b, i, m, k) * …)
  rw [q.sum_mul ((mem_range.1 hm).trans_le (p.count_le.2 j le)), mul_mul_mul_comm]

theorem shift_scale (hi : okInfo i = 1) (hj : okInfo j = 1) (x down : ℕ) :
    letI y := shift (x * (mant (Info i) * mant (Info j))) (Info i % 512 / 8 + Info j % 512 / 8) down
    letI z : ℝ := x * (scale i * scale j) * 2 ^ 86 / 2 ^ down
    y ≤ z ∧ z ≤ y + 1 := by
  have code {t} (h : okInfo t = 1) : scale t = mant (Info t) * pw ((Info t % 512 / 8 : ℕ) - (43 : ℕ)) := by
    simp only [scale, mant_eq, ← Nat.mod_mul_left_mod (Info t) 64 8, ← Nat.mod_mul_left_mod (StripC t) 64 8, Nat.reduceMul, (checked (okInfo_eq _) h).2.1, Nat.cast_ofNat]
  refine Eq.subst (motive := fun z : ℝ => _ ≤ z ∧ z ≤ _) ?_ (shift_near ..)
  --> ⊢ ↑… * pw (↑… - ↑down) = …
  simp only [code hi, code hj, pw_sub, pw_nat, Nat.cast_mul]
  --> ⊢ ↑x * (↑(mant (Info i)) * ↑(mant (Info j))) * (2 ^ … / 2 ^ down) = ↑x * (↑(mant (Info i)) * (2 ^ (Info i % 512 / 8) / 2 ^ 43) * (↑(mant (Info j)) * (2 ^ (Info j % 512 / 8) / 2 ^ 43))) * 2 ^ 86 / 2 ^ down
  ring

/-- The error of the products, in units of 2^-68 times the two scales. -/
noncomputable def productError (b i j : ℕ) : ℝ := infoMass (Info (strip b i)) * infoError (Info (strip b j)) + 32768 +
  (73728 * infoLen (Info (strip b i)) + (if j < wides (Bundle b) then 0 else 𝟚^34) * infoMass (Info (strip b i)) : ℕ) / gain (Info (strip b j))

theorem le_shareError (hi : okInfo (strip b i) = 1) (hj : okInfo (strip b j) = 1) (K : ℕ) :
    letI μ (i) := scale (strip b i) * (infoMass (Info (strip b i)) / 1024)
    letI δ (i) := scale (strip b i) * (11 / 𝟚^54) * infoRoot (Info (strip b i))
    scale (strip b i) * scale (strip b j) / 1024 * productError b i j + 1 + 𝟚^58 * (if K = 0 then μ i * δ j + μ j * δ i + δ i * δ j else K * (δ i * δ j)) ≤
      shareError (Bundle b) i j K := by
  have pos := div_pos (mul_pos (scale_pos (strip b i)) (scale_pos (strip b j))) (by norm_num : (0 : ℝ) < 1024)
  --> pos : 0 < scale (strip b i) * scale (strip b j) / 1024
  have round {x : ℕ} {y : ℝ} (h : y ≤ scale (strip b i) * scale (strip b j) / 1024 * x + 1) : y ≤
      (shift (x * (mant (Info (strip b i)) * mant (Info (strip b j)))) (Info (strip b i) % 512 / 8 + Info (strip b j) % 512 / 8) 96 + 2 : ℕ) := by
    rw [Nat.cast_add]
    --> ⊢ y ≤ ↑(shift … … 96) + ↑2
    linear_combination h + (shift_scale hi hj x 96).2
  rw [shareError_eq]
  refine round ?_
  simp only [← strip.eq_1, productError]
  generalize Info (strip b i) = u, Info (strip b j) = v
  --> u v : ℕ  ⊢ (long)
  generalize 73728 * infoLen u + _ = x
  --> x : ℕ  ⊢ (long)
  have a := (div_bounds x (gain v)).2
  --> a : ↑x / ↑(gain v) ≤ ↑(x / gain v) + 1  ⊢ (long)
  have c := (div_bounds (infoRoot u * infoRoot v * (K / 𝟚^20 + 1)) 8192).2
  --> c : ↑(infoRoot u * infoRoot v * (K / 1048576 + 1)) / ↑8192 ≤ ↑(infoRoot u * infoRoot v * (K / 1048576 + 1) / 8192) + 1
  --> ⊢ (long)
  have r : (0 : ℝ) ≤ infoRoot u * infoRoot v := by positivity
  simp only [Nat.cast_add, Nat.cast_mul] at c ⊢
  --> c : ↑(infoRoot u) * ↑(infoRoot v) * (↑(K / 1048576) + ↑1) / ↑8192 ≤ …  ⊢ (long)
  split_ifs with h
  --> h : K = 0  ⊢ (long)
  · rw [h, Nat.zero_div] at c ⊢
    --> c : ↑(infoRoot u) * ↑(infoRoot v) * (↑0 + ↑1) / ↑8192 ≤ ↑(infoRoot u * infoRoot v * (0 + 1) / 8192) + 1
    --> ⊢ (long)
    linear_combination scale (strip b i) * scale (strip b j) / 1024 * (a + c + (1 / 8192 - 121 / 𝟚^40) * r)
  --> h : ¬K = 0
  --> ⊢ … * (↑(infoMass u) * ↑(infoError v) + 32768 + ↑x / ↑(gain v)) + 1 + 288230376151711744 * (↑K * (… * ↑(infoRoot u) * (scale (strip b j) * (11 / 18014398509481984) * ↑(infoRoot v)))) ≤ scale (strip b i) * scale (strip b j) / 1024 * (↑(infoMass u) * ↑(infoError v) + ↑(x / gain v) + ↑32770 + ↑(infoRoot u * infoRoot v * (K / 1048576 + 1) / 8192) + ↑0 * (↑(infoMass u) * ↑(infoRoot v) + ↑(infoRoot u) * ↑(infoMass v))) + 1
  · linear_combination scale (strip b i) * scale (strip b j) / 1024 * (a + c + 7 / 𝟚^40 * K * r + infoRoot u * infoRoot v / 8192 * (div_bounds K 𝟚^20).2)

/-- What `addShare C key n` works on. -/
structure Job (key n b i j : ℕ) : Prop where
  pos : n ≠ 0
  bundle : nthBundle key n = Bundle b
  bra : key / 4096 % 4096 = i
  ket : key % 4096 = j

theorem Job.job_eq (h : Job key n b i j) : job key n = if width (Bundle b) ≤ i ∨ infoLen (Info (strip b i)) = 0 then MAX else jobWord (Bundle b) i j := by
  simp only [Spec.job_eq, if_neg h.pos, h.bundle, h.bra, h.ket, ← strip.eq_1]

theorem Job.share_near (h : Job key n b i j) (hi : okInfo (strip b i) = 1) (hj : okInfo (strip b j) = 1) {dot : ℕ} (fits : share key n dot acc ≤ MAX) : (dot ≤ MAX ∧ acc ≤ MAX) ∧
    |share key n dot acc - acc - 32 * (scale (strip b i) * scale (strip b j)) / gain (Info (strip b j)) * (dot - Mass (strip b i))| ≤ 32 * (scale (strip b i) * scale (strip b j)) + 1 := by
  obtain ⟨ok, e⟩ := unpoison (share_eq ..) fits
  --> ok : ¬18446744073709551615 < max dot acc
  simp only [e, h.bundle, h.bra, h.ket, ← strip.eq_1] at fits ⊢
  --> fits : signed acc (shift (dist dot (Mass (strip b i)) / gain (Info (strip b j)) * (mant (Info (strip b i)) * mant (Info (strip b j)))) (Info (strip b i) % 512 / 8 + Info (strip b j) % 512 / 8) 81) dot (Mass (strip b i)) ≤ 18446744073709551615
  --> ⊢ … ∧ |↑(signed acc (shift (dist dot (Mass (strip b i)) / gain (Info (strip b j)) * (mant (Info (strip b i)) * mant (Info (strip b j)))) (Info (strip b i) % 512 / 8 + Info (strip b j) % 512 / 8) 81) dot (Mass (strip b i))) - ↑acc - …| ≤ …
  have pos := mul_pos (scale_pos (strip b i)) (scale_pos (strip b j))
  --> pos : 0 < scale (strip b i) * scale (strip b j)
  have a := div_bounds (dist dot (Mass (strip b i))) (gain (Info (strip b j)))
  --> a : ↑(dist dot (Mass (strip b i)) / gain (Info (strip b j))) ≤ ↑(dist dot (Mass (strip b i))) / ↑(gain (Info (strip b j))) ∧ ↑(dist dot (Mass (strip b i))) / ↑(gain (Info (strip b j))) ≤ ↑(dist dot (Mass (strip b i)) / gain (Info (strip b j))) + 1
  have c := shift_scale hi hj (dist dot (Mass (strip b i)) / gain (Info (strip b j))) 81
  generalize scale (strip b i) * scale (strip b j) = σ at pos c ⊢
  --> σ : ℝ;  pos : 0 < σ
  --> ⊢ … ∧ |… - 32 * σ / ↑(gain (Info (strip b j))) * (↑dot - ↑(Mass (strip b i)))| ≤ 32 * σ + 1
  exact ⟨max_le_iff.1 (not_lt.1 ok), signed_near fits (abs_le.2 ⟨by linear_combination c.2 + 32 * σ * a.2, by linear_combination c.1 + 32 * σ * a.1 + 32 * pos⟩)⟩

theorem Job.near (h : Job key n b i j) (p : Place s b i A row) (q : Place s b j A' row') (le : j ≤ i) (tiled : Tiled) (hC : Columns (Depth s) prev C)
    (S : ∀ m < slices(b), Source prev (src (Slice0 b + m)) (G m)) (fits : addShare C key n acc ≤ MAX) : acc ≤ MAX ∧
      |addShare C key n acc - acc - 𝟚^58 * ∑ m ∈ range slices(b), bil dim(b, m) (G m) (rounded b i row m) (rounded b j row' m)| ≤
        scale (strip b i) * scale (strip b j) / 1024 * productError b i j + 1 := by
  obtain ⟨lt, -, len, -⟩ := checked (okInfo_eq _) p.ok
  --> lt : strip b i < 2147483648;  len : infoLen (Info (strip b i)) = stripLen (strip b i)
  obtain ⟨Y, hC, fetched⟩ := hC
  --> Y : ℕ → ℕ → ℕ
  --> hC : ∀ (n J : ℕ), C n J = ∑ k ∈ range n, times (V (Strip (J / 4294967296) / 4294967296 + k)) (Y J (V (Strip (J / 4294967296) / 4294967296 + k)))
  --> fetched : ∀ (s_1 b i j m k : ℕ) (A : ℕ → ℝ) (row : ℕ → ℕ), Depth s_1 = Depth s → Tiled → Lane s_1 b m i (strip b i * 512 + m) A row → strip b i < 2147483648 → j ≤ i → k < len(b, i, m) → Fetched b j (Y (jobWord (Bundle b) i j) word(b, i, m, k)) (prev (eAt (src (Slice0 b + m)) (row k)) (strip b j * 512 + m))
  obtain ⟨ne, high, -⟩ := jobWord_parts lt le
  --> ne : jobWord (Bundle b) i j ≠ 18446744073709551615
  --> high : jobWord (Bundle b) i j / 4294967296 = strip b i
  have e := h.job_eq
  --> e : job key n = if width (Bundle b) ≤ i ∨ infoLen (Info (strip b i)) = 0 then 18446744073709551615 else jobWord (Bundle b) i j
  generalize hJ : jobWord (Bundle b) i j = J at e ne high
  --> J : ℕ;  hJ : jobWord (Bundle b) i j = J
  --> e : job key n = if width (Bundle b) ≤ i ∨ infoLen (Info (strip b i)) = 0 then 18446744073709551615 else J
  --> ne : J ≠ 18446744073709551615;  high : J / 4294967296 = strip b i
  have pos := mul_pos (scale_pos (strip b i)) (scale_pos (strip b j))
  --> pos : 0 < scale (strip b i) * scale (strip b j)
  have g := gain_pos (Info (strip b j))
  --> g : 0 < ↑(gain (Info (strip b j)))
  have sum := hC (stripLen (strip b i)) J
  --> sum : C (stripLen (strip b i)) J = ∑ k ∈ range (stripLen (strip b i)), times (V (Strip (J / 4294967296) / 4294967296 + k)) (Y J (V (Strip (J / 4294967296) / 4294967296 + k)))
  obtain ⟨fits, outer⟩ : (C (stripLen (strip b i)) J ≤ MAX ∧ acc ≤ MAX) ∧ |addShare C key n acc - acc -
      32 * (scale (strip b i) * scale (strip b j)) / gain (Info (strip b j)) * (C (stripLen (strip b i)) J - Mass (strip b i))| ≤ 32 * (scale (strip b i) * scale (strip b j)) + 1 := by
    by_cases empty : stripLen (strip b i) = 0 <;> simp only [addShare, e, p.lt.not_ge, len, empty, false_or, ne, ↓reduceIte, jobLen_eq, high] at fits ⊢
    --> empty : stripLen (strip b i) = 0;  fits : acc ≤ 18446744073709551615
    --> ⊢ (C 0 J ≤ 18446744073709551615 ∧ acc ≤ 18446744073709551615) ∧ |↑acc - ↑acc - … * (↑(C 0 J) - ↑(Mass (strip b i)))| ≤ …
    · simp only [hC 0, Mass_eq, mass_eq, empty, sum_range_zero, sub_self, mul_zero, abs_zero]
      --> ⊢ (0 ≤ 18446744073709551615 ∧ acc ≤ 18446744073709551615) ∧ 0 ≤ 32 * (scale (strip b i) * scale (strip b j)) + 1
      exact ⟨⟨zero_le, fits⟩, by positivity⟩
    --> empty : ¬stripLen (strip b i) = 0
    --> fits : share key n (C (stripLen (strip b i)) J) acc ≤ 18446744073709551615
    --> ⊢ … ∧ |↑(share key n (C (stripLen (strip b i)) J) acc) - ↑acc - …| ≤ …
    · exact h.share_near p.ok q.ok fits
  simp only [high] at sum
  --> sum : C (stripLen (strip b i)) J = ∑ x ∈ range (stripLen (strip b i)), times (V (Strip (strip b i) / 4294967296 + x)) (Y J (V (Strip (strip b i) / 4294967296 + x)))
  have inner := p.times_near (X := Y J) (c := gain (Info (strip b j)) * 𝟚^55)
    (f := fun m k => ∑ l ∈ range len(b, j, m), val word(b, j, m, l) * G m (row m k) (row' m l))
    (ε := (if j < wides (Bundle b) then 0 else 𝟚^34 : ℕ) / 8 + gain (Info (strip b j)) * (infoError (Info (strip b j)) / 8))
    (by rw [sum, stripLen_eq, p.sum_eq fun v => times v (Y J v)]) fits.1 (fun m hm k hk fits => ?_) (by positivity)
  · refine ⟨fits.2, close (abs_add_le' outer (abs_smul_le (c := 32 * (scale (strip b i) * scale (strip b j)) / gain (Info (strip b j))) (by positivity) inner)) ?_ (le_of_eq ?_)⟩
    all_goals
      simp only [p.product q le, productError, Nat.cast_add, Nat.cast_mul]
      field
  --> m : ℕ;  hm : m < Count (strip b i);  k : ℕ;  hk : k < len(b, i, m)
  --> fits : Y J word(b, i, m, k) ≤ 18446744073709551615
  --> ⊢ |↑(Y J word(b, i, m, k)) - 9223372036854775808 - ↑(gain (Info (strip b j))) * 36028797018963968 * ∑ l ∈ range len(b, j, m), val word(b, j, m, l) * G m (row m k) (row' m l)| ≤ ↑(if j < wides (Bundle b) then 0 else 17179869184) / 8 + ↑(gain (Info (strip b j))) * (↑(infoError (Info (strip b j))) / 8)
  have hm' := hm.trans_le (p.count_le.2 j le)
  --> hm' : m < Count (strip b j)
  obtain ⟨fits, near⟩ := (hJ ▸ fetched s b i j m k _ _ rfl tiled (p.rows m hm) lt le hk) fits
  --> fits : prev (eAt (src (Slice0 b + m)) (row m k)) (strip b j * 512 + m) ≤ 18446744073709551615
  --> near : |↑(Y J word(b, i, m, k)) - ↑(prev (eAt (src (Slice0 b + m)) (row m k)) (strip b j * 512 + m))| ≤ ↑(if j < wides (Bundle b) then 0 else 17179869184) / 8
  have := q.prev_near hm' (S m (lt_min_iff.1 (hm.trans_le p.count_le.1)).2) ((p.rows m hm).row_lt k hk) fits
  --> this : |↑(prev (eAt (src (Slice0 b + m)) (row m k)) (strip b j * 512 + m)) - 9223372036854775808 - ↑(gain (Info (strip b j))) * 36028797018963968 * ∑ k_1 ∈ range len(b, j, m), val word(b, j, m, k_1) * G m (row m k) (row' m k_1)| ≤ ↑(gain (Info (strip b j))) * (↑(infoError (Info (strip b j))) / 8)
  exact close (abs_add_le' near this)

end Gram.Kernel
end

section -- Gram.Node
/-! The computed matrix of a node dominates the sum over its slices. -/

open Finset

namespace Gram.Kernel

open Base Shape

scoped notation "pos(" s ", " a ")" => Pos (Col0 s + a)

theorem sum_parts {f : ℕ → ℕ} {n : ℕ} (mono : ∀ k < n, f k ≤ f (k + 1)) (g : ℕ → ℝ) : f 0 ≤ f n ∧ (∀ k < n, ∀ m < f (k + 1) - f k, f k + m ∈ Ico (f 0) (f n)) ∧
    ∑ y ∈ Ico (f 0) (f n), g y = ∑ k ∈ range n, ∑ m ∈ range (f (k + 1) - f k), g (f k + m) := by
  induction n with
  --> mono : ∀ k < 0, f k ≤ f (k + 1)
  --> ⊢ f 0 ≤ f 0 ∧ (∀ k < 0, ∀ m < f (k + 1) - f k, f k + m ∈ Ico (f 0) (f 0)) ∧ ∑ y ∈ Ico (f 0) (f 0), g y = ∑ k ∈ range 0, …
  | zero => exact ⟨le_rfl, nofun, by rw [Ico_self]; /-> ⊢ ∑ y ∈ ∅, g y = ∑ k ∈ range 0, ∑ m ∈ range (f (k + 1) - f k), g (f k + m) -/ rfl⟩
  | succ n ih =>
    --> ih : (∀ k < n, f k ≤ f (k + 1)) → f 0 ≤ f n ∧ (∀ k < n, ∀ m < f (k + 1) - f k, f k + m ∈ Ico (f 0) (f n)) ∧ ∑ y ∈ Ico (f 0) (f n), g y = ∑ k ∈ range n, ∑ m ∈ range (f (k + 1) - f k), g (f k + m)
    --> mono : ∀ k < n + 1, f k ≤ f (k + 1)
    --> ⊢ f 0 ≤ f (n + 1) ∧ (∀ k < n + 1, ∀ m < f (k + 1) - f k, f k + m ∈ Ico (f 0) (f (n + 1))) ∧ ∑ y ∈ Ico (f 0) (f (n + 1)), g y = ∑ k ∈ range (n + 1), …
    rw [Nat.forall_lt_succ_right] at mono ⊢
    --> mono : (∀ m < n, f m ≤ f (m + 1)) ∧ f n ≤ f (n + 1)
    --> ⊢ f 0 ≤ f (n + 1) ∧ ((∀ m < n, ∀ m_1 < f (m + 1) - f m, f m + m_1 ∈ Ico (f 0) (f (n + 1))) ∧ ∀ m < f (n + 1) - f n, f n + m ∈ Ico (f 0) (f (n + 1))) ∧ …
    obtain ⟨le, mem, e⟩ := ih mono.1
    --> le : f 0 ≤ f n;  mem : ∀ k < n, ∀ m < f (k + 1) - f k, f k + m ∈ Ico (f 0) (f n)
    --> e : ∑ y ∈ Ico (f 0) (f n), g y = ∑ k ∈ range n, ∑ m ∈ range (f (k + 1) - f k), g (f k + m)
    exact ⟨le.trans mono.2, ⟨fun k hk m hm => Ico_subset_Ico_right mono.2 (mem k hk m hm), fun m hm => mem_Ico.2 ⟨le_add_right le, Nat.add_lt_of_lt_sub' hm⟩⟩,
      by rw [sum_range_succ, ← e, ← sum_Ico_eq_sum_range, sum_Ico_consecutive g le mono.2]⟩

variable [Base] [Shape] [Kernel] {s a c n key acc : ℕ} {A G : ℕ → ℕ → ℕ → ℝ} {prev C B : ℕ → ℕ → ℕ}

def Shares (C B : ℕ → ℕ → ℕ) : Prop := ∀ key, B 0 key = initial 0 key ∧ ∀ n, ∃ acc, B (n + 1) key = addShare C key (n + 1) acc ∧ (acc ≤ MAX → acc = B n key)

theorem Shares.near (h : Shares C B) {w ε : ℕ → ℝ} (step : ∀ k < n, ∀ acc, addShare C key (k + 1) acc ≤ MAX → acc ≤ MAX ∧ |addShare C key (k + 1) acc - acc - w k| ≤ ε k)
    (fits : B n key ≤ MAX) : |B n key - initial 0 key - ∑ k ∈ range n, w k| ≤ ∑ k ∈ range n, ε k := by
  induction n with
  --> step : ∀ k < 0, ∀ (acc : ℕ), addShare C key (k + 1) acc ≤ 18446744073709551615 → acc ≤ 18446744073709551615 ∧ |↑(addShare C key (k + 1) acc) - ↑acc - w k| ≤ ε k
  --> fits : B 0 key ≤ 18446744073709551615
  --> ⊢ |↑(B 0 key) - ↑(initial 0 key) - ∑ k ∈ range 0, w k| ≤ ∑ k ∈ range 0, ε k
  | zero => simp only [(h key).1, sum_range_zero, sub_self, abs_zero, le_rfl]
  | succ n ih =>
    --> ih : (∀ k < n, ∀ (acc : ℕ), addShare C key (k + 1) acc ≤ 18446744073709551615 → acc ≤ 18446744073709551615 ∧ |↑(addShare C key (k + 1) acc) - ↑acc - w k| ≤ ε k) → B n key ≤ 18446744073709551615 → |↑(B n key) - ↑(initial 0 key) - ∑ k ∈ range n, w k| ≤ ∑ k ∈ range n, ε k
    --> step : ∀ k < n + 1, …;  fits : B (n + 1) key ≤ 18446744073709551615
    --> ⊢ |↑(B (n + 1) key) - ↑(initial 0 key) - ∑ k ∈ range (n + 1), w k| ≤ ∑ k ∈ range (n + 1), ε k
    obtain ⟨acc, e, old⟩ := (h key).2 n
    --> acc : ℕ;  e : B (n + 1) key = addShare C key (n + 1) acc
    --> old : acc ≤ 18446744073709551615 → acc = B n key
    rw [Nat.forall_lt_succ_right] at step
    --> step : (∀ m < n, ∀ (acc : ℕ), addShare C key (m + 1) acc ≤ 18446744073709551615 → acc ≤ 18446744073709551615 ∧ |↑(addShare C key (m + 1) acc) - ↑acc - w m| ≤ ε m) ∧ ∀ (acc : ℕ), addShare C key (n + 1) acc ≤ 18446744073709551615 → acc ≤ 18446744073709551615 ∧ |↑(addShare C key (n + 1) acc) - ↑acc - w n| ≤ ε n
    obtain ⟨fits, near⟩ := step.2 acc (e ▸ fits)
    --> fits : acc ≤ 18446744073709551615;  near : |↑(addShare C key (n + 1) acc) - ↑acc - w n| ≤ ε n
    obtain rfl := old fits
    --> e : B (n + 1) key = addShare C key (n + 1) (B n key)
    --> old : B n key ≤ 18446744073709551615 → B n key = B n key;  fits : B n key ≤ 18446744073709551615
    --> near : |↑(addShare C key (n + 1) (B n key)) - ↑(B n key) - w n| ≤ ε n
    rw [e, sum_range_succ, sum_range_succ]
    --> ⊢ |↑(addShare C key (n + 1) (B n key)) - ↑(initial 0 key) - (∑ x ∈ range n, w x + w n)| ≤ ∑ x ∈ range n, ε x + ε n
    exact close (abs_add_le' (ih step.1 fits) near)

variable [Base.Spec] [Shape.Spec] [Kernel.Spec]

theorem addShare_zero : addShare C key 0 acc = acc := if_pos ((job_eq ..).trans (if_pos (.inl ((width_eq 0).trans_le (Nat.zero_le _)))))

theorem _root_.Gram.Is.B0.shares (C B) (h : Is.B0 C B) : Shares C B := fun key => by
  --> ⊢ B 0 key = initial 0 key ∧ ∀ (n : ℕ), ∃ acc, B (n + 1) key = addShare C key (n + 1) acc ∧ (acc ≤ 18446744073709551615 → acc = B n key)
  have zero := (h 0 key).trans addShare_zero
  --> zero : B 0 key = initial 0 key
  refine ⟨zero, fun n => ⟨_, h .., fun fits => ?_⟩⟩
  --> n : ℕ;  fits : initial (n + 1) key ≤ 18446744073709551615  ⊢ initial (n + 1) key = B n key
  obtain ⟨le, e⟩ := unpoison (initial_eq ..) fits
  --> le : ¬1 < n + 1
  --> e : initial (n + 1) key = if key / 4096 % 4096 = key % 4096 then diagonal (key / 16777216) (Col (Col0 (key / 16777216) + key % 4096)) else 9223372036854775808
  rw [e, Nat.le_zero.1 (Nat.le_of_succ_le_succ (not_lt.1 le)), zero, initial_eq, if_neg (Nat.not_lt_zero 1)]

theorem _root_.Gram.Is.B1.shares (C B) (h : Is.B1 C B) : Shares C B := fun key => ⟨(h 0 key).trans addShare_zero, fun n => ⟨_, h .., fun _ => if_neg n.succ_ne_zero⟩⟩

theorem place_ok (hs : s < fnodes) (ha : a < Dim s) : okPlace s a = 1 := (checked (okStart_eq _) (okStart_all s hs)).2.2.2.2.1 a ha

theorem Col_Pos (hs : s < fnodes) (ha : a < Dim s) : pos(s, a) < Dim s ∧ Col (Col0 s + pos(s, a)) = a := (checked (okPlace_eq ..) (place_ok hs ha)).imp_right (·.1)

theorem pairKey_comm (s a c : ℕ) : pairKey s a c = pairKey s c a := by simp only [pairKey_eq, max_comm, min_comm]

theorem pairKey_parts (hs : s < fnodes) (ha : a < Dim s) (le : pos(s, c) ≤ pos(s, a)) :
    pairKey s a c / 𝟚^24 = s ∧ pairKey s a c / 4096 % 4096 = pos(s, a) ∧ pairKey s a c % 4096 = pos(s, c) := by
  have lt := (Col_Pos hs ha).1.trans_le (checked (okStart_eq _) (okStart_all s hs)).2.2.1
  --> lt : pos(s, a) < 4096
  have parts (x) {y} (h : y < 4096) : (x * 4096 + y) / 4096 = x ∧ (x * 4096 + y) % 4096 = y := (Nat.div_mod_unique (by norm_num)).2 ⟨by ring, h⟩
  simp only [← Nat.div_div_eq_div_mul _ 4096 4096, pairKey_eq, max_eq_left le, min_eq_right le, parts _ lt, parts _ (le.trans_lt lt), and_self]

theorem bundle (L : Layout s A) (hs : s < fnodes) (hC : Columns (Depth s) prev C) (hn : n < bundles s) {b K : ℕ} (hb : Bundle0 s + n = b)
    (S : ∀ m < slices(b), Source prev (src (Slice0 b + m)) (G m)) (psd : ∀ m < slices(b), K ≠ 0 → ∀ x, 0 ≤ form dim(b, m) (G m) x) (x : ℕ → ℝ) :
    ∃ W : ℕ → ℕ → ℝ, (∀ a c, W a c = W c a) ∧ (∀ a < Dim s, ∀ c, width (Bundle b) ≤ pos(s, a) → W a c = 0) ∧
      ∑ m ∈ range slices(b), form dim(b, m) (G m) (fun a => ∑ c ∈ range (Dim s), A (Slice0 b + m) a c * x c) ≤ (1 + (K : ℝ)⁻¹) * form (Dim s) W x ∧
      ∀ a < Dim s, ∀ c < Dim s, pos(s, c) ≤ pos(s, a) → ∀ acc, addShare C (pairKey s a c) (n + 1) acc ≤ MAX → acc ≤ MAX ∧
        |addShare C (pairKey s a c) (n + 1) acc - acc - 𝟚^58 * W a c| ≤ (if width (Bundle b) ≤ pos(s, a) then 0 else shareError (Bundle b) pos(s, a) pos(s, c) K : ℕ) := by
  have mem : b ∈ Ico (Bundle0 s) (Bundle0 s + bundles s) := hb ▸ mem_Ico.2 ⟨le_self_add, Nat.add_lt_add_left hn _⟩
  obtain ⟨tiled, ok⟩ := hb ▸ checked (okJobs_eq ..) (okJobs_all s hs n hn)
  --> tiled : tile = 2
  --> ok : ∀ i < width (Bundle b), okInfo (Bundle b / 4294967296 + i) = 1 ∧ n < Live (Col0 s + i)
  have support {c} (hc : c < Dim s) m hm a ha (h : A (Slice0 b + m) a c ≠ 0) := L.support b mem m hm a ha _ (Col_Pos hs hc).1 (by rwa [(Col_Pos hs hc).2])
  --> support : ∀ {c : ℕ}, c < Dim s → ∀ m < Slice0 (b + 1) - Slice0 b, ∀ a < dim(b, m), A (Slice0 b + m) a c ≠ 0 → pos(s, c) < width (Bundle b) ∧ m < Count (strip b pos(s, c))
  have (c) (hc : c < Dim s) (lt : pos(s, c) < width (Bundle b)) : ∃ row, Place s b pos(s, c) (fun m a => A (Slice0 b + m) a c) row := by
    have h := (L.column b mem _ lt).2
    --> h : Column s b pos(s, c) fun m a => A (Slice0 b + m) a (Col (Col0 s + pos(s, c)))
    rw [(Col_Pos hs hc).2] at h
    --> h : Column s b pos(s, c) fun m a => A (Slice0 b + m) a c
    choose! row rows using h.lanes
    --> row : ℕ → ℕ → ℕ
    --> rows : ∀ m < Count (strip b pos(s, c)), Lane s b m pos(s, c) (strip b pos(s, c) * 512 + m) (fun a => A (Slice0 b + m) a c) (row m)
    exact ⟨row, h, lt, (ok _ lt).1, rows, fun m hm a ha h => (support hc m hm a ha h).2⟩
  choose! row p using this
  --> row : ℕ → ℕ → ℕ → ℕ
  --> p : ∀ c < Dim s, pos(s, c) < width (Bundle b) → Place s b pos(s, c) (fun m a => A (Slice0 b + m) a c) (row c)
  let R (m c) := rounded b pos(s, c) (row c) m
  refine ⟨fun a c => ∑ m ∈ range slices(b), padded K dim(b, m) (G m) (R m a) ((A (Slice0 b + m) · a) - R m a) (R m c) ((A (Slice0 b + m) · c) - R m c),
    fun a c => sum_congr rfl fun m hm => (S m (mem_range.1 hm)).1.padded_comm .., (and_iff_left_of_imp fun zero => ⟨?_, fun a ha c hc le acc fits => ?_⟩).2 ?_⟩
  --> ⊢ ∀ a < Dim s, ∀ (c : ℕ), width (Bundle b) ≤ pos(s, a) → (fun a c => ∑ m ∈ range (Slice0 (b + 1) - Slice0 b), padded K dim(b, m) (G m) (R m a) ((fun x => A (Slice0 b + m) x a) - R m a) (R m c) ((fun x => A (Slice0 b + m) x c) - R m c)) a c = 0
  · refine fun a ha c le => sum_eq_zero fun m hm => ?_
    --> a : ℕ;  ha : a < Dim s;  c : ℕ;  le : width (Bundle b) ≤ pos(s, a);  m : ℕ
    --> hm : m ∈ range (Slice0 (b + 1) - Slice0 b)
    --> ⊢ padded K dim(b, m) (G m) (R m a) ((fun x => A (Slice0 b + m) x a) - R m a) (R m c) ((fun x => A (Slice0 b + m) x c) - R m c) = 0
    have zero {u : ℕ → ℝ} (h : ∀ k < dim(b, m), u k = 0) (v) : bil dim(b, m) (G m) u v = 0 :=
      sum_eq_zero fun k hk => sum_eq_zero fun _ _ => by rw [h k (mem_range.1 hk), zero_mul, mul_zero]
    have : R m a = 0 := funext fun _ => if_neg (le.not_gt ·.1)
    simp only [padded, this, sub_zero, zero (u := 0) fun _ _ => rfl, zero fun k hk => not_imp_comm.1 (support ha m (mem_range.1 hm) k hk) (le.not_gt ·.1), mul_zero, add_zero, ite_self]
  --> zero : ∀ a < Dim s, ∀ (c : ℕ), width (Bundle b) ≤ pos(s, a) → (fun a c => ∑ m ∈ range (Slice0 (b + 1) - Slice0 b), padded K dim(b, m) (G m) (R m a) ((fun x => A (Slice0 b + m) x a) - R m a) (R m c) ((fun x => A (Slice0 b + m) x c) - R m c)) a c = 0
  --> ⊢ … ≤ (1 + (↑K)⁻¹) * form (Dim s) (fun a c => ∑ m ∈ range (Slice0 (b + 1) - Slice0 b), padded K dim(b, m) (G m) (R m a) ((fun x => A (Slice0 b + m) x a) - R m a) (R m c) ((fun x => A (Slice0 b + m) x c) - R m c)) x
  · rw [form_sum, mul_sum]
    --> ⊢ … ≤ ∑ i ∈ range (Slice0 (b + 1) - Slice0 b), (1 + (↑K)⁻¹) * form (Dim s) (fun a c => padded K dim(b, i) (G i) (R i a) ((fun x => A (Slice0 b + i) x a) - R i a) (R i c) ((fun x => A (Slice0 b + i) x c) - R i c)) x
    exact sum_le_sum fun m hm => le_form_padded (psd m (mem_range.1 hm)) _ (fun c a => A (Slice0 b + m) a c) (R m) x
  --> zero : ∀ a < Dim s, ∀ (c : ℕ), width (Bundle b) ≤ pos(s, a) → (fun a c => ∑ m ∈ range (Slice0 (b + 1) - Slice0 b), padded K dim(b, m) (G m) (R m a) ((fun x => A (Slice0 b + m) x a) - R m a) (R m c) ((fun x => A (Slice0 b + m) x c) - R m c)) a c = 0
  --> a : ℕ;  ha : a < Dim s;  c : ℕ;  hc : c < Dim s;  le : pos(s, c) ≤ pos(s, a);  acc : ℕ
  --> fits : addShare C (pairKey s a c) (n + 1) acc ≤ 18446744073709551615
  --> ⊢ acc ≤ 18446744073709551615 ∧ |… - 288230376151711744 * (fun a c => ∑ m ∈ range (Slice0 (b + 1) - Slice0 b), padded K dim(b, m) (G m) (R m a) ((fun x => A (Slice0 b + m) x a) - R m a) (R m c) ((fun x => A (Slice0 b + m) x c) - R m c)) a c| ≤ …
  · obtain ⟨node, bra, ket⟩ := pairKey_parts hs ha le
    --> node : pairKey s a c / 16777216 = s;  bra : pairKey s a c / 4096 % 4096 = pos(s, a)
    --> ket : pairKey s a c % 4096 = pos(s, c)
    have J : Job (pairKey s a c) (n + 1) b _ _ := ⟨n.succ_ne_zero, by rw [nthBundle_eq, node, Nat.add_sub_cancel, hb], bra, ket⟩
    --> J : Job (pairKey s a c) (n + 1) b pos(s, a) pos(s, c)
    split_ifs with lt
    --> lt : width (Bundle b) ≤ pos(s, a)  ⊢ acc ≤ 18446744073709551615 ∧ … ≤ ↑0
    · rw [addShare, if_pos (J.job_eq.trans (if_pos (.inl lt)))] at fits ⊢
      --> fits : acc ≤ 18446744073709551615  ⊢ acc ≤ 18446744073709551615 ∧ |↑acc - ↑acc - …| ≤ ↑0
      exact ⟨fits, by rw [zero a ha c lt]; /-> ⊢ |↑acc - ↑acc - 288230376151711744 * 0| ≤ ↑0 -/ norm_num⟩
    --> lt : ¬width (Bundle b) ≤ pos(s, a)
    --> ⊢ acc ≤ 18446744073709551615 ∧ … ≤ ↑(shareError (Bundle b) pos(s, a) pos(s, c) K)
    have q := p c hc (le.trans_lt (not_le.1 lt))
    --> q : Place s b pos(s, c) (fun m a => A (Slice0 b + m) a c) (row c)
    have p := p a ha (not_le.1 lt)
    --> p : Place s b pos(s, a) (fun m a_1 => A (Slice0 b + m) a_1 a) (row a)
    refine (J.near p q le (fun _ _ => by rw [xWord_eq, tiled]) hC S fits).imp_right fun near => ?_
    --> near : |↑(addShare C (pairKey s a c) (n + 1) acc) - ↑acc - 288230376151711744 * ∑ m ∈ range (Slice0 (b + 1) - Slice0 b), bil dim(b, m) (G m) (rounded b pos(s, a) (row a) m) (rounded b pos(s, c) (row c) m)| ≤ scale (strip b pos(s, a)) * scale (strip b pos(s, c)) / 1024 * productError b pos(s, a) pos(s, c) + 1
    --> ⊢ |↑(addShare C (pairKey s a c) (n + 1) acc) - ↑acc - 288230376151711744 * (fun a c => ∑ m ∈ range (Slice0 (b + 1) - Slice0 b), padded K dim(b, m) (G m) (R m a) ((fun x => A (Slice0 b + m) x a) - R m a) (R m c) ((fun x => A (Slice0 b + m) x c) - R m c)) a c| ≤ ↑(shareError (Bundle b) pos(s, a) pos(s, c) K)
    exact close (abs_add_le' near (abs_smul_le (by norm_num) (p.sizes.near q.sizes (fun m hm => (S m hm).1) K))) (by rw [mul_sub, sub_add_sub_cancel]) (le_shareError p.ok q.ok K)

theorem total_near (h : okGram (total key acc) = 1) : acc ≤ MAX ∧ |𝟚^58 * ent (total key acc) / (1 + (Margin (key / 𝟚^24) : ℝ)⁻¹) - (acc - 𝟚^63)| ≤ 1 := by
  obtain ⟨pos, lt⟩ := checked (okGram_eq _) h
  --> pos : 0 < total key acc;  lt : total key acc < 4611686018427387904
  simp only [total_eq] at pos lt ⊢
  --> pos : 0 < 8 * (acc + acc / Margin (key / 16777216) - (31 * 288230376151711744 + 9223372036854775808 / Margin (key / 16777216)))
  --> lt : 8 * (acc + acc / Margin (key / 16777216) - (31 * 288230376151711744 + 9223372036854775808 / Margin (key / 16777216))) < 4611686018427387904
  --> ⊢ acc ≤ 18446744073709551615 ∧ |288230376151711744 * ent (8 * (acc + acc / Margin (key / 16777216) - (31 * 288230376151711744 + 9223372036854775808 / Margin (key / 16777216)))) / … - (↑acc - 9223372036854775808)| ≤ 1
  generalize Margin _ = K, e : 31 * 𝟚^58 = c at pos lt ⊢
  --> K c : ℕ;  e : 31 * 288230376151711744 = c
  --> pos : 0 < 8 * (acc + acc / K - (c + 9223372036854775808 / K))
  --> lt : 8 * (acc + acc / K - (c + 9223372036854775808 / K)) < 4611686018427387904
  --> ⊢ acc ≤ 18446744073709551615 ∧ |288230376151711744 * ent (8 * (acc + acc / K - (c + 9223372036854775808 / K))) / (1 + (↑K)⁻¹) - (↑acc - 9223372036854775808)| ≤ 1
  have le := (Nat.lt_of_sub_pos (Nat.pos_of_mul_pos_left pos)).le
  --> le : c + 9223372036854775808 / K ≤ acc + acc / K
  have K0 : 0 ≤ (K : ℝ)⁻¹ := by positivity
  have K1 := one_pos.trans_le (le_add_of_nonneg_right K0)
  --> K1 : 0 < 1 + (↑K)⁻¹
  refine ⟨(le_total acc 𝟚^63).elim (·.trans (by norm_num)) fun h => Nat.le_of_mul_le_mul_left (c := 8) ?_ (by norm_num), ?_⟩
  --> h : 9223372036854775808 ≤ acc  ⊢ 8 * acc ≤ 8 * 18446744073709551615
  · linear_combination lt + 8 * ((Nat.sub_add_cancel le).ge + Nat.div_le_div_right (c := K) h + e.ge)
  --> ⊢ |288230376151711744 * ent (8 * (acc + acc / K - (c + 9223372036854775808 / K))) / (1 + (↑K)⁻¹) - (↑acc - 9223372036854775808)| ≤ 1
  rw [div_sub' K1.ne', abs_div, abs_of_pos K1, div_le_one K1, ent, Nat.cast_mul, Nat.cast_sub le, Nat.cast_add, Nat.cast_add, ← e, Nat.cast_mul]
  --> ⊢ |288230376151711744 * (↑8 * (↑acc + ↑(acc / K) - (↑31 * ↑288230376151711744 + ↑(9223372036854775808 / K))) / 2305843009213693952 - 1) - (1 + (↑K)⁻¹) * (↑acc - 9223372036854775808)| ≤ 1 + (↑K)⁻¹
  exact close (div_sub_div acc 𝟚^63 K) (le := le_add_of_nonneg_right K0)

theorem le_diagonal (hs : s < fnodes) (ha : a < Dim s) : (if a = 0 then 𝟚^54 * (fstart 0 s - 1 : ℝ) else 0) ≤
    diagonal s a - 𝟚^63 - ∑ c ∈ range (Dim s), pairError (pairKey s a c) * (pw (weight (Col0 s + c)) / pw (weight (Col0 s + a))) := by
  have := sum_le_sum fun c (_ : c ∈ range (Dim s)) => (shift_near (pairError (pairKey s a c)) (weight (Col0 s + c)) (weight (Col0 s + a))).2
  --> this : ∑ i ∈ range (Dim s), ↑(pairError (pairKey s a i)) * pw (↑(weight (Col0 s + i)) - ↑(weight (Col0 s + a))) ≤ ∑ i ∈ range (Dim s), (↑(shift (pairError (pairKey s a i)) (weight (Col0 s + i)) (weight (Col0 s + a))) + 1)
  simp only [diagonal_eq, Inflate_eq, (checked (okPlace_eq ..) (place_ok hs ha)).2.2.2.2.1, Nat.add_sub_cancel_left, inflate_eq, Nat.cast_add, Nat.cast_mul, Nat.cast_sum, Nat.cast_one, ← pw_sub]
  --> ⊢ … ≤ ∑ x ∈ range (Dim s), (↑(shift (pairError (pairKey s a x)) (weight (Col0 s + x)) (weight (Col0 s + a))) + 1) + (↑511 + ↑(if a = 0 then fstart 0 s else 1)) * ↑18014398509481984 - 9223372036854775808 - ∑ x ∈ range (Dim s), ↑(pairError (pairKey s a x)) * pw (↑(weight (Col0 s + x)) - ↑(weight (Col0 s + a)))
  split_ifs <;> linear_combination this

theorem node {H : ℕ → ℕ → ℝ} (L : Layout s A) (hs : s < fnodes) (hC : Columns (Depth s) prev C) (hB : Shares C B)
    (S : ∀ y ∈ slicesOf s, Source prev (src y) (G (src y))) (psd : ∀ y ∈ slicesOf s, Margin s ≠ 0 → ∀ x, 0 ≤ form (Dim (src y)) (G (src y)) x)
    (entry : ∀ a < Dim s, ∀ c < Dim s, letI v := total (pairKey s a c) (B (jobs (pairKey s a c)) (pairKey s a c)); okGram v = 1 ∧ H a c = ent v) (x : ℕ → ℝ) :
    (fstart 0 s - 1) / 16 * x 0 ^ 2 + ∑ y ∈ slicesOf s, form (Dim (src y)) (G (src y)) (fun a => ∑ c ∈ range (Dim s), A y a c * x c) ≤ form (Dim s) H x := by
  obtain ⟨-, mem, sum⟩ := sum_parts (f := fun n => Slice0 (Bundle0 s + n)) L.mono fun y => form (Dim (src y)) (G (src y)) fun a => ∑ c ∈ range (Dim s), A y a c * x c
  --> mem : ∀ k < bundles s, ∀ m < Slice0 (Bundle0 s + (k + 1)) - Slice0 (Bundle0 s + k), Slice0 (Bundle0 s + k) + m ∈ Ico (Slice0 (Bundle0 s + 0)) (Slice0 (Bundle0 s + bundles s))
  --> sum : (∑ y ∈ Ico (Slice0 (Bundle0 s + 0)) (Slice0 (Bundle0 s + bundles s)), form (Dim (src y)) (G (src y)) fun a => ∑ c ∈ range (Dim s), A y a c * x c) = ∑ k ∈ range (bundles s), ∑ m ∈ range (Slice0 (Bundle0 s + (k + 1)) - Slice0 (Bundle0 s + k)), form dim(Bundle0 s + k, m) (G (src (Slice0 (Bundle0 s + k) + m))) fun a => ∑ c ∈ range (Dim s), A (Slice0 (Bundle0 s + k) + m) a c * x c
  simp only [add_zero, L.first, L.last, ← add_assoc] at mem sum
  --> mem : ∀ k < bundles s, ∀ m < Slice0 (Bundle0 s + k + 1) - Slice0 (Bundle0 s + k), Slice0 (Bundle0 s + k) + m ∈ Ico (Raw0 s) (Raw0 (s + 1))
  --> sum : (∑ x_1 ∈ Ico (Raw0 s) (Raw0 (s + 1)), form (Dim (src x_1)) (G (src x_1)) fun a => ∑ c ∈ range (Dim s), A x_1 a c * x c) = ∑ x_1 ∈ range (bundles s), ∑ x_2 ∈ range (Slice0 (Bundle0 s + x_1 + 1) - Slice0 (Bundle0 s + x_1)), form dim(Bundle0 s + x_1, x_2) (G (src (Slice0 (Bundle0 s + x_1) + x_2))) fun a => ∑ c ∈ range (Dim s), A (Slice0 (Bundle0 s + x_1) + x_2) a c * x c
  choose! W comm zero le near using fun n hn => bundle L hs hC hn rfl (fun m hm => S _ (mem n hn m hm)) (fun m hm => psd _ (mem n hn m hm)) x
  --> W : ℕ → ℕ → ℕ → ℝ;  comm : ∀ n < bundles s, ∀ (a c : ℕ), W n a c = W n c a
  --> zero : ∀ n < bundles s, ∀ a < Dim s, ∀ (c : ℕ), width (Bundle (Bundle0 s + n)) ≤ pos(s, a) → W n a c = 0
  --> le : ∀ n < bundles s, (∑ m ∈ range (Slice0 (Bundle0 s + n + 1) - Slice0 (Bundle0 s + n)), form dim(Bundle0 s + n, m) (G (src (Slice0 (Bundle0 s + n) + m))) fun a => ∑ c ∈ range (Dim s), A (Slice0 (Bundle0 s + n) + m) a c * x c) ≤ (1 + (↑(Margin s))⁻¹) * form (Dim s) (W n) x
  --> near : ∀ n < bundles s, ∀ a < Dim s, ∀ c < Dim s, pos(s, c) ≤ pos(s, a) → ∀ (acc : ℕ), addShare C (pairKey s a c) (n + 1) acc ≤ 18446744073709551615 → acc ≤ 18446744073709551615 ∧ |↑(addShare C (pairKey s a c) (n + 1) acc) - ↑acc - 288230376151711744 * W n a c| ≤ ↑(if width (Bundle (Bundle0 s + n)) ≤ pos(s, a) then 0 else shareError (Bundle (Bundle0 s + n)) pos(s, a) pos(s, c) (Margin s))
  have le := sum.trans_le (sum_le_sum fun n hn => le n (mem_range.1 hn))
  --> le : (∑ x_1 ∈ Ico (Raw0 s) (Raw0 (s + 1)), form (Dim (src x_1)) (G (src x_1)) fun a => ∑ c ∈ range (Dim s), A x_1 a c * x c) ≤ ∑ i ∈ range (bundles s), (1 + (↑(Margin s))⁻¹) * form (Dim s) (W i) x
  have K0 : 0 ≤ (Margin s : ℝ)⁻¹ := by positivity
  have main := (sum_le_sum fun a ha => mul_le_mul_of_nonneg_right (le_diagonal hs (mem_range.1 ha)) (sq_nonneg (x a))).trans <|
    schur (D := fun a c => 𝟚^58 / (1 + (Margin s : ℝ)⁻¹) * H a c - 𝟚^58 * ∑ n ∈ range (bundles s), W n a c) (err := fun a c => pairError (pairKey s a c))
      (fun a => pw (weight (Col0 s + a))) (diagonal s · - 𝟚^63) x (fun _ => pw_pos _) (fun _ _ _ _ => by rw [pairKey_comm]) fun a ha c hc => ?_
  --> main : ∑ i ∈ range (Dim s), (if i = 0 then 18014398509481984 * (↑(fstart 0 s) - 1) else 0) * x i ^ 2 ≤ form (Dim s) (fun a c => 288230376151711744 / (1 + (↑(Margin s))⁻¹) * H a c - 288230376151711744 * ∑ n ∈ range (bundles s), W n a c) x
  · obtain ⟨start, -, -, positive, -⟩ := checked (okStart_eq _) (okStart_all s hs)
    --> start : fstart 0 s = 1 ∨ 0 < Dim s ∧ Key (Col0 s) = 269484032
    --> positive : Margin s = 0 ∨ 0 < fstart 0 s
    have first : 0 ≤ (Margin s : ℝ)⁻¹ * (fstart 0 s - 1) := positive.elim (by simp [·]) fun h => mul_nonneg K0 (sub_nonneg.2 (Nat.one_le_cast.2 h))
    simp only [form, sub_mul, mul_assoc, sum_sub_distrib, ← mul_sum, ite_mul, zero_mul, sum_ite_eq'] at main
    --> main : (if 0 ∈ range (Dim s) then 18014398509481984 * (↑(fstart 0 s) * x 0 ^ 2 - 1 * x 0 ^ 2) else 0) ≤ … * ∑ i ∈ range (Dim s), ∑ i_1 ∈ range (Dim s), H i i_1 * (x i * x i_1) - 288230376151711744 * ∑ i ∈ range (Dim s), ∑ i_1 ∈ range (Dim s), (∑ n ∈ range (bundles s), W n i i_1) * (x i * x i_1)
    rw [← form, ← form, ite_eq_left_iff.2 fun h => by simp [start.resolve_right (h <| mem_range.2 ·.1)], le_sub_iff_add_le, div_mul_eq_mul_div, le_div_iff₀ (by positivity)] at main
    --> main : (… + 288230376151711744 * form (Dim s) (fun i i_1 => ∑ n ∈ range (bundles s), W n i i_1) x) * (1 + (↑(Margin s))⁻¹) ≤ 288230376151711744 * form (Dim s) H x
    rw [← mul_sum, ← form_sum, ← slicesOf] at le
    --> le : (∑ x_1 ∈ slicesOf s, …) ≤ (1 + (↑(Margin s))⁻¹) * form (Dim s) (fun a b => ∑ m ∈ range (bundles s), W m a b) x
    linear_combination le + main / 𝟚^58 + x 0 ^ 2 / 16 * first
  --> a : ℕ;  ha : a < Dim s;  c : ℕ;  hc : c < Dim s
  --> ⊢ |288230376151711744 / (1 + (↑(Margin s))⁻¹) * H a c - 288230376151711744 * ∑ n ∈ range (bundles s), W n a c - if a = c then ↑(diagonal s a) - 9223372036854775808 else 0| ≤ ↑(pairError (pairKey s a c))
  wlog order : pos(s, c) ≤ pos(s, a) generalizing a c
  --> this : ∀ a < Dim s, ∀ c < Dim s, pos(s, c) ≤ pos(s, a) → |288230376151711744 / (1 + (↑(Margin s))⁻¹) * H a c - 288230376151711744 * ∑ n ∈ range (bundles s), W n a c - if a = c then ↑(diagonal s a) - 9223372036854775808 else 0| ≤ ↑(pairError (pairKey s a c))
  --> order : ¬pos(s, c) ≤ pos(s, a)
  · have ne : a ≠ c := fun e => order (e ▸ le_rfl)
    simpa only [if_neg ne, if_neg ne.symm, (entry a ha c hc).2, (entry c hc a ha).2, pairKey_comm s c a, sum_congr rfl fun n hn => comm n (mem_range.1 hn) c a]
      using this c hc a ha (le_of_not_ge order)
  --> order : pos(s, c) ≤ pos(s, a)
  obtain ⟨node, bra, ket⟩ := pairKey_parts hs ha order
  --> node : pairKey s a c / 16777216 = s;  bra : pairKey s a c / 4096 % 4096 = pos(s, a)
  --> ket : pairKey s a c % 4096 = pos(s, c)
  obtain ⟨fits, outer⟩ := total_near (entry a ha c hc).1
  --> fits : B (jobs (pairKey s a c)) (pairKey s a c) ≤ 18446744073709551615
  --> outer : |288230376151711744 * ent (total (pairKey s a c) (B (jobs (pairKey s a c)) (pairKey s a c))) / (1 + (↑(Margin (pairKey s a c / 16777216)))⁻¹) - (↑(B (jobs (pairKey s a c)) (pairKey s a c)) - 9223372036854775808)| ≤ 1
  have live := (checked (okPlace_eq ..) (place_ok hs (Col_Pos hs ha).1)).2.2.2.2.2.1
  --> live : Live (Col0 s + pos(s, a)) ≤ bundles s
  simp only [(entry a ha c hc).2, pairError_eq, jobs_eq, node, bra, ket, Nat.cast_add, Nat.cast_sum] at fits outer ⊢
  --> fits : B (Live (Col0 s + pos(s, a))) (pairKey s a c) ≤ 18446744073709551615
  --> outer : |288230376151711744 * ent (total (pairKey s a c) (B (Live (Col0 s + pos(s, a))) (pairKey s a c))) / (1 + (↑(Margin s))⁻¹) - (↑(B (Live (Col0 s + pos(s, a))) (pairKey s a c)) - 9223372036854775808)| ≤ 1
  --> ⊢ |… * ent (total (pairKey s a c) (B (Live (Col0 s + pos(s, a))) (pairKey s a c))) - … - …| ≤ ∑ x ∈ range (Live (Col0 s + pos(s, a))), ↑(if width (Bundle (Bundle0 s + x)) ≤ pos(s, a) then 0 else shareError (Bundle (Bundle0 s + x)) pos(s, a) pos(s, c) (Margin s)) + ↑1
  have inner := hB.near (fun n hn => near n (hn.trans_le live) a ha c hc order) fits
  --> inner : |↑(B (Live (Col0 s + pos(s, a))) (pairKey s a c)) - ↑(initial 0 (pairKey s a c)) - ∑ k ∈ range (Live (Col0 s + pos(s, a))), 288230376151711744 * W k a c| ≤ ∑ k ∈ range (Live (Col0 s + pos(s, a))), ↑(if width (Bundle (Bundle0 s + k)) ≤ pos(s, a) then 0 else shareError (Bundle (Bundle0 s + k)) pos(s, a) pos(s, c) (Margin s))
  have same : pos(s, a) = pos(s, c) ↔ a = c := ⟨fun e => by rw [← (Col_Pos hs ha).2, e, (Col_Pos hs hc).2], (· ▸ rfl)⟩
  simp only [initial_eq, Nat.not_lt_zero, ↓reduceIte, node, bra, ket, same, (Col_Pos hs hc).2, ← mul_sum] at inner
  --> inner : |… - ↑(if a = c then diagonal s c else 9223372036854775808) - 288230376151711744 * ∑ i ∈ range (Live (Col0 s + pos(s, a))), W i a c| ≤ …
  rw [← sum_subset (range_mono live) fun n hn dead => zero n (mem_range.1 hn) a ha c
    (not_lt.1 fun lt => dead (mem_range.2 ((checked (okJobs_eq ..) (okJobs_all s hs n (mem_range.1 hn))).2 _ lt).2))]
  --> ⊢ |… - 288230376151711744 * ∑ x ∈ range (Live (Col0 s + pos(s, a))), W x a c - …| ≤ …
  refine close (abs_add_le' outer inner) ?_
  --> ⊢ (… - …) = 288230376151711744 * ent (total (pairKey s a c) (B (Live (Col0 s + pos(s, a))) (pairKey s a c))) / (1 + (↑(Margin s))⁻¹) - (↑(B (Live (Col0 s + pos(s, a))) (pairKey s a c)) - 9223372036854775808) + (↑(B (Live (Col0 s + pos(s, a))) (pairKey s a c)) - ↑(if a = c then diagonal s c else 9223372036854775808) - 288230376151711744 * ∑ i ∈ range (Live (Col0 s + pos(s, a))), W i a c)
  split_ifs with e
  --> e : a = c
  --> ⊢ … - (↑(diagonal s a) - 9223372036854775808) = … + (… - ↑(diagonal s c) - 288230376151711744 * ∑ x ∈ range (Live (Col0 s + pos(s, a))), W x a c)
  · rw [e]; ring
  --> e : ¬a = c
  --> ⊢ … - 0 = … + (… - ↑9223372036854775808 - 288230376151711744 * ∑ x ∈ range (Live (Col0 s + pos(s, a))), W x a c)
  · ring

end Gram.Kernel
end

section -- Gram.Hint
namespace Gram

theorem hint (p : Prop) [Decidable (0 = 1 ∧ p)] (a b : ℕ) : (if 0 = 1 ∧ p then a else b) = b := if_neg nofun

open Lean.Parser.Tactic in
/-- Rewrites with equations of the program, and removes its inlining hints. -/
scoped macro "expand " "[" xs:simpLemma,* "]" l:(location)? : tactic =>
  `(tactic| set_option linter.unusedSimpArgs false in simp only [↓hint, $xs,*] $(l)?)

end Gram
end

section -- Gram.Cover
/-! A given matrix `g` dominates the computed one `k`, since `g - k - K Kᵀ / 16` is diagonally dominant for some `K`. -/

open Finset

namespace Gram.Kernel

open Base Shape

variable [Base] [Shape] [Kernel] {s a c : ℕ} {g k : ℕ → ℕ → ℕ}

def Given (s : ℕ) (g k : ℕ → ℕ → ℕ) : Prop := ∃ K, Is.Covered (fun _ => g) (fun _ => k) s K

def triangle (K : ℕ → ℕ) (a i : ℕ) : ℕ := K (tri a % 𝟚^32 + i % 𝟚^32)

def raisedBy (K : ℕ → ℕ) (k : ℕ → ℕ → ℕ) (a c : ℕ) : ℕ :=
  raised (k (max a c) (min a c)) (∑ i ∈ range (min a c + 1), multiply (triangle K (max a c) i) (triangle K (min a c) i)) (min a c + 1)

theorem raisedBy_comm (K k a c) : raisedBy K k a c = raisedBy K k c a := by rw [raisedBy, raisedBy, max_comm, min_comm]

noncomputable def factor (K : ℕ → ℕ) (a i : ℕ) : ℝ := if i ≤ a then ent (triangle K a i % 𝟚^62) else 0

variable [Base.Spec] [Shape.Spec] [Kernel.Spec]

theorem Given.rows (h : Given s g k) : ∃ K, ∀ a < Dim s, (∀ c < Dim s, g a c = g c a ∧ okGram (k a c) = 1 ∧ 0 < raisedBy K k a c) ∧
    raisedBy K k a a + ∑ c ∈ range (Dim s), cover s a c (g a c) (raisedBy K k a c) ≤ g a a := h.imp fun K h a ha => by
  --> ⊢ (∀ c < Dim s, g a c = g c a ∧ okGram (k a c) = 1 ∧ 0 < raisedBy K k a c) ∧ raisedBy K k a a + ∑ c ∈ range (Dim s), cover s a c (g a c) (raisedBy K k a c) ≤ g a a
  have h := checked rfl h a ha
  simp only [min_le_max, le_refl, if_true] at h
  exact ⟨fun c hc => checked (okGiven_eq ..) (h.1 c hc), by rw [raisedBy, max_self, min_self]; /-> ⊢ raised (k a a) (∑ i ∈ range (a + 1), multiply (triangle K a i) (triangle K a i)) (a + 1) + … ≤ g a a -/ exact h.2⟩

theorem Given.ok (h : Given s g k) (ha : a < Dim s) (hc : c < Dim s) : g a c = g c a ∧ okGram (k a c) = 1 :=
  h.rows.elim fun _ h => ((h a ha).1 c hc).imp_right And.left

theorem multiply_near (x y : ℕ) : |multiply x y - 𝟚^53 - 𝟚^53 * (ent (x % 𝟚^62) * ent (y % 𝟚^62))| ≤ 5 / 8 := by
  have unit (x : ℕ) : |ent (x % 𝟚^62)| ≤ 1 := by
    have lt : x % 𝟚^62 < 𝟚^62 := Nat.mod_lt _ (by norm_num)
    rw [ent]
    --> ⊢ |↑(x % 4611686018427387904) / 2305843009213693952 - 1| ≤ 1
    exact abs_le.2 ⟨by linear_combination real_le (x % 𝟚^62).zero_le / 𝟚^61, by linear_combination real_le lt.le / 𝟚^61⟩
  have low := neg_le_of_abs_le (abs_mul_le (unit x) (unit y))
  --> low : -(1 * 1) ≤ ent (x % 4611686018427387904) * ent (y % 4611686018427387904)
  simp only [multiply_eq, ent] at low ⊢
  --> low : -(1 * 1) ≤ (↑(x % 4611686018427387904) / 2305843009213693952 - 1) * (↑(y % 4611686018427387904) / 2305843009213693952 - 1)
  --> ⊢ |↑((576460752303423506 + mulhi (x % 4611686018427387904) (y % 4611686018427387904) - (x % 4611686018427387904 + y % 4611686018427387904) / 8) / 32) - 9007199254740992 - 9007199254740992 * ((↑(x % 4611686018427387904) / 2305843009213693952 - 1) * (↑(y % 4611686018427387904) / 2305843009213693952 - 1))| ≤ 5 / 8
  generalize x % 𝟚^62 = x, y % 𝟚^62 = y at low ⊢
  --> low : -(1 * 1) ≤ (↑x / 2305843009213693952 - 1) * (↑y / 2305843009213693952 - 1)
  --> ⊢ |↑((576460752303423506 + mulhi x y - (x + y) / 8) / 32) - 9007199254740992 - 9007199254740992 * ((↑x / 2305843009213693952 - 1) * (↑y / 2305843009213693952 - 1))| ≤ 5 / 8
  obtain ⟨m1, m2⟩ := mulhi_near x y
  --> m1 : ↑(mulhi x y) ≤ ↑x * ↑y / 18446744073709551616
  --> m2 : ↑x * ↑y / 18446744073709551616 ≤ ↑(mulhi x y) + 3
  obtain ⟨h1, h2⟩ := div_near (x + y) (b := 8) (by norm_num)
  --> h1 : ↑8 * ↑((x + y) / 8) ≤ ↑(x + y);  h2 : ↑(x + y) + 1 ≤ ↑8 * (↑((x + y) / 8) + 1)
  obtain ⟨d1, d2⟩ := div_near (576460752303423506 + mulhi x y - (x + y) / 8) (b := 32) (by norm_num)
  --> d1 : ↑32 * ↑((576460752303423506 + mulhi x y - (x + y) / 8) / 32) ≤ ↑(576460752303423506 + mulhi x y - (x + y) / 8)
  --> d2 : ↑(576460752303423506 + mulhi x y - (x + y) / 8) + 1 ≤ ↑32 * (↑((576460752303423506 + mulhi x y - (x + y) / 8) / 32) + 1)
  rw [Nat.cast_add] at h1 h2
  --> h1 : ↑8 * ↑((x + y) / 8) ≤ ↑x + ↑y;  h2 : ↑x + ↑y + 1 ≤ ↑8 * (↑((x + y) / 8) + 1)
  rw [Nat.cast_sub ((Nat.cast_le (α := ℝ)).1 (by rw [Nat.cast_add]; linear_combination h1 / 8 + m2 + 𝟚^58 * low)), Nat.cast_add] at d1 d2
  --> d1 : … ≤ ↑576460752303423506 + ↑(mulhi x y) - ↑((x + y) / 8)
  --> d2 : ↑576460752303423506 + ↑(mulhi x y) - ↑((x + y) / 8) + 1 ≤ …
  exact abs_le.2 ⟨by linear_combination (d2 + m2 + h1 / 8) / 32, by linear_combination (d1 + m1 + h2 / 8) / 32⟩

theorem raised_cast {w dot n : ℕ} (hw : w < 𝟚^62) (h : 0 < raised w dot n) : (raised w dot n : ℝ) = w + 16 * (dot - n * 𝟚^53) := by
  rw [raised_eq] at h ⊢
  --> h : 0 < 16 * (288230376151711744 + dot - 9007199254740992 * n) - (4611686018427387904 - w)
  --> ⊢ ↑(16 * (288230376151711744 + dot - 9007199254740992 * n) - (4611686018427387904 - w)) = …
  have inner : 𝟚^53 * n ≤ 𝟚^58 + dot := le_of_not_ge fun le => h.ne' (by rw [Nat.sub_eq_zero_of_le le, mul_zero, Nat.zero_sub])
  simp only [Nat.cast_sub (Nat.lt_of_sub_pos h).le, Nat.cast_sub inner, Nat.cast_sub hw.le, Nat.cast_add, Nat.cast_mul]
  --> ⊢ ↑16 * (↑288230376151711744 + ↑dot - ↑9007199254740992 * ↑n) - (↑4611686018427387904 - ↑w) = …
  ring

theorem raisedBy_near (K : ℕ → ℕ) (le : c ≤ a) (hc : c < Dim s) (h : okGram (k a c) = 1 ∧ 0 < raisedBy K k a c) :
    |raisedBy K k a c - (k a c + 𝟚^57 * ∑ i ∈ range (Dim s), factor K a i * factor K c i)| ≤ 10 * ((min a c : ℕ) + 1) := by
  have near := abs_sum_le (n := c + 1) fun i _ => multiply_near (triangle K a i) (triangle K c i)
  --> near : |∑ k ∈ range (c + 1), (↑(multiply (triangle K a k) (triangle K c k)) - 9007199254740992 - 9007199254740992 * (ent (triangle K a k % 4611686018427387904) * ent (triangle K c k % 4611686018427387904)))| ≤ ∑ k ∈ range (c + 1), 5 / 8
  have e : ∑ i ∈ range (c + 1), ent (triangle K a i % 𝟚^62) * ent (triangle K c i % 𝟚^62) = ∑ i ∈ range (Dim s), factor K a i * factor K c i :=
    sum_subset_zero_on_sdiff (range_subset_range.2 hc) (fun i hi => mul_eq_zero_of_right _ (if_neg (mt mem_range_succ_iff.2 (mem_sdiff.1 hi).2)))
      fun i hi => by rw [factor, factor, if_pos (mem_range_succ_iff.1 hi), if_pos ((mem_range_succ_iff.1 hi).trans le)]
  rw [sum_sub_distrib, sum_sub_distrib, ← mul_sum, e, sum_const, card_range, nsmul_eq_mul, sum_const, card_range, nsmul_eq_mul, abs_le, Nat.cast_succ c] at near
  --> near : -((↑c + 1) * (5 / 8)) ≤ ∑ x ∈ range (c + 1), ↑(multiply (triangle K a x) (triangle K c x)) - (↑c + 1) * 9007199254740992 - 9007199254740992 * ∑ i ∈ range (Dim s), factor K a i * factor K c i ∧ ∑ x ∈ range (c + 1), ↑(multiply (triangle K a x) (triangle K c x)) - (↑c + 1) * 9007199254740992 - 9007199254740992 * ∑ i ∈ range (Dim s), factor K a i * factor K c i ≤ (↑c + 1) * (5 / 8)
  rw [raisedBy, max_eq_left le, min_eq_right le] at h ⊢
  --> h : okGram (k a c) = 1 ∧ 0 < raised (k a c) (∑ i ∈ range (c + 1), multiply (triangle K a i) (triangle K c i)) (c + 1)
  --> ⊢ |↑(raised (k a c) (∑ i ∈ range (c + 1), multiply (triangle K a i) (triangle K c i)) (c + 1)) - …| ≤ 10 * (↑c + 1)
  rw [raised_cast (checked (okGram_eq _) h.1).2 h.2, Nat.cast_succ c, Nat.cast_sum]
  --> ⊢ |↑(k a c) + 16 * (∑ x ∈ range (c + 1), ↑(multiply (triangle K a x) (triangle K c x)) - (↑c + 1) * 9007199254740992) - …| ≤ 10 * (↑c + 1)
  exact abs_le.2 ⟨by linear_combination 16 * near.1, by linear_combination 16 * near.2⟩

theorem form_squares (n : ℕ) (u : ℕ → ℕ → ℝ) (x : ℕ → ℝ) : 0 ≤ form n (fun a c => ∑ i ∈ range n, u a i * u c i) x := by
  simp only [form, sum_mul, mul_mul_mul_comm (u _ _) (u _ _)]
  --> ⊢ 0 ≤ ∑ x_1 ∈ range n, ∑ x_2 ∈ range n, ∑ x_3 ∈ range n, u x_1 x_3 * x x_1 * (u x_2 x_3 * x x_2)
  rw [sum_comm_cycle]
  --> ⊢ 0 ≤ ∑ z ∈ range n, ∑ x_1 ∈ range n, ∑ y ∈ range n, u x_1 z * x x_1 * (u y z * x y)
  exact sum_nonneg fun i _ => (mul_self_nonneg _).trans_eq (sum_mul_sum ..)

theorem Given.le (h : Given s g k) (comm : ∀ a < Dim s, ∀ c < Dim s, k a c = k c a) (x : ℕ → ℝ) :
    form (Dim s) (fun a c => ent (k a c)) x ≤ form (Dim s) (fun a c => ent (g a c)) x := by
  obtain ⟨K, h⟩ := h.rows
  --> K : ℕ → ℕ
  --> h : ∀ a < Dim s, (∀ c < Dim s, g a c = g c a ∧ okGram (k a c) = 1 ∧ 0 < raisedBy K k a c) ∧ raisedBy K k a a + ∑ c ∈ range (Dim s), cover s a c (g a c) (raisedBy K k a c) ≤ g a a
  let P (a c : ℕ) := ∑ i ∈ range (Dim s), factor K a i * factor K c i
  have main := (sum_nonneg fun a ha => mul_nonneg ?_ (sq_nonneg _)).trans <|
    schur (n := Dim s) (D := fun a c => 𝟚^61 * (ent (g a c) - ent (k a c)) - 𝟚^57 * P a c)
      (err := fun a c => ((if a = c then 0 else dist (g a c) (raisedBy K k a c)) + 10 * (min a c + 1) : ℕ))
      (fun a => pw (weight (Col0 s + a))) (fun a => g a a - raisedBy K k a a) x (fun _ => pw_pos _)
      (fun a ha c hc => by simp only [((h a ha).1 c hc).1, raisedBy_comm K k a c, min_comm a c, eq_comm]) fun a ha c hc => ?_
  --> main : 0 ≤ form (Dim s) (fun a c => 2305843009213693952 * (ent (g a c) - ent (k a c)) - 144115188075855872 * P a c) x
  · have squares : 0 ≤ form (Dim s) P x := form_squares ..
    simp only [form, mul_assoc, ← mul_sum, sub_mul, sum_sub_distrib] at main squares ⊢
    --> squares : 0 ≤ ∑ a ∈ range (Dim s), ∑ b ∈ range (Dim s), P a b * (x a * x b)
    --> main : 0 ≤ 2305843009213693952 * (∑ x_1 ∈ range (Dim s), ∑ x_2 ∈ range (Dim s), ent (g x_1 x_2) * (x x_1 * x x_2) - ∑ x_1 ∈ range (Dim s), ∑ x_2 ∈ range (Dim s), ent (k x_1 x_2) * (x x_1 * x x_2)) - 144115188075855872 * ∑ i ∈ range (Dim s), ∑ i_1 ∈ range (Dim s), P i i_1 * (x i * x i_1)
    --> ⊢ ∑ x_1 ∈ range (Dim s), ∑ x_2 ∈ range (Dim s), ent (k x_1 x_2) * (x x_1 * x x_2) ≤ ∑ x_1 ∈ range (Dim s), ∑ x_2 ∈ range (Dim s), ent (g x_1 x_2) * (x x_1 * x x_2)
    linear_combination main / 𝟚^61 + squares / 16
  --> a : ℕ;  ha : a ∈ range (Dim s)
  --> ⊢ 0 ≤ ↑(g a a) - ↑(raisedBy K k a a) - ∑ j ∈ range (Dim s), ↑((if a = j then 0 else dist (g a j) (raisedBy K k a j)) + 10 * (min a j + 1)) * (pw ↑(weight (Col0 s + j)) / pw ↑(weight (Col0 s + a)))
  · have le := real_le (h a (mem_range.1 ha)).2
    --> le : ↑(raisedBy K k a a + ∑ c ∈ range (Dim s), cover s a c (g a c) (raisedBy K k a c)) ≤ ↑(g a a)
    rw [Nat.cast_add, Nat.cast_sum] at le
    --> le : ↑(raisedBy K k a a) + ∑ x ∈ range (Dim s), ↑(cover s a x (g a x) (raisedBy K k a x)) ≤ ↑(g a a)
    refine sub_nonneg.2 ((sum_le_sum fun c _ => ?_).trans (le_sub_iff_add_le'.2 le))
    --> c : ℕ;  x✝ : c ∈ range (Dim s)
    --> ⊢ ↑((if a = c then 0 else dist (g a c) (raisedBy K k a c)) + 10 * (min a c + 1)) * (pw ↑(weight (Col0 s + c)) / pw ↑(weight (Col0 s + a))) ≤ ↑(cover s a c (g a c) (raisedBy K k a c))
    rw [cover_eq, Nat.cast_succ (shift ..), ← pw_sub]
    --> ⊢ … * pw (↑(weight (Col0 s + c)) - ↑(weight (Col0 s + a))) ≤ ↑(shift ((if a = c then 0 else dist (g a c) (raisedBy K k a c)) + 10 * (min a c + 1)) (weight (Col0 s + c)) (weight (Col0 s + a))) + 1
    exact (shift_near ..).2
  --> a : ℕ;  ha : a < Dim s;  c : ℕ;  hc : c < Dim s
  --> ⊢ |2305843009213693952 * (ent (g a c) - ent (k a c)) - 144115188075855872 * P a c - if a = c then ↑(g a a) - ↑(raisedBy K k a a) else 0| ≤ ↑((if a = c then 0 else dist (g a c) (raisedBy K k a c)) + 10 * (min a c + 1))
  · have near : |raisedBy K k a c - (k a c + 𝟚^57 * P a c)| ≤ 10 * ((min a c : ℕ) + 1) :=
      (le_total c a).elim (fun le => raisedBy_near K le hc ((h a ha).1 c hc).2) fun le => by
        --> le : a ≤ c  ⊢ |↑(raisedBy K k a c) - (↑(k a c) + 144115188075855872 * P a c)| ≤ 10 * (↑(min a c) + 1)
        rw [raisedBy_comm, comm a ha c hc, min_comm, show P a c = P c a from sum_congr rfl fun _ _ => mul_comm ..]
        --> ⊢ |↑(raisedBy K k c a) - (↑(k c a) + 144115188075855872 * P c a)| ≤ 10 * (↑(min c a) + 1)
        exact raisedBy_near K le ha ((h c hc).1 a ha).2
    rw [Nat.cast_add, Nat.cast_mul, Nat.cast_succ (min a c)]
    --> ⊢ … ≤ ↑… + ↑10 * (↑(min a c) + 1)
    refine le_trans (le_of_eq_of_le (congrArg _ ?_) (abs_add_le (g a c - raisedBy K k a c - if a = c then (g a a - raisedBy K k a a : ℝ) else 0) _)) (add_le_add ?_ near)
    --> ⊢ (… - …) = (↑(g a c) - ↑(raisedBy K k a c) - if a = c then ↑(g a a) - ↑(raisedBy K k a a) else 0) + (↑(raisedBy K k a c) - (↑(k a c) + 144115188075855872 * P a c))
    · rw [ent, ent]; /-> ⊢ (2305843009213693952 * (↑(g a c) / 2305843009213693952 - 1 - (↑(k a c) / 2305843009213693952 - 1)) - 144115188075855872 * P a c - …) = … -/ ring
    --> ⊢ |↑(g a c) - ↑(raisedBy K k a c) - …| ≤ …
    split_ifs with e
    --> e : a = c  ⊢ |↑(g a c) - ↑(raisedBy K k a c) - (↑(g a a) - ↑(raisedBy K k a a))| ≤ ↑0
    · rw [e, sub_self, abs_zero, Nat.cast_zero]
    --> e : ¬a = c  ⊢ |↑(g a c) - ↑(raisedBy K k a c) - 0| ≤ ↑(dist (g a c) (raisedBy K k a c))
    · rw [dist_eq, Nat.cast_sub min_le_max, Nat.cast_max, Nat.cast_min, max_sub_min_eq_abs', sub_zero]

end Gram.Kernel
end

section -- Gram.Decimal
/-- In this form, num/gram/make.py can change `m` in a finished proof. -/
theorem Gram.decimal_le {m : ℕ} (h : Nat.ble 22797500000000 m) : -(OfScientific.ofScientific m true 13 : ℝ) ≤ -2.27975 := by
  rw [neg_le_neg_iff, NNRatCast.ofScientific_eq_ite m, if_pos rfl]
  --> ⊢ 2.27975 ≤ ↑(NNRat.divNat m (10 ^ 13))
  push_cast [NNRat.cast_divNat]
  --> ⊢ 2.27975 ≤ ↑m / 10000000000000
  grw [← Nat.le_of_ble_eq_true h]
  --> ⊢ 2.27975 ≤ ↑22797500000000 / 10000000000000
  norm_num
end

section -- Gram.Panel
/-! The amplitude between two groups is the sum of consecutive terms. -/

open Finset

namespace Gram.Index

open Base
open Engine (flt)

set_option maxHeartbeats 200000

theorem digit_sum {f : ℕ → ℕ} (h : ∀ b, f b < 4) : ∀ {n c : ℕ}, c < n → (∑ b ∈ range n, f b * 4 ^ b) / 4 ^ c % 4 = f c
  | n + 1, c, lt => by
    --> ⊢ (∑ b ∈ range (n + 1), f b * 4 ^ b) / 4 ^ c % 4 = f c
    simp only [sum_range_succ', pow_succ, ← mul_assoc, ← sum_mul, pow_zero, mul_one]
    --> ⊢ ((∑ i ∈ range n, f (i + 1) * 4 ^ i) * 4 + f 0) / 4 ^ c % 4 = f c
    cases c with
    --> lt : 0 < n + 1  ⊢ ((∑ i ∈ range n, f (i + 1) * 4 ^ i) * 4 + f 0) / 4 ^ 0 % 4 = f 0
    | zero => rw [pow_zero, Nat.div_one, Nat.mul_add_mod_of_lt (h 0)]
    | succ c =>
      --> lt : c + 1 < n + 1  ⊢ ((∑ i ∈ range n, f (i + 1) * 4 ^ i) * 4 + f 0) / 4 ^ (c + 1) % 4 = f (c + 1)
      rw [pow_succ', ← Nat.div_div_eq_div_mul, add_comm, Nat.add_mul_div_right _ _ four_pos, Nat.div_eq_of_lt (h 0), zero_add]
      --> ⊢ (∑ i ∈ range n, f (i + 1) * 4 ^ i) / 4 ^ c % 4 = f (c + 1)
      exact digit_sum (fun b => h (b + 1)) (Nat.lt_of_succ_lt_succ lt)

variable [Index] {s u e p h a g c k n t q w A l b d B : ℕ}

def present (s u e h g k : ℕ) : ℕ := if k < fnlink s u e h g then min 1 (fblk s u e h g k) else 0

theorem present_lt : present s u e h g k < 2 := Nat.lt_succ_of_le ((ite_le_sup ..).trans (sup_le (min_le_left ..) zero_le_one))

variable [Base]

structure Valid (s u e p : ℕ) : Prop where
  hs : s < fnodes
  hu : u < fnsrc s
  he : e < fnedge s u
  hp : p < fnp s u e

/-- Link `k` has the words `A` and `w`. -/
structure Linked (s u e h g k A w : ℕ) : Prop where
  blk : w / 𝟚^32 = fblk s u e h g k
  rid : w % 𝟚^32 / 2048 = frid s u e h g k
  lt : frid s u e h g k < fnrad
  small : A < 𝟚^64
  near : Near (fang s u e h g k) A w

/-- Term `t` is one of `n` from group `h` to group `g`, and its entry `a, c` is `v`. -/
structure IsTerm (s h a g c n t : ℕ) (v : ℝ) : Prop where
  H : termH (TermB t) = h
  G : termGH (TermB t) / 16 = g
  cols : termCols (TermB t) ≤ groupDim s g
  support : v ≠ 0 → c < termCols (TermB t) ∧ (c < 4096 → ∃ k < termLen (TermB t) c, a = termOne (TermB t) * c + k)
  value : ∃ θ x : ℝ, |θ| ≤ 1 / 𝟚^52 ∧ (n ≠ 1 → θ = 0) ∧ (|x - TermA t| ≤ 5 ∧ TermA t ≤ 𝟚^64) ∧ v = (1 + θ) * termValue t a c x

noncomputable def piece (s u e p h a g c k q : ℕ) : ℝ :=
  letI r := frid s u e h g k
  fang s u e h g k * (frad r p (frlo r p + q) * dag.entry (fblk s u e h g k) a (frlo r p + q) c)

/-- The number of terms from `h` to `g` in slice `p` of edge `i`. -/
def panelSize (i p h g : ℕ) : ℕ :=
  letI j := MaskAt i + g / 2
  letI b := 16 * (g % 2) + h
  alive (linkIf (digit (Mask j) b % 2) j (2 * b)) p + alive (linkIf (digit (Mask j) b / 2) j (2 * b + 1)) p

variable [Index.Spec]

theorem node_ok (hs : s < fnodes) : (∀ g < fgroups s, ∀ c < groupDim s g, okKey s g c = 1) ∧ (∀ a < Dim s, okState s a = 1) ∧ (∀ u < fnsrc s, okPair s u = 1) ∧
    ∀ k < Raw0 (s + 1) - Raw0 s, okSlice s (Raw0 s + k) = 1 := checked (okNode_eq s) (okNode_all.1 s hs)

theorem pair_ok (hs : s < fnodes) (hu : u < fnsrc s) : EdgeN (PairAt s + u) = fnedge s u ∧ ∀ e < EdgeN (PairAt s + u), okEdge s u e = 1 :=
  (checked (okPair_eq ..) ((node_ok hs).2.2.1 u hu)).imp_left fun h => by simp only [EdgeN_eq, h, Nat.add_sub_cancel_left]

theorem Valid.ok (v : Valid s u e p) : letI i := edgeOf s u e
    fnp s u e ≤ 64 ∧ fsrc s u < fnodes ∧ flevel (fsrc s u) < flevel s ∧ edgeS i = s ∧ edgeU i = u ∧ edgeE i = e ∧ Src i = fsrc s u ∧
      ∀ k < (fgroups s + 1) / 2, okMask s (fsrc s u) u e i k = 1 :=
  have ⟨h, k⟩ := pair_ok v.hs v.hu
  checked (okEdge_eq ..) (k e (h ▸ v.he))

variable [Base.Spec]

theorem Valid.linked (v : Valid s u e p) (ok : okLink s u e (edgeOf s u e) h g k l = 1) : Linked s u e h g k (LinkA l) (LinkB l) := by
  obtain ⟨e1, e2, e3, e4, rid, lt, small⟩ := checked (okLink_eq ..) ok
  --> e1 : Link l / 16777216 = edgeOf s u e;  e2 : Link l / 2 % 16 = h;  e3 : Link l / 32 % 16 = g
  --> e4 : Link l % 2 = k;  rid : LinkB l % 4294967296 / 2048 = frid s u e h g k
  --> lt : LinkB l % 4294967296 / 2048 < fnrad;  small : LinkA l ≤ 18446744073709551615
  have eA := LinkA_eq l
  --> eA : LinkA l = let x := Link l; linkA (edgeS (x / 16777216)) (edgeU (x / 16777216)) (edgeE (x / 16777216)) (x / 2 % 16) (x / 32 % 16) (x % 2) (LinkB l)
  have eB := LinkB_eq l
  --> eB : LinkB l = let x := Link l; linkB (edgeS (x / 16777216)) (edgeU (x / 16777216)) (edgeE (x / 16777216)) (x / 2 % 16) (x / 32 % 16) (x % 2)
  obtain ⟨-, -, -, e5, e6, e7, -⟩ := v.ok
  --> e5 : edgeS (edgeOf s u e) = s;  e6 : edgeU (edgeOf s u e) = u;  e7 : edgeE (edgeOf s u e) = e
  simp only [e1, e2, e3, e4, e5, e6, e7, linkA_eq, linkB_eq] at eA eB
  --> eA : LinkA l = if fplain s = 0 then nearReal (fang s u e h g k) (LinkB l) else nearSurd (fratio 1 s u e h g k) (fratio 0 s u e h g k) (LinkB l)
  --> eB : LinkB l = 4294967296 * fblk s u e h g k + linkLow s u e h g k % 4294967296
  replace small := Nat.lt_succ_of_le small
  --> small : LinkA l < Nat.succ 18446744073709551615
  refine ⟨by rw [eB, Nat.mul_add_div (by decide), Nat.mod_div_self, add_zero], rid, rid ▸ lt, small, ?_⟩
  --> ⊢ Near (fang s u e h g k) (LinkA l) (LinkB l)
  split_ifs at eA with t <;> rw [eA] at small ⊢
  --> small : nearReal (fang s u e h g k) (LinkB l) < Nat.succ 18446744073709551615;  t : fplain s = 0
  --> eA : LinkA l = nearReal (fang s u e h g k) (LinkB l)
  --> ⊢ Near (fang s u e h g k) (nearReal (fang s u e h g k) (LinkB l)) (LinkB l)
  exacts [nearReal_near small, front.2.2.2 s u e h g k t ▸ nearSurd_near small]

omit [Base.Spec] in
theorem Linked.band (L : Linked s u e h g k A w) (hp : p < 64) : letI r := frid s u e h g k; letI o := bandFor w p
    o / 256 % 256 = frlo r p ∧ o % 256 = frhi r p - frlo r p ∧ ∀ q < o % 256, RadA (o / 𝟚^16 + q) = nearReal (frad r p (frlo r p + q)) (RadB (o / 𝟚^16 + q)) := by
  have split {m r p : ℕ} (h : p < m) : (r * m + p) / m = r ∧ (r * m + p) % m = p := (Nat.div_mod_unique h.pos).2 ⟨by ring, h⟩
  have := checked (okBand_eq ..) (okBand_all (frid s u e h g k * 64 + p) (by linear_combination 64 * Nat.add_one_le_iff.2 L.lt + hp))
  simp only [split hp] at this
  --> this : Band (frid s u e h g k * 64 + p) / 65536 = 8 * (frid s u e h g k * 64 + p) ∧ Band (frid s u e h g k * 64 + p) / 256 % 256 = frlo (frid s u e h g k) p ∧ Band (frid s u e h g k * 64 + p) % 256 = frhi (frid s u e h g k) p - frlo (frid s u e h g k) p ∧ Band (frid s u e h g k * 64 + p) % 256 ≤ 8
  rw [bandFor_eq, L.rid]
  --> ⊢ Band (frid s u e h g k * 64 + p) / 256 % 256 = frlo (frid s u e h g k) p ∧ Band (frid s u e h g k * 64 + p) % 256 = … ∧ ∀ q < Band (frid s u e h g k * 64 + p) % 256, RadA (Band (frid s u e h g k * 64 + p) / 65536 + q) = nearReal … (RadB (Band (frid s u e h g k * 64 + p) / 65536 + q))
  obtain ⟨pos, lo, len, le⟩ := this
  --> pos : Band (frid s u e h g k * 64 + p) / 65536 = 8 * (frid s u e h g k * 64 + p)
  --> lo : Band (frid s u e h g k * 64 + p) / 256 % 256 = frlo (frid s u e h g k) p
  --> len : Band (frid s u e h g k * 64 + p) % 256 = frhi (frid s u e h g k) p - frlo (frid s u e h g k) p
  --> le : Band (frid s u e h g k * 64 + p) % 256 ≤ 8
  exact ⟨lo, len, fun q hq => by simp only [pos, mul_comm 8, RadA_eq, radial_eq, split hp, split (hq.trans_le le), if_pos hq, lo]⟩

theorem entry_support (one : termOne b = 0 ∨ termOne b = 1) (ne : entry b a c ≠ 0) : c < termCols b ∧ (c < 4096 → ∃ k < termLen b c, a = termOne b * c + k) := by
  obtain ⟨hc, ne⟩ := ite_ne_left_iff.1 (entry_eq b a c ▸ ne)
  --> hc : ¬termCols b ≤ c
  --> ne : 0 ≠ if termOne b = 0 then (fun n => let stop := foff n; let i := foff (n - 1) + a; if i < stop then fval i else 0) (max (termFibre b + c + 1) 1) else if a = c then 2560 else 0
  refine ⟨not_le.1 hc, fun lt => ?_⟩
  --> lt : c < 4096  ⊢ ∃ k < termLen b c, a = termOne b * c + k
  rcases one with one | one <;> simp only [termLen_eq, hc, Nat.mod_eq_of_lt lt, one, zero_ne_one, one_ne_zero, if_true, if_false] at ne ⊢
  --> one : termOne b = 0
  --> ne : 0 ≠ if foff (max (termFibre b + c + 1) 1 - 1) + a < foff (max (termFibre b + c + 1) 1) then fval (foff (max (termFibre b + c + 1) 1 - 1) + a) else 0
  --> ⊢ ∃ k < foff (max (termFibre b + c + 1) 1) - foff (max (termFibre b + c + 1) 1 - 1), a = 0 * c + k
  · exact ⟨a, Nat.lt_sub_iff_add_lt'.2 (ite_ne_right_iff.1 ne.symm).1, by ring⟩
  --> one : termOne b = 1;  ne : 0 ≠ if a = c then 2560 else 0  ⊢ ∃ k < 1, a = 1 * c + k
  · exact ⟨0, one_pos, (ite_ne_right_iff.1 ne.symm).1.trans (one_mul c).symm⟩

theorem entry_near (ok : okShape b B q d = 1) (ha : a < d) (hq : q < if B < 2 then B else fsl (B - 1) - fsl (B - 2)) : (termOne b = 0 ∨ termOne b = 1) ∧
    (dag.entry B a q c = flt (entry b a c) ∨ ¬B - 2 < zblocks ∧ |dag.entry B a q c - flt (entry b a c)| ≤ |flt (entry b a c)| / 2 ^ 52) := by
  have ok := checked (okShape_eq ..) ok
  --> ok : if B = 1 then termOne b = 1 ∧ termCols b = d else (fun s => if termOne b = 0 ∧ termFibre b = fcol s ∧ termCols b = fcol (s + 1) - fcol s then 1 else 0) (fsl (B - 2) + q) = 1
  have f0 : flt 0 = 0 := by simp [flt]
  match B with
  --> ok✝ : okShape b 0 q d = 1;  hq : q < if 0 < 2 then 0 else fsl (0 - 1) - fsl (0 - 2)
  --> ok : if 0 = 1 then termOne b = 1 ∧ termCols b = d else … (fsl (0 - 2) + q) = 1
  --> ⊢ (termOne b = 0 ∨ termOne b = 1) ∧ (dag.entry 0 a q c = flt (entry b a c) ∨ ¬0 - 2 < zblocks ∧ |dag.entry 0 a q c - flt (entry b a c)| ≤ |flt (entry b a c)| / 2 ^ 52)
  | 0 => cases hq
  | 1 =>
    --> ok✝ : okShape b 1 q d = 1;  hq : q < if 1 < 2 then 1 else fsl (1 - 1) - fsl (1 - 2)
    --> ok : if 1 = 1 then termOne b = 1 ∧ termCols b = d else … (fsl (1 - 2) + q) = 1
    --> ⊢ (termOne b = 0 ∨ termOne b = 1) ∧ (dag.entry 1 a q c = flt (entry b a c) ∨ ¬1 - 2 < zblocks ∧ |dag.entry 1 a q c - flt (entry b a c)| ≤ |flt (entry b a c)| / 2 ^ 52)
    obtain ⟨one, cols⟩ := ok
    --> one : termOne b = 1;  cols : termCols b = d
    have f1 : flt 2560 = 1 := by norm_num [flt]
    refine ⟨.inr one, .inl ?_⟩
    --> ⊢ dag.entry 1 a q c = flt (entry b a c)
    rcases eq_or_ne a c with rfl | t <;> simp [Engine.Dag.entry, entry_eq, Nat.lt_one_iff.1 hq, ha.not_ge, *]
  | B + 2 =>
    --> ok✝ : okShape b (B + 2) q d = 1
    --> hq : q < if B + 2 < 2 then B + 2 else fsl (B + 2 - 1) - fsl (B + 2 - 2)
    --> ok : if B + 2 = 1 then termOne b = 1 ∧ termCols b = d else … (fsl (B + 2 - 2) + q) = 1
    --> ⊢ (termOne b = 0 ∨ termOne b = 1) ∧ (dag.entry (B + 2) a q c = flt (entry b a c) ∨ ¬B + 2 - 2 < zblocks ∧ |dag.entry (B + 2) a q c - flt (entry b a c)| ≤ |flt (entry b a c)| / 2 ^ 52)
    obtain ⟨one, fibre, cols⟩ : _ ∧ _ = fcol (fsl B + q) ∧ _ = fcol (fsl B + q + 1) - fcol (fsl B + q) := checked rfl ((if_neg nofun).mp ok)
    --> one : termOne b = 0;  fibre : termFibre b = fcol (fsl B + q)
    --> cols : termCols b = fcol (fsl B + q + 1) - fcol (fsl B + q)
    replace hq : fsl B + q < fsl (B + 1) := Nat.lt_sub_iff_add_lt'.1 (hq.trans_eq (if_neg (Nat.le_add_left 2 B).not_gt))
    refine ⟨.inl one, ?_⟩
    --> ⊢ dag.entry (B + 2) a q c = flt (entry b a c) ∨ ¬B + 2 - 2 < zblocks ∧ |dag.entry (B + 2) a q c - flt (entry b a c)| ≤ |flt (entry b a c)| / 2 ^ 52
    simp only [Engine.Dag.entry, dag, hq, true_and, entry_eq, one, fibre, cols, if_true, max_eq_left (Nat.le_add_left 1 _), Nat.add_sub_cancel,
      ← not_lt (b := _ - _), Nat.lt_sub_iff_add_lt', ite_not, ← ite_and]
    split
    --> h✝ : fcol (fsl B + q) + c < fcol (fsl B + q + 1) ∧ foff (fcol (fsl B + q) + c) + a < foff (fcol (fsl B + q) + c + 1)
    --> ⊢ val B (foff (fcol (fsl B + q) + c) + a) = flt (fval (foff (fcol (fsl B + q) + c) + a)) ∨ ¬B < zblocks ∧ |val B (foff (fcol (fsl B + q) + c) + a) - flt (fval (foff (fcol (fsl B + q) + c) + a))| ≤ |flt (fval (foff (fcol (fsl B + q) + c) + a))| / 2 ^ 52
    · have := front.1 B (foff (fcol (fsl B + q) + c) + a)
      --> this : |val B (foff (fcol (fsl B + q) + c) + a) - flt (fval (foff (fcol (fsl B + q) + c) + a))| ≤ if B < zblocks ∨ foff (fcol (fsl B + q) + c) + a < zN then 0 else |flt (fval (foff (fcol (fsl B + q) + c) + a))| / 2 ^ 52
      split_ifs at this with t
      --> t : B < zblocks ∨ foff (fcol (fsl B + q) + c) + a < zN
      --> this : |val B (foff (fcol (fsl B + q) + c) + a) - flt (fval (foff (fcol (fsl B + q) + c) + a))| ≤ 0
      exacts [.inl (eq_of_abs_sub_nonpos this), .inr ⟨t ∘ .inl, this⟩]
    --> h✝ : ¬(fcol (fsl B + q) + c < fcol (fsl B + q + 1) ∧ foff (fcol (fsl B + q) + c) + a < foff (fcol (fsl B + q) + c + 1))
    --> ⊢ 0 = flt 0 ∨ ¬B < zblocks ∧ |0 - flt 0| ≤ |flt 0| / 2 ^ 52
    · exact .inl f0.symm

theorem Linked.term (L : Linked s u e h g k A w) (hp : p < 64) (ha : a < groupDim (fsrc s u) h) (hq : q < live w p)
    (ok : okTerm s (fsrc s u) p h g n t A w q = 1) : IsTerm s h a g c n t (piece s u e p h a g c k q) := by
  obtain ⟨H, G, cols, shape, exact, small, eA, exp, sign⟩ := checked (okTerm_eq ..) ok
  --> H : termH (TermB t) = h;  G : termGH (TermB t) / 16 = g;  cols : termCols (TermB t) ≤ groupDim s g
  --> shape : okShape (TermB t) (w / 4294967296) (bandFor w p / 256 % 256 + q) (groupDim (fsrc s u) h) = 1
  --> exact : w / 4294967296 - 2 < zblocks ∨ n = 1
  --> small : RadA (bandFor w p / 65536 + q) ≤ 18446744073709551615
  --> eA : TermA t = mulhi A (RadA (bandFor w p / 65536 + q))
  --> exp : TermB t % 2048 = w % 1024 + RadB (bandFor w p / 65536 + q) % 1024
  --> sign : TermB t / 2048 % 2 = (w / 1024 + RadB (bandFor w p / 65536 + q) / 1024) % 2
  obtain ⟨lo, -, rad⟩ := L.band hp
  --> lo : bandFor w p / 256 % 256 = frlo (frid s u e h g k) p
  --> rad : ∀ q < bandFor w p % 256, RadA (bandFor w p / 65536 + q) = nearReal (frad (frid s u e h g k) p (frlo (frid s u e h g k) p + q)) (RadB (bandFor w p / 65536 + q))
  obtain ⟨q1, q2⟩ := lt_min_iff.1 (hq.trans_eq (live_eq w p))
  --> q1 : q < bandFor w p % 256
  --> q2 : q < (if w / 4294967296 < 2 then w / 4294967296 else fsl (w / 4294967296 - 1) - fsl (w / 4294967296 - 2)) - bandFor w p / 256 % 256
  obtain ⟨one, near⟩ := entry_near (c := c) shape ha (Nat.lt_sub_iff_add_lt'.1 q2)
  --> one : termOne (TermB t) = 0 ∨ termOne (TermB t) = 1
  --> near : dag.entry (w / 4294967296) a (bandFor w p / 256 % 256 + q) c = flt (entry (TermB t) a c) ∨ ¬w / 4294967296 - 2 < zblocks ∧ |dag.entry (w / 4294967296) a (bandFor w p / 256 % 256 + q) c - flt (entry (TermB t) a c)| ≤ |flt (entry (TermB t) a c)| / 2 ^ 52
  replace small := Nat.lt_succ_of_le small
  --> small : RadA (bandFor w p / 65536 + q) < Nat.succ 18446744073709551615
  obtain ⟨x, hx, ex⟩ := L.near
  --> x : ℝ;  hx : |x - ↑A| ≤ 1;  ex : fang s u e h g k = (-1) ^ (w / 1024) * x * pw (↑(w % 1024) - 576)
  obtain ⟨y, hy, ey⟩ := rad q q1 ▸ nearReal_near (rad q q1 ▸ small)
  --> y : ℝ;  hy : |y - ↑(RadA (bandFor w p / 65536 + q))| ≤ 1
  --> ey : frad (frid s u e h g k) p (frlo (frid s u e h g k) p + q) = (-1) ^ (RadB (bandFor w p / 65536 + q) / 1024) * y * pw (↑(RadB (bandFor w p / 65536 + q) % 1024) - 576)
  obtain ⟨θ, t1, t2, t3⟩ : ∃ θ : ℝ, |θ| ≤ 1 / 𝟚^52 ∧ (n ≠ 1 → θ = 0) ∧ dag.entry (w / 𝟚^32) a (bandFor w p / 256 % 256 + q) c = (1 + θ) * flt (entry (TermB t) a c) := by
    generalize dag.entry _ a _ c = v, flt _ = f at near
    --> v f : ℝ;  near : v = f ∨ ¬w / 4294967296 - 2 < zblocks ∧ |v - f| ≤ |f| / 2 ^ 52
    --> ⊢ ∃ θ, |θ| ≤ 1 / 4503599627370496 ∧ (n ≠ 1 → θ = 0) ∧ v = (1 + θ) * f
    obtain near | ⟨z, near⟩ := near
    --> near : v = f
    · exact ⟨0, by simp [near]⟩
    --> z : ¬w / 4294967296 - 2 < zblocks;  near : |v - f| ≤ |f| / 2 ^ 52
    refine ⟨(v - f) / f, abs_div _ f ▸ div_le_of_le_mul₀ (abs_nonneg _) (by norm_num) (near.trans_eq (by ring)), (absurd (exact.resolve_left z) ·), ?_⟩
    --> ⊢ v = (1 + (v - f) / f) * f
    rw [add_mul, div_mul_cancel_of_imp fun z => by simpa [z] using near]; /-> ⊢ v = 1 * f + (v - f) -/ ring
  rw [L.blk, lo] at t3
  --> t3 : dag.entry (fblk s u e h g k) a (frlo (frid s u e h g k) p + q) c = (1 + θ) * flt (entry (TermB t) a c)
  rw [piece, t3]
  --> ⊢ IsTerm s h a g c n t (fang s u e h g k * (frad (frid s u e h g k) p (frlo (frid s u e h g k) p + q) * ((1 + θ) * flt (entry (TermB t) a c))))
  refine ⟨H, G, cols, fun ne => entry_support one fun z => ne (by simp [z, flt]), θ, x * y / 𝟚^64, t1, t2, ?_, ?_⟩
  --> ⊢ |x * y / 18446744073709551616 - ↑(TermA t)| ≤ 5 ∧ TermA t ≤ 18446744073709551616
  · exact eA ▸ (mulhi_approx ⟨hx, L.small.le⟩ ⟨hy, small⟩).imp_left (·.trans (by norm_num))
  --> ⊢ fang s u e h g k * … = (1 + θ) * termValue t a c (x * y / 18446744073709551616)
  · have (i j : ℕ) : pw ((i + j : ℕ) - 1088) = pw (i - 576) * pw (j - 576) * 2 ^ 64 := by rw [← pw_nat, ← pw_add, ← pw_add]; congr 1; push_cast; /-> ⊢ ↑i + ↑j - 1088 = ↑i - 576 + (↑j - 576) + 64 -/ ring
    rw [termValue, neg_one_pow_eq_pow_mod_two, sign, ← neg_one_pow_eq_pow_mod_two, exp, this, ex, ey]
    --> ⊢ (-1) ^ (w / 1024) * x * pw (↑(w % 1024) - 576) * ((-1) ^ (RadB (bandFor w p / 65536 + q) / 1024) * y * pw (↑(RadB (bandFor w p / 65536 + q) % 1024) - 576) * …) = (1 + θ) * ((-1) ^ (w / 1024 + RadB (bandFor w p / 65536 + q) / 1024) * (x * y / 18446744073709551616) * (pw (↑(w % 1024) - 576) * pw (↑(RadB (bandFor w p / 65536 + q) % 1024) - 576) * 2 ^ 64) * flt (entry (TermB t) a c))
    ring

/-- One of the two links of a panel, which may be absent. -/
theorem Valid.side (v : Valid s u e p) (ha : a < groupDim (fsrc s u) h) (c : ℕ) (hd : d = present s u e h g k) (ok : d = 0 ∨ okLink s u e (edgeOf s u e) h g k l = 1) :
    letI w := if d = 0 then 0 else LinkB l; letI r := frid s u e h g k
    ∑ q ∈ range (alive w p), piece s u e p h a g c k q = (if k < fnlink s u e h g then ∑ q ∈ range (frhi r p - frlo r p), piece s u e p h a g c k q else 0) ∧
    ∀ q < alive w p, ∀ n t, okTerm s (fsrc s u) p h g n t (if d = 0 then 0 else LinkA l) w q = 1 → IsTerm s h a g c n t (piece s u e p h a g c k q) := by
  have hp := v.hp.trans_le v.ok.1
  --> hp : p < 64
  by_cases z : d = 0
  --> z : d = 0
  · simp only [if_pos z, alive_eq, if_true]
    --> ⊢ (∑ x ∈ range 0, piece s u e p h a g c k x = …) ∧ ∀ q < 0, ∀ (n t : ℕ), okTerm s (fsrc s u) p h g n t 0 0 q = 1 → …
    refine ⟨(ite_eq_right_iff.2 fun t => sum_eq_zero fun q _ => ?_).symm, nofun⟩
    --> t : k < fnlink s u e h g;  q : ℕ
    --> x✝ : q ∈ range (frhi (frid s u e h g k) p - frlo (frid s u e h g k) p)
    --> ⊢ piece s u e p h a g c k q = 0
    simp [piece, (Nat.min_eq_zero_iff.1 ((hd.trans (if_pos t)).symm.trans z)).resolve_left one_ne_zero, Engine.Dag.entry]
  --> z : ¬d = 0
  have L := v.linked (ok.resolve_left z)
  --> L : Linked s u e h g k (LinkA l) (LinkB l)
  have : alive (LinkB l) p = live (LinkB l) p := (alive_eq ..).trans (ite_eq_right_iff.2 fun z => by simp [z, live_eq])
  rw [if_neg z, if_neg z, if_pos (ite_ne_right_iff.1 (hd ▸ z)).1, this]
  --> ⊢ ∑ q ∈ range (live (LinkB l) p), piece s u e p h a g c k q = … ∧ ∀ q < live (LinkB l) p, ∀ (n t : ℕ), okTerm s (fsrc s u) p h g n t (LinkA l) (LinkB l) q = 1 → …
  refine ⟨?_, fun q hq _ _ => L.term hp ha hq⟩
  --> ⊢ ∑ q ∈ range (live (LinkB l) p), piece s u e p h a g c k q = ∑ q ∈ range (frhi (frid s u e h g k) p - frlo (frid s u e h g k) p), piece s u e p h a g c k q
  simp only [live_eq, (L.band hp).1, (L.band hp).2.1, L.blk]
  --> ⊢ ∑ x ∈ range (min … ((if fblk s u e h g k < 2 then fblk s u e h g k else fsl (fblk s u e h g k - 1) - fsl (fblk s u e h g k - 2)) - frlo (frid s u e h g k) p)), piece s u e p h a g c k x = ∑ x ∈ range (frhi (frid s u e h g k) p - frlo (frid s u e h g k) p), piece s u e p h a g c k x
  refine sum_subset (range_mono (min_le_left ..)) fun q q1 q2 => mul_eq_zero_of_right _ (mul_eq_zero_of_right _ (by_contra fun ne => ?_))
  --> q : ℕ;  q1 : q ∈ range (frhi (frid s u e h g k) p - frlo (frid s u e h g k) p)
  --> q2 : q ∉ range (min (frhi (frid s u e h g k) p - frlo (frid s u e h g k) p) ((if fblk s u e h g k < 2 then fblk s u e h g k else fsl (fblk s u e h g k - 1) - fsl (fblk s u e h g k - 2)) - frlo (frid s u e h g k) p))
  --> ne : ¬dag.entry (fblk s u e h g k) a (frlo (frid s u e h g k) p + q) c = 0  ⊢ False
  refine q2 (mem_range.2 (lt_min (mem_range.1 q1) (Nat.lt_sub_iff_add_lt'.2 ?_)))
  --> ⊢ frlo (frid s u e h g k) p + q < if fblk s u e h g k < 2 then fblk s u e h g k else fsl (fblk s u e h g k - 1) - fsl (fblk s u e h g k - 2)
  generalize fblk s u e h g k = B at ne
  --> B : ℕ;  ne : ¬dag.entry B a (frlo (frid s u e h g k) p + q) c = 0
  --> ⊢ frlo (frid s u e h g k) p + q < if B < 2 then B else fsl (B - 1) - fsl (B - 2)
  match B with
  --> ne : ¬dag.entry 0 a (frlo (frid s u e h g k) p + q) c = 0
  --> ⊢ frlo (frid s u e h g k) p + q < if 0 < 2 then 0 else fsl (0 - 1) - fsl (0 - 2)
  | 0 => exact (ne rfl).elim
  --> ne : ¬dag.entry 1 a (frlo (frid s u e h g k) p + q) c = 0
  --> ⊢ frlo (frid s u e h g k) p + q < if 1 < 2 then 1 else fsl (1 - 1) - fsl (1 - 2)
  | 1 => exact (ite_ne_right_iff.1 ne).1.2.trans_lt one_pos
  --> ne : ¬dag.entry (B + 2) a (frlo (frid s u e h g k) p + q) c = 0
  --> ⊢ frlo (frid s u e h g k) p + q < if B + 2 < 2 then B + 2 else fsl (B + 2 - 1) - fsl (B + 2 - 2)
  | B + 2 => exact (Nat.lt_sub_iff_add_lt'.2 (ite_ne_right_iff.1 ne).1.1).trans_eq (if_neg (Nat.le_add_left 2 B).not_gt).symm

theorem Valid.bits (v : Valid s u e p) (ha : a < groupDim (fsrc s u) h) (hh : h < 16) (hg : g < fgroups s) :
    letI j := MaskAt (edgeOf s u e) + g / 2; letI b := 16 * (g % 2) + h; letI d := digit (Mask j) b
    (d / 2 = present s u e h g 1 ∧ d % 2 = present s u e h g 0) ∧ (d = 0 ∨ okPanel s (fsrc s u) u e (edgeOf s u e) h g j b d = 1) := by
  obtain ⟨-, -, -, e1, e2, e3, e4, ok⟩ := v.ok
  --> e1 : edgeS (edgeOf s u e) = s;  e2 : edgeU (edgeOf s u e) = u;  e3 : edgeE (edgeOf s u e) = e
  --> e4 : Src (edgeOf s u e) = fsrc s u
  --> ok : ∀ k < (fgroups s + 1) / 2, okMask s (fsrc s u) u e (edgeOf s u e) k = 1
  obtain ⟨e5, ok⟩ := checked (okMask_eq ..) (ok (g / 2) ((Nat.add_div_right g two_pos).ge.trans (Nat.div_le_div_right (Nat.succ_le_succ hg))))
  --> e5 : maskEdge (MaskAt (edgeOf s u e) + g / 2) = edgeOf s u e
  --> ok : Mask (MaskAt (edgeOf s u e) + g / 2) = 0 ∨ ∀ b < 32, digit (Mask (MaskAt (edgeOf s u e) + g / 2)) b = 0 ∨ okPanel s (fsrc s u) u e (edgeOf s u e) (b % 16) (2 * (g / 2) + b / 16) (MaskAt (edgeOf s u e) + g / 2) b (digit (Mask (MaskAt (edgeOf s u e) + g / 2)) b) = 1
  have lt : 16 * (g % 2) + h < 32 := Nat.mul_add_lt_mul_of_lt_of_lt (g.mod_lt two_pos) hh
  have split := (Nat.div_mod_unique hh.pos).2 ⟨add_comm h (16 * (g % 2)), hh⟩
  --> split : (16 * (g % 2) + h) / 16 = g % 2 ∧ (16 * (g % 2) + h) % 16 = h
  refine ⟨(Nat.div_mod_unique two_pos).2 ⟨?_, present_lt⟩, ok.elim (fun z => .inl (by simp [z, digit_eq])) fun ok => by simpa only [split, Nat.div_add_mod] using ok _ lt⟩
  --> ⊢ present s u e h g 0 + 2 * present s u e h g 1 = …
  have skip (d x : ℕ) : (if d = 0 then 0 else d * x) = d * x := by simp +contextual
  simp only [digit_eq, Mask_eq, e1, e2, e3, e4, e5, Nat.add_sub_cancel_left, linkMask_eq, skip, Power_eq, pow_mul, Nat.reducePow]
  --> ⊢ … = (∑ x ∈ range 32, maskBits s (fsrc s u) u e (x % 16) (2 * (g / 2) + x / 16) * 4 ^ x) / 4 ^ (16 * (g % 2) + h) % 4
  rw [digit_sum (fun b => ?_) lt, split.1, split.2, Nat.div_add_mod, maskBits_eq, ← groupDim_eq, Groups_eq, if_neg (not_or.2 ⟨ha.pos.ne', hg.not_ge⟩), linkBits_eq]
  --> ⊢ … = let n := fnlink s u e h g; (if 0 < n then min 1 (fblk s u e h g 0) else 0) + 2 * if 1 < n then min 1 (fblk s u e h g 1) else 0
  · rfl
  --> b : ℕ  ⊢ maskBits s (fsrc s u) u e (b % 16) (2 * (g / 2) + b / 16) < 4
  · rw [maskBits_eq, linkBits_eq]; split
    --> h✝ : GroupDim (fsrc s u * 16 + b % 16) = 0 ∨ Groups s ≤ 2 * (g / 2) + b / 16  ⊢ 0 < 4
    exacts [four_pos, (add_comm ..).trans_lt (Nat.mul_add_lt_mul_of_lt_of_lt present_lt present_lt)]

/-- The `n` terms from `h` to `g` start at term `k` of slice `y`. -/
structure Panel (s u e p h a g c y k n : ℕ) : Prop where
  mem : y ∈ slicesOf s
  edge : sliceEdge y = edgeOf s u e
  radial : sliceP y = p
  count : termCount (TermB (SliceT y / 𝟚^32 + k)) = n
  few : n ≤ 9
  inside : k + n ≤ SliceT y / 𝟚^24 % 256
  sum : ∃ f : ℕ → ℝ, dag.amp s u e p h a g c = ∑ q ∈ range n, f q ∧ ∀ q < n, IsTerm s h a g c n (SliceT y / 𝟚^32 + k + q) (f q)

theorem Valid.panel (v : Valid s u e p) (ha : a < groupDim (fsrc s u) h) (hh : h < 16) (hg : g < fgroups s) (c : ℕ) :
    letI n := panelSize (edgeOf s u e) p h g; letI y := sliceOf (edgeOf s u e) p
    n = 0 ∧ dag.amp s u e p h a g c = 0 ∨ Panel s u e p h a g c y (headAt (SliceT y) h g) n := by
  obtain ⟨⟨d1, d0⟩, ok⟩ := v.bits ha hh hg
  --> ok : digit (Mask (MaskAt (edgeOf s u e) + g / 2)) (16 * (g % 2) + h) = 0 ∨ okPanel s (fsrc s u) u e (edgeOf s u e) h g (MaskAt (edgeOf s u e) + g / 2) (16 * (g % 2) + h) (digit (Mask (MaskAt (edgeOf s u e) + g / 2)) (16 * (g % 2) + h)) = 1
  --> d1 : digit (Mask (MaskAt (edgeOf s u e) + g / 2)) (16 * (g % 2) + h) / 2 = present s u e h g 1
  --> d0 : digit (Mask (MaskAt (edgeOf s u e) + g / 2)) (16 * (g % 2) + h) % 2 = present s u e h g 0
  simp only [panelSize, linkIf_eq]
  generalize MaskAt _ + g / 2 = j, 16 * (g % 2) + h = b at *
  --> j b : ℕ
  --> ok : digit (Mask j) b = 0 ∨ okPanel s (fsrc s u) u e (edgeOf s u e) h g j b (digit (Mask j) b) = 1
  --> d1 : digit (Mask j) b / 2 = present s u e h g 1;  d0 : digit (Mask j) b % 2 = present s u e h g 0
  --> ⊢ alive (if digit (Mask j) b % 2 = 0 then 0 else LinkB (findLink j (2 * b))) p + alive (if digit (Mask j) b / 2 = 0 then 0 else LinkB (findLink j (2 * b + 1))) p = 0 ∧ dag.amp s u e p h a g c = 0 ∨ Panel s u e p h a g c (sliceOf (edgeOf s u e) p) … (alive (if digit (Mask j) b % 2 = 0 then 0 else LinkB (findLink j (2 * b))) p + alive (if digit (Mask j) b / 2 = 0 then 0 else LinkB (findLink j (2 * b + 1))) p)
  generalize digit _ b = d at *
  --> d : ℕ;  ok : d = 0 ∨ okPanel s (fsrc s u) u e (edgeOf s u e) h g j b d = 1
  --> d1 : d / 2 = present s u e h g 1;  d0 : d % 2 = present s u e h g 0
  --> ⊢ alive (if d % 2 = 0 then 0 else LinkB (findLink j (2 * b))) p + alive (if d / 2 = 0 then 0 else LinkB (findLink j (2 * b + 1))) p = 0 ∧ dag.amp s u e p h a g c = 0 ∨ Panel s u e p h a g c (sliceOf (edgeOf s u e) p) … (alive (if d % 2 = 0 then 0 else LinkB (findLink j (2 * b))) p + alive (if d / 2 = 0 then 0 else LinkB (findLink j (2 * b + 1))) p)
  obtain ⟨l0, l1, ok⟩ := checked (okPanel_eq ..) (ok.elim (fun z => by simp [z, okPanel_eq, alive_eq]) id)
  --> l0 : d % 2 = 0 ∨ okLink s u e (edgeOf s u e) h g 0 (findLink j (2 * b)) = 1
  --> l1 : d / 2 = 0 ∨ okLink s u e (edgeOf s u e) h g 1 (findLink j (2 * b + 1)) = 1
  obtain ⟨s0, t0⟩ := v.side ha c d0 l0
  --> s0 : ∑ q ∈ range (alive (if d % 2 = 0 then 0 else LinkB (findLink j (2 * b))) p), piece s u e p h a g c 0 q = if 0 < fnlink s u e h g then ∑ q ∈ range (frhi (frid s u e h g 0) p - frlo (frid s u e h g 0) p), piece s u e p h a g c 0 q else 0
  --> t0 : ∀ q < alive (if d % 2 = 0 then 0 else LinkB (findLink j (2 * b))) p, ∀ (n t : ℕ), okTerm s (fsrc s u) p h g n t (if d % 2 = 0 then 0 else LinkA (findLink j (2 * b))) (if d % 2 = 0 then 0 else LinkB (findLink j (2 * b))) q = 1 → IsTerm s h a g c n t (piece s u e p h a g c 0 q)
  obtain ⟨s1, t1⟩ := v.side ha c d1 l1
  --> s1 : ∑ q ∈ range (alive (if d / 2 = 0 then 0 else LinkB (findLink j (2 * b + 1))) p), piece s u e p h a g c 1 q = if 1 < fnlink s u e h g then ∑ q ∈ range (frhi (frid s u e h g 1) p - frlo (frid s u e h g 1) p), piece s u e p h a g c 1 q else 0
  --> t1 : ∀ q < alive (if d / 2 = 0 then 0 else LinkB (findLink j (2 * b + 1))) p, ∀ (n t : ℕ), okTerm s (fsrc s u) p h g n t (if d / 2 = 0 then 0 else LinkA (findLink j (2 * b + 1))) (if d / 2 = 0 then 0 else LinkB (findLink j (2 * b + 1))) q = 1 → IsTerm s h a g c n t (piece s u e p h a g c 1 q)
  replace ok := checked rfl (ok p v.hp)
  generalize alive (if d % 2 = 0 then _ else _) p = m at *
  --> m : ℕ;  s0 : ∑ q ∈ range m, piece s u e p h a g c 0 q = …
  --> t0 : ∀ q < m, ∀ (n t : ℕ), okTerm s (fsrc s u) p h g n t (if d % 2 = 0 then 0 else LinkA (findLink j (2 * b))) (if d % 2 = 0 then 0 else LinkB (findLink j (2 * b))) q = 1 → IsTerm s h a g c n t (piece s u e p h a g c 0 q)
  --> ok : m + alive (if d / 2 = 0 then 0 else LinkB (findLink j (2 * b + 1))) p = 0 ∨ okRun s (fsrc s u) (edgeOf s u e) p h g (if d % 2 = 0 then 0 else LinkA (findLink j (2 * b))) (if d % 2 = 0 then 0 else LinkB (findLink j (2 * b))) (if d / 2 = 0 then 0 else LinkA (findLink j (2 * b + 1))) (if d / 2 = 0 then 0 else LinkB (findLink j (2 * b + 1))) m (m + alive (if d / 2 = 0 then 0 else LinkB (findLink j (2 * b + 1))) p) = 1
  --> ⊢ m + … = 0 ∧ dag.amp s u e p h a g c = 0 ∨ Panel s u e p h a g c (sliceOf (edgeOf s u e) p) … (m + …)
  generalize alive _ p = n at *
  --> n : ℕ;  s1 : ∑ q ∈ range n, piece s u e p h a g c 1 q = …
  --> t1 : ∀ q < n, ∀ (n t : ℕ), okTerm s (fsrc s u) p h g n t (if d / 2 = 0 then 0 else LinkA (findLink j (2 * b + 1))) (if d / 2 = 0 then 0 else LinkB (findLink j (2 * b + 1))) q = 1 → IsTerm s h a g c n t (piece s u e p h a g c 1 q)
  --> ok : m + n = 0 ∨ okRun s (fsrc s u) (edgeOf s u e) p h g … … … … m (m + n) = 1
  --> ⊢ m + n = 0 ∧ dag.amp s u e p h a g c = 0 ∨ Panel s u e p h a g c (sliceOf (edgeOf s u e) p) … (m + n)
  have sum : dag.amp s u e p h a g c = ∑ q ∈ range (m + n), if q < m then piece s u e p h a g c 0 q else piece s u e p h a g c 1 (q - m) := by
    rw [sum_range_add, sum_ite_of_true fun _ => mem_range.1, sum_ite_of_false fun q _ => (m.le_add_right q).not_gt, Engine.Dag.amp,
      ← inter_eq_right.2 (range_mono (show dag.nlink s u e h g ≤ 2 from front.2.1 ..)), ← sum_ite_mem]
    --> ⊢ (∑ i ∈ range 2, if i ∈ range (dag.nlink s u e h g) then dag.ang s u e h g i * ∑ q ∈ Ico (dag.rlo (dag.rid s u e h g i) p) (dag.rhi (dag.rid s u e h g i) p), dag.rad (dag.rid s u e h g i) p q * dag.entry (dag.blk s u e h g i) a q c else 0) = ∑ x ∈ range m, piece s u e p h a g c 0 x + ∑ x ∈ range n, piece s u e p h a g c 1 (m + x - m)
    simp only [Nat.add_sub_cancel_left, s0, s1, sum_range_succ, sum_range_zero, zero_add, mem_range, sum_Ico_eq_sum_range, mul_sum]
    rfl
  refine ok.imp (fun z => ⟨z, by rw [sum, z, sum_range_zero]⟩) fun ok => ?_
  --> ok : okRun s (fsrc s u) (edgeOf s u e) p h g (if d % 2 = 0 then 0 else LinkA (findLink j (2 * b))) (if d % 2 = 0 then 0 else LinkB (findLink j (2 * b))) (if d / 2 = 0 then 0 else LinkA (findLink j (2 * b + 1))) (if d / 2 = 0 then 0 else LinkB (findLink j (2 * b + 1))) m (m + n) = 1
  --> ⊢ Panel s u e p h a g c (sliceOf (edgeOf s u e) p) (headAt (SliceT (sliceOf (edgeOf s u e) p)) h g) (m + n)
  obtain ⟨y0, y1, edge, radial, count, few, inside, ok⟩ := checked (okRun_eq ..) ok
  --> y0 : Raw0 s ≤ sliceOf (edgeOf s u e) p;  y1 : sliceOf (edgeOf s u e) p < Raw0 (s + 1)
  --> edge : sliceEdge (sliceOf (edgeOf s u e) p) = edgeOf s u e
  --> radial : sliceP (sliceOf (edgeOf s u e) p) = p
  --> count : termCount (TermB (SliceT (sliceOf (edgeOf s u e) p) / 4294967296 + headAt (SliceT (sliceOf (edgeOf s u e) p)) h g)) = m + n
  --> few : m + n ≤ 9
  --> inside : headAt (SliceT (sliceOf (edgeOf s u e) p)) h g + (m + n) ≤ SliceT (sliceOf (edgeOf s u e) p) / 16777216 % 256
  --> ok : ∀ q < m + n, (if q < m then okTerm s (fsrc s u) p h g (m + n) (SliceT (sliceOf (edgeOf s u e) p) / 4294967296 + headAt (SliceT (sliceOf (edgeOf s u e) p)) h g + q) … … q else okTerm s (fsrc s u) p h g (m + n) (SliceT (sliceOf (edgeOf s u e) p) / 4294967296 + headAt (SliceT (sliceOf (edgeOf s u e) p)) h g + q) … … (q - m)) = 1
  refine ⟨mem_Ico.2 ⟨y0, y1⟩, edge, radial, count, few, inside, _, sum, fun q hq => ?_⟩
  --> q : ℕ;  hq : q < m + n
  --> ⊢ IsTerm s h a g c (m + n) (SliceT (sliceOf (edgeOf s u e) p) / 4294967296 + headAt (SliceT (sliceOf (edgeOf s u e) p)) h g + q) (if q < m then piece s u e p h a g c 0 q else piece s u e p h a g c 1 (q - m))
  have := ok q hq
  by_cases t : q < m <;> simp only [t, if_true, if_false] at this ⊢
  --> t : q < m
  --> this : okTerm s (fsrc s u) p h g (m + n) (SliceT (sliceOf (edgeOf s u e) p) / 4294967296 + headAt (SliceT (sliceOf (edgeOf s u e) p)) h g + q) (if d % 2 = 0 then 0 else LinkA (findLink j (2 * b))) (if d % 2 = 0 then 0 else LinkB (findLink j (2 * b))) q = 1
  --> ⊢ IsTerm s h a g c (m + n) … (piece s u e p h a g c 0 q)
  exacts [t0 q t _ _ this, t1 _ (Nat.sub_lt_left_of_lt_add (not_lt.1 t) hq) _ _ this]

end Gram.Index
end

section -- Gram.Index
/-! The slices and terms are those of the Dag, so the kernel's matrices bound its quadratic forms. -/

open Finset

namespace Gram.Index

open Base

set_option maxHeartbeats 200000

local notation "group(" s ", " a ")" => key s a / 4096 % 16
local notation "state(" s ", " a ")" => key s a % 4096
local notation "su(" y ")" => edgeU (sliceEdge y)
local notation "se(" y ")" => edgeE (sliceEdge y)

theorem reindex {ι κ : Type} {s : Finset ι} {t : Finset κ} (f : κ → ℝ) (e : ι → κ) (inv : κ → ι) (h : ∀ i ∈ s, e i ∈ t ∧ inv (e i) = i)
    (h' : ∀ k ∈ t, f k ≠ 0 → ∃ i ∈ s, e i = k) : ∑ k ∈ t, f k = ∑ i ∈ s, f (e i) :=
  (sum_of_injOn e (Set.LeftInvOn.injOn (f₁' := inv) fun i hi => (h i hi).2) (fun i hi => (h i hi).1)
    (fun k hk hn => by_contra fun h0 => hn (h' k hk h0)) fun _ _ => rfl).symm

variable [Base] [Index] {s u e p a b g c y : ℕ}

noncomputable def coord (s : ℕ) (x : ℕ → ℕ → ℝ) (a : ℕ) : ℝ := nu s a * x group(s, a) state(s, a)

noncomputable def mat (s u e p a b : ℕ) : ℝ := dag.amp s u e p group(fsrc s u, a) state(fsrc s u, a) group(s, b) state(s, b) * nu (fsrc s u) a / nu s b

noncomputable def sliceMat (s y : ℕ) : ℕ → ℕ → ℝ := mat s su(y) se(y) (sliceP y)

variable [Index.Spec]

theorem state_ok (hs : s < fnodes) (ha : a < Dim s) :
    group(s, a) < fgroups s ∧ state(s, a) < groupDim s group(s, a) ∧ state(s, a) < fbond ∧ stateAt s group(s, a) + state(s, a) = a :=
  checked (okState_eq ..) ((node_ok hs).2.1 a ha)

theorem slice_ok (hs : s < fnodes) (hy : y ∈ slicesOf s) : Valid s su(y) se(y) (sliceP y) ∧ fweight 0 s su(y) se(y) (sliceP y) = 𝟚^16 ∧ fsrc s su(y) = src y ∧
    edgeOf s su(y) se(y) = sliceEdge y ∧ sliceOf (sliceEdge y) (sliceP y) = y ∧ ∀ n < SliceT y / 𝟚^24 % 256, okListed (SliceT y) (sliceEdge y) (sliceP y) n = 1 := by
  obtain ⟨k, rfl⟩ := Nat.exists_eq_add_of_le (mem_Ico.1 hy).1
  --> k : ℕ;  hy : Raw0 s + k ∈ slicesOf s  ⊢ (long)
  obtain ⟨hu, he, hp, rest⟩ := checked (okSlice_eq ..) ((node_ok hs).2.2.2 k (Nat.lt_sub_iff_add_lt'.2 (mem_Ico.1 hy).2))
  --> hu : su(Raw0 s + k) < fnsrc s;  he : se(Raw0 s + k) < EdgeN (PairAt s + su(Raw0 s + k))
  --> hp : sliceP (Raw0 s + k) < fnp s su(Raw0 s + k) se(Raw0 s + k)
  --> rest : fweight 0 s su(Raw0 s + k) se(Raw0 s + k) (sliceP (Raw0 s + k)) = 65536 ∧ fsrc s su(Raw0 s + k) = SliceT (Raw0 s + k) % 16777216 ∧ edgeOf s su(Raw0 s + k) se(Raw0 s + k) = sliceEdge (Raw0 s + k) ∧ sliceOf (sliceEdge (Raw0 s + k)) (sliceP (Raw0 s + k)) = Raw0 s + k ∧ ∀ n < SliceT (Raw0 s + k) / 16777216 % 256, okListed (SliceT (Raw0 s + k)) (sliceEdge (Raw0 s + k)) (sliceP (Raw0 s + k)) n = 1
  --> ⊢ (long)
  exact ⟨⟨hs, hu, (pair_ok hs hu).1 ▸ he, hp⟩, rest⟩

variable [Base.Spec]

omit [Index] [Index.Spec] in
theorem nu_mem (s a : ℕ) : 0 < nu s a ∧ nu s a ≤ pw ((key s a / 𝟚^19 + 1 : ℕ) - 512) := by
  rw [nu, mant_eq, show ((key s a / 𝟚^19 + 1 : ℕ) - 512 : ℤ) = (4 : ℕ) + ((key s a / 𝟚^19 : ℕ) - 515) by push_cast; ring, pw_add, pw_nat]
  --> ⊢ 0 < ↑(8 + key s a / 65536 % 8) * pw (↑(key s a / 524288) - 515) ∧ ↑(8 + key s a / 65536 % 8) * pw (↑(key s a / 524288) - 515) ≤ 2 ^ 4 * pw (↑(key s a / 524288) - 515)
  exact ⟨mul_pos (by positivity) (pw_pos _), mul_le_mul_of_nonneg_right (mod_cast Nat.add_le_add_left (Nat.mod_lt _ (by decide)).le 8) (pw_pos _).le⟩

theorem Valid.support (v : Valid s u e p) (ha : a < Dim (fsrc s u)) (hg : g < fgroups s) (ne : dag.amp s u e p group(fsrc s u, a) state(fsrc s u, a) g c ≠ 0) :
    letI y := sliceOf (edgeOf s u e) p; letI b := stateAt s g + c
    (b < Dim s ∧ group(s, b) = g ∧ state(s, b) = c) ∧ (y ∈ slicesOf s ∧ sliceEdge y = edgeOf s u e ∧ sliceP y = p) ∧
    ∃ t ∈ termsOf y, ∃ c < termCols (TermB t), ∃ k < termLen (TermB t) c,
      a = stateAt (fsrc s u) (termH (TermB t)) + termOne (TermB t) * c + k ∧ b = stateAt s (termGH (TermB t) / 16) + c := by
  obtain ⟨-, hd, -, pos⟩ := state_ok v.ok.2.1 ha
  --> hd : key (fsrc s u) a % 4096 < groupDim (fsrc s u) (key (fsrc s u) a / 4096 % 16)
  --> pos : stateAt (fsrc s u) (key (fsrc s u) a / 4096 % 16) + key (fsrc s u) a % 4096 = a
  have P := (v.panel hd (Nat.mod_lt _ (by decide)) hg c).resolve_left (ne ·.2)
  --> P : Panel s u e p (key (fsrc s u) a / 4096 % 16) (key (fsrc s u) a % 4096) g c (sliceOf (edgeOf s u e) p) (headAt (SliceT (sliceOf (edgeOf s u e) p)) (key (fsrc s u) a / 4096 % 16) g) (panelSize (edgeOf s u e) p (key (fsrc s u) a / 4096 % 16) g)
  obtain ⟨f, sum, terms⟩ := P.sum
  --> f : ℕ → ℝ
  --> sum : dag.amp s u e p (key (fsrc s u) a / 4096 % 16) (key (fsrc s u) a % 4096) g c = ∑ q ∈ range (panelSize (edgeOf s u e) p (key (fsrc s u) a / 4096 % 16) g), f q
  --> terms : ∀ q < panelSize (edgeOf s u e) p (key (fsrc s u) a / 4096 % 16) g, IsTerm s (key (fsrc s u) a / 4096 % 16) (key (fsrc s u) a % 4096) g c (panelSize (edgeOf s u e) p (key (fsrc s u) a / 4096 % 16) g) (SliceT (sliceOf (edgeOf s u e) p) / 4294967296 + headAt (SliceT (sliceOf (edgeOf s u e) p)) (key (fsrc s u) a / 4096 % 16) g + q) (f q)
  obtain ⟨q, hq, ne⟩ := exists_ne_zero_of_sum_ne_zero (sum ▸ ne)
  --> q : ℕ;  hq : q ∈ range (panelSize (edgeOf s u e) p (key (fsrc s u) a / 4096 % 16) g);  ne : f q ≠ 0
  have T := terms q (mem_range.1 hq)
  --> T : IsTerm s (key (fsrc s u) a / 4096 % 16) (key (fsrc s u) a % 4096) g c (panelSize (edgeOf s u e) p (key (fsrc s u) a / 4096 % 16) g) (SliceT (sliceOf (edgeOf s u e) p) / 4294967296 + headAt (SliceT (sliceOf (edgeOf s u e) p)) (key (fsrc s u) a / 4096 % 16) g + q) (f q)
  obtain ⟨hc, row⟩ := T.support ne
  --> hc : c < termCols (TermB (SliceT (sliceOf (edgeOf s u e) p) / 4294967296 + headAt (SliceT (sliceOf (edgeOf s u e) p)) (key (fsrc s u) a / 4096 % 16) g + q))
  --> row : c < 4096 → ∃ k < termLen (TermB (SliceT (sliceOf (edgeOf s u e) p) / 4294967296 + headAt (SliceT (sliceOf (edgeOf s u e) p)) (key (fsrc s u) a / 4096 % 16) g + q)) c, key (fsrc s u) a % 4096 = termOne (TermB (SliceT (sliceOf (edgeOf s u e) p) / 4294967296 + headAt (SliceT (sliceOf (edgeOf s u e) p)) (key (fsrc s u) a / 4096 % 16) g + q)) * c + k
  have col := checked (okKey_eq ..) ((node_ok v.hs).1 g hg c (hc.trans_le T.cols))
  --> col : stateAt s g + c < Dim s ∧ Key (Col0 s + (stateAt s g + c)) / 4096 % 16 = g ∧ Key (Col0 s + (stateAt s g + c)) % 4096 = c
  obtain ⟨k, hk, row⟩ := row (col.2.2 ▸ Nat.mod_lt _ (by decide))
  --> k : ℕ
  --> hk : k < termLen (TermB (SliceT (sliceOf (edgeOf s u e) p) / 4294967296 + headAt (SliceT (sliceOf (edgeOf s u e) p)) (key (fsrc s u) a / 4096 % 16) g + q)) c
  --> row : key (fsrc s u) a % 4096 = termOne (TermB (SliceT (sliceOf (edgeOf s u e) p) / 4294967296 + headAt (SliceT (sliceOf (edgeOf s u e) p)) (key (fsrc s u) a / 4096 % 16) g + q)) * c + k
  exact ⟨col, ⟨P.mem, P.edge, P.radial⟩, _, mem_Ico.2 ⟨le_add_right le_self_add, by linear_combination P.inside + mem_range.1 hq⟩, c, hc, k, hk,
    by rw [T.H, add_assoc, ← row, pos], by rw [T.G]⟩

theorem slice_sliceMat (hs : s < fnodes) (hy : y ∈ slicesOf s) : Slice s y (sliceMat s y) := by
  obtain ⟨v, -, source, edge, back, listed⟩ := slice_ok hs hy
  --> v : Valid s su(y) se(y) (sliceP y);  source : fsrc s su(y) = src y
  --> edge : edgeOf s su(y) se(y) = sliceEdge y;  back : sliceOf (sliceEdge y) (sliceP y) = y
  --> listed : ∀ n < SliceT y / 16777216 % 256, okListed (SliceT y) (sliceEdge y) (sliceP y) n = 1
  constructor <;> rw [← source]
  --> ⊢ fsrc s su(y) < fnodes
  · exact v.ok.2.1
  --> ⊢ flevel (fsrc s su(y)) < flevel s
  · exact v.ok.2.2.1
  --> ⊢ ∀ a < Dim (fsrc s su(y)), ∀ b < Dim s, sliceMat s y a b ≠ 0 → ∃ t ∈ termsOf y, ∃ c < termCols (TermB t), ∃ k < termLen (TermB t) c, a = stateAt (fsrc s su(y)) (termH (TermB t)) + termOne (TermB t) * c + k ∧ b = stateAt s (termGH (TermB t) / 16) + c
  · intro a ha b hb ne
    --> a : ℕ;  ha : a < Dim (fsrc s su(y));  b : ℕ;  hb : b < Dim s;  ne : sliceMat s y a b ≠ 0
    have := (v.support ha (state_ok hs hb).1 (left_ne_zero_of_mul (div_ne_zero_iff.1 ne).1)).2.2
    --> this : ∃ t ∈ termsOf (sliceOf (edgeOf s su(y) se(y)) (sliceP y)), ∃ c < termCols (TermB t), ∃ k < termLen (TermB t) c, a = stateAt (fsrc s su(y)) (termH (TermB t)) + termOne (TermB t) * c + k ∧ stateAt s (key s b / 4096 % 16) + key s b % 4096 = stateAt s (termGH (TermB t) / 16) + c
    rwa [edge, back, (state_ok hs hb).2.2.2] at this
  intro a ha b hb t ht head gh
  --> a : ℕ;  ha : a < Dim (fsrc s su(y));  b : ℕ;  hb : b < Dim s;  t : ℕ;  ht : t ∈ termsOf y
  --> head : termCount (TermB t) ≠ 0
  --> gh : termGH (TermB t) = key s b / 4096 % 16 * 16 + key (fsrc s su(y)) a / 4096 % 16
  --> ⊢ termCount (TermB t) ≤ 9 ∧ ∃ θ x, |θ| ≤ 1 / 4503599627370496 ∧ (∀ k < termCount (TermB t), |x k - ↑(TermA (t + k))| ≤ 5 ∧ TermA (t + k) ≤ 18446744073709551616) ∧ sliceMat s y a b = ((1 + θ) * ∑ k ∈ range (termCount (TermB t)), termValue (t + k) (key (fsrc s su(y)) a % 4096) (key s b % 4096) (x k)) * nu (fsrc s su(y)) a / nu s b
  obtain ⟨k, rfl⟩ := Nat.exists_eq_add_of_le (mem_Ico.1 ht).1
  --> k : ℕ;  ht : SliceT y / 4294967296 + k ∈ termsOf y
  --> head : termCount (TermB (SliceT y / 4294967296 + k)) ≠ 0
  --> gh : termGH (TermB (SliceT y / 4294967296 + k)) = key s b / 4096 % 16 * 16 + key (fsrc s su(y)) a / 4096 % 16
  --> ⊢ (long)
  have hh : group(fsrc s su(y), a) < 16 := Nat.mod_lt _ (by decide)
  have split := (Nat.div_mod_unique hh.pos).2 ⟨(gh.trans (by rw [add_comm, mul_comm])).symm, hh⟩
  --> split : termGH (TermB (SliceT y / 4294967296 + k)) / 16 = key s b / 4096 % 16 ∧ termGH (TermB (SliceT y / 4294967296 + k)) % 16 = key (fsrc s su(y)) a / 4096 % 16
  --> ⊢ (long)
  have ok := (checked (okListed_eq ..) (listed k (Nat.lt_of_add_lt_add_left (mem_Ico.1 ht).2))).resolve_left head
  --> ok : okHead (SliceT y) (sliceEdge y) (sliceP y) k (termGH (TermB (SliceT y / 4294967296 + k)) % 16) (termGH (TermB (SliceT y / 4294967296 + k)) / 16) = 1
  --> ⊢ (long)
  rw [split.1, split.2] at ok
  --> ok : okHead (SliceT y) (sliceEdge y) (sliceP y) k (key (fsrc s su(y)) a / 4096 % 16) (key s b / 4096 % 16) = 1
  --> ⊢ (long)
  obtain ⟨first, pos⟩ := checked (okHead_eq ..) ok
  --> first : headAt (SliceT y) (key (fsrc s su(y)) a / 4096 % 16) (key s b / 4096 % 16) = k  ⊢ (long)
  have P := v.panel (state_ok v.ok.2.1 ha).2.1 hh (state_ok hs hb).1 state(s, b)
  rw [edge, back, first] at P
  replace P := P.resolve_left (pos.ne' ·.1)
  --> P : Panel s su(y) se(y) (sliceP y) (key (fsrc s su(y)) a / 4096 % 16) (key (fsrc s su(y)) a % 4096) (key s b / 4096 % 16) (key s b % 4096) y k (panelSize (sliceEdge y) (sliceP y) (key (fsrc s su(y)) a / 4096 % 16) (key s b / 4096 % 16))
  --> ⊢ (long)
  rw [← P.count] at P
  --> P : Panel s su(y) se(y) (sliceP y) (key (fsrc s su(y)) a / 4096 % 16) (key (fsrc s su(y)) a % 4096) (key s b / 4096 % 16) (key s b % 4096) y k (termCount (TermB (SliceT y / 4294967296 + k)))
  --> ⊢ (long)
  generalize termCount _ = n at P head
  --> n : ℕ
  --> P : Panel s su(y) se(y) (sliceP y) (key (fsrc s su(y)) a / 4096 % 16) (key (fsrc s su(y)) a % 4096) (key s b / 4096 % 16) (key s b % 4096) y k n
  --> head : n ≠ 0
  --> ⊢ n ≤ 9 ∧ ∃ θ x, |θ| ≤ 1 / 4503599627370496 ∧ (∀ k_1 < n, |x k_1 - ↑(TermA (SliceT y / 4294967296 + k + k_1))| ≤ 5 ∧ TermA (SliceT y / 4294967296 + k + k_1) ≤ 18446744073709551616) ∧ sliceMat s y a b = ((1 + θ) * ∑ k_1 ∈ range n, termValue (SliceT y / 4294967296 + k + k_1) (key (fsrc s su(y)) a % 4096) (key s b % 4096) (x k_1)) * nu (fsrc s su(y)) a / nu s b
  obtain ⟨f, sum, terms⟩ := P.sum
  --> f : ℕ → ℝ
  --> sum : dag.amp s su(y) se(y) (sliceP y) (key (fsrc s su(y)) a / 4096 % 16) (key (fsrc s su(y)) a % 4096) (key s b / 4096 % 16) (key s b % 4096) = ∑ q ∈ range n, f q
  --> terms : ∀ q < n, IsTerm s (key (fsrc s su(y)) a / 4096 % 16) (key (fsrc s su(y)) a % 4096) (key s b / 4096 % 16) (key s b % 4096) n (SliceT y / 4294967296 + k + q) (f q)
  choose! θ x small single near value using fun q hq => (terms q hq).value
  --> θ x : ℕ → ℝ;  small : ∀ q < n, |θ q| ≤ 1 / 4503599627370496;  single : ∀ q < n, n ≠ 1 → θ q = 0
  --> near : ∀ q < n, |x q - ↑(TermA (SliceT y / 4294967296 + k + q))| ≤ 5 ∧ TermA (SliceT y / 4294967296 + k + q) ≤ 18446744073709551616
  --> value : ∀ q < n, f q = (1 + θ q) * termValue (SliceT y / 4294967296 + k + q) (key (fsrc s su(y)) a % 4096) (key s b % 4096) (x q)
  have pos := pos_of_ne_zero head
  --> pos : 0 < n
  refine ⟨P.few, θ 0, x, small 0 pos, near, ?_⟩
  --> ⊢ sliceMat s y a b = ((1 + θ 0) * …) * nu (fsrc s su(y)) a / nu s b
  rw [sliceMat, mat, sum, mul_sum, sum_congr rfl fun q hq => ?_]
  --> q : ℕ;  hq : q ∈ range n
  --> ⊢ f q = (1 + θ 0) * termValue (SliceT y / 4294967296 + k + q) (key (fsrc s su(y)) a % 4096) (key s b % 4096) (x q)
  rw [mem_range] at hq
  --> hq : q < n
  rw [value q hq]
  --> ⊢ (1 + θ q) * … = (1 + θ 0) * termValue (SliceT y / 4294967296 + k + q) (key (fsrc s su(y)) a % 4096) (key s b % 4096) (x q)
  by_cases one : n = 1
  --> one : n = 1
  · rw [Nat.lt_one_iff.1 (hq.trans_eq one)]
  --> one : ¬n = 1
  · rw [single q hq one, single 0 pos one]

theorem Valid.coord_pull (v : Valid s u e p) (ha : a < Dim (fsrc s u)) (x : ℕ → ℕ → ℝ) :
    coord (fsrc s u) (dag.pull s u e p x) a = ∑ b ∈ range (Dim s), mat s u e p a b * coord s x b := by
  obtain ⟨hh, -, hb, -⟩ := state_ok v.ok.2.1 ha
  --> hh : key (fsrc s u) a / 4096 % 16 < fgroups (fsrc s u);  hb : key (fsrc s u) a % 4096 < fbond
  refine (congrArg (nu _ a * ·) (if_pos ⟨hh, hb⟩)).trans ?_
  --> ⊢ nu (fsrc s u) a * ∑ g ∈ range (dag.groups s), ∑ c ∈ range dag.bond, dag.amp s u e p (key (fsrc s u) a / 4096 % 16) (key (fsrc s u) a % 4096) g c * x g c = …
  rw [← sum_product', reindex (s := range (Dim s)) _ (fun b => (group(s, b), state(s, b))) fun k => stateAt s k.1 + k.2, mul_sum]
  --> ⊢ ∑ i ∈ range (Dim s), nu (fsrc s u) a * (dag.amp s u e p (key (fsrc s u) a / 4096 % 16) (key (fsrc s u) a % 4096) (key s i / 4096 % 16, key s i % 4096).1 (key s i / 4096 % 16, key s i % 4096).2 * x (key s i / 4096 % 16, key s i % 4096).1 (key s i / 4096 % 16, key s i % 4096).2) = …
  · exact sum_congr rfl fun b _ => by rw [mat, coord, ← mul_assoc (_ / _), div_mul_cancel₀ _ (nu_mem s b).1.ne']; /-> b : ℕ;  x✝ : b ∈ range (Dim s)  ⊢ (long) -/ ring
  --> ⊢ ∀ i ∈ range (Dim s), (key s i / 4096 % 16, key s i % 4096) ∈ range (dag.groups s) ×ˢ range dag.bond ∧ stateAt s (key s i / 4096 % 16, key s i % 4096).1 + (key s i / 4096 % 16, key s i % 4096).2 = i
  · intro b hb
    --> b : ℕ;  hb : b ∈ range (Dim s)
    --> ⊢ (key s b / 4096 % 16, key s b % 4096) ∈ … ∧ stateAt s (key s b / 4096 % 16, key s b % 4096).1 + (key s b / 4096 % 16, key s b % 4096).2 = b
    obtain ⟨hg, -, hc, pos⟩ := state_ok v.hs (mem_range.1 hb)
    --> hg : key s b / 4096 % 16 < fgroups s;  hc : key s b % 4096 < fbond
    --> pos : stateAt s (key s b / 4096 % 16) + key s b % 4096 = b
    exact ⟨mk_mem_product (mem_range.2 hg) (mem_range.2 hc), pos⟩
  --> ⊢ ∀ k ∈ range (dag.groups s) ×ˢ range dag.bond, dag.amp s u e p (key (fsrc s u) a / 4096 % 16) (key (fsrc s u) a % 4096) k.1 k.2 * x k.1 k.2 ≠ 0 → ∃ i ∈ range (Dim s), (key s i / 4096 % 16, key s i % 4096) = k
  · intro k hk h
    --> k : ℕ × ℕ;  hk : k ∈ range (dag.groups s) ×ˢ range dag.bond
    --> h : dag.amp s u e p (key (fsrc s u) a / 4096 % 16) (key (fsrc s u) a % 4096) k.1 k.2 * x k.1 k.2 ≠ 0
    obtain ⟨lt, eg, ec⟩ := (v.support ha (mem_range.1 (mem_product.1 hk).1) (left_ne_zero_of_mul h)).1
    --> lt : stateAt s k.1 + k.2 < Dim s;  eg : key s (stateAt s k.1 + k.2) / 4096 % 16 = k.1
    --> ec : key s (stateAt s k.1 + k.2) % 4096 = k.2
    exact ⟨_, mem_range.2 lt, Prod.ext eg ec⟩

theorem sum_slices (hs : s < fnodes) (G : ℕ → ℕ → ℕ → ℝ) (x : ℕ → ℝ) :
    ∑ u ∈ range (fnsrc s), ∑ e ∈ range (fnedge s u), ∑ p ∈ range (fnp s u e),
      fweight 0 s u e p / 𝟚^16 * form (Dim (fsrc s u)) (G (fsrc s u)) (fun a => ∑ b ∈ range (Dim s), mat s u e p a b * x b) =
    ∑ y ∈ slicesOf s, form (Dim (src y)) (G (src y)) fun a => ∑ b ∈ range (Dim s), sliceMat s y a b * x b := by
  rw [sum_sigma', sum_sigma', reindex (κ := (_ : (_ : ℕ) × ℕ) × ℕ) (s := slicesOf s) _ (fun y => ⟨⟨su(y), se(y)⟩, sliceP y⟩) fun k => sliceOf (edgeOf s k.1.1 k.1.2) k.2]
  --> ⊢ (∑ i ∈ slicesOf s, ↑(fweight 0 s ⟨⟨su(i), se(i)⟩, sliceP i⟩.fst.fst ⟨⟨su(i), se(i)⟩, sliceP i⟩.fst.snd ⟨⟨su(i), se(i)⟩, sliceP i⟩.snd) / 65536 * form (Dim (fsrc s ⟨⟨su(i), se(i)⟩, sliceP i⟩.fst.fst)) (G (fsrc s ⟨⟨su(i), se(i)⟩, sliceP i⟩.fst.fst)) fun a => ∑ b ∈ range (Dim s), mat s ⟨⟨su(i), se(i)⟩, sliceP i⟩.fst.fst ⟨⟨su(i), se(i)⟩, sliceP i⟩.fst.snd ⟨⟨su(i), se(i)⟩, sliceP i⟩.snd a b * x b) = …
  · exact sum_congr rfl fun y hy => by simp only [(slice_ok hs hy).2.1, (slice_ok hs hy).2.2.1]; /-> y : ℕ;  hy : y ∈ slicesOf s  ⊢ (↑65536 / 65536 * form (Dim (src y)) (G (src y)) fun a => ∑ x_1 ∈ range (Dim s), mat s su(y) se(y) (sliceP y) a x_1 * x x_1) = … -/ norm_num [sliceMat]
  --> ⊢ ∀ i ∈ slicesOf s, (⟨⟨su(i), se(i)⟩, sliceP i⟩ ∈ ((range (fnsrc s)).sigma fun u => range (fnedge s u)).sigma fun x => range (fnp s x.fst x.snd)) ∧ sliceOf (edgeOf s ⟨⟨su(i), se(i)⟩, sliceP i⟩.fst.fst ⟨⟨su(i), se(i)⟩, sliceP i⟩.fst.snd) ⟨⟨su(i), se(i)⟩, sliceP i⟩.snd = i
  all_goals simp only [mem_sigma, mem_range]
  --> ⊢ ∀ i ∈ slicesOf s, ((su(i) < fnsrc s ∧ se(i) < fnedge s su(i)) ∧ sliceP i < fnp s su(i) se(i)) ∧ sliceOf (edgeOf s su(i) se(i)) (sliceP i) = i
  · intro y hy
    --> y : ℕ;  hy : y ∈ slicesOf s
    --> ⊢ ((su(y) < fnsrc s ∧ se(y) < fnedge s su(y)) ∧ sliceP y < fnp s su(y) se(y)) ∧ sliceOf (edgeOf s su(y) se(y)) (sliceP y) = y
    obtain ⟨v, -, -, edge, back, -⟩ := slice_ok hs hy
    --> v : Valid s su(y) se(y) (sliceP y);  edge : edgeOf s su(y) se(y) = sliceEdge y
    --> back : sliceOf (sliceEdge y) (sliceP y) = y
    exact ⟨⟨⟨v.hu, v.he⟩, v.hp⟩, edge.symm ▸ back⟩
  --> ⊢ ∀ (k : (_ : (_ : ℕ) × ℕ) × ℕ), (k.fst.fst < fnsrc s ∧ k.fst.snd < fnedge s k.fst.fst) ∧ k.snd < fnp s k.fst.fst k.fst.snd → (↑(fweight 0 s k.fst.fst k.fst.snd k.snd) / 65536 * form (Dim (fsrc s k.fst.fst)) (G (fsrc s k.fst.fst)) fun a => ∑ b ∈ range (Dim s), mat s k.fst.fst k.fst.snd k.snd a b * x b) ≠ 0 → ∃ i ∈ slicesOf s, ⟨⟨su(i), se(i)⟩, sliceP i⟩ = k
  · intro ⟨⟨u, e⟩, p⟩ hk ne
    --> u e p : ℕ
    --> hk : (⟨⟨u, e⟩, p⟩.fst.fst < fnsrc s ∧ ⟨⟨u, e⟩, p⟩.fst.snd < fnedge s ⟨⟨u, e⟩, p⟩.fst.fst) ∧ ⟨⟨u, e⟩, p⟩.snd < fnp s ⟨⟨u, e⟩, p⟩.fst.fst ⟨⟨u, e⟩, p⟩.fst.snd
    --> ne : (↑(fweight 0 s ⟨⟨u, e⟩, p⟩.fst.fst ⟨⟨u, e⟩, p⟩.fst.snd ⟨⟨u, e⟩, p⟩.snd) / 65536 * form (Dim (fsrc s ⟨⟨u, e⟩, p⟩.fst.fst)) (G (fsrc s ⟨⟨u, e⟩, p⟩.fst.fst)) fun a => ∑ b ∈ range (Dim s), mat s ⟨⟨u, e⟩, p⟩.fst.fst ⟨⟨u, e⟩, p⟩.fst.snd ⟨⟨u, e⟩, p⟩.snd a b * x b) ≠ 0
    --> ⊢ ∃ i ∈ slicesOf s, ⟨⟨su(i), se(i)⟩, sliceP i⟩ = ⟨⟨u, e⟩, p⟩
    have v : Valid s u e p := ⟨hs, hk.1.1, hk.1.2, hk.2⟩
    obtain ⟨a, ha, ne⟩ := exists_ne_zero_of_sum_ne_zero (right_ne_zero_of_mul ne)
    --> a : ℕ;  ha : a ∈ range (Dim (fsrc s ⟨⟨u, e⟩, p⟩.fst.fst))
    --> ne : ∑ b ∈ range (Dim (fsrc s ⟨⟨u, e⟩, p⟩.fst.fst)), G (fsrc s ⟨⟨u, e⟩, p⟩.fst.fst) a b * ((fun a => …) a * (fun a => ∑ b ∈ range (Dim s), mat s ⟨⟨u, e⟩, p⟩.fst.fst ⟨⟨u, e⟩, p⟩.fst.snd ⟨⟨u, e⟩, p⟩.snd a b * x b) b) ≠ 0
    obtain ⟨_, -, ne⟩ := exists_ne_zero_of_sum_ne_zero ne
    --> ne : G (fsrc s ⟨⟨u, e⟩, p⟩.fst.fst) a w✝ * (… * … w✝) ≠ 0
    obtain ⟨b, hb, ne⟩ := exists_ne_zero_of_sum_ne_zero (left_ne_zero_of_mul (right_ne_zero_of_mul ne))
    --> b : ℕ;  hb : b ∈ range (Dim s)
    --> ne : mat s ⟨⟨u, e⟩, p⟩.fst.fst ⟨⟨u, e⟩, p⟩.fst.snd ⟨⟨u, e⟩, p⟩.snd a b * x b ≠ 0
    obtain ⟨mem, edge, radial⟩ := (v.support (mem_range.1 ha) (state_ok hs (mem_range.1 hb)).1
      (left_ne_zero_of_mul (div_ne_zero_iff.1 (left_ne_zero_of_mul ne)).1)).2.1
    --> mem : sliceOf (edgeOf s u e) p ∈ slicesOf s
    --> edge : sliceEdge (sliceOf (edgeOf s u e) p) = edgeOf s u e
    --> radial : sliceP (sliceOf (edgeOf s u e) p) = p
    exact ⟨_, mem, by rw [edge, radial, v.ok.2.2.2.2.1, v.ok.2.2.2.2.2.1]⟩

theorem le_form {G : ℕ → ℕ → ℕ → ℝ} {Q : ℕ → (ℕ → ℕ → ℝ) → ℝ} (hG : ∀ s < fnodes, Dominates sliceMat G s) (hQ : dag.Below 0 Q) (hs : s < fnodes) (x : ℕ → ℕ → ℝ) :
    Q s x ≤ form (Dim s) (G s) (coord s x) := by
  induction s using (measure flevel).wf.induction generalizing x with | _ s ih => ?_
  --> ih : ∀ (y : ℕ), WellFoundedRelation.rel y s → y < fnodes → ∀ (x : ℕ → ℕ → ℝ), Q y x ≤ form (Dim y) (G y) (coord y x)
  refine (hQ s hs x).trans (((hG s hs).step _).trans' (add_le_add (le_of_eq ?_) ?_))
  --> ⊢ (↑(dag.start 0 s) - 1) * x 0 0 ^ 2 = (↑(fstart 0 s) - 1) / 16 * coord s x 0 ^ 2
  · change (fstart 0 s - 1 : ℝ) * _ = _
    --> ⊢ (↑(fstart 0 s) - 1) * x 0 0 ^ 2 = (↑(fstart 0 s) - 1) / 16 * coord s x 0 ^ 2
    obtain h | ⟨-, h⟩ := (hG s hs).start
    --> h : fstart 0 s = 1
    · simp [h]
    --> h : key s 0 = 269484032
    · norm_num [coord, nu, h, mant_eq, pw]; /-> ⊢ (↑(fstart 0 s) - 1) * x 0 0 ^ 2 = (↑(fstart 0 s) - 1) / 16 * (4 * x 0 0) ^ 2 -/ ring
  --> ⊢ ∑ u ∈ range (dag.nsrc s), ∑ e ∈ range (dag.nedge s u), ∑ p ∈ range (dag.np s u e), ↑(dag.weight 0 s u e p) / 65536 * Q (dag.src s u) (dag.pull s u e p x) ≤ ∑ y ∈ slicesOf s, form (Dim (src y)) (G (src y)) fun a => ∑ b ∈ range (Dim s), sliceMat s y a b * coord s x b
  rw [← sum_slices hs]
  --> ⊢ … ≤ ∑ u ∈ range (fnsrc s), ∑ e ∈ range (fnedge s u), ∑ p ∈ range (fnp s u e), ↑(fweight 0 s u e p) / 65536 * form (Dim (fsrc s u)) (G (fsrc s u)) fun a => ∑ b ∈ range (Dim s), mat s u e p a b * coord s x b
  refine sum_le_sum fun u hu => sum_le_sum fun e he => sum_le_sum fun p hp => mul_le_mul_of_nonneg_left ?_ (by positivity)
  --> u : ℕ;  hu : u ∈ range (dag.nsrc s);  e : ℕ;  he : e ∈ range (dag.nedge s u);  p : ℕ
  --> hp : p ∈ range (dag.np s u e)
  --> ⊢ Q (dag.src s u) (dag.pull s u e p x) ≤ form (Dim (fsrc s u)) (G (fsrc s u)) fun a => ∑ b ∈ range (Dim s), mat s u e p a b * coord s x b
  have v : Valid s u e p := ⟨hs, mem_range.1 hu, mem_range.1 he, mem_range.1 hp⟩
  refine (ih _ v.ok.2.2.1 v.ok.2.1 _).trans_eq (sum_congr rfl fun a ha => sum_congr rfl fun b hb => ?_)
  --> a : ℕ;  ha : a ∈ range (Dim (fsrc s u));  b : ℕ;  hb : b ∈ range (Dim (fsrc s u))
  --> ⊢ G (fsrc s u) a b * (coord (fsrc s u) (dag.pull s u e p x) a * coord (fsrc s u) (dag.pull s u e p x) b) = G (fsrc s u) a b * ((fun a => …) a * (fun a => ∑ b ∈ range (Dim s), mat s u e p a b * coord s x b) b)
  rw [v.coord_pull (mem_range.1 ha), v.coord_pull (mem_range.1 hb)]

theorem sound {b : ℝ} (h : Contracts b) : dag.Bounded 0 b ∧ dag.Normed groupDim scaleOf := by
  obtain ⟨G, hG, rfl⟩ := h sliceMat fun _ hs _ => slice_sliceMat hs
  --> G : ℕ → ℕ → ℕ → ℝ;  hG : ∀ s < fnodes, Dominates sliceMat G s
  --> h : Contracts (G froot 0 0 * nu froot 0 ^ 2)
  --> ⊢ dag.Bounded 0 (G froot 0 0 * nu froot 0 ^ 2) ∧ dag.Normed groupDim scaleOf
  obtain ⟨root, dim, zero⟩ := checked (okRoot_eq _) okNode_all.2
  --> root : froot < fnodes;  dim : Dim froot = 1;  zero : Key (Col0 froot) % 65536 = 0
  refine ⟨fun Q hQ => (le_form hG hQ root _).trans_eq ?_, fun Q hQ s hs x => (le_form hG hQ hs x).trans ?_⟩
  --> Q : ℕ → (ℕ → ℕ → ℝ) → ℝ;  hQ : dag.Below 0 Q
  --> ⊢ form (Dim froot) (G froot) (coord froot fun g c => if g = 0 ∧ c = 0 then 1 else 0) = G froot 0 0 * nu froot 0 ^ 2
  · have : group(froot, 0) = 0 ∧ state(froot, 0) = 0 :=
      ⟨(Nat.mod_mul_right_div_self ..).symm.trans (congrArg (· / 4096) zero), (Nat.mod_mul_right_mod _ _ 16).symm.trans (congrArg (· % 4096) zero)⟩
    simp only [form, dim, sum_range_one, coord, if_pos this, mul_one, sq]
  --> Q : ℕ → (ℕ → ℕ → ℝ) → ℝ;  hQ : dag.Below 0 Q;  s : ℕ;  hs : s < dag.nodes;  x : ℕ → ℕ → ℝ
  --> ⊢ form (Dim s) (G s) (coord s x) ≤ (∑ g ∈ range (dag.groups s), ∑ c ∈ range (groupDim s g), 2 ^ (↑(scaleOf s g c) - 512) * |x g c|) ^ 2
  trans (∑ a ∈ range (Dim s), |coord s x a|) ^ 2
  --> ⊢ form (Dim s) (G s) (coord s x) ≤ (∑ a ∈ range (Dim s), |coord s x a|) ^ 2
  · rw [sq, sum_mul_sum]
    --> ⊢ form (Dim s) (G s) (coord s x) ≤ ∑ i ∈ range (Dim s), ∑ j ∈ range (Dim s), |coord s x i| * |coord s x j|
    exact sum_le_sum fun a ha => sum_le_sum fun b hb =>
      (le_of_abs_le (abs_mul_le ((hG s hs).small a (mem_range.1 ha) b (mem_range.1 hb)) (abs_mul ..).le)).trans_eq (one_mul _)
  --> ⊢ (∑ a ∈ range (Dim s), |coord s x a|) ^ 2 ≤ …
  refine pow_le_pow_left₀ (by positivity) ?_ 2
  --> ⊢ ∑ a ∈ range (Dim s), |coord s x a| ≤ ∑ g ∈ range (dag.groups s), …
  rw [sum_sigma', reindex (κ := (_ : ℕ) × ℕ) (s := range (Dim s)) _ (fun a => ⟨group(s, a), state(s, a)⟩) fun k => stateAt s k.1 + k.2]
  --> ⊢ ∑ a ∈ range (Dim s), |coord s x a| ≤ ∑ i ∈ range (Dim s), 2 ^ (↑(scaleOf s ⟨key s i / 4096 % 16, key s i % 4096⟩.fst ⟨key s i / 4096 % 16, key s i % 4096⟩.snd) - 512) * |x ⟨key s i / 4096 % 16, key s i % 4096⟩.fst ⟨key s i / 4096 % 16, key s i % 4096⟩.snd|
  · refine sum_le_sum fun a ha => abs_mul_le ?_ le_rfl
    --> a : ℕ;  ha : a ∈ range (Dim s)
    --> ⊢ |nu s a| ≤ 2 ^ (↑(scaleOf s ⟨key s a / 4096 % 16, key s a % 4096⟩.fst ⟨key s a / 4096 % 16, key s a % 4096⟩.snd) - 512)
    rw [scaleOf_eq, (state_ok hs (mem_range.1 ha)).2.2.2, abs_of_pos (nu_mem s a).1]
    --> ⊢ nu s a ≤ 2 ^ (↑(Key (Col0 s + a) / 524288 + 1) - 512)
    exact (nu_mem s a).2
  --> ⊢ ∀ i ∈ range (Dim s), (⟨key s i / 4096 % 16, key s i % 4096⟩ ∈ (range (dag.groups s)).sigma fun g => range (groupDim s g)) ∧ stateAt s ⟨key s i / 4096 % 16, key s i % 4096⟩.fst + ⟨key s i / 4096 % 16, key s i % 4096⟩.snd = i
  all_goals simp only [mem_sigma, mem_range]
  --> ⊢ ∀ i < Dim s, (key s i / 4096 % 16 < dag.groups s ∧ key s i % 4096 < groupDim s (key s i / 4096 % 16)) ∧ stateAt s (key s i / 4096 % 16) + key s i % 4096 = i
  · exact fun a ha => have h := state_ok hs ha; ⟨⟨h.1, h.2.1⟩, h.2.2.2⟩
  --> ⊢ ∀ (k : (_ : ℕ) × ℕ), k.fst < dag.groups s ∧ k.snd < groupDim s k.fst → 2 ^ (↑(scaleOf s k.fst k.snd) - 512) * |x k.fst k.snd| ≠ 0 → ∃ i < Dim s, … = k
  · intro k hk _
    --> k : (_ : ℕ) × ℕ;  hk : k.fst < dag.groups s ∧ k.snd < groupDim s k.fst
    --> a✝ : 2 ^ (↑(scaleOf s k.fst k.snd) - 512) * |x k.fst k.snd| ≠ 0
    obtain ⟨lt, eg, ec⟩ := checked (okKey_eq ..) ((node_ok hs).1 _ hk.1 _ hk.2)
    --> lt : stateAt s k.fst + k.snd < Dim s
    --> eg : Key (Col0 s + (stateAt s k.fst + k.snd)) / 4096 % 16 = k.fst
    --> ec : Key (Col0 s + (stateAt s k.fst + k.snd)) % 4096 = k.snd
    exact ⟨_, lt, Sigma.ext eg (heq_of_eq ec)⟩

end Gram.Index
end

section -- Gram.Runs
/-! The order of the words in a lane. The terms `t0 ≤ t < t1` of a cell form panels, and in column `c` the panel that starts at `t` has a run of rows `a`.
A lane lists the items `256 t + a`, first by their kind, which is oct, quad or rest. -/

open Finset

namespace Gram.Plan

open Base Shape

variable {a b c f i j k n t u t0 t1 : ℕ}

theorem rem_lt [NeZero n] : a % n < n := a.mod_lt (NeZero.pos n)

theorem pack_div (h : b < n) : (n * a + b) / n = a := by rw [Nat.mul_add_div h.pos, Nat.div_eq_of_lt h, add_zero]

theorem pack_mod (h : b < n) : (n * a + b) % n = b := by rw [Nat.mul_add_mod, Nat.mod_eq_of_lt h]

theorem place_lt {f : ℕ → ℕ} (h : t ∈ Ico a b) (hj : j < f t) : ∑ u ∈ Ico a t, f u + j < ∑ u ∈ Ico a b, f u :=
  (Nat.add_lt_add_left hj _).trans_le ((sum_Ico_succ_top (mem_Ico.1 h).1 f).ge.trans (sum_le_sum_of_subset (Ico_subset_Ico_right (mem_Ico.1 h).2)))

theorem exists_place {f : ℕ → ℕ} (h : k < ∑ u ∈ Ico a b, f u) : ∃ t ∈ Ico a b, ∃ j < f t, k = ∑ u ∈ Ico a t, f u + j := by
  induction (nonempty_Ico.1 (nonempty_of_sum_ne_zero h.ne_bot)).le with
  --> h : k < ∑ u ∈ Ico a a, f u  ⊢ ∃ t ∈ Ico a a, ∃ j < f t, k = ∑ u ∈ Ico a t, f u + j
  | refl => rw [Ico_self] at h; /-> h : k < ∑ u ∈ ∅, f u -/ cases h
  | @step b le ih =>
    --> le : a.le b;  ih : k < ∑ u ∈ Ico a b, f u → ∃ t ∈ Ico a b, ∃ j < f t, k = ∑ u ∈ Ico a t, f u + j
    --> h : k < ∑ u ∈ Ico a b.succ, f u  ⊢ ∃ t ∈ Ico a b.succ, ∃ j < f t, k = ∑ u ∈ Ico a t, f u + j
    rw [sum_Ico_succ_top le] at h
    --> h : k < ∑ k ∈ Ico a b, f k + f b
    rcases k.lt_or_ge (∑ u ∈ Ico a b, f u) with l | l
    --> l : k < ∑ u ∈ Ico a b, f u
    · exact (ih l).imp fun _ => And.imp_left (Ico_subset_Ico_right b.le_succ ·)
    --> l : k ≥ ∑ u ∈ Ico a b, f u
    · obtain ⟨j, rfl⟩ := Nat.exists_eq_add_of_le l
      --> j : ℕ
      --> ih : ∑ u ∈ Ico a b, f u + j < ∑ u ∈ Ico a b, f u → ∃ t ∈ Ico a b, ∃ j_1 < f t, ∑ u ∈ Ico a b, f u + j = ∑ u ∈ Ico a t, f u + j_1
      --> h : ∑ u ∈ Ico a b, f u + j < ∑ k ∈ Ico a b, f k + f b
      --> l : ∑ u ∈ Ico a b, f u + j ≥ ∑ u ∈ Ico a b, f u
      --> ⊢ ∃ t ∈ Ico a b.succ, ∃ j_1 < f t, ∑ u ∈ Ico a b, f u + j = ∑ u ∈ Ico a t, f u + j_1
      exact ⟨b, mem_Ico.2 ⟨le, b.lt_succ_self⟩, j, Nat.lt_of_add_lt_add_left h, rfl⟩

theorem place_inj {f : ℕ → ℕ} (hi : i < f t) (hj : j < f u) (e : ∑ v ∈ Ico 0 t, f v + i = ∑ v ∈ Ico 0 u, f v + j) : t = u ∧ i = j := by
  obtain l | rfl | l := t.lt_trichotomy u
  --> l : t < u
  · cases (Nat.lt_add_right j (place_lt (mem_Ico.2 ⟨t.zero_le, l⟩) hi)).ne e
  --> hj : j < f t;  e : ∑ v ∈ Ico 0 t, f v + i = ∑ v ∈ Ico 0 t, f v + j  ⊢ t = t ∧ i = j
  · exact ⟨rfl, Nat.add_left_cancel e⟩
  --> l : u < t
  · cases (Nat.lt_add_right i (place_lt (mem_Ico.2 ⟨u.zero_le, l⟩) hj)).ne' e

variable [Base] [Plan]

abbrev count (t : ℕ) : ℕ := termCount (TermB t)

def run (c t : ℕ) : ℕ := if count t = 0 then 0 else runLen t (TermB t) c % 256

theorem run_lt : run c t < 256 := by rw [run]; split_ifs; /-> h✝ : count t = 0  ⊢ 0 < 256 -/ exacts [by decide, rem_lt]

theorem head_of_lt (h : a < run c t) : count t ≠ 0 := fun e => h.ne_bot (if_pos e)

def before (c t0 t i : ℕ) : ℕ := ∑ u ∈ Ico t0 t, portion i (run c u)

structure Heads (t0 t1 : ℕ) : Prop where
  first : t0 < t1 → count t0 ≠ 0
  inner : ∀ t ∈ Ico t0 t1, ∀ u, t < u → u < t + count t → count u = 0
  next : ∀ t ∈ Ico t0 t1, count t ≠ 0 → t + count t < t1 → count (t + count t) ≠ 0

omit [Plan] in
theorem Heads.exists_head (H : Heads t0 t1) (h : t0 ≤ u) (lt : u < t1) : ∃ t ∈ Ico t0 t1, ∃ l < count t, u = t + l := by
  induction h with
  --> lt : t0 < t1  ⊢ ∃ t ∈ Ico t0 t1, ∃ l < count t, t0 = t + l
  | refl => exact ⟨t0, left_mem_Ico.2 lt, 0, (H.first lt).bot_lt, rfl⟩
  | @step u le ih =>
    --> le : t0.le u;  ih : u < t1 → ∃ t ∈ Ico t0 t1, ∃ l < count t, u = t + l;  lt : u.succ < t1
    --> ⊢ ∃ t ∈ Ico t0 t1, ∃ l < count t, u.succ = t + l
    obtain ⟨t, ht, l, hl, rfl⟩ := ih (Nat.lt_of_succ_lt lt)
    --> t : ℕ;  ht : t ∈ Ico t0 t1;  l : ℕ;  hl : l < count t;  le : t0.le (t + l)
    --> ih : t + l < t1 → ∃ t_1 ∈ Ico t0 t1, ∃ l_1 < count t_1, t + l = t_1 + l_1;  lt : (t + l).succ < t1
    --> ⊢ ∃ t_1 ∈ Ico t0 t1, ∃ l_1 < count t_1, (t + l).succ = t_1 + l_1
    rcases (Nat.succ_le_of_lt hl).lt_or_eq with e | e
    --> e : l.succ < count t
    · exact ⟨t, ht, _, e, rfl⟩
    --> e : l.succ = count t
    · exact ⟨_, mem_Ico.2 ⟨le.step, lt⟩, 0, ((e ▸ H.next t ht hl.ne_bot :) lt).bot_lt, rfl⟩

variable [Shape]

structure Lengths (c t0 t1 f : ℕ) : Prop extends Heads t0 t1 where
  short : t1 ≤ t0 + 257
  octs : 8 * octs f = ∑ i ∈ Ico 0 1, before c t0 t1 i
  quads : 4 * quads f = ∑ i ∈ Ico 0 2, before c t0 t1 i
  len : f % 1024 = ∑ i ∈ Ico 0 3, before c t0 t1 i

variable [Plan.Spec]

theorem portion_zero : portion i 0 = 0 := by rw [portion_eq]; /-> ⊢ (if i = 0 then 0 / 8 * 8 else if i = 1 then 0 / 4 % 2 * 4 else 0 % 4) = 0 -/ split_ifs <;> rfl

theorem sum_portion (n : ℕ) : ∑ i ∈ Ico 0 1, portion i n = n / 8 * 8 ∧ ∑ i ∈ Ico 0 2, portion i n = n / 4 * 4 ∧ ∑ i ∈ Ico 0 3, portion i n = n := by
  have e : n / 8 * 8 + n / 4 % 2 * 4 = n / 4 * 4 := by
    nth_rw 2 [← (n / 4).div_add_mod' 2]; rw [add_mul, mul_assoc, Nat.div_div_eq_div_mul]; /-> ⊢ n / 8 * 8 + n / 4 % 2 * 4 = n / (4 * 2) * (2 * 4) + n / 4 % 2 * 4 -/ rfl
  simp [sum_range_succ, portion_eq, e, n.div_add_mod']

theorem cut_sum (h : i < 3) : cut i n = ∑ i ∈ Ico 0 i, portion i n := (cut_eq ..).trans <| match i with
  | 0 => rfl
  | 1 => (sum_portion n).1.symm
  | 2 => (sum_portion n).2.1.symm

theorem row_lt (hi : i ∈ Ico 0 3) (hj : j < portion i n) : ∑ i ∈ Ico 0 i, portion i n + j < n :=
  (place_lt (f := (portion · n)) hi hj).trans_eq (sum_portion n).2.2

theorem Heads.scan (H : Heads t0 t1) (hu : u < t1) (hj : j < portion i (run c u)) (h0 : t0 ≤ t) (head : count t ≠ 0) (le : t ≤ u) (fuel : u < t + n) :
    scanRuns n t c i (before c t u i + j) = 256 * u + (cut i (run c u) + j) := by
  have zero {v} (h : count v = 0) : portion i (run c v) = 0 := by rw [run, if_pos h, portion_zero]
  induction n generalizing t with
  --> fuel : u < t + 0  ⊢ scanRuns 0 t c i (before c t u i + j) = 256 * u + (cut i (run c u) + j)
  | zero => cases fuel.not_ge le
  | succ n ih =>
    --> ih : ∀ {t : ℕ}, t0 ≤ t → count t ≠ 0 → t ≤ u → u < t + n → scanRuns n t c i (before c t u i + j) = 256 * u + (cut i (run c u) + j)
    --> fuel : u < t + (n + 1)
    --> ⊢ scanRuns (n + 1) t c i (before c t u i + j) = 256 * u + (cut i (run c u) + j)
    have ht := mem_Ico.2 ⟨h0, le.trans_lt hu⟩
    --> ht : t ∈ Ico t0 t1
    rw [scanRuns_eq]; dsimp only
    --> ⊢ (if n + 1 = 0 then 0 else if before c t u i + j < portion i (runLen t (TermB t) c % 256) then 256 * t + (cut i (runLen t (TermB t) c % 256) + (before c t u i + j)) else scanRuns (n + 1 - 1) (t + termCount (TermB t)) c i (before c t u i + j - portion i (runLen t (TermB t) c % 256))) = 256 * u + (cut i (run c u) + j)
    rw [if_neg n.succ_ne_zero, ← show run c t = _ from if_neg head, before]
    --> ⊢ (if ∑ u ∈ Ico t u, portion i (run c u) + j < portion i (run c t) then 256 * t + (cut i (run c t) + (∑ u ∈ Ico t u, portion i (run c u) + j)) else scanRuns (n + 1 - 1) (t + termCount (TermB t)) c i (∑ u ∈ Ico t u, portion i (run c u) + j - portion i (run c t))) = 256 * u + (cut i (run c u) + j)
    obtain rfl | lt := le.eq_or_lt
    --> hu : t < t1;  hj : j < portion i (run c t)
    --> ih : ∀ {t_1 : ℕ}, t0 ≤ t_1 → count t_1 ≠ 0 → t_1 ≤ t → t < t_1 + n → scanRuns n t_1 c i (before c t_1 t i + j) = 256 * t + (cut i (run c t) + j)
    --> le : t ≤ t;  fuel : t < t + (n + 1)
    --> ⊢ (if ∑ u ∈ Ico t t, portion i (run c u) + j < portion i (run c t) then 256 * t + (cut i (run c t) + (∑ u ∈ Ico t t, portion i (run c u) + j)) else scanRuns (n + 1 - 1) (t + termCount (TermB t)) c i (∑ u ∈ Ico t t, portion i (run c u) + j - portion i (run c t))) = 256 * t + (cut i (run c t) + j)
    · rw [Ico_self, sum_empty, zero_add, if_pos hj]
    --> lt : t < u
    have le : t + count t ≤ u := not_lt.1 fun h => hj.ne_bot (zero (H.inner t ht u lt h))
    have pos : t < t + count t := Nat.lt_add_of_pos_right head.bot_lt
    rw [← sum_Ico_consecutive _ pos.le le, sum_eq_sum_Ico_succ_bot pos, sum_eq_zero fun v h => zero ((mem_Ico.1 h).elim (H.inner t ht v)), add_zero, add_assoc,
      if_neg (Nat.le_add_right ..).not_gt, Nat.add_sub_cancel_left]
    --> ⊢ scanRuns (n + 1 - 1) (t + termCount (TermB t)) c i (∑ i_1 ∈ Ico (t + count t) u, portion i (run c i_1) + j) = 256 * u + (cut i (run c u) + j)
    exact ih (h0.trans pos.le) (H.next t ht head (le.trans_lt hu)) le (fuel.trans_le (Nat.add_lt_add_right pos n))

theorem Heads.lengths {v : ℕ} (H : Heads (v / 256 % 𝟚^28) (v / 256 % 𝟚^28 + v % 256)) (h : f % 1024 + quads f * 𝟚^20 + octs f * 𝟚^40 = runSum v c) :
    Lengths c (v / 256 % 𝟚^28) (v / 256 % 𝟚^28 + v % 256) f := by
  have fields {a b c x y z : ℕ} (_ : a < 1024) (_ : b < 256) (_ : x ≤ 𝟚^16) (_ : y ≤ x) (_ : a + b * 𝟚^20 + c * 𝟚^40 = x + y * 𝟚^20 + z * 𝟚^40) :
      a = x ∧ b = y ∧ c = z := by omega
  replace h := h.trans (runSum_eq ..)
  --> h : … = let one := fun k => let t := v / 256 % 268435456 + k; let b := TermB t; let n := if termCount b = 0 then 0 else runLen t b c % 256; n + n / 4 * 1048576 + n / 8 * 1099511627776; ∑ k_ ∈ range (v % 256), one k_
  have hn : v % 256 < 256 := rem_lt
  generalize v / 256 % 𝟚^28 = t, v % 256 = n at *
  --> t n : ℕ;  H : Heads t (t + n);  h : … = let one := fun k => let t := t + k; …; ∑ k_ ∈ range n, one k_
  --> hn : n < 256  ⊢ Lengths c t (t + n) f
  change _ = ∑ k ∈ range n, (run c (t + k) + run c (t + k) / 4 * _ + run c (t + k) / 8 * _) at h
  --> h : … = ∑ k ∈ range n, (run c (t + k) + run c (t + k) / 4 * 1048576 + run c (t + k) / 8 * 1099511627776)
  rw [sum_add_distrib, sum_add_distrib, ← sum_mul, ← sum_mul] at h
  --> h : … = ∑ x ∈ range n, run c (t + x) + (∑ i ∈ range n, run c (t + i) / 4) * 1048576 + (∑ i ∈ range n, run c (t + i) / 8) * 1099511627776
  obtain ⟨e1, e4, e8⟩ := fields rem_lt ((quads_eq f).trans_lt rem_lt)
    ((sum_le_card_nsmul _ _ 256 fun _ _ => run_lt.le).trans (Nat.mul_le_mul_right 256 ((card_range n).trans_le hn.le))) (sum_le_sum fun _ _ => Nat.div_le_self ..) h
  --> e1 : f % 1024 = ∑ x ∈ range n, run c (t + x);  e4 : quads f = ∑ i ∈ range n, run c (t + i) / 4
  --> e8 : octs f = ∑ i ∈ range n, run c (t + i) / 8
  refine ⟨H, Nat.add_le_add_left hn.le.step t, .trans ?_ sum_comm, .trans ?_ sum_comm, .trans ?_ sum_comm⟩ <;> simp only [sum_portion] <;>
    rw [sum_Ico_eq_sum_range, Nat.add_sub_cancel_left]
  --> ⊢ 8 * octs f = ∑ k ∈ range n, run c (t + k) / 8 * 8
  · rw [← sum_mul, e8, mul_comm]
  --> ⊢ 4 * quads f = ∑ k ∈ range n, run c (t + k) / 4 * 4
  · rw [← sum_mul, e4, mul_comm]
  --> ⊢ f % 1024 = ∑ k ∈ range n, run c (t + k)
  · exact e1

namespace Lengths

variable (L : Lengths c t0 t1 f)
include L

theorem item (hi : i ∈ Ico 0 3) (ht : t ∈ Ico t0 t1) (hj : j < portion i (run c t)) :
    itemOf t0 c f (∑ i ∈ Ico 0 i, before c t0 t1 i + (before c t0 t i + j)) = 256 * t + (∑ i ∈ Ico 0 i, portion i (run c t) + j) := by
  obtain ⟨h0, h1⟩ := mem_Ico.1 ht
  --> h0 : t0 ≤ t;  h1 : t < t1
  have lt (n) : ∑ i ∈ Ico 0 i, before c t0 t1 i + (before c t0 t i + j) < ∑ i ∈ Ico 0 n, before c t0 t1 i ↔ i < n :=
    ⟨fun h => not_le.1 fun l => h.not_ge (le_add_right (sum_le_sum_of_subset (Ico_subset_Ico_right l))), fun h => place_lt (mem_Ico.2 ⟨i.zero_le, h⟩) (place_lt ht hj)⟩
  have first (i k) : scanFirst t0 c i k = scanRuns 257 t0 c i k := by rw [scanFirst_eq, scanRuns_eq 257]; /-> ⊢ (let b := TermB t0; let m := runLen t0 b c % 256; let d := portion i m; if k < d then 256 * t0 + (cut i m + k) else scanRuns 256 (t0 + termCount b) c i (k - d)) = let b := TermB t0; let m := runLen t0 b c % 256; let d := portion i m; if 257 = 0 then 0 else if k < d then 256 * t0 + (cut i m + k) else scanRuns (257 - 1) (t0 + termCount b) c i (k - d) -/ exact (if_neg (by decide)).symm
  replace hi := (mem_Ico.1 hi).2
  --> hi : i < 3
  rw [← cut_sum hi, ← L.scan h1 hj le_rfl (L.first (h0.trans_lt h1)) h0 (h1.trans_le L.short)]
  --> ⊢ … = scanRuns 257 t0 c i (before c t0 t i + j)
  simp only [itemOf_eq, first, L.octs, L.quads, lt]
  --> ⊢ scanRuns 257 t0 c (if i < 1 then 0 else if i < 2 then 1 else 2) (∑ i ∈ Ico 0 i, before c t0 t1 i + (before c t0 t i + j) - if i < 1 then 0 else if i < 2 then ∑ i ∈ Ico 0 1, before c t0 t1 i else ∑ i ∈ Ico 0 2, before c t0 t1 i) = …
  match i with | 0 | 1 | 2 => exact congrArg _ (Nat.add_sub_cancel_left ..)

omit [Plan.Spec] in
theorem place (hk : k < f % 1024) : ∃ i ∈ Ico 0 3, ∃ t ∈ Ico t0 t1, ∃ j < portion i (run c t), k = ∑ i ∈ Ico 0 i, before c t0 t1 i + (before c t0 t i + j) := by
  obtain ⟨i, hi, k, lt, rfl⟩ := exists_place (L.len ▸ hk)
  --> i : ℕ;  hi : i ∈ Ico 0 3;  lt : k < before c t0 t1 i
  --> hk : ∑ u ∈ Ico 0 i, before c t0 t1 u + k < f % 1024
  --> ⊢ ∃ i_1 ∈ Ico 0 3, ∃ t ∈ Ico t0 t1, ∃ j < portion i_1 (run c t), ∑ u ∈ Ico 0 i, before c t0 t1 u + k = ∑ i ∈ Ico 0 i_1, before c t0 t1 i + (before c t0 t i_1 + j)
  obtain ⟨t, ht, j, hj, rfl⟩ := exists_place lt
  --> t : ℕ;  ht : t ∈ Ico t0 t1;  j : ℕ;  hj : j < portion i (run c t)
  --> lt : ∑ u ∈ Ico t0 t, portion i (run c u) + j < before c t0 t1 i
  --> hk : ∑ u ∈ Ico 0 i, before c t0 t1 u + (∑ u ∈ Ico t0 t, portion i (run c u) + j) < f % 1024
  --> ⊢ ∃ i_1 ∈ Ico 0 3, ∃ t_1 ∈ Ico t0 t1, ∃ j_1 < portion i_1 (run c t_1), ∑ u ∈ Ico 0 i, before c t0 t1 u + (∑ u ∈ Ico t0 t, portion i (run c u) + j) = ∑ i ∈ Ico 0 i_1, before c t0 t1 i + (before c t0 t_1 i_1 + j_1)
  exact ⟨i, hi, t, ht, j, hj, rfl⟩

theorem mem (hk : k < f % 1024) : ∃ t ∈ Ico t0 t1, ∃ a < run c t, itemOf t0 c f k = 256 * t + a := by
  obtain ⟨i, hi, t, ht, j, hj, rfl⟩ := L.place hk
  --> i : ℕ;  hi : i ∈ Ico 0 3;  t : ℕ;  ht : t ∈ Ico t0 t1;  j : ℕ;  hj : j < portion i (run c t)
  --> hk : ∑ i ∈ Ico 0 i, before c t0 t1 i + (before c t0 t i + j) < f % 1024
  --> ⊢ ∃ t_1 ∈ Ico t0 t1, ∃ a < run c t_1, itemOf t0 c f (∑ i ∈ Ico 0 i, before c t0 t1 i + (before c t0 t i + j)) = 256 * t_1 + a
  exact ⟨t, ht, _, row_lt hi hj, L.item hi ht hj⟩

theorem inj (hk : k < f % 1024) (hn : n < f % 1024) (e : itemOf t0 c f k = itemOf t0 c f n) : k = n := by
  obtain ⟨i, hi, t, ht, j, hj, rfl⟩ := L.place hk
  --> i : ℕ;  hi : i ∈ Ico 0 3;  t : ℕ;  ht : t ∈ Ico t0 t1;  j : ℕ;  hj : j < portion i (run c t)
  --> hk : ∑ i ∈ Ico 0 i, before c t0 t1 i + (before c t0 t i + j) < f % 1024
  --> e : itemOf t0 c f (∑ i ∈ Ico 0 i, before c t0 t1 i + (before c t0 t i + j)) = itemOf t0 c f n
  --> ⊢ ∑ i ∈ Ico 0 i, before c t0 t1 i + (before c t0 t i + j) = n
  obtain ⟨i', hi', u, hu, l, hl, rfl⟩ := L.place hn
  --> i' : ℕ;  hi' : i' ∈ Ico 0 3;  u : ℕ;  hu : u ∈ Ico t0 t1;  l : ℕ;  hl : l < portion i' (run c u)
  --> hn : ∑ i ∈ Ico 0 i', before c t0 t1 i + (before c t0 u i' + l) < f % 1024
  --> e : … = itemOf t0 c f (∑ i ∈ Ico 0 i', before c t0 t1 i + (before c t0 u i' + l))
  --> ⊢ … = ∑ i ∈ Ico 0 i', before c t0 t1 i + (before c t0 u i' + l)
  rw [L.item hi ht hj, L.item hi' hu hl] at e
  --> e : 256 * t + (∑ i ∈ Ico 0 i, portion i (run c t) + j) = 256 * u + (∑ i ∈ Ico 0 i', portion i (run c u) + l)
  obtain rfl : t = u := by rw [← pack_div (a := t) ((row_lt hi hj).trans run_lt), e, pack_div ((row_lt hi' hl).trans run_lt)]
  --> ⊢ … = ∑ i ∈ Ico 0 i', before c t0 t1 i + (before c t0 t i' + l)
  obtain ⟨rfl, rfl⟩ := place_inj (f := (portion · _)) hj hl (Nat.add_left_cancel e)
  --> hi' : i ∈ Ico 0 3;  hl : j < portion i (run c t)
  --> hn : ∑ i ∈ Ico 0 i, before c t0 t1 i + (before c t0 t i + j) < f % 1024
  --> e : 256 * t + (∑ i ∈ Ico 0 i, portion i (run c t) + j) = 256 * t + (∑ i ∈ Ico 0 i, portion i (run c t) + j)
  --> ⊢ … = ∑ i ∈ Ico 0 i, before c t0 t1 i + (before c t0 t i + j)
  rfl

theorem surj (ht : t ∈ Ico t0 t1) (ha : a < run c t) : ∃ k < f % 1024, itemOf t0 c f k = 256 * t + a := by
  obtain ⟨i, hi, j, hj, rfl⟩ := exists_place (ha.trans_eq (sum_portion _).2.2.symm)
  --> i : ℕ;  hi : i ∈ Ico 0 3;  j : ℕ;  hj : j < portion i (run c t)
  --> ha : ∑ u ∈ Ico 0 i, portion u (run c t) + j < run c t
  --> ⊢ ∃ k < f % 1024, itemOf t0 c f k = 256 * t + (∑ u ∈ Ico 0 i, portion u (run c t) + j)
  exact ⟨_, L.len ▸ place_lt hi (place_lt ht hj), L.item hi ht hj⟩

theorem quad (hq : n < Shape.quads f) :
    4 * n + 3 < f % 1024 ∧ ∃ t ∈ Ico t0 t1, ∃ x, ∀ k < 4, 4 * x + k < run c t ∧ itemOf t0 c f (4 * n + k) = 256 * t + (4 * x + k) := by
  have step {a b k : ℕ} (h : a < b) (hk : k < 4) : 4 * a + k < 4 * b := (Nat.add_lt_add_left hk _).trans_le (Nat.mul_le_mul_left 4 h)
  have dvd {i} (h : i ∈ Ico 0 2) (n) : 4 ∣ portion i n := by
    rw [portion_eq]
    --> ⊢ 4 ∣ if i = 0 then n / 8 * 8 else if i = 1 then n / 4 % 2 * 4 else n % 4
    match i, (mem_Ico.1 h).2 with | 0, _ | 1, _ => exact Dvd.dvd.mul_left (by decide) _
  have sub : Ico 0 2 ⊆ Ico 0 3 := by decide
  obtain ⟨i, hi, k, hk, e⟩ := exists_place (L.quads ▸ Nat.mul_lt_mul_of_pos_left hq four_pos)
  --> i : ℕ;  hi : i ∈ Ico 0 2;  k : ℕ;  hk : k < before c t0 t1 i
  --> e : 4 * n = ∑ u ∈ Ico 0 i, before c t0 t1 u + k
  obtain ⟨t, ht, j, hj, rfl⟩ := exists_place hk
  --> t : ℕ;  ht : t ∈ Ico t0 t1;  j : ℕ;  hj : j < portion i (run c t)
  --> hk : ∑ u ∈ Ico t0 t, portion i (run c u) + j < before c t0 t1 i
  --> e : 4 * n = ∑ u ∈ Ico 0 i, before c t0 t1 u + (∑ u ∈ Ico t0 t, portion i (run c u) + j)
  have low {l} (h : l ∈ Ico 0 i) := dvd (Ico_subset_Ico_right (mem_Ico.1 hi).2.le h)
  --> low : ∀ {l : ℕ}, l ∈ Ico 0 i → ∀ (n : ℕ), 4 ∣ portion l n
  obtain ⟨j, rfl⟩ : 4 ∣ j := (Nat.dvd_add_right (dvd_sum fun _ _ => dvd hi _)).1
    ((Nat.dvd_add_right (dvd_sum fun _ h => dvd_sum fun _ _ => low h _)).1 (Dvd.intro n e))
  obtain ⟨x, hx⟩ := dvd_sum fun _ h => low h (run c t)
  --> x : ℕ;  hx : ∑ i ∈ Ico 0 i, portion i (run c t) = 4 * x
  obtain ⟨p, hp⟩ := dvd hi (run c t)
  --> p : ℕ;  hp : portion i (run c t) = 4 * p
  refine ⟨(step hq (by decide)).trans_le (L.quads ▸ L.len ▸ sum_le_sum_of_subset sub), t, ht, x + j, fun k hk => ?_⟩
  --> hk : k < 4  ⊢ 4 * (x + j) + k < run c t ∧ itemOf t0 c f (4 * n + k) = 256 * t + (4 * (x + j) + k)
  have lt : 4 * j + k < portion i (run c t) := hp ▸ step (Nat.lt_of_mul_lt_mul_left (hp ▸ hj)) hk
  rw [e, mul_add, ← hx, add_assoc, add_assoc, add_assoc]
  --> ⊢ ∑ i ∈ Ico 0 i, portion i (run c t) + (4 * j + k) < run c t ∧ itemOf t0 c f (∑ u ∈ Ico 0 i, before c t0 t1 u + (∑ u ∈ Ico t0 t, portion i (run c u) + (4 * j + k))) = 256 * t + (∑ i ∈ Ico 0 i, portion i (run c t) + (4 * j + k))
  exact ⟨row_lt (sub hi) lt, L.item (sub hi) ht lt⟩

end Gram.Plan.Lengths
end

section -- Gram.Lookup
/-! From an address in V to its lane, and from an address in X to its key. -/

open Finset

namespace Gram.Plan

open Base Shape

variable {a c f i j k l m n o s t w x : ℕ}

theorem lt_start {S : ℕ → ℕ} (mono : ∀ i, S i ≤ S (i + 1)) (lo : S i ≤ x) (hi : x < S (i + 1)) (j : ℕ) : x < S j ↔ i < j :=
  have mono := monotone_nat_of_le_succ mono
  ⟨fun h => mono.reflect_lt (lo.trans_lt h), fun h => hi.trans_le (mono h)⟩

theorem sum_places (b f : ℕ → ℕ) (n : ℕ) : ∑ k ∈ range (∑ i ∈ Ico 0 n, b i), f k = ∑ i ∈ range n, ∑ k ∈ range (b i), f (∑ j ∈ Ico 0 i, b j + k) := by
  induction n with
  --> ⊢ ∑ k ∈ range (∑ i ∈ Ico 0 0, b i), f k = ∑ i ∈ range 0, ∑ k ∈ range (b i), f (∑ j ∈ Ico 0 i, b j + k)
  | zero => rfl
  --> ih : ∑ k ∈ range (∑ i ∈ Ico 0 n, b i), f k = ∑ i ∈ range n, ∑ k ∈ range (b i), f (∑ j ∈ Ico 0 i, b j + k)
  --> ⊢ ∑ k ∈ range (∑ i ∈ Ico 0 (n + 1), b i), f k = ∑ i ∈ range (n + 1), …
  | succ n ih => rw [sum_Ico_succ_top n.zero_le, sum_range_succ, sum_range_add, ih]

def part (w : ℕ) : ℕ → ℕ
  | 0 => w
  | 1 => w / 𝟚^16
  | 2 => w / 𝟚^32
  | _ => w / 𝟚^32 / 𝟚^16

def offset (w l : ℕ) : ℕ := ∑ i ∈ Ico 0 l, part w i % 1024

theorem part_pack (f : ℕ → ℕ) (e : w = f 0 + 𝟚^16 * f 1 + 𝟚^32 * f 2 + 𝟚^48 * f 3) (hl : l < 4) (h : ∀ k ≤ l, f k ≤ w → f k < 𝟚^16) : part w l % 𝟚^16 = f l := by
  have le : f 0 + f 1 + f 2 + f 3 ≤ w := by rw [e]; /-> ⊢ f 0 + f 1 + f 2 + f 3 ≤ f 0 + 65536 * f 1 + 4294967296 * f 2 + 281474976710656 * f 3 -/ gcongr <;> exact Nat.le_mul_of_pos_left _ (by decide)
  replace h (k) (hk : k ≤ l) := h k hk ((le_sum f (hk.trans_lt hl)).trans (by simpa only [sum_range_succ, sum_range_zero, zero_add]))
  --> h : ∀ k ≤ l, f k < 65536
  have div (w : ℕ) : w / 𝟚^32 = w / 𝟚^16 / 𝟚^16 := (w.div_div_eq_div_mul 𝟚^16 𝟚^16).symm
  rw [show w = 𝟚^16 * (𝟚^16 * (𝟚^16 * f 3 + f 2) + f 1) + f 0 by rw [e]; /-> ⊢ f 0 + 65536 * f 1 + 4294967296 * f 2 + 281474976710656 * f 3 = … -/ ring]
  --> ⊢ part (65536 * (65536 * (65536 * f 3 + f 2) + f 1) + f 0) l % 65536 = f l
  interval_cases l <;> simp +decide only [part, div, pack_div, pack_mod, Nat.mod_eq_of_lt, h]

theorem len_part (w : ℕ) : w % 𝟚^16 % 1024 = w % 1024 := Nat.mod_mod_of_dvd w (by decide)

theorem row_fields {r : ℕ} (m9 : m < 512) (hl : l < 2048) (e : r % 𝟚^41 = 𝟚^20 * a + 2048 * m + l) : r / 2048 % 512 = m ∧ r / 𝟚^20 % 𝟚^21 = a := by
  replace e : r / 2048 % (512 * 𝟚^21) = 512 * a + m := by
    rw [← Nat.mod_mul_right_div_self, ← pack_div (a := 512 * a + m) hl]; /-> ⊢ r % (2048 * (512 * 2097152)) / 2048 = (2048 * (512 * a + m) + l) / 2048 -/ exact congrArg (· / 2048) (e.trans (by ring))
  exact ⟨by rw [← Nat.mod_mul_right_mod, e, pack_mod m9], by rw [← r.div_div_eq_div_mul 2048 512, ← Nat.mod_mul_right_div_self, e, pack_div m9]⟩

variable [Base] [Shape] [Plan] [Plan.Spec]

theorem not_poison {p : Prop} [Decidable p] (e : x = if p then poison else a) (h : x < 𝟚^64) : ¬p ∧ x = a :=
  have : ¬p := fun hp => by rw [e, if_pos hp, poison_eq] at h; /-> h : 9223372036854775808 * 9223372036854775808 < 18446744073709551616  ⊢ False -/ exact absurd h (by decide)
  ⟨this, e.trans (if_neg this)⟩

theorem lenOf_spec (h : lenOf o m < 𝟚^64) : lenOf o m < 𝟚^16 ∧ lenOf o m % 1024 + quads (lenOf o m) * 𝟚^20 + octs (lenOf o m) * 𝟚^40 =
    runSum (Cell (CellAt (o / 𝟚^39 + m) % 𝟚^32 + o / 𝟚^28 % 16)) (o / 𝟚^20 % 256) := by
  obtain ⟨p, e⟩ := not_poison ((lenOf_eq o m).trans (ite_not ..).symm) h
  --> e : lenOf o m = packLen (runSum (Cell (CellAt (o / 549755813888 + m) % 4294967296 + o / 268435456 % 16)) (o / 1048576 % 256) % 1048576) (runSum (Cell (CellAt (o / 549755813888 + m) % 4294967296 + o / 268435456 % 16)) (o / 1048576 % 256) / 1048576 % 1048576) (runSum (Cell (CellAt (o / 549755813888 + m) % 4294967296 + o / 268435456 % 16)) (o / 1048576 % 256) / 1099511627776)
  rw [e]; exact not_not.1 p

theorem laneIn_part : laneIn x w j = 𝟚^32 * (x + offset w (j % 4)) + part w (j % 4) % 𝟚^16 := by
  rw [laneIn_eq, ← j.mod_mul_right_div_self, ← j.mod_mul_right_mod 2 2, show 2 * 2 = 4 from rfl]
  --> ⊢ (let v := if j % 4 / 2 = 0 then w else w / 4294967296; 4294967296 * (x + j % 4 / 2 * twoLens w + j % 4 % 2 * (v % 1024)) + (if j % 4 % 2 = 0 then v else v / 65536) % 65536) = …
  have : j % 4 < 4 := rem_lt
  interval_cases j % 4 <;> simp [offset, part, sum_range_succ, twoLens_eq, add_assoc]

theorem start_succ (x : ℕ) : Block (x + 1) / 𝟚^32 = Block x / 𝟚^32 + offset (Lens x) 4 := by
  rw [Block_eq (x + 1), pack_div rem_lt]
  --> ⊢ (if x + 1 = 0 then 0 else Block (x + 1 - 1) / 4294967296 + blockLen (x + 1 - 1)) = …
  simp [blockLen_eq, offset, part, sum_range_succ, twoLens_eq, add_assoc]

theorem blockWord_part (hl : l < 4) (h : k < part w l % 1024 ∨ l = 3) :
    blockWord j w (offset w l + k) = laneWord (StripC (j / 128)) (j % 128 * 4 + l) (part w l % 𝟚^16) k := by
  interval_cases l <;> simp [part] at h <;> simp [blockWord_eq, offset, part, sum_range_succ, twoLens_eq, add_assoc, Nat.add_sub_add_left, Nat.lt_add_right, *]

theorem V_block (hk : k < offset (Lens i) 4) (hx : x = Block i / 𝟚^32 + k) (h : V x < 𝟚^64) : V x = blockWord (Block i % 𝟚^32) (Lens i) k := by
  obtain ⟨j, lo, e⟩ : ∃ j, ¬x < Block j / 𝟚^32 ∧ V x = blockWord (Block j % 𝟚^32) (Lens j) (x - Block j / 𝟚^32) := ⟨_, not_poison (V_eq x) h⟩
  have hi : x < Block (j + 1) / 𝟚^32 := not_le.1 fun le => by
    --> le : Block (j + 1) / 4294967296 ≤ x  ⊢ False
    obtain ⟨n, rfl⟩ := Nat.exists_eq_add_of_le le
    --> n : ℕ;  hx : Block (j + 1) / 4294967296 + n = Block i / 4294967296 + k
    --> h : V (Block (j + 1) / 4294967296 + n) < 18446744073709551616
    --> lo : ¬Block (j + 1) / 4294967296 + n < Block j / 4294967296
    --> e : V (Block (j + 1) / 4294967296 + n) = blockWord (Block j % 4294967296) (Lens j) (Block (j + 1) / 4294967296 + n - Block j / 4294967296)
    --> le : Block (j + 1) / 4294967296 ≤ Block (j + 1) / 4294967296 + n
    nth_rw 2 [start_succ] at e
    --> e : V (Block (j + 1) / 4294967296 + n) = blockWord (Block j % 4294967296) (Lens j) (Block j / 4294967296 + offset (Lens j) 4 + n - Block j / 4294967296)
    rw [add_assoc, Nat.add_sub_cancel_left, offset, sum_Ico_succ_top (by decide), add_assoc, ← offset, blockWord_part (by decide) (.inr rfl)] at e
    --> e : V (Block (j + 1) / 4294967296 + n) = laneWord (StripC (Block j % 4294967296 / 128)) (Block j % 4294967296 % 128 * 4 + 3) (part (Lens j) 3 % 65536) (part (Lens j) 3 % 1024 + n)
    exact (not_poison (e.trans (laneWord_eq ..)) h).1 (le_add_right (len_part _).le)
  have iff := lt_start (S := (Block · / 𝟚^32)) (fun i => Nat.le.intro (start_succ i).symm) (Nat.le.intro hx.symm) (by rwa [hx, start_succ, add_lt_add_iff_left])
  --> iff : ∀ (j : ℕ), x < Block j / 4294967296 ↔ i < j
  obtain rfl := (not_lt.1 (mt (iff j).2 lo)).antisymm (Nat.le_of_lt_succ ((iff _).1 hi))
  --> hk : k < offset (Lens j) 4;  hx : x = Block j / 4294967296 + k
  --> iff : ∀ (j_1 : ℕ), x < Block j_1 / 4294967296 ↔ j < j_1
  --> ⊢ V x = blockWord (Block j % 4294967296) (Lens j) k
  rw [e, hx, Nat.add_sub_cancel_left]

theorem count_lt (t : ℕ) : Count t < 512 := (Count_eq t).trans_lt rem_lt

theorem chunkOf_spec (iff : ∀ j, x < Chunk j / 𝟚^32 ↔ c < j) (hc : c < 𝟚^32) (le : j ≤ c) (fuel : c < j + n) : chunkOf n x j = c := by
  induction n generalizing j with
  --> fuel : c < j + 0  ⊢ chunkOf 0 x j = c
  | zero => cases fuel.not_ge le
  | succ n ih =>
    --> ih : ∀ {j : ℕ}, j ≤ c → c < j + n → chunkOf n x j = c;  fuel : c < j + (n + 1)
    --> ⊢ chunkOf (n + 1) x j = c
    have step {i} (n) (h : i ≤ c ∧ (c < i + (n + n) ∨ i + (n + n) = j + 16)) : hop x i n ≤ c ∧ (c < hop x i n + n ∨ hop x i n + n = j + 16) := by
      simp only [hop_eq, iff]; split_ifs with l
      --> l : c < i + n  ⊢ i ≤ c ∧ (c < i + n ∨ i + n = j + 16)
      exacts [⟨h.1, .inl l⟩, ⟨not_lt.1 l, add_assoc i n n ▸ h.2⟩]
    have h := step 1 (step 2 (step 4 (step 8 ⟨le, .inr rfl⟩)))
    --> h : hop x (hop x (hop x (hop x j 8) 4) 2) 1 ≤ c ∧ (c < hop x (hop x (hop x (hop x j 8) 4) 2) 1 + 1 ∨ hop x (hop x (hop x (hop x j 8) 4) 2) 1 + 1 = j + 16)
    rw [chunkOf_eq, Nat.mod_eq_of_lt (le.trans_lt hc)]
    --> ⊢ (let i := hop x (hop x (hop x (hop x j 8) 4) 2) 1; if n + 1 = 0 ∨ i < j + 15 then i else chunkOf (n + 1 - 1) x i) = c
    generalize hop x _ 1 = i at h ⊢
    --> i : ℕ;  h : i ≤ c ∧ (c < i + 1 ∨ i + 1 = j + 16)
    --> ⊢ (let i := i; if n + 1 = 0 ∨ i < j + 15 then i else chunkOf (n + 1 - 1) x i) = c
    clear step hc iff
    simp only [n.succ_ne_zero, false_or]; split_ifs
    --> h✝ : i < j + 15  ⊢ i = c
    · omega
    --> h✝ : ¬i < j + 15  ⊢ chunkOf (n + 1 - 1) x i = c
    · exact ih h.1 (by omega)

theorem xKey_spec (h : okChunk s o i = 1) (ht : o / 𝟚^32 + i = t) (hk : k < xSpan (Depth s) t / 𝟚^31) (k12 : k < 4096) (hm : m < Count t) (hl : l < 2048)
    (row : Row (Lanes t % 𝟚^28 + k) % 𝟚^41 = 𝟚^20 * a + 2048 * m + l) (e : x = xKey (Depth s) (xSpan (Depth s) t % 𝟚^31 + tile * k)) :
    eRow x = State a / 2048 ∧ xLane x = if i < wides o then 2 * (t * 512 + m) else 2 * ((o / 𝟚^32 + i / 2 * 2) * 512 + m) + 1 := by
  have m9 := hm.trans (count_lt t)
  --> m9 : m < 512
  obtain ⟨em, ea⟩ := row_fields m9 hl row
  --> em : Row (Lanes t % 268435456 + k) / 2048 % 512 = m
  --> ea : Row (Lanes t % 268435456 + k) / 1048576 % 2097152 = a
  replace h := checked (okChunk_eq ..) h
  rw [ht] at h
  have hc : Strip t % 𝟚^32 / 2 < 𝟚^32 := (Nat.div_le_self ..).trans_lt rem_lt
  generalize Strip t % 𝟚^32 / 2 = c, xSpan (Depth s) t / 𝟚^31 = rows at h hc hk
  --> c rows : ℕ;  hc : c < 4294967296;  hk : k < rows
  obtain ⟨fuel, start, stop, small, first, count, word, near⟩ := h
  --> fuel : c < nChunk
  --> start : X0 (Depth s) % 4294967296 + xSpan (Depth s) t % 2147483648 / 2 = Chunk c / 4294967296
  --> stop : Chunk c / 4294967296 + rows ≤ Chunk (c + 1) / 4294967296;  small : t < 536870912
  --> first : (Chunk c % 4294967296 + Chunk c / 4294967296) % 4294967296 = Lanes t % 268435456
  --> count : Word (2 * c + xSpan (Depth s) t % 2147483648 % 2) % 512 = Count t
  --> word : Word (2 * c + xSpan (Depth s) t % 2147483648 % 2) / 512 = if i < wides o then 1024 * t else 1024 * (o / 4294967296 + i / 2 * 2) + 1
  --> near : ∀ k < (Chunk c / 4294967296 + rows + 255) / 256 - Chunk c / 4294967296 / 256, NearChunk (Chunk c / 4294967296 / 256 + k) % 4294967296 ≤ c
  have iff := lt_start (S := (Chunk · / 𝟚^32)) (fun i => by rw [Chunk_eq (i + 1), chunkAt_eq, pack_div rem_lt]; simp) (Nat.le_add_right _ k)
    ((Nat.add_lt_add_left hk _).trans_le stop)
  --> iff : ∀ (j : ℕ), Chunk c / 4294967296 + k < Chunk j / 4294967296 ↔ c < j
  replace near : NearChunk ((Chunk c / 𝟚^32 + k) / 256) % 𝟚^32 ≤ c := by
    generalize Chunk c / 𝟚^32 = a at near ⊢
    --> row : Row (Lanes t % 268435456 + k) % 2199023255552 = 1048576 * a✝ + 2048 * m + l
    --> ea : Row (Lanes t % 268435456 + k) / 1048576 % 2097152 = a✝
    --> near : ∀ k < (a + rows + 255) / 256 - a / 256, NearChunk (a / 256 + k) % 4294967296 ≤ c
    --> ⊢ NearChunk ((a + k) / 256) % 4294967296 ≤ c
    obtain ⟨n, e⟩ := Nat.exists_eq_add_of_le (Nat.div_le_div_right (c := 256) (a.le_add_right k))
    --> n : ℕ;  e : (a + k) / 256 = a / 256 + n
    exact e ▸ near n (by clear * - e hk; /-> ⊢ n < (a + rows + 255) / 256 - a / 256 -/ omega)
  have found {j} (le : j ≤ c) : (if Chunk c / 𝟚^32 + k < Chunk (j + 1) / 𝟚^32 then j else chunkOf nChunk (Chunk c / 𝟚^32 + k) (j + 1) % 𝟚^32) = c := by
    simp only [iff]; split_ifs with l
    --> hl : l✝ < 2048;  row : Row (Lanes t % 268435456 + k) % 2199023255552 = 1048576 * a + 2048 * m + l✝
    --> l : c < j + 1  ⊢ j = c
    exacts [le.antisymm (Nat.le_of_lt_succ l), by rw [chunkOf_spec iff hc (not_lt.1 l) (Nat.lt_add_left _ fuel), Nat.mod_eq_of_lt hc]]
  rw [xKey_eq] at e; dsimp only at e
  rw [tile_eq, Nat.add_mul_div_left _ _ (by decide), Nat.add_mul_mod_self_left, ← add_assoc _ _ k, start, found near, ← add_assoc _ _ k, ← Nat.mod_add_mod _ _ k, first,
    Nat.mod_eq_of_lt (a := _ + k) ((Nat.add_lt_add rem_lt k12).trans (by decide)), em, count, if_pos hm, word] at e
  --> e : x = 2097152 * (((if i < wides o then 1024 * t else 1024 * (o / 4294967296 + i / 2 * 2) + 1) + 2 * m) % 1099511627776) + Row (Lanes t % 268435456 + k) / 1048576 % 2097152
  rw [eRow_eq, xLane_eq, e, pack_mod rem_lt, pack_div rem_lt, ea]
  --> ⊢ State a / 2048 = State a / 2048 ∧ ((if i < wides o then 1024 * t else 1024 * (o / 4294967296 + i / 2 * 2) + 1) + 2 * m) % 1099511627776 = …
  have key {u n} (le : u ≤ t) (hn : n ≤ 1) : (1024 * u + n + 2 * m) % 𝟚^40 = 2 * (u * 512 + m) + n :=
    (Nat.mod_eq_of_lt (by grw [le, small, hn, m9]; decide)).trans (by ring)
  split_ifs
  --> h✝ : i < wides o
  --> ⊢ State a / 2048 = State a / 2048 ∧ (1024 * t + 2 * m) % 1099511627776 = 2 * (t * 512 + m)
  exacts [⟨rfl, key le_rfl zero_le_one⟩, ⟨rfl, key (ht ▸ Nat.add_le_add_left (i.div_mul_le_self 2) _) le_rfl⟩]

variable [Shape.Spec]

theorem lane_part (hm : m < 512) (hx : x = Lanes t / 𝟚^37 + m / 4) : lane (t * 512 + m) / 𝟚^32 = Block x / 𝟚^32 + offset (Lens x) (m % 4) ∧
    laneLen (lane (t * 512 + m)) = part (Lens x) (m % 4) % 1024 ∧ quads (lane (t * 512 + m)) = quads (part (Lens x) (m % 4) % 𝟚^16) := by
  have low (a b n k : ℕ) (h : n * k ∣ 𝟚^32) : (𝟚^32 * a + b) / n % k = b / n % k := by
    rw [← Nat.mod_mul_right_div_self, ← Nat.mod_add_mod, Nat.mod_eq_zero_of_dvd (h.mul_right a), zero_add, Nat.mod_mul_right_div_self]
  rw [lane_eq, laneOf_eq, mul_comm, pack_div hm, pack_mod hm, ← hx]; dsimp only
  --> ⊢ laneIn (Block x / 4294967296) (Lens x) (512 * t + m) / 4294967296 = … ∧ laneLen (laneIn (Block x / 4294967296) (Lens x) (512 * t + m)) = part (Lens x) (m % 4) % 1024 ∧ quads (laneIn (Block x / 4294967296) (Lens x) (512 * t + m)) = …
  rw [laneIn_part, ← Nat.mod_mod_of_dvd _ (by decide : 4 ∣ 512), pack_mod hm, laneLen_eq, quads_eq, quads_eq, low _ _ 8192 8 (by decide)]
  exact ⟨pack_div (rem_lt.trans (by decide)), by simpa only [Nat.div_one, len_part] using low _ (_ % 𝟚^16) 1 1024 (by decide),
    (Nat.ModEq.add_right _ (low _ _ 4 256 (by decide))).add_right 249⟩

theorem lane_start (hm : m < 512) : lane (t * 512 + m) / 𝟚^32 = lane (t * 512) / 𝟚^32 + ∑ l ∈ Ico 0 m, laneLen (lane (t * 512 + l)) := by
  induction m with
  --> hm : 0 < 512
  --> ⊢ lane (t * 512 + 0) / 4294967296 = lane (t * 512) / 4294967296 + ∑ l ∈ Ico 0 0, laneLen (lane (t * 512 + l))
  | zero => rw [Ico_self, sum_empty, add_zero, add_zero]
  | succ m ih =>
    --> ih : m < 512 → lane (t * 512 + m) / 4294967296 = lane (t * 512) / 4294967296 + ∑ l ∈ Ico 0 m, laneLen (lane (t * 512 + l))
    --> hm : m + 1 < 512
    --> ⊢ lane (t * 512 + (m + 1)) / 4294967296 = lane (t * 512) / 4294967296 + ∑ l ∈ Ico 0 (m + 1), laneLen (lane (t * 512 + l))
    obtain ⟨start, len, -⟩ := lane_part (t := t) (Nat.lt_of_succ_lt hm) rfl
    --> start : lane (t * 512 + m) / 4294967296 = Block (Lanes t / 137438953472 + m / 4) / 4294967296 + offset (Lens (Lanes t / 137438953472 + m / 4)) (m % 4)
    --> len : laneLen (lane (t * 512 + m)) = part (Lens (Lanes t / 137438953472 + m / 4)) (m % 4) % 1024
    rw [sum_Ico_succ_top m.zero_le, ← add_assoc (_ / _), ← ih (Nat.lt_of_succ_lt hm), start, len, (lane_part hm rfl).1, add_assoc, offset, offset,
      ← sum_Ico_succ_top (Nat.zero_le _)]
    --> ⊢ Block (Lanes t / 137438953472 + (m + 1) / 4) / 4294967296 + ∑ i ∈ Ico 0 ((m + 1) % 4), part (Lens (Lanes t / 137438953472 + (m + 1) / 4)) i % 1024 = Block (Lanes t / 137438953472 + m / 4) / 4294967296 + ∑ k ∈ Ico 0 (m % 4 + 1), part (Lens (Lanes t / 137438953472 + m / 4)) k % 1024
    obtain ⟨a, b⟩ | ⟨a, b, c⟩ : (m + 1) / 4 = m / 4 ∧ (m + 1) % 4 = m % 4 + 1 ∨ (m + 1) / 4 = m / 4 + 1 ∧ (m + 1) % 4 = 0 ∧ m % 4 = 3 := by clear * -; omega
    · rw [a, b]
    · rw [a, b, c, ← add_assoc, start_succ, Ico_self, sum_empty, add_zero, offset]

theorem strip_lanes (h : okLanes t = 1) : Strip (t + 1) / 𝟚^32 - Strip t / 𝟚^32 = ∑ l ∈ Ico 0 (Count t), laneLen (lane (t * 512 + l)) ∧
    ∀ m < Count t, ∀ k, V (Strip t / 𝟚^32 + (∑ l ∈ Ico 0 m, laneLen (lane (t * 512 + l)) + k)) = word (t * 512 + m) k := by
  obtain ⟨pos, first, last, -⟩ := checked (okLanes_eq ..) h
  --> pos : 0 < Count t;  first : lane (t * 512) / 4294967296 = Strip t / 4294967296
  --> last : lane (t * 512 + (Count t - 1)) / 4294967296 + laneLen (lane (t * 512 + (Count t - 1))) = Strip (t + 1) / 4294967296
  refine ⟨?_, fun m hm k => by rw [word, lane_start (hm.trans (count_lt t)), first, add_assoc]⟩
  --> ⊢ Strip (t + 1) / 4294967296 - Strip t / 4294967296 = ∑ l ∈ Ico 0 (Count t), laneLen (lane (t * 512 + l))
  rw [← last, lane_start (Nat.sub_lt_of_lt (count_lt t)), first, add_assoc, Nat.add_sub_cancel_left, ← sum_Ico_succ_top (Nat.zero_le _), Nat.sub_add_cancel pos]

theorem lane_words (h : okLanes t = 1) (hm : m < Count t) (hj : j = t * 512 + m) (hf : lenOf (StripC t) m = f) :
    f < 𝟚^64 ∧ laneLen (lane j) = f % 1024 ∧ quads (lane j) = quads f ∧ ∀ k < f % 1024, word j k < 𝟚^63 ∧ word j k = laneWord (StripC t) m f k := by
  subst hj
  --> ⊢ f < 18446744073709551616 ∧ laneLen (lane (t * 512 + m)) = f % 1024 ∧ quads (lane (t * 512 + m)) = quads f ∧ ∀ k < f % 1024, word (t * 512 + m) k < 9223372036854775808 ∧ word (t * 512 + m) k = laneWord (StripC t) m f k
  have m9 := hm.trans (count_lt t)
  --> m9 : m < 512
  have m7 : m / 4 < 128 := Nat.div_lt_of_lt_mul m9
  obtain ⟨-, -, -, words, blocks⟩ := checked (okLanes_eq ..) h
  --> words : wrongWords (Strip t / 4294967296) (Strip (t + 1) / 4294967296 - Strip t / 4294967296) = 0
  --> blocks : ∀ k < (Count t + 3) / 4, Lanes t / 137438953472 + k < nBlock ∧ Block (Lanes t / 137438953472 + k) % 4294967296 = t * 128 + k ∧ Lens (Lanes t / 137438953472 + k) ≤ 18446744073709551615
  obtain ⟨lt, name, finite⟩ := blocks (m / 4) ((m.add_div_right four_pos).ge.trans (Nat.div_le_div_right (Nat.add_le_add_right hm 3)))
  --> lt : Lanes t / 137438953472 + m / 4 < nBlock
  --> name : Block (Lanes t / 137438953472 + m / 4) % 4294967296 = t * 128 + m / 4
  --> finite : Lens (Lanes t / 137438953472 + m / 4) ≤ 18446744073709551615
  obtain ⟨start, len, quads⟩ := lane_part (t := t) m9 rfl
  --> start : lane (t * 512 + m) / 4294967296 = Block (Lanes t / 137438953472 + m / 4) / 4294967296 + offset (Lens (Lanes t / 137438953472 + m / 4)) (m % 4)
  --> len : laneLen (lane (t * 512 + m)) = part (Lens (Lanes t / 137438953472 + m / 4)) (m % 4) % 1024
  --> quads : Shape.quads (lane (t * 512 + m)) = Shape.quads (part (Lens (Lanes t / 137438953472 + m / 4)) (m % 4) % 65536)
  generalize Lanes t / 𝟚^37 + m / 4 = x at *
  --> x : ℕ;  lt : x < nBlock;  name : Block x % 4294967296 = t * 128 + m / 4
  --> finite : Lens x ≤ 18446744073709551615
  --> start : lane (t * 512 + m) / 4294967296 = Block x / 4294967296 + offset (Lens x) (m % 4)
  --> len : laneLen (lane (t * 512 + m)) = part (Lens x) (m % 4) % 1024
  --> quads : Shape.quads (lane (t * 512 + m)) = Shape.quads (part (Lens x) (m % 4) % 65536)
  rw [mul_comm] at name
  --> name : Block x % 4294967296 = 128 * t + m / 4
  have e := Lens_eq x
  --> e : Lens x = if x < nBlock then lensOf (blockName x % 4294967296) else 0
  rw [if_pos lt, show blockName x % 𝟚^32 = Block x % 𝟚^32 by rw [Block_eq, pack_mod rem_lt, if_pos lt], name, lensOf_eq, pack_div m7, pack_mod m7] at e
  --> e : Lens x = let o := StripC t; let n := Count t; let one := fun k => if m / 4 * 4 + k < n then lenOf o (m / 4 * 4 + k) else packLen 0 0 0; one 0 + 65536 * one 1 + 4294967296 * one 2 + 281474976710656 * one 3
  replace e := part_pack (l := m % 4) (fun k => if m / 4 * 4 + k < Count t then lenOf (StripC t) (m / 4 * 4 + k) else packLen 0 0 0) e rem_lt fun k hk => by
    --> k : ℕ;  hk : k ≤ m % 4
    --> ⊢ (if m / 4 * 4 + k < Count t then lenOf (StripC t) (m / 4 * 4 + k) else packLen 0 0 0) ≤ Lens x → (if m / 4 * 4 + k < Count t then lenOf (StripC t) (m / 4 * 4 + k) else packLen 0 0 0) < 65536
    rw [if_pos (by grw [hk, m.div_add_mod']; /-> ⊢ m < Count t -/ exact hm)]
    --> ⊢ lenOf (StripC t) (m / 4 * 4 + k) ≤ Lens x → lenOf (StripC t) (m / 4 * 4 + k) < 65536
    exact fun le => (lenOf_spec (Nat.lt_succ_of_le (le.trans finite))).1
  --> e : part (Lens x) (m % 4) % 65536 = if m / 4 * 4 + m % 4 < Count t then lenOf (StripC t) (m / 4 * 4 + m % 4) else packLen 0 0 0
  rw [m.div_add_mod', if_pos hm, hf] at e
  --> e : part (Lens x) (m % 4) % 65536 = f
  have short : part (Lens x) (m % 4) % 1024 = f % 1024 := by rw [← e, len_part]
  refine ⟨e ▸ rem_lt.trans (by decide), len.trans short, e ▸ quads, fun k hk => ?_⟩
  --> k : ℕ;  hk : k < f % 1024
  rw [← short] at hk
  --> hk : k < part (Lens x) (m % 4) % 1024
  obtain ⟨total, place⟩ := strip_lanes h
  --> total : Strip (t + 1) / 4294967296 - Strip t / 4294967296 = ∑ l ∈ Ico 0 (Count t), laneLen (lane (t * 512 + l))
  --> place : ∀ m < Count t, ∀ (k : ℕ), V (Strip t / 4294967296 + (∑ l ∈ Ico 0 m, laneLen (lane (t * 512 + l)) + k)) = word (t * 512 + m) k
  have small := unfailed ((wrongWords_eq ..).symm.trans words) ((place_lt (mem_Ico.2 ⟨m.zero_le, hm⟩) (hk.trans_eq len.symm)).trans_eq total.symm)
  --> small : V (Strip t / 4294967296 + (∑ u ∈ Ico 0 m, laneLen (lane (t * 512 + u)) + k)) < 9223372036854775808
  rw [place m hm] at small
  --> small : word (t * 512 + m) k < 9223372036854775808
  refine ⟨small, (V_block (i := x) (k := offset (Lens x) (m % 4) + k) (place_lt (mem_Ico.2 ⟨Nat.zero_le _, rem_lt⟩) hk) (by rw [start, add_assoc]) (small.trans (by decide))).trans ?_⟩
  --> ⊢ blockWord (Block x % 4294967296) (Lens x) (offset (Lens x) (m % 4) + k) = laneWord (StripC t) m f k
  rw [blockWord_part rem_lt (.inl hk), name, pack_div m7, pack_mod m7, m.div_add_mod', e]

end Gram.Plan
end

section -- Gram.Value
/-! A word of V is the rounded sum of the terms of a panel. -/

open Finset

namespace Gram.Plan

open Base Shape
open Engine (flt)

theorem mant_mem [Base] [Base.Spec] (k : ℕ) : 8 ≤ mant k ∧ mant k ≤ 15 := mant_eq k ▸ ⟨le_self_add, Nat.add_le_add_left (Nat.le_of_lt_succ rem_lt) 8⟩

variable [Base] [Plan] {a b c d e i j l n o r t v w acc down rows : ℕ}

/-- `F` adds `z` with `n` roundings, unless it fails. -/
def Adds (F : ℕ → ℕ) (z : ℝ) (n : ℕ) : Prop := ∀ acc, F acc < 𝟚^64 → acc < 𝟚^64 ∧ |z + acc - F acc| ≤ 7 * n

omit [Base] [Plan] in
theorem Adds.comp {F G : ℕ → ℕ} {y z : ℝ} (f : Adds F y i) (g : Adds G z j) : Adds (fun acc => G (F acc)) (y + z) (i + j) := fun acc h =>
  let ⟨h, q⟩ := g _ h
  (f _ h).imp_right fun p => ((congrArg _ (by ring)).trans_le (abs_add_le ..)).trans ((add_le_add p q).trans_eq (by rw [Nat.cast_add, mul_add]))

structure Panel (t rows : ℕ) : Prop where
  low : rows < 256
  other : termOther (TermB t) < count t
  ok : ∀ l < count t, okMember t (TermB t) l rows = 1

variable [Shape] [Plan.Spec]

theorem one_cases (b : ℕ) : termOne b = 0 ∨ termOne b = 1 := termOne_eq b ▸ Nat.mod_two_eq_zero_or_one _

theorem lt_termLen (h : a < termLen b c) : c < termCols b ∧ (termOne b = 1 → a = 0) := by
  simp only [termLen_eq] at h
  --> h : a < if termCols b ≤ c then 0 else if termOne b = 1 then 1 else foff (max (termFibre b + c % 4096 + 1) 1) - foff (max (termFibre b + c % 4096 + 1) 1 - 1)
  split_ifs at h with p q
  --> p : termCols b ≤ c;  h : a < 0
  exacts [absurd h a.not_lt_zero, ⟨not_le.1 p, fun _ => Nat.lt_one_iff.1 h⟩, ⟨not_le.1 p, (absurd · q)⟩]

theorem Panel.member (P : Panel t rows) (hl : l < count t) (h : a < termLen (TermB (t + l)) c) :
    (termOne (TermB t) * c + a < rows ∧ (termOne (TermB t) = 1 → a = 0)) ∧ (l ≠ 0 → l ≠ termOther (TermB t) → a < termLen (TermB (t + l - 1)) c) := by
  obtain ⟨-, one, -, e⟩ := checked (okMember_eq ..) (P.ok l hl)
  --> one : termOne (TermB (t + l)) = termOne (TermB t)
  --> e : overhang (TermB (t + l)) (if l = 0 ∨ l = termOther (TermB t) then TermB (t + l) else TermB (t + l - 1)) rows = 0
  obtain ⟨fits, shorter⟩ := unfailed ((overhang_eq ..).symm.trans e) (lt_termLen h).1
  --> fits : termOne (TermB (t + l)) * c + termLen (TermB (t + l)) c ≤ rows
  --> shorter : termLen (TermB (t + l)) c ≤ termLen (if l = 0 ∨ l = termOther (TermB t) then TermB (t + l) else TermB (t + l - 1)) c
  rw [← one]
  --> ⊢ (termOne (TermB (t + l)) * c + a < rows ∧ (termOne (TermB (t + l)) = 1 → a = 0)) ∧ …
  exact ⟨⟨(Nat.add_lt_add_left h _).trans_le fits, (lt_termLen h).2⟩, fun p q => h.trans_le (by rwa [if_neg (not_or_intro p q)] at shorter)⟩

theorem Panel.lt_run (P : Panel t rows) : a < run c t ↔ ∃ l < count t, a < termLen (TermB (t + l)) c := by
  have head {a} (h : a < runLen t (TermB t) c) : ∃ l < count t, a < termLen (TermB (t + l)) c := by
    rcases lt_max_iff.1 (h.trans_eq (runLen_eq ..)) with h | h
    --> h : a < termLen (TermB t) c
    · exact ⟨0, P.other.pos, h⟩
    --> h : a < if termOther (TermB t) = 0 then 0 else termLen (TermB (t + termOther (TermB t))) c
    · exact ⟨_, P.other, h.trans_le ((ite_le_sup ..).trans (Nat.zero_max _).le)⟩
  rw [run, if_neg P.other.pos.ne', Nat.mod_eq_of_lt (P.low.trans_le' (not_lt.1 fun h => let ⟨_, hl, h⟩ := head h; (P.member hl h).1.1.not_ge le_add_self))]
  --> ⊢ a < runLen t (TermB t) c ↔ ∃ l < count t, a < termLen (TermB (t + l)) c
  refine ⟨head, fun ⟨l, hl, h⟩ => ?_⟩
  --> x✝ : ∃ l < count t, a < termLen (TermB (t + l)) c;  l : ℕ;  hl : l < count t
  --> h : a < termLen (TermB (t + l)) c  ⊢ a < runLen t (TermB t) c
  rw [runLen_eq, lt_max_iff]
  --> ⊢ a < termLen (TermB t) c ∨ a < if termOther (TermB t) = 0 then 0 else termLen (TermB (t + termOther (TermB t))) c
  induction l with
  --> hl : 0 < count t;  h : a < termLen (TermB (t + 0)) c
  | zero => exact .inl h
  | succ l ih =>
    --> ih : l < count t → a < termLen (TermB (t + l)) c → a < termLen (TermB t) c ∨ a < if termOther (TermB t) = 0 then 0 else termLen (TermB (t + termOther (TermB t))) c
    --> hl : l + 1 < count t;  h : a < termLen (TermB (t + (l + 1))) c
    by_cases e : l + 1 = termOther (TermB t)
    --> e : l + 1 = termOther (TermB t)
    exacts [.inr (e ▸ h), ih (Nat.lt_of_succ_lt hl) ((P.member hl h).2 l.succ_ne_zero e)]

variable [Base.Spec]

theorem fetch_entry (hc : c < 256) (ha : termOne b = 1 → a = 0) (he : termOne b * c + a = e) :
    (fetch b a c = 0 ↔ termLen b c ≤ a) ∧ flt (fetch b a c) = flt (entry b e c) := by
  have val (i) : (if i < zN then zval i else fval i) = fval i := ite_eq_right_iff.2 fun h => (fval_lt i h).symm
  have one (v) : flt (max v 1) = flt v := by cases v; simp [flt]; /-> ⊢ flt (max (n✝ + 1) 1) = flt (n✝ + 1) -/ rw [max_eq_left le_add_self]
  simp only [fetch_eq, termLen_eq, entry_eq, val, Nat.mod_eq_of_lt (hc.trans (by decide : _ < 4096)), ← he]
  by_cases p : termCols b ≤ c
  --> p : termCols b ≤ c  ⊢ (long)
  · simp only [if_pos p, zero_le, and_self]
  --> p : ¬termCols b ≤ c  ⊢ (long)
  rcases one_cases b with e | e
  --> he : termOne b * c + a = e✝;  e : termOne b = 0  ⊢ (long)
  · simp only [e, p, zero_mul, zero_add, zero_ne_one, if_true, if_false, tsub_le_iff_left]
    split_ifs with q
    --> q : foff (max (termFibre b + c + 1) 1 - 1) + a < foff (max (termFibre b + c + 1) 1)
    --> ⊢ (max (fval (foff (max (termFibre b + c + 1) 1 - 1) + a)) 1 = 0 ↔ foff (max (termFibre b + c + 1) 1) ≤ foff (max (termFibre b + c + 1) 1 - 1) + a) ∧ flt (max (fval (foff (max (termFibre b + c + 1) 1 - 1) + a)) 1) = flt (fval (foff (max (termFibre b + c + 1) 1 - 1) + a))
    exacts [⟨iff_of_false (lt_max_of_lt_right one_pos).ne' q.not_ge, one _⟩, ⟨iff_of_true rfl (not_lt.1 q), rfl⟩]
  --> he : termOne b * c + a = e✝;  e : termOne b = 1  ⊢ (long)
  · simp [e, p, ha e]

theorem addTerm_adds {x : ℝ} (hx : |x - TermA t| ≤ 5 ∧ TermA t ≤ 𝟚^64) :
    Adds (fun acc => if v < 2048 then acc else addTerm acc t b v down) ((-1) ^ (b / 2048) * x * pw ((b % 2048 : ℕ) - 1088) * flt v * pw (1536 - down)) 1 := by
  intro acc; rw [flt]; dsimp only
  --> acc : ℕ
  --> ⊢ (if v < 2048 then acc else addTerm acc t b v down) < 18446744073709551616 → acc < 18446744073709551616 ∧ |… * ((-1) ^ (v / 1024) * ↑(v / 2048) * 2 ^ (↑(v % 1024) - 512)) * pw (1536 - ↑down) + ↑acc - ↑(if v < 2048 then acc else addTerm acc t b v down)| ≤ 7 * ↑1
  split_ifs with hv <;> intro h
  --> hv : v < 2048;  h : acc < 18446744073709551616  ⊢ acc < 18446744073709551616 ∧ |… - ↑acc| ≤ 7 * ↑1
  · exact ⟨h, by simp [Nat.div_eq_of_lt hv]⟩
  --> hv : ¬v < 2048;  h : addTerm acc t b v down < 18446744073709551616
  --> ⊢ acc < 18446744073709551616 ∧ |… - ↑(addTerm acc t b v down)| ≤ 7 * ↑1
  obtain ⟨hm, e⟩ := not_poison (addTerm_eq ..) h
  --> hm : ¬18446744073709551615 < shift (v / 2048) (b % 2048 + v % 1024) down
  --> e : addTerm acc t b v down = plus acc (mulhi (TermA t) (shift (v / 2048) (b % 2048 + v % 1024) down) + 2) (b / 2048 + v / 1024)
  obtain ⟨p, e⟩ := not_poison (e.trans (plus_eq ..)) h
  --> p : ¬(18446744073709551615 < acc ∨ acc < mulhi (TermA t) (shift (v / 2048) (b % 2048 + v % 1024) down) + 2)
  --> e : addTerm acc t b v down = acc - … + (1 - (b / 2048 + v / 1024) % 2) * 2 * (mulhi (TermA t) (shift (v / 2048) (b % 2048 + v % 1024) down) + 2)
  rw [not_or, not_lt, not_lt] at p
  --> p : acc ≤ 18446744073709551615 ∧ mulhi (TermA t) (shift (v / 2048) (b % 2048 + v % 1024) down) + 2 ≤ acc
  refine ⟨Nat.lt_succ_of_le p.1, ?_⟩
  --> ⊢ |(-1) ^ (b / 2048) * x * pw (↑(b % 2048) - 1088) * ((-1) ^ (v / 1024) * ↑(v / 2048) * 2 ^ (↑(v % 1024) - 512)) * pw (1536 - ↑down) + ↑acc - ↑(addTerm acc t b v down)| ≤ 7 * ↑1
  rw [e, Nat.cast_add, Nat.cast_sub p.2, ← pw]
  --> ⊢ |… * ((-1) ^ (v / 1024) * ↑(v / 2048) * pw (↑(v % 1024) - 512)) * pw (1536 - ↑down) + ↑acc - (↑acc - ↑(mulhi (TermA t) (shift (v / 2048) (b % 2048 + v % 1024) down) + 2) + ↑((1 - (b / 2048 + v / 1024) % 2) * 2 * (mulhi (TermA t) (shift (v / 2048) (b % 2048 + v % 1024) down) + 2)))| ≤ 7 * ↑1
  clear * - hm hx
  generalize b % 2048 = i, v % 1024 = j, v / 2048 = n at *
  --> i j n : ℕ;  hm : ¬18446744073709551615 < shift n (i + j) down
  --> ⊢ |(-1) ^ (b / 2048) * x * pw (↑i - 1088) * ((-1) ^ (v / 1024) * ↑n * pw (↑j - 512)) * pw (1536 - ↑down) + ↑acc - (↑acc - ↑(mulhi (TermA t) (shift n (i + j) down) + 2) + ↑((1 - (b / 2048 + v / 1024) % 2) * 2 * (mulhi (TermA t) (shift n (i + j) down) + 2)))| ≤ 7 * ↑1
  obtain ⟨lo, hi⟩ := shift_near n (i + j) down
  --> lo : ↑(shift n (i + j) down) ≤ ↑n * pw (↑(i + j) - ↑down)
  --> hi : ↑n * pw (↑(i + j) - ↑down) ≤ ↑(shift n (i + j) down) + 1
  obtain ⟨l, u⟩ := abs_le.1 (abs_mul_le hx.1 ((abs_of_nonneg (lo.trans' (Nat.cast_nonneg _))).trans_le (hi.trans (mod_cast Nat.succ_le_succ (not_lt.1 hm) : _ ≤ (𝟚^64 : ℝ)))))
  --> l : -(5 * 18446744073709551616) ≤ (x - ↑(TermA t)) * (↑n * pw (↑(i + j) - ↑down))
  --> u : (x - ↑(TermA t)) * (↑n * pw (↑(i + j) - ↑down)) ≤ 5 * 18446744073709551616
  generalize shift n (i + j) down = m at *
  --> m : ℕ;  hm : ¬18446744073709551615 < m;  lo : ↑m ≤ ↑n * pw (↑(i + j) - ↑down)
  --> hi : ↑n * pw (↑(i + j) - ↑down) ≤ ↑m + 1
  --> ⊢ |… - (↑acc - ↑(mulhi (TermA t) m + 2) + ↑((1 - (b / 2048 + v / 1024) % 2) * 2 * (mulhi (TermA t) m + 2)))| ≤ 7 * ↑1
  have s := sign_cases (b / 2048 + v / 1024)
  --> s : (b / 2048 + v / 1024) % 2 = 0 ∧ (-1) ^ (b / 2048 + v / 1024) = 1 ∨ (b / 2048 + v / 1024) % 2 = 1 ∧ (-1) ^ (b / 2048 + v / 1024) = -1
  have e : pw (i - 1088) * pw (j - 512) * pw (1536 - down) = pw ((i + j : ℕ) - down) / 2 ^ 64 := by
    rw [← pw_add, ← pw_add, ← pw_nat, ← pw_sub]; /-> ⊢ pw (↑i - 1088 + (↑j - 512) + (1536 - ↑down)) = pw (↑(i + j) - ↑down - ↑64) -/ exact congrArg _ (by push_cast; /-> ⊢ ↑i - 1088 + (↑j - 512) + (1536 - ↑down) = ↑i + ↑j - ↑down - 64 -/ ring)
  generalize pw ((i + j : ℕ) - down) = q at *
  --> q : ℝ;  l : -(5 * 18446744073709551616) ≤ (x - ↑(TermA t)) * (↑n * q)
  --> u : (x - ↑(TermA t)) * (↑n * q) ≤ 5 * 18446744073709551616;  lo : ↑m ≤ ↑n * q;  hi : ↑n * q ≤ ↑m + 1
  --> e : pw (↑i - 1088) * pw (↑j - 512) * pw (1536 - ↑down) = q / 2 ^ 64
  have near : |x * (n * q) / 𝟚^64 - (mulhi (TermA t) m + 2 : ℕ)| ≤ 7 := by
    obtain ⟨m1, m2⟩ := mulhi_near (TermA t) m
    --> m1 : ↑(mulhi (TermA t) m) ≤ ↑(TermA t) * ↑m / 18446744073709551616
    --> m2 : ↑(TermA t) * ↑m / 18446744073709551616 ≤ ↑(mulhi (TermA t) m) + 3
    have : (TermA t : ℝ) ≤ 𝟚^64 := mod_cast hx.2
    push_cast
    --> ⊢ |x * (↑n * q) / 18446744073709551616 - (↑(mulhi (TermA t) m) + 2)| ≤ 7
    exact abs_le.2 ⟨by linear_combination m1 + (l + (TermA t : ℝ) * lo) / 𝟚^64, by linear_combination m2 + (u + (TermA t : ℝ) * hi + this) / 𝟚^64⟩
  generalize mulhi (TermA t) m + 2 = y at *
  --> y : ℕ;  near : |x * (↑n * q) / 18446744073709551616 - ↑y| ≤ 7
  --> ⊢ |… - (↑acc - ↑y + ↑((1 - (b / 2048 + v / 1024) % 2) * 2 * y))| ≤ 7 * ↑1
  replace s : ((1 - (b / 2048 + v / 1024) % 2 : ℕ) : ℝ) * 2 - 1 = (-1) ^ (b / 2048 + v / 1024) := by rcases s with s | s <;> rw [s.1, s.2] <;> norm_num
  refine (congrArg _ ?_).trans_le ((abs_mul_le near (abs_neg_one_pow (b / 2048 + v / 1024)).le).trans_eq (by rw [Nat.cast_one]))
  --> ⊢ … = (x * (↑n * q) / 18446744073709551616 - ↑y) * (-1) ^ (b / 2048 + v / 1024)
  rw [Nat.cast_mul, Nat.cast_mul]
  --> ⊢ … - (↑acc - ↑y + ↑(1 - (b / 2048 + v / 1024) % 2) * ↑2 * ↑y) = …
  linear_combination (-1) ^ (b / 2048 + v / 1024) * x * n * e - y * s

theorem Panel.chain (P : Panel t rows) (hc : c < 256) (ha : termOne (TermB t) = 1 → a = 0) {x : ℕ → ℝ} (hx : ∀ k < count t, |x k - TermA (t + k)| ≤ 5 ∧ TermA (t + k) ≤ 𝟚^64)
    (hi : i < j) (hj : j ≤ count t) (other : termOther (TermB t) ≤ i ∨ j ≤ termOther (TermB t)) :
    Adds (addTerms (j - i) (t + i) a c down) (∑ k ∈ Ico i j, termValue (t + k) (termOne (TermB t) * c + a) c (x k) * pw (1536 - down)) (j - i) := by
  have read {l} (hl : l < j) := have one := (checked (okMember_eq ..) (P.ok l (hl.trans_le hj))).2.1; fetch_entry hc (one ▸ ha) (congrArg (· * c + a) one)
  --> read : ∀ {l : ℕ}, l < j → (fetch (TermB (t + l)) a c = 0 ↔ termLen (TermB (t + l)) c ≤ a) ∧ flt (fetch (TermB (t + l)) a c) = flt (entry (TermB (t + l)) (termOne (TermB t) * c + a) c)
  induction hn : j - i generalizing i with
  --> hn : j - i = 0  ⊢ Adds (addTerms 0 (t + i) a c down) … 0
  | zero => cases Nat.sub_ne_zero_of_lt hi hn
  | succ n ih =>
    --> n : ℕ
    --> ih : ∀ {i : ℕ}, i < j → termOther (TermB t) ≤ i ∨ j ≤ termOther (TermB t) → j - i = n → Adds (addTerms n (t + i) a c down) (∑ k ∈ Ico i j, termValue (t + k) (termOne (TermB t) * c + a) c (x k) * pw (1536 - ↑down)) n
    --> hn : j - i = n + 1  ⊢ Adds (addTerms (n + 1) (t + i) a c down) … (n + 1)
    have first := addTerm_adds (b := TermB (t + i)) (v := fetch (TermB (t + i)) a c) (down := down) (hx i (hi.trans_le hj))
    --> first : Adds (fun acc => if fetch (TermB (t + i)) a c < 2048 then acc else addTerm acc (t + i) (TermB (t + i)) (fetch (TermB (t + i)) a c) down) ((-1) ^ (TermB (t + i) / 2048) * x i * pw (↑(TermB (t + i) % 2048) - 1088) * flt (fetch (TermB (t + i)) a c) * pw (1536 - ↑down)) 1
    rw [sum_eq_sum_Ico_succ_bot hi, termValue, ← (read hi).2, funext (addTerms_eq _ _ _ _ _)]
    --> ⊢ Adds (fun x => let b := TermB (t + i); let v := fetch b a c; let x := if v < 2048 then x else addTerm x (t + i) b v down; if n + 1 ≤ 1 ∨ v = 0 then x else addTerms (n + 1 - 1) (t + i + 1) a c down x) ((-1) ^ (TermB (t + i) / 2048) * x i * pw (↑(TermB (t + i) % 2048) - 1088) * flt (fetch (TermB (t + i)) a c) * pw (1536 - ↑down) + ∑ k ∈ Ico (i + 1) j, …) (n + 1)
    replace hn : j - (i + 1) = n := congrArg Nat.pred hn
    rcases n with _ | n
    --> ih : ∀ {i : ℕ}, i < j → … → j - i = 0 → Adds (addTerms 0 (t + i) a c down) … 0;  hn : j - (i + 1) = 0
    --> ⊢ Adds (fun x => let b := TermB (t + i); let v := fetch b a c; let x := …; if 0 + 1 ≤ 1 ∨ v = 0 then x else addTerms (0 + 1 - 1) (t + i + 1) a c down x) … (0 + 1)
    · rwa [Ico_eq_empty_of_le (Nat.le_of_sub_eq_zero hn), sum_empty, add_zero]
    --> ih : ∀ {i : ℕ}, i < j → … → j - i = n + 1 → Adds (addTerms (n + 1) (t + i) a c down) … (n + 1)
    --> hn : j - (i + 1) = n + 1
    --> ⊢ Adds (fun x => let b := TermB (t + i); let v := fetch b a c; let x := …; if n + 1 + 1 ≤ 1 ∨ v = 0 then x else addTerms (n + 1 + 1 - 1) (t + i + 1) a c down x) … (n + 1 + 1)
    have next := Nat.lt_of_sub_eq_succ hn
    --> next : i + 1 < j
    refine fun acc => Eq.subst (motive := fun y : ℕ => y < _ → _ ∧ |_ - (y : ℝ)| ≤ _) (ite_eq_right_iff.2 fun h => ?_).symm
      ((add_comm 1 (n + 1) ▸ first.comp (ih next (other.imp_left Nat.le.step) hn)) acc)
    --> acc : ℕ;  h : n + 1 + 1 ≤ 1 ∨ fetch (TermB (t + i)) a c = 0
    --> ⊢ (if fetch (TermB (t + i)) a c < 2048 then acc else addTerm acc (t + i) (TermB (t + i)) (fetch (TermB (t + i)) a c) down) = addTerms (n + 1 + 1 - 1) (t + i + 1) a c down (if fetch (TermB (t + i)) a c < 2048 then acc else addTerm acc (t + i) (TermB (t + i)) (fetch (TermB (t + i)) a c) down)
    have zero := (read next).1.2 (not_lt.1 fun l => ((read hi).1.1 (h.resolve_left (by simp))).not_gt
      ((P.member (next.trans_le hj) l).2 i.succ_ne_zero fun e => (e ▸ other).elim i.not_succ_le_self next.not_ge))
    --> zero : fetch (TermB (t + (i + 1))) a c = 0
    rw [addTerms_eq]; dsimp only
    rw [add_assoc t, zero, if_pos (Or.inr rfl), if_pos (by decide : 0 < 2048)]

theorem encode_near (hd : 64 ≤ d) (e : w = encode acc d r) (h : w < 𝟚^64) :
    acc < 𝟚^64 ∧ w % 4096 = r / 𝟚^41 % 4096 ∧ ∀ z : ℝ, |z + (𝟚^54 * d : ℕ) - acc| ≤ 64 → |z / d * mant (r / 𝟚^53) / 𝟚^57 - val w| ≤ 2800 / 𝟚^62 := by
  obtain ⟨p, e⟩ := not_poison (e.trans (encode_eq ..)) h
  --> p : ¬(18446744073709551615 < acc ∨ acc / d * (32 * mant (r / 9007199254740992)) + (4611686018427390188 - r / 2199023255552 % 4096) - 576460752303423488 * mant (r / 9007199254740992) = 0)
  --> e : w = 4096 * ((acc / d * (32 * mant (r / 9007199254740992)) + (4611686018427390188 - r / 2199023255552 % 4096) - 576460752303423488 * mant (r / 9007199254740992)) / 4096) + r / 2199023255552 % 4096
  rw [not_or, not_lt] at p
  --> p : acc ≤ 18446744073709551615 ∧ ¬…
  have rank : r / 𝟚^41 % 4096 < 4096 := rem_lt
  refine ⟨Nat.lt_succ_of_le p.1, e ▸ pack_mod rank, fun z hz => ?_⟩
  --> z : ℝ;  hz : |z + ↑(18014398509481984 * d) - ↑acc| ≤ 64
  have hm := real_le (mant_mem (r / 𝟚^53)).2
  --> hm : ↑(mant (r / 9007199254740992)) ≤ ↑15
  generalize r / 𝟚^41 % 4096 = k, mant (r / 𝟚^53) = m at *
  --> k m : ℕ
  --> p : acc ≤ 18446744073709551615 ∧ ¬acc / d * (32 * m) + (4611686018427390188 - k) - 576460752303423488 * m = 0
  --> e : w = 4096 * ((acc / d * (32 * m) + (4611686018427390188 - k) - 576460752303423488 * m) / 4096) + k
  --> rank : k < 4096;  hm : ↑m ≤ ↑15
  --> ⊢ |z / ↑d * ↑m / 144115188075855872 - val w| ≤ 2800 / 4611686018427387904
  have eu := Nat.cast_sub (R := ℝ) (Nat.lt_of_sub_ne_zero p.2).le
  --> eu : ↑(acc / d * (32 * m) + (4611686018427390188 - k) - 576460752303423488 * m) = ↑(acc / d * (32 * m) + (4611686018427390188 - k)) - ↑(576460752303423488 * m)
  rw [Nat.cast_add, Nat.cast_sub (rank.le.trans (by decide))] at eu
  --> eu : … = ↑(acc / d * (32 * m)) + (↑4611686018427390188 - ↑k) - ↑(576460752303423488 * m)
  generalize _ - 𝟚^59 * m = u at e eu
  --> u : ℕ;  e : w = 4096 * (u / 4096) + k
  --> eu : ↑u = ↑(acc / d * (32 * m)) + (↑4611686018427390188 - ↑k) - ↑(576460752303423488 * m)
  obtain ⟨u1, u2⟩ := div_near u rank.pos
  --> u1 : ↑4096 * ↑(u / 4096) ≤ ↑u;  u2 : ↑u + 1 ≤ ↑4096 * (↑(u / 4096) + 1)
  obtain ⟨q1, q2⟩ := div_near acc (Nat.zero_lt_of_lt hd)
  --> q1 : ↑d * ↑(acc / d) ≤ ↑acc;  q2 : ↑acc + 1 ≤ ↑d * (↑(acc / d) + 1)
  have pos : (0 : ℝ) < d := Nat.cast_pos.2 (Nat.zero_lt_of_lt hd)
  obtain ⟨z, rfl⟩ := mul_left_surjective₀ pos.ne' z
  --> hz : |(fun g => ↑d * g) z + ↑(18014398509481984 * d) - ↑acc| ≤ 64
  --> ⊢ |(fun g => ↑d * g) z / ↑d * ↑m / 144115188075855872 - val w| ≤ 2800 / 4611686018427387904
  replace hd := real_le hd
  --> hd : ↑64 ≤ ↑d
  rw [val, e, mul_div_cancel_left₀ _ pos.ne', abs_le]
  --> ⊢ -(2800 / 4611686018427387904) ≤ z * ↑m / 144115188075855872 - (↑(4096 * (u / 4096) + k) / 4611686018427387904 - 1) ∧ z * ↑m / 144115188075855872 - (↑(4096 * (u / 4096) + k) / 4611686018427387904 - 1) ≤ 2800 / 4611686018427387904
  push_cast [abs_le] at hm eu u1 u2 hd hz ⊢
  --> hm : ↑m ≤ 15;  u1 : 4096 * ↑(u / 4096) ≤ ↑u;  u2 : ↑u + 1 ≤ 4096 * (↑(u / 4096) + 1);  hd : 64 ≤ ↑d
  --> eu : ↑u = ↑(acc / d) * (32 * ↑m) + (4611686018427390188 - ↑k) - 576460752303423488 * ↑m
  --> hz : -64 ≤ ↑d * z + 18014398509481984 * ↑d - ↑acc ∧ ↑d * z + 18014398509481984 * ↑d - ↑acc ≤ 64
  --> ⊢ -(2800 / 4611686018427387904) ≤ z * ↑m / 144115188075855872 - ((4096 * ↑(u / 4096) + ↑k) / 4611686018427387904 - 1) ∧ z * ↑m / 144115188075855872 - ((4096 * ↑(u / 4096) + ↑k) / 4611686018427387904 - 1) ≤ 2800 / 4611686018427387904
  have lo : -1 ≤ z + 𝟚^54 - (acc / d : ℕ) := le_of_mul_le_mul_left (by linear_combination hz.1 + q1 + hd) pos
  have hi : z + 𝟚^54 - (acc / d : ℕ) ≤ 2 := le_of_mul_le_mul_left (by linear_combination hz.2 + q2 + hd) pos
  exact ⟨by linear_combination (32 * ((m : ℝ) * lo + hm) + u1 + eu) / 𝟚^62, by linear_combination (32 * ((m : ℝ) * hi + 2 * hm) + u2 - eu) / 𝟚^62⟩

noncomputable def norm (k : ℕ) : ℝ := mant k * pw ((k / 8 : ℕ) - 131)

theorem Panel.value_near (P : Panel t rows) (hc : o / 𝟚^20 % 256 = c) (ha : termOne (TermB t) = 1 → a = 0) (few : count t ≤ 9) {x : ℕ → ℝ}
    (hx : ∀ k < count t, |x k - TermA (t + k)| ≤ 5 ∧ TermA (t + k) ≤ 𝟚^64) (hr : Row (Cell (i + termH (TermB t)) / 𝟚^36 + (termOne (TermB t) * c + a)) = r)
    (finite : r / 𝟚^56 < 256) (e : w = value o i t a) (h : w < 𝟚^64) : w % 4096 = r / 𝟚^41 % 4096 ∧
    |(∑ k ∈ range (count t), termValue (t + k) (termOne (TermB t) * c + a) c (x k)) * norm (r / 𝟚^53) / norm (o / 512 % 2048) / (mant o * pw ((o % 512 / 8 : ℕ) - 43)) - val w| ≤
      2800 / 𝟚^62 := by
  simp only [value_eq, hc, hr, fun n down acc => (addFirst_eq ..).trans (addTerms_eq n t a c down acc).symm] at e
  have exps := Nat.cast_sub (R := ℤ) (le_add_right (le_add_right (finite.le.trans (by decide))) : _ ≤ 1436 + o / 4096 % 256 + o % 512 / 8)
  --> exps : ↑(1436 + o / 4096 % 256 + o % 512 / 8 - r / 72057594037927936) = ↑(1436 + o / 4096 % 256 + o % 512 / 8) - ↑(r / 72057594037927936)
  generalize _ - r / 𝟚^56 = down at e exps
  --> down : ℕ
  --> e : w = encode (addTerms (if termOther (TermB t) = 0 then termCount (TermB t) else termOther (TermB t)) t a c down (if termOther (TermB t) = 0 then 18014398509481984 * (mant o * mant (o / 512)) else addTerms (termCount (TermB t) - termOther (TermB t)) (t + termOther (TermB t)) a c down (18014398509481984 * (mant o * mant (o / 512))))) (mant o * mant (o / 512)) r
  --> exps : ↑down = ↑(1436 + o / 4096 % 256 + o % 512 / 8) - ↑(r / 72057594037927936)
  obtain ⟨F, adds, e⟩ : ∃ F, Adds F (∑ k ∈ Ico 0 (count t), termValue (t + k) (termOne (TermB t) * c + a) c (x k) * pw (1536 - down)) (count t) ∧
      w = encode (F (𝟚^54 * (mant o * mant (o / 512)))) (mant o * mant (o / 512)) r := by
    split_ifs at e with p
    --> p : termOther (TermB t) = 0
    --> e : w = encode (addTerms (termCount (TermB t)) t a c down …) (mant o * mant (o / 512)) r
    · exact ⟨addTerms (count t) t a c down, P.chain (hc ▸ rem_lt) ha hx P.other.pos le_rfl (.inl p.le), e⟩
    --> p : ¬termOther (TermB t) = 0
    --> e : w = encode (addTerms (termOther (TermB t)) t a c down (addTerms … (t + termOther (TermB t)) a c down …)) (mant o * mant (o / 512)) r
    have := (P.chain (down := down) (hc ▸ rem_lt) ha hx P.other le_rfl (.inl le_rfl)).comp (P.chain (down := down) (hc ▸ rem_lt) ha hx (Nat.pos_of_ne_zero p) P.other.le (.inr le_rfl))
    rw [add_comm (Finset.sum ..), sum_Ico_consecutive _ (Nat.zero_le _) P.other.le, Nat.sub_zero, Nat.sub_add_cancel P.other.le, add_zero] at this
    --> this : Adds (fun acc => addTerms (termOther (TermB t)) t a c down (addTerms (count t - termOther (TermB t)) (t + termOther (TermB t)) a c down acc)) (∑ i ∈ Ico 0 (count t), termValue (t + i) (termOne (TermB t) * c + a) c (x i) * pw (1536 - ↑down)) (count t)
    exact ⟨_, this, e⟩
  obtain ⟨lt, rank, near⟩ := encode_near (Nat.mul_le_mul (mant_mem _).1 (mant_mem _).1) e h
  --> lt : F (18014398509481984 * (mant o * mant (o / 512))) < 18446744073709551616
  --> rank : w % 4096 = r / 2199023255552 % 4096
  --> near : ∀ (z : ℝ), |z + ↑(18014398509481984 * (mant o * mant (o / 512))) - ↑(F (18014398509481984 * (mant o * mant (o / 512))))| ≤ 64 → |z / ↑(mant o * mant (o / 512)) * ↑(mant (r / 9007199254740992)) / 144115188075855872 - val w| ≤ 2800 / 4611686018427387904
  refine ⟨rank, (congrArg (|· - val w|) ?_).trans_le (near _ ((adds _ lt).2.trans (by linear_combination 7 * real_le few)))⟩
  --> ⊢ … = (∑ k ∈ Ico 0 (count t), termValue (t + k) (termOne (TermB t) * c + a) c (x k) * pw (1536 - ↑down)) / ↑(mant o * mant (o / 512)) * ↑(mant (r / 9007199254740992)) / 144115188075855872
  rw [← sum_mul, ← range_eq_Ico, norm, norm, mant_eq (_ % _), Nat.mod_mod_of_dvd _ (by decide), ← mant_eq, (o / 512).mod_mul_right_div_self 8 256]
  --> ⊢ … * (↑(mant (r / 9007199254740992)) * pw (↑(r / 9007199254740992 / 8) - 131)) / (↑(mant (o / 512)) * pw (↑(o / 512 / 8 % 256) - 131)) / … = (∑ i ∈ range (count t), termValue (t + i) (termOne (TermB t) * c + a) c (x i)) * pw (1536 - ↑down) / ↑(mant o * mant (o / 512)) * ↑(mant (r / 9007199254740992)) / 144115188075855872
  simp only [Nat.div_div_eq_div_mul, Nat.reduceMul]
  --> ⊢ … * (↑(mant (r / 9007199254740992)) * pw (↑(r / 72057594037927936) - 131)) / (↑(mant (o / 512)) * pw (↑(o / 4096 % 256) - 131)) / … = (∑ k ∈ range (count t), termValue (t + k) (termOne (TermB t) * c + a) c (x k)) * pw (1536 - ↑down) / ↑(mant o * mant (o / 512)) * ↑(mant (r / 9007199254740992)) / 144115188075855872
  generalize r / 𝟚^56 = i, o / 4096 % 256 = j, o % 512 / 8 = k at exps
  --> hr : Row (Cell (i✝ + termH (TermB t)) / 68719476736 + (termOne (TermB t) * c + a)) = r;  j k : ℕ
  --> exps : ↑down = ↑(1436 + j + k) - ↑i
  --> ⊢ … * (↑(mant (r / 9007199254740992)) * pw (↑i - 131)) / (↑(mant (o / 512)) * pw (↑j - 131)) / (↑(mant o) * pw (↑k - 43)) = …
  rw [show (1536 - down : ℤ) = (57 : ℕ) + (i - 131) - (j - 131) - (k - 43) by rw [exps]; push_cast; ring, pw_sub _ (k - _), pw_sub _ (j - _), pw_add, pw_nat, Nat.cast_mul]
  --> ⊢ … = … * (2 ^ 57 * pw (↑i - 131) / pw (↑j - 131) / pw (↑k - 43)) / (↑(mant o) * ↑(mant (o / 512))) * ↑(mant (r / 9007199254740992)) / 144115188075855872
  ring

end Gram.Plan
end

section -- Gram.Planned
/-! From the assertions about cells, strips and bundles to the layout. -/

open Finset

namespace Gram.Plan

open Base Shape

variable [Base] [Shape] [Plan] {a b c g i j m n o s t y z r0 : ℕ} {A : ℕ → ℕ → ℝ}

abbrev cell (y g : ℕ) : ℕ := Cell (CellAt y % 𝟚^32 + g)

abbrev first (y g : ℕ) : ℕ := cell y g / 256 % 𝟚^28

abbrev stop (y g : ℕ) : ℕ := first y g + cell y g % 256

abbrev source (t : ℕ) : ℕ := termH (TermB t)

/-- The state of the source, and the entry of `Row`, that belong to an item. -/
abbrev state (y c t a : ℕ) : ℕ := stateAt (src y) (source t) + (termOne (TermB t) * c + a)

abbrev row (y c t a : ℕ) : ℕ := Row (cell y (source t) / 𝟚^36 + (termOne (TermB t) * c + a))

structure Term (s o z y m g t : ℕ) : Prop where
  mem : t ∈ termsOf y
  groups : termGH (TermB t) = g * 16 + source t
  lt : source t < z
  cols : ∀ c < termCols (TermB t), ∀ b, stateAt s g + c = b → key s b % 𝟚^16 = 4096 * g + c ∧ Pos (Col0 s + b) < width o ∧ m < Count (o / 𝟚^32 + Pos (Col0 s + b))
  narrow : termCols (TermB t) < 256
  tail : count t = 0 → first y g < t
  head : count t ≠ 0 → Panel t (height y (source t)) ∧ (t + count t < stop y g → count (t + count t) ≠ 0) ∧ ∀ u, first y g ≤ u → u < t → source u < source t

structure Decodes (s a n g c : ℕ) : Prop where
  group : key s a / 4096 % 16 = g
  index : key s a % 4096 = c
  norm : nu s a = norm n

structure Item (r0 y m c t a : ℕ) : Prop extends Decodes (src y) (state y c t a) (row y c t a / 𝟚^53) (source t) (termOne (TermB t) * c + a) where
  one : termOne (TermB t) = 1 → a = 0
  lt : state y c t a < Dim (src y)
  finite : row y c t a / 𝟚^56 < 256
  ranked : Row (r0 + row y c t a / 𝟚^41 % 4096) % 𝟚^41 = 𝟚^20 * (Col0 (src y) + state y c t a) + 2048 * m + State (Col0 (src y) + state y c t a) % 2048

omit [Shape] [Plan] in
theorem decodes [Base.Spec] (e : key s a = 𝟚^16 * (n + 3072) + 4096 * g + c) (hg : g < 16) (hc : c < 256) : Decodes s a n g c := by
  replace hc : c < 4096 := hc.trans (by decide)
  replace e : key s a = 4096 * (16 * (n + 8 * 384) + g) + c := by rw [e]; /-> ⊢ 65536 * (n + 3072) + 4096 * g + c = 4096 * (16 * (n + 8 * 384) + g) + c -/ ring
  refine ⟨by rw [e, pack_div hc, pack_mod hg], by rw [e, pack_mod hc], ?_⟩
  --> ⊢ nu s a = norm n
  rw [nu, ← Nat.div_div_eq_div_mul _ 𝟚^16 8, ← Nat.div_div_eq_div_mul _ 4096 16, e, pack_div hc, pack_div hg, mant_eq, Nat.add_mul_mod_self_left,
    Nat.add_mul_div_left _ _ (by decide), norm, mant_eq, Nat.cast_add (n / 8), add_sub_assoc]
  --> ⊢ ↑(8 + n % 8) * pw (↑(n / 8) + (↑384 - 515)) = ↑(8 + n % 8) * pw (↑(n / 8) - 131)
  rfl

variable [Plan.Spec]

section Cells

variable (C : okCells s o z r0 y m = 1)
include C

theorem term (hg : g < z) (ht : t ∈ Ico (first y g) (stop y g)) : Term s o z y m g t := by
  obtain ⟨-, narrow, lo, hi, -, cols, all⟩ := checked (okCell_eq ..) ((checked (okCells_eq ..) C).2.1 g hg)
  --> narrow : widest (Cell (CellAt y % 4294967296 + g) % 256) (Cell (CellAt y % 4294967296 + g) / 256 % 268435456) < 256
  --> lo : SliceT y / 4294967296 ≤ Cell (CellAt y % 4294967296 + g) / 256 % 268435456
  --> hi : Cell (CellAt y % 4294967296 + g) / 256 % 268435456 + Cell (CellAt y % 4294967296 + g) % 256 ≤ SliceT y / 4294967296 + SliceT y / 16777216 % 256
  --> cols : widest (Cell (CellAt y % 4294967296 + g) % 256) (Cell (CellAt y % 4294967296 + g) / 256 % 268435456) = 0 ∨ wrongCols o m (Col0 s + stateAt s g) g (widest (Cell (CellAt y % 4294967296 + g) % 256) (Cell (CellAt y % 4294967296 + g) / 256 % 268435456)) = 0
  --> all : ∀ k < Cell (CellAt y % 4294967296 + g) % 256, okCellTerm z y g (Cell (CellAt y % 4294967296 + g) / 256 % 268435456) (Cell (CellAt y % 4294967296 + g) % 256) (widest (Cell (CellAt y % 4294967296 + g) % 256) (Cell (CellAt y % 4294967296 + g) / 256 % 268435456)) k = 1
  obtain ⟨k, rfl⟩ := Nat.exists_eq_add_of_le (mem_Ico.1 ht).1
  --> k : ℕ;  ht : first y g + k ∈ Ico (first y g) (stop y g)  ⊢ Term s o z y m g (first y g + k)
  obtain ⟨groups, lt, le, chains⟩ := checked (okCellTerm_eq ..) (all k (Nat.lt_of_add_lt_add_left (mem_Ico.1 ht).2))
  --> groups : termGH (TermB (Cell (CellAt y % 4294967296 + g) / 256 % 268435456 + k)) = g * 16 + termH (TermB (Cell (CellAt y % 4294967296 + g) / 256 % 268435456 + k))
  --> lt : termH (TermB (Cell (CellAt y % 4294967296 + g) / 256 % 268435456 + k)) < z
  --> le : termCols (TermB (Cell (CellAt y % 4294967296 + g) / 256 % 268435456 + k)) ≤ widest (Cell (CellAt y % 4294967296 + g) % 256) (Cell (CellAt y % 4294967296 + g) / 256 % 268435456)
  --> chains : if termCount (TermB (Cell (CellAt y % 4294967296 + g) / 256 % 268435456 + k)) = 0 then 0 < k else okChains (Cell (CellAt y % 4294967296 + g) / 256 % 268435456) (Cell (CellAt y % 4294967296 + g) % 256) k (TermB (Cell (CellAt y % 4294967296 + g) / 256 % 268435456 + k)) (height y (termH (TermB (Cell (CellAt y % 4294967296 + g) / 256 % 268435456 + k)))) = 1
  refine ⟨Ico_subset_Ico lo hi ht, groups, lt, fun c hc b e => ?_, le.trans_lt narrow, fun h => Nat.lt_add_of_pos_right ((if_pos h).mp chains), fun h => ?_⟩
  --> c : ℕ;  hc : c < termCols (TermB (first y g + k));  b : ℕ;  e : stateAt s g + c = b
  --> ⊢ key s b % 65536 = 4096 * g + c ∧ Pos (Col0 s + b) < width o ∧ m < Count (o / 4294967296 + Pos (Col0 s + b))
  · rw [key, ← e, ← add_assoc]
    --> ⊢ Key (Col0 s + stateAt s g + c) % 65536 = 4096 * g + c ∧ Pos (Col0 s + stateAt s g + c) < width o ∧ m < Count (o / 4294967296 + Pos (Col0 s + stateAt s g + c))
    exact unfailed ((wrongCols_eq ..).symm.trans (cols.resolve_left (hc.trans_le le).ne_bot)) (hc.trans_le le)
  --> h : count (first y g + k) ≠ 0
  --> ⊢ Panel (first y g + k) (height y (source (first y g + k))) ∧ (first y g + k + count (first y g + k) < stop y g → count (first y g + k + count (first y g + k)) ≠ 0) ∧ ∀ (u : ℕ), first y g ≤ u → u < first y g + k → source u < source (first y g + k)
  obtain ⟨-, next, other, sorted, ok⟩ := checked (okChains_eq ..) ((if_neg h).mp chains)
  --> next : k + termCount (TermB (Cell (CellAt y % 4294967296 + g) / 256 % 268435456 + k)) = Cell (CellAt y % 4294967296 + g) % 256 ∨ termCount (TermB (Cell (CellAt y % 4294967296 + g) / 256 % 268435456 + (k + termCount (TermB (Cell (CellAt y % 4294967296 + g) / 256 % 268435456 + k))))) ≠ 0
  --> other : termOther (TermB (Cell (CellAt y % 4294967296 + g) / 256 % 268435456 + k)) < termCount (TermB (Cell (CellAt y % 4294967296 + g) / 256 % 268435456 + k))
  --> sorted : ∀ l < k, termH (TermB (Cell (CellAt y % 4294967296 + g) / 256 % 268435456 + l)) < termH (TermB (Cell (CellAt y % 4294967296 + g) / 256 % 268435456 + k))
  --> ok : ∀ l < termCount (TermB (Cell (CellAt y % 4294967296 + g) / 256 % 268435456 + k)), okMember (Cell (CellAt y % 4294967296 + g) / 256 % 268435456 + k) (TermB (Cell (CellAt y % 4294967296 + g) / 256 % 268435456 + k)) l (height y (termH (TermB (Cell (CellAt y % 4294967296 + g) / 256 % 268435456 + k)))) = 1
  refine ⟨⟨(checked (okCell_eq ..) ((checked (okCells_eq ..) C).2.1 _ lt)).1, other, ok⟩, ?_, fun u le lt => ?_⟩
  --> ⊢ first y g + k + count (first y g + k) < stop y g → count (first y g + k + count (first y g + k)) ≠ 0
  · rw [add_assoc]; /-> ⊢ first y g + (k + count (first y g + k)) < stop y g → count (first y g + (k + count (first y g + k))) ≠ 0 -/ exact fun h => next.resolve_left (Nat.lt_of_add_lt_add_left h).ne
  --> u : ℕ;  le : first y g ≤ u;  lt : u < first y g + k
  · obtain ⟨l, rfl⟩ := Nat.exists_eq_add_of_le le
    --> l : ℕ;  le : first y g ≤ first y g + l;  lt : first y g + l < first y g + k
    --> ⊢ source (first y g + l) < source (first y g + k)
    exact sorted l (Nat.lt_of_add_lt_add_left lt)

theorem heads (hg : g < z) : Heads (first y g) (stop y g) where
  first h e := ((term C hg (left_mem_Ico.2 h)).tail e).false
  next t ht h := ((term C hg ht).head h).2.1
  inner t ht u lo hi := by
    --> ⊢ count u = 0
    obtain ⟨l, rfl⟩ := Nat.exists_eq_add_of_lt lo
    --> l : ℕ;  lo : t < t + l + 1;  hi : t + l + 1 < t + count t  ⊢ count (t + l + 1) = 0
    replace hi : l + 1 < _ := Nat.lt_of_add_lt_add_left hi
    --> hi : l + 1 < count t
    exact (checked (okMember_eq ..) (((term C hg ht).head hi.ne_bot).1.ok _ hi)).2.2.1.resolve_left l.succ_ne_zero

theorem support (S : Slice s y A) (ha : a < Dim (src y)) (hb : b < Dim s) (h : A a b ≠ 0) : (Pos (Col0 s + b) < width o ∧ m < Count (o / 𝟚^32 + Pos (Col0 s + b))) ∧
    ∀ n g c, Decodes s b n g c → ∃ t ∈ Ico (first y g) (stop y g), ∃ k < run c t, state y c t k = a := by
  obtain ⟨u, hu, c, hc, k, hk, rfl, e⟩ := S.support a ha b hb h
  --> u : ℕ;  hu : u ∈ termsOf y;  c : ℕ;  hc : c < termCols (TermB u);  k : ℕ
  --> hk : k < termLen (TermB u) c;  e : b = stateAt s (termGH (TermB u) / 16) + c
  --> ha : stateAt (src y) (termH (TermB u)) + termOne (TermB u) * c + k < Dim (src y)
  --> h : A (stateAt (src y) (termH (TermB u)) + termOne (TermB u) * c + k) b ≠ 0
  --> ⊢ … ∧ ∀ (n g c_1 : ℕ), Decodes s b n g c_1 → ∃ t ∈ Ico (first y g) (stop y g), ∃ k_1 < run c_1 t, state y c_1 t k_1 = stateAt (src y) (termH (TermB u)) + termOne (TermB u) * c + k
  obtain ⟨l, el⟩ := Nat.le.dest (mem_Ico.1 hu).1
  --> l : ℕ;  el : SliceT y / 4294967296 + l = u
  obtain ⟨hg, lo, hi⟩ := checked (okFiled_eq z y u) (el ▸ (checked (okCells_eq ..) C).2.2 l (Nat.lt_of_add_lt_add_left (el.trans_lt (mem_Ico.1 hu).2)))
  --> hg : termGH (TermB u) / 16 < z
  --> lo : Cell (CellAt y % 4294967296 + termGH (TermB u) / 16) / 256 % 268435456 ≤ u
  --> hi : u < Cell (CellAt y % 4294967296 + termGH (TermB u) / 16) / 256 % 268435456 + Cell (CellAt y % 4294967296 + termGH (TermB u) / 16) % 256
  have U := term C hg (mem_Ico.2 ⟨lo, hi⟩)
  --> U : Term s o z y m (termGH (TermB u) / 16) u
  refine (U.cols c hc b e.symm).symm.imp_right fun e n g c' D => ?_
  --> e : key s b % 65536 = 4096 * (termGH (TermB u) / 16) + c;  n g c' : ℕ;  D : Decodes s b n g c'
  --> ⊢ ∃ t ∈ Ico (first y g) (stop y g), ∃ k_1 < run c' t, state y c' t k_1 = …
  replace hc : c < 4096 := (hc.trans U.narrow).trans (by decide)
  rw [← D.group, ← D.index, ← Nat.mod_mul_right_div_self, ← Nat.mod_mul_right_mod _ 4096 16, e, pack_div hc, pack_mod hc]
  --> ⊢ ∃ t ∈ Ico (first y (termGH (TermB u) / 16)) (stop y (termGH (TermB u) / 16)), ∃ k_1 < run c t, state y c t k_1 = …
  obtain ⟨t, ht, l, hl, rfl⟩ := (heads C hg).exists_head lo hi
  --> t : ℕ;  hl : l < count t;  hu : t + l ∈ termsOf y;  hk : k < termLen (TermB (t + l)) c
  --> e✝ : b = stateAt s (termGH (TermB (t + l)) / 16) + c
  --> ha : stateAt (src y) (termH (TermB (t + l))) + termOne (TermB (t + l)) * c + k < Dim (src y)
  --> h : A (stateAt (src y) (termH (TermB (t + l))) + termOne (TermB (t + l)) * c + k) b ≠ 0
  --> el : SliceT y / 4294967296 + l✝ = t + l;  hg : termGH (TermB (t + l)) / 16 < z
  --> lo : Cell (CellAt y % 4294967296 + termGH (TermB (t + l)) / 16) / 256 % 268435456 ≤ t + l
  --> hi : t + l < Cell (CellAt y % 4294967296 + termGH (TermB (t + l)) / 16) / 256 % 268435456 + Cell (CellAt y % 4294967296 + termGH (TermB (t + l)) / 16) % 256
  --> U : Term s o z y m (termGH (TermB (t + l)) / 16) (t + l)
  --> e : key s b % 65536 = 4096 * (termGH (TermB (t + l)) / 16) + c
  --> ht : t ∈ Ico (first y (termGH (TermB (t + l)) / 16)) (stop y (termGH (TermB (t + l)) / 16))
  --> ⊢ ∃ t_1 ∈ Ico (first y (termGH (TermB (t + l)) / 16)) (stop y (termGH (TermB (t + l)) / 16)), ∃ k_1 < run c t_1, state y c t_1 k_1 = stateAt (src y) (termH (TermB (t + l))) + termOne (TermB (t + l)) * c + k
  have P := ((term C hg ht).head hl.ne_bot).1
  --> P : Panel t (height y (source t))
  obtain ⟨groups, one, -⟩ := checked (okMember_eq ..) (P.ok l hl)
  --> groups : termGH (TermB (t + l)) = termGH (TermB t);  one : termOne (TermB (t + l)) = termOne (TermB t)
  exact ⟨t, ht, k, P.lt_run.2 ⟨l, hl, hk⟩, by rw [state, ← Nat.add_left_cancel (U.groups.symm.trans (groups.trans (term C hg ht).groups)), one, add_assoc]⟩

variable [Base.Spec] (hg : g < z) (ht : t ∈ Ico (first y g) (stop y g)) (ha : a < run c t)
include hg ht ha

theorem item : Item r0 y m c t a := by
  have T := term C hg ht
  --> T : Term s o z y m g t
  have P := (T.head (head_of_lt ha)).1
  --> P : Panel t (height y (source t))
  obtain ⟨l, hl, ha⟩ := P.lt_run.1 ha
  --> l : ℕ;  hl : l < count t;  ha : a < termLen (TermB (t + l)) c
  obtain ⟨lt, one⟩ := (P.member hl ha).1
  --> lt : termOne (TermB t) * c + a < height y (source t);  one : termOne (TermB t) = 1 → a = 0
  obtain ⟨le, rows⟩ := (checked (okCell_eq ..) ((checked (okCells_eq ..) C).2.1 _ T.lt)).2.2.2.2.1.resolve_left lt.ne_bot
  --> le : stateAt (SliceT y % 16777216) (source t) + height y (source t) ≤ Dim (SliceT y % 16777216)
  --> rows : wrongRows r0 m (Cell (CellAt y % 4294967296 + source t) / 68719476736) (Col0 (SliceT y % 16777216) + stateAt (SliceT y % 16777216) (source t)) (source t) (height y (source t)) = 0
  have h := unfailed ((wrongRows_eq ..).symm.trans rows) lt
  rw [add_assoc] at h
  exact ⟨decodes h.1 ((termH_eq _).trans_lt rem_lt) (lt.trans P.low), one, (Nat.add_lt_add_left lt _).trans_le le, h.2.1, h.2.2⟩

theorem item_inj {u : ℕ} (hu : u ∈ Ico (first y g) (stop y g)) (hb : b < run c u) (e : state y c t a = state y c u b) : 256 * t + a = 256 * u + b := by
  have p := e ▸ (item C hg ht ha).toDecodes
  --> p : Decodes (src y) (state y c u b) (row y c t a / 9007199254740992) (source t) (termOne (TermB t) * c + a)
  have q := item C hg hu hb
  --> q : Item r0 y m c u b
  have same := p.group.symm.trans q.group
  --> same : source t = source u
  obtain l | rfl | l := t.lt_trichotomy u
  --> l : t < u
  · cases (((term C hg hu).head (head_of_lt hb)).2.2 t (mem_Ico.1 ht).1 l).ne same
  --> hu : t ∈ Ico (first y g) (stop y g);  hb : b < run c t;  e : state y c t a = state y c t b
  --> p : Decodes (src y) (state y c t b) (row y c t a / 9007199254740992) (source t) (termOne (TermB t) * c + a)
  --> q : Item r0 y m c t b;  same : source t = source t  ⊢ 256 * t + a = 256 * t + b
  · rw [Nat.add_left_cancel (p.index.symm.trans q.index)]
  --> l : u < t
  · cases (((term C hg ht).head (head_of_lt ha)).2.2 u (mem_Ico.1 hu).1 l).ne' same

theorem item_near {w : ℕ} (S : Slice s y A) (hb : b < Dim s) (D : Decodes s b (StripC j / 512 % 2048) g c) (hc : StripC j / 𝟚^20 % 256 = c)
    (e : w = value (StripC j) (CellAt y % 𝟚^32) t a) (h : w < 𝟚^64) :
    w % 4096 = row y c t a / 𝟚^41 % 4096 ∧ |A (state y c t a) b / scale j - val w| ≤ (11 + 5 * |val w|) / 𝟚^54 := by
  have T := term C hg ht
  --> T : Term s o z y m g t
  have I := item C hg ht ha
  --> I : Item r0 y m c t a
  obtain ⟨few, θ, x, hθ, hx, eA⟩ := S.panel _ I.lt b hb t T.mem (head_of_lt ha) (by rw [D.group, I.group, T.groups])
  --> few : termCount (TermB t) ≤ 9;  θ : ℝ;  x : ℕ → ℝ;  hθ : |θ| ≤ 1 / 4503599627370496
  --> hx : ∀ k < termCount (TermB t), |x k - ↑(TermA (t + k))| ≤ 5 ∧ TermA (t + k) ≤ 18446744073709551616
  --> eA : A (state y c t a) b = ((1 + θ) * ∑ k ∈ range (termCount (TermB t)), termValue (t + k) (key (src y) (state y c t a) % 4096) (key s b % 4096) (x k)) * nu (src y) (state y c t a) / nu s b
  refine ((T.head (head_of_lt ha)).1.value_near hc I.one few hx rfl I.finite e h).imp_right fun h => ?_
  --> h : |(∑ k ∈ range (count t), termValue (t + k) (termOne (TermB t) * c + a) c (x k)) * norm (Row (Cell (CellAt y % 4294967296 + termH (TermB t)) / 68719476736 + (termOne (TermB t) * c + a)) / 9007199254740992) / norm (StripC j / 512 % 2048) / (↑(mant (StripC j)) * pw (↑(StripC j % 512 / 8) - 43)) - val w| ≤ 2800 / 4611686018427387904
  --> ⊢ |A (state y c t a) b / scale j - val w| ≤ (11 + 5 * |val w|) / 18014398509481984
  rw [eA, D.index, I.index, D.norm, I.norm, scale, mul_assoc, mul_div_assoc, mul_div_assoc]
  --> ⊢ |(1 + θ) * ((∑ k ∈ range (termCount (TermB t)), termValue (t + k) (termOne (TermB t) * c + a) c (x k)) * norm (row y c t a / 9007199254740992) / norm (StripC j / 512 % 2048) / (↑(mant (StripC j)) * pw (↑(StripC j % 512 / 8) - 43))) - val w| ≤ …
  generalize _ / norm _ / _ = v at h ⊢
  --> v : ℝ;  h : |v - val w| ≤ 2800 / 4611686018427387904
  --> ⊢ |(1 + θ) * v - val w| ≤ (11 + 5 * |val w|) / 18014398509481984
  rw [show (1 + θ) * v - val w = v - val w + θ * (v - val w) + θ * val w by ring]
  --> ⊢ |v - val w + θ * (v - val w) + θ * val w| ≤ (11 + 5 * |val w|) / 18014398509481984
  exact (abs_add_three ..).trans (by linear_combination h + abs_mul_le hθ h + abs_mul_le hθ (le_refl |val w|) + abs_nonneg (val w) / 𝟚^54)

end Cells

theorem strips_anti (B : okBundle s b = 1) (le : j ≤ i) (hi : i < width (Bundle b)) : Count (strip b i) ≤ Count (strip b j) := by
  induction le with
  --> hi : j < width (Bundle b)  ⊢ Count (strip b j) ≤ Count (strip b j)
  | refl => rfl
  | @step i _ ih =>
    --> a✝ : j.le i;  ih : i < width (Bundle b) → Count (strip b i) ≤ Count (strip b j)
    --> hi : i.succ < width (Bundle b)  ⊢ Count (strip b i.succ) ≤ Count (strip b j)
    have h := (checked (okStrip_eq ..) ((checked (okBundle_eq ..) B).2.2 _ hi)).2.2.1.resolve_left i.succ_ne_zero
    --> h : Count (Bundle b / 4294967296 + i.succ) ≤ Count (Bundle b / 4294967296 + i.succ - 1)
    exact h.trans (ih (Nat.lt_of_succ_lt hi))

theorem slot_ok (hs : s < fnodes) (ha : a < Dim s) : okSlot s a = 1 := (checked (okPlan_eq s) (okPlan_all s hs)).2.2.1 a ha

variable [Base.Spec] [Shape.Spec]

theorem exists_lane (hs : s < fnodes) (B : okBundle s b = 1) (hi : i < width (Bundle b)) (hm : m < Count (strip b i)) (S : Slice s (Slice0 b + m) A) :
    ∃ row, Lane s b m i (strip b i * 512 + m) (A · (Col (Col0 s + i))) row := by
  obtain ⟨-, cells, strips⟩ := checked (okBundle_eq ..) B
  --> cells : ∀ m < slices b, okCells s (Bundle b) (CellAt (Slice0 b + m + 1) - CellAt (Slice0 b + m)) (bundleRow b) (Slice0 b + m) m = 1
  --> strips : ∀ i < width (Bundle b), okStrip s b i = 1
  have ok := checked (okStrip_eq ..) (strips i hi)
  rw [← strip] at ok
  obtain ⟨dim, le, -, slice, hg, key, r0, lanes, -⟩ := ok
  --> dim : i < Dim s;  le : Count (strip b i) ≤ slices b
  --> slice : StripC (strip b i) / 549755813888 = Slice0 b
  --> hg : StripC (strip b i) / 268435456 % 16 < Groups s
  --> key : Key (Col0 s + Col (Col0 s + i)) = 65536 * (StripC (strip b i) / 512 % 2048 + 3072) + 4096 * (StripC (strip b i) / 268435456 % 16) + StripC (strip b i) / 1048576 % 256
  --> r0 : Lanes (strip b i) % 268435456 = bundleRow b;  lanes : okLanes (strip b i) = 1
  have C := cells m (hm.trans_le le)
  --> C : okCells s (Bundle b) (CellAt (Slice0 b + m + 1) - CellAt (Slice0 b + m)) (bundleRow b) (Slice0 b + m) m = 1
  have D := decodes key rem_lt rem_lt
  --> D : Decodes s (Col (Col0 s + i)) (StripC (strip b i) / 512 % 2048) (StripC (strip b i) / 268435456 % 16) (StripC (strip b i) / 1048576 % 256)
  replace hg := hg.trans_le (checked (okCells_eq ..) C).1
  --> hg : StripC (strip b i) / 268435456 % 16 < CellAt (Slice0 b + m + 1) - CellAt (Slice0 b + m)
  obtain ⟨finite, len, quads, words⟩ := lane_words lanes hm rfl rfl
  --> finite : lenOf (StripC (strip b i)) m < 18446744073709551616
  --> len : laneLen (lane (strip b i * 512 + m)) = lenOf (StripC (strip b i)) m % 1024
  --> quads : Shape.quads (lane (strip b i * 512 + m)) = Shape.quads (lenOf (StripC (strip b i)) m)
  --> words : ∀ k < lenOf (StripC (strip b i)) m % 1024, word (strip b i * 512 + m) k < 9223372036854775808 ∧ word (strip b i * 512 + m) k = laneWord (StripC (strip b i)) m (lenOf (StripC (strip b i)) m) k
  have L := (heads C hg).lengths (slice ▸ (lenOf_spec finite).2 :)
  --> L : Lengths (StripC (strip b i) / 1048576 % 256) (cell (Slice0 b + m) (StripC (strip b i) / 268435456 % 16) / 256 % 268435456) (cell (Slice0 b + m) (StripC (strip b i) / 268435456 % 16) / 256 % 268435456 + cell (Slice0 b + m) (StripC (strip b i) / 268435456 % 16) % 256) (lenOf (StripC (strip b i)) m)
  simp only [laneWord_eq, slice] at words
  clear cells key finite le lanes
  generalize lenOf _ m = f, StripC _ / 𝟚^28 % 16 = g, hc : StripC _ / 𝟚^20 % 256 = c, strip b i * 512 + m = j, CellAt _ - _ = z at *
  --> f g c j z : ℕ;  hc : StripC (strip b i) / 1048576 % 256 = c
  --> C : okCells s (Bundle b) z (bundleRow b) (Slice0 b + m) m = 1
  --> D : Decodes s (Col (Col0 s + i)) (StripC (strip b i) / 512 % 2048) g c;  hg : g < z
  --> len : laneLen (lane j) = f % 1024;  quads : Shape.quads (lane j) = Shape.quads f
  --> L : Lengths c (cell (Slice0 b + m) g / 256 % 268435456) (cell (Slice0 b + m) g / 256 % 268435456 + cell (Slice0 b + m) g % 256) f
  --> words : ∀ k < f % 1024, word j k < 9223372036854775808 ∧ word j k = if f % 1024 ≤ k then poison else value (StripC (strip b i)) (CellAt (Slice0 b + m) % 4294967296) (itemOf (Cell (CellAt (Slice0 b + m) % 4294967296 + g) / 256 % 268435456) c f k / 256) (itemOf (Cell (CellAt (Slice0 b + m) % 4294967296 + g) / 256 % 268435456) c f k % 256)
  --> ⊢ ∃ row, Lane s b m i j (fun x => A x (Col (Col0 s + i))) row
  obtain ⟨row, eq⟩ : ∃ row : ℕ → ℕ, ∀ {k t a}, a < run c t → itemOf (first (Slice0 b + m) g) c f k = 256 * t + a → row k = state (Slice0 b + m) c t a :=
    ⟨(fun x => state (Slice0 b + m) c (x / 256) (x % 256)) ∘ itemOf (first (Slice0 b + m) g) c f,
      fun h e => by rw [Function.comp, e, pack_div (h.trans run_lt), pack_mod (h.trans run_lt)]⟩
  have each {k} (hk : k < laneLen (lane j)) : row k < Dim (src (Slice0 b + m)) ∧
      |A (row k) (Col (Col0 s + i)) / scale (strip b i) - val (word j k)| ≤ (11 + 5 * |val (word j k)|) / 𝟚^54 ∧
      Row (bundleRow b + word j k % 4096) % 𝟚^41 = 𝟚^20 * (Col0 (src (Slice0 b + m)) + row k) + 2048 * m + State (Col0 (src (Slice0 b + m)) + row k) % 2048 := by
    rw [len] at hk
    --> hk : k < f % 1024
    obtain ⟨t, ht, a, ha, e⟩ := L.mem hk
    --> t : ℕ
    --> ht : t ∈ Ico (cell (Slice0 b + m) g / 256 % 268435456) (cell (Slice0 b + m) g / 256 % 268435456 + cell (Slice0 b + m) g % 256)
    --> a : ℕ;  ha : a < run c t;  e : itemOf (cell (Slice0 b + m) g / 256 % 268435456) c f k = 256 * t + a
    obtain ⟨lt, w⟩ := words k hk
    --> lt : word j k < 9223372036854775808
    --> w : word j k = if f % 1024 ≤ k then poison else value (StripC (strip b i)) (CellAt (Slice0 b + m) % 4294967296) (itemOf (Cell (CellAt (Slice0 b + m) % 4294967296 + g) / 256 % 268435456) c f k / 256) (itemOf (Cell (CellAt (Slice0 b + m) % 4294967296 + g) / 256 % 268435456) c f k % 256)
    rw [if_neg hk.not_ge, e, pack_div (ha.trans run_lt), pack_mod (ha.trans run_lt)] at w
    --> w : word j k = value (StripC (strip b i)) (CellAt (Slice0 b + m) % 4294967296) t a
    obtain ⟨rank, near⟩ := item_near C hg ht ha S (checked (okSlot_eq ..) (slot_ok hs dim)).2.2.2.1 D hc w (lt.trans (by decide))
    --> rank : word j k % 4096 = Plan.row (Slice0 b + m) c t a / 2199023255552 % 4096
    --> near : |A (state (Slice0 b + m) c t a) (Col (Col0 s + i)) / scale (strip b i) - val (word j k)| ≤ (11 + 5 * |val (word j k)|) / 18014398509481984
    rw [eq ha e, rank]
    --> ⊢ state (Slice0 b + m) c t a < Dim (src (Slice0 b + m)) ∧ |A (state (Slice0 b + m) c t a) (Col (Col0 s + i)) / scale (strip b i) - val (word j k)| ≤ … ∧ Row (bundleRow b + Plan.row (Slice0 b + m) c t a / 2199023255552 % 4096) % 2199023255552 = 1048576 * (Col0 (src (Slice0 b + m)) + state (Slice0 b + m) c t a) + 2048 * m + State (Col0 (src (Slice0 b + m)) + state (Slice0 b + m) c t a) % 2048
    exact ⟨(item C hg ht ha).lt, near, (item C hg ht ha).ranked⟩
  have slots {a} (h : a < _) := checked (okSlot_eq ..) (slot_ok S.src_lt h)
  refine ⟨row, fun k hk => (each hk).1, fun k hk l hl same => ?_, fun a ha h => ?_, fun k hk => ⟨(words k (len ▸ hk)).1, (each hk).2.1⟩,
    fun k hk => ?_, fun k hk => ?_, fun q hq => ?_, fun k hk i' le stored => ?_⟩
  --> k : ℕ;  hk : k < laneLen (lane j);  l : ℕ;  hl : l < k;  same : row k = row l  ⊢ False
  · rw [len] at hk
    --> hk : k < f % 1024
    obtain ⟨t, ht, a, ha, e⟩ := L.mem hk
    --> t : ℕ
    --> ht : t ∈ Ico (cell (Slice0 b + m) g / 256 % 268435456) (cell (Slice0 b + m) g / 256 % 268435456 + cell (Slice0 b + m) g % 256)
    --> a : ℕ;  ha : a < run c t;  e : itemOf (cell (Slice0 b + m) g / 256 % 268435456) c f k = 256 * t + a
    obtain ⟨u, hu, a', ha', e'⟩ := L.mem (hl.trans hk)
    --> u : ℕ
    --> hu : u ∈ Ico (cell (Slice0 b + m) g / 256 % 268435456) (cell (Slice0 b + m) g / 256 % 268435456 + cell (Slice0 b + m) g % 256)
    --> a' : ℕ;  ha' : a' < run c u
    --> e' : itemOf (cell (Slice0 b + m) g / 256 % 268435456) c f l = 256 * u + a'
    exact hl.ne' (L.inj hk (hl.trans hk) (by rw [e, e', item_inj C hg ht ha hu ha' (by rw [← eq ha e, same, eq ha' e'])]))
  --> a : ℕ;  ha : a < Dim (src (Slice0 b + m));  h : A a (Col (Col0 s + i)) ≠ 0
  --> ⊢ ∃ k < laneLen (lane j), row k = a
  · obtain ⟨t, ht, a, lt, rfl⟩ := (support C S ha (checked (okSlot_eq ..) (slot_ok hs dim)).2.2.2.1 h).2 _ _ _ D
    --> t : ℕ;  ht : t ∈ Ico (first (Slice0 b + m) g) (stop (Slice0 b + m) g);  lt : a < run c t
    --> ha : state (Slice0 b + m) c t a < Dim (src (Slice0 b + m))
    --> h : A (state (Slice0 b + m) c t a) (Col (Col0 s + i)) ≠ 0
    --> ⊢ ∃ k < laneLen (lane j), row k = state (Slice0 b + m) c t a
    exact (L.surj ht lt).imp fun k => And.imp (len ▸ ·) (eq lt)
  --> k : ℕ;  hk : k < laneLen (lane j)
  --> ⊢ Row (Lanes (strip b i) % 268435456 + word j k % 4096) % 2048 = slot (src (Slice0 b + m)) (row k)
  · rw [r0, ← Nat.mod_mod_of_dvd _ (by decide : 2048 ∣ 𝟚^41), (each hk).2.2, ← (slots (each hk).1).2.1, show 𝟚^20 = 2048 * 512 from rfl, mul_assoc, ← mul_add, pack_mod rem_lt]
  --> k : ℕ;  hk : k < laneLen (lane j)
  --> ⊢ eRow (Row (Lanes (strip b i) % 268435456 + word j k % 4096) / 1048576) = eAt (src (Slice0 b + m)) (row k) ∧ Row (Lanes (strip b i) % 268435456 + word j k % 4096) / 2048 % 512 = m
  · rw [r0, eRow_eq, ← (slots (each hk).1).1]
    --> ⊢ State (Row (bundleRow b + word j k % 4096) / 1048576 % 2097152) / 2048 = State (Col0 (src (Slice0 b + m)) + row k) / 2048 ∧ Row (bundleRow b + word j k % 4096) / 2048 % 512 = m
    exact (row_fields (hm.trans (count_lt _)) rem_lt (each hk).2.2).symm.imp_left (congrArg (State · / 2048))
  --> q : ℕ;  hq : q < Shape.quads (lane j)
  --> ⊢ 4 * q + 3 < laneLen (lane j) ∧ ∃ x, ∀ k < 4, slot (src (Slice0 b + m)) (row (4 * q + k)) = 5 * x + k
  · obtain ⟨lt, t, ht, x, h⟩ := L.quad (quads ▸ hq)
    --> lt : 4 * q + 3 < f % 1024;  t : ℕ
    --> ht : t ∈ Ico (cell (Slice0 b + m) g / 256 % 268435456) (cell (Slice0 b + m) g / 256 % 268435456 + cell (Slice0 b + m) g % 256)
    --> x : ℕ
    --> h : ∀ k < 4, 4 * x + k < run c t ∧ itemOf (cell (Slice0 b + m) g / 256 % 268435456) c f (4 * q + k) = 256 * t + (4 * x + k)
    have zero := (one_cases _).resolve_right (mt (item C hg ht (h 1 (by decide)).1).one (Nat.succ_ne_zero _))
    --> zero : termOne (TermB t) = 0
    refine ⟨len ▸ lt, groupQuads (src (Slice0 b + m)) (source t) + x, fun k hk => ?_⟩
    --> k : ℕ;  hk : k < 4
    --> ⊢ slot (src (Slice0 b + m)) (row (4 * q + k)) = 5 * (groupQuads (src (Slice0 b + m)) (source t) + x) + k
    have I := item C hg ht (h k hk).1
    --> I : Item (bundleRow b) (Slice0 b + m) m c t (4 * x + k)
    rw [(h k hk).elim eq, (slots I.lt).2.2.1, ← key, I.group, I.index, zero]
    --> ⊢ 5 * … + (0 * c + (4 * x + k)) * 5 / 4 = 5 * (groupQuads (src (Slice0 b + m)) (source t) + x) + k
    clear * - hk; omega
  --> k : ℕ;  hk : k < laneLen (lane j);  i' : ℕ;  le : i' ≤ i
  --> stored : word j k % 4096 < xSpan (Depth s) (strip b i') / 2147483648
  --> ⊢ Holds b m (row k) i' (xKey (Depth s) (xSpan (Depth s) (strip b i') % 2147483648 + tile * (word j k % 4096)))
  · obtain ⟨-, -, -, -, -, -, r0, -, chunk⟩ := checked (okStrip_eq ..) (strips i' (le.trans_lt hi))
    --> r0 : Lanes (Bundle b / 4294967296 + i') % 268435456 = bundleRow b
    --> chunk : okChunk s (Bundle b) i' = 1
    exact (xKey_spec chunk rfl stored rem_lt (hm.trans_le (strips_anti B le hi)) rem_lt (r0 ▸ (each hk).2.2 :) rfl).imp_left (·.trans (slots (each hk).1).1)

theorem planned : Planned := fun s hs A S => by
  --> ⊢ Layout s A
  obtain ⟨first, last, slots, all⟩ := checked (okPlan_eq s) (okPlan_all s hs)
  --> first : Slice0 (Bundle0 s) = Raw0 s;  last : Slice0 (Bundle0 s + bundles s) = Raw0 (s + 1)
  --> slots : ∀ a < Dim s, okSlot s a = 1;  all : ∀ b < bundles s, okBundle s (Bundle0 s + b) = 1
  have B {b} (hb : b ∈ Ico (Bundle0 s) (Bundle0 s + bundles s)) : okBundle s b = 1 := by
    obtain ⟨n, rfl⟩ := Nat.le.dest (mem_Ico.1 hb).1
    --> n : ℕ;  hb : Bundle0 s + n ∈ Ico (Bundle0 s) (Bundle0 s + bundles s)
    --> ⊢ okBundle s (Bundle0 s + n) = 1
    exact all n (Nat.lt_of_add_lt_add_left (mem_Ico.1 hb).2)
  have ok {b} (hb : b ∈ _) := checked (okBundle_eq ..) (B hb)
  --> ok : ∀ {b : ℕ}, b ∈ Ico (Bundle0 s) (Bundle0 s + bundles s) → Slice0 b ≤ Slice0 (b + 1) ∧ (∀ m < slices b, okCells s (Bundle b) (CellAt (Slice0 b + m + 1) - CellAt (Slice0 b + m)) (bundleRow b) (Slice0 b + m) m = 1) ∧ ∀ i < width (Bundle b), okStrip s b i = 1
  have mono {a b} (lo : Bundle0 s ≤ a) (le : a ≤ b) (hi : b ≤ Bundle0 s + bundles s) : Slice0 a ≤ Slice0 b := by
    induction le with
    --> hi : a ≤ Bundle0 s + bundles s  ⊢ Slice0 a ≤ Slice0 a
    | refl => rfl
    --> le : a.le m✝;  ih : m✝ ≤ Bundle0 s + bundles s → Slice0 a ≤ Slice0 m✝
    --> hi : m✝.succ ≤ Bundle0 s + bundles s  ⊢ Slice0 a ≤ Slice0 m✝.succ
    | step le ih => exact (ih (Nat.le_of_lt hi)).trans (ok (mem_Ico.2 ⟨lo.trans le, hi⟩)).1
  refine ⟨first, last, fun n hn => (checked (okBundle_eq ..) (all n hn)).1, fun b hb i hi => ?_, fun b hb m hm a ha i hi h => ?_⟩ <;>
    replace S {m} (hm : m < Slice0 (b + 1) - Slice0 b) := let ⟨lo, hi⟩ := mem_Ico.1 hb
      S _ (mem_Ico.2 ⟨le_add_right (first ▸ mono le_rfl lo hi.le), (Nat.add_lt_of_lt_sub' hm).trans_le (last ▸ mono lo.step hi le_rfl)⟩)
  --> b : ℕ;  hb : b ∈ Ico (Bundle0 s) (Bundle0 s + bundles s);  i : ℕ;  hi : i < width (Bundle b)
  --> S : ∀ {m : ℕ}, m < Slice0 (b + 1) - Slice0 b → Slice s (Slice0 b + m) (A (Slice0 b + m))
  --> ⊢ i < Dim s ∧ Column s b i fun m a => A (Slice0 b + m) a (Col (Col0 s + i))
  · obtain ⟨dim, le, -, -, -, -, -, lanes, -⟩ := checked (okStrip_eq ..) ((ok hb).2.2 i hi)
    --> dim : i < Dim s;  le : Count (Bundle b / 4294967296 + i) ≤ slices b
    --> lanes : okLanes (Bundle b / 4294967296 + i) = 1
    rw [slices_eq] at le
    --> le : Count (Bundle b / 4294967296 + i) ≤ Slice0 (b + 1) - Slice0 b
    refine ⟨dim, ⟨le_min (Nat.le_of_lt_succ (count_lt _)) le, fun _ le => strips_anti (B hb) le hi⟩, fun f => ?_,
      fun m hm => exists_lane hs (B hb) hi hm (S (hm.trans_le le))⟩
    --> f : ℕ → ℕ
    --> ⊢ ∑ k ∈ range (Strip (strip b i + 1) / 4294967296 - Strip (strip b i) / 4294967296), f (V (Strip (strip b i) / 4294967296 + k)) = ∑ m ∈ range (Count (strip b i)), ∑ k ∈ range (laneLen (lane (strip b i * 512 + m))), f (word (strip b i * 512 + m) k)
    obtain ⟨total, place⟩ := strip_lanes (t := strip b i) lanes
    --> total : Strip (strip b i + 1) / 4294967296 - Strip (strip b i) / 4294967296 = ∑ l ∈ Ico 0 (Count (strip b i)), laneLen (lane (strip b i * 512 + l))
    --> place : ∀ m < Count (strip b i), ∀ (k : ℕ), V (Strip (strip b i) / 4294967296 + (∑ l ∈ Ico 0 m, laneLen (lane (strip b i * 512 + l)) + k)) = word (strip b i * 512 + m) k
    rw [total, sum_places]
    --> ⊢ ∑ i_1 ∈ range (Count (strip b i)), ∑ k ∈ range (laneLen (lane (strip b i * 512 + i_1))), f (V (Strip (strip b i) / 4294967296 + (∑ j ∈ Ico 0 i_1, laneLen (lane (strip b i * 512 + j)) + k))) = …
    exact sum_congr rfl fun m hm => sum_congr rfl fun k _ => congrArg f (place m (mem_range.1 hm) k)
  --> b : ℕ;  hb : b ∈ Ico (Bundle0 s) (Bundle0 s + bundles s);  m : ℕ;  hm : m < Slice0 (b + 1) - Slice0 b
  --> a : ℕ;  ha : a < Dim (src (Slice0 b + m));  i : ℕ;  hi : i < Dim s
  --> h : A (Slice0 b + m) a (Col (Col0 s + i)) ≠ 0
  --> S : ∀ {m : ℕ}, m < Slice0 (b + 1) - Slice0 b → Slice s (Slice0 b + m) (A (Slice0 b + m))
  --> ⊢ i < width (Bundle b) ∧ m < Count (strip b i)
  · obtain ⟨-, -, -, lt, e⟩ := checked (okSlot_eq ..) (slots i hi)
    --> lt : Col (Col0 s + i) < Dim s;  e : Pos (Col0 s + Col (Col0 s + i)) = i
    exact (e ▸ (support ((ok hb).2.1 m (slices_eq b ▸ hm)) (S hm) ha lt h).1 :)

end Gram.Plan
end

section -- Gram.Sound
/-! The generated stages prove `Contracts`. mklean.py applies `Span.step` to each. The matrices of stage 0 are given, and dominate those computed after the last stage. -/

open Finset

namespace Gram.Kernel

open Base Shape

variable [Base] [Shape] [Kernel] {s t a b c : ℕ} {D D' prev P : ℕ → ℕ → ℕ} {T E : ℕ → ℕ}

inductive Computes (t : ℕ) (prev : ℕ → ℕ → ℕ) (T : ℕ → ℕ) : Prop
  | mk (C B) (isT : Is.T0 t B T) (columns : Columns t prev C) (shares : Shares C B)

structure Stage (t : ℕ) (D prev P : ℕ → ℕ → ℕ) (T E : ℕ → ℕ) : Prop where
  computes : t = 0 ∨ Computes t prev T
  reads : Reads t T E P
  eq (e j : ℕ) : e / 𝟚^32 ≤ t → D e j = if e / 𝟚^32 = t then if j = 𝟚^63 then E (e % 𝟚^32 + 10) else P e j else prev e j

/-- `D` adds the stages from `a` to `b - 1` to `prev`. -/
structure Span (a b : ℕ) (prev D : ℕ → ℕ → ℕ) : Prop where
  le : a ≤ b
  old (e j : ℕ) : e / 𝟚^32 < a → D e j = prev e j
  new : ∀ t < b, a ≤ t → ∃ prev P T E, Stage t D prev P T E

theorem Span.refl (a D) : Span a a D D := ⟨le_rfl, fun _ _ _ => rfl, fun _ lt le => (lt.not_ge le).elim⟩

theorem Span.trans (h : Span a b prev D) (k : Span b c D D') : Span a c prev D' := by
  refine ⟨h.le.trans k.le, fun e j lt => (k.old e j (lt.trans_le h.le)).trans (h.old e j lt), fun t hc ha => (le_or_gt b t).elim (k.new t hc) fun hb => ?_⟩
  --> t : ℕ;  hc : t < c;  ha : a ≤ t;  hb : t < b  ⊢ ∃ prev P T E, Stage t D' prev P T E
  obtain ⟨prev, P, T, E, S⟩ := h.new t hb ha
  --> h : Span a b prev✝ D;  P : ℕ → ℕ → ℕ;  T E : ℕ → ℕ;  S : Stage t D prev P T E
  exact ⟨prev, P, T, E, { S with eq e j le := (k.old e j (le.trans_lt hb)).trans (S.eq e j le) }⟩

theorem Span.step (t jump prev far T E P D) (h : Span jump t far prev) (hD : Is.D0 t jump prev far E P D) (hT : t = 0 ∨ Computes t prev T)
    (hP : Reads t T E P) : Span t (t + 1) prev D := by
  have eq (e j) := (hD e j).trans (congrArg _ (ite_eq_right_iff.2 fun lt => (h.old e j lt).symm))
  --> eq : ∀ (e j : ℕ), D e j = if e / 4294967296 = t then if j = 9223372036854775808 then E (e % 4294967296 + 10) else P e j else prev e j
  exact ⟨t.le_succ, fun e j lt => (eq e j).trans (if_neg lt.ne),
    fun _ lt le => Nat.eq_of_le_of_lt_succ le lt ▸ ⟨prev, P, T, E, hT, hP, fun e j _ => eq e j⟩⟩

def Inside (D : ℕ → ℕ → ℕ) : Prop := ∀ s < fnodes, ∀ a < Dim s, ∀ c < a + 1, okGram (D (eAt s a + slot s c) 𝟚^63) = 1

noncomputable def gram (D : ℕ → ℕ → ℕ) (s a c : ℕ) : ℝ := ent (D (eAt s a + slot s c) 𝟚^63)

noncomputable def entryOf (T : ℕ → ℕ) (s a c : ℕ) : ℕ := T (eKey (Depth s) (eAt s a % 𝟚^32 + slot s c))

variable [Base.Spec] [Shape.Spec] [Kernel.Spec] {g k : ℕ → ℕ → ℕ}

section

variable (hs : s < fnodes)
include hs

theorem key_eq (ha : a < Dim s) (hc : c < Dim s) : tKey (Depth s) (eKey (Depth s) (eAt s a % 𝟚^32 + slot s c)) = pairKey s a c :=
  (checked (okAddress_eq ..) ((checked (okPlace_eq ..) (place_ok hs ha)).2.2.2.2.2.2 c hc)).2.2.2

theorem Computes.comm (h : Computes (Depth s) prev T) (a) (ha : a < Dim s) (c) (hc : c < Dim s) : entryOf T s a c = entryOf T s c a := by
  obtain ⟨_, _, isT, -⟩ := h
  --> isT : Is.T0 (Depth s) B✝ T;  shares✝ : Shares C✝ B✝
  rw [entryOf, entryOf, isT, isT, key_eq hs ha hc, key_eq hs hc ha, pairKey_comm]

theorem source_ok {y : ℕ} (hy : y ∈ slicesOf s) : (Depth s = 0 ∨ Depth (src y) < Depth s) ∧ (Margin s = 0 ∨ Margin (src y) ≠ 0) := by
  obtain ⟨k, rfl⟩ := Nat.exists_eq_add_of_le (mem_Ico.1 hy).1
  --> k : ℕ;  hy : Raw0 s + k ∈ slicesOf s
  --> ⊢ (Depth s = 0 ∨ Depth (src (Raw0 s + k)) < Depth s) ∧ (Margin s = 0 ∨ Margin (src (Raw0 s + k)) ≠ 0)
  exact checked (okSource_eq ..) ((checked (okStart_eq _) (okStart_all s hs)).2.2.2.2.2.2 k (Nat.lt_sub_iff_add_lt'.2 (mem_Ico.1 hy).2))

variable (S : Stage (Depth s) D prev P T E)
include S

theorem Stage.entry (ha : a < Dim s) (hc : c < Dim s) : D (eAt s a + slot s c) 𝟚^63 = E (eAt s a % 𝟚^32 + 10 + slot s c) ∧
    D (eAt s a + slot s c) 𝟚^63 = entryOf T s a c := by
  obtain ⟨-, -, -, five, -, -, ok⟩ := checked (okPlace_eq ..) (place_ok hs ha)
  --> five : eAt s a % 4294967296 % 5 = 0
  --> ok : ∀ b < Dim s, okAddress s a b (Depth s) (eAt s a) (slot s b) = 1
  obtain ⟨level, low, slot, -⟩ := checked (okAddress_eq ..) (ok c hc)
  --> level : (eAt s a + Shape.slot s c) / 4294967296 = Depth s
  --> low : (eAt s a + Shape.slot s c) % 4294967296 = eAt s a % 4294967296 + Shape.slot s c
  --> slot : Shape.slot s c % 5 ≠ 4
  rw [S.eq _ _ level.le, if_pos level, if_pos rfl, low, add_right_comm _ 10, S.reads.1 _ (by rwa [← Nat.mod_add_mod, five, zero_add])]
  --> ⊢ T (eKey (Depth s) (eAt s a % 4294967296 + Shape.slot s c)) = T (eKey (Depth s) (eAt s a % 4294967296 + Shape.slot s c)) ∧ T (eKey (Depth s) (eAt s a % 4294967296 + Shape.slot s c)) = entryOf T s a c
  exact ⟨rfl, rfl⟩

theorem Stage.comm (given : Depth s = 0 → Given s (fun a c => D (eAt s a + slot s c) 𝟚^63) k) (ha : a < Dim s) (hc : c < Dim s) :
    D (eAt s a + slot s c) 𝟚^63 = D (eAt s c + slot s a) 𝟚^63 :=
  S.computes.elim (fun zero => ((given zero).ok ha hc).1) fun h => by rw [(S.entry hs ha hc).2, (S.entry hs hc ha).2, h.comm hs a ha c hc]

theorem Stage.inside (h : Inside D) (given : Depth s = 0 → Given s (fun a c => D (eAt s a + slot s c) 𝟚^63) k) (ha : a < Dim s) (hc : c < Dim s) :
    okGram (D (eAt s a + slot s c) 𝟚^63) = 1 :=
  (le_total c a).elim (fun le => h s hs a ha c (Nat.lt_succ_of_le le)) fun le => S.comm hs given hc ha ▸ h s hs c hc a (Nat.lt_succ_of_le le)

theorem Stage.source (h : Inside D) (given : Depth s = 0 → Given s (fun a c => D (eAt s a + slot s c) 𝟚^63) k)
    (same : ∀ e j, e / 𝟚^32 = Depth s → D e j = D' e j) : Source D' s (gram D s) := by
  refine ⟨fun a ha c hc => ⟨congrArg ent (S.comm hs given ha hc), ?_⟩, fun a ha => ?_⟩
  --> a : ℕ;  ha : a < Dim s;  c : ℕ;  hc : c < Dim s  ⊢ |gram D s a c| ≤ 1
  · have := checked (okGram_eq _) (S.inside hs h given ha hc)
    --> this : 0 < D (eAt s a + slot s c) 9223372036854775808 ∧ D (eAt s a + slot s c) 9223372036854775808 < 4611686018427387904
    rw [gram, ent]
    --> ⊢ |↑(D (eAt s a + slot s c) 9223372036854775808) / 2305843009213693952 - 1| ≤ 1
    exact abs_le.2 ⟨by linear_combination real_le this.1.le / 𝟚^61, by linear_combination real_le this.2.le / 𝟚^61⟩
  --> a : ℕ;  ha : a < Dim s
  --> ⊢ eAt s a % 4294967296 % 5 = 0 ∧ ∃ E, (∀ (j : ℕ), IsDot E (eAt s a) j (D' (eAt s a) j) ∨ j = 9223372036854775808) ∧ ∀ c < Dim s, gram D s a c = ent (E (eAt s a % 4294967296 + 10 + slot s c))
  obtain ⟨-, -, level, five, -⟩ := checked (okPlace_eq ..) (place_ok hs ha)
  --> level : eAt s a / 4294967296 = Depth s;  five : eAt s a % 4294967296 % 5 = 0
  refine ⟨five, E, fun j => or_iff_not_imp_right.2 fun ne => ?_, fun c hc => congrArg ent (S.entry hs ha hc).1⟩
  --> j : ℕ;  ne : ¬j = 9223372036854775808  ⊢ IsDot E (eAt s a) j (D' (eAt s a) j)
  rw [← same _ _ level, S.eq _ _ level.le, if_pos level, if_neg ne]
  --> ⊢ IsDot E (eAt s a) j (P (eAt s a) j)
  exact S.reads.2 _ j

end

theorem contracts (g k : ℕ → ℕ → ℕ → ℕ) {bound : ℝ} (plan : Planned) (h : Span 0 t prev D) (last : Computes 0 D T) (ht : nStage = t)
    (hg : ∀ s a c, g s a c = D (eAt s a + slot s c) 𝟚^63) (hk : ∀ s a c, k s a c = T (eKey 0 (eAt s a % 𝟚^32 + slot s c)))
    (hb : bound = rootValue froot (g froot 0 0)) (inside : ∀ s < fnodes, ∀ a < Dim s, ∀ c < a + 1, okGram (g s a c) = 1)
    (given : ∀ s < nGiven, Given s (g s) (k s)) : Contracts bound := fun A hA => by
  --> ⊢ ∃ G, (∀ s < fnodes, Dominates A G s) ∧ G froot 0 0 * nu froot 0 ^ 2 = bound
  obtain rfl := funext₃ hg
  --> hg : ∀ (s a c : ℕ), (fun a b c => D (eAt a b + slot a c) 9223372036854775808) s a c = …
  --> hb : bound = rootValue froot ((fun a b c => D (eAt a b + slot a c) 9223372036854775808) froot 0 0)
  --> inside : ∀ s < fnodes, ∀ a < Dim s, ∀ c < a + 1, okGram ((fun a b c => D (eAt a b + slot a c) 9223372036854775808) s a c) = 1
  --> given : ∀ s < nGiven, Given s ((fun a b c => D (eAt a b + slot a c) 9223372036854775808) s) (k s)
  subst ht hb
  --> h : Span 0 nStage prev D
  --> ⊢ ∃ G, (∀ s < fnodes, Dominates A G s) ∧ G froot 0 0 * nu froot 0 ^ 2 = rootValue froot ((fun a b c => D (eAt a b + slot a c) 9223372036854775808) froot 0 0)
  have ok {s} (hs : s < fnodes) := checked (okStart_eq _) (okStart_all s hs)
  --> ok : ∀ {s : ℕ}, s < fnodes → (fstart 0 s = 1 ∨ 0 < Dim s ∧ Key (Col0 s) = 269484032) ∧ Depth s < nStage ∧ Dim s ≤ 4096 ∧ (Margin s = 0 ∨ 0 < fstart 0 s) ∧ (∀ a < Dim s, okPlace s a = 1) ∧ (Depth s ≠ 0 ∨ s < nGiven) ∧ ∀ y < Raw0 (s + 1) - Raw0 s, okSource s (SliceT (Raw0 s + y) % 16777216) = 1
  have stage {s} (hs : s < fnodes) := h.new _ (ok hs).2.1 zero_le
  --> stage : ∀ {s : ℕ}, s < fnodes → ∃ prev P T E, Stage (Depth s) D prev P T E
  replace given {s} (hs : s < fnodes) (zero : Depth s = 0) : Given s (fun a c => D (eAt s a + slot s c) 𝟚^63) (entryOf T s) := by
    unfold entryOf
    --> ⊢ Given s … fun a c => T (eKey (Depth s) (eAt s a % 4294967296 + slot s c))
    simpa only [zero, ← hk] using given s ((ok hs).2.2.2.2.2.1.resolve_left (not_not_intro zero))
  have source {s} (hs : s < fnodes) (D') (same : ∀ e j, e / 𝟚^32 = Depth s → D e j = D' e j) : Source D' s (gram D s) := by
    obtain ⟨_, _, _, _, S⟩ := stage hs
    --> S : Stage (Depth s) D w✝³ w✝² w✝¹ w✝
    exact S.source hs inside (given hs) same
  suffices ∀ s < fnodes, Dominates A (gram D) s ∧ (Margin s ≠ 0 → ∀ x, 0 ≤ form (Dim s) (gram D s) x) by
    --> this : ∀ s < fnodes, Dominates A (gram D) s ∧ (Margin s ≠ 0 → ∀ (x : ℕ → ℝ), 0 ≤ form (Dim s) (gram D s) x)
    have shift (k : ℕ) : ((k + 61 : ℕ) - 576 : ℤ) = k - 515 := by push_cast; /-> ⊢ ↑k + 61 - 576 = ↑k - 515 -/ ring
    exact ⟨_, fun s hs => (this s hs).1, by simp only [rootValue_eq, gram, ent, nu, key, add_zero, Two_pw, shift]⟩
  intro s hs
  --> s : ℕ;  hs : s < fnodes
  induction s using (measure flevel).wf.induction with | _ s ih => ?_
  --> ih : ∀ (y : ℕ), WellFoundedRelation.rel y s → y < fnodes → Dominates A (gram D) y ∧ (Margin y ≠ 0 → ∀ (x : ℕ → ℝ), 0 ≤ form (Dim y) (gram D y) x)
  have slice := hA s hs
  --> slice : ∀ y ∈ slicesOf s, Slice s y (A s y)
  have psd (y) (hy : y ∈ slicesOf s) (ne : Margin s ≠ 0) := (ih _ (slice y hy).level_lt (slice y hy).src_lt).2 ((source_ok hs hy).2.resolve_left ne)
  --> psd : ∀ y ∈ slicesOf s, Margin s ≠ 0 → ∀ (x : ℕ → ℝ), 0 ≤ form (Dim (src y)) (gram D (src y)) x
  refine (and_iff_left_of_imp fun d ne x => le_trans (add_nonneg ?_ (sum_nonneg fun y hy => psd y hy ne _)) (d.step x)).2
    ⟨(ok hs).1, fun a ha c hc => ((source hs D fun _ _ _ => rfl).1 a ha c hc).2, fun x => ?_⟩
  --> d : Dominates A (gram D) s;  ne : Margin s ≠ 0;  x : ℕ → ℝ  ⊢ 0 ≤ (↑(fstart 0 s) - 1) / 16 * x 0 ^ 2
  · linear_combination x 0 ^ 2 / 16 * (Nat.one_le_cast (α := ℝ)).2 ((ok hs).2.2.2.1.resolve_left ne)
  --> x : ℕ → ℝ
  --> ⊢ ((↑(fstart 0 s) - 1) / 16 * x 0 ^ 2 + ∑ y ∈ slicesOf s, form (Dim (src y)) (gram D (src y)) fun a => ∑ b ∈ range (Dim s), A s y a b * x b) ≤ form (Dim s) (gram D s) x
  by_cases zero : Depth s = 0
  --> zero : Depth s = 0
  · rw [← zero] at last
    --> last : Computes (Depth s) D T
    refine le_trans ?_ ((given hs zero).le (last.comm hs) x)
    --> ⊢ … ≤ form (Dim s) (fun a c => ent (entryOf T s a c)) x
    obtain ⟨C, B, isT, columns, shares⟩ := last
    --> C B : ℕ → ℕ → ℕ;  isT : Is.T0 (Depth s) B T;  columns : Columns (Depth s) D C;  shares : Shares C B
    exact node (plan s hs _ slice) hs columns shares (fun y hy => source (slice y hy).src_lt D fun _ _ _ => rfl) psd
      (fun a ha c hc => by simpa only [entryOf, isT _, key_eq hs ha hc, and_true] using ((given hs zero).ok ha hc).2) x
  --> zero : ¬Depth s = 0
  obtain ⟨prev, P, T, E, S⟩ := stage hs
  --> last : Computes 0 D T✝;  hk : ∀ (s a c : ℕ), k s a c = T✝ (eKey 0 (eAt s a % 4294967296 + slot s c))
  --> h : Span 0 nStage prev✝ D;  given : ∀ {s : ℕ}, s < fnodes → Depth s = 0 → Given s … (entryOf T✝ s)
  --> P : ℕ → ℕ → ℕ;  E : ℕ → ℕ;  S : Stage (Depth s) D prev P T E
  obtain ⟨C, B, isT, columns, shares⟩ := S.computes.resolve_left zero
  --> C B : ℕ → ℕ → ℕ;  isT : Is.T0 (Depth s) B T;  columns : Columns (Depth s) prev C;  shares : Shares C B
  refine node (plan s hs _ slice) hs columns shares (fun y hy => source (slice y hy).src_lt prev fun e j he => ?_) psd (fun a ha c hc => ?_) x
  --> y : ℕ;  hy : y ∈ slicesOf s;  e j : ℕ;  he : e / 4294967296 = Depth (src y)  ⊢ D e j = prev e j
  · have lt := he.trans_lt ((source_ok hs hy).1.resolve_left zero)
    --> lt : e / 4294967296 < Depth s
    exact (S.eq e j lt.le).trans (if_neg lt.ne)
  --> a : ℕ;  ha : a < Dim s;  c : ℕ;  hc : c < Dim s
  --> ⊢ okGram (total (pairKey s a c) (B (jobs (pairKey s a c)) (pairKey s a c))) = 1 ∧ gram D s a c = ent (total (pairKey s a c) (B (jobs (pairKey s a c)) (pairKey s a c)))
  · simpa only [gram, (S.entry hs ha hc).2, entryOf, isT _, key_eq hs ha hc, and_true] using S.inside hs inside (given hs) ha hc

end Gram.Kernel
end

section -- SU2.Fast
/-! The functions of num/su2/snippet.py compute `sixj`, `ninej`, `node`, `gaunt` and `redY`. -/

namespace SU2
open Finset
set_option maxHeartbeats 200000

theorem su2sd_eq : su2sd = sd := rfl

theorem su2tri_eq_zero {a b c : ℕ} : su2tri a b c = 0 ↔ ¬Tri a b c := by unfold su2tri; /-> ⊢ (if a ≤ b + c ∧ b ≤ c + a ∧ c ≤ a + b then 1 else 0) = 0 ↔ ¬Tri a b c -/ split_ifs <;> simp only [Tri, *] <;> simp

theorem su2del_eq {a b c : ℕ} (h : Tri a b c) : su2del a b c = del a b c := by
  rw [del, if_pos h, mul_div_assoc, Real.sqrt_mul (by positivity)]; /-> ⊢ su2del a b c = √(↑(b + c - a).factorial * ↑(c + a - b).factorial) * √(↑(a + b - c).factorial / ↑(a + b + c + 1).factorial) -/ rfl

theorem Tri.del_pos {a b c : ℕ} (h : Tri a b c) : 0 < del a b c := by rw [del, if_pos h]; /-> ⊢ 0 < √(↑(b + c - a).factorial * ↑(c + a - b).factorial * ↑(a + b - c).factorial / ↑(a + b + c + 1).factorial) -/ positivity

theorem sixj_eq_wei {a b c : ℕ} (h : Tri a b c) (d e f : ℕ) :
    sixj a b c d e f = del a e f * del b f d * del c d e / del a b c * su2wei a b c d e f := by
  suffices su2wei a b c d e f = del a b c ^ 2 * ∑ z ∈ range (a + b + c + (d + e + f + 1)), racah a b c d e f z by
    --> this : su2wei a b c d e f = del a b c ^ 2 * ∑ z ∈ range (a + b + c + (d + e + f + 1)), racah a b c d e f z
    rw [this, sixj]; have := h.del_pos; /-> this : 0 < del a b c  ⊢ del a b c * (del a e f * del b f d * del c d e) * ∑ z ∈ range (a + b + c + (d + e + f + 1)), racah a b c d e f z = … * (del a b c ^ 2 * ∑ z ∈ range (a + b + c + (d + e + f + 1)), racah a b c d e f z) -/ field_simp
  obtain ⟨p, q, r, hp, hq, hr⟩ := h.exists
  --> p q r : ℕ;  hp : b + c = a + p;  hq : c + a = b + q;  hr : a + b = c + r
  rw [sum_eq_of_support (t := Ico (max (max (a + b + c) (a + e + f)) (max (d + b + f) (d + e + c)))
    (min (min (b + c + e + f) (a + c + d + f)) (a + b + d + e) + 1)) fun z hz => by
      --> z : ℕ;  hz : racah a b c d e f z ≠ 0
      --> ⊢ z ∈ range (a + b + c + (d + e + f + 1)) ↔ z ∈ Ico (max (max (a + b + c) (a + e + f)) (max (d + b + f) (d + e + c))) (min (min (b + c + e + f) (a + c + d + f)) (a + b + d + e) + 1)
      have := racah_support hz
      --> this : a + b + c ≤ z ∧ a + e + f ≤ z ∧ d + b + f ≤ z ∧ d + e + c ≤ z ∧ z ≤ b + c + e + f ∧ z ≤ a + c + d + f ∧ z ≤ a + b + d + e
      simp only [mem_range, mem_Ico, max_le_iff, Nat.lt_succ_iff, le_min_iff]; omega, mul_sum]
  --> ⊢ su2wei a b c d e f = ∑ i ∈ Ico (max (max (a + b + c) (a + e + f)) (max (d + b + f) (d + e + c))) (min (min (b + c + e + f) (a + c + d + f)) (a + b + d + e) + 1), del a b c ^ 2 * racah a b c d e f i
  refine (sum_Ico_eq_sum_range (fun z => su2alt (z - (a + b + c)) (a + b + c) * su2bin (z - (a + e + f)) (b + c + e + f - z) *
    su2bin (z - (d + b + f)) (a + c + d + f - z) * su2bin (z - (d + e + c)) (a + b + d + e - z)) _ _).symm.trans ?_
  --> ⊢ ∑ k ∈ …, su2alt (k - (a + b + c)) (a + b + c) * su2bin (k - (a + e + f)) (b + c + e + f - k) * su2bin (k - (d + b + f)) (a + c + d + f - k) * su2bin (k - (d + e + c)) (a + b + d + e - k) = ∑ i ∈ Ico (max (max (a + b + c) (a + e + f)) (max (d + b + f) (d + e + c))) (min (min (b + c + e + f) (a + c + d + f)) (a + b + d + e) + 1), del a b c ^ 2 * racah a b c d e f i
  sum_pull z hz
  --> z : ℕ
  --> hz : z ∈ Ico (max (max (a + b + c) (a + e + f)) (max (d + b + f) (d + e + c))) (min (min (b + c + e + f) (a + c + d + f)) (a + b + d + e) + 1)
  --> ⊢ su2alt (z - (a + b + c)) (a + b + c) * su2bin (z - (a + e + f)) (b + c + e + f - z) * su2bin (z - (d + b + f)) (a + c + d + f - z) * su2bin (z - (d + e + c)) (a + b + d + e - z) = del a b c ^ 2 * racah a b c d e f z
  simp only [mem_Ico, max_le_iff, Nat.lt_succ_iff, le_min_iff] at hz
  --> hz : ((a + b + c ≤ z ∧ a + e + f ≤ z) ∧ d + b + f ≤ z ∧ d + e + c ≤ z) ∧ (z ≤ b + c + e + f ∧ z ≤ a + c + d + f) ∧ z ≤ a + b + d + e
  obtain ⟨⟨⟨h1, h2⟩, h3, h4⟩, ⟨h5, h6⟩, h7⟩ := hz
  --> h1 : a + b + c ≤ z;  h2 : a + e + f ≤ z;  h3 : d + b + f ≤ z;  h4 : d + e + c ≤ z
  --> h7 : z ≤ a + b + d + e;  h5 : z ≤ b + c + e + f;  h6 : z ≤ a + c + d + f
  have e1 {m n : ℕ} (h : n ≤ m) : ifac (m - n) = ((m - n).factorial : ℝ)⁻¹ := by rw [← Nat.cast_sub h, ifac_nat]
  have e2 {s t : ℕ} (h : t ≤ z) (h' : z ≤ s) (p : ℕ) (e : s = t + p) : z - t + (s - z) = p := by
    rw [add_comm, Nat.sub_add_sub_cancel h' h, e, Nat.add_sub_cancel_left]
  simp only [racah, ← Nat.cast_add, su2alt, su2bin, su2fac]
  rw [e1 h1, e1 h2, e1 h3, e1 h4, e1 h5, e1 h6, e1 h7, e2 h2 h5 p (by omega), e2 h3 h6 q (by omega),
    e2 h4 h7 r (by omega), Nat.add_sub_cancel' h1, del_sq p q r hp hq hr, show p + q + r = a + b + c by omega]
  simp only [neg_one_pow_eq_ite, Nat.even_iff]
  field_simp

theorem su2sixj_eq : su2sixj = sixj := by
  ext a b c d e f
  --> a b c d e f : ℕ  ⊢ su2sixj a b c d e f = sixj a b c d e f
  simp only [su2sixj, mul_eq_zero, su2tri_eq_zero, ← not_and_or]
  --> ⊢ (if ¬(((Tri a b c ∧ Tri a e f) ∧ Tri b f d) ∧ Tri c d e) then 0 else su2del a e f * su2del b f d * su2del c d e / su2del a b c * su2wei a b c d e f) = sixj a b c d e f
  split_ifs with h
  --> h : ((Tri a b c ∧ Tri a e f) ∧ Tri b f d) ∧ Tri c d e
  --> ⊢ su2del a e f * su2del b f d * su2del c d e / su2del a b c * su2wei a b c d e f = sixj a b c d e f
  · rw [sixj_eq_wei h.1.1.1, su2del_eq h.1.1.1, su2del_eq h.1.1.2, su2del_eq h.1.2, su2del_eq h.2]
  --> h : ¬(((Tri a b c ∧ Tri a e f) ∧ Tri b f d) ∧ Tri c d e)  ⊢ 0 = sixj a b c d e f
  · rw [sixj_eq_zero fun ⟨h1, h2, h3, h4⟩ => h ⟨⟨⟨h1, h2⟩, h3⟩, h4⟩]

theorem su2ninej_eq : su2ninej = ninej := by
  ext a b c d e f g h k
  --> a b c d e f g h k : ℕ  ⊢ su2ninej a b c d e f g h k = ninej a b c d e f g h k
  simp only [su2ninej, mul_eq_zero, su2tri_eq_zero, ← not_and_or]
  split_ifs with t
  swap
  --> t : ¬(((((Tri a b c ∧ Tri d e f) ∧ Tri g h k) ∧ Tri a d g) ∧ Tri b e h) ∧ Tri c f k)
  --> ⊢ 0 = ninej a b c d e f g h k
  · rw [ninej_eq_zero fun ⟨h1, h2, h3, h4, h5, h6⟩ => t ⟨⟨⟨⟨⟨h1, h2⟩, h3⟩, h4⟩, h5⟩, h6⟩]
  --> t : ((((Tri a b c ∧ Tri d e f) ∧ Tri g h k) ∧ Tri a d g) ∧ Tri b e h) ∧ Tri c f k  ⊢ (long)
  have hs (x : ℕ) : x ∈ Ico (max (max (a - k + (k - a)) (d - h + (h - d))) (f - b + (b - f)))
      (min (min (a + k) (d + h)) (f + b) + 1) ↔ (Tri a k x ∧ Tri d h x) ∧ Tri f b x := by
    simp only [← mem_tris, ← mem_inter, tris, Ico_inter_Ico, Nat.add_min_add_right]
  rw [← sum_Ico_eq_sum_range fun x => (2 * x + 1 : ℕ) * su2wei f b x a k c * su2wei d x h b e f * su2wei x a k g h d,
    ninej_eq_sum _ fun x h1 h2 h3 => (hs x).2 ⟨⟨h1, h2.swap.cyc⟩, h3⟩, mul_sum]
  sum_pull x hx
  --> x : ℕ
  --> hx : x ∈ Ico (max (max (a - k + (k - a)) (d - h + (h - d))) (f - b + (b - f))) (min (min (a + k) (d + h)) (f + b) + 1)
  --> ⊢ su2del a b c * su2del d e f * su2del g h k * su2del a d g * su2del b e h * su2del c f k * (↑(2 * x + 1) * su2wei f b x a k c * su2wei d x h b e f * su2wei x a k g h d) = (2 * ↑x + 1) * (sixj a k x f b c * sixj d x h b e f * sixj g h k x a d)
  obtain ⟨⟨x1, x2⟩, x3⟩ := (hs x).1 hx
  --> x3 : Tri f b x;  x1 : Tri a k x;  x2 : Tri d h x
  obtain ⟨⟨⟨⟨⟨h1, h2⟩, h3⟩, h4⟩, h5⟩, h6⟩ := t
  --> h6 : Tri c f k;  h5 : Tri b e h;  h4 : Tri a d g;  h3 : Tri g h k;  h1 : Tri a b c;  h2 : Tri d e f
  clear hs hx
  have sy (a b c : ℕ) : del b c a = del a b c ∧ del c a b = del a b c ∧ del b a c = del a b c ∧
      del a c b = del a b c ∧ del c b a = del a b c := by
    rw [del_swap a c, del_swap c b, del_swap b a, del_cyc c, ← del_cyc a]; /-> ⊢ del a b c = del a b c ∧ del a b c = del a b c ∧ del a b c = del a b c ∧ del a b c = del a b c ∧ del a b c = del a b c -/ simp
  rw [su2del_eq h1, su2del_eq h2, su2del_eq h3, su2del_eq h4, su2del_eq h5, su2del_eq h6, sixj_flip a, sixj_flip g,
    sixj_eq_wei x3, sixj_eq_wei x2.swap.cyc, sixj_eq_wei x1.cyc.cyc]
  --> ⊢ del a b c * del d e f * del g h k * del a d g * del b e h * del c f k * … = (2 * ↑x + 1) * (del f k c * del b c a * del x a k / del f b x * su2wei f b x a k c * (del d e f * del x f b * del h b e / del d x h * su2wei d x h b e f) * (del x h d * del a d g * del k g h / del x a k * su2wei x a k g h d))
  simp only [sy a b c, sy g h k, sy b e h, sy c f k, sy a k x, sy d h x, sy f b x]
  --> ⊢ … = (2 * ↑x + 1) * (del c f k * del a b c * del a k x / del f b x * su2wei f b x a k c * (del d e f * del f b x * del b e h / del d h x * su2wei d x h b e f) * (del d h x * del a d g * del g h k / del a k x * su2wei x a k g h d))
  refine (mul_div_cancel_right₀ _ (mul_pos (mul_pos x1.del_pos x2.del_pos) x3.del_pos).ne').symm.trans ?_
  --> ⊢ … * (del a k x * del d h x * del f b x) / (del a k x * del d h x * del f b x) = …
  push_cast; /-> ⊢ … * ((2 * ↑x + 1) * su2wei f b x a k c * su2wei d x h b e f * su2wei x a k g h d) * (del a k x * del d h x * del f b x) / (del a k x * del d h x * del f b x) = … -/ ring

theorem su2node_eq : su2node = node := by unfold su2node; rw [su2ninej_eq]; /-> ⊢ (fun a b c d e f g h k => su2sd g * su2sd h * su2sd k * ninej a b c d e f g h k) = node -/ rfl

theorem su2gaunt_eq : su2gaunt = gaunt := by
  ext a b c
  --> a b c : ℕ  ⊢ su2gaunt a b c = gaunt a b c
  simp only [su2gaunt, su2tri_eq_zero]
  --> ⊢ (if ¬Tri a b c ∨ (a + b + c) % 2 = 1 then 0 else su2del a b c * su2fac ((a + b + c) / 2) / (su2fac ((b + c - a) / 2) * su2fac ((c + a - b) / 2) * su2fac ((a + b - c) / 2))) = gaunt a b c
  split_ifs with h
  --> h : ¬Tri a b c ∨ (a + b + c) % 2 = 1  ⊢ 0 = gaunt a b c
  · rw [gaunt_eq_zero (by omega)]
  --> h : ¬(¬Tri a b c ∨ (a + b + c) % 2 = 1)  ⊢ … = gaunt a b c
  · rw [gaunt, if_pos (by omega), su2del_eq (by omega)]; /-> ⊢ del a b c * su2fac ((a + b + c) / 2) / … = del a b c * ↑((a + b + c) / 2).factorial / (↑((b + c - a) / 2).factorial * ↑((c + a - b) / 2).factorial * ↑((a + b - c) / 2).factorial) -/ rfl

theorem su2redY_eq : su2redY = redY := by unfold su2redY; rw [su2gaunt_eq]; /-> ⊢ (fun a k b => su2sd a * su2sd b * gaunt a k b) = redY -/ rfl

end SU2
end

section -- SU2.Test
/-! How to tie a numerics.py that contains num/su2/snippet.py to the library. Not part of any hand-in. -/

theorem Numerics.su2sd_eq : Numerics.su2sd = SU2.sd := rfl
theorem Numerics.su2sixj_eq : Numerics.su2sixj = SU2.sixj := SU2.su2sixj_eq
theorem Numerics.su2ninej_eq : Numerics.su2ninej = SU2.ninej := SU2.su2ninej_eq
theorem Numerics.su2node_eq : Numerics.su2node = SU2.node := SU2.su2node_eq
theorem Numerics.su2gaunt_eq : Numerics.su2gaunt = SU2.gaunt := SU2.su2gaunt_eq
theorem Numerics.su2redY_eq : Numerics.su2redY = SU2.redY := SU2.su2redY_eq
end

section -- Sample.Bet
/-! Supermartingales of a draw. Conditional expectations are written by drawing some numbers again. -/

open Finset MeasureTheory Chance
open scoped ENNReal

noncomputable section

namespace Sample

def redraw (p : List ℕ × ℕ → Prop) [DecidablePred p] (d e : Draw) : Draw := fun k => if p k then e k else d k

theorem lintegral_redraw (p : List ℕ × ℕ → Prop) [DecidablePred p] {f : Draw → ℝ≥0∞} (hf : Measurable f) :
    ∫⁻ d, f d ∂law = ∫⁻ d, ∫⁻ e, f (redraw p d e) ∂law ∂law := by
  have hm : Measurable fun z : Draw × Draw => redraw p z.1 z.2 :=
    measurable_pi_lambda _ fun k => .ite (.const _) measurable_snd.eval measurable_fst.eval
  refine .trans ?_ ((lintegral_map hf hm).trans (lintegral_prod _ (hf.comp hm).aemeasurable))
  --> ⊢ ∫⁻ (d : Draw), f d ∂law = ∫⁻ (a : Draw), f a ∂Measure.map (fun z => redraw p z.1 z.2) (law.prod law)
  refine congrArg (lintegral · f) (Measure.eq_infinitePi _ fun s t ht => ?_).symm
  --> s : Finset (List ℕ × ℕ);  t : List ℕ × ℕ → Set ↑unitInterval
  --> ht : ∀ (i : List ℕ × ℕ), MeasurableSet (t i)
  --> ⊢ (Measure.map (fun z => redraw p z.1 z.2) (law.prod law)) ((↑s).pi t) = ∏ i ∈ s, volume (t i)
  rw [Measure.map_apply hm (.pi s.countable_toSet fun i _ => ht i), ← prod_filter_not_mul_prod_filter s p,
    ← Measure.infinitePi_pi (fun _ => volume) fun i _ => ht i, ← Measure.infinitePi_pi (fun _ => volume) fun i _ => ht i, ← Measure.prod_prod]
  refine congrArg _ (Set.ext fun z => ?_)
  --> z : Draw × Draw
  --> ⊢ z ∈ (fun z => redraw p z.1 z.2) ⁻¹' (↑s).pi t ↔ z ∈ (↑({x ∈ s | ¬p x})).pi t ×ˢ (↑({x ∈ s | p x})).pi t
  simp only [Set.mem_preimage, Set.mem_pi, Set.mem_prod, mem_coe, mem_filter, redraw, ← forall_and]
  --> ⊢ (∀ i ∈ s, (if p i then z.2 i else z.1 i) ∈ t i) ↔ ∀ (x : List ℕ × ℕ), (x ∈ s ∧ ¬p x → z.1 x ∈ t x) ∧ (x ∈ s ∧ p x → z.2 x ∈ t x)
  exact forall_congr' fun k => by by_cases h : p k <;> simp [h]

def Reads (n : ℕ) (f : (ℕ → ℕ) → ℝ) : Prop := ∀ ρ τ, (∀ i ≤ n, ρ i = τ i) → f ρ = f τ

theorem Reads.measurable {n f} (h : Reads n f) (R : ℕ) : Measurable fun d => f (randint d · R) := by
  have e (d : Draw) : f (randint d · R) = f fun i => randint d (Fin.clamp i n) R := h _ _ fun i hi => by rw [Fin.coe_clamp, min_eq_left hi]
  rw [funext e]
  --> ⊢ Measurable fun x => f fun i => randint x (↑(Fin.clamp i n)) R
  exact (measurable_of_countable fun ρ : Fin (n + 1) → ℕ => f fun i => ρ (Fin.clamp i n)).comp
    (measurable_pi_lambda _ fun i => measurable_randint i R)

theorem lintegral_randint {R : ℕ} (hR : 0 < R) (j : ℕ) {f : ℕ → ℝ} (hf : ∀ r, 0 ≤ f r) :
    ∫⁻ d, .ofReal (f (randint d j R)) ∂law = .ofReal ((∑ r ∈ range R, f r) / R) := by
  have hs (r : ℕ) : MeasurableSet {d | randint d j R = r} := measurable_randint j R (.singleton r)
  have e (d : Draw) : ENNReal.ofReal (f (randint d j R)) = ∑ r ∈ range R, {d | randint d j R = r}.indicator (fun _ => .ofReal (f r)) d := by
    simp only [Set.indicator_apply, Set.mem_ofPred_eq, sum_ite_eq, mem_range, randint_lt d j hR, if_true]
  --> e : ∀ (d : Draw), ENNReal.ofReal (f (randint d j R)) = ∑ r ∈ range R, {d | randint d j R = r}.indicator (fun x => ENNReal.ofReal (f r)) d
  rw [funext e, lintegral_finsetSum _ fun r _ => measurable_const.indicator (hs r), sum_div,
    ENNReal.ofReal_sum_of_nonneg fun r _ => div_nonneg (hf r) R.cast_nonneg]
  --> ⊢ ∑ b ∈ range R, ∫⁻ (a : Draw), {d | randint d j R = b}.indicator (fun x => ENNReal.ofReal (f b)) a ∂law = ∑ i ∈ range R, ENNReal.ofReal (f i / ↑R)
  refine sum_congr rfl fun r hr => ?_
  --> r : ℕ;  hr : r ∈ range R
  --> ⊢ ∫⁻ (a : Draw), {d | randint d j R = r}.indicator (fun x => ENNReal.ofReal (f r)) a ∂law = ENNReal.ofReal (f r / ↑R)
  rw [lintegral_indicator_const (hs r), div_eq_mul_one_div, ← law_randint j (mem_range.1 hr), ENNReal.ofReal_mul (hf r), ofReal_measureReal]

theorem lintegral_walk {R : ℕ} (hR : 0 < R) {M : ℕ → (ℕ → ℕ) → ℝ} {c : ℝ} (reads : ∀ n, Reads n (M n)) (pos : ∀ n ρ, 0 ≤ M n ρ) (start : ∀ ρ, M 0 ρ ≤ c)
    (step : ∀ n ρ, ∑ r ∈ range R, M (n + 1) (Function.update ρ (n + 1) r) ≤ R * M n ρ) (n : ℕ) :
    ∫⁻ d, .ofReal (M n (randint d · R)) ∂law ≤ .ofReal c := by
  induction n with
  --> ⊢ ∫⁻ (d : Draw), ENNReal.ofReal (M 0 fun x => randint d x R) ∂law ≤ ENNReal.ofReal c
  | zero => exact lintegral_le_const (.of_forall fun d => ENNReal.ofReal_le_ofReal (start _))
  | succ n ih =>
    --> ih : ∫⁻ (d : Draw), ENNReal.ofReal (M n fun x => randint d x R) ∂law ≤ ENNReal.ofReal c
    --> ⊢ ∫⁻ (d : Draw), ENNReal.ofReal (M (n + 1) fun x => randint d x R) ∂law ≤ ENNReal.ofReal c
    rw [lintegral_redraw (· = ([], n + 1)) ((reads _).measurable R).ennreal_ofReal]
    --> ⊢ ∫⁻ (d : Draw), ∫⁻ (e : Draw), ENNReal.ofReal (M (n + 1) fun x => randint (redraw (fun x => x = ([], n + 1)) d e) x R) ∂law ∂law ≤ ENNReal.ofReal c
    refine (lintegral_mono fun d => ?_).trans ih
    --> d : Draw  ⊢ … ≤ ENNReal.ofReal (M n fun x => randint d x R)
    refine ((lintegral_congr fun e => ?_).trans (lintegral_randint hR (n + 1) fun _ => pos _ _)).trans_le
      (ENNReal.ofReal_le_ofReal ((div_le_iff₀' (Nat.cast_pos.2 hR)).2 (step n _)))
    --> e : Draw
    --> ⊢ … = ENNReal.ofReal (M (n + 1) (Function.update (fun x => randint d x R) (n + 1) (randint e (n + 1) R)))
    refine congrArg _ (congrArg _ (funext fun i => ?_))
    --> i : ℕ  ⊢ randint … i R = Function.update (fun x => randint d x R) (n + 1) (randint e (n + 1) R) i
    by_cases h : i = n + 1 <;> simp only [Function.update_apply, randint, uniform, redraw, h, Prod.mk.injEq, and_false, if_true, if_false]

theorem lintegral_part {f : Draw → ℝ} (hf : Measurable f) (i : ℕ) : ∫⁻ d, .ofReal (f (part d i)) ∂law = ∫⁻ d, .ofReal (f d) ∂law :=
  (law_part i).lintegral_comp hf.ennreal_ofReal

structure Fair (f : Draw → ℝ) : Prop where
  measurable : Measurable f
  nonneg : ∀ d, 0 ≤ f d
  mean : ∫⁻ d, .ofReal (f d) ∂law ≤ 1

theorem Fair.wealth {f : Draw → ℝ} (hf : Fair f) {stop : ℝ → Prop} [DecidablePred stop] (hs : MeasurableSet {x | stop x}) {w : ℕ → Draw → ℝ}
    (start : ∀ d, w 0 d = 1) (step : ∀ n d, w (n + 1) d = if stop (w n d) then w n d else w n d * f (part d n)) (n : ℕ) : Fair (w n) := by
  induction n with
  --> ⊢ Fair (w 0)
  | zero => exact funext start ▸ ⟨measurable_const, fun _ => zero_le_one, lintegral_le_const (.of_forall fun _ => ENNReal.ofReal_one.le)⟩
  | succ n ih =>
    --> ih : Fair (w n)  ⊢ Fair (w (n + 1))
    have hm : Measurable (w (n + 1)) := funext (step n) ▸ .ite (ih.1 hs) ih.1 (ih.1.mul (hf.1.comp (measurable_part n)))
    refine ⟨hm, fun d => step n d ▸ ite_nonneg (ih.2 d) (mul_nonneg (ih.2 d) (hf.2 _)), ?_⟩
    --> ⊢ ∫⁻ (d : Draw), ENNReal.ofReal (w (n + 1) d) ∂law ≤ 1
    rw [lintegral_redraw (·.1.headI = n) hm.ennreal_ofReal]
    --> ⊢ ∫⁻ (d : Draw), ∫⁻ (e : Draw), ENNReal.ofReal (w (n + 1) (redraw (fun x => x.1.headI = n) d e)) ∂law ∂law ≤ 1
    refine (lintegral_mono fun d => ?_).trans ih.3
    --> d : Draw
    --> ⊢ ∫⁻ (e : Draw), ENNReal.ofReal (w (n + 1) (redraw (fun x => x.1.headI = n) d e)) ∂law ≤ ENNReal.ofReal (w n d)
    have new (e : Draw) : part (redraw (·.1.headI = n) d e) n = part e n := funext fun _ => if_pos rfl
    have old (e : Draw) (m : ℕ) (h : m ≤ n) : w m (redraw (·.1.headI = n) d e) = w m d := by
      induction m with
      --> h : 0 ≤ n  ⊢ w 0 (redraw (fun x => x.1.headI = n) d e) = w 0 d
      | zero => rw [start, start]
      --> ih : m ≤ n → w m (redraw (fun x => x.1.headI = n) d e) = w m d;  h : m + 1 ≤ n
      --> ⊢ w (m + 1) (redraw (fun x => x.1.headI = n) d e) = w (m + 1) d
      | succ m ih => rw [step, step, ih (Nat.le_of_succ_le h), show part (redraw (·.1.headI = n) d e) m = part d m from funext fun _ => if_neg (Nat.ne_of_lt h)]
    simp only [step, new, old _ n le_rfl]
    --> ⊢ ∫⁻ (e : Draw), ENNReal.ofReal (if stop (w n d) then w n d else w n d * f (part e n)) ∂law ≤ ENNReal.ofReal (w n d)
    split_ifs
    --> h✝ : stop (w n d)  ⊢ ∫⁻ (e : Draw), ENNReal.ofReal (w n d) ∂law ≤ ENNReal.ofReal (w n d)
    · exact lintegral_le_const (.of_forall fun _ => le_rfl)
    --> h✝ : ¬stop (w n d)
    --> ⊢ ∫⁻ (e : Draw), ENNReal.ofReal (w n d * f (part e n)) ∂law ≤ ENNReal.ofReal (w n d)
    simp only [ENNReal.ofReal_mul (ih.2 d), lintegral_const_mul' _ _ ENNReal.ofReal_ne_top, lintegral_part hf.1]
    --> ⊢ ENNReal.ofReal (w n d) * ∫⁻ (d : Draw), ENNReal.ofReal (f d) ∂law ≤ ENNReal.ofReal (w n d)
    exact mul_le_of_le_one_right' hf.3

theorem Fair.batch {f : Draw → ℝ} (hf : Fair f) (n : ℕ) : Fair fun d => ∏ i ∈ range n, f (part d i) :=
  hf.wealth (w := fun n d => ∏ i ∈ range n, f (part d i)) (.const False) (fun _ => rfl) (fun _ _ => prod_range_succ ..) n

theorem fair_bet {f : Draw → ℝ} {c t : ℝ} (hm : Measurable f) (pos : ∀ d, 0 ≤ f d) (h : ∫⁻ d, .ofReal (f d) ∂law ≤ .ofReal c)
    (hc : 0 ≤ c) (h0 : 0 ≤ t) (h1 : t ≤ 1) : Fair fun d => 1 - t + t * f d / c := by
  have ht := div_nonneg h0 hc
  --> ht : 0 ≤ t / c
  simp only [mul_div_right_comm t]
  --> ⊢ Fair fun d => 1 - t + t / c * f d
  refine ⟨(hm.const_mul _).const_add _, fun d => add_nonneg (sub_nonneg.2 h1) (mul_nonneg ht (pos d)), ?_⟩
  --> ⊢ ∫⁻ (d : Draw), ENNReal.ofReal (1 - t + t / c * f d) ∂law ≤ 1
  refine (lintegral_mono fun d => ENNReal.ofReal_add_le).trans ?_
  --> ⊢ ∫⁻ (a : Draw), ENNReal.ofReal (1 - t) + ENNReal.ofReal (t / c * f a) ∂law ≤ 1
  simp only [lintegral_add_left measurable_const, lintegral_const, measure_univ, mul_one, ENNReal.ofReal_mul ht, lintegral_const_mul' _ _ ENNReal.ofReal_ne_top]
  --> ⊢ ENNReal.ofReal (1 - t) + ENNReal.ofReal (t / c) * ∫⁻ (a : Draw), ENNReal.ofReal (f a) ∂law ≤ 1
  refine (add_le_add_right (mul_le_mul_right h _) _).trans ?_
  --> ⊢ ENNReal.ofReal (1 - t) + ENNReal.ofReal (t / c) * ENNReal.ofReal c ≤ 1
  rw [← ENNReal.ofReal_mul ht, ← ENNReal.ofReal_add (sub_nonneg.2 h1) (mul_nonneg ht hc), ENNReal.ofReal_le_one]
  --> ⊢ 1 - t + t / c * c ≤ 1
  linear_combination t * div_self_le_one c

theorem Fair.markov {f : Draw → ℝ} (hf : Fair f) {c : ℝ} (hc : 0 < c) : law.real {d | c ≤ f d} ≤ 1 / c := by
  have h := (mul_meas_ge_le_lintegral hf.1.ennreal_ofReal (.ofReal c)).trans hf.3
  --> h : ENNReal.ofReal c * law {x | ENNReal.ofReal c ≤ ENNReal.ofReal (f x)} ≤ 1
  simp only [ENNReal.ofReal_le_ofReal_iff (hf.2 _)] at h
  --> h : ENNReal.ofReal c * law {x | c ≤ f x} ≤ 1
  rwa [le_div_iff₀' hc, ← ENNReal.ofReal_le_one, ENNReal.ofReal_mul hc.le, ofReal_measureReal]

end Sample

end
end

section -- Sample.Paths
/-! The sum over paths that a trial estimates, and how rounding changes it. -/

open Finset

noncomputable section

namespace Sample.Prog

abbrev Vec := ℕ → ℕ → ℝ

abbrev Slice := (_ : ℕ) × (_ : ℕ) × ℕ

theorem of_check {p : Prop} [Decidable p] {n : ℕ} (e : n = if p then 1 else 0) (h : n = 1) : p :=
  (ite_ne_right_iff.1 (e ▸ h.trans_ne one_ne_zero)).1

theorem of_prod {f : ℕ → ℕ} {n i : ℕ} (h : ∏ i ∈ range n, f i = 1) (hi : i < n) : f i = 1 := Nat.dvd_one.1 (h ▸ dvd_prod_of_mem f (mem_range.2 hi))

variable [Prog] {σ : ℕ} {i : Slice}

def slices (σ : ℕ) : Finset Slice := (range (dag.nsrc σ)).sigma fun u => (range (dag.nedge σ u)).sigma fun e => range (dag.np σ u e)

theorem mem_slices : i ∈ slices σ ↔ i.1 < dag.nsrc σ ∧ i.2.1 < dag.nedge σ i.1 ∧ i.2.2 < dag.np σ i.1 i.2.1 := by
  simp only [slices, mem_sigma, mem_range]

abbrev Main (σ : ℕ) : Prop := σ < dag.root ∧ 0 < sMain σ

def choices (σ : ℕ) : Finset Slice := if σ = dag.root then {⟨0, 1, 0⟩} else if Main σ then slices σ else ∅

abbrev pulled (σ : ℕ) (i : Slice) : Vec → Vec := dag.pull σ i.1 i.2.1 i.2.2

abbrev label (m σ : ℕ) (i : Slice) : ℕ := fnext m σ i.1 i.2.1 i.2.2 * min 1 (dag.root - σ)

def paths (S : ℕ → Finset Slice) (next : ℕ → ℕ → Slice → ℕ) (w : ℕ → Slice → ℝ) (c : ℕ → ℕ → ℝ) : ℕ → ℕ → Vec → ℝ :=
  (measure flevel).2.fix fun σ G m x => c m σ * x 0 0 ^ 2 +
    ∑ i ∈ S σ, w σ i * if h : flevel (dag.src σ i.1) < flevel σ then G _ h (next m σ i) (pulled σ i x) else 0

theorem paths_eq {S next w c m x} (h : ∀ i ∈ S σ, flevel (dag.src σ (i : Slice).1) < flevel σ) :
    paths S next w c σ m x = c m σ * x 0 0 ^ 2 + ∑ i ∈ S σ, w σ i * paths S next w c (dag.src σ i.1) (next m σ i) (pulled σ i x) := by
  rw [paths, WellFounded.fix_eq]
  exact congrArg _ (sum_congr rfl fun i hi => congrArg _ (dif_pos (h i hi)))

def gained : ℕ → ℕ → Vec → ℝ := paths choices label (fun _ _ => 1) fun m σ => (dag.start 0 σ - 1 : ℕ) * fgain m

def total (σ : ℕ) : Vec → ℝ := paths slices (fun _ _ _ => 0) (fun σ i => dag.weight 0 σ i.1 i.2.1 i.2.2 / 65536) (fun _ σ => dag.start 0 σ - 1) σ 0

theorem pulled_add {c k : ℝ} {x y z : Vec} (e : ∀ g a, x g a = c * y g a + k * z g a) (g a : ℕ) :
    pulled σ i x g a = c * pulled σ i y g a + k * pulled σ i z g a := by
  unfold pulled Engine.Dag.pull
  split_ifs
  --> h✝ : g < dag.groups (dag.src σ i.fst) ∧ a < dag.bond
  --> ⊢ ∑ g_1 ∈ range (dag.groups σ), ∑ c ∈ range dag.bond, dag.amp σ i.fst i.snd.fst i.snd.snd g a g_1 c * x g_1 c = c * ∑ g_1 ∈ range (dag.groups σ), ∑ c ∈ range dag.bond, dag.amp σ i.fst i.snd.fst i.snd.snd g a g_1 c * y g_1 c + k * ∑ g_1 ∈ range (dag.groups σ), ∑ c ∈ range dag.bond, dag.amp σ i.fst i.snd.fst i.snd.snd g a g_1 c * z g_1 c
  · simp only [e, mul_add, sum_add_distrib, mul_sum, mul_left_comm c, mul_left_comm k]
  --> h✝ : ¬(g < dag.groups (dag.src σ i.fst) ∧ a < dag.bond)  ⊢ 0 = c * 0 + k * 0
  · rw [mul_zero, mul_zero, add_zero]

variable [Spec]

theorem mem_choices {u e p : ℕ} (h : sOkSlice σ u e p = 1) : σ < dag.nodes ∧ ⟨u, e, p⟩ ∈ choices σ := by
  obtain ⟨rfl, rfl, rfl, rfl⟩ | ⟨h, k, l⟩ := of_check (sOkSlice_eq ..) h
  --> h : sOkSlice dag.root 0 1 0 = 1  ⊢ dag.root < dag.nodes ∧ ⟨0, ⟨1, 0⟩⟩ ∈ choices dag.root
  · exact ⟨asserted.2.2.1, by rw [choices, if_pos rfl, mem_singleton]⟩
  --> h : σ < dag.root;  k : 0 < sMain σ;  l : u < dag.nsrc σ ∧ e < dag.nedge σ u ∧ p < dag.np σ u e
  · exact ⟨h.trans asserted.2.2.1, by rwa [choices, if_neg h.ne, if_pos ⟨h, k⟩, mem_slices]⟩

theorem of_node (h : σ < dag.nodes) : dag.groups σ ≤ 17 ∧ sMain σ ≤ dag.start 0 σ ∧ ∀ i ∈ slices σ, sOkEdge σ i.1 i.2.1 = 1 :=
  (of_check (sOkNode_eq σ) (asserted.2.1 σ h)).imp_right <| .imp_right fun k _ hi =>
    have l := mem_slices.1 hi
    (k _ l.1 _ l.2.1).resolve_left (Nat.ne_zero_of_lt l.2.2)

theorem of_choice (h : i ∈ choices σ) : flevel (dag.src σ i.1) < flevel σ ∧ Main (dag.src σ i.1) := by
  obtain ⟨-, -, hr, -, -, hm, he, -⟩ := asserted
  --> hr : dag.root < dag.nodes;  hm : 0 < sMain (dag.src dag.root 0);  he : sOkEdge dag.root 0 1 = 1
  unfold choices at h
  --> h : i ∈ if σ = dag.root then {⟨0, ⟨1, 0⟩⟩} else if Main σ then slices σ else ∅
  split_ifs at h with k k
  --> k : σ = dag.root;  h : i ∈ {⟨0, ⟨1, 0⟩⟩}
  · rw [k, mem_singleton.1 h]
    --> ⊢ flevel (dag.src dag.root ⟨0, ⟨1, 0⟩⟩.fst) < flevel dag.root ∧ Main (dag.src dag.root ⟨0, ⟨1, 0⟩⟩.fst)
    exact (of_check (sOkEdge_eq ..) he).imp_right fun l => ⟨l.1, hm⟩
  --> k✝ : ¬σ = dag.root;  k : Main σ;  h : i ∈ slices σ
  · exact (of_check (sOkEdge_eq ..) ((of_node (k.1.trans hr)).2.2 i h)).imp_right fun l => ⟨l.1, (l.2.resolve_left k.2.ne').1⟩
  --> k✝ : ¬σ = dag.root;  k : ¬Main σ;  h : i ∈ ∅
  · exact (notMem_empty _ h).elim

theorem choices_induction {P : ℕ → Prop} (step : ∀ σ, (∀ i ∈ choices σ, P (dag.src σ i.1)) → P σ) (σ : ℕ) : P σ :=
  (measure flevel).2.induction σ fun σ ih => step σ fun _ hi => ih _ (of_choice hi).1

theorem gained_eq (σ m x) : gained σ m x =
    (dag.start 0 σ - 1 : ℕ) * fgain m * x 0 0 ^ 2 + ∑ i ∈ choices σ, gained (dag.src σ i.1) (label m σ i) (pulled σ i x) :=
  (paths_eq fun _ hi => (of_choice hi).1).trans (congrArg _ (sum_congr rfl fun _ _ => one_mul _))

theorem total_eq (h : σ < dag.nodes) (x) : total σ x =
    (dag.start 0 σ - 1) * x 0 0 ^ 2 + ∑ i ∈ slices σ, dag.weight 0 σ i.1 i.2.1 i.2.2 / 65536 * total (dag.src σ i.1) (pulled σ i x) :=
  paths_eq fun i hi => (of_check (sOkEdge_eq ..) ((of_node h).2.2 i hi)).1

theorem prize_nonneg (n m : ℕ) (x : ℝ) : 0 ≤ n * fgain m * x ^ 2 := mul_nonneg (mul_nonneg n.cast_nonneg (fgain_mem m).1) (sq_nonneg x)

theorem gained_nonneg : ∀ σ m x, 0 ≤ gained σ m x :=
  choices_induction fun σ ih m x => gained_eq σ m x ▸ add_nonneg (prize_nonneg ..) (sum_nonneg fun i hi => ih i hi ..)

theorem gained_convex {a b c k : ℝ} (h : ∀ s t, (c * s + k * t) ^ 2 ≤ a * s ^ 2 + b * t ^ 2) :
    ∀ σ m (x y z : Vec), (∀ g i, x g i = c * y g i + k * z g i) → gained σ m x ≤ a * gained σ m y + b * gained σ m z := by
  refine choices_induction fun σ ih m x y z e => ?_
  --> σ : ℕ
  --> ih : ∀ i ∈ choices σ, ∀ (m : ℕ) (x y z : Vec), (∀ (g i : ℕ), x g i = c * y g i + k * z g i) → gained (dag.src σ i.fst) m x ≤ a * gained (dag.src σ i.fst) m y + b * gained (dag.src σ i.fst) m z
  --> m : ℕ;  x y z : Vec;  e : ∀ (g i : ℕ), x g i = c * y g i + k * z g i
  have l := sum_le_sum fun i hi => ih i hi (label m σ i) _ _ _ (pulled_add (σ := σ) (i := i) e)
  --> l : ∑ i ∈ choices σ, gained (dag.src σ i.fst) (label m σ i) (pulled σ i x) ≤ ∑ i ∈ choices σ, (a * gained (dag.src σ i.fst) (label m σ i) (pulled σ i y) + b * gained (dag.src σ i.fst) (label m σ i) (pulled σ i z))
  rw [sum_add_distrib, ← mul_sum, ← mul_sum] at l
  --> l : … ≤ a * ∑ i ∈ choices σ, … + b * ∑ i ∈ choices σ, …
  rw [gained_eq σ, gained_eq σ, gained_eq σ, e]
  --> ⊢ ↑(dag.start 0 σ - 1) * fgain m * (c * y 0 0 + k * z 0 0) ^ 2 + ∑ i ∈ choices σ, gained (dag.src σ i.fst) (label m σ i) (pulled σ i x) ≤ a * (↑(dag.start 0 σ - 1) * fgain m * y 0 0 ^ 2 + ∑ i ∈ choices σ, gained (dag.src σ i.fst) (label m σ i) (pulled σ i y)) + b * (↑(dag.start 0 σ - 1) * fgain m * z 0 0 ^ 2 + ∑ i ∈ choices σ, gained (dag.src σ i.fst) (label m σ i) (pulled σ i z))
  linear_combination l + mul_le_mul_of_nonneg_left (h (y 0 0) (z 0 0)) (mul_nonneg (dag.start 0 σ - 1).cast_nonneg (fgain_mem m).1)

theorem gained_le {G : ℕ → ℕ → Vec → ℝ} (h : ∀ m σ, Main σ → ∀ x, (dag.start 0 σ - 1 : ℕ) * fgain m * x 0 0 ^ 2 +
    ∑ i ∈ slices σ, G (fnext m σ i.1 i.2.1 i.2.2) (dag.src σ i.1) (pulled σ i x) ≤ G m σ x) : ∀ σ, Main σ → ∀ m x, gained σ m x ≤ G m σ x := by
  refine choices_induction fun σ ih hm m x => ?_
  --> σ : ℕ
  --> ih : ∀ i ∈ choices σ, Main (dag.src σ i.fst) → ∀ (m : ℕ) (x : Vec), gained (dag.src σ i.fst) m x ≤ G m (dag.src σ i.fst) x
  --> hm : Main σ;  m : ℕ;  x : Vec
  have e : choices σ = slices σ := (if_neg hm.1.ne).trans (if_pos hm)
  refine (gained_eq ..).trans_le (.trans (add_le_add_right (e ▸ sum_le_sum fun i hi => ?_) _) (h m σ hm x))
  --> i : Slice;  hi : i ∈ choices σ
  --> ⊢ gained (dag.src σ i.fst) (label m σ i) (pulled σ i x) ≤ G (fnext m σ i.fst i.snd.fst i.snd.snd) (dag.src σ i.fst) (pulled σ i x)
  rw [label, min_eq_left (Nat.sub_pos_of_lt hm.1), mul_one]
  --> ⊢ gained (dag.src σ i.fst) … (pulled σ i x) ≤ G (fnext m σ i.fst i.snd.fst i.snd.snd) (dag.src σ i.fst) (pulled σ i x)
  exact ih i hi (of_choice hi).2 ..

theorem gained_le_total : ∀ σ, Main σ → ∀ m x, gained σ m x ≤ total σ x := by
  refine gained_le fun m σ h x => ?_
  --> m σ : ℕ;  h : Main σ;  x : Vec
  --> ⊢ ↑(dag.start 0 σ - 1) * fgain m * x 0 0 ^ 2 + ∑ i ∈ slices σ, total (dag.src σ i.fst) (pulled σ i x) ≤ total σ x
  have hn := h.1.trans asserted.2.2.1
  --> hn : σ < dag.nodes
  rw [total_eq hn, ← Nat.cast_pred (h.2.trans_le (of_node hn).2.1)]
  --> ⊢ … ≤ ↑(dag.start 0 σ - 1) * x 0 0 ^ 2 + ∑ i ∈ slices σ, ↑(dag.weight 0 σ i.fst i.snd.fst i.snd.snd) / 65536 * total (dag.src σ i.fst) (pulled σ i x)
  refine add_le_add (mul_le_mul_of_nonneg_right (mul_le_of_le_one_right (Nat.cast_nonneg _) (fgain_mem m).2) (sq_nonneg _)) (sum_le_sum fun i hi => ?_)
  --> i : Slice;  hi : i ∈ slices σ
  --> ⊢ total (dag.src σ i.fst) (pulled σ i x) ≤ ↑(dag.weight 0 σ i.fst i.snd.fst i.snd.snd) / 65536 * total (dag.src σ i.fst) (pulled σ i x)
  rw [((of_check (sOkEdge_eq ..) ((of_node hn).2.2 i hi)).2.2.resolve_left h.2.ne').2 _ (mem_slices.1 hi).2.2, Nat.cast_ofNat,
    div_self (OfNat.ofNat_ne_zero _), one_mul]

theorem gained_round (h : Main σ) (m : ℕ) {η q k : ℝ} {x y : Vec} (hη : 0 < η)
    (near : ∑ g ∈ range (dag.groups σ), ∑ c ∈ range (sDim σ g), 2 ^ (sScale σ g c - 512 : ℤ) * |x g c - k * y g c| ≤ η * q) :
    gained σ m x ≤ (1 + η) * (k * k * gained σ m y + η * q ^ 2) := by
  have below : dag.Below 0 total := fun σ h x => by simp only [total_eq h, slices, sum_sigma, le_refl]
  have small := (gained_le_total σ h m fun g c => x g c - k * y g c).trans <|
    (normed _ below σ (h.1.trans asserted.2.2.1) _).trans (pow_le_pow_left₀ (by positivity) near 2)
  --> small : (gained σ m fun g c => x g c - k * y g c) ≤ (η * q) ^ 2
  have e := mul_inv_cancel₀ hη.ne'
  --> e : η * η⁻¹ = 1
  have l := gained_convex (a := (1 + η) * (k * k)) (b := 1 + η⁻¹) (c := k) (k := 1)
    (fun s t => by linear_combination η⁻¹ * sq_nonneg (η * k * s - t) + (η * (k * s) ^ 2 - 2 * k * s * t) * e) σ m x y (fun g c => x g c - k * y g c) fun _ _ => by ring
  --> l : gained σ m x ≤ (1 + η) * (k * k) * gained σ m y + (1 + η⁻¹) * gained σ m fun g c => x g c - k * y g c
  linear_combination l + (1 + η⁻¹) * small + η * q ^ 2 * e

end Sample.Prog

end
end

section -- Sample.Word
/-! Floating-point words, and the error of an amplitude. -/

open Finset
open Engine (flt)

noncomputable section

namespace Sample.Prog

scoped notation "full" => 18446744073709551615

def mulhi (x y : ℕ) : ℕ := x / 4294967296 * (y / 4294967296) + x / 4294967296 * (y % 4294967296) / 4294967296 + x % 4294967296 * (y / 4294967296) / 4294967296

theorem mulhi_spec (x y : ℕ) : ∃ r ≤ 3 * 2 ^ 64, x * y = mulhi x y * 2 ^ 64 + r := by
  have h (n : ℕ) : n % 4294967296 ≤ 4294967296 := (n.mod_lt (by decide)).le
  have e (n : ℕ) := (n.div_add_mod 4294967296).symm
  --> e : ∀ (n : ℕ), n = 4294967296 * (n / 4294967296) + n % 4294967296
  refine ⟨_, add_le_add (add_le_add (Nat.mul_le_mul (h x) (h y)) (Nat.mul_le_mul_left 4294967296 (h (x / 4294967296 * (y % 4294967296)))))
    (Nat.mul_le_mul_left 4294967296 (h (x % 4294967296 * (y / 4294967296)))), ?_⟩
  --> ⊢ x * y = mulhi x y * 2 ^ 64 + (x % 4294967296 * (y % 4294967296) + 4294967296 * (x / 4294967296 * (y % 4294967296) % 4294967296) + 4294967296 * (x % 4294967296 * (y / 4294967296) % 4294967296))
  rw [mulhi]
  --> ⊢ x * y = (x / 4294967296 * (y / 4294967296) + x / 4294967296 * (y % 4294967296) / 4294967296 + x % 4294967296 * (y / 4294967296) / 4294967296) * 2 ^ 64 + …
  linear_combination congrArg₂ (· * ·) (e x) (e y) + 4294967296 * (e (x / 4294967296 * (y % 4294967296)) + e (x % 4294967296 * (y / 4294967296)))

theorem abs_mul_le {a b c d : ℝ} (h : |a| ≤ c) (k : |b| ≤ d) : |a * b| ≤ c * d := norm_mul_le_of_le (α := ℝ) h k

theorem abs_sign_mul (s : ℕ) (x : ℝ) : |(-1) ^ s * x| = |x| := by rw [abs_mul, abs_neg_one_pow, one_mul]

theorem sum_flat {M : Type} [AddCommMonoid M] (b : ℕ → ℕ) (f : ℕ → M) (n : ℕ) :
    ∑ k ∈ range (∑ i ∈ range n, b i), f k = ∑ i ∈ range n, ∑ q ∈ range (b i), f (∑ k ∈ range i, b k + q) := by
  induction n with
  --> ⊢ ∑ k ∈ range (∑ i ∈ range 0, b i), f k = ∑ i ∈ range 0, ∑ q ∈ range (b i), f (∑ k ∈ range i, b k + q)
  | zero => rfl
  --> ih : ∑ k ∈ range (∑ i ∈ range n, b i), f k = ∑ i ∈ range n, ∑ q ∈ range (b i), f (∑ k ∈ range i, b k + q)
  --> ⊢ ∑ k ∈ range (∑ i ∈ range (n + 1), b i), f k = ∑ i ∈ range (n + 1), …
  | succ n ih => rw [sum_range_succ, sum_range_succ, sum_range_add, ih]

theorem sum_window {lo n hi : ℕ} {f : ℕ → ℝ} (h : lo + n ≤ hi) (zero : ∀ c < hi, ¬(lo ≤ c ∧ c < lo + n) → f c = 0) :
    ∑ c ∈ range hi, f c = ∑ c ∈ range n, f (lo + c) := by
  rw [← sum_subset (fun c k => mem_range.2 ((mem_Ico.1 k).2.trans_le h)) fun c k l => zero c (mem_range.1 k) (mt mem_Ico.2 l),
    sum_Ico_eq_sum_range, Nat.add_sub_cancel_left]

def Near (x : ℝ) (s : ℕ) (e : ℤ) (m : ℕ) (δ : ℝ) : Prop := m ≤ full ∧ ∃ y, x = (-1) ^ s * 2 ^ e * y ∧ |y - m| ≤ δ

abbrev Close (x : ℝ) (v : ℕ) : Prop := Near x (v / 1024) ((v % 1024 : ℕ) - 523) v 8192

def Val (x : ℝ) (v : ℕ) : Prop := |x - flt v| ≤ |flt v| / 2 ^ 52

variable {x y δ : ℝ} {s t m n v a : ℕ}

theorem near_of {e : ℤ} {ε : ℝ} (hm : m ≤ full) (h : |x - (-1) ^ s * 2 ^ e * y| ≤ 2 ^ e * ε) (k : ε + |y - m| ≤ δ) : Near x s e m δ := by
  have p : (0 : ℝ) < 2 ^ e := zpow_pos two_pos e
  obtain ⟨z, rfl⟩ := mul_left_surjective₀ (mul_ne_zero (pow_ne_zero s (neg_ne_zero.2 one_ne_zero)) p.ne') x
  --> z : ℝ;  h : |(fun g => (-1) ^ s * 2 ^ e * g) z - (-1) ^ s * 2 ^ e * y| ≤ 2 ^ e * ε
  --> ⊢ Near ((fun g => (-1) ^ s * 2 ^ e * g) z) s e m δ
  rw [← mul_sub, mul_assoc, abs_sign_mul, abs_mul, abs_of_pos p] at h
  --> h : 2 ^ e * |z - y| ≤ 2 ^ e * ε
  exact ⟨hm, z, rfl, (abs_sub_le ..).trans ((add_le_add_left (le_of_mul_le_mul_left h p) _).trans k)⟩

theorem Near.mul {e f g : ℤ} (h : Near x s e m δ) (k : Near y t f n 8192) (hg : g = e + f + 64) (hδ : δ ≤ 32768) :
    Near (x * y) (s + t) g (mulhi m n) (δ + 12288) := by
  obtain ⟨hm, x, rfl, hx⟩ := h
  --> hm : m ≤ 18446744073709551615;  hx : |x - ↑m| ≤ δ
  --> ⊢ Near ((-1) ^ s * 2 ^ e * x * y) (s + t) g (mulhi m n) (δ + 12288)
  obtain ⟨hn, y, rfl, hy⟩ := k
  --> hn : n ≤ 18446744073709551615;  hy : |y - ↑n| ≤ 8192
  --> ⊢ Near ((-1) ^ s * 2 ^ e * x * ((-1) ^ t * 2 ^ f * y)) (s + t) g (mulhi m n) (δ + 12288)
  obtain ⟨r, hr, e⟩ := mulhi_spec m n
  --> hg : g = e✝ + f + 64;  r : ℕ;  hr : r ≤ 3 * 2 ^ 64;  e : m * n = mulhi m n * 2 ^ 64 + r
  --> ⊢ Near ((-1) ^ s * 2 ^ e✝ * x * ((-1) ^ t * 2 ^ f * y)) (s + t) g (mulhi m n) (δ + 12288)
  refine ⟨Nat.le_of_mul_le_mul_right ((Nat.le.intro e.symm).trans (Nat.mul_le_mul hm (Nat.le_succ_of_le hn))) (by decide), x * y / 2 ^ 64, ?_, ?_⟩
  --> ⊢ (-1) ^ s * 2 ^ e✝ * x * ((-1) ^ t * 2 ^ f * y) = (-1) ^ (s + t) * 2 ^ g * (x * y / 2 ^ 64)
  · rw [hg, zpow_add₀ two_ne_zero, zpow_add₀ two_ne_zero]; /-> ⊢ (-1) ^ s * 2 ^ e✝ * x * ((-1) ^ t * 2 ^ f * y) = (-1) ^ (s + t) * (2 ^ e✝ * 2 ^ f * 2 ^ 64) * (x * y / 2 ^ 64) -/ ring
  --> ⊢ |x * y / 2 ^ 64 - ↑(mulhi m n)| ≤ δ + 12288
  have b {m n : ℕ} (h : m ≤ n) : |(m : ℝ)| ≤ n := m.abs_cast.trans_le (Nat.cast_le.2 h)
  replace e := congrArg (Nat.cast : ℕ → ℝ) e
  --> e : ↑(m * n) = ↑(mulhi m n * 2 ^ 64 + r)
  have l := (abs_add_le ..).trans (add_le_add ((abs_add_three ..).trans (add_le_add_three (abs_mul_le hx hy) (abs_mul_le hx (b hn)) (abs_mul_le hy (b hm)))) (b hr))
  --> l : |(x - ↑m) * (y - ↑n) + (x - ↑m) * ↑n + (y - ↑n) * ↑m + ↑r| ≤ δ * 8192 + δ * ↑18446744073709551615 + 8192 * ↑18446744073709551615 + ↑(3 * 2 ^ 64)
  push_cast at e l
  --> l : … ≤ δ * 8192 + δ * 18446744073709551615 + 8192 * 18446744073709551615 + 55340232221128654848
  --> e : ↑m * ↑n = ↑(mulhi m n) * 18446744073709551616 + ↑r
  rw [abs_le] at l ⊢
  --> l : -(… + 55340232221128654848) ≤ (x - ↑m) * (y - ↑n) + (x - ↑m) * ↑n + (y - ↑n) * ↑m + ↑r ∧ (x - ↑m) * (y - ↑n) + (x - ↑m) * ↑n + (y - ↑n) * ↑m + ↑r ≤ δ * 8192 + δ * 18446744073709551615 + 8192 * 18446744073709551615 + 55340232221128654848
  --> ⊢ -(δ + 12288) ≤ x * y / 2 ^ 64 - ↑(mulhi m n) ∧ x * y / 2 ^ 64 - ↑(mulhi m n) ≤ δ + 12288
  constructor
  --> ⊢ -(δ + 12288) ≤ x * y / 2 ^ 64 - ↑(mulhi m n)
  · linear_combination (l.1 + 8191 * hδ - e) / 2 ^ 64
  --> ⊢ x * y / 2 ^ 64 - ↑(mulhi m n) ≤ δ + 12288
  · linear_combination (l.2 + 8191 * hδ + e) / 2 ^ 64

theorem Val.zero (h : Val x v) (hv : v < 2048) : x = 0 := by
  simpa only [Val, flt, Nat.div_eq_of_lt hv, Nat.cast_zero, mul_zero, zero_mul, abs_zero, zero_div, sub_zero, abs_nonpos_iff] using h

theorem val_of_eq (h : flt v = x) : Val x v := by rw [Val, h, sub_self, abs_zero]; /-> ⊢ 0 ≤ |x| / 2 ^ 52 -/ positivity

theorem val_zero : Val 0 0 := val_of_eq (by rw [flt, Nat.zero_div 2048, Nat.cast_zero, mul_zero, zero_mul])

theorem val_ite {p q r : Prop} [Decidable p] [Decidable q] [Decidable r] (e : p ↔ q ∧ r) (h : Val x v) :
    Val (if p then x else 0) (if q then if r then v else 0 else 0) := by
  rw [← ite_and, if_congr e rfl rfl]
  --> ⊢ Val (if q ∧ r then x else 0) (if q ∧ r then v else 0)
  split_ifs
  --> h✝ : q ∧ r  ⊢ Val x v
  exacts [h, val_zero]

variable [Prog] {e0 L count value mass : ℕ}

/-- `value` and `mass` are the sums that `amplitude` makes for `count` products that add up to `x`. -/
def Sums (e0 L : ℕ) (x : ℝ) (count value mass : ℕ) : Prop :=
  mass ≤ 2 ^ L → ∃ y : ℝ, x = 2 ^ ((e0 + L + 2 : ℕ) - 1441 : ℤ) * (value - (sPower (62 - L) * mass : ℕ) + y) ∧ |y| ≤ count + mass / 2 ^ L * 8192

theorem Sums.sum {x : ℕ → ℝ} {c v m : ℕ → ℕ} (h : ∀ i < n, Sums e0 L (x i) (c i) (v i) (m i)) (k : ∑ i ∈ range n, c i ≤ count) :
    Sums e0 L (∑ i ∈ range n, x i) count (∑ i ∈ range n, v i) (∑ i ∈ range n, m i) := fun l => by
  --> ⊢ ∃ y, ∑ i ∈ range n, x i = 2 ^ (↑(e0 + L + 2) - 1441) * (↑(∑ i ∈ range n, v i) - ↑(sPower (62 - L) * ∑ i ∈ range n, m i) + y) ∧ |y| ≤ ↑count + ↑(∑ i ∈ range n, m i) / 2 ^ L * 8192
  choose! y e hy using fun i hi => h i (mem_range.1 hi) ((single_le_sum_of_canonicallyOrdered hi).trans l)
  --> y : ℕ → ℝ
  --> e : ∀ i ∈ range n, x i = 2 ^ (↑(e0 + L + 2) - 1441) * (↑(v i) - ↑(sPower (62 - L) * m i) + y i)
  --> hy : ∀ i ∈ range n, |y i| ≤ ↑(c i) + ↑(m i) / 2 ^ L * 8192
  refine ⟨∑ i ∈ range n, y i, (sum_congr rfl e).trans ?_, (abs_sum_le_sum_abs ..).trans ((sum_le_sum hy).trans ?_)⟩
  --> ⊢ ∑ x ∈ range n, 2 ^ (↑(e0 + L + 2) - 1441) * (↑(v x) - ↑(sPower (62 - L) * m x) + y x) = 2 ^ (↑(e0 + L + 2) - 1441) * (… + ∑ i ∈ range n, y i)
  · simp only [← mul_sum, sum_add_distrib, sum_sub_distrib, ← Nat.cast_sum]
  --> ⊢ ∑ i ∈ range n, (↑(c i) + ↑(m i) / 2 ^ L * 8192) ≤ ↑count + ↑(∑ i ∈ range n, m i) / 2 ^ L * 8192
  · rwa [sum_add_distrib, ← sum_mul, ← sum_div, ← Nat.cast_sum, ← Nat.cast_sum, add_le_add_iff_right, Nat.cast_le]

def Rounded (x : ℝ) (v : ℕ) : Prop := sError v < 1086 → |sNum (min v full) - x| ≤ 2 ^ (sError v - 507 : ℤ)

variable [Spec]

theorem sTwo_spec (e : ℕ) : sTwo e = 2 ^ (e - 523 : ℤ) := (sTwo_eq e).trans (zpow_natCast_sub_natCast₀ two_ne_zero e 523).symm

theorem sTwo_add (e n : ℕ) : sTwo (e + n) = sTwo e * 2 ^ n := by rw [sTwo_eq, sTwo_eq, pow_add, mul_div_right_comm]

theorem sNum_spec (v : ℕ) : sNum v = (-1) ^ (v / 1024) * 2 ^ ((v % 1024 : ℕ) - 523 : ℤ) * v := by
  rw [sNum_eq, sTwo_spec, mul_right_comm, neg_one_pow_eq_ite, ite_mul (Even _), one_mul, neg_one_mul, if_congr Nat.even_iff rfl rfl]

theorem of_same (ok : sSame v n = 1) (hx : Val x v) : Close x n ∧ (n = 0 → x = 0) := by
  obtain ⟨h, rfl⟩ | ⟨hn, h, k⟩ := of_check (sSame_eq v n) ok
  --> h : v < 2048;  ok : sSame v 0 = 1  ⊢ Close x 0 ∧ (0 = 0 → x = 0)
  · exact ⟨⟨Nat.zero_le _, 0, (hx.zero h).trans (mul_zero _).symm, by norm_num⟩, fun _ => hx.zero h⟩
  --> hn : n ≤ 18446744073709551615;  h : n / 2048 = v / 2048 * sPower (v % 1024 - n % 1024)
  --> k : n % 2048 + (v % 1024 - n % 1024) = v % 2048
  have l : v / 1024 % 2 = n / 1024 % 2 ∧ ((v % 1024 : ℕ) - 512 : ℤ) = (n % 1024 : ℕ) - 523 + (v % 1024 - n % 1024 + 11 : ℕ) := by clear h hn; omega
  rw [sPower_eq] at h
  --> h : n / 2048 = v / 2048 * 2 ^ (v % 1024 - n % 1024)
  have e : flt v = (-1) ^ (n / 1024) * 2 ^ ((n % 1024 : ℕ) - 523 : ℤ) * (n / 2048 * 2048 : ℕ) := by
    rw [flt, neg_one_pow_eq_pow_mod_two, l.1, ← neg_one_pow_eq_pow_mod_two, l.2, zpow_add₀ two_ne_zero, zpow_natCast, h, Nat.cast_mul, Nat.cast_mul, Nat.cast_pow]
    --> ⊢ (-1) ^ (n / 1024) * ↑(v / 2048) * (2 ^ (↑(n % 1024) - 523) * 2 ^ (v % 1024 - n % 1024 + 11)) = … * (↑(v / 2048) * ↑2 ^ (v % 1024 - n % 1024) * ↑2048)
    ring
  have u := n.div_mul_le_self 2048
  --> u : n / 2048 * 2048 ≤ n
  refine ⟨near_of (y := (n / 2048 * 2048 : ℕ)) (ε := (n / 2048 * 2048 : ℕ) / 2 ^ 52) hn (le_of_le_of_eq (e ▸ hx : _ ≤ |flt v| / 2 ^ 52) ?_) ?_, fun e => hx.zero ?_⟩
  --> ⊢ |flt v| / 2 ^ 52 = 2 ^ (↑(n % 1024) - 523) * (↑(n / 2048 * 2048) / 2 ^ 52)
  · rw [e, mul_assoc, abs_sign_mul, abs_of_nonneg (by positivity), mul_div_assoc]
  --> ⊢ ↑(n / 2048 * 2048) / 2 ^ 52 + |↑(n / 2048 * 2048) - ↑n| ≤ 8192
  · rw [abs_of_nonpos (sub_nonpos.2 (Nat.cast_le.2 u))]
    --> ⊢ ↑(n / 2048 * 2048) / 2 ^ 52 + -(↑(n / 2048 * 2048) - ↑n) ≤ 8192
    linear_combination (Nat.mono_cast (α := ℝ) (u.trans hn)) / 2 ^ 52 + (Nat.mono_cast (α := ℝ) (Nat.lt_div_mul_add (a := n) (b := 2048) (by decide)).le).trans_eq (Nat.cast_add ..)
  --> e : n = 0  ⊢ v < 2048
  · exact Nat.lt_of_div_eq_zero (by decide) (eq_zero_of_ne_zero_of_mul_right_eq_zero (Nat.two_pow_pos _).ne' (h.symm.trans (congrArg (· / 2048) e)))

theorem val_entry (b q c : ℕ) (ha : a < 255) : Val (dag.entry b a q c) (if c < sCols (sSheet b q) then sEntry (sSheet b q) a c else 0) := by
  have zero (h : sSheet b q = 0) (k : dag.entry b a q c = 0) : Val (dag.entry b a q c) (if c < sCols (sSheet b q) then sEntry (sSheet b q) a c else 0) := by
    rw [h, k, show sCols 0 = 0 from sCols_eq 0]; /-> ⊢ Val 0 (if c < 0 then sEntry 0 a c else 0) -/ exact val_zero
  match b, q with
  --> zero : sSheet 0 q = 0 → dag.entry 0 a q c = 0 → Val (dag.entry 0 a q c) (if c < sCols (sSheet 0 q) then sEntry (sSheet 0 q) a c else 0)
  --> ⊢ Val (dag.entry 0 a q c) (if c < sCols (sSheet 0 q) then sEntry (sSheet 0 q) a c else 0)
  | 0, q => exact zero (sSheet_eq ..) rfl
  --> zero : sSheet 1 (q + 1) = 0 → dag.entry 1 a (q + 1) c = 0 → Val (dag.entry 1 a (q + 1) c) (if c < sCols (sSheet 1 (q + 1)) then sEntry (sSheet 1 (q + 1)) a c else 0)
  --> ⊢ Val (dag.entry 1 a (q + 1) c) (if c < sCols (sSheet 1 (q + 1)) then sEntry (sSheet 1 (q + 1)) a c else 0)
  | 1, q + 1 => exact zero ((sSheet_eq ..).trans (Nat.sub_eq_zero_of_le q.succ_pos)) (if_neg (nomatch ·.2))
  | 1, 0 =>
    --> zero : sSheet 1 0 = 0 → dag.entry 1 a 0 c = 0 → Val (dag.entry 1 a 0 c) (if c < sCols (sSheet 1 0) then sEntry (sSheet 1 0) a c else 0)
    --> ⊢ Val (dag.entry 1 a 0 c) (if c < sCols (sSheet 1 0) then sEntry (sSheet 1 0) a c else 0)
    rw [show sSheet 1 0 = 1 from sSheet_eq .., show sCols 1 = 255 from sCols_eq 1, sEntry_eq, if_pos Nat.one_lt_two]
    --> ⊢ Val (dag.entry 1 a 0 c) (if c < 255 then if a = c then 2560 else 0 else 0)
    exact val_ite ⟨fun h => ⟨h.1 ▸ ha, h.1⟩, fun h => ⟨h.2, rfl⟩⟩ (val_of_eq (by norm_num [flt]))
  | b + 2, q =>
    --> zero : sSheet (b + 2) q = 0 → dag.entry (b + 2) a q c = 0 → Val (dag.entry (b + 2) a q c) (if c < sCols (sSheet (b + 2) q) then sEntry (sSheet (b + 2) q) a c else 0)
    --> ⊢ Val (dag.entry (b + 2) a q c) (if c < sCols (sSheet (b + 2) q) then sEntry (sSheet (b + 2) q) a c else 0)
    by_cases h : dag.zsl b + q < dag.zsl (b + 1)
    --> h : dag.zsl b + q < dag.zsl (b + 1)
    · rw [show sSheet (b + 2) q = dag.zsl b + q + 2 from (sSheet_eq ..).trans (if_pos h)]
      --> ⊢ Val (dag.entry (b + 2) a q c) (if c < sCols (dag.zsl b + q + 2) then sEntry (dag.zsl b + q + 2) a c else 0)
      simp only [sCols_eq, sEntry_eq, sLen_eq, if_neg (Nat.not_lt.2 (Nat.le_add_left 2 _)), Nat.add_sub_cancel, Nat.add_succ_sub_one]
      --> ⊢ Val (dag.entry (b + 2) a q c) (if c < dag.zcol (dag.zsl b + q + 1) - dag.zcol (dag.zsl b + q) then if a < dag.zoff (dag.zcol (dag.zsl b + q) + c + 1) - dag.zoff (dag.zcol (dag.zsl b + q) + c) then fval (dag.zoff (dag.zcol (dag.zsl b + q) + c) + a) else 0 else 0)
      exact val_ite (by simp only [h, Nat.lt_sub_iff_add_lt', true_and]) (val_near ..)
    --> h : ¬dag.zsl b + q < dag.zsl (b + 1)
    · exact zero ((sSheet_eq ..).trans (if_neg h)) (if_neg (h ·.1))

theorem of_sheet (h : t < sSheets) (a : ℕ) : sRow t a / 256 % 256 + sRow t a % 256 ≤ 255 ∧ ∀ c, sSame (if c < sCols t then sEntry t a c else 0)
    (if sRow t a / 256 % 256 ≤ c ∧ c < sRow t a / 256 % 256 + sRow t a % 256 then sU (sRow t a / 65536 + (c - sRow t a / 256 % 256)) else 0) = 1 := by
  obtain ⟨wide, len, ok⟩ := of_check (sOkSheet_eq t) (asserted.1 t h)
  --> wide : sCols t ≤ 255;  len : ∀ c < sCols t, sLen t c ≤ sFirst (t + 1) - sFirst t
  --> ok : ∀ a < sFirst (t + 1) - sFirst t, sOkRow t a = 1
  by_cases ha : a < sFirst (t + 1) - sFirst t
  --> ha : a < sFirst (t + 1) - sFirst t
  · obtain ⟨h, k⟩ := of_check (sOkRow_eq t a) (ok a ha)
    --> h : sRow t a / 256 % 256 + sRow t a % 256 ≤ sCols t
    --> k : ∀ c < sCols t, sSame (sEntry t a c) (if sRow t a / 256 % 256 ≤ c ∧ c < sRow t a / 256 % 256 + sRow t a % 256 then sU (sRow t a / 65536 + (c - sRow t a / 256 % 256)) else 0) = 1
    refine ⟨h.trans wide, fun c => if hc : c < sCols t then if_pos hc ▸ k c hc else ?_⟩
    --> c : ℕ;  hc : ¬c < sCols t
    rw [if_neg hc, if_neg fun l => hc (l.2.trans_le h)]
    --> ⊢ sSame 0 0 = 1
    exact sSame_eq 0 0
  --> ha : ¬a < sFirst (t + 1) - sFirst t
  rw [sRow_eq, if_neg (mt Nat.lt_sub_iff_add_lt'.2 ha)]
  --> ⊢ 0 / 256 % 256 + 0 % 256 ≤ 255 ∧ ∀ (c : ℕ), sSame … (if 0 / 256 % 256 ≤ c ∧ c < 0 / 256 % 256 + 0 % 256 then sU (0 / 65536 + (c - 0 / 256 % 256)) else 0) = 1
  refine ⟨by decide, fun c => .trans (congrArg₂ sSame (ite_eq_right_iff.2 fun hc => ?_) (if_neg (nomatch ·.2))) (sSame_eq 0 0)⟩
  --> c : ℕ;  hc : c < sCols t  ⊢ sEntry t a c = 0
  have l : ¬a < sLen t c := fun l => ha (l.trans_le (len c hc))
  rw [sEntry_eq, if_neg l]
  --> ⊢ (if t < 2 then if a = c then 2560 else 0 else 0) = 0
  exact ite_eq_right_iff.2 fun k => if_neg fun e => l (by rw [sLen_eq, if_pos k, e]; /-> k : t < 2;  e : a = c  ⊢ c < c + 1 -/ exact c.lt_succ_self)

theorem of_row {b q : ℕ} (h : sSheet b q < sSheets) (ha : a < 255) (e : sRow (sSheet b q) a = v) : v / 256 % 256 + v % 256 ≤ 255 ∧
    (∀ c < v % 256, Close (dag.entry b a q (v / 256 % 256 + c)) (sU (v / 65536 + c))) ∧
    ∀ c, ¬(v / 256 % 256 ≤ c ∧ c < v / 256 % 256 + v % 256) → dag.entry b a q c = 0 := by
  obtain ⟨h, k⟩ := e ▸ of_sheet h a
  --> h : v / 256 % 256 + v % 256 ≤ 255
  --> k : ∀ (c : ℕ), sSame (if c < sCols (sSheet b q) then sEntry (sSheet b q) a c else 0) (if v / 256 % 256 ≤ c ∧ c < v / 256 % 256 + v % 256 then sU (v / 65536 + (c - v / 256 % 256)) else 0) = 1
  replace k c := of_same (k c) (val_entry b q c ha)
  --> k : ∀ (c : ℕ), Close (dag.entry b a q c) … ∧ ((if v / 256 % 256 ≤ c ∧ c < v / 256 % 256 + v % 256 then sU (v / 65536 + (c - v / 256 % 256)) else 0) = 0 → dag.entry b a q c = 0)
  refine ⟨h, fun c hc => ?_, fun c hc => (k c).2 (if_neg hc)⟩
  --> c : ℕ;  hc : c < v % 256  ⊢ Close (dag.entry b a q (v / 256 % 256 + c)) (sU (v / 65536 + c))
  have l := (k (v / 256 % 256 + c)).1
  --> l : Close (dag.entry b a q (v / 256 % 256 + c)) (if v / 256 % 256 ≤ v / 256 % 256 + c ∧ v / 256 % 256 + c < v / 256 % 256 + v % 256 then sU (v / 65536 + (v / 256 % 256 + c - v / 256 % 256)) else 0)
  rwa [if_pos ⟨Nat.le_add_right .., Nat.add_lt_add_left hc _⟩, Nat.add_sub_cancel_left] at l

theorem Near.sums {e : ℕ} (h : Near x s (e - 1441) m (8192 + 12288 + 12288)) (ht : t = if e0 + L + 2 - e < 64 then m / sPower (e0 + L + 2 - e) else 0) :
    Sums e0 L x 1 (sPower (62 - L) * sPower (e - e0) + t - s % 2 * 2 * t) (sPower (e - e0)) := fun hL => by
  --> ⊢ ∃ y, x = 2 ^ (↑(e0 + L + 2) - 1441) * (↑(sPower (62 - L) * sPower (e - e0) + t - s % 2 * 2 * t) - ↑(sPower (62 - L) * sPower (e - e0)) + y) ∧ |y| ≤ ↑1 + ↑(sPower (e - e0)) / 2 ^ L * 8192
  obtain ⟨hm, y, rfl, hy⟩ := h
  --> hm : m ≤ 18446744073709551615;  y : ℝ;  hy : |y - ↑m| ≤ 8192 + 12288 + 12288
  --> ⊢ ∃ y_1, (-1) ^ s * 2 ^ (↑e - 1441) * y = 2 ^ (↑(e0 + L + 2) - 1441) * (… + y_1) ∧ |y_1| ≤ …
  simp only [sPower_eq] at hL ht ⊢
  --> hL : 2 ^ (e - e0) ≤ 2 ^ L;  ht : t = if e0 + L + 2 - e < 64 then m / 2 ^ (e0 + L + 2 - e) else 0
  --> ⊢ ∃ y_1, (-1) ^ s * 2 ^ (↑e - 1441) * y = 2 ^ (↑(e0 + L + 2) - 1441) * (↑(2 ^ (62 - L) * 2 ^ (e - e0) + t - s % 2 * 2 * t) - ↑(2 ^ (62 - L) * 2 ^ (e - e0)) + y_1) ∧ |y_1| ≤ ↑1 + ↑(2 ^ (e - e0)) / 2 ^ L * 8192
  replace hL := (Nat.pow_le_pow_iff_right Nat.one_lt_two).1 hL
  --> hL : e - e0 ≤ L
  have l : ((e0 + L + 2 : ℕ) - 1441 : ℤ) = e - 1441 + (e0 + L + 2 - e : ℕ) ∧ L + 2 ≤ e - e0 + (e0 + L + 2 - e) := by clear ht hm; omega
  generalize e0 + L + 2 - e = n at l ht
  --> n : ℕ;  l : ↑(e0 + L + 2) - 1441 = ↑e - 1441 + ↑n ∧ L + 2 ≤ e - e0 + n
  --> ht : t = if n < 64 then m / 2 ^ n else 0
  have lt {n : ℕ} (h : 64 ≤ n) : m < 2 ^ n := (Nat.lt_succ_of_le hm).trans_le (Nat.pow_le_pow_right two_pos h)
  replace ht : t = m / 2 ^ n := ht.trans (ite_eq_left_iff.2 fun h => (Nat.div_eq_of_lt (lt (not_lt.1 h))).symm)
  have mid : t ≤ 2 ^ (62 - L) * 2 ^ (e - e0) := ht ▸ Nat.div_le_of_le_mul (by rw [← pow_add, ← pow_add]; /-> ⊢ m ≤ 2 ^ (n + (62 - L + (e - e0))) -/ exact (lt (by have := l.2; clear * - this; omega)).le)
  have sum {n : ℕ} (h : t ≤ n) : (n + t - s % 2 * 2 * t : ℕ) - n = (-1 : ℝ) ^ s * t := by
    rw [neg_one_pow_eq_pow_mod_two]
    --> ⊢ ↑(n + t - s % 2 * 2 * t) - ↑n = (-1) ^ (s % 2) * ↑t
    obtain k | k := s.mod_two_eq_zero_or_one <;> rw [k, Nat.cast_sub (by clear * - h; omega)] <;> push_cast <;> ring
  have p : (0 : ℝ) < 2 ^ n := pow_pos two_pos n
  refine ⟨(-1) ^ s * ((m % 2 ^ n : ℕ) / 2 ^ n + (y - m) / 2 ^ n), ?_, (abs_sign_mul ..).trans_le ((abs_add_le ..).trans (add_le_add ?_ ?_))⟩
  --> ⊢ (-1) ^ s * 2 ^ (↑e - 1441) * y = 2 ^ (↑(e0 + L + 2) - 1441) * (… + (-1) ^ s * (↑(m % 2 ^ n) / 2 ^ n + (y - ↑m) / 2 ^ n))
  · have k : (m : ℝ) = 2 ^ n * t + (m % 2 ^ n : ℕ) := mod_cast ht ▸ (m.div_add_mod _).symm
    rw [sum mid, l.1, zpow_add₀ two_ne_zero, zpow_natCast, k]
    --> ⊢ (-1) ^ s * 2 ^ (↑e - 1441) * y = 2 ^ (↑e - 1441) * 2 ^ n * ((-1) ^ s * ↑t + (-1) ^ s * (↑(m % 2 ^ n) / 2 ^ n + (y - (2 ^ n * ↑t + ↑(m % 2 ^ n))) / 2 ^ n))
    linear_combination (-1) ^ s * 2 ^ (e - 1441 : ℤ) * (2 ^ n * t - y) * mul_inv_cancel₀ p.ne'
  --> ⊢ |↑(m % 2 ^ n) / 2 ^ n| ≤ ↑1
  · rw [abs_div, Nat.abs_cast, abs_of_pos p, Nat.cast_one, div_le_one p]
    --> ⊢ ↑(m % 2 ^ n) ≤ 2 ^ n
    exact mod_cast (m.mod_lt n.two_pow_pos).le
  --> ⊢ |(y - ↑m) / 2 ^ n| ≤ ↑(2 ^ (e - e0)) / 2 ^ L * 8192
  · rw [abs_div, abs_of_pos p, div_mul_eq_mul_div, div_le_div_iff₀ p (pow_pos two_pos L), Nat.cast_pow]
    --> ⊢ |y - ↑m| * 2 ^ L ≤ ↑2 ^ (e - e0) * 8192 * 2 ^ n
    linear_combination 2 ^ L * hy + 8192 * pow_le_pow_right₀ (M₀ := ℝ) one_le_two l.2

theorem rounded_of (a b top : ℕ) (hy : |y| ≤ 32768) : Rounded (2 ^ (top - 1441 : ℤ) * (a - b + y)) (sRound a b top) := by
  rw [sRound_eq]
  --> ⊢ Rounded (2 ^ (↑top - 1441) * (↑a - ↑b + y)) (let v := sPack a b top; let m := (a - b + (b - a)) * sPower (v / 2048 % 64); if v ≤ 18446744073709551615 ∧ v / 131072 = m / 131072 ∧ v / 1024 % 2 = min 1 (b - a) ∧ sError v + 918 = top ∧ 2 ≤ v / 2048 % 64 then v else 131071)
  dsimp only
  --> ⊢ Rounded (2 ^ (↑top - 1441) * (↑a - ↑b + y)) (if sPack a b top ≤ 18446744073709551615 ∧ sPack a b top / 131072 = (a - b + (b - a)) * sPower (sPack a b top / 2048 % 64) / 131072 ∧ sPack a b top / 1024 % 2 = min 1 (b - a) ∧ sError (sPack a b top) + 918 = top ∧ 2 ≤ sPack a b top / 2048 % 64 then sPack a b top else 131071)
  generalize sPack a b top = v
  --> v : ℕ
  --> ⊢ Rounded (2 ^ (↑top - 1441) * (↑a - ↑b + y)) (if v ≤ 18446744073709551615 ∧ v / 131072 = (a - b + (b - a)) * sPower (v / 2048 % 64) / 131072 ∧ v / 1024 % 2 = min 1 (b - a) ∧ sError v + 918 = top ∧ 2 ≤ v / 2048 % 64 then v else 131071)
  split_ifs with h
  swap
  --> h : ¬(v ≤ 18446744073709551615 ∧ v / 131072 = (a - b + (b - a)) * sPower (v / 2048 % 64) / 131072 ∧ v / 1024 % 2 = min 1 (b - a) ∧ sError v + 918 = top ∧ 2 ≤ v / 2048 % 64)
  --> ⊢ Rounded (2 ^ (↑top - 1441) * (↑a - ↑b + y)) 131071
  · exact fun h => (h.ne (sError_eq _)).elim
  --> h : v ≤ 18446744073709551615 ∧ v / 131072 = (a - b + (b - a)) * sPower (v / 2048 % 64) / 131072 ∧ v / 1024 % 2 = min 1 (b - a) ∧ sError v + 918 = top ∧ 2 ≤ v / 2048 % 64
  --> ⊢ Rounded (2 ^ (↑top - 1441) * (↑a - ↑b + y)) v
  obtain ⟨hv, hm, hs, rfl, hz⟩ := h
  --> hv : v ≤ 18446744073709551615;  hm : v / 131072 = (a - b + (b - a)) * sPower (v / 2048 % 64) / 131072
  --> hs : v / 1024 % 2 = min 1 (b - a);  hz : 2 ≤ v / 2048 % 64
  --> ⊢ Rounded (2 ^ (↑(sError v + 918) - 1441) * (↑a - ↑b + y)) v
  have sign : (a - b : ℝ) = (-1) ^ (v / 1024) * (a - b + (b - a) : ℕ) := by
    rw [neg_one_pow_eq_pow_mod_two, hs]
    --> ⊢ ↑a - ↑b = (-1) ^ min 1 (b - a) * ↑(a - b + (b - a))
    obtain h | h := le_or_gt b a
    --> h : b ≤ a
    · rw [Nat.sub_eq_zero_of_le h, Nat.min_zero, add_zero, Nat.cast_sub h]; /-> ⊢ ↑a - ↑b = (-1) ^ 0 * (↑a - ↑b) -/ ring
    --> h : a < b
    · rw [Nat.sub_eq_zero_of_le h.le, min_eq_left (Nat.sub_pos_of_lt h), zero_add, Nat.cast_sub h.le]; /-> ⊢ ↑a - ↑b = (-1) ^ 1 * (↑b - ↑a) -/ ring
  have near {m n : ℕ} (h : m / 131072 = n / 131072) : (m - n : ℝ) ≤ 131072 := sub_le_iff_le_add.2 (mod_cast by clear * - h; /-> m n : ℕ;  h : m / 131072 = n / 131072  ⊢ m ≤ 131072 + n -/ omega)
  have k := (abs_sub ..).trans (add_le_add ((abs_sign_mul (v / 1024) _).trans_le (abs_sub_le_iff.2 ⟨near hm, near hm.symm⟩))
    (abs_mul_le (abs_of_pos (pow_pos two_pos (v / 2048 % 64))).le hy))
  --> k : |(-1) ^ (v / 1024) * (↑v - ↑((a - b + (b - a)) * sPower (v / 2048 % 64))) - 2 ^ (v / 2048 % 64) * y| ≤ 131072 + 2 ^ (v / 2048 % 64) * 32768
  have p : (0 : ℝ) < 2 ^ ((v % 1024 : ℕ) - 523 : ℤ) := zpow_pos two_pos _
  have e : ((sError v + 918 : ℕ) - 1441 : ℤ) = (v % 1024 : ℕ) - 523 + (v / 2048 % 64 : ℕ) ∧ (sError v - 507 : ℤ) = (v % 1024 : ℕ) - 523 + (v / 2048 % 64 + 16 : ℕ) := by
    simp only [sError_eq, Nat.cast_add]; /-> ⊢ ↑(v % 1024) + ↑(v / 2048 % 64) + ↑918 - 1441 = … ∧ ↑(v % 1024) + ↑(v / 2048 % 64) - 507 = ↑(v % 1024) - 523 + (↑(v / 2048 % 64) + ↑16) -/ constructor <;> ring
  intro _
  --> a✝ : sError v < 1086
  --> ⊢ |sNum (min v 18446744073709551615) - 2 ^ (↑(sError v + 918) - 1441) * (↑a - ↑b + y)| ≤ 2 ^ (↑(sError v) - 507)
  simp only [min_eq_left hv, sNum_spec, sign, e, zpow_add₀ (two_ne_zero' ℝ), zpow_natCast]
  --> ⊢ |(-1) ^ (v / 1024) * 2 ^ (↑(v % 1024) - 523) * ↑v - 2 ^ (↑(v % 1024) - 523) * 2 ^ (v / 2048 % 64) * ((-1) ^ (v / 1024) * ↑(a - b + (b - a)) + y)| ≤ 2 ^ (↑(v % 1024) - 523) * 2 ^ (v / 2048 % 64 + 16)
  refine (congrArg abs ?_).trans_le (abs_mul_le (abs_of_pos p).le (k.trans ?_))
  --> ⊢ … = 2 ^ (↑(v % 1024) - 523) * ((-1) ^ (v / 1024) * (↑v - ↑((a - b + (b - a)) * sPower (v / 2048 % 64))) - 2 ^ (v / 2048 % 64) * y)
  · rw [sPower_eq, Nat.cast_mul, Nat.cast_pow]; /-> ⊢ … = 2 ^ (↑(v % 1024) - 523) * ((-1) ^ (v / 1024) * (↑v - ↑(a - b + (b - a)) * ↑2 ^ (v / 2048 % 64)) - 2 ^ (v / 2048 % 64) * y) -/ ring
  --> ⊢ 131072 + 2 ^ (v / 2048 % 64) * 32768 ≤ 2 ^ (v / 2048 % 64 + 16)
  · linear_combination 32768 * pow_le_pow_right₀ (M₀ := ℝ) one_le_two hz

theorem Sums.rounded (h : Sums e0 (sBits mass) x (32 * 256) value mass) : Rounded x (sRound value (sPower (62 - sBits mass) * mass) (e0 + sBits mass + 2)) := by
  have l : mass ≤ 2 ^ sBits mass := by
    rw [sBits_eq, sPower_eq]
    --> ⊢ mass ≤ 2 ^ if mass ≤ 2 ^ sLg mass then sLg mass else mass
    split_ifs with k
    --> k : mass ≤ 2 ^ sLg mass  ⊢ mass ≤ 2 ^ sLg mass
    exacts [k, Nat.lt_two_pow_self.le]
  obtain ⟨y, rfl, hy⟩ := h l
  --> y : ℝ;  hy : |y| ≤ ↑(32 * 256) + ↑mass / 2 ^ sBits mass * 8192
  --> h : Sums e0 (sBits mass) (2 ^ (↑(e0 + sBits mass + 2) - 1441) * (↑value - ↑(sPower (62 - sBits mass) * mass) + y)) (32 * 256) value mass
  --> ⊢ Rounded (2 ^ (↑(e0 + sBits mass + 2) - 1441) * (↑value - ↑(sPower (62 - sBits mass) * mass) + y)) …
  exact rounded_of _ _ _ (by linear_combination hy + 8192 * div_le_one_of_le₀ (show (mass : ℝ) ≤ 2 ^ sBits mass from mod_cast l) (by positivity))

variable {u e p h : ℕ} {k : ℝ} {z : Vec}

theorem pull_eq (hh : h < dag.groups (dag.src s u)) (ha : a < dag.bond) (hl : ∀ g < dag.groups s, dag.nlink s u e h g ≤ 2) :
    k * dag.pull s u e p z h a = ∑ i ∈ range (2 * dag.groups s), ∑ q ∈ range (sBand s u e p h i), ∑ c ∈ range dag.bond,
      k * sCoef s u e p h i q * dag.entry (dag.blk s u e h (i / 2) (i % 2)) a (dag.rlo (dag.rid s u e h (i / 2) (i % 2)) p + q) c * z (i / 2) c := by
  have two (n : ℕ) : ∑ _ ∈ range n, 2 = 2 * n := by rw [sum_const_nat fun _ _ => rfl, card_range, mul_comm]
  --> two : ∀ (n : ℕ), ∑ x ∈ range n, 2 = 2 * n
  rw [Engine.Dag.pull, if_pos ⟨hh, ha⟩, ← two, sum_flat, mul_sum]
  refine sum_congr rfl fun g hg => ?_
  --> g : ℕ;  hg : g ∈ range (dag.groups s)
  --> ⊢ k * ∑ c ∈ range dag.bond, dag.amp s u e p h a g c * z g c = ∑ q ∈ range 2, ∑ q_1 ∈ range (sBand s u e p h (∑ k ∈ range g, 2 + q)), ∑ c ∈ range dag.bond, k * sCoef s u e p h (∑ k ∈ range g, 2 + q) q_1 * dag.entry (dag.blk s u e h ((∑ k ∈ range g, 2 + q) / 2) ((∑ k ∈ range g, 2 + q) % 2)) a (dag.rlo (dag.rid s u e h ((∑ k ∈ range g, 2 + q) / 2) ((∑ k ∈ range g, 2 + q) % 2)) p + q_1) c * z ((∑ k ∈ range g, 2 + q) / 2) c
  replace hl := hl g (mem_range.1 hg)
  --> hl : dag.nlink s u e h g ≤ 2
  have l {i : ℕ} (h : i < 2) : (2 * g + i) / 2 = g ∧ (2 * g + i) % 2 = i := (Nat.div_mod_unique two_pos).2 ⟨add_comm .., h⟩
  rw [two, sum_window ((zero_add _).trans_le hl) fun i hi n => by rw [sBand_eq, (l hi).1, (l hi).2, if_neg fun h => n ⟨i.zero_le, Nat.lt_add_left 0 h.1⟩]; /-> i : ℕ;  hi : i < 2;  n : ¬(0 ≤ i ∧ i < 0 + dag.nlink s u e h g)  ⊢ ∑ q ∈ range 0, ∑ c ∈ range dag.bond, k * sCoef s u e p h (2 * g + i) q * dag.entry (dag.blk s u e h g i) a (dag.rlo (dag.rid s u e h g i) p + q) c * z g c = 0 -/ rfl]
  --> ⊢ … = ∑ c ∈ range (dag.nlink s u e h g), ∑ q ∈ range (sBand s u e p h (2 * g + (0 + c))), ∑ c_1 ∈ range dag.bond, k * sCoef s u e p h (2 * g + (0 + c)) q * dag.entry (dag.blk s u e h ((2 * g + (0 + c)) / 2) ((2 * g + (0 + c)) % 2)) a (dag.rlo (dag.rid s u e h ((2 * g + (0 + c)) / 2) ((2 * g + (0 + c)) % 2)) p + q) c_1 * z ((2 * g + (0 + c)) / 2) c_1
  simp only [Engine.Dag.amp, sum_mul, mul_sum, zero_add, sum_Ico_eq_sum_range]
  refine sum_comm.trans (sum_congr rfl fun i hi => sum_comm.trans ?_)
  --> i : ℕ;  hi : i ∈ range (dag.nlink s u e h g)  ⊢ (long)
  rw [mem_range] at hi
  --> hi : i < dag.nlink s u e h g  ⊢ (long)
  simp only [sBand_eq, sCoef_eq, l (hi.trans_le hl), hi, true_and]
  split_ifs with b
  --> b : 0 < dag.blk s u e h g i  ⊢ (long)
  · exact sum_congr rfl fun _ _ => sum_congr rfl fun _ _ => by simp only [mul_assoc]
  --> b : ¬0 < dag.blk s u e h g i  ⊢ (long)
  · simp only [Nat.eq_zero_of_not_pos b, Engine.Dag.entry, mul_zero, zero_mul, sum_const_zero]

theorem amplitude_spec {get w : ℕ → ℕ} {old new : ℕ} (ok : groupOk w new s u e p h k = 1) (hs : s < dag.nodes) (hh : h < dag.groups (dag.src s u))
    (ha : a < sDim (dag.src s u) h) (same : ∀ i < 64, get (new + 4 + 320 * h + i) = w (new + 4 + 320 * h + i))
    (hz : ∀ g < 17, ∀ c < 255, z g c = sNum (min (get (old + 68 + 320 * g + c)) full)) : Rounded (k * dag.pull s u e p z h a) (amplitude get old new h a) := by
  obtain ⟨dim, wide, count, links, terms⟩ := of_check rfl ok
  --> dim : w (new + 4 + 320 * h) / 32 = sDim (dag.src s u) h;  wide : w (new + 4 + 320 * h) / 32 ≤ 255
  --> count : w (new + 4 + 320 * h) % 32 = sBefore s u e p h (2 * dag.groups s)
  --> links : ∑ g ∈ range (dag.groups s), (dag.nlink s u e h g - 2) = 0
  --> terms : ∏ i ∈ range (2 * dag.groups s), ∏ q ∈ range (sBand s u e p h i), (fun i q => have n := new + 4 + 320 * h + sBefore s u e p h i + q; have k_1 := w (n + 32); if w (n + 1) = sTerm s u e p h i q ∧ w (n + 1) / 32 < sSheets ∧ k_1 ≤ 18446744073709551615 ∧ |k * sCoef s u e p h i q - sNum k_1| ≤ sTwo (k_1 % 1024 + 13) then 1 else 0) i q = 1
  have bond := asserted.2.2.2.1
  --> bond : 255 ≤ dag.bond
  replace ha := ha.trans_le (dim ▸ wide)
  --> ha : a < 255
  refine Sums.rounded ?_
  generalize new + 4 + 320 * h = base at count terms same ⊢
  --> base : ℕ;  count : w base % 32 = sBefore s u e p h (2 * dag.groups s)
  --> terms : ∏ i ∈ range (2 * dag.groups s), ∏ q ∈ range (sBand s u e p h i), (fun i q => have n := base + sBefore s u e p h i + q; …) i q = 1
  --> same : ∀ i < 64, get (base + i) = w (base + i)  ⊢ (long)
  rw [sBefore_eq] at count
  --> count : w base % 32 = ∑ k ∈ range (2 * dag.groups s), sBand s u e p h k  ⊢ (long)
  have few := count ▸ Nat.mod_lt _ (Nat.succ_pos 31)
  --> few : ∑ k ∈ range (2 * dag.groups s), sBand s u e p h k < Nat.succ 31  ⊢ (long)
  rw [pull_eq hh (ha.trans_le bond) fun g hg => Nat.le_of_sub_eq_zero (sum_eq_zero_iff.1 links g (mem_range.2 hg))]
  generalize sBits _ = L
  --> L : ℕ  ⊢ (long)
  rw [show get base = w base from same 0 (by decide), count, sum_flat, sum_flat]
  refine .sum (fun i hi => .sum (c := fun _ => 256) (fun q hq => ?_) le_rfl) ?_
  swap
  --> ⊢ ∑ i ∈ range (2 * dag.groups s), ∑ i ∈ range (sBand s u e p h i), 256 ≤ 32 * 256
  · rw [← sum_flat _ fun _ => 256, sum_const_nat fun _ _ => rfl, card_range]
    --> ⊢ (∑ i ∈ range (2 * dag.groups s), sBand s u e p h i) * 256 ≤ 32 * 256
    exact Nat.mul_le_mul_right _ few.le
  --> i : ℕ;  hi : i < 2 * dag.groups s;  q : ℕ;  hq : q < sBand s u e p h i  ⊢ (long)
  obtain ⟨term, sheet, small, coef⟩ := of_check rfl (of_prod (of_prod terms hi) hq :)
  --> term : w (base + sBefore s u e p h i + q + 1) = sTerm s u e p h i q
  --> sheet : w (base + sBefore s u e p h i + q + 1) / 32 < sSheets
  --> small : w (base + sBefore s u e p h i + q + 32) ≤ 18446744073709551615
  --> coef : |k * sCoef s u e p h i q - sNum (w (base + sBefore s u e p h i + q + 32))| ≤ sTwo (w (base + sBefore s u e p h i + q + 32) % 1024 + 13)
  --> ⊢ (long)
  have hn := (sum_range_succ ..).ge.trans (sum_le_sum_of_subset (f := sBand s u e p h) (range_mono hi))
  --> hn : ∑ x ∈ range i, sBand s u e p h x + sBand s u e p h i ≤ ∑ x ∈ range (2 * dag.groups s), sBand s u e p h x
  --> ⊢ (long)
  have hg : i / 2 < 17 := (Nat.div_lt_of_lt_mul hi).trans_le (of_node hs).1
  replace hn := Nat.lt_of_lt_of_le (Nat.add_lt_add_left hq _) (hn.trans (Nat.le_of_lt_succ few))
  --> hn : ∑ x ∈ range i, sBand s u e p h x + q < 31  ⊢ (long)
  rw [← sBefore_eq] at hn ⊢
  --> hn : sBefore s u e p h i + q < 31  ⊢ (long)
  rw [add_assoc base] at term sheet small coef
  --> term : w (base + (sBefore s u e p h i + q) + 1) = sTerm s u e p h i q
  --> sheet : w (base + (sBefore s u e p h i + q) + 1) / 32 < sSheets
  --> small : w (base + (sBefore s u e p h i + q) + 32) ≤ 18446744073709551615
  --> coef : |k * sCoef s u e p h i q - sNum (w (base + (sBefore s u e p h i + q) + 32))| ≤ sTwo (w (base + (sBefore s u e p h i + q) + 32) % 1024 + 13)
  --> ⊢ (long)
  generalize sBefore s u e p h i + q = n at *
  --> n : ℕ;  term : w (base + n + 1) = sTerm s u e p h i q;  sheet : w (base + n + 1) / 32 < sSheets
  --> small : w (base + n + 32) ≤ 18446744073709551615
  --> coef : |k * sCoef s u e p h i q - sNum (w (base + n + 32))| ≤ sTwo (w (base + n + 32) % 1024 + 13)
  --> hn : n < 31  ⊢ (long)
  replace same (j) (hj : j ≤ 33) : get (base + n + j) = w (base + n + j) := add_assoc base n j ▸ same _ (add_lt_add_of_lt_of_le hn hj)
  obtain ⟨e1, e2⟩ := (Nat.div_mod_unique (Nat.succ_pos 31)).2 ⟨(add_comm ..).trans (term.trans (sTerm_eq ..)).symm, hg.trans (by decide)⟩
  --> e1 : w (base + n + 1) / Nat.succ 31 = sSheet (dag.blk s u e h (i / 2) (i % 2)) (dag.rlo (dag.rid s u e h (i / 2) (i % 2)) p + q)
  --> e2 : w (base + n + 1) % Nat.succ 31 = i / 2  ⊢ (long)
  rw [← same _ (by decide)] at e1 e2 sheet small coef
  --> sheet : get (base + n + 1) / 32 < sSheets;  small : get (base + n + 32) ≤ 18446744073709551615
  --> coef : |k * sCoef s u e p h i q - sNum (get (base + n + 32))| ≤ sTwo (get (base + n + 32) % 1024 + 13)
  --> e1 : get (base + n + 1) / Nat.succ 31 = …;  e2 : get (base + n + 1) % Nat.succ 31 = i / 2  ⊢ (long)
  obtain ⟨inside, close, zero⟩ := of_row (e1 ▸ sheet) ha (congrArg (sRow · a) e1.symm)
  --> inside : sRow (get (base + n + 1) / Nat.succ 31) a / 256 % 256 + sRow (get (base + n + 1) / Nat.succ 31) a % 256 ≤ 255
  --> close : ∀ c < sRow (get (base + n + 1) / Nat.succ 31) a % 256, Close (dag.entry (dag.blk s u e h (i / 2) (i % 2)) a (dag.rlo (dag.rid s u e h (i / 2) (i % 2)) p + q) (sRow (get (base + n + 1) / Nat.succ 31) a / 256 % 256 + c)) (sU (sRow (get (base + n + 1) / Nat.succ 31) a / 65536 + c))
  --> zero : ∀ (c : ℕ), ¬(sRow (get (base + n + 1) / Nat.succ 31) a / 256 % 256 ≤ c ∧ c < sRow (get (base + n + 1) / Nat.succ 31) a / 256 % 256 + sRow (get (base + n + 1) / Nat.succ 31) a % 256) → dag.entry (dag.blk s u e h (i / 2) (i % 2)) a (dag.rlo (dag.rid s u e h (i / 2) (i % 2)) p + q) c = 0
  --> ⊢ (long)
  rw [sum_window (inside.trans bond) fun c _ hc => by rw [zero c hc, mul_zero, zero_mul]]
  refine .sum (c := fun _ => 1) (fun c hc => ?_) (by rw [← card_eq_sum_ones, card_range]; /-> ⊢ sRow (get (base + n + 1) / Nat.succ 31) a % 256 ≤ 256 -/ exact (Nat.mod_lt _ (by decide)).le)
  --> c : ℕ;  hc : c < sRow (get (base + n + 1) / Nat.succ 31) a % 256  ⊢ (long)
  rw [sNum_spec, sTwo_add, sTwo_spec] at coef
  --> coef : |k * sCoef s u e p h i q - (-1) ^ (get (base + n + 32) / 1024) * 2 ^ (↑(get (base + n + 32) % 1024) - 523) * ↑(get (base + n + 32))| ≤ 2 ^ (↑(get (base + n + 32) % 1024) - 523) * 2 ^ 13
  --> ⊢ (long)
  have exact (v : ℕ) : Close (sNum (min v full)) (min v full) := ⟨min_le_right .., _, sNum_spec _, by rw [sub_self, abs_zero]; /-> v : ℕ  ⊢ 0 ≤ 8192 -/ positivity⟩
  have sum (a b c : ℕ) : ((a + b + c : ℕ) - 1441 : ℤ) = a - 523 + (b - 523) + 64 + (c - 523) + 64 := by push_cast; /-> ⊢ ↑a + ↑b + ↑c - 1441 = ↑a - 523 + (↑b - 523) + 64 + (↑c - 523) + 64 -/ ring
  rw [hz _ hg _ ((Nat.add_lt_add_left hc _).trans_le inside), ← add_assoc]
  nth_rw 3 [← e2]
  exact (((near_of (δ := 8192) small coef (by rw [sub_self]; norm_num)).mul (close c hc) rfl (by norm_num)).mul (exact _) (sum ..) (by norm_num)).sums rfl

end Sample.Prog

end
end

section -- Sample.Walk
/-! The mean of a trial is at most the sum over paths, so a winning bet bounds that sum from below. -/

open Finset MeasureTheory Chance

noncomputable section

namespace Sample.Prog

theorem sum_rolls {ι : Type} {S : Finset ι} (lo len : ι → ℕ) {G : ι → ℝ} {F : ℕ → ℝ} {C : ℝ} {R : ℕ} (hG : ∀ i, 0 ≤ G i)
    (h : ∀ r, C < F r → ∃ i ∈ S, r ∈ Ico (lo i) (lo i + len i) ∧ ∃ k : ℝ, k * len i ≤ R ∧ F r ≤ k * G i + C) :
    ∑ r ∈ range R, F r ≤ R * (∑ i ∈ S, G i + C) := by
  have p (i) : 0 ≤ R / len i * G i := mul_nonneg (by positivity) (hG i)
  have l (r) : F r ≤ ∑ i ∈ S with r ∈ Ico (lo i) (lo i + len i), R / len i * G i + C := by
    obtain k | k := le_or_gt (F r) C
    --> k : F r ≤ C
    · exact le_add_of_nonneg_of_le (sum_nonneg fun i _ => p i) k
    --> k : C < F r
    obtain ⟨i, hi, hr, k, hk, l⟩ := h r k
    --> i : ι;  hi : i ∈ S;  hr : r ∈ Ico (lo i) (lo i + len i);  k : ℝ;  hk : k * ↑(len i) ≤ ↑R
    --> l : F r ≤ k * G i + C
    refine l.trans (add_le_add_left (.trans ?_ (single_le_sum (fun i _ => p i) (mem_filter.2 ⟨hi, hr⟩))) _)
    --> ⊢ k * G i ≤ ↑R / ↑(len i) * G i
    exact mul_le_mul_of_nonneg_right ((le_div_iff₀ (Nat.cast_pos.2 (Nat.pos_of_lt_add_right (nonempty_Ico.1 ⟨r, hr⟩)))).2 hk) (hG i)
  refine (sum_le_sum fun r _ => l r).trans ?_
  --> ⊢ ∑ i ∈ range R, (∑ i ∈ S with i ∈ Ico (lo i) (lo i + len i), ↑R / ↑(len i) * G i + C) ≤ ↑R * (∑ i ∈ S, G i + C)
  simp only [sum_filter]
  --> ⊢ ∑ x ∈ range R, ((∑ a ∈ S, if x ∈ Ico (lo a) (lo a + len a) then ↑R / ↑(len a) * G a else 0) + C) ≤ ↑R * (∑ i ∈ S, G i + C)
  rw [sum_add_distrib, sum_const, card_range, nsmul_eq_mul, mul_add, add_le_add_iff_right, sum_comm, mul_sum]
  --> ⊢ (∑ y ∈ S, ∑ x ∈ range R, if x ∈ Ico (lo y) (lo y + len y) then ↑R / ↑(len y) * G y else 0) ≤ ∑ i ∈ S, ↑R * G i
  refine sum_le_sum fun i _ => (sum_ite_mem ..).trans_le ((sum_le_sum_of_subset_of_nonneg inter_subset_right fun _ _ _ => p i).trans ?_)
  --> i : ι;  x✝ : i ∈ S  ⊢ ∑ i_1 ∈ Ico (lo i) (lo i + len i), ↑R / ↑(len i) * G i ≤ ↑R * G i
  rw [sum_const, Nat.card_Ico, Nat.add_sub_cancel_left, nsmul_eq_mul]
  --> ⊢ ↑(len i) * (↑R / ↑(len i) * G i) ≤ ↑R * G i
  linear_combination mul_le_mul_of_nonneg_left (div_self_le_one (len i : ℝ)) (mul_nonneg R.cast_nonneg (hG i))

def cut (w : ℕ → ℕ) (x i : ℕ) : ℕ := if i < x then w i else 0

variable {ρ τ w v : ℕ → ℕ} {n r old new : ℕ}

theorem cut_congr (h : ∀ i < n, w i = v i) : cut w n = cut v n := funext fun i => ite_congr rfl (h i) fun _ => rfl

theorem earlier_iff : r < n ∨ r < n / 2 ∨ r < n / 4 ∨ r < n / 8 ∨ r < n / 16 ↔ r < n := by
  simp only [or_iff_left_iff_imp, or_imp, fun k => eq_true (lt_of_le_of_lt' (c := r) (n.div_le_self k)), and_self]

theorem of_used {p q : Prop} [Decidable p] [Decidable q] (e : r = if p then n else if (if q then 1 else 0) = 1 then n else 0) (h : p ∨ q) : r = n :=
  e.trans (ite_eq_left_iff.2 fun k => if_pos (if_pos (h.resolve_left k)))

theorem div_mod_of_lt (q : ℕ) (h : r < n) : (q * n + r) / n = q ∧ (q * n + r) % n = r :=
  (Nat.div_mod_unique (Nat.zero_lt_of_lt h)).2 ⟨by rw [add_comm, mul_comm], h⟩

variable [Prog]

def IsWalk (ρ w : ℕ → ℕ) : Prop := ∀ x, w x = slot (cut w x) (ρ (x / 5445)) (x % 5445) (x / 5445 * 5445) (x / 5445 * 5445 - 5445) x

theorem exists_walk (ρ) : ∃ w, IsWalk ρ w :=
  ⟨_, Nat.lt_wfRel.wf.fix_eq (C := fun _ => ℕ) fun x w => slot (fun i => if h : i < x then w i h else 0) (ρ (x / 5445)) _ _ _ x⟩

theorem IsWalk.unique (hw : IsWalk ρ w) (hv : IsWalk τ v) (h : ∀ i ≤ n, ρ i = τ i) (x : ℕ) : x < n * 5445 + 5445 → w x = v x :=
  Nat.strong_induction_on x fun x ih hx => by
    --> ⊢ w x = v x
    rw [hw, hv, cut_congr fun i hi => ih i hi (hi.trans hx), h _ (Nat.le_of_lt_succ ((Nat.div_lt_iff_lt_mul (by decide)).2 (hx.trans_eq (n.succ_mul _).symm)))]

def vec (w : ℕ → ℕ) (t : ℕ) : Vec := fun g c => if g < 17 ∧ c < 255 then sNum (min (w (t + (68 + 320 * g + c))) full) else 0

def slack (b : ℕ) : ℝ := (min b sBudget : ℕ) / 2251799813685248

def worth (b : ℕ) (G : ℝ) : ℝ := (1 + slack b) * G + slack b * sTwo (sLog + 11) ^ 2

def potential (w : ℕ → ℕ) (t : ℕ) : ℝ := if 0 < w (t + 5444) then worth (w (t + 5444)) (gained (w (t + 2)) (w (t + 3)) (vec w t)) else 0

theorem slack_nonneg (b) : 0 ≤ slack b := div_nonneg (Nat.cast_nonneg _) (Nat.ofNat_nonneg _)

omit [Prog] in
theorem place_lt {g c : ℕ} (h : g < 17 ∧ c < 255) : 68 + 320 * g + c < 5443 :=
  Nat.add_lt_add_of_le_of_lt (Nat.add_le_add_left (Nat.mul_le_mul_left 320 (Nat.le_of_lt_succ h.1)) 68) h.2

theorem state_congr (h : ∀ i < n + 5445, w i = v i) : reward w n = reward v n ∧ potential w n = potential v n := by
  replace h (i) (hi : i < 5445) := h _ (Nat.add_lt_add_left hi n)
  --> h : ∀ i < 5445, w (n + i) = v (n + i)
  have e : vec w n = vec v n := funext₂ fun g c => ite_congr rfl (fun k => by rw [h _ (Nat.lt_add_right 2 (place_lt k))]) fun _ => rfl
  rw [reward, reward, potential, potential, e, h 2, h 3, h 68, h 5444]
  · exact ⟨rfl, rfl⟩
  --> ⊢ 5444 < 5445
  all_goals decide

variable [Spec]

theorem of_scan {size k i} (h : scan (sSum size) k r i < 140737488355328) : ∃ o < size k i, size k i < 4294967296 ∧
    scan (sSum size) k r i = i * 4294967296 + (if k = 0 then o else size k i) ∧ r = ∑ j ∈ range i, size k j + o := by
  have step (n) : sSum size k r (n + 1) = if sSum size k r n ≤ r then sSum size k r n + size k n else sSum size k r n :=
    (sSum_eq ..).trans (if_congr (and_iff_right n.succ_pos) rfl rfl)
  have sum (n) : sSum size k r n ≤ r → sSum size k r n = ∑ j ∈ range n, size k j := by
    induction n with
    --> ⊢ sSum size k r 0 ≤ r → sSum size k r 0 = ∑ j ∈ range 0, size k j
    | zero => exact fun _ => sSum_eq ..
    | succ n ih =>
      --> ih : sSum size k r n ≤ r → sSum size k r n = ∑ j ∈ range n, size k j
      --> ⊢ sSum size k r (n + 1) ≤ r → sSum size k r (n + 1) = ∑ j ∈ range (n + 1), size k j
      rw [step, sum_range_succ]
      --> ⊢ (if sSum size k r n ≤ r then sSum size k r n + size k n else sSum size k r n) ≤ r → (if sSum size k r n ≤ r then sSum size k r n + size k n else sSum size k r n) = ∑ x ∈ range n, size k x + size k n
      split_ifs with l
      --> l : sSum size k r n ≤ r
      --> ⊢ sSum size k r n + size k n ≤ r → sSum size k r n + size k n = ∑ x ∈ range n, size k x + size k n
      exacts [fun _ => ih l ▸ rfl, l.elim]
  unfold scan at h ⊢
  --> h : (if r < sSum size k r i ∨ sSum size k r (i + 1) ≤ r ∨ 4294967296 ≤ sSum size k r (i + 1) then 140737488355328 else i * 4294967296 + ((if k = 0 then r else sSum size k r (i + 1)) - sSum size k r i)) < 140737488355328
  --> ⊢ ∃ o < size k i, size k i < 4294967296 ∧ ((if r < sSum size k r i ∨ sSum size k r (i + 1) ≤ r ∨ 4294967296 ≤ sSum size k r (i + 1) then 140737488355328 else i * 4294967296 + ((if k = 0 then r else sSum size k r (i + 1)) - sSum size k r i)) = …) ∧ r = ∑ j ∈ range i, size k j + o
  replace h := (ite_ne_left_iff.1 h.ne).1
  --> h : ¬(r < sSum size k r i ∨ sSum size k r (i + 1) ≤ r ∨ 4294967296 ≤ sSum size k r (i + 1))
  rw [if_neg h]
  --> ⊢ ∃ o < size k i, size k i < 4294967296 ∧ (… = …) ∧ r = ∑ j ∈ range i, size k j + o
  simp only [not_or, not_lt, not_le] at h
  --> h : sSum size k r i ≤ r ∧ r < sSum size k r (i + 1) ∧ sSum size k r (i + 1) < 4294967296
  rw [step, if_pos h.1] at h ⊢
  --> h : sSum size k r i ≤ r ∧ r < sSum size k r i + size k i ∧ sSum size k r i + size k i < 4294967296
  --> ⊢ ∃ o < size k i, size k i < 4294967296 ∧ (i * 4294967296 + ((if k = 0 then r else sSum size k r i + size k i) - sSum size k r i) = …) ∧ r = ∑ j ∈ range i, size k j + o
  exact ⟨_, Nat.sub_lt_left_of_lt_add h.1 h.2.1, Nat.lt_of_add_left_lt h.2.2, by rw [ite_sub, Nat.add_sub_cancel_left], by rw [← sum i h.1, Nat.add_sub_cancel' h.1]⟩

theorem exists_intervals (last) : ∃ lo len : ℕ → ℕ, ∀ r, sPick r last 0 ≠ 0 → ∀ i, i = sPick r last 0 / 4294967296 →
    r ∈ Ico (lo i) (lo i + len i) ∧ sPick r last 0 % 4294967296 = len i := by
  obtain ⟨size, e⟩ := sPick_eq last
  --> size : ℕ → ℕ → ℕ
  --> e : ∀ (r : ℕ), ∃ i j, sPick r last 0 = scanAgain (sSum size) (scan (sSum size) 0 r i) j
  refine ⟨fun n => ∑ j ∈ range (n / 32768), size 0 j + ∑ j ∈ range (n % 32768), size (n / 32768 + 1) j, fun n => size (n / 32768 + 1) (n % 32768), fun r => ?_⟩
  --> r : ℕ
  --> ⊢ sPick r last 0 ≠ 0 → ∀ (i : ℕ), i = sPick r last 0 / 4294967296 → r ∈ Ico ((fun n => ∑ j ∈ range (n / 32768), size 0 j + ∑ j ∈ range (n % 32768), size (n / 32768 + 1) j) i) ((fun n => ∑ j ∈ range (n / 32768), size 0 j + ∑ j ∈ range (n % 32768), size (n / 32768 + 1) j) i + (fun n => size (n / 32768 + 1) (n % 32768)) i) ∧ sPick r last 0 % 4294967296 = (fun n => size (n / 32768 + 1) (n % 32768)) i
  obtain ⟨i, j, e⟩ := e r
  --> i j : ℕ;  e : sPick r last 0 = scanAgain (sSum size) (scan (sSum size) 0 r i) j
  rw [e, scanAgain]
  by_cases ha : scan (sSum size) 0 r i < 140737488355328
  swap
  --> ha : ¬scan (sSum size) 0 r i < 140737488355328  ⊢ (long)
  · rw [if_neg ha, if_neg ha]; /-> ⊢ 0 ≠ 0 → ∀ (i : ℕ), i = 0 / 4294967296 → … ∧ 0 % 4294967296 = … -/ exact absurd rfl
  --> ha : scan (sSum size) 0 r i < 140737488355328  ⊢ (long)
  obtain ⟨o, ho, small, ea, rfl⟩ := of_scan ha
  --> o : ℕ;  ho : o < size 0 i;  small : size 0 i < 4294967296
  --> e : sPick (∑ j ∈ range i, size 0 j + o) last 0 = scanAgain (sSum size) (scan (sSum size) 0 (∑ j ∈ range i, size 0 j + o) i) j
  --> ha : scan (sSum size) 0 (∑ j ∈ range i, size 0 j + o) i < 140737488355328
  --> ea : scan (sSum size) 0 (∑ j ∈ range i, size 0 j + o) i = i * 4294967296 + if 0 = 0 then o else size 0 i
  --> ⊢ (long)
  have d := div_mod_of_lt i (ho.trans small)
  --> d : (i * 4294967296 + o) / 4294967296 = i ∧ (i * 4294967296 + o) % 4294967296 = o  ⊢ (long)
  rw [if_pos ha, ea, if_pos rfl, d.1, d.2]
  intro hb
  --> hb : (if scan (sSum size) (i + 1) o j < 140737488355328 then i * 140737488355328 + scan (sSum size) (i + 1) o j else 0) ≠ 0
  --> ⊢ ∀ (i_1 : ℕ), i_1 = (if scan (sSum size) (i + 1) o j < 140737488355328 then i * 140737488355328 + scan (sSum size) (i + 1) o j else 0) / 4294967296 → ∑ j ∈ range i, size 0 j + o ∈ Ico (… i_1) (… i_1 + … i_1) ∧ (if scan (sSum size) (i + 1) o j < 140737488355328 then i * 140737488355328 + scan (sSum size) (i + 1) o j else 0) % 4294967296 = … i_1
  replace hb := (ite_ne_right_iff.1 hb).1
  --> hb : scan (sSum size) (i + 1) o j < 140737488355328
  obtain ⟨o, lt, small, eb, rfl⟩ := of_scan hb
  --> lt : o < size (i + 1) j;  small : size (i + 1) j < 4294967296
  --> ho : ∑ j ∈ range j, size (i + 1) j + o < size 0 i
  --> e : sPick (∑ j ∈ range i, size 0 j + (∑ j ∈ range j, size (i + 1) j + o)) last 0 = scanAgain (sSum size) (scan (sSum size) 0 (∑ j ∈ range i, size 0 j + (∑ j ∈ range j, size (i + 1) j + o)) i) j
  --> ha : scan (sSum size) 0 (∑ j ∈ range i, size 0 j + (∑ j ∈ range j, size (i + 1) j + o)) i < 140737488355328
  --> ea : scan (sSum size) 0 (∑ j ∈ range i, size 0 j + (∑ j ∈ range j, size (i + 1) j + o)) i = i * 4294967296 + if 0 = 0 then ∑ j ∈ range j, size (i + 1) j + o else size 0 i
  --> d : (i * 4294967296 + (∑ j ∈ range j, size (i + 1) j + o)) / 4294967296 = i ∧ (i * 4294967296 + (∑ j ∈ range j, size (i + 1) j + o)) % 4294967296 = ∑ j ∈ range j, size (i + 1) j + o
  --> hb : scan (sSum size) (i + 1) (∑ j ∈ range j, size (i + 1) j + o) j < 140737488355328
  --> eb : scan (sSum size) (i + 1) (∑ j ∈ range j, size (i + 1) j + o) j = j * 4294967296 + if i + 1 = 0 then o else size (i + 1) j
  --> ⊢ (long)
  have d := div_mod_of_lt (i * 32768 + j) small
  --> d : ((i * 32768 + j) * 4294967296 + size (i + 1) j) / 4294967296 = i * 32768 + j ∧ ((i * 32768 + j) * 4294967296 + size (i + 1) j) % 4294967296 = size (i + 1) j
  --> ⊢ (long)
  rw [add_mul, mul_assoc, add_assoc, show 32768 * 4294967296 = 140737488355328 from rfl] at d
  --> d : (i * 140737488355328 + (j * 4294967296 + size (i + 1) j)) / 4294967296 = i * 32768 + j ∧ (i * 140737488355328 + (j * 4294967296 + size (i + 1) j)) % 4294967296 = size (i + 1) j
  --> ⊢ (long)
  rw [if_pos hb, eb, if_neg i.succ_ne_zero, d.1, d.2]
  --> ⊢ ∀ (i_1 : ℕ), i_1 = i * 32768 + j → ∑ j ∈ range i, size 0 j + (∑ j ∈ range j, size (i + 1) j + o) ∈ … ∧ size (i + 1) j = …
  rintro _ rfl
  --> ⊢ … ∈ Ico (… (i * 32768 + j)) (… (i * 32768 + j) + … (i * 32768 + j)) ∧ size (i + 1) j = … (i * 32768 + j)
  have hj : j < 32768 := Nat.lt_of_mul_lt_mul_right (Nat.lt_of_add_right_lt (eb.symm.trans_lt hb))
  simp only [div_mod_of_lt i hj, ← add_assoc, and_true]
  --> ⊢ ∑ x ∈ range i, size 0 x + ∑ x ∈ range j, size (i + 1) x + o ∈ Ico (∑ x ∈ range i, size 0 x + ∑ x ∈ range j, size (i + 1) x) (∑ x ∈ range i, size 0 x + ∑ x ∈ range j, size (i + 1) x + size (i + 1) j)
  exact mem_Ico.2 ⟨Nat.le_add_right .., Nat.add_lt_add_left lt _⟩

theorem slack_le (b) : slack b ≤ 1 := div_le_one_of_le₀ (Nat.cast_le.2 ((min_le_right ..).trans asserted.2.2.2.2.2.2.2.2.1)) (Nat.ofNat_nonneg _)

theorem worth_round {b cost m : ℕ} {k : ℝ} {x y : Vec} {v : ℕ → ℕ → ℕ} (hm : Main r) (pos : 0 < n) (hb : n = min b sBudget - (cost + 1))
    (hc : cost = ∑ h ∈ range (dag.groups r), ∑ a ∈ range (sDim r h), sPower (sError (v h a) + sScale r h a - (sLog + 455)))
    (near : ∀ h < dag.groups r, ∀ a < sDim r h, x h a = sNum (min (v h a) full) ∧ Rounded (k * y h a) (v h a)) :
    worth n (gained r m x) ≤ k * k * ((1 + slack b) * gained r m y) + slack b * sTwo (sLog + 11) ^ 2 := by
  obtain ⟨log, small, -⟩ := asserted.2.2.2.2.2.2.2
  --> log : sLog ≤ 512;  small : sBudget ≤ 2251799813685248
  replace hb := (Nat.sub_eq_iff_eq_add (Nat.lt_of_sub_pos (hb ▸ pos)).le).1 hb.symm
  --> hb : min b sBudget = n + (cost + 1)
  have le := hb.ge.trans (min_le_right ..)
  --> le : n + (cost + 1) ≤ sBudget
  have hη : (0 : ℝ) < (cost + 1) / 2 ^ 52 := by positivity
  have e : slack b = slack n + 2 * ((cost + 1) / 2 ^ 52) := by rw [slack, slack, hb, min_eq_left (Nat.le_of_add_right_le le)]; push_cast; /-> ⊢ (↑n + (↑cost + 1)) / 2251799813685248 = ↑n / 2251799813685248 + 2 * ((↑cost + 1) / 2 ^ 52) -/ ring
  have l := gained_round hm m hη (x := x) (y := y) (k := k) (q := sTwo (sLog + 11)) <| by
    --> ⊢ ∑ g ∈ range (dag.groups r), ∑ c ∈ range (sDim r g), 2 ^ (↑(sScale r g c) - 512) * |x g c - k * y g c| ≤ (↑cost + 1) / 2 ^ 52 * sTwo (sLog + 11)
    have q : sTwo (sLog + 11) / 2 ^ 52 = 2 ^ ((sLog + 11 : ℕ) - 523 - 52 : ℤ) := sTwo_spec _ ▸ (zpow_sub₀ two_ne_zero _ 52).symm
    rw [div_mul_comm, q]
    --> ⊢ … ≤ 2 ^ (↑(sLog + 11) - 523 - 52) * (↑cost + 1)
    refine .trans ?_ (mul_le_mul_of_nonneg_left (lt_add_one _).le (zpow_pos two_pos _).le)
    --> ⊢ … ≤ 2 ^ (↑(sLog + 11) - 523 - 52) * ↑cost
    simp only [hc, Nat.cast_sum, mul_sum]
    --> ⊢ … ≤ ∑ x ∈ range (dag.groups r), ∑ i ∈ range (sDim r x), 2 ^ (↑(sLog + 11) - 523 - 52) * ↑(sPower (sError (v x i) + sScale r x i - (sLog + 455)))
    refine sum_le_sum fun h hh => sum_le_sum fun a ha => ?_
    --> h : ℕ;  hh : h ∈ range (dag.groups r);  a : ℕ;  ha : a ∈ range (sDim r h)
    --> ⊢ 2 ^ (↑(sScale r h a) - 512) * |x h a - k * y h a| ≤ 2 ^ (↑(sLog + 11) - 523 - 52) * ↑(sPower (sError (v h a) + sScale r h a - (sLog + 455)))
    obtain ⟨e, near⟩ := near h (mem_range.1 hh) a (mem_range.1 ha)
    --> e : x h a = sNum (min (v h a) 18446744073709551615);  near : Rounded (k * y h a) (v h a)
    have part {s i n} {f : ℕ → ℕ} (h : i ∈ s) (k : ∑ i ∈ s, f i ≤ n) : f i ≤ n := (single_le_sum_of_canonicallyOrdered h).trans k
    replace small := (Nat.pow_le_pow_iff_right (m := 51) Nat.one_lt_two).1 <| (sPower_eq _).ge.trans <|
      (part ha (part hh (hc.ge.trans ((Nat.le_of_succ_le (Nat.le_of_add_left_le le)).trans small))) :)
    --> small : sError (v h a) + sScale r h a - (sLog + 455) ≤ 51
    refine (mul_le_mul_of_nonneg_left (e ▸ near (by clear * - small log; omega)) (zpow_pos two_pos _).le).trans ?_
    --> ⊢ 2 ^ (↑(sScale r h a) - 512) * 2 ^ (↑(sError (v h a)) - 507) ≤ …
    rw [sPower_eq, Nat.cast_pow, Nat.cast_two, ← zpow_natCast, ← zpow_add₀ two_ne_zero, ← zpow_add₀ two_ne_zero]
    --> ⊢ 2 ^ (↑(sScale r h a) - 512 + (↑(sError (v h a)) - 507)) ≤ 2 ^ (↑(sLog + 11) - 523 - 52 + ↑…)
    exact zpow_le_zpow_right₀ one_le_two (by clear * - a; /-> ⊢ ↑(sScale r h a) - 512 + (↑(sError (v h a)) - 507) ≤ ↑(sLog + 11) - 523 - 52 + … -/ omega)
  --> l : gained r m x ≤ (1 + (↑cost + 1) / 2 ^ 52) * (k * k * gained r m y + (↑cost + 1) / 2 ^ 52 * sTwo (sLog + 11) ^ 2)
  have p := mul_nonneg (mul_self_nonneg k) (gained_nonneg r m y)
  --> p : 0 ≤ k * k * gained r m y
  have p' := slack_nonneg n
  --> p' : 0 ≤ slack n
  have u := slack_le b
  --> u : slack b ≤ 1
  rw [worth, mul_left_comm]
  --> ⊢ (1 + slack n) * gained r m x + slack n * sTwo (sLog + 11) ^ 2 ≤ (1 + slack b) * (k * k * gained r m y) + slack b * sTwo (sLog + 11) ^ 2
  rw [e] at u ⊢
  --> u : slack n + 2 * ((↑cost + 1) / 2 ^ 52) ≤ 1
  --> ⊢ … ≤ (1 + (slack n + 2 * ((↑cost + 1) / 2 ^ 52))) * (k * k * gained r m y) + (slack n + 2 * ((↑cost + 1) / 2 ^ 52)) * sTwo (sLog + 11) ^ 2
  generalize k * k * gained r m y = X, (cost + 1 : ℝ) / 2 ^ 52 = η at p l u hη ⊢
  --> X η : ℝ;  p : 0 ≤ X;  l : gained r m x ≤ (1 + η) * (X + η * sTwo (sLog + 11) ^ 2)
  --> u : slack n + 2 * η ≤ 1;  hη : 0 < η
  --> ⊢ … ≤ (1 + (slack n + 2 * η)) * X + (slack n + 2 * η) * sTwo (sLog + 11) ^ 2
  linear_combination (1 + slack n) * l + (X + η * sTwo (sLog + 11) ^ 2) * η * slack_le n + η * sTwo (sLog + 11) ^ 2 * u

theorem step_spec {s : ℕ} (hs : v (old + 2) = s) (hn : new = old + 5445) (hw : ∀ j < 5445, w (new + j) = slot (cut w (new + j)) r j new old (new + j))
    (same : ∀ i < new, w i = v i) (alive : 0 < w (new + 5444)) : 0 < v (old + 5444) ∧ sPick r (fun i => cut v new (old + i)) 0 = w new ∧ w new ≠ 0 ∧
    ∃ i ∈ choices s, sIndex s i.1 i.2.1 i.2.2 = w new / 4294967296 ∧ ∃ k : ℝ, k * (w new % 4294967296 : ℕ) ≤ 1073741824 ∧ potential w new ≤
      k * ((1 + slack (v (old + 5444))) * gained (dag.src s i.1) (label (v (old + 3)) s i) (pulled s i (vec v old))) + slack (v (old + 5444)) * sTwo (sLog + 11) ^ 2 := by
  have past (j i) (hi : i < 5445) : cut w (new + j) (old + i) = v (old + i) :=
    have l := (Nat.add_lt_add_left hi old).trans_eq hn.symm
    (if_pos (Nat.lt_add_right j l)).trans (same _ l)
  have now {j} (i) (h : i < j) : cut w (new + j) (new + i) = w (new + i) := if_pos (Nat.add_lt_add_left h _)
  have first {j} (h : 0 < j) : cut w (new + j) new = w new := now 0 h
  dsimp only [slot] at hw
  replace hw j hj u := (of_used (hw j hj) u).trans (if_neg (Nat.le_add_right_of_le (Nat.le_of_add_left_le hn.ge)).not_gt)
  have pick := (hw 0 (by decide) (.inl (.inr (.inl rfl)))).trans (if_pos rfl)
  --> pick : w (new + 0) = sPick r (fun i => cut w (new + 0) (old + i)) 0
  rw [Nat.add_zero, cut_congr same] at pick
  --> pick : w new = sPick r (fun i => cut v new (old + i)) 0
  replace hw j (h : 0 < j ∧ j < 5445) u := ((hw j h.2 u).trans (if_neg h.1.ne')).trans (if_congr (first h.1).congr_left rfl rfl)
  have picked : w new ≠ 0 := fun h => alive.ne' ((hw 5444 (by decide) (.inl (.inl (by decide)))).trans (if_pos h))
  replace hw j h u := (hw j h u).trans (if_neg picked)
  have hb := (hw 5444 (by decide) (.inl (.inl (by decide)))).trans (if_pos rfl)
  --> hb : w (new + 5444) = budget (cut w (new + 5444)) old new (cut w (new + 5444) (old + 2)) (cut w (new + 5444) (new + 1) / 4294967296) (cut w (new + 5444) (new + 1) / 256 % 16777216) (cut w (new + 5444) (new + 1) % 256)
  rw [past _ 2 (by decide), hs, budget] at hb
  have ok := (ite_ne_right_iff.1 (hb.symm.trans_ne alive.ne')).1
  rw [if_pos ok, past _ 5444 (by decide)] at hb
  --> hb : w (new + 5444) = min (v (old + 5444)) sBudget - (∑ h ∈ range (dag.groups (dag.src s …)), ∑ a ∈ range (sDim (dag.src s (cut w (new + 5444) (new + 1) / 4294967296)) h), sPower (sError (cut w (new + 5444) (new + 68 + 320 * h + a)) + sScale (dag.src s (cut w (new + 5444) (new + 1) / 4294967296)) h a - (sLog + 455)) + 1)
  rw [first (by decide), now 2 (by decide), now 3 (by decide), past _ 3 (by decide)] at ok
  obtain ⟨slice, index, node, lab, boost, groups⟩ := ok
  --> slice : sOkSlice s (cut w (new + 5444) (new + 1) / 4294967296) (cut w (new + 5444) (new + 1) / 256 % 16777216) (cut w (new + 5444) (new + 1) % 256) = 1
  --> index : sIndex s (cut w (new + 5444) (new + 1) / 4294967296) (cut w (new + 5444) (new + 1) / 256 % 16777216) (cut w (new + 5444) (new + 1) % 256) = w new / 4294967296
  --> node : w (new + 2) = dag.src s (cut w (new + 5444) (new + 1) / 4294967296)
  --> lab : w (new + 3) = fnext (v (old + 3)) s (cut w (new + 5444) (new + 1) / 4294967296) (cut w (new + 5444) (new + 1) / 256 % 16777216) (cut w (new + 5444) (new + 1) % 256) * min 1 (dag.root - s)
  --> boost : sBoost (w new) * sBoost (w new) * ↑(w new % 4294967296) ≤ 1073741824
  --> groups : (∏ h ∈ range (dag.groups (dag.src s (cut w (new + 5444) (new + 1) / 4294967296))), if 0 < sDim (dag.src s (cut w (new + 5444) (new + 1) / 4294967296)) h then groupOk (cut w (new + 5444)) new s (cut w (new + 5444) (new + 1) / 4294967296) (cut w (new + 5444) (new + 1) / 256 % 16777216) (cut w (new + 5444) (new + 1) % 256) h (sBoost (w new)) else 1) = 1
  obtain ⟨inside, hi⟩ := mem_choices slice
  --> inside : s < dag.nodes
  --> hi : ⟨cut w (new + 5444) (new + 1) / 4294967296, ⟨cut w (new + 5444) (new + 1) / 256 % 16777216, cut w (new + 5444) (new + 1) % 256⟩⟩ ∈ choices s
  refine ⟨(Nat.zero_lt_of_lt (Nat.lt_of_sub_pos (hb ▸ alive))).trans_le (min_le_left ..), pick.symm, picked, _, hi, index, _, boost, ?_⟩
  rw [potential, if_pos alive, node, lab]
  have main := (of_choice hi).2
  --> main : Main (dag.src s ⟨cut w (new + 5444) (new + 1) / 4294967296, ⟨cut w (new + 5444) (new + 1) / 256 % 16777216, cut w (new + 5444) (new + 1) % 256⟩⟩.fst)
  --> ⊢ (long)
  refine worth_round main alive hb rfl fun h hh a ha => ?_
  --> h : ℕ;  hh : h < dag.groups (dag.src s (cut w (new + 5444) (new + 1) / 4294967296));  a : ℕ
  --> ha : a < sDim (dag.src s (cut w (new + 5444) (new + 1) / 4294967296)) h
  --> ⊢ vec w new h a = sNum (min (cut w (new + 5444) (new + 68 + 320 * h + a)) 18446744073709551615) ∧ Rounded (sBoost (w new) * pulled s ⟨cut w (new + 5444) (new + 1) / 4294967296, ⟨cut w (new + 5444) (new + 1) / 256 % 16777216, cut w (new + 5444) (new + 1) % 256⟩⟩ (vec v old) h a) (cut w (new + 5444) (new + 68 + 320 * h + a))
  replace groups := (if_pos (Nat.zero_lt_of_lt ha)).symm.trans (of_prod groups hh :)
  --> groups : groupOk (cut w (new + 5444)) new s (cut w (new + 5444) (new + 1) / 4294967296) (cut w (new + 5444) (new + 1) / 256 % 16777216) (cut w (new + 5444) (new + 1) % 256) h (sBoost (w new)) = 1
  obtain ⟨dim, wide, -⟩ := of_check rfl groups
  --> dim : cut w (new + 5444) (new + 4 + 320 * h) / 32 = sDim (dag.src s (cut w (new + 5444) (new + 1) / 4294967296)) h
  --> wide : cut w (new + 5444) (new + 4 + 320 * h) / 32 ≤ 255
  have l : h < 17 ∧ a < 255 := ⟨hh.trans_le (of_node (main.1.trans asserted.2.2.1)).1, ha.trans_le (dim ▸ wide)⟩
  have lt : _ < 5444 := Nat.lt_succ_of_lt (place_lt l)
  --> lt : 68 + 320 * h + a < 5444
  have head {j} (hj : 68 + 320 * h + a ≤ j) (i) (hi : i < 64) : cut w (new + j) (new + 4 + 320 * h + i) = w (new + 4 + 320 * h + i) := if_pos (by clear * - hi hj; /-> j : ℕ;  hj : 68 + 320 * h + a ≤ j;  i : ℕ;  hi : i < 64  ⊢ new + 4 + 320 * h + i < new + j -/ omega)
  have assoc (n) : n + 68 + 320 * h + a = n + (68 + 320 * h + a) := by simp only [add_assoc]
  have d := div_mod_of_lt h (n := 320) (Nat.add_lt_add_left (Nat.lt_succ_of_lt l.2) 64)
  --> d : (h * 320 + (64 + a)) / 320 = h ∧ (h * 320 + (64 + a)) % 320 = 64 + a
  have back : h * 320 + (64 + a) = 68 + 320 * h + a - 4 ∧ new + (68 + 320 * h + a) - (64 + a) = new + 4 + 320 * h := by clear * - a; omega
  rw [back.1] at d
  --> d : (68 + 320 * h + a - 4) / 320 = h ∧ (68 + 320 * h + a - 4) % 320 = 64 + a
  rw [assoc, now _ lt]
  --> ⊢ vec w new h a = sNum (min (w (new + (68 + 320 * h + a))) 18446744073709551615) ∧ Rounded … (w (new + (68 + 320 * h + a)))
  refine ⟨if_pos l, ?_⟩
  --> ⊢ Rounded (sBoost (w new) * pulled s ⟨cut w (new + 5444) (new + 1) / 4294967296, ⟨cut w (new + 5444) (new + 1) / 256 % 16777216, cut w (new + 5444) (new + 1) % 256⟩⟩ (vec v old) h a) (w (new + (68 + 320 * h + a)))
  replace head i hi := (head le_rfl i hi).trans (head lt.le i hi).symm
  --> head : ∀ i < 64, cut w (new + (68 + 320 * h + a)) (new + 4 + 320 * h + i) = cut w (new + 5444) (new + 4 + 320 * h + i)
  have e := head 0 (by decide)
  --> e : cut w (new + (68 + 320 * h + a)) (new + 4 + 320 * h + 0) = cut w (new + 5444) (new + 4 + 320 * h + 0)
  rw [Nat.add_zero] at e
  --> e : cut w (new + (68 + 320 * h + a)) (new + 4 + 320 * h) = cut w (new + 5444) (new + 4 + 320 * h)
  rw [hw _ ⟨by positivity, Nat.lt_succ_of_lt lt⟩ (.inr (by rw [d.2, back.2, Nat.add_sub_cancel_left, e, dim]; /-> ⊢ a < sDim (dag.src s (cut w (new + 5444) (new + 1) / 4294967296)) h ∧ (64 ≤ 64 + a ∨ (64 + a) % 32 + (64 + a) / 32 ≤ cut w (new + 5444) (new + 4 + 320 * h) % 32) -/ exact ⟨ha, .inl (Nat.le_add_right ..)⟩)),
    if_neg lt.ne, if_neg (place_lt l).ne, d.1, d.2, if_neg (Nat.le_add_right ..).not_gt, Nat.add_sub_cancel_left]
  --> ⊢ Rounded … (amplitude (cut w (new + (68 + 320 * h + a))) old new h a)
  refine amplitude_spec groups inside hh ha head fun g hg c hc => (if_pos ⟨hg, hc⟩).trans ?_
  --> g : ℕ;  hg : g < 17;  c : ℕ;  hc : c < 255
  --> ⊢ sNum (min (v (old + (68 + 320 * g + c))) 18446744073709551615) = sNum (min (cut w (new + (68 + 320 * h + a)) (old + 68 + 320 * g + c)) 18446744073709551615)
  rw [add_assoc old, add_assoc old, past _ _ (Nat.lt_add_right 2 (place_lt ⟨hg, hc⟩))]

theorem reward_nonneg (w n) : 0 ≤ reward w n := ite_nonneg (prize_nonneg ..) le_rfl

theorem potential_nonneg (w n) : 0 ≤ potential w n :=
  ite_nonneg (add_nonneg (mul_nonneg (add_nonneg zero_le_one (slack_nonneg _)) (gained_nonneg ..)) (mul_nonneg (slack_nonneg _) (sq_nonneg _))) le_rfl

theorem step_mean {w : ℕ → ℕ → ℕ} (hn : new = old + 5445) (hw : ∀ r, ∀ j < 5445, w r (new + j) = slot (cut (w r) (new + j)) r j new old (new + j))
    (same : ∀ r, ∀ i < new, w r i = v i) : ∑ r ∈ range 1073741824, potential (w r) new ≤ (1073741824 : ℕ) * (potential v old - reward v old) := by
  have step r := step_spec rfl hn (hw r) (same r)
  by_cases alive : 0 < v (old + 5444)
  swap
  --> alive : ¬0 < v (old + 5444)
  · rw [potential, reward, if_neg alive, if_neg (alive ·.1), sub_self, mul_zero]
    --> ⊢ ∑ r ∈ range 1073741824, potential (w r) new ≤ 0
    exact sum_nonpos fun r _ => (if_neg fun h => alive (step r h).1).le
  --> alive : 0 < v (old + 5444)
  obtain ⟨lo, len, within⟩ := exists_intervals fun i => cut v new (old + i)
  --> lo len : ℕ → ℕ
  --> within : ∀ (r : ℕ), sPick r (fun i => cut v new (old + i)) 0 ≠ 0 → ∀ (i : ℕ), i = sPick r (fun i => cut v new (old + i)) 0 / 4294967296 → r ∈ Ico (lo i) (lo i + len i) ∧ sPick r (fun i => cut v new (old + i)) 0 % 4294967296 = len i
  let index (i : Slice) := sIndex (v (old + 2)) i.1 i.2.1 i.2.2
  have p := slack_nonneg (v (old + 5444))
  --> p : 0 ≤ slack (v (old + 5444))
  refine (sum_rolls (S := choices (v (old + 2))) (C := slack (v (old + 5444)) * sTwo (sLog + 11) ^ 2) (fun i => lo (index i)) (fun i => len (index i))
    (fun i => mul_nonneg (add_nonneg zero_le_one p) (gained_nonneg (dag.src (v (old + 2)) i.1) (label (v (old + 3)) (v (old + 2)) i) (pulled (v (old + 2)) i (vec v old))))
    fun r hr => ?_).trans (mul_le_mul_of_nonneg_left ?_ (Nat.cast_nonneg _))
  --> r : ℕ;  hr : slack (v (old + 5444)) * sTwo (sLog + 11) ^ 2 < potential (w r) new
  --> ⊢ ∃ i ∈ choices (v (old + 2)), r ∈ Ico (lo (index i)) (lo (index i) + len (index i)) ∧ ∃ k, k * ↑(len (index i)) ≤ ↑1073741824 ∧ potential (w r) new ≤ k * ((1 + slack (v (old + 5444))) * gained (dag.src (v (old + 2)) i.fst) (label (v (old + 3)) (v (old + 2)) i) (pulled (v (old + 2)) i (vec v old))) + slack (v (old + 5444)) * sTwo (sLog + 11) ^ 2
  · obtain ⟨-, e, picked, i, hi, hx, l⟩ := step r (ite_ne_right_iff.1 ((mul_nonneg p (sq_nonneg _)).trans_lt hr).ne').1
    --> e : sPick r (fun i => cut v new (old + i)) 0 = w r new;  picked : w r new ≠ 0;  i : Slice
    --> hi : i ∈ choices (v (old + 2))
    --> hx : sIndex (v (old + 2)) i.fst i.snd.fst i.snd.snd = w r new / 4294967296
    --> l : ∃ k, k * ↑(w r new % 4294967296) ≤ 1073741824 ∧ potential (w r) new ≤ k * ((1 + slack (v (old + 5444))) * gained (dag.src (v (old + 2)) i.fst) (label (v (old + 3)) (v (old + 2)) i) (pulled (v (old + 2)) i (vec v old))) + slack (v (old + 5444)) * sTwo (sLog + 11) ^ 2
    have k := (e ▸ within r) picked _ hx
    --> k : r ∈ Ico (lo (sIndex (v (old + 2)) i.fst i.snd.fst i.snd.snd)) (lo (sIndex (v (old + 2)) i.fst i.snd.fst i.snd.snd) + len (sIndex (v (old + 2)) i.fst i.snd.fst i.snd.snd)) ∧ w r new % 4294967296 = len (sIndex (v (old + 2)) i.fst i.snd.fst i.snd.snd)
    exact ⟨i, hi, k.1, k.2 ▸ l⟩
  --> ⊢ ∑ i ∈ choices (v (old + 2)), (1 + slack (v (old + 5444))) * gained (dag.src (v (old + 2)) i.fst) (label (v (old + 3)) (v (old + 2)) i) (pulled (v (old + 2)) i (vec v old)) + slack (v (old + 5444)) * sTwo (sLog + 11) ^ 2 ≤ potential v old - reward v old
  have prize := prize_nonneg (dag.start 0 (v (old + 2)) - 1) (v (old + 3)) (vec v old 0 0)
  --> prize : 0 ≤ ↑(dag.start 0 (v (old + 2)) - 1) * fgain (v (old + 3)) * vec v old 0 0 ^ 2
  have l : reward v old ≤ _ := (ite_le_sup ..).trans (sup_eq_left.2 prize).le
  --> l : reward v old ≤ ↑(dag.start 0 (v (old + 2)) - 1) * fgain (v (old + 3)) * vec v old 0 0 ^ 2
  rw [potential, if_pos alive, worth, gained_eq, ← mul_sum]
  --> ⊢ (1 + slack (v (old + 5444))) * ∑ i ∈ choices (v (old + 2)), … + … ≤ (1 + slack (v (old + 5444))) * (↑(dag.start 0 (v (old + 2)) - 1) * fgain (v (old + 3)) * vec v old 0 0 ^ 2 + ∑ i ∈ choices (v (old + 2)), gained (dag.src (v (old + 2)) i.fst) (label (v (old + 3)) (v (old + 2)) i) (pulled (v (old + 2)) i (vec v old))) + slack (v (old + 5444)) * sTwo (sLog + 11) ^ 2 - reward v old
  linear_combination l + mul_nonneg p prize

theorem potential_start {G} (hG : dag.Above fnext fgain G) (hw : IsWalk ρ w)
    (small : G 0 (dag.src dag.root 0) (dag.pull dag.root 0 1 0 fun g c => if g = 0 ∧ c = 0 then 1 else 0) ≤ sGoal) : potential w 0 ≤ sPrice := by
  obtain ⟨-, -, -, -, start, main, -, -, -, goal, -⟩ := asserted
  --> start : dag.start 0 dag.root = 1;  main : 0 < sMain (dag.src dag.root 0);  goal : 0 ≤ sGoal
  have e (j) (hj : j < 5445) := (congrArg w j.zero_add).trans ((of_used (hw j) (.inl (.inr (.inr hj)))).trans ((if_pos hj).trans ((congrArg sStart (Nat.mod_eq_of_lt hj)).trans (sStart_eq j))))
  --> e : ∀ j < 5445, w (0 + j) = if j = 2 then dag.root else if j = 68 then 9223372036854775808 + 460 else if j = 5444 then sBudget else 0
  rw [sPrice_eq]
  --> ⊢ potential w 0 ≤ (1 + ↑sBudget / 2251799813685248) * (sNum (9223372036854775808 + 460) ^ 2 * sGoal) + ↑sBudget / 2251799813685248 * sTwo (sLog + 11) ^ 2
  refine (ite_le_sup ..).trans (sup_le ?_ (by positivity))
  --> ⊢ worth (w (0 + 5444)) (gained (w (0 + 2)) (w (0 + 3)) (vec w 0)) ≤ …
  rw [show w (0 + 5444) = sBudget from e _ (by decide), show w (0 + 2) = dag.root from e _ (by decide), show w (0 + 3) = 0 from e _ (by decide), worth, slack, min_self]
  --> ⊢ (1 + ↑sBudget / 2251799813685248) * gained dag.root 0 (vec w 0) + … ≤ (1 + ↑sBudget / 2251799813685248) * (sNum (9223372036854775808 + 460) ^ 2 * sGoal) + ↑sBudget / 2251799813685248 * sTwo (sLog + 11) ^ 2
  refine add_le_add_left (mul_le_mul_of_nonneg_left ?_ (by positivity)) _
  --> ⊢ gained dag.root 0 (vec w 0) ≤ sNum (9223372036854775808 + 460) ^ 2 * sGoal
  refine (gained_convex (k := 0) (b := 0) (c := sNum (9223372036854775808 + 460)) (fun s t => by rw [zero_mul t, zero_mul (t ^ 2), add_zero, add_zero, mul_pow]) _ _ _
    (fun g c => if g = 0 ∧ c = 0 then 1 else 0) 0 fun g c => ?_).trans ?_ <;> rw [add_comm _ (0 * _), zero_mul, zero_add]
  --> g c : ℕ  ⊢ vec w 0 g c = sNum (9223372036854775808 + 460) * if g = 0 ∧ c = 0 then 1 else 0
  · rw [mul_boole]
    --> ⊢ vec w 0 g c = if g = 0 ∧ c = 0 then sNum (9223372036854775808 + 460) else 0
    split_ifs with h
    --> h : g = 0 ∧ c = 0  ⊢ vec w 0 g c = sNum (9223372036854775808 + 460)
    · rw [h.1, h.2]; /-> ⊢ vec w 0 0 0 = sNum (9223372036854775808 + 460) -/ exact congrArg sNum (by rw [e 68 (by decide), if_neg (by decide), if_pos rfl]; /-> ⊢ min (9223372036854775808 + 460) 18446744073709551615 = 9223372036854775808 + 460 -/ decide)
    --> h : ¬(g = 0 ∧ c = 0)  ⊢ vec w 0 g c = 0
    refine ite_eq_right_iff.2 fun l => ?_
    --> l : g < 17 ∧ c < 255  ⊢ sNum (min (w (0 + (68 + 320 * g + c))) 18446744073709551615) = 0
    have k : 68 + 320 * g + c ≠ 2 ∧ 68 + 320 * g + c ≠ 68 := by clear * - h; omega
    rw [e _ (Nat.lt_add_right 2 (place_lt l)), if_neg k.1, if_neg k.2, if_neg (Nat.lt_succ_of_lt (place_lt l)).ne, Nat.zero_min, sNum_spec, Nat.cast_zero (R := ℝ), mul_zero]
  --> ⊢ (… * gained dag.root 0 fun g c => if g = 0 ∧ c = 0 then 1 else 0) ≤ sNum (9223372036854775808 + 460) ^ 2 * sGoal
  refine mul_le_mul_of_nonneg_left (.trans ?_ small) (sq_nonneg _)
  --> ⊢ (gained dag.root 0 …) ≤ G 0 (dag.src dag.root 0) (dag.pull dag.root 0 1 0 fun g c => if g = 0 ∧ c = 0 then 1 else 0)
  rw [gained_eq, start, choices, if_pos rfl, sum_singleton, label]
  --> ⊢ ↑(1 - 1) * fgain 0 * (if 0 = 0 ∧ 0 = 0 then 1 else 0) ^ 2 + gained (dag.src dag.root ⟨0, ⟨1, 0⟩⟩.fst) (fnext 0 dag.root ⟨0, ⟨1, 0⟩⟩.fst ⟨0, ⟨1, 0⟩⟩.snd.fst ⟨0, ⟨1, 0⟩⟩.snd.snd * min 1 (dag.root - dag.root)) (pulled dag.root ⟨0, ⟨1, 0⟩⟩ …) ≤ …
  simp only [Nat.sub_self, Nat.cast_zero, zero_mul, zero_add]
  --> ⊢ gained (dag.src dag.root 0) (fnext 0 dag.root 0 1 0 * min 1 0) … ≤ …
  exact gained_le (fun m σ h x => by simpa only [slices, sum_sigma] using hG m σ h.1 x) _ ⟨(of_choice (σ := dag.root) (i := ⟨0, 1, 0⟩) (by rw [choices, if_pos rfl, mem_singleton])).2.1, main⟩ 0 _

theorem mean_trial (start : ∀ ρ w, IsWalk ρ w → potential w 0 ≤ sPrice) : Measurable sTrial ∧ ∫⁻ d, .ofReal (sTrial d) ∂law ≤ .ofReal sPrice := by
  choose W hW using exists_walk
  --> W : (ℕ → ℕ) → ℕ → ℕ;  hW : ∀ (ρ : ℕ → ℕ), IsWalk ρ (W ρ)
  let won (n : ℕ) (w : ℕ → ℕ) := ∑ t ∈ range n, reward w (t * 5445)
  have same {n ρ τ w v} (hw : IsWalk ρ w) (hv : IsWalk τ v) (h : ∀ i ≤ n, ρ i = τ i) {m} (hm : m ≤ n + 1) : won m w = won m v :=
    sum_congr rfl fun t ht => (state_congr (hw.unique hv fun i hi => h i (hi.trans (Nat.le_of_lt_succ ((mem_range.1 ht).trans_le hm))))).1
  have e (d) : sTrial d = won sSteps (W (randint d · 1073741824)) :=
    (sTrial_eq d).trans (same (ρ := (randint d · 1073741824)) (by simpa only [earlier_iff, ← cut.eq_1] using! sWalk_eq d) (hW _) (fun _ _ => rfl) (Nat.le_succ _))
  rw [funext e]
  --> ⊢ (Measurable fun x => won sSteps (W fun x_1 => randint x x_1 1073741824)) ∧ ∫⁻ (d : Draw), ENNReal.ofReal ((fun x => won sSteps (W fun x_1 => randint x x_1 1073741824)) d) ∂law ≤ ENNReal.ofReal sPrice
  refine ⟨Reads.measurable (f := fun ρ => won sSteps (W ρ)) (fun _ _ h => same (hW _) (hW _) h (Nat.le_succ _)) _, ?_⟩
  --> ⊢ ∫⁻ (d : Draw), ENNReal.ofReal ((fun x => won sSteps (W fun x_1 => randint x x_1 1073741824)) d) ∂law ≤ ENNReal.ofReal sPrice
  refine .trans (lintegral_mono fun d => ENNReal.ofReal_le_ofReal (le_add_of_nonneg_right (potential_nonneg ..))) <|
    lintegral_walk (M := fun n ρ => won n (W ρ) + potential (W ρ) (n * 5445)) (by decide)
      (fun n ρ τ h => congrArg₂ _ (same (hW _) (hW _) h n.le_succ) (state_congr ((hW _).unique (hW _) h)).2)
      (fun _ _ => add_nonneg (sum_nonneg fun _ _ => reward_nonneg ..) (potential_nonneg ..))
      (fun ρ => (zero_add _).trans_le (start ρ _ (hW ρ))) (fun n ρ => ?_) sSteps
  --> n : ℕ;  ρ : ℕ → ℕ
  --> ⊢ ∑ r ∈ range 1073741824, (won (n + 1) (W (Function.update ρ (n + 1) r)) + potential (W (Function.update ρ (n + 1) r)) ((n + 1) * 5445)) ≤ ↑1073741824 * (won n (W ρ) + potential (W ρ) (n * 5445))
  have past (r i) (hi : i ≤ n) : Function.update ρ (n + 1) r i = ρ i := Function.update_of_ne (Nat.lt_succ_of_le hi).ne ..
  have l := step_mean (w := fun r => W (Function.update ρ (n + 1) r)) (v := W ρ) (n.add_one_mul 5445)
    (fun r j hj => by rw [hW, (div_mod_of_lt _ hj).1, (div_mod_of_lt _ hj).2, Function.update_self, Nat.sub_eq_of_eq_add (n.add_one_mul 5445)])
    fun r i hi => (hW _).unique (hW _) (past r) i (hi.trans_eq (n.add_one_mul _))
  --> l : ∑ r ∈ range 1073741824, potential (W (Function.update ρ (n + 1) r)) ((n + 1) * 5445) ≤ ↑1073741824 * (potential (W ρ) (n * 5445) - reward (W ρ) (n * 5445))
  rw [sum_add_distrib, sum_congr rfl fun r _ => (same (hW _) (hW _) (past r) le_rfl).trans (sum_range_succ ..), sum_const, card_range, nsmul_eq_mul]
  --> ⊢ ↑1073741824 * (∑ x ∈ range n, reward (W ρ) (x * 5445) + reward (W ρ) (n * 5445)) + ∑ x ∈ range 1073741824, potential (W (Function.update ρ (n + 1) x)) ((n + 1) * 5445) ≤ …
  refine (add_le_add_right l _).trans_eq ?_
  --> ⊢ … + ↑1073741824 * (potential (W ρ) (n * 5445) - reward (W ρ) (n * 5445)) = …
  rw [← mul_add, add_add_sub_cancel]

theorem gains (h : (1 : ℝ) / 10 ^ 9 < law.real {d | 1000000000 ≤ sWealth d sBatches ∧ True}) : dag.Gains fnext fgain sGoal := by
  refine fun G hG => le_of_not_ge fun small => h.not_ge ?_
  --> G : ℕ → ℕ → (ℕ → ℕ → ℝ) → ℝ;  hG : dag.Above fnext fgain G
  --> small : G 0 (dag.src dag.root 0) (dag.pull dag.root 0 1 0 fun g c => if g = 0 ∧ c = 0 then 1 else 0) ≤ sGoal
  --> ⊢ law.real {d | 1000000000 ≤ sWealth d sBatches ∧ True} ≤ 1 / 10 ^ 9
  have start ρ w hw := potential_start (ρ := ρ) (w := w) hG hw small
  --> start : ∀ (ρ w : ℕ → ℕ), IsWalk ρ w → potential w 0 ≤ sPrice
  obtain ⟨hm, mean⟩ := mean_trial start
  --> hm : Measurable sTrial;  mean : ∫⁻ (d : Draw), ENNReal.ofReal (sTrial d) ∂law ≤ ENNReal.ofReal sPrice
  obtain ⟨goal, h0, h1⟩ := asserted.2.2.2.2.2.2.2.2.2
  --> goal : 0 ≤ sGoal;  h0 : 0 ≤ sStake;  h1 : sStake ≤ 1
  have fair := fair_bet hm (fun d => sTrial_eq d ▸ sum_nonneg fun _ _ => reward_nonneg ..) mean (by rw [sPrice_eq]; positivity) h0 h1
  --> fair : Fair fun d => 1 - sStake + sStake * sTrial d / sPrice
  simp only [and_true]
  --> ⊢ law.real {d | 1000000000 ≤ sWealth d sBatches} ≤ 1 / 10 ^ 9
  exact (((fair.batch sBatch).wealth (stop := (1000000000 ≤ ·)) (w := fun n d => sWealth d n) measurableSet_Ici (fun d => (sWealth_eq d 0).trans (if_pos (.inl rfl)))
    (fun n d => (sWealth_eq ..).trans (if_congr (or_iff_right n.succ_ne_zero) rfl rfl)) _).markov Nat.ofNat_pos).trans (by norm_num)

end Sample.Prog

end
end

section -- Sample.Main
namespace Front

theorem val_close [Prog] [Spec] (b i : ℕ) : |val b i - Engine.flt (fval i)| ≤ |Engine.flt (fval i)| / 2 ^ 52 :=
  (val_near b i).trans ((ite_le_sup ..).trans (sup_le (by positivity) le_rfl))

end Front
end

section -- Sample.Lower
theorem Gain.fgain_mem [Front.Prog] [Vars] [Eqs] (m : ℕ) : 0 ≤ fgain m ∧ fgain m ≤ 1 :=
  ⟨fgain_nonneg m, fgain_eq m ▸ (ite_le_sup ..).trans (sup_le zero_le_one (sup_le zero_le_one (sub_le_self _ (by positivity))))⟩
end

section -- Ship.Rules
/-! num/ship/pack.cc replaces each proof on the left by the one on the right, which brings less of Mathlib into the replay. -/

namespace Ship
open Complex

theorem infinite : Infinite ℂ := .of_injective _ Nat.cast_injective

theorem strict_exp (x : ℂ) : HasStrictDerivAt exp (exp x) x :=
  hasStrictDerivAt_of_hasDerivAt_of_continuousAt (.of_forall hasDerivAt_exp) continuous_exp.continuousAt

theorem rules :
    (∀ (M : Type*) [AddCommMonoid M] [Module ℝ M] h, @Module.Flat.isTorsionFree ℝ M _ _ _ h = DivisionSemiring.to_moduleIsTorsionFree) ∧
    (∀ (M : Type*) [AddCommMonoid M] [Module ℂ M] h, @Module.Flat.isTorsionFree ℂ M _ _ _ h = DivisionSemiring.to_moduleIsTorsionFree) ∧
    (∀ h, @IsAlgClosed.instInfinite ℂ _ h = infinite) ∧
    (∀ h, @instIsStablyFiniteRingOfOrzechProperty ℂ _ h = Matrix.instIsStablyFiniteRingOfCommSemiring) ∧
    @Complex.hasStrictDerivAt_exp = strict_exp ∧ True := by
  simp only [implies_true, and_self]

end Ship
end

section -- Sym.Word
/-! The error of an amplitude, if each row is summed before it is multiplied by its coefficient. -/

open Finset

noncomputable section

namespace Sample.Prog

variable [Prog] {e0 L k s t m n count value mass : ℕ} {x y κ δ : ℝ}

def Approx (e0 L k : ℕ) (δ x : ℝ) (count value mass : ℕ) : Prop := mass ≤ 2 ^ L → letI mid := sPower (62 - L) * mass
  |x * 2 ^ 64 / 2 ^ ((e0 + L + 2 : ℕ) - 1441 : ℤ) - k * (value - mid)| ≤ 2 ^ 64 * count + δ * mid

theorem Approx.sum {x : ℕ → ℝ} {c v m : ℕ → ℕ} (h : ∀ i < n, Approx e0 L k δ (x i) (c i) (v i) (m i)) (le : ∑ i ∈ range n, c i ≤ count) :
    Approx e0 L k δ (∑ i ∈ range n, x i) count (∑ i ∈ range n, v i) (∑ i ∈ range n, m i) := fun l => by
  --> ⊢ |(∑ i ∈ range n, x i) * 2 ^ 64 / 2 ^ (↑(e0 + L + 2) - 1441) - ↑k * (↑(∑ i ∈ range n, v i) - ↑(sPower (62 - L) * ∑ i ∈ range n, m i))| ≤ 2 ^ 64 * ↑count + δ * ↑(sPower (62 - L) * ∑ i ∈ range n, m i)
  grw [← le]
  --> ⊢ … ≤ 2 ^ 64 * ↑(∑ i ∈ range n, c i) + …
  simpa only [← mul_sum, ← sum_div, ← sum_mul, sum_add_distrib, sum_sub_distrib, ← Nat.cast_sum] using
    (abs_sum_le_sum_abs ..).trans (sum_le_sum fun i hi => h i (mem_range.1 hi) ((single_le_sum_of_canonicallyOrdered hi).trans l))

theorem Approx.scale (hk : k ≤ full) (h : Approx e0 L k 16383 x 256 value mass) :
    Approx e0 L (2 ^ 64) 16384 x 262 (mulhi k value + mulhi (full - k) (sPower (62 - L) * mass)) mass := fun l => by
  --> ⊢ |x * 2 ^ 64 / 2 ^ (↑(e0 + L + 2) - 1441) - ↑(2 ^ 64) * (↑(mulhi k value + mulhi (18446744073709551615 - k) (sPower (62 - L) * mass)) - ↑(sPower (62 - L) * mass))| ≤ 2 ^ 64 * ↑262 + 16384 * ↑(sPower (62 - L) * mass)
  replace h := abs_le.1 (h l)
  --> h : -(2 ^ 64 * ↑256 + 16383 * ↑(sPower (62 - L) * mass)) ≤ x * 2 ^ 64 / 2 ^ (↑(e0 + L + 2) - 1441) - ↑k * (↑value - ↑(sPower (62 - L) * mass)) ∧ x * 2 ^ 64 / 2 ^ (↑(e0 + L + 2) - 1441) - ↑k * (↑value - ↑(sPower (62 - L) * mass)) ≤ 2 ^ 64 * ↑256 + 16383 * ↑(sPower (62 - L) * mass)
  generalize sPower _ * mass = m at h ⊢
  --> m : ℕ
  --> h : -(2 ^ 64 * ↑256 + 16383 * ↑m) ≤ … - ↑k * (↑value - ↑m) ∧ … - ↑k * (↑value - ↑m) ≤ 2 ^ 64 * ↑256 + 16383 * ↑m
  --> ⊢ |… - ↑(2 ^ 64) * (↑(mulhi k value + mulhi (18446744073709551615 - k) m) - ↑m)| ≤ 2 ^ 64 * ↑262 + 16384 * ↑m
  obtain ⟨r, hr, a⟩ := mulhi_spec k value
  --> r : ℕ;  hr : r ≤ 3 * 2 ^ 64;  a : k * value = mulhi k value * 2 ^ 64 + r
  obtain ⟨q, hq, b⟩ := mulhi_spec (full - k) m
  --> q : ℕ;  hq : q ≤ 3 * 2 ^ 64
  --> b : (18446744073709551615 - k) * m = mulhi (18446744073709551615 - k) m * 2 ^ 64 + q
  rify [hk] at h hr hq a b ⊢
  --> h : -(2 ^ 64 * 256 + 16383 * ↑m) ≤ x * 2 ^ 64 / 2 ^ (↑e0 + ↑L + 2 - 1441) - ↑k * (↑value - ↑m) ∧ x * 2 ^ 64 / 2 ^ (↑e0 + ↑L + 2 - 1441) - ↑k * (↑value - ↑m) ≤ 2 ^ 64 * 256 + 16383 * ↑m
  --> hr : ↑r ≤ 3 * 2 ^ 64;  hq : ↑q ≤ 3 * 2 ^ 64;  a : ↑k * ↑value = ↑(mulhi k value) * 2 ^ 64 + ↑r
  --> b : (18446744073709551615 - ↑k) * ↑m = ↑(mulhi (18446744073709551615 - k) m) * 2 ^ 64 + ↑q
  --> ⊢ |x * 2 ^ 64 / 2 ^ (↑e0 + ↑L + 2 - 1441) - 2 ^ 64 * (↑(mulhi k value) + ↑(mulhi (18446744073709551615 - k) m) - ↑m)| ≤ 2 ^ 64 * 262 + 16384 * ↑m
  refine abs_le.2 ⟨?_, ?_⟩
  --> ⊢ -(2 ^ 64 * 262 + 16384 * ↑m) ≤ …
  · linear_combination h.1 - a - b + r.cast_nonneg (α := ℝ) + q.cast_nonneg (α := ℝ) + m.cast_nonneg (α := ℝ) * 2
  --> ⊢ … ≤ 2 ^ 64 * 262 + 16384 * ↑m
  · linear_combination h.2 + a + b + hr + hq

def Sharp (x : ℝ) (v n : ℕ) : Prop := sError v < 1086 → |sNum (min v full) - x| ≤ 2 ^ (sError v - 515 : ℤ) * (512 / sPower (v / 2048 % 64) + n + 18 : ℕ)

variable [Spec]

theorem Near.approx {e : ℕ} (h : Near x s (e - 1441) m (0 + 12288)) (few : L < 50) (hk : k ≤ full) (hκ : |κ - k| ≤ 5) (ht : t = m / sPower (min 63 (e0 + L + 2 - e))) :
    Approx e0 L k 16383 (κ * x / 2 ^ 64) 1 (sPower (64 - min (L + 2) (e0 + L + 2 - e)) + t - s % 2 * 2 * t) (sPower (min 50 (e - e0))) := fun hL => by
  --> ⊢ |κ * x / 2 ^ 64 * 2 ^ 64 / 2 ^ (↑(e0 + L + 2) - 1441) - ↑k * (↑(sPower (64 - min (L + 2) (e0 + L + 2 - e)) + t - s % 2 * 2 * t) - ↑(sPower (62 - L) * sPower (min 50 (e - e0))))| ≤ 2 ^ 64 * ↑1 + 16383 * ↑(sPower (62 - L) * sPower (min 50 (e - e0)))
  obtain ⟨hm, y, rfl, hy⟩ := h
  --> hm : m ≤ 18446744073709551615;  y : ℝ;  hy : |y - ↑m| ≤ 0 + 12288
  --> ⊢ |κ * ((-1) ^ s * 2 ^ (↑e - 1441) * y) / 2 ^ 64 * 2 ^ 64 / 2 ^ (↑(e0 + L + 2) - 1441) - …| ≤ …
  simp only [sPower_eq] at hL ht ⊢
  --> hL : 2 ^ min 50 (e - e0) ≤ 2 ^ L;  ht : t = m / 2 ^ min 63 (e0 + L + 2 - e)
  --> ⊢ |… - ↑k * (↑(2 ^ (64 - min (L + 2) (e0 + L + 2 - e)) + t - s % 2 * 2 * t) - ↑(2 ^ (62 - L) * 2 ^ min 50 (e - e0)))| ≤ 2 ^ 64 * ↑1 + 16383 * ↑(2 ^ (62 - L) * 2 ^ min 50 (e - e0))
  replace hL := (Nat.pow_le_pow_iff_right Nat.one_lt_two).1 hL
  --> hL : min 50 (e - e0) ≤ L
  have small : min 50 (e - e0) = e - e0 := (min_choice ..).resolve_left (hL.trans_lt few).ne
  rw [small] at hL ⊢
  --> hL : e - e0 ≤ L
  --> ⊢ |… - ↑k * (… - ↑(2 ^ (62 - L) * 2 ^ (e - e0)))| ≤ 2 ^ 64 * ↑1 + 16383 * ↑(2 ^ (62 - L) * 2 ^ (e - e0))
  have l : ((e0 + L + 2 : ℕ) - 1441 : ℤ) = e - 1441 + (e0 + L + 2 - e : ℕ) ∧ 62 - L + (e - e0) = 64 - min (L + 2) (e0 + L + 2 - e) := by clear hk ht hm; omega
  generalize e0 + L + 2 - e = n at l ht
  --> n : ℕ;  l : ↑(e0 + L + 2) - 1441 = ↑e - 1441 + ↑n ∧ 62 - L + (e - e0) = 64 - min (L + 2) n
  --> ht : t = m / 2 ^ min 63 n
  --> ⊢ |… - ↑k * (↑(2 ^ (64 - min (L + 2) n) + t - s % 2 * 2 * t) - ↑(2 ^ (62 - L) * 2 ^ (e - e0)))| ≤ …
  have sum {n : ℕ} (h : t ≤ n) : (n + t - s % 2 * 2 * t : ℕ) - n = (-1 : ℝ) ^ s * t := by
    rw [neg_one_pow_eq_pow_mod_two]
    --> ⊢ ↑(n + t - s % 2 * 2 * t) - ↑n = (-1) ^ (s % 2) * ↑t
    obtain k | k := s.mod_two_eq_zero_or_one <;> rw [k, Nat.cast_sub (by clear * - h; omega)] <;> push_cast <;> ring
  have p : (0 : ℝ) < 2 ^ n := pow_pos two_pos n
  have hj : 64 ≤ min 63 n + (64 - min (L + 2) n) := by clear * - few; omega
  rw [← pow_add, l.2]
  --> ⊢ |… - ↑k * (… - ↑(2 ^ (64 - min (L + 2) n)))| ≤ 2 ^ 64 * ↑1 + 16383 * ↑(2 ^ (64 - min (L + 2) n))
  generalize 64 - min (L + 2) n = j at hj
  --> j : ℕ;  hj : 64 ≤ min 63 n + j
  --> ⊢ |… - ↑k * (↑(2 ^ j + t - s % 2 * 2 * t) - ↑(2 ^ j))| ≤ 2 ^ 64 * ↑1 + 16383 * ↑(2 ^ j)
  replace hj := (Nat.pow_le_pow_right two_pos hj).trans_eq (pow_add ..)
  --> hj : 2 ^ 64 ≤ 2 ^ min 63 n * 2 ^ j
  have b {m n : ℕ} (h : m ≤ n) : |(m : ℝ)| ≤ n := m.abs_cast.trans_le (Nat.cast_le.2 h)
  have lt : m < 2 ^ 64 := hm.trans_lt (by decide)
  have cut : |(m / 2 ^ n - t : ℝ)| ≤ 1 := by
    obtain ⟨e, h⟩ | ⟨e, -⟩ := (min_cases n 63).symm <;> rw [ht, min_comm, e]
    --> hL : e✝ - e0 ≤ L;  small : min 50 (e✝ - e0) = e✝ - e0
    --> l : ↑(e0 + L + 2) - 1441 = ↑e✝ - 1441 + ↑n ∧ 62 - L + (e✝ - e0) = 64 - min (L + 2) n
    --> e : min n 63 = 63;  h : 63 < n  ⊢ |↑m / 2 ^ n - ↑(m / 2 ^ 63)| ≤ 1
    · exact abs_sub_le_of_nonneg_of_le (by positivity) (div_le_one_of_le₀ (mod_cast lt.le.trans (Nat.pow_le_pow_right two_pos h)) p.le)
        (Nat.cast_nonneg _) (Nat.cast_le_one.2 ((Nat.div_le_div_right hm).trans (by decide)))
    --> hL : e✝ - e0 ≤ L;  small : min 50 (e✝ - e0) = e✝ - e0
    --> l : ↑(e0 + L + 2) - 1441 = ↑e✝ - 1441 + ↑n ∧ 62 - L + (e✝ - e0) = 64 - min (L + 2) n
    --> e : min n 63 = n  ⊢ |↑m / 2 ^ n - ↑(m / 2 ^ n)| ≤ 1
    · rw [← Nat.floor_div_eq_div (K := ℝ), Nat.cast_pow]
      --> ⊢ |↑m / 2 ^ n - ↑⌊↑m / ↑2 ^ n⌋₊| ≤ 1
      exact Nat.abs_sub_floor_le (by positivity)
  have err := (abs_add_three ..).trans (add_le_add_three (abs_mul_le hκ hy) (abs_mul_le hκ (b hm)) (abs_mul_le (b hk) hy))
  --> err : |(κ - ↑k) * (y - ↑m) + (κ - ↑k) * ↑m + ↑k * (y - ↑m)| ≤ 5 * (0 + 12288) + 5 * ↑18446744073709551615 + ↑18446744073709551615 * (0 + 12288)
  replace err : _ ≤ (16383 * (2 ^ 64 : ℕ) : ℝ) := err.trans (by norm_num)
  --> err : |(κ - ↑k) * (y - ↑m) + (κ - ↑k) * ↑m + ↑k * (y - ↑m)| ≤ 16383 * ↑(2 ^ 64)
  grw [hj, min_le_right] at err
  --> err : |(κ - ↑k) * (y - ↑m) + (κ - ↑k) * ↑m + ↑k * (y - ↑m)| ≤ 16383 * ↑(2 ^ n * 2 ^ j)
  rw [sum (ht ▸ Nat.div_le_of_le_mul (lt.le.trans hj)), l.1, zpow_add₀ two_ne_zero, zpow_natCast]
  --> ⊢ |… / (2 ^ (↑e - 1441) * 2 ^ n) - ↑k * ((-1) ^ s * ↑t)| ≤ 2 ^ 64 * ↑1 + 16383 * ↑(2 ^ j)
  refine (congrArg abs ?_).trans_le ((abs_sign_mul s _).trans_le ((abs_add_le ..).trans
    ((add_le_add (abs_mul_le (b (n := 2 ^ 64) (hk.trans (by decide))) cut) (abs_mul_le err (abs_of_pos (inv_pos.2 p)).le)).trans_eq ?_)))
  --> ⊢ … = (-1) ^ s * (↑k * (↑m / 2 ^ n - ↑t) + ((κ - ↑k) * (y - ↑m) + (κ - ↑k) * ↑m + ↑k * (y - ↑m)) * (2 ^ n)⁻¹)
  iterate 2 push_cast; field_simp; ring1
  --> err : |(κ - ↑k) * (y - ↑m) + (κ - ↑k) * ↑m + ↑k * (y - ↑m)| ≤ 16383 * ↑(2 ^ min 63 n * 2 ^ j)
  --> ⊢ 1 ≤ 2
  decide

theorem sharp_of (a b top : ℕ) (hy : |y| ≤ 256 * (n + 17)) : Sharp (2 ^ (top - 1441 : ℤ) * (a - b + y)) (sRound a b top) n := …  -- left out, as it's much like another proof

theorem Approx.sharp (few : n ≤ 32) (hL : sBits mass < 50) (h : Approx e0 (sBits mass) (2 ^ 64) 16384 x (n * 262) value mass) :
    Sharp x (sRound value (sPower (62 - sBits mass) * mass) (e0 + sBits mass + 2)) n := by
  have l : mass ≤ 2 ^ sBits mass := by
    rw [sBits_eq, sPower_eq]
    --> ⊢ mass ≤ 2 ^ if mass ≤ 2 ^ sLg mass then sLg mass else mass
    split_ifs with k
    --> k : mass ≤ 2 ^ sLg mass  ⊢ mass ≤ 2 ^ sLg mass
    exacts [k, Nat.lt_two_pow_self.le]
  replace h := h l
  --> h : |x * 2 ^ 64 / 2 ^ (↑(e0 + sBits mass + 2) - 1441) - ↑(2 ^ 64) * (↑value - ↑(sPower (62 - sBits mass) * mass))| ≤ 2 ^ 64 * ↑(n * 262) + 16384 * ↑(sPower (62 - sBits mass) * mass)
  replace l := (Nat.mul_le_mul (sPower_eq _).le l).trans_eq (pow_sub_mul_pow 2 (hL.le.trans (by decide : 50 ≤ 62)))
  --> l : sPower (62 - sBits mass) * mass ≤ 2 ^ 62
  generalize sPower _ * mass = m, e0 + _ + 2 = top at h l ⊢
  --> m top : ℕ
  --> h : |x * 2 ^ 64 / 2 ^ (↑top - 1441) - ↑(2 ^ 64) * (↑value - ↑m)| ≤ 2 ^ 64 * ↑(n * 262) + 16384 * ↑m
  --> l : m ≤ 2 ^ 62  ⊢ Sharp x (sRound value m top) n
  convert sharp_of (y := x / 2 ^ (top - 1441 : ℤ) - (value - m)) value m top ?_ using 1
  --> ⊢ x = 2 ^ (↑top - 1441) * (↑value - ↑m + (x / 2 ^ (↑top - 1441) - (↑value - ↑m)))
  · rw [add_sub_cancel, mul_div_cancel₀ _ (zpow_ne_zero _ two_ne_zero)]
  --> ⊢ |x / 2 ^ (↑top - 1441) - (↑value - ↑m)| ≤ 256 * (↑n + 17)
  rw [abs_le] at h ⊢
  --> h : -(2 ^ 64 * ↑(n * 262) + 16384 * ↑m) ≤ … ∧ x * 2 ^ 64 / 2 ^ (↑top - 1441) - ↑(2 ^ 64) * (↑value - ↑m) ≤ 2 ^ 64 * ↑(n * 262) + 16384 * ↑m
  --> ⊢ -(256 * (↑n + 17)) ≤ … ∧ x / 2 ^ (↑top - 1441) - (↑value - ↑m) ≤ 256 * (↑n + 17)
  rify at h l few
  --> h : -(2 ^ 64 * (↑n * 262) + 16384 * ↑m) ≤ x * 2 ^ 64 / 2 ^ (↑top - 1441) - 2 ^ 64 * (↑value - ↑m) ∧ x * 2 ^ 64 / 2 ^ (↑top - 1441) - 2 ^ 64 * (↑value - ↑m) ≤ 2 ^ 64 * (↑n * 262) + 16384 * ↑m
  --> l : ↑m ≤ 2 ^ 62;  few : ↑n ≤ 32
  exact ⟨by linear_combination h.1 / 2 ^ 64 + l / 2 ^ 50 + 6 * few, by linear_combination h.2 / 2 ^ 64 + l / 2 ^ 50 + 6 * few⟩

end Sample.Prog

end
end

section -- Sym.Null
/-! Words that are antisymmetric in two neighbouring phonons stand for polynomials that are orthogonal to the physical Fock space. -/

open scoped RealInnerProductSpace
open Finset

noncomputable section

namespace Fock
open Free (avg len sig)
open Word

variable {D D' : Type} [NormedAddCommGroup D] [InnerProductSpace ℝ D] [NormedAddCommGroup D'] [InnerProductSpace ℝ D']

/-- Words with `m` phonons so far in element `k`, whose phonons lie in `S k`. With `true`, they contain a commutator. -/
inductive Word.Spelled (S : ℕ → Set D) : Bool → (k m : ℕ) → Word D → Prop
  | nil : Spelled S false 0 0 nil
  | app {b k m u x} : u ∈ S k → Spelled S b k m x → Spelled S b k (m + 1) (app u x)
  | mark {b k m x} : Spelled S b k m x → Spelled S b (k + 1) 0 (mark m x)
  | swap {k m u v x} : u ∈ S k → v ∈ S k → Spelled S false k m x → Spelled S true k (m + 2) (app u (app v x) - app v (app u x))

def Word.spelled (S : ℕ → Set D) (b : Bool) (k m : ℕ) : Submodule ℝ (Word D) := .span ℝ {x | Spelled S b k m x}

variable {S : ℕ → Set D} {b : Bool} {k m : ℕ} {x : Word D} {e : ℕ → D →ₗ[ℝ] D'}

theorem Word.map_spelled {b' k' m'} (f : Word D →ₗ[ℝ] Word D) (h : ∀ {x}, Spelled S b k m x → Spelled S b' k' m' (f x)) (hx : x ∈ spelled S b k m) :
    f x ∈ spelled S b' k' m' :=
  (f.map_span_le _ _).2 (fun _ k => Submodule.subset_span (h k)) ⟨x, hx, rfl⟩

def Model.ignored (e : ℕ → D →ₗ[ℝ] D') (R : Model D D') : Submodule ℝ (Word D) where
  carrier := {z | ∃ ζ, (z, ζ) ∈ R ∧ ∀ M η, ⟪Γ (avg e M) η, ζ M⟫ = 0}
  zero_mem' := ⟨0, R.zero_mem, by simp⟩
  add_mem' := fun ⟨_, a, b⟩ ⟨_, c, d⟩ => ⟨_, (R.add_mem a c :), by simp [inner_add_right, b, d]⟩
  smul_mem' := fun k _ ⟨_, a, b⟩ => ⟨_, (R.smul_mem k a :), by simp [inner_smul_right, b]⟩

variable [OneBody D] [OneBody D'] {A : ℕ → Layer D} {R : ℕ → Model D D'}

theorem IsLabels.inner_cre (he : IsLabels e) (M t : ℕ) : ∃ c : ℝ, ∀ u η χ, ⟪Γ (avg e M) η, cre (e t u) χ⟫ = c * ⟪Γ (avg e M) (ann u η), χ⟫ := by
  obtain ⟨c, h⟩ : ∃ c : ℝ, ∀ u g, ⟪e t u, avg e M g⟫ = ⟪c • u, g⟫ := ⟨if t ∈ range (M + 1) then √((M + 1 : ℕ) : ℝ)⁻¹ else 0, fun u g => by
    --> u g : D  ⊢ ⟪(e t) u, (avg e M) g⟫ = ⟪(if t ∈ range (M + 1) then √(↑(M + 1))⁻¹ else 0) • u, g⟫
    simp only [Free.avg_apply, inner_sum, inner_smul_right, he.1, real_inner_smul_left, mul_ite, ite_mul, mul_zero, zero_mul, sum_ite_eq]⟩
  exact ⟨c, fun u η χ => by rw [inner_cre_right, ann_Γ (h u), ann_smul, map_smul, real_inner_smul_left]⟩

theorem mark_ignored (he : IsLabels e) (R0 : R 0 = .start) (R1 : ∀ n, R (n + 1) = (A n).next e (R n)) (hS : ∀ k, S k ⊆ .range (A k).i) :
    spelled S true k m ≤ ((R (k + 1)).ignored e).comap (mark m) := by
  choose c hc using he.inner_cre
  --> c : ℕ → ℕ → ℝ
  --> hc : ∀ (M t : ℕ) (u : D) (η : Fock D) (χ : Fock D'), ⟪(Γ (avg e M)) η, (cre ((e t) u)) χ⟫ = c M t * ⟪(Γ (avg e M)) ((ann u) η), χ⟫
  let P (b : Bool) (k m x) := ∃ w ∈ len m, ∃ p ∈ R k, (A k).cat w p.1 = x ∧
    (b → ∀ M (s : ℝ) t j η, ⟪Γ (avg e M) η, tmul (sig (s • (e · ∘ₗ (A k).i)) t j w) (p.2 M)⟫ = 0)
  have close {b k m x} : P b k m x → ∃ ζ, (mark m x, ζ) ∈ R (k + 1) ∧ (b → ∀ M η, ⟪Γ (avg e M) η, ζ M⟫ = 0) := by
    rintro ⟨w, hw, p, hp, rfl, h⟩
    --> w : Free (A k).V;  hw : w ∈ len m;  p : Word D × (ℕ → Fock D');  hp : p ∈ R k
    --> h : b = true → ∀ (M : ℕ) (s : ℝ) (t j : ℕ) (η : Fock D), ⟪(Γ (avg e M)) η, (tmul ((sig (s • fun x => e x ∘ₗ (A k).i) t j) w)) (p.2 M)⟫ = 0
    --> ⊢ ∃ ζ, ((mark m) (((A k).cat w) p.1), ζ) ∈ R (k + 1) ∧ …
    have := ((A k).next e (R k)).smul_mem (√m.factorial * (m.factorial : ℝ)⁻¹)⁻¹ (Submodule.subset_span ⟨p, hp, m, w, hw, rfl⟩)
    --> this : (√↑m.factorial * (↑m.factorial)⁻¹)⁻¹ • ((√↑m.factorial * (↑m.factorial)⁻¹) • (mark m) (((A k).cat w) p.1), fun M => (tmul ((Free.path (fun x => e x ∘ₗ (A k).i) M) w)) (p.2 M)) ∈ Layer.next e (R k) (A k)
    rw [← R1, Prod.smul_mk, inv_smul_smul₀ (by positivity)] at this
    --> this : ((mark m) (((A k).cat w) p.1), … • …) ∈ R (k + 1)
    exact ⟨_, this, fun hb M η => (inner_smul_right ..).trans (mul_eq_zero_of_right _ (h hb ..))⟩
  refine Submodule.span_le.2 fun x (h : Spelled S true k m x) => (close (b := true) ?_).imp fun _ => .imp_right (· rfl)
  --> x : Word D;  h : Spelled S true k m x  ⊢ P true k m x
  generalize true = b at h
  --> b : Bool;  h : Spelled S b k m x  ⊢ P b k m x
  induction h with
  --> ⊢ P false 0 0 nil
  | nil => exact ⟨_, Free.nil_mem, (nil, fun _ => vac), R0 ▸ Submodule.mem_span_singleton_self _, Layer.cat_nil .., nofun⟩
  | app hu _ ih =>
    --> u✝ : D;  hu : u✝ ∈ S k✝;  a✝ : Spelled S b✝ k✝ m✝ x✝;  ih : P b✝ k✝ m✝ x✝
    --> ⊢ P b✝ k✝ (m✝ + 1) ((app u✝) x✝)
    obtain ⟨w, hw, p, hp, rfl, h⟩ := ih
    --> w : Free (A k✝).V;  hw : w ∈ len m✝;  p : Word D × (ℕ → Fock D');  hp : p ∈ R k✝
    --> h : b✝ = true → ∀ (M : ℕ) (s : ℝ) (t j : ℕ) (η : Fock D), ⟪(Γ (avg e M)) η, (tmul ((sig (s • fun x => e x ∘ₗ (A k✝).i) t j) w)) (p.2 M)⟫ = 0
    --> a✝ : Spelled S b✝ k✝ m✝ (((A k✝).cat w) p.1)  ⊢ P b✝ k✝ (m✝ + 1) ((app u✝) (((A k✝).cat w) p.1))
    obtain ⟨u, rfl⟩ := hS _ hu
    --> u : (A k✝).V;  hu : (A k✝).i u ∈ S k✝  ⊢ P b✝ k✝ (m✝ + 1) ((app ((A k✝).i u)) (((A k✝).cat w) p.1))
    exact ⟨_, Free.cons_mem u hw, p, hp, Layer.cat_cons .., fun hb => by simp [Free.sig_cons, inner_add_right, inner_sum, inner_smul_right, hc, h hb]⟩
  | mark _ ih =>
    --> a✝ : Spelled S b✝ k✝ m✝ x✝;  ih : P b✝ k✝ m✝ x✝  ⊢ P b✝ (k✝ + 1) 0 ((mark m✝) x✝)
    obtain ⟨ζ, hp, h⟩ := close ih
    --> ζ : ℕ → Fock D';  hp : ((mark m✝) x✝, ζ) ∈ R (k✝ + 1)
    --> h : b✝ = true → ∀ (M : ℕ) (η : Fock D), ⟪(Γ (avg e M)) η, ζ M⟫ = 0
    exact ⟨_, Free.nil_mem, _, hp, Layer.cat_nil .., fun hb => by simp [h hb]⟩
  | swap hu hv _ ih =>
    --> u✝ v✝ : D;  hu : u✝ ∈ S k✝;  hv : v✝ ∈ S k✝;  a✝ : Spelled S false k✝ m✝ x✝;  ih : P false k✝ m✝ x✝
    --> ⊢ P true k✝ (m✝ + 2) ((app u✝) ((app v✝) x✝) - (app v✝) ((app u✝) x✝))
    obtain ⟨w, hw, p, hp, rfl, -⟩ := ih
    --> w : Free (A k✝).V;  hw : w ∈ len m✝;  p : Word D × (ℕ → Fock D');  hp : p ∈ R k✝
    --> a✝ : Spelled S false k✝ m✝ (((A k✝).cat w) p.1)
    --> ⊢ P true k✝ (m✝ + 2) ((app u✝) ((app v✝) (((A k✝).cat w) p.1)) - (app v✝) ((app u✝) (((A k✝).cat w) p.1)))
    obtain ⟨u, rfl⟩ := hS _ hu
    --> u : (A k✝).V;  hu : (A k✝).i u ∈ S k✝
    --> ⊢ P true k✝ (m✝ + 2) ((app ((A k✝).i u)) ((app v✝) (((A k✝).cat w) p.1)) - (app v✝) ((app ((A k✝).i u)) (((A k✝).cat w) p.1)))
    obtain ⟨v, rfl⟩ := hS _ hv
    --> v : (A k✝).V;  hv : (A k✝).i v ∈ S k✝
    --> ⊢ P true k✝ (m✝ + 2) ((app ((A k✝).i u)) ((app ((A k✝).i v)) (((A k✝).cat w) p.1)) - (app ((A k✝).i v)) …)
    refine ⟨_, sub_mem (Free.cons_mem u (Free.cons_mem v hw)) (Free.cons_mem v (Free.cons_mem u hw)), p, hp, by simp, fun _ => ?_⟩
    --> x✝ : true = true
    --> ⊢ ∀ (M : ℕ) (s : ℝ) (t j : ℕ) (η : Fock D), ⟪(Γ (avg e M)) η, (tmul ((sig (s • fun x => e x ∘ₗ (A k✝).i) t j) ((Free.cons u) ((Free.cons v) w) - (Free.cons v) ((Free.cons u) w)))) (p.2 M)⟫ = 0
    simp [Free.sig_cons, inner_add_right, inner_sub_right, inner_sum, inner_smul_right, hc, ann_comm ((A _).i u)]

end Fock

end
end

section -- Sym.Temple
/-! The lower bound of Fock/WordMain.lean, with any combination `ν` of commutators taken off the residual. -/

open scoped RealInnerProductSpace
open Finset

noncomputable section
set_option maxHeartbeats 400000

namespace Fock
open Word
open SU2 (shellf rad₀)
open Free (avg map_avg)

section
variable {D D' W : Type} [NormedAddCommGroup D] [InnerProductSpace ℝ D] [OneBody D] [NormedAddCommGroup D'] [InnerProductSpace ℝ D'] [OneBody D']
  [Fintype W] {γ : W → ℝ} {f d : D} {c : ℝ} {e : ℕ → D →ₗ[ℝ] D'} {U : Set D} {R : Model D D'} {X : Ch → Word D} {ν : Word D}

def Word.profit (γ : W → ℝ) (y : W → D →ₗ[ℝ] D) (X : Ch → Word D) (ν : Word D) : ℝ :=
  ∑ w, γ w * (2 * ⟪ν, wt (y w) (X .H)⟫ - ⟪ν, wt (y w) ν⟫) - 2 * ⟪ν, X .S⟫

theorem Model.nonneg_sub (he : IsLabels e) (hR : R ≤ R.weak e U) (h0 : (fun _ => vac) ∈ R.map (.snd ℝ _ _)) (h1 : ∀ u, R.Creates e u)
    {y : W → D →ₗ[ℝ] D} {y' : W → D' →ₗ[ℝ] D'} (hy : ∀ w, R.Stable (y w) (y' w))
    (hν : ν ∈ R.ignored e) (sym : ∀ w u v, ⟪y' w u, v⟫ = ⟪u, y' w v⟫) (hX : X ∈ R.closed e U (frame f d) (⟪d, d + ksq d⟫ + c) 1)
    (gap : ∀ M, Temple (HamIn (avg e M f) (avg e M d) c) (∑ w, γ w • Γ (y' w)))
    (pos : ∑ w, γ w * ⟪X .H, Word.wt (y w) (X .H)⟫ < ⟪X .S, X .H⟫ + profit γ y X ν) (η) (hη : Γ par η = η) : 0 ≤ ⟪η, HamIn f d c η⟫ := by
  obtain ⟨p, hp, k : p.2 = _⟩ : (fun M => Γ (avg e M) η) ∈ R.map (.snd ℝ _ _) := by
    clear hη
    induction η with simp only [Γ_vac, Γ_cre, map_add, map_smul]
    --> ⊢ (fun M => vac) ∈ Submodule.map (LinearMap.snd ℝ (Word D) (ℕ → Fock D')) R
    | vac => exact h0
    --> u : D;  h : (fun M => (Γ (avg e M)) φ✝) ∈ Submodule.map (LinearMap.snd ℝ (Word D) (ℕ → Fock D')) R
    --> ⊢ (fun M => (cre ((avg e M) u)) ((Γ (avg e M)) φ✝)) ∈ Submodule.map (LinearMap.snd ℝ (Word D) (ℕ → Fock D')) R
    | cre u _ h => obtain ⟨p, hp, k⟩ := h; simp only [← congrFun k]; exact h1 u hp
    --> a : (fun M => (Γ (avg e M)) φ✝) ∈ Submodule.map (LinearMap.snd ℝ (Word D) (ℕ → Fock D')) R
    --> b : (fun M => (Γ (avg e M)) ψ✝) ∈ Submodule.map (LinearMap.snd ℝ (Word D) (ℕ → Fock D')) R
    --> ⊢ (fun M => (Γ (avg e M)) φ✝ + (Γ (avg e M)) ψ✝) ∈ Submodule.map (LinearMap.snd ℝ (Word D) (ℕ → Fock D')) R
    | add _ _ a b => exact add_mem a b
    --> hX : X ∈ closed e U R (frame f d) (⟪d, d + ksq d⟫ + c✝) 1
    --> gap : ∀ (M : ℕ), Temple (HamIn ((avg e M) f) ((avg e M) d) c✝) (∑ w, γ w • Γ (y' w))
    --> a : (fun M => (Γ (avg e M)) φ✝) ∈ Submodule.map (LinearMap.snd ℝ (Word D) (ℕ → Fock D')) R
    --> ⊢ (fun M => c • (Γ (avg e M)) φ✝) ∈ Submodule.map (LinearMap.snd ℝ (Word D) (ℕ → Fock D')) R
    | smul c _ a => exact Submodule.smul_mem _ c a
  --> p : Word D × (ℕ → Fock D');  hp : p ∈ ↑R;  k : p.2 = fun M => (Γ (avg e M)) η
  obtain ⟨χ, ⟨hχ, ev⟩, w⟩ := Model.mem_closed.1 hX
  --> χ : ℕ → Fock D'
  --> w : ∀ (μ : Ch), (X μ, fun M => (Op (fun β => (avg e M) (frame f d β)) (⟪d, d + ksq d⟫ + c) μ) (χ M)) ∈ weak e U R
  --> hχ : (X Ch.S, χ) ∈ R;  ev : ∀ (M : ℕ), (Γ par) (χ M) = 1 • χ M
  obtain ⟨-, -, ⟨ρ, hρ⟩, a⟩ := w .H
  --> a : ∀ q ∈ R, Filter.Tendsto (fun M => ⟪q.2 M, (X Ch.H, fun M => (Op (fun β => (avg e M) (frame f d β)) (⟪d, d + ksq d⟫ + c) Ch.H) (χ M)).2 M⟫) Filter.atTop (nhds ⟪q.1, (X Ch.H, fun M => (Op (fun β => (avg e M) (frame f d β)) (⟪d, d + ksq d⟫ + c) Ch.H) (χ M)).1⟫)
  --> ρ : ℕ → Fock D'
  --> hρ : ((X Ch.H, fun M => (Op (fun β => (avg e M) (frame f d β)) (⟪d, d + ksq d⟫ + c) Ch.H) (χ M)).1, ρ) ∈ R
  obtain ⟨ζ, hζ, zero⟩ := hν
  --> ζ : ℕ → Fock D';  hζ : (ν, ζ) ∈ R;  zero : ∀ (M : ℕ) (η : Fock D), ⟪(Γ (avg e M)) η, ζ M⟫ = 0
  replace zero : ⟪p.1, ν⟫ = 0 := tendsto_nhds_unique ((hR hζ).2.2.2 p hp) (by simp only [k, zero, tendsto_const_nhds])
  replace sym (w) : ⟪X .H, wt (y w) ν⟫ = ⟪ν, wt (y w) (X .H)⟫ := tendsto_nhds_unique ((hR (hy w hζ)).2.2.2 _ hρ)
    (((hR (hy w hρ)).2.2.2 _ hζ).congr fun M => (real_inner_comm ..).trans (inner_Γ_left (sym w) ..))
  replace hρ : (X .H - ν, ρ - ζ) ∈ R := sub_mem hρ hζ
  generalize ρ - ζ = ρ at hρ
  --> hρ : (X Ch.H - ν, ρ) ∈ R
  have b := (hR hρ).2.2.2
  --> b : ∀ q ∈ R, Filter.Tendsto (fun M => ⟪q.2 M, (X Ch.H - ν, ρ).2 M⟫) Filter.atTop (nhds ⟪q.1, (X Ch.H - ν, ρ).1⟫)
  refine not_lt.1 fun n => ?_
  --> n : ⟪η, (HamIn f d c) η⟫ < 0  ⊢ False
  have := le_of_tendsto_of_tendsto' ((((tendsto_finsetSum univ fun w _ => ((hR (hy w hρ)).2.2.2 _ hρ).const_mul (γ w)).sub
    ((b _ hχ).const_mul 2)).add (a _ hχ)).const_mul ⟪η, HamIn f d c η⟫) (((b p hp).sub (a p hp)).pow 2) fun M => by
      --> M : ℕ  ⊢ (long)
      have i (u v) := Free.inner_avg u v he.1 M
      --> i : ∀ (u v : D), ⟪(avg e M) u, (avg e M) v⟫ = ⟪u, v⟫  ⊢ (long)
      have := gap M (χ M) (Γ (avg e M) η) (ρ M) (by rw [ev, one_smul]) (by
        --> ⊢ (Γ par) ((Γ (avg e M)) η) = (Γ (avg e M)) η
        nth_rw 2 [← hη]; clear * - he; induction η <;> simp [*, map_avg he.par])
      --> this : ⟪(Γ (avg e M)) η, (HamIn ((avg e M) f) ((avg e M) d) c) ((Γ (avg e M)) η)⟫ < 0 → ⟪(Γ (avg e M)) η, (HamIn ((avg e M) f) ((avg e M) d) c) ((Γ (avg e M)) η)⟫ * (⟪ρ M, (∑ w, γ w • Γ (y' w)) (ρ M)⟫ - 2 * ⟪χ M, ρ M⟫ + ⟪χ M, (HamIn ((avg e M) f) ((avg e M) d) c) (χ M)⟫) ≤ (⟪(Γ (avg e M)) η, ρ M⟫ - ⟪(Γ (avg e M)) η, (HamIn ((avg e M) f) ((avg e M) d) c) (χ M)⟫) ^ 2
      --> ⊢ (long)
      simp only [he.HamIn_avg, Op_Γ _ i fun j => map_avg (he.mom j) M, inner_Γ_Γ i, LinearMap.sum_apply, LinearMap.smul_apply,
        inner_sum, inner_smul_right] at this
      --> this : ⟪η, (Op (frame f d) (⟪d, d + ksq d⟫ + c) Ch.H) η⟫ < 0 → ⟪η, (Op (frame f d) (⟪d, d + ksq d⟫ + c) Ch.H) η⟫ * (∑ x, γ x * ⟪ρ M, (Γ (y' x)) (ρ M)⟫ - 2 * ⟪χ M, ρ M⟫ + ⟪χ M, (Op (fun β => (avg e M) (frame f d β)) (⟪d, d + ksq d⟫ + c) Ch.H) (χ M)⟫) ≤ (⟪(Γ (avg e M)) η, ρ M⟫ - ⟪(Γ (avg e M)) η, (Op (fun β => (avg e M) (frame f d β)) (⟪d, d + ksq d⟫ + c) Ch.H) (χ M)⟫) ^ 2
      --> ⊢ (long)
      rw [k]; exact this n
  --> this : ⟪η, (HamIn f d c) η⟫ * (∑ c, γ c * ⟪(X Ch.H - ν, ρ).1, (((wt (y c)).prodMap ((Γ (y' c)).compLeft ℕ)) (X Ch.H - ν, ρ)).1⟫ - 2 * ⟪(X Ch.S, χ).1, (X Ch.H - ν, ρ).1⟫ + ⟪(X Ch.S, χ).1, (X Ch.H, fun M => (Op (fun β => (avg e M) (frame f d β)) (⟪d, d + ksq d⟫ + c) Ch.H) (χ M)).1⟫) ≤ (⟪p.1, (X Ch.H - ν, ρ).1⟫ - ⟪p.1, (X Ch.H, fun M => (Op (fun β => (avg e M) (frame f d β)) (⟪d, d + ksq d⟫ + c) Ch.H) (χ M)).1⟫) ^ 2
  dsimp only [LinearMap.prodMap_apply] at this
  --> this : ⟪η, (HamIn f d c) η⟫ * (∑ c, γ c * ⟪X Ch.H - ν, (wt (y c)) (X Ch.H - ν)⟫ - 2 * ⟪X Ch.S, X Ch.H - ν⟫ + ⟪X Ch.S, X Ch.H⟫) ≤ (⟪p.1, X Ch.H - ν⟫ - ⟪p.1, X Ch.H⟫) ^ 2
  simp only [profit, map_sub, inner_sub_left, inner_sub_right, sym, zero, real_inner_comm ν (X .S), mul_sub (γ _), mul_left_comm (γ _) 2, sum_sub_distrib, ← mul_sum] at this pos
  --> this : ⟪η, (HamIn f d c) η⟫ * (∑ x, γ x * ⟪X Ch.H, (wt (y x)) (X Ch.H)⟫ - ∑ x, γ x * ⟪ν, (wt (y x)) (X Ch.H)⟫ - (∑ x, γ x * ⟪ν, (wt (y x)) (X Ch.H)⟫ - ∑ x, γ x * ⟪ν, (wt (y x)) ν⟫) - 2 * (⟪X Ch.S, X Ch.H⟫ - ⟪ν, X Ch.S⟫) + ⟪X Ch.S, X Ch.H⟫) ≤ (⟪p.1, X Ch.H⟫ - 0 - ⟪p.1, X Ch.H⟫) ^ 2
  --> pos : … < ⟪X Ch.S, X Ch.H⟫ + (2 * ∑ i, γ i * ⟪ν, (wt (y i)) (X Ch.H)⟫ - ∑ x, γ x * ⟪ν, (wt (y x)) ν⟫ - 2 * ⟪ν, X Ch.S⟫)
  linarith only [this, mul_lt_mul_of_neg_left pos n]

end

namespace Shells

variable {L : Shells} {Λ a b c : ℝ} {X : Ch → Word (Dom Λ ℝ)} {D W : Type} [NormedAddCommGroup D] [InnerProductSpace ℝ D]
  [OneBody D] [Fintype W] {γ : W → ℝ} {e : ℕ → Dom Λ ℝ →ₗ[ℝ] D} {S : ℕ → Set (Dom Λ ℝ)} {ν : Word (Dom Λ ℝ)}

def letters (L : Shells) (k : ℕ) : Set (Dom Λ ℝ) := {u | k < L.n ∧ shell (L.lo k) (L.hi k) u = u}

theorem exists_rules_sub (hL : L.Tiles Λ) (he : IsLabels e) (hS : S ≤ L.letters) : ∃ (T : L.Rules Λ) (R : Model (Dom Λ ℝ) D) (U : Set (Dom Λ ℝ)),
    T.closed L.n = R.closed e U (∑ k ∈ range L.n, L.src Λ k) ∧ R ≤ R.weak e U ∧ (fun _ => vac) ∈ R.map (.snd ℝ _ _) ∧
    (∀ u, R.Creates e u) ∧ (∀ k, L.n = k + 1 → spelled S true k 0 ≤ (R.ignored e).comap (mark 0)) ∧
    ∀ y (y' : D →ₗ[ℝ] D), L.IsWeight y → (∀ t u, y' (e t u) = e t (y u)) → R.Stable y y' := …  -- left out, as it's much like another proof

theorem exists_tail_sub (hL : L.Tiles b) (hb : 0 < b) (hΛ : b ≤ Λ) : ∃ L' : Shells, L'.Tiles Λ ∧ (L'.n = L.n + 1 ∧ L.letters (Λ := Λ) ≤ L'.letters) ∧
    (∀ y, L.IsWeight (Λ := Λ) y → L'.IsWeight y) ∧ ∀ T' : L'.Rules Λ, ∃ T : L.Rules Λ, ∀ c, ∀ X ∈ T.closed L.n (L.const + c) 1,
      leave 0 (enter (source 0 (shellf Λ b Λ)) X) ∈ T'.closed L'.n (L'.const + c) 1 := …  -- left out, as it's much like another proof

theorem Good.cutBound_sub {y : W → Dom Λ ℝ →ₗ[ℝ] Dom Λ ℝ} {y' : W → D →ₗ[ℝ] D} {z : W → ℝ} (h : L.Good Λ c X) (hν : ν ∈ spelled L.letters true L.n 0) (hL : L.Tiles b)
    (hb : 0 < b) (hΛ : b ≤ Λ) (hy : ∀ w, L.IsWeight (y w)) (hz : ∀ w j, y w (mom j (shellf Λ b Λ)) = z w • mom j (shellf Λ b Λ))
    (he : IsLabels e) (hy' : ∀ w t u, y' w (e t u) = e t (y w u)) (sym : ∀ w u v, ⟪y' w u, v⟫ = ⟪u, y' w v⟫)
    (gap : ∀ M, DualGap (fun j => avg e M (Fvec Λ 1 j)) c (∑ w, γ w • Γ (y' w)))
    (pos : ∀ t, 0 ≤ t → t ≤ b⁻¹ / 2 → ∑ w, γ w * Word.resid (y w) X (z w * t) < ⟪X .S, X .H⟫ + profit γ y X ν) : CutBound Λ c := by
  obtain ⟨L', hL, ⟨hn, hS⟩, w, k⟩ := exists_tail_sub hL hb hΛ
  --> L' : Shells;  hL : L'.Tiles Λ;  hn : L'.n = L.n + 1;  hS : L.letters ≤ L'.letters
  --> w : ∀ (y : Dom Λ ℝ →ₗ[ℝ] Dom Λ ℝ), L.IsWeight y → L'.IsWeight y
  --> k : ∀ (T' : L'.Rules Λ), ∃ T, ∀ (c : ℝ), ∀ X ∈ T.closed L.n (L.const + c) 1, (leave 0) ((enter (source 0 (shellf Λ b Λ))) X) ∈ T'.closed L'.n (L'.const + c) 1
  obtain ⟨T', R, U, hT, r1, r2, r3, null, r4⟩ := exists_rules_sub hL he hS
  --> T' : L'.Rules Λ;  R : Model (Dom Λ ℝ) D;  U : Set (Dom Λ ℝ)
  --> hT : T'.closed L'.n = Model.closed e U R (∑ k ∈ range L'.n, L'.src Λ k);  r1 : R ≤ Model.weak e U R
  --> r2 : (fun x => vac) ∈ Submodule.map (LinearMap.snd ℝ (Word (Dom Λ ℝ)) (ℕ → Fock D)) R
  --> r3 : ∀ (u : Dom Λ ℝ), Model.Creates e R u
  --> null : ∀ (k : ℕ), L'.n = k + 1 → spelled L.letters true k 0 ≤ Submodule.comap (mark 0) (Model.ignored e R)
  --> r4 : ∀ (y : Dom Λ ℝ →ₗ[ℝ] Dom Λ ℝ) (y' : D →ₗ[ℝ] D), L'.IsWeight y → (∀ (t : ℕ) (u : Dom Λ ℝ), y' ((e t) u) = (e t) (y u)) → R.Stable y y'
  obtain ⟨f, d, hf, hd, hF, hs, hc, yd⟩ := exists_frame hL
  --> f d : Dom Λ ℝ;  hf : par f = f;  hd : par d = d;  hF : ∀ (j : Fin 3), (mom j) f = Fvec Λ 1 j
  --> hs : ∑ k ∈ range L'.n, L'.src Λ k = frame f d;  hc : L'.const = ⟪d, d + ksq d⟫
  --> yd : ∀ (y : Dom Λ ℝ →ₗ[ℝ] Dom Λ ℝ), L'.IsWeight y → y d = d
  obtain ⟨T, k⟩ := k T'
  --> T : L.Rules Λ
  --> k : ∀ (c : ℝ), ∀ X ∈ T.closed L.n (L.const + c) 1, (leave 0) ((enter (source 0 (shellf Λ b Λ))) X) ∈ T'.closed L'.n (L'.const + c) 1
  replace k := k c X (h T)
  --> k : (leave 0) ((enter (source 0 (shellf Λ b Λ))) X) ∈ T'.closed L'.n (L'.const + c) 1
  rw [hT, hs, hc] at k
  --> k : (leave 0) ((enter (source 0 (shellf Λ b Λ))) X) ∈ Model.closed e U R (frame f d) (⟪d, d + ksq d⟫ + c) 1
  refine EvenBound.cutBound (e := (1 : ℝ)) norm_one fun φ hφ => ?_
  --> φ : Fock (Dom Λ ℝ);  hφ : (Γ par) φ = φ  ⊢ 0 ≤ ⟪φ, (Ham (Fvec Λ 1)) φ⟫ + c * ‖φ‖ ^ 2
  rw [← funext hF, ← HamIn_zero]
  --> ⊢ 0 ≤ ⟪φ, (HamIn f 0 c) φ⟫
  simp only [← hF, ← map_avg (he.mom _)] at gap
  --> gap : ∀ (M : ℕ), DualGap (fun j => (mom j) ((avg e M) f)) c (∑ w, γ w • Γ (y' w))
  refine nonneg_shift True hf hd par.map_zero (fun η hη => Model.nonneg_sub he r1 r2 r3 (fun i => r4 _ _ (w _ (hy i)) (hy' i)) (null _ hn hν) sym k
    (fun M => (gap M).temple.shift (by rw [map_avg he.par, hf]) (by rw [map_avg he.par, hd]) sym
      fun i => by rw [map_avg (hy' i), yd _ (w _ (hy i))]) ?_ η (hη trivial)) φ fun _ => hφ
  --> η : Fock (Dom Λ ℝ);  hη : True → (Γ par) η = η
  --> ⊢ ∑ w, γ w * ⟪(leave 0) ((enter (source 0 (shellf Λ b Λ))) X) Ch.H, (wt (y w)) ((leave 0) ((enter (source 0 (shellf Λ b Λ))) X) Ch.H)⟫ < ⟪(leave 0) ((enter (source 0 (shellf Λ b Λ))) X) Ch.S, (leave 0) ((enter (source 0 (shellf Λ b Λ))) X) Ch.H⟫ + profit γ y ((leave 0) ((enter (source 0 (shellf Λ b Λ))) X)) ((mark 0) ν)
  obtain ⟨t, t0, t1, ht⟩ := inner_mom_shellf hb hΛ
  --> t : ℝ;  t0 : 0 ≤ t;  t1 : t ≤ b⁻¹ / 2
  --> ht : ∀ (i j : Fin 3), ⟪(mom i) (shellf Λ b Λ), (mom j) (shellf Λ b Λ)⟫ = if i = j then t else 0
  rw [show profit γ y (leave 0 (enter (source 0 (shellf Λ b Λ)) X)) (mark 0 ν) = profit γ y X ν by simp [profit, leave_enter rfl, inner_sum, inner_add_right, inner_smul_right]]
  --> ⊢ … < … + profit γ y X ν
  simp only [leave_enter rfl, map_add, map_smul, wt_mark, inner_add_left, inner_add_right, real_inner_smul_left, inner_smul_right,
    inner_mark_mark]
  refine ((sum_congr rfl fun w _ => congrArg _ ?_).trans_lt (pos t t0 t1)).trans_eq (by simp)
  --> w : W;  x✝ : w ∈ univ  ⊢ (long)
  simp [resid, hz, inner_sum, sum_inner, inner_smul_right, ht, ← mul_sum, ← mul_assoc √2 √2]
  --> ⊢ ⟪X Ch.H, (wt (y w)) (X Ch.H)⟫ + 2 * (2 * (z w * (t * ∑ i, ⟪X (Ch.P i), (wt (y w)) (X (Ch.P i))⟫))) + 2 * (3 * (z w * (z w * (t * (t * ⟪X Ch.S, (wt (y w)) (X Ch.S)⟫))))) = ⟪X Ch.H, (wt (y w)) (X Ch.H)⟫ + 4 * (z w * t) * ∑ i, ⟪X (Ch.P i), (wt (y w)) (X (Ch.P i))⟫ + 6 * (z w * t) ^ 2 * ⟪X Ch.S, (wt (y w)) (X Ch.S)⟫
  ring

theorem Good.cutBound_all_sub {y : W → Dom Λ ℝ →ₗ[ℝ] Dom Λ ℝ} {z : W → ℝ} (h : L.Good Λ c X) (hν : ν ∈ spelled L.letters true L.n 0) (hL : L.Tiles b) (hb : 0 < b) (hΛ : b ≤ Λ)
    (hy : ∀ w, L.IsWeight (y w)) (hz : ∀ w j, y w (mom j (shellf Λ b Λ)) = z w • mom j (shellf Λ b Λ))
    (sym : ∀ w u v, ⟪y w u, v⟫ = ⟪u, y w v⟫) (gap : AllGap (Fvec Λ 1) c γ y)
    (pos : ∀ t, 0 ≤ t → t ≤ b⁻¹ / 2 → ∑ w, γ w * Word.resid (y w) X (z w * t) < ⟪X .S, X .H⟫ + profit γ y X ν) : CutBound Λ c := …  -- left out, as it's much like another proof

end Fock.Shells

end
end

section -- Sym.Bra
/-! Each path through the Dag stands for a word. These are orthonormal, and pulling along a path gives its amplitude. -/

namespace Front
open Finset SU2 Fock Fock.Word
open scoped RealInnerProductSpace
noncomputable section
set_option maxHeartbeats 200000

structure Move where (s u e p : ℕ)
deriving DecidableEq

variable [Prog] {c d : Move} {σ n : ℕ} {l : List Move} {x : ℕ → ℕ → ℝ} {Y : ℕ → ℕ → ℕ → ℝ}

namespace Move
variable (c)

abbrev src : ℕ := fsrc c.s c.u

abbrev L : ℕ := fell c.s c.u c.e

structure Valid : Prop where
  hs : c.s < froot
  hu : c.u < fnsrc c.s
  he : c.e < fnedge c.s c.u
  hp : c.p < fnp c.s c.u c.e

def factor {M : Type} [One M] (Y : ℕ → ℕ → ℕ → M) (c : Move) : M := if fkind (fstep c.s) = 0 then Y (fstep c.s / 256) c.L c.p else 1

def op [Cut] : (ℕ → Vec) →ₗ[ℝ] ℕ → Vec where
  toFun X := cpl (ffrom c.s c.u / 2) c.L (fsec c.s / 2) fun i m => emb (fstep c.s) (which (fstep c.s) c.u) c.p c.L m (X i)
  map_add' _ _ := funext fun _ => by simp only [Pi.add_apply, map_add, cpl_add]
  map_smul' _ _ := funext fun _ => by simp only [Pi.smul_apply, map_smul, cpl_smul, RingHom.id_apply]

end Move

def Path (σ : ℕ) : List Move → Prop
  | [] => 1 < fstart 0 σ
  | c :: l => c.s = σ ∧ c.Valid ∧ Path c.src l

def amp : List Move → (ℕ → ℕ → ℝ) → ℝ
  | [], x => x 0 0
  | c :: l, x => amp l (dag.pull c.s c.u c.e c.p x)

def axis (n g c : ℕ) : ℝ := if g = n ∧ c = 0 then 1 else 0

def hamiltonian : ℕ → ℕ → ℝ := dag.pull froot 0 1 0 (axis 0)

variable [Spec]

theorem of_start (h : 1 < fstart 0 σ) : σ ≠ froot ∧ fstep σ < 2 ∧ fsec σ = 0 := by
  rw [fstart_eq] at h
  --> h : 1 < if σ = froot ∨ 1 < fstep σ ∨ 0 < fsec σ then 1 else if fstep σ = 0 ∧ 0 < fgamma 0 then 2 else 0
  simpa [Nat.lt_succ_iff] using (ite_ne_left_iff.1 h.ne').1

theorem Move.Valid.from (h : c.Valid) : c.src < froot ∧ fstep c.src = finput (fstep c.s) c.u ∧ fsec c.src = ffrom c.s c.u := fsrc_spec h.1 h.2 h.3

theorem Move.Valid.late (h : c.Valid) : ¬fstep c.s < 2 := fun k => by
  --> ⊢ False
  simpa [nin, k, (fkind_spec _).2.2.2 ((Nat.mod_le ..).trans_lt k)] using (of_edge h.1 h.2 h.3).1

theorem top_spec : fgroups (fsrc froot 0) = 5 ∧ fsec (fsrc froot 0) = 0 ∧ fkind (fstep (fsrc froot 0)) = 4 := by
  have := (fkind_spec (256 * znel)).2.2.2 ((Nat.mul_mod_right ..).trans_lt two_pos)
  --> this : fkind (256 * znel) = 4
  simp [fgroups_eq, (root_src 0).1.ne, fng_eq, root_src, this, Nat.mul_mod]

theorem hamiltonian_eq (h1 : fgamma 1 = 1) (h2 : fshift 1 = 0) (g c) : hamiltonian g c = 1 * axis 4 g c + fconst * axis 0 g c := by
  simp [hamiltonian, Engine.Dag.pull, axis, top_spec, fgroups_eq froot, root_amp, fbond_eq, ffinal_eq, h1, h2]
  --> ⊢ (if g < 5 ∧ c < 2047 then if c = 0 then if g = 0 ∨ g = 4 then if g = 0 then fconst else 1 else 0 else 0 else 0) = (if g = 4 ∧ c = 0 then 1 else 0) + if g = 0 ∧ c = 0 then fconst else 0
  rcases c with _ | c
  --> ⊢ (if g < 5 ∧ 0 < 2047 then if 0 = 0 then … else 0 else 0) = (if g = 4 ∧ 0 = 0 then 1 else 0) + if g = 0 ∧ 0 = 0 then fconst else 0
  · rcases g with _ | _ | _ | _ | _ | g <;> simp
  --> ⊢ (if g < 5 ∧ c + 1 < 2047 then if c + 1 = 0 then … else 0 else 0) = (if g = 4 ∧ c + 1 = 0 then 1 else 0) + if g = 0 ∧ c + 1 = 0 then fconst else 0
  · simp

variable [Cut] {y : Dom Cut.Λ ℝ →ₗ[ℝ] Dom Cut.Λ ℝ} {X Z : ℕ → Vec}

theorem comb_axis (h : n = 0 ∨ n = 4) : comb (fsrc froot 0) (axis n) 0 = closedState znel 0 0 0 (ch n 0) := by
  simp [comb, axis, ite_and, fbond_eq, top_spec, show n < 5 by grind only, vecOf_scalar h, fam_closed top_spec.2.2]
  --> ⊢ outer (closedState (fstep (fsrc froot 0) / 256)) 0 0 0 0 0 (ch n 0) = closedState znel 0 0 0 (ch n 0)
  simp [root_src, outer]

theorem comb_top (h1 : fgamma 1 = 1) (h2 : fshift 1 = 0) : final .H = comb (fsrc froot 0) hamiltonian 0 ∧ final .S = comb (fsrc froot 0) (axis 0) 0 := by
  rw [comb]
  --> ⊢ final Ch.H = ∑ g ∈ range (fgroups (fsrc froot 0)), ∑ k ∈ range fbond, hamiltonian g k • vecOf (fsrc froot 0) g k 0 ∧ …
  simp only [hamiltonian_eq h1 h2, add_smul, mul_smul, sum_add_distrib, ← smul_sum, ← comb.eq_1]
  --> ⊢ final Ch.H = 1 • comb (fsrc froot 0) (axis 4) 0 + fconst • comb (fsrc froot 0) (axis 0) 0 ∧ …
  simp [comb_axis, final, ch]

theorem comb_start (h : 1 < fstart 0 n) : comb n x 0 = x 0 0 • nil := by
  obtain ⟨hn, ht, z⟩ := of_start h
  --> hn : n ≠ froot;  ht : fstep n < 2;  z : fsec n = 0
  have k4 : fkind (fstep n) = 4 := (fkind_spec _).2.2.2 (by omega)
  have f : fam (fstep n) = outer (closedState 0) := by rw [fam_closed k4, Nat.div_eq_of_lt (by omega)]
  rw [comb, fgroups_eq, if_neg hn, sum_eq_single_of_mem 0 (by rw [fng_eq]; split_ifs <;> decide)]
  --> ⊢ ∑ k ∈ range fbond, x 0 k • vecOf n 0 k 0 = x 0 0 • nil
  · simp [vecOf_scalar (.inl rfl), z, f, outer, closedState, ite_apply, init, fbond_eq]
  --> ⊢ ∀ b ∈ range (fng (fstep n)), b ≠ 0 → ∑ k ∈ range fbond, x b k • vecOf n b k 0 = 0
  intro g hg h
  --> g : ℕ;  hg : g ∈ range (fng (fstep n));  h : g ≠ 0  ⊢ ∑ k ∈ range fbond, x g k • vecOf n g k 0 = 0
  have : fmu g ≠ 0 := mt (group_spec g (lt_fng.1 (mem_range.1 hg)).1).2.2.2.2 (by omega)
  have this (i) : (init (ch (fmu g) i) : Vec) = 0 := by rw [ch, if_neg this]; split <;> rfl
  simp [vecOf, tot, f, outer, closedState, ite_apply, this]

def bra : List Move → ℕ → Vec
  | [] => fun _ => nil
  | c :: l => c.op (bra l)

variable (y σ X Z) in
def dot : ℝ := (∑ M ∈ ms (fsec σ / 2), ⟪X M, wt y (Z M)⟫) / (2 * (fsec σ / 2 : ℕ) + 1)

omit [Spec] in
theorem dot_zero (h : fsec σ = 0) : dot σ y X Z = ⟪X 0, wt y (Z 0)⟫ := by simp [dot, h, ms]

theorem Scales.dot_op (hy : Scales Y y) (hc : c.Valid) (hd : d.Valid) (h : d.s = c.s) :
    dot c.s y (c.op X) (d.op Z) = if d = c then c.factor Y * dot c.src y X Z else 0 := by
  obtain ⟨n, u, e, p⟩ := c
  --> n u e p : ℕ;  hc : { s := n, u := u, e := e, p := p }.Valid
  --> h : d.s = { s := n, u := u, e := e, p := p }.s
  --> ⊢ dot { s := n, u := u, e := e, p := p }.s y ({ s := n, u := u, e := e, p := p }.op X) (d.op Z) = if d = { s := n, u := u, e := e, p := p } then Move.factor Y { s := n, u := u, e := e, p := p } * dot { s := n, u := u, e := e, p := p }.src y X Z else 0
  obtain ⟨_, u', e', p'⟩ := d
  --> u' e' p' : ℕ;  hd : { s := s✝, u := u', e := e', p := p' }.Valid
  --> h : { s := s✝, u := u', e := e', p := p' }.s = { s := n, u := u, e := e, p := p }.s
  --> ⊢ dot … y … ({ s := s✝, u := u', e := e', p := p' }.op Z) = if { s := s✝, u := u', e := e', p := p' } = { s := n, u := u, e := e, p := p } then … else 0
  cases h
  --> hd : { s := n, u := u', e := e', p := p' }.Valid
  --> ⊢ dot … y … ({ s := n, u := u', e := e', p := p' }.op Z) = if { s := n, u := u', e := e', p := p' } = { s := n, u := u, e := e, p := p } then … else 0
  dsimp only [Move.op, LinearMap.coe_mk, AddHom.coe_mk]
  --> ⊢ dot n y (cpl (ffrom n u / 2) { s := n, u := u, e := e, p := p }.L (fsec n / 2) fun i m => (emb (fstep n) (which (fstep n) u) p { s := n, u := u, e := e, p := p }.L m) (X i)) (cpl (ffrom n u' / 2) ….L (fsec n / 2) fun i m => (emb (fstep n) (which (fstep n) u') p' ….L m) (Z i)) = if { s := n, u := u', e := e', p := p' } = { s := n, u := u, e := e, p := p } then … else 0
  rw [dot, sum_inner_cpl (wt y) fun i m j k => hy.inner_emb (ok_fstep hc.1) _ _ _ _ _ _ m k (X i) (Z j)]
  obtain ⟨-, -, ⟨t, c⟩, z⟩ := of_edge hc.1 hc.2 hc.3
  --> z : fkind (fstep { s := n, u := u, e := e, p := p }.s) ≠ 0 → fell { s := n, u := u, e := e, p := p }.s { s := n, u := u, e := e, p := p }.u { s := n, u := u, e := e, p := p }.e = 0 ∧ which (fstep { s := n, u := u, e := e, p := p }.s) { s := n, u := u, e := e, p := p }.u = { s := n, u := u, e := e, p := p }.u
  --> t : Tri (ffrom { s := n, u := u, e := e, p := p }.s { s := n, u := u, e := e, p := p }.u / 2) (fell { s := n, u := u, e := e, p := p }.s { s := n, u := u, e := e, p := p }.u { s := n, u := u, e := e, p := p }.e) (fsec { s := n, u := u, e := e, p := p }.s / 2)
  --> c : (ffrom { s := n, u := u, e := e, p := p }.s { s := n, u := u, e := e, p := p }.u / 2 + ffrom { s := n, u := u, e := e, p := p }.s { s := n, u := u, e := e, p := p }.u + fell { s := n, u := u, e := e, p := p }.s { s := n, u := u, e := e, p := p }.u { s := n, u := u, e := e, p := p }.e) % 2 = (fsec { s := n, u := u, e := e, p := p }.s / 2 + fsec { s := n, u := u, e := e, p := p }.s) % 2
  --> ⊢ (long)
  obtain ⟨-, -, ⟨-, c'⟩, z'⟩ := of_edge hd.1 hd.2 hd.3
  --> z' : fkind (fstep { s := n, u := u', e := e', p := p' }.s) ≠ 0 → fell { s := n, u := u', e := e', p := p' }.s { s := n, u := u', e := e', p := p' }.u { s := n, u := u', e := e', p := p' }.e = 0 ∧ which (fstep { s := n, u := u', e := e', p := p' }.s) { s := n, u := u', e := e', p := p' }.u = { s := n, u := u', e := e', p := p' }.u
  --> c' : (ffrom { s := n, u := u', e := e', p := p' }.s { s := n, u := u', e := e', p := p' }.u / 2 + ffrom { s := n, u := u', e := e', p := p' }.s { s := n, u := u', e := e', p := p' }.u + fell { s := n, u := u', e := e', p := p' }.s { s := n, u := u', e := e', p := p' }.u { s := n, u := u', e := e', p := p' }.e) % 2 = (fsec { s := n, u := u', e := e', p := p' }.s / 2 + fsec { s := n, u := u', e := e', p := p' }.s) % 2
  --> ⊢ (long)
  dsimp only [Move.L] at *
  --> z : fkind (fstep n) ≠ 0 → fell n u e = 0 ∧ which (fstep n) u = u
  --> t : Tri (ffrom n u / 2) (fell n u e) (fsec n / 2)
  --> c : (ffrom n u / 2 + ffrom n u + fell n u e) % 2 = (fsec n / 2 + fsec n) % 2
  --> z' : fkind (fstep n) ≠ 0 → fell n u' e' = 0 ∧ which (fstep n) u' = u'
  --> c' : (ffrom n u' / 2 + ffrom n u' + fell n u' e') % 2 = (fsec n / 2 + fsec n) % 2
  --> ⊢ (if fell n u e = fell n u' e' ∧ ffrom n u / 2 = ffrom n u' / 2 then tri (ffrom n u / 2) (fell n u e) (fsec n / 2) * ((∑ i ∈ ms (ffrom n u / 2), (if fkind (fstep n) = 0 then if p = p' then Y (fstep n / 256) (fell n u e) p else 0 else if fell n u e = 0 ∧ which (fstep n) (which (fstep n) u) = which (fstep n) (which (fstep n) u') then 1 else 0) * ⟪X i, (wt y) (Z i)⟫) / (2 * ↑(ffrom n u / 2) + 1)) else 0) = …
  refine eq_comm.1 (ite_eq_iff'.2 ⟨?_, not_imp_comm.1 fun h => ?_⟩)
  --> ⊢ … → … = if fell n u e = fell n u' e' ∧ ffrom n u / 2 = ffrom n u' / 2 then tri (ffrom n u / 2) (fell n u e) (fsec n / 2) * ((∑ i ∈ ms (ffrom n u / 2), (if fkind (fstep n) = 0 then if p = p' then Y (fstep n / 256) (fell n u e) p else 0 else if fell n u e = 0 ∧ which (fstep n) (which (fstep n) u) = which (fstep n) (which (fstep n) u') then 1 else 0) * ⟪X i, (wt y) (Z i)⟫) / (2 * ↑(ffrom n u / 2) + 1)) else 0
  · rintro ⟨⟩
    --> z' : fkind (fstep n) ≠ 0 → fell n u e = 0 ∧ which (fstep n) u = u
    --> c' : (ffrom n u / 2 + ffrom n u + fell n u e) % 2 = (fsec n / 2 + fsec n) % 2
    --> hd : { s := n, u := u, e := e, p := p }.Valid
    --> ⊢ … = if fell n u e = fell n u e ∧ ffrom n u / 2 = ffrom n u / 2 then … * ((∑ i ∈ ms (ffrom n u / 2), (if fkind (fstep n) = 0 then if p = p then Y (fstep n / 256) (fell n u e) p else 0 else if fell n u e = 0 ∧ which (fstep n) (which (fstep n) u) = which (fstep n) (which (fstep n) u) then 1 else 0) * ⟪X i, (wt y) (Z i)⟫) / (2 * ↑(ffrom n u / 2) + 1)) else 0
    rw [if_pos ⟨rfl, rfl⟩, t.tri, one_mul, ← mul_sum, mul_div_assoc, dot, hc.from.2.2]
    --> ⊢ … * ((∑ M ∈ ms (ffrom { s := n, u := u, e := e, p := p }.s { s := n, u := u, e := e, p := p }.u / 2), ⟪X M, (wt y) (Z M)⟫) / (2 * ↑(ffrom { s := n, u := u, e := e, p := p }.s { s := n, u := u, e := e, p := p }.u / 2) + 1)) = … * ((∑ i ∈ ms (ffrom n u / 2), ⟪X i, (wt y) (Z i)⟫) / (2 * ↑(ffrom n u / 2) + 1))
    exact congrArg (· * _) (ite_congr rfl (fun _ => (if_pos rfl).symm) fun h => (if_pos ⟨(z h).1, rfl⟩).symm)
  --> h : ¬0 = if fell n u e = fell n u' e' ∧ ffrom n u / 2 = ffrom n u' / 2 then tri (ffrom n u / 2) (fell n u e) (fsec n / 2) * ((∑ i ∈ ms (ffrom n u / 2), (if fkind (fstep n) = 0 then if p = p' then Y (fstep n / 256) (fell n u e) p else 0 else if fell n u e = 0 ∧ which (fstep n) (which (fstep n) u) = which (fstep n) (which (fstep n) u') then 1 else 0) * ⟪X i, (wt y) (Z i)⟫) / (2 * ↑(ffrom n u / 2) + 1)) else 0
  --> ⊢ { s := n, u := u', e := e', p := p' } = { s := n, u := u, e := e, p := p }
  obtain ⟨⟨hL, hA⟩, h0⟩ := ite_ne_right_iff.1 (Ne.symm h)
  --> h0 : tri (ffrom n u / 2) (fell n u e) (fsec n / 2) * ((∑ i ∈ ms (ffrom n u / 2), (if fkind (fstep n) = 0 then if p = p' then Y (fstep n / 256) (fell n u e) p else 0 else if fell n u e = 0 ∧ which (fstep n) (which (fstep n) u) = which (fstep n) (which (fstep n) u') then 1 else 0) * ⟪X i, (wt y) (Z i)⟫) / (2 * ↑(ffrom n u / 2) + 1)) ≠ 0
  --> hL : fell n u e = fell n u' e';  hA : ffrom n u / 2 = ffrom n u' / 2
  rw [← mul_sum, mul_div_assoc] at h0
  --> h0 : … * (… * ((∑ i ∈ ms (ffrom n u / 2), ⟪X i, (wt y) (Z i)⟫) / (2 * ↑(ffrom n u / 2) + 1))) ≠ 0
  replace h0 := left_ne_zero_of_mul (right_ne_zero_of_mul h0)
  --> h0 : (if fkind (fstep n) = 0 then if p = p' then Y (fstep n / 256) (fell n u e) p else 0 else if fell n u e = 0 ∧ which (fstep n) (which (fstep n) u) = which (fstep n) (which (fstep n) u') then 1 else 0) ≠ 0
  suffices u' = u ∧ p' = p by simpa [fell_eq, this] using hL.symm
  by_cases h : fkind (fstep n) = 0
  --> h : fkind (fstep n) = 0
  · simp only [ffrom_eq, if_pos h, ite_ne_right_iff] at c c' hA h0
    --> c : (u / 2 + u + fell n u e) % 2 = (fsec n / 2 + fsec n) % 2
    --> c' : (u' / 2 + u' + fell n u' e') % 2 = (fsec n / 2 + fsec n) % 2;  hA : u / 2 = u' / 2
    --> h0 : p = p' ∧ Y (fstep n / 256) (fell n u e) p ≠ 0
    exact ⟨by clear * - c c' hA hL; omega, h0.1.symm⟩
  --> h : ¬fkind (fstep n) = 0
  · have hp := hc.4
    --> hp : { s := n, u := u, e := e, p := p }.p < fnp { s := n, u := u, e := e, p := p }.s { s := n, u := u, e := e, p := p }.u { s := n, u := u, e := e, p := p }.e
    have hp' := hd.4
    --> hp' : { s := n, u := u', e := e', p := p' }.p < fnp { s := n, u := u', e := e', p := p' }.s { s := n, u := u', e := e', p := p' }.u { s := n, u := u', e := e', p := p' }.e
    simp only [fnp_eq, pos_of_ne_zero h, or_true, if_true, if_neg h, z h, z' h, ite_ne_right_iff, Nat.lt_one_iff] at hp hp' h0
    --> hp : p = 0;  hp' : p' = 0;  h0 : (True ∧ u = u') ∧ 1 ≠ 0
    exact ⟨h0.1.2.symm, hp'.trans hp.symm⟩

theorem Scales.dot_bra (hy : Scales Y y) : ∀ {σ l k}, Path σ l → Path σ k → dot σ y (bra l) (bra k) = if k = l then (l.map (·.factor Y)).prod else 0
  | _, [], [], h, _ => by simp [dot_zero (of_start h).2.2, bra]
  | _, [], _ :: _, h, ⟨rfl, k, _⟩ | _, _ :: _, [], ⟨rfl, k, _⟩, h => (k.late (of_start h).2.1).elim
  | _, c :: l, d :: k, ⟨rfl, hc, hl⟩, ⟨e, hd, hk⟩ => by
    --> ⊢ dot c.s y (bra (c :: l)) (bra (d :: k)) = if d :: k = c :: l then (List.map (fun x => Move.factor Y x) (c :: l)).prod else 0
    rw [bra, bra, hy.dot_op hc hd e]
    --> ⊢ (if d = c then Move.factor Y c * dot c.src y (bra l) (bra k) else 0) = …
    obtain rfl | h := eq_or_ne d c
    --> hc : d.Valid;  hl : Path d.src l;  e : d.s = d.s
    --> ⊢ (if d = d then Move.factor Y d * dot d.src y (bra l) (bra k) else 0) = if d :: k = d :: l then (List.map (fun x => Move.factor Y x) (d :: l)).prod else 0
    · simp [hy.dot_bra hl hk]
    --> h : d ≠ c
    · simp [h]

theorem Scales.dot_comb (hy : Scales Y y) (h : Path σ l) : dot σ y (bra l) (comb σ x) = (l.map (·.factor Y)).prod * amp l x := by
  induction l generalizing σ x with
  --> h : Path σ []
  --> ⊢ dot σ y (bra []) (comb σ x) = (List.map (fun x => Move.factor Y x) []).prod * amp [] x
  | nil => simp [dot_zero (of_start h).2.2, bra, comb_start h, amp, inner_smul_right]
  | cons c l ih =>
    --> c : Move
    --> ih : ∀ {σ : ℕ} {x : ℕ → ℕ → ℝ}, Path σ l → dot σ y (bra l) (comb σ x) = (List.map (fun x => Move.factor Y x) l).prod * amp l x
    --> h : Path σ (c :: l)
    --> ⊢ dot σ y (bra (c :: l)) (comb σ x) = (List.map (fun x => Move.factor Y x) (c :: l)).prod * amp (c :: l) x
    obtain ⟨rfl, hc, hl⟩ := h
    --> hc : c.Valid;  hl : Path c.src l
    --> ⊢ dot c.s y (bra (c :: l)) (comb c.s x) = (List.map (fun x => Move.factor Y x) (c :: l)).prod * amp (c :: l) x
    have np (u e) : fnp c.s u e = slices (fstep c.s) := by simp [fnp_eq, slices, hc.1.ne, Nat.pos_iff_ne_zero]
    have sum (s) (Z : ℕ → ℕ → Vec) (X) : dot c.s y X (∑ i ∈ s, Z i ·) = ∑ i ∈ s, dot c.s y X (Z i) := by
      simp only [dot, map_sum, inner_sum, sum_comm (t := s), sum_div s]
    simp only [comb_eq hc.1 hc.late, sum]
    --> ⊢ ∑ x_1 ∈ range (fnsrc c.s), ∑ x_2 ∈ range (fnedge c.s x_1), ∑ i ∈ range (slices (fstep c.s)), dot c.s y (bra (c :: l)) (cpl (ffrom c.s x_1 / 2) (fell c.s x_1 x_2) (fsec c.s / 2) fun Ma m => (emb (fstep c.s) (which (fstep c.s) x_1) i (fell c.s x_1 x_2) m) (comb (fsrc c.s x_1) (dag.pull c.s x_1 x_2 i x) Ma)) = …
    refine (sum_congr rfl fun u hu => sum_congr rfl fun e he => sum_congr (congrArg _ (np u e).symm) fun p hp =>
      hy.dot_op (d := ⟨c.s, u, e, p⟩) hc ⟨hc.1, mem_range.1 hu, mem_range.1 he, mem_range.1 hp⟩ rfl).trans ?_
    --> ⊢ (∑ u ∈ range (fnsrc c.s), ∑ e ∈ range (fnedge c.s u), ∑ p ∈ range (fnp c.s u e), if { s := c.s, u := u, e := e, p := p } = c then Move.factor Y c * dot c.src y (bra l) (comb (fsrc c.s u) (dag.pull c.s u e p x)) else 0) = …
    obtain ⟨-, hu, he, hp⟩ := hc
    --> hu : c.u < fnsrc c.s;  he : c.e < fnedge c.s c.u;  hp : c.p < fnp c.s c.u c.e
    cases c
    --> hl : Path { s := s✝, u := u✝, e := e✝, p := p✝ }.src l
    --> np : ∀ (u e : ℕ), fnp { s := s✝, u := u✝, e := e✝, p := p✝ }.s u e = slices (fstep { s := s✝, u := u✝, e := e✝, p := p✝ }.s)
    --> sum : ∀ (s : Finset ℕ) (Z : ℕ → ℕ → Vec) (X : ℕ → Vec), (dot { s := s✝, u := u✝, e := e✝, p := p✝ }.s y X fun x => ∑ i ∈ s, Z i x) = ∑ i ∈ s, dot { s := s✝, u := u✝, e := e✝, p := p✝ }.s y X (Z i)
    --> hu : { s := s✝, u := u✝, e := e✝, p := p✝ }.u < fnsrc { s := s✝, u := u✝, e := e✝, p := p✝ }.s
    --> he : { s := s✝, u := u✝, e := e✝, p := p✝ }.e < fnedge { s := s✝, u := u✝, e := e✝, p := p✝ }.s { s := s✝, u := u✝, e := e✝, p := p✝ }.u
    --> hp : { s := s✝, u := u✝, e := e✝, p := p✝ }.p < fnp { s := s✝, u := u✝, e := e✝, p := p✝ }.s { s := s✝, u := u✝, e := e✝, p := p✝ }.u { s := s✝, u := u✝, e := e✝, p := p✝ }.e
    --> ⊢ (long)
    simp [ite_and, hu, he, hp, ih hl, amp, mul_assoc]

end
end Front
end

section -- Sym.Row
/-! `state` is close to one amplitude of a pulled vector. It uses the engine's terms and the sampler's rows. -/

open Finset
open Front (Move)
open Front.Prog (fsrc fgroups fbond)
open Gram.Base (TermA TermB stateAt)
open Gram.Index (IsTerm)

noncomputable section

namespace Sample.Prog.Sym

set_option maxHeartbeats 200000

variable [Vars]

abbrev decode (c : ℕ) : Move := ⟨yS c, yU c, yE c, c % 64⟩

abbrev encode (c : Move) : ℕ := yMove c.s c.u c.e c.p

abbrev Legal (c : ℕ) : Prop := yValid c (yS c) (yU c) (yE c) = 1

variable [Prog] [Front.Prog] [Gain.Vars] [Gram.Base] [Gram.Index] [Eqs] [Spec] [Front.Spec] [Gram.Base.Spec] [Gram.Index.Spec] {s h a g c m n o t y rows : ℕ}

theorem index_same : type_of% (Engine.Dag.mk.inj index_eq) ∧ type_of% Eqs.same := ⟨Engine.Dag.mk.inj index_eq, Eqs.same⟩

theorem lt_nodes (h : s < Front.froot) : s < Gram.Base.fnodes := by simpa only [index_same, Front.fnodes_eq] using Nat.lt_succ_of_lt h

theorem valid_index {c : Move} (h : c.Valid) : Gram.Index.Valid c.s c.u c.e c.p := by
  refine ⟨lt_nodes h.1, ?_, ?_, ?_⟩ <;> simp only [index_same, h.2, h.3, h.4]

theorem decode_encode {c : Move} (h : c.Valid) : decode (encode c) = c := by
  have v := valid_index h
  --> v : Gram.Index.Valid c.s c.u c.e c.p
  simp only [decode, yMove_eq, yS_eq, yU_eq, yE_eq, div_mod_of_lt _ (v.4.trans_le v.ok.1), v.ok]

theorem Legal.spec (h : Legal c) : (decode c).Valid ∧ yR c = (decode c).src ∧ Gram.Index.edgeOf (yS c) (yU c) (yE c) = c / 64 := by
  obtain ⟨hs, hu, he, hp, e⟩ := of_check (yValid_eq ..) h
  --> hs : yS c < Front.froot;  hu : yU c < Front.fnsrc (yS c)
  --> he : yE c < Gram.Index.EdgeN (Gram.Index.PairAt (yS c) + yU c)
  --> hp : c % 64 < Front.fnp (yS c) (yU c) (yE c);  e : Gram.Index.edgeOf (yS c) (yU c) (yE c) = c / 64
  have k := Gram.Index.pair_ok (u := yU c) (lt_nodes hs)
  --> k : yU c < Gram.Index.fnsrc (yS c) → Gram.Index.EdgeN (Gram.Index.PairAt (yS c) + yU c) = Gram.Index.fnedge (yS c) (yU c) ∧ ∀ e < Gram.Index.EdgeN (Gram.Index.PairAt (yS c) + yU c), Gram.Index.okEdge (yS c) (yU c) e = 1
  simp only [index_same] at k
  --> k : yU c < Front.fnsrc (yS c) → … = Front.fnedge (yS c) (yU c) ∧ …
  have v : (decode c).Valid := ⟨hs, hu, (k hu).1 ▸ he, hp⟩
  exact ⟨v, by rw [yR_eq, ← e, (valid_index v).ok.2.2.2.2.2.2.1]; simp only [index_same], e⟩

theorem Legal.encode (h : Legal c) : encode (decode c) = c := (yMove_eq ..).trans (h.spec.2.2 ▸ c.div_add_mod' 64)

theorem fgroups_mem (s) : 1 ≤ fgroups s ∧ fgroups s ≤ 16 := by rw [Front.fgroups_eq, Front.fng_eq]; split_ifs <;> decide

theorem entry_sheet (ok : yOkTerm o t n rows = 1) (ha : a < rows) (c) :
    letI i := o / 4096 % 16777216; (if c < sCols i then sEntry i a c else 0) = Gram.Base.entry (TermB t) a c := by
  replace ok := (of_check (yOkTerm_eq ..) ok).2.2.2.2.2
  --> ok : if 0 < Gram.Base.termOne (TermB t) then o / 4096 % 16777216 = 1 ∧ rows ≤ min 255 (Gram.Base.termCols (TermB t)) else Gram.Base.termCols (TermB t) = sCols (o / 4096 % 16777216) ∧ (o / 4096 % 16777216 = 0 ∨ 2 ≤ o / 4096 % 16777216 ∧ Gram.Base.termFibre (TermB t) = Front.fcol (o / 4096 % 16777216 - 2))
  generalize o / 4096 % 16777216 = i at ok ⊢
  --> i : ℕ
  --> ok : if 0 < Gram.Base.termOne (TermB t) then i = 1 ∧ … else Gram.Base.termCols (TermB t) = sCols i ∧ (i = 0 ∨ 2 ≤ i ∧ Gram.Base.termFibre (TermB t) = Front.fcol (i - 2))
  --> ⊢ (if c < sCols i then sEntry i a c else 0) = Gram.Base.entry (TermB t) a c
  simp only [Gram.Base.entry_eq, sEntry_eq, sCols_eq, sLen_eq, dag_eq, Front.dag_zoff, Front.dag_zcol, index_same, ← not_lt (a := c), ite_not] at ok ⊢
  --> ok : if 0 < Gram.Base.termOne (TermB t) then … else (Gram.Base.termCols (TermB t) = if i < 2 then 255 * i else Front.fcol (i - 1) - Front.fcol (i - 2)) ∧ …
  --> ⊢ (long)
  split at ok
  --> h✝ : 0 < Gram.Base.termOne (TermB t);  ok : i = 1 ∧ rows ≤ min 255 (Gram.Base.termCols (TermB t))
  --> ⊢ (long)
  · obtain ⟨rfl, ok⟩ := ok
    --> ok : rows ≤ min 255 (Gram.Base.termCols (TermB t))  ⊢ (long)
    have := lt_min_iff.1 (ha.trans_le ok)
    --> this : a < 255 ∧ a < Gram.Base.termCols (TermB t)  ⊢ (long)
    obtain rfl | e := eq_or_ne a c <;> simp [*, LT.lt.ne' ‹0 < _›]
  --> h✝ : ¬0 < Gram.Base.termOne (TermB t)
  --> ok : (Gram.Base.termCols (TermB t) = if i < 2 then 255 * i else Front.fcol (i - 1) - Front.fcol (i - 2)) ∧ (i = 0 ∨ 2 ≤ i ∧ Gram.Base.termFibre (TermB t) = Front.fcol (i - 2))
  --> ⊢ (long)
  obtain ⟨e, rfl | ⟨l, k⟩⟩ := ok
  --> e : Gram.Base.termCols (TermB t) = if 0 < 2 then 255 * 0 else Front.fcol (0 - 1) - Front.fcol (0 - 2)
  --> ⊢ (long)
  · simp [e]
  --> e : Gram.Base.termCols (TermB t) = if i < 2 then 255 * i else Front.fcol (i - 1) - Front.fcol (i - 2)
  --> l : 2 ≤ i;  k : Gram.Base.termFibre (TermB t) = Front.fcol (i - 2)  ⊢ (long)
  · simp [e, l.not_gt, k, Nat.eq_zero_of_not_pos ‹_›, Nat.lt_sub_iff_add_lt']

variable [Layout] [Job]

theorem row_spec {f z : ℕ → ℝ} (ok : yOkTerm (term n) t o rows = 1) (ha : order % 256 < rows) (hL : bits0 < 50) (hf : ∀ c, IsTerm s h (order % 256) g c m t (f c))
    (hz : ∀ c < sDim s g, z c = sNum (min (fetch (order / 549755813888 + o + c)) full)) :
    Approx e0 bits0 (2 ^ 64) 16384 (∑ c ∈ range fbond, f c * z c) 262 (valueTerm n) (share n) := by
  obtain ⟨ht, rfl, sheet, pow, hk, -⟩ := of_check (yOkTerm_eq ..) ok
  --> ht : term n / 68719476736 = t;  ok : yOkTerm (term n) t (term n % 4096) rows = 1
  --> hz : ∀ c < sDim s g, z c = sNum (min (fetch (order / 549755813888 + term n % 4096 + c)) 18446744073709551615)
  --> sheet : term n / 4096 % 16777216 < sSheets;  pow : 565 ≤ TermB t % 2048
  --> hk : TermA t ≤ 18446744073709551615
  obtain ⟨inside, same⟩ := of_sheet sheet (order % 256)
  --> inside : sRow (term n / 4096 % 16777216) (order % 256) / 256 % 256 + sRow (term n / 4096 % 16777216) (order % 256) % 256 ≤ 255
  simp only [entry_sheet ok ha] at same
  --> same : ∀ (c : ℕ), sSame (Gram.Base.entry (TermB t) (order % 256) c) (if sRow (term n / 4096 % 16777216) (order % 256) / 256 % 256 ≤ c ∧ c < sRow (term n / 4096 % 16777216) (order % 256) / 256 % 256 + sRow (term n / 4096 % 16777216) (order % 256) % 256 then sU (sRow (term n / 4096 % 16777216) (order % 256) / 65536 + (c - sRow (term n / 4096 % 16777216) (order % 256) / 256 % 256)) else 0) = 1
  choose θ κ hθ _ hκ e using fun c => (hf c).value
  --> θ κ : ℕ → ℝ;  hθ : ∀ (c : ℕ), |θ c| ≤ 1 / 4503599627370496;  h✝ : ∀ (c : ℕ), m ≠ 1 → θ c = 0
  --> hκ : ∀ (c : ℕ), |κ c - ↑(TermA t)| ≤ 5 ∧ TermA t ≤ 18446744073709551616
  --> e : ∀ (c : ℕ), f c = (1 + θ c) * Gram.termValue t (order % 256) c (κ c)
  replace same c := of_same (x := (1 + θ c) * Engine.flt _) (same c) (by
    --> c : ℕ  ⊢ Val ((1 + θ c) * Engine.flt (?m.260 c)) (Gram.Base.entry (TermB t) (order % 256) c)
    rw [Val, one_add_mul, add_sub_cancel_left, div_eq_inv_mul]
    --> ⊢ |θ c * Engine.flt …| ≤ (2 ^ 52)⁻¹ * |Engine.flt (Gram.Base.entry (TermB t) (order % 256) c)|
    exact abs_mul_le ((hθ c).trans (by norm_num)) le_rfl)
  replace e c : f c = _ * ((1 + θ c) * _) := (e c).trans (mul_left_comm ..)
  --> e : ∀ (c : ℕ), f c = (-1) ^ (TermB t / 2048) * κ c * Gram.pw (↑(TermB t % 2048) - 1088) * ((1 + θ c) * Engine.flt (Gram.Base.entry (TermB t) (order % 256) c))
  rw [sum_window (hi := fbond) (inside.trans (dag_eq ▸ asserted.2.2.2.1 :)) fun c _ hc => by rw [e, (same c).2 (if_neg hc), mul_zero, zero_mul]]
  --> ⊢ Approx e0 bits0 (2 ^ 64) 16384 (∑ c ∈ range (sRow (term n / 4096 % 16777216) (order % 256) % 256), f (sRow (term n / 4096 % 16777216) (order % 256) / 256 % 256 + c) * z (sRow (term n / 4096 % 16777216) (order % 256) / 256 % 256 + c)) 262 (valueTerm n) (share n)
  subst ht
  --> hf : ∀ (c : ℕ), IsTerm s h (order % 256) g c m (term n / 68719476736) (f c)
  --> ok : yOkTerm (term n) (term n / 68719476736) (term n % 4096) rows = 1
  --> pow : 565 ≤ TermB (term n / 68719476736) % 2048
  --> hk : TermA (term n / 68719476736) ≤ 18446744073709551615
  --> hκ : ∀ (c : ℕ), |κ c - ↑(TermA (term n / 68719476736))| ≤ 5 ∧ TermA (term n / 68719476736) ≤ 18446744073709551616
  --> e : ∀ (c : ℕ), f c = (-1) ^ (TermB (term n / 68719476736) / 2048) * κ c * Gram.pw (↑(TermB (term n / 68719476736) % 2048) - 1088) * ((1 + θ c) * Engine.flt (Gram.Base.entry (TermB (term n / 68719476736)) (order % 256) c))
  refine .scale hk (.sum (c := fun _ => 1) (fun c hc => ?_) (by rw [← card_eq_sum_ones, card_range]; /-> ⊢ sRow (term n / 4096 % 16777216) (order % 256) % 256 ≤ 256 -/ exact (Nat.mod_lt _ (by decide)).le))
  --> c : ℕ;  hc : c < sRow (term n / 4096 % 16777216) (order % 256) % 256  ⊢ (long)
  dsimp only
  generalize sRow _ _ = v at same hc ⊢
  --> v : ℕ
  --> same : ∀ (c : ℕ), Close ((1 + θ c) * Engine.flt (Gram.Base.entry (TermB (term n / 68719476736)) (order % 256) c)) (if v / 256 % 256 ≤ c ∧ c < v / 256 % 256 + v % 256 then sU (v / 65536 + (c - v / 256 % 256)) else 0) ∧ ((if v / 256 % 256 ≤ c ∧ c < v / 256 % 256 + v % 256 then sU (v / 65536 + (c - v / 256 % 256)) else 0) = 0 → (1 + θ c) * Engine.flt (Gram.Base.entry (TermB (term n / 68719476736)) (order % 256) c) = 0)
  --> hc : c < v % 256  ⊢ (long)
  have close := (same (v / 256 % 256 + c)).1
  --> close : Close ((1 + θ (v / 256 % 256 + c)) * Engine.flt (Gram.Base.entry (TermB (term n / 68719476736)) (order % 256) (v / 256 % 256 + c))) (if v / 256 % 256 ≤ v / 256 % 256 + c ∧ v / 256 % 256 + c < v / 256 % 256 + v % 256 then sU (v / 65536 + (v / 256 % 256 + c - v / 256 % 256)) else 0)
  --> ⊢ (long)
  rw [if_pos ⟨Nat.le_add_right .., Nat.add_lt_add_left hc _⟩, Nat.add_sub_cancel_left] at close
  --> close : Close … (sU (v / 65536 + c))  ⊢ (long)
  rw [mul_eq_mul_left_iff.2 (or_iff_not_imp_right.2 fun k => hz _ (by simpa only [index_same] using ((hf _).support k).1.trans_le (hf 0).cols)), e, ← add_assoc (_ + _ % 4096)]
  have le := min_le_right (fetch (order / 549755813888 + term n % 4096 + v / 256 % 256 + c)) full
  --> le : min (fetch (order / 549755813888 + term n % 4096 + v / 256 % 256 + c)) 18446744073709551615 ≤ 18446744073709551615
  --> ⊢ (long)
  generalize min _ full = z, sU _ = u, (1 + θ _) * _ = x at close le ⊢
  --> hz : ∀ c < sDim s g, z✝ c = sNum (min (fetch (order / 549755813888 + term n % 4096 + c)) 18446744073709551615)
  --> z u : ℕ;  x : ℝ;  close : Close x u;  le : z ≤ 18446744073709551615  ⊢ (long)
  generalize TermB _ = b at pow ⊢
  --> b : ℕ;  pow : 565 ≤ b % 2048  ⊢ (long)
  have near : Near (_ * _ * z) (b / 2048 % 2 + z / 1024) (((b % 2048 : ℕ) - 1088 : ℤ) + ((z % 1024 : ℕ) - 523) + 64) z 0 := ⟨le, _, rfl, by simp⟩
  --> near : Near ((-1) ^ (b / 2048 % 2 + z / 1024) * 2 ^ (↑(b % 2048) - 1088 + (↑(z % 1024) - 523) + 64) * ↑z) (b / 2048 % 2 + z / 1024) (↑(b % 2048) - 1088 + (↑(z % 1024) - 523) + 64) z 0
  --> ⊢ (long)
  convert (near.mul close ?_ (by norm_num)).approx (e := b % 2048 - 565 + u % 1024 + z % 1024) (e0 := e0) hL hk (hκ (v / 256 % 256 + c)).1 rfl using 1
  --> ⊢ (-1) ^ (b / 2048) * κ (v / 256 % 256 + c) * Gram.pw (↑(b % 2048) - 1088) * x * sNum z = κ (v / 256 % 256 + c) * ((-1) ^ (b / 2048 % 2 + z / 1024) * 2 ^ (↑(b % 2048) - 1088 + (↑(z % 1024) - 523) + 64) * ↑z * x) / 2 ^ 64
  · simp only [sNum_spec, Gram.pw, zpow_add₀ (two_ne_zero' ℝ), pow_add, ← neg_one_pow_eq_pow_mod_two]; /-> ⊢ … * 2 ^ (↑(b % 2048) - 1088) * x * ((-1) ^ (z / 1024) * 2 ^ (↑(z % 1024) - 523) * ↑z) = κ (v / 256 % 256 + c) * ((-1) ^ (b / 2048) * (-1) ^ (z / 1024) * (2 ^ (↑(b % 2048) - 1088) * 2 ^ (↑(z % 1024) - 523) * 2 ^ 64) * ↑z * x) / 2 ^ 64 -/ ring1
  · rw [Nat.mul_div_cancel _ (by decide), add_right_comm (_ % 2), mulhi]
  --> ⊢ ↑(b % 2048 - 565 + u % 1024 + z % 1024) - 1441 = ↑(b % 2048) - 1088 + (↑(z % 1024) - 523) + 64 + (↑(u % 1024) - 523) + 64
  · simp only [Nat.cast_add, Nat.cast_sub pow]; /-> ⊢ ↑(b % 2048) - ↑565 + ↑(u % 1024) + ↑(z % 1024) - 1441 = … -/ ring1

theorem state_spec {z : Vec} (v : Legal c) (ok : okPlan y c = 1) (hh : h < fgroups (yR c)) (ha : order % 256 < sDim (yR c) h) (hn : n ≤ fgroups (yS c))
    (terms : order / 65536 % 32 = start (256 * y + 16 * h + n) - start (256 * y + 16 * h)) (first : order / 2097152 % 262144 = start (256 * y + 16 * h))
    (hz : ∀ g < n, ∀ k < sDim (yS c) g, z g k = sNum (min (fetch (order / 549755813888 + stateAt (yS c) g + k)) full)) :
    Sharp (Front.dag.pull (yS c) (yU c) (yE c) (c % 64) (fun g k => if g < n then z g k else 0) h (order % 256)) (state 0) (order / 65536 % 32) := by
  by_cases hL : bits0 < 50
  swap
  --> hL : ¬bits0 < 50
  · rw [state, if_neg hL]; /-> ⊢ Sharp … 131071 (order / 65536 % 32) -/ exact fun h => (h.ne (sError_eq _)).elim
  --> hL : bits0 < 50
  replace ok (g) (hg : g < n) := of_check rfl (of_prod (of_prod ok hh) ((hg.trans_le hn).trans_eq (if_pos ha.pos).symm) :)
  --> ok : ∀ g < n, start (256 * y + 16 * h + g + 1) = start (256 * y + 16 * h + g) + ySize c h g ∧ ∏ q ∈ range (ySize c h g), yOkTerm (job (start (256 * y + 16 * h + g) + q)) ((if ySize c h g = 0 then 0 else yHead c h g) + q) (stateAt (yS c) g) (sDim (yR c) h) = 1
  have offset (g) (hg : g ≤ n) : start (256 * y + 16 * h + g) = start (256 * y + 16 * h) + ∑ i ∈ range g, ySize c h i := by
    induction g with
    --> hg : 0 ≤ n  ⊢ start (256 * y + 16 * h + 0) = start (256 * y + 16 * h) + ∑ i ∈ range 0, ySize c h i
    | zero => rfl
    --> ih : g ≤ n → start (256 * y + 16 * h + g) = start (256 * y + 16 * h) + ∑ i ∈ range g, ySize c h i
    --> hg : g + 1 ≤ n
    --> ⊢ start (256 * y + 16 * h + (g + 1)) = start (256 * y + 16 * h) + ∑ i ∈ range (g + 1), ySize c h i
    | succ g ih => rw [← add_assoc, (ok g hg).1, ih (Nat.le_of_succ_le hg), sum_range_succ, add_assoc]
  rw [offset n le_rfl, Nat.add_sub_cancel_left] at terms
  --> terms : order / 65536 % 32 = ∑ i ∈ range n, ySize c h i
  obtain ⟨v, src, edge⟩ := v.spec
  --> v : (decode c).Valid;  src : yR c = (decode c).src
  --> edge : Gram.Index.edgeOf (yS c) (yU c) (yE c) = c / 64
  have ha' : order % 256 < Gram.Index.groupDim (Gram.Index.fsrc (yS c) (yU c)) h := by simpa only [index_same, src] using ha
  rw [state, if_pos hL, Engine.Dag.pull, if_pos ⟨(src ▸ hh :), by rw [Front.dag_bond, Front.fbond_eq]; /-> ⊢ order % 256 < 2047 -/ exact (Nat.mod_lt _ (by decide)).trans_le (by decide)⟩,
    Front.dag_groups, ← sum_subset (range_mono hn) fun g _ hg => by simp only [← mem_range, hg, if_false, mul_zero, sum_const_zero]]
  --> ⊢ Sharp (∑ x ∈ range n, ∑ c_1 ∈ range Front.dag.bond, Front.dag.amp (yS c) (yU c) (yE c) (c % 64) h (order % 256) x c_1 * if x < n then z x c_1 else 0) (sRound (∑ k_ ∈ range (order / 65536 % 32), valueTerm k_) (sPower (62 - bits0) * mass) (e0 + bits0 + 2)) (order / 65536 % 32)
  refine Approx.sharp (Nat.mod_lt _ (by decide)).le hL ?_
  --> ⊢ Approx e0 (sBits mass) (2 ^ 64) 16384 … (order / 65536 % 32 * 262) … mass
  rw [← bits0, mass, terms, sum_flat, sum_flat]
  --> ⊢ Approx e0 bits0 (2 ^ 64) 16384 … ((∑ i ∈ range n, ySize c h i) * 262) (∑ i ∈ range n, ∑ q ∈ range (ySize c h i), valueTerm (∑ k ∈ range i, ySize c h k + q)) (∑ i ∈ range n, ∑ q ∈ range (ySize c h i), share (∑ k ∈ range i, ySize c h k + q))
  refine .sum (fun g hg => ?_) (sum_mul ..).ge
  --> g : ℕ;  hg : g < n
  --> ⊢ Approx e0 bits0 (2 ^ 64) 16384 (∑ c_1 ∈ range Front.dag.bond, Front.dag.amp (yS c) (yU c) (yE c) (c % 64) h (order % 256) g c_1 * if g < n then z g c_1 else 0) (ySize c h g * 262) (∑ q ∈ range (ySize c h g), valueTerm (∑ k ∈ range g, ySize c h k + q)) (∑ q ∈ range (ySize c h g), share (∑ k ∈ range g, ySize c h k + q))
  have panel (k) : ∃ f : ℕ → ℝ, Front.dag.amp (yS c) (yU c) (yE c) (c % 64) h (order % 256) g k = ∑ q ∈ range (ySize c h g), f q ∧
      ∀ q < ySize c h g, IsTerm (yS c) h (order % 256) g k (ySize c h g) (yHead c h g + q) (f q) := by
    rw [show ySize c h g = Gram.Index.panelSize (c / 64) (c % 64) h g from ySize_eq .., yHead_eq, ← edge, ← index_eq]
    exact ((valid_index v).panel ha' (hh.trans_le (fgroups_mem _).2) (by simpa only [index_same] using hg.trans_le hn) k).elim
      (fun z => by rw [z.1]; exact ⟨0, z.2, nofun⟩) (·.sum)
  choose f e hf using panel
  --> f : ℕ → ℕ → ℝ
  --> e : ∀ (k : ℕ), Front.dag.amp (yS c) (yU c) (yE c) (c % 64) h (order % 256) g k = ∑ q ∈ range (ySize c h g), f k q
  --> hf : ∀ (k q : ℕ), q < ySize c h g → IsTerm (yS c) h (order % 256) g k (ySize c h g) (yHead c h g + q) (f k q)
  simp only [e, sum_mul, if_pos hg]
  --> ⊢ Approx e0 bits0 (2 ^ 64) 16384 (∑ x ∈ range Front.dag.bond, ∑ i ∈ range (ySize c h g), f x i * z g x) (ySize c h g * 262) … …
  rw [sum_comm]
  --> ⊢ Approx e0 bits0 (2 ^ 64) 16384 (∑ y ∈ range (ySize c h g), ∑ x ∈ range Front.dag.bond, f x y * z g x) (ySize c h g * 262) … …
  refine .sum (fun q hq => row_spec ?_ ha hL (hf · q hq) (hz g hg)) (by rw [sum_const_nat fun _ _ => rfl, card_range])
  --> q : ℕ;  hq : q < ySize c h g
  --> ⊢ yOkTerm (term (∑ k ∈ range g, ySize c h k + q)) (yHead c h g + q) (stateAt (yS c) g) (sDim (yR c) h) = 1
  rw [term, first, ← add_assoc, ← offset g hg.le]
  --> ⊢ yOkTerm (job (start (256 * y + 16 * h + g) + q)) (yHead c h g + q) (stateAt (yS c) g) (sDim (yR c) h) = 1
  simpa only [if_neg hq.pos.ne'] using of_prod (ok g hg).2 hq

end Sample.Prog.Sym

end
end

section -- Sym.Paths
/-! Sample.Paths, with a label that also has an extra gain for each way to continue. -/

open Finset

noncomputable section

namespace Sample.Prog.Sym

abbrev Label := ℕ × (List ℕ → ℝ)

variable [Prog] {σ : ℕ} {i : Slice}

def gain (m : Label) : ℝ := fgain m.1 + min (1 - fgain m.1) (max 0 (m.2 []))

theorem gain_mem [Spec] (m) : 0 ≤ gain m ∧ gain m ≤ 1 :=
  ⟨add_nonneg (fgain_mem _).1 (le_min (sub_nonneg.2 (fgain_mem _).2) (le_max_left ..)), add_le_of_le_sub_left (min_le_left ..)⟩

def paths (S : ℕ → Finset Slice) (next : Label → ℕ → Slice → Label) (w : ℕ → Slice → ℝ) (c : Label → ℕ → ℝ) : ℕ → Label → Vec → ℝ :=
  (measure flevel).2.fix fun σ G m x => c m σ * x 0 0 ^ 2 +
    ∑ i ∈ S σ, w σ i * if h : flevel (dag.src σ i.1) < flevel σ then G _ h (next m σ i) (pulled σ i x) else 0

theorem paths_eq {S next w c m x} (h : ∀ i ∈ S σ, flevel (dag.src σ (i : Slice).1) < flevel σ) :
    paths S next w c σ m x = c m σ * x 0 0 ^ 2 + ∑ i ∈ S σ, w σ i * paths S next w c (dag.src σ i.1) (next m σ i) (pulled σ i x) := …  -- left out, as it's much like another proof

variable [Vars]

abbrev label (m : Label) (σ : ℕ) (i : Slice) : Label := (Prog.label m.1 σ i, fun l => m.2 (yMove σ i.1 i.2.1 i.2.2 :: l))

def gained : ℕ → Label → Vec → ℝ := paths choices label (fun _ _ => 1) fun m σ => (dag.start 0 σ - 1 : ℕ) * gain m

variable [Spec]

theorem gained_eq (σ m x) : gained σ m x =
    (dag.start 0 σ - 1 : ℕ) * gain m * x 0 0 ^ 2 + ∑ i ∈ choices σ, gained (dag.src σ i.1) (label m σ i) (pulled σ i x) := …  -- left out, as it's much like another proof

omit [Vars] in
theorem prize_nonneg (n : ℕ) (m) (x : ℝ) : 0 ≤ n * gain m * x ^ 2 := mul_nonneg (mul_nonneg n.cast_nonneg (gain_mem m).1) (sq_nonneg x)

theorem gained_nonneg : ∀ σ m x, 0 ≤ gained σ m x := …  -- left out, as it's much like another proof

theorem gained_convex {a b c k : ℝ} (h : ∀ s t, (c * s + k * t) ^ 2 ≤ a * s ^ 2 + b * t ^ 2) :
    ∀ σ m (x y z : Vec), (∀ g i, x g i = c * y g i + k * z g i) → gained σ m x ≤ a * gained σ m y + b * gained σ m z := …  -- left out, as it's much like another proof

theorem gained_le {G : Label → ℕ → Vec → ℝ} (h : ∀ m σ, Main σ → ∀ x, (dag.start 0 σ - 1 : ℕ) * gain m * x 0 0 ^ 2 +
    ∑ i ∈ slices σ, G (label m σ i) (dag.src σ i.1) (pulled σ i x) ≤ G m σ x) : ∀ σ, Main σ → ∀ m x, gained σ m x ≤ G m σ x := by
  refine choices_induction fun σ ih hm m x => ?_
  --> σ : ℕ
  --> ih : ∀ i ∈ choices σ, Main (dag.src σ i.fst) → ∀ (m : Label) (x : Vec), gained (dag.src σ i.fst) m x ≤ G m (dag.src σ i.fst) x
  --> hm : Main σ;  m : Label;  x : Vec
  have e : choices σ = slices σ := (if_neg hm.1.ne).trans (if_pos hm)
  refine (gained_eq ..).trans_le (.trans (add_le_add_right (e ▸ sum_le_sum fun i hi => ?_) _) (h m σ hm x))
  --> i : Slice;  hi : i ∈ choices σ
  --> ⊢ gained (dag.src σ i.fst) (label m σ i) (pulled σ i x) ≤ G (label m σ i) (dag.src σ i.fst) (pulled σ i x)
  exact ih i hi (of_choice hi).2 ..

theorem gained_le_total : ∀ σ, Main σ → ∀ m x, gained σ m x ≤ total σ x := …  -- left out, as it's much like another proof

theorem gained_round (h : Main σ) (m : Label) {η q k : ℝ} {x y : Vec} (hη : 0 < η)
    (near : ∑ g ∈ range (dag.groups σ), ∑ c ∈ range (sDim σ g), 2 ^ (sScale σ g c - 512 : ℤ) * |x g c - k * y g c| ≤ η * q) :
    gained σ m x ≤ (1 + η) * (k * k * gained σ m y + η * q ^ 2) := …  -- left out, as it's much like another proof

theorem worth_round {b cost m} {k : ℝ} {x y : Vec} {v : ℕ → ℕ → ℕ} (hm : Main r) (pos : 0 < n) (hb : n = min b sBudget - (cost + 1))
    (hc : cost = ∑ h ∈ range (dag.groups r), ∑ a ∈ range (sDim r h), sPower (sError (v h a) + sScale r h a - (sLog + 455)))
    (near : ∀ h < dag.groups r, ∀ a < sDim r h, x h a = sNum (min (v h a) full) ∧ Rounded (k * y h a) (v h a)) :
    worth n (gained r m x) ≤ k * k * ((1 + slack b) * gained r m y) + slack b * sTwo (sLog + 11) ^ 2 := …  -- left out, as it's much like another proof

end Sample.Prog.Sym

end
end

section -- Sym.Flip
/-! Exchanging two neighbouring phonons of a word, and recoupling them, changes it by a commutator. -/

namespace Front
open Finset SU2 Fock Fock.Word
noncomputable section
set_option maxHeartbeats 200000

def seg (n : ℕ) (w : ℕ → Move) (k : ℕ) : List Move := (List.range' k (n - k)).map w

variable {σ τ n k a b : ℕ} {w v : ℕ → Move} {c : Move} {l : List Move}

theorem seg_cons (h : k < n) : seg n w k = w k :: seg n w (k + 1) := by rw [seg, ← Nat.succ_pred_eq_of_pos (Nat.sub_pos_of_lt h)]; /-> ⊢ List.map w (List.range' k (n - k).pred.succ) = w k :: seg n w (k + 1) -/ rfl

theorem seg_eq (h : k ≤ n) : seg n w k = seg n v k ↔ ∀ i, k ≤ i → i < n → w i = v i := by simp [seg, h]

def recouple (a b c d e f : ℕ) : ℝ := (-1) ^ (b + c + e + f) * sd e * sd f * sixj b a e c d f

theorem cpl_mem {V : Type} [AddCommGroup V] [Module ℝ V] {S : Submodule ℝ V} {X : ℕ → ℕ → V} (h : ∀ i j, X i j ∈ S) : cpl a b n X k ∈ S :=
  sum_mem fun _ _ => sum_mem fun _ _ => S.smul_mem _ (h ..)

variable [Prog] [Cut] {t : Bool} {X : ℕ → Vec}

def Lies (t : Bool) (σ : ℕ) (X : ℕ → Vec) : Prop := ∀ M, X M ∈ spelled shells.letters t (fstep σ / 256) (fstep σ / 8 % 32)

def Adjacent (w : ℕ → Move) (a b : ℕ) : Prop := ∀ k, a ≤ k → k ≤ b →
  letI n := fkind (fstep (w k).s); if k = a ∨ k = b then n = 0 else n = 1 ∨ n = 2

variable [Spec]

omit [Cut] in
theorem Move.Valid.prev (h : c.Valid) : fstep c.src / 256 = fprev (fstep c.s) c.u / 32 ∧ fstep c.src / 8 = fprev (fstep c.s) c.u := by
  simp only [← (finput_spec ..).1, h.from, Nat.div_div_eq_div_mul, and_self]

theorem Move.Valid.letter (h : c.Valid) (k : fkind (fstep c.s) = 0) (p l m) : orbit (fstep c.s / 256) p l m ∈ shells.letters (fstep c.s / 256) :=
  have := (ok_fstep h.1).lt (k ▸ nofun)
  ⟨this, by simp [shell_orbital this this]⟩

theorem Lies.op (h : c.Valid) (hX : Lies t c.src X) : Lies t c.s (c.op X) := fun _ => cpl_mem fun i m => by
  --> ⊢ (emb (fstep c.s) (which (fstep c.s) c.u) c.p c.L m) (X i) ∈ spelled shells.letters t (fstep c.s / 256) (fstep c.s / 8 % 32)
  replace hX := hX i
  --> hX : X i ∈ spelled shells.letters t (fstep c.src / 256) (fstep c.src / 8 % 32)
  rw [h.prev.1, h.prev.2, ← fprev_which] at hX
  --> hX : X i ∈ spelled shells.letters t (fprev (fstep c.s) (which (fstep c.s) c.u) / 32) (fprev (fstep c.s) (which (fstep c.s) c.u) % 32)
  unfold emb tag
  --> ⊢ (if fkind (fstep c.s) = 0 then app (orbit (fstep c.s / 256) c.p c.L m) else kd 0 c.L 0 m • if fkind (fstep c.s) = 4 then mark (which (fstep c.s) c.u) else LinearMap.id) (X i) ∈ …
  by_cases k : fkind (fstep c.s) = 4
  --> k : fkind (fstep c.s) = 4
  · obtain ⟨a, b, -⟩ := fprev_sum k (of_edge h.1 h.2 h.3).1
    --> a : fprev (fstep c.s) (which (fstep c.s) c.u) / 32 + 1 = fstep c.s / 256
    --> b : fprev (fstep c.s) (which (fstep c.s) c.u) % 32 = which (fstep c.s) c.u
    rw [if_neg (k ▸ nofun), if_pos k, ← a, ← Nat.mod_mul_right_div_self, Nat.div_eq_of_lt (((fkind_spec _).2.2.1 k).trans (by decide))]
    --> ⊢ (kd 0 c.L 0 m • mark (which (fstep c.s) c.u)) (X i) ∈ spelled shells.letters t (fprev (fstep c.s) (which (fstep c.s) c.u) / 32 + 1) 0
    rw [b] at hX
    --> hX : X i ∈ spelled shells.letters t (fprev (fstep c.s) (which (fstep c.s) c.u) / 32) (which (fstep c.s) c.u)
    exact Submodule.smul_mem _ _ (map_spelled _ .mark hX)
  --> k : ¬fkind (fstep c.s) = 4
  obtain ⟨a, b⟩ := fprev_spec k (which (fstep c.s) c.u)
  --> a : fprev (fstep c.s) (which (fstep c.s) c.u) / 32 = fstep c.s / 256
  --> b : (fprev (fstep c.s) (which (fstep c.s) c.u) % 32 + if fkind (fstep c.s) = 0 then 1 else 0) = fstep c.s / 8 % 32
  rw [a] at hX
  --> hX : X i ∈ spelled shells.letters t (fstep c.s / 256) (fprev (fstep c.s) (which (fstep c.s) c.u) % 32)
  rw [if_neg k, ← b]
  --> ⊢ (if fkind (fstep c.s) = 0 then … else kd 0 c.L 0 m • LinearMap.id) (X i) ∈ spelled shells.letters t (fstep c.s / 256) (fprev (fstep c.s) (which (fstep c.s) c.u) % 32 + if fkind (fstep c.s) = 0 then 1 else 0)
  split
  --> h✝ : fkind (fstep c.s) = 0
  --> ⊢ (app (orbit (fstep c.s / 256) c.p c.L m)) (X i) ∈ spelled shells.letters t (fstep c.s / 256) (… + 1)
  exacts [map_spelled _ (.app (h.letter ‹_› ..)) hX, Submodule.smul_mem _ _ hX]

theorem Path.lies : ∀ {σ l}, Path σ l → Lies false σ (bra l)
  | σ, [], h => fun _ => by
    --> ⊢ bra [] x✝ ∈ spelled shells.letters false (fstep σ / 256) (fstep σ / 8 % 32)
    have := (of_start h).2.1
    --> this : fstep σ < 2
    interval_cases fstep σ <;> exact Submodule.subset_span Spelled.nil
  | _, _ :: _, ⟨rfl, h, k⟩ => k.lies.op h

omit [Cut] in
theorem Path.sec : ∀ {l}, Path σ l → Path τ l → fsec σ = fsec τ
  | [], h, k => (of_start h).2.2.trans (of_start k).2.2.symm
  | _ :: _, h, k => h.1 ▸ k.1 ▸ rfl

theorem Path.skip (hk : k ≤ b) (hb : b < n) (h : Path σ (seg n w k)) (A : Adjacent w a b) (ha : a < k) : Path (w b).s (seg n w b) ∧
    bra (seg n w k) = bra (seg n w b) ∧ fsec (w b).s = fsec σ ∧ fstep (w b).s / 256 = fstep σ / 256 ∧ fstep (w b).s / 8 % 32 = fstep σ / 8 % 32 := by
  induction hk using Nat.decreasingInduction generalizing σ with
  --> h : Path σ (seg n w b);  ha : a < b
  --> ⊢ Path (w b).s (seg n w b) ∧ bra (seg n w b) = bra (seg n w b) ∧ …
  | self => simpa [(seg_cons hb ▸ h).1]
  | of_succ k hk ih =>
    --> hk : k < b
    --> ih : ∀ {σ : ℕ}, Path σ (seg n w (k + 1)) → a < k + 1 → Path (w b).s (seg n w b) ∧ bra (seg n w (k + 1)) = bra (seg n w b) ∧ fsec (w b).s = fsec σ ∧ fstep (w b).s / 256 = fstep σ / 256 ∧ fstep (w b).s / 8 % 32 = fstep σ / 8 % 32
    obtain ⟨rfl, v, h⟩ := seg_cons (hk.trans hb) ▸ h
    --> h✝ : Path (w k).s (seg n w k);  v : (w k).Valid;  h : Path (w k).src (seg n w (k + 1))
    --> ⊢ Path (w b).s (seg n w b) ∧ bra (seg n w k) = bra (seg n w b) ∧ fsec (w b).s = fsec (w k).s ∧ fstep (w b).s / 256 = fstep (w k).s / 256 ∧ fstep (w b).s / 8 % 32 = fstep (w k).s / 8 % 32
    obtain ⟨k0, k4⟩ : fkind (fstep (w k).s) ≠ 0 ∧ fkind (fstep (w k).s) ≠ 4 := by
      obtain e | e := (if_neg (not_or_intro ha.ne' hk.ne)).mp (A k ha.le hk.le) <;> simp [e]
    replace ih := ih h (ha.trans k.lt_succ_self)
    --> ih : Path (w b).s (seg n w b) ∧ … ∧ fsec (w b).s = fsec (w k).src ∧ fstep (w b).s / 256 = fstep (w k).src / 256 ∧ fstep (w b).s / 8 % 32 = fstep (w k).src / 8 % 32
    have p := fprev_spec k4 (w k).u
    --> p : fprev (fstep (w k).s) (w k).u / 32 = fstep (w k).s / 256 ∧ (fprev (fstep (w k).s) (w k).u % 32 + if fkind (fstep (w k).s) = 0 then 1 else 0) = fstep (w k).s / 8 % 32
    simp only [v.prev, v.from.2.2, ffrom_eq, if_neg k0, add_zero] at ih p
    --> ih : Path (w b).s (seg n w b) ∧ … ∧ fsec (w b).s = fsec (w k).s ∧ fstep (w b).s / 256 = fprev (fstep (w k).s) (w k).u / 32 ∧ fstep (w b).s / 8 % 32 = fprev (fstep (w k).s) (w k).u % 32
    --> p : … ∧ fprev (fstep (w k).s) (w k).u % 32 = fstep (w k).s / 8 % 32
    refine ⟨ih.1, funext fun M => ?_, by simp only [ih, p, and_self]⟩
    --> M : ℕ  ⊢ bra (seg n w k) M = bra (seg n w b) M
    rw [seg_cons (hk.trans hb), bra, ih.2.1]
    --> ⊢ (w k).op (bra (seg n w b)) M = bra (seg n w b) M
    simp only [Move.op, LinearMap.coe_mk, AddHom.coe_mk, ffrom_eq, emb, tag, if_neg k0, if_neg k4, (of_edge v.1 v.2 v.3).2.2.2 k0]
    --> ⊢ cpl (fsec (w k).s / 2) 0 (fsec (w k).s / 2) (fun i m => (kd 0 0 0 m • LinearMap.id) (bra (seg n w b) i)) M = bra (seg n w b) M
    by_cases m : M ∈ ms (fsec (w k).s / 2)
    --> m : M ∈ ms (fsec (w k).s / 2)
    · simp [cpl_zero_right _ m, kd]
    --> m : M ∉ ms (fsec (w k).s / 2)
    · rw [cpl_out _ m, seg_cons hb]
      --> ⊢ 0 = bra (w b :: seg n w (b + 1)) M
      exact (cpl_out _ (ih.2.2.1 ▸ m)).symm

theorem Path.two (ha : a < b) (hb : b < n) (h : Path σ (seg n w a)) (A : Adjacent w a b) : Path (w b).src (seg n w (b + 1)) ∧
    bra (seg n w a) = cpl (fsec (w a).src / 2) (w a).L (fsec σ / 2) (fun j m => cpl (fsec (w b).src / 2) (w b).L (fsec (w a).src / 2) (fun i k =>
      app (orbit (fstep σ / 256) (w a).p (w a).L m) (app (orbit (fstep σ / 256) (w b).p (w b).L k) (bra (seg n w (b + 1)) i))) j) ∧
    fstep (w b).src / 256 = fstep σ / 256 ∧ fstep (w b).src / 8 % 32 + 1 + 1 = fstep σ / 8 % 32 := by
  obtain ⟨rfl, u, h⟩ := seg_cons (ha.trans hb) ▸ h
  --> h✝ : Path (w a).s (seg n w a);  u : (w a).Valid;  h : Path (w a).src (seg n w (a + 1))  ⊢ (long)
  obtain ⟨h, e⟩ := h.skip ha hb A a.lt_succ_self
  --> h : Path (w b).s (seg n w b)
  --> e : bra (seg n w a.succ) = bra (seg n w b) ∧ fsec (w b).s = fsec (w a).src ∧ fstep (w b).s / 256 = fstep (w a).src / 256 ∧ fstep (w b).s / 8 % 32 = fstep (w a).src / 8 % 32
  --> ⊢ (long)
  obtain ⟨-, v, h⟩ := seg_cons hb ▸ h
  --> v : (w b).Valid;  h : Path (w b).src (seg n w (b + 1))  ⊢ (long)
  have ka := (if_pos (.inl rfl)).mp (A a le_rfl ha.le)
  --> ka : fkind (fstep (w a).s) = 0  ⊢ (long)
  have kb := (if_pos (.inr rfl)).mp (A b ha.le le_rfl)
  --> kb : fkind (fstep (w b).s) = 0  ⊢ (long)
  have p {t} (k : fkind t = 0) (u) : fprev t u / 32 = t / 256 ∧ fprev t u % 32 + 1 = t / 8 % 32 := by
    simpa only [if_pos k] using fprev_spec (k.trans_ne (by decide)) u
  simp only [h, seg_cons (ha.trans hb), bra, e]
  --> ⊢ True ∧ ((w a).op (bra (seg n w b)) = cpl (fsec (w a).src / 2) (w a).L (fsec (w a).s / 2) fun j m => cpl (fsec (w b).src / 2) (w b).L (fsec (w a).src / 2) (fun i k => (app (orbit (fstep (w a).s / 256) (w a).p (w a).L m)) ((app (orbit (fstep (w a).s / 256) (w b).p (w b).L k)) (bra (seg n w (b + 1)) i))) j) ∧ fstep (w b).src / 256 = fstep (w a).s / 256 ∧ fstep (w b).src / 8 % 32 + 1 + 1 = fstep (w a).s / 8 % 32
  simp only [seg_cons hb, bra, Move.op, LinearMap.coe_mk, AddHom.coe_mk, emb, ka, kb, if_true, map_cpl, e, u.prev, v.prev, p ka, p kb, u.from.2.2, v.from.2.2, and_self]

theorem Path.flip {v : ℕ → ℕ → Move} {J : Finset ℕ} (hk : k ≤ a) (ha : a < b) (hb : b < n) (A : Adjacent w a b)
    (B : ∀ j ∈ J, Adjacent (v j) a b ∧ (((w a).p = (v j b).p ∧ (w a).L = (v j b).L) ∧ (w b).p = (v j a).p ∧ (w b).L = (v j a).L) ∧ ∀ k < n, w k = v j k ∨ a ≤ k ∧ k ≤ b)
    (once : ∀ f, Tri (fsec (w b).src / 2) (w a).L f → Tri f (w b).L (fsec (w a).s / 2) → #{j ∈ J | fsec (v j a).src / 2 = f} = 1)
    (h : Path σ (seg n w k)) (hv : ∀ j ∈ J, Path σ (seg n (v j) k)) : Lies true σ (bra (seg n w k) -
      ∑ j ∈ J, recouple (fsec (w b).src / 2) (w b).L (w a).L (fsec (w a).s / 2) (fsec (w a).src / 2) (fsec (v j a).src / 2) • bra (seg n (v j) k)) := by
  induction hk using Nat.decreasingInduction generalizing σ with
  | of_succ k hk ih =>
    --> hk : k < a
    --> ih : ∀ {σ : ℕ}, Path σ (seg n w (k + 1)) → (∀ j ∈ J, Path σ (seg n (v j) (k + 1))) → Lies true σ (bra (seg n w (k + 1)) - ∑ j ∈ J, recouple (fsec (w b).src / 2) (w b).L (w a).L (fsec (w a).s / 2) (fsec (w a).src / 2) (fsec (v j a).src / 2) • bra (seg n (v j) (k + 1)))
    have lt := (hk.trans ha).trans hb
    --> lt : k < n
    have e (j hj) := ((B j hj).2.2 k lt).resolve_right (hk.not_ge ·.1)
    --> e : ∀ j ∈ J, w k = v j k
    simp +contextual only [seg_cons lt, ← e, bra, ← map_smul, ← map_sum, ← map_sub] at h hv ⊢
    --> h : Path σ (w k :: seg n w (k + 1));  hv : ∀ j ∈ J, Path σ (w k :: seg n (v j) (k + 1))
    --> ⊢ Lies true σ ((w k).op (bra (seg n w (k + 1)) - ∑ x ∈ J, recouple (fsec (w b).src / 2) (w b).L (w a).L (fsec (w a).s / 2) (fsec (w a).src / 2) (fsec (v x a).src / 2) • bra (seg n (v x) (k + 1))))
    exact h.1 ▸ (ih h.2.2 fun j hj => (hv j hj).2.2).op h.2.1
  | self => ?_
  --> h : Path σ (seg n w a);  hv : ∀ j ∈ J, Path σ (seg n (v j) a)
  --> ⊢ Lies true σ (bra (seg n w a) - ∑ j ∈ J, … • bra (seg n (v j) a))
  intro M
  --> M : ℕ  ⊢ … M ∈ spelled shells.letters true (fstep σ / 256) (fstep σ / 8 % 32)
  obtain ⟨low, e, e1, e2⟩ := h.two ha hb A
  --> low : Path (w b).src (seg n w (b + 1))
  --> e : bra (seg n w a) = cpl (fsec (w a).src / 2) (w a).L (fsec σ / 2) fun j m => cpl (fsec (w b).src / 2) (w b).L (fsec (w a).src / 2) (fun i k => (app (orbit (fstep σ / 256) (w a).p (w a).L m)) ((app (orbit (fstep σ / 256) (w b).p (w b).L k)) (bra (seg n w (b + 1)) i))) j
  --> e1 : fstep (w b).src / 256 = fstep σ / 256;  e2 : fstep (w b).src / 8 % 32 + 1 + 1 = fstep σ / 8 % 32
  obtain ⟨rfl, u, -⟩ := seg_cons (ha.trans hb) ▸ h
  --> h : Path (w a).s (seg n w a);  hv : ∀ j ∈ J, Path (w a).s (seg n (v j) a)
  --> e : bra (seg n w a) = cpl (fsec (w a).src / 2) (w a).L (fsec (w a).s / 2) fun j m => cpl (fsec (w b).src / 2) (w b).L (fsec (w a).src / 2) (fun i k => (app (orbit (fstep (w a).s / 256) (w a).p (w a).L m)) ((app (orbit (fstep (w a).s / 256) (w b).p (w b).L k)) (bra (seg n w (b + 1)) i))) j
  --> e1 : fstep (w b).src / 256 = fstep (w a).s / 256
  --> e2 : fstep (w b).src / 8 % 32 + 1 + 1 = fstep (w a).s / 8 % 32;  u : (w a).Valid
  --> ⊢ … ∈ spelled shells.letters true (fstep (w a).s / 256) (fstep (w a).s / 8 % 32)
  have x := cpl_exchange (e := fsec (w a).src / 2) (s := J.image fun j => fsec (v j a).src / 2)
    (fun f p q => fiber_card_ne_zero_iff_mem_image .. |>.1 ((once f p q).trans_ne one_ne_zero))
    (fun i k m => app (orbit (fstep (w a).s / 256) (w b).p (w b).L k) (app (orbit (fstep (w a).s / 256) (w a).p (w a).L m) (bra (seg n w (b + 1)) i))) M
  rw [Pi.sub_apply, Finset.sum_apply, ← x.trans (sum_image' _ fun j _ => ?_), e, ← e2]
  · simp only [← cpl_sub]
    have l := u.letter ((if_pos (.inl rfl)).mp (A a le_rfl ha.le))
    --> l : ∀ (p l m : ℕ), orbit (fstep (w a).s / 256) p l m ∈ shells.letters (fstep (w a).s / 256)  ⊢ (long)
    exact cpl_mem fun _ _ => cpl_mem fun i _ => map_spelled (app _ ∘ₗ app _ - app _ ∘ₗ app _) (.swap (l ..) (l ..)) (e1 ▸ low.lies i)
  --> j : ℕ;  x✝ : j ∈ J  ⊢ (long)
  rw [sum_eq_card_nsmul fun i hi => by
    --> i : ℕ;  hi : i ∈ {j_1 ∈ J | fsec (v j_1 a).src / 2 = fsec (v j a).src / 2}
    --> ⊢ (recouple (fsec (w b).src / 2) (w b).L (w a).L (fsec (w a).s / 2) (fsec (w a).src / 2) (fsec (v i a).src / 2) • bra (seg n (v i) a)) M = ?m.576
    obtain ⟨hi, k⟩ := mem_filter.1 hi
    --> hi : i ∈ J;  k : fsec (v i a).src / 2 = fsec (v j a).src / 2
    obtain ⟨A, ⟨⟨p, q⟩, r, s⟩, same⟩ := B i hi
    --> A : Adjacent (v i) a b;  same : ∀ k < n, w k = v i k ∨ a ≤ k ∧ k ≤ b;  p : (w a).p = (v i b).p
    --> q : (w a).L = (v i b).L;  r : (w b).p = (v i a).p;  s : (w b).L = (v i a).L
    obtain ⟨l, e, -⟩ := (hv i hi).two ha hb A
    --> l : Path (v i b).src (seg n (v i) (b + 1))
    --> e : bra (seg n (v i) a) = cpl (fsec (v i a).src / 2) (v i a).L (fsec (w a).s / 2) fun j m => cpl (fsec (v i b).src / 2) (v i b).L (fsec (v i a).src / 2) (fun i_1 k => (app (orbit (fstep (w a).s / 256) (v i a).p (v i a).L m)) ((app (orbit (fstep (w a).s / 256) (v i b).p (v i b).L k)) (bra (seg n (v i) (b + 1)) i_1))) j
    rw [← (seg_eq hb).2 fun k p q => (same k q).resolve_right (·.2.not_gt p)] at l e
    --> l : Path (v i b).src (seg n w b.succ)
    --> e : bra (seg n (v i) a) = cpl (fsec (v i a).src / 2) (v i a).L (fsec (w a).s / 2) fun j m => cpl (fsec (v i b).src / 2) (v i b).L (fsec (v i a).src / 2) (fun i_1 k => … (… (bra (seg n w b.succ) i_1))) j
    rw [e, k, l.sec low, ← p, ← q, ← r, ← s, Pi.smul_apply]]
  refine (or_iff_not_imp_left.2 fun z => ?_ : _ = (0 : Vec) ∨ _).elim (fun z => z.trans (smul_eq_zero_of_right _ z).symm) id
  obtain ⟨p, _, _, z⟩ := exists_of_cpl (right_ne_zero_of_smul z)
  --> p : Tri (fsec (v j a).src / 2) (w b).L (fsec (w a).s / 2)
  --> z : cpl (fsec (w b).src / 2) (w a).L (fsec (v j a).src / 2) (fun i k => (app (orbit (fstep (w a).s / 256) (w b).p (w b).L w✝)) ((app (orbit (fstep (w a).s / 256) (w a).p (w a).L k)) (bra (seg n w (b + 1)) i))) w✝¹ ≠ 0
  --> ⊢ (long)
  rw [once _ (exists_of_cpl z).1 p, one_smul, recouple]

end
end Front
end

section -- Sym.Chain
/-! The error of a word's amplitude is at most the sum of the rounding errors, each times the norm of its state. -/

open Finset
open Front hiding Prog Spec Vec dag final weight slices cut
open Gram.Base (stateAt)

noncomputable section

namespace Sample.Prog.Sym

set_option maxHeartbeats 200000

variable [Vars] [Prog] [Front.Prog] [Gain.Vars] [Gram.Base] [Gram.Index] [Eqs] [Spec] [Front.Spec] [Gram.Base.Spec] [Gram.Index.Spec] {σ i j k y c : ℕ} {l : List Move}

theorem valid_iff {i : Slice} (h : Main σ) : Move.Valid ⟨σ, i.1, i.2.1, i.2.2⟩ ↔ i ∈ choices σ := by
  rw [choices, if_neg h.1.ne, if_pos h, mem_slices, dag_eq]
  --> ⊢ … ↔ i.fst < Front.dag.nsrc σ ∧ i.snd.fst < Front.dag.nedge σ i.fst ∧ i.snd.snd < Front.dag.np σ i.fst i.snd.fst
  exact ⟨fun v => ⟨v.2, v.3, v.4⟩, fun v => ⟨(dag_eq ▸ h.1 :), v.1, v.2.1, v.2.2⟩⟩

theorem main_top : Main (fsrc froot 0) := by simpa only [Main, dag_eq] using! And.intro (root_src 0).1 asserted.2.2.2.2.2.1

theorem amp_add {c k : ℝ} {x y z : Vec} (e : ∀ g a, x g a = c * y g a + k * z g a) : amp l x = c * amp l y + k * amp l z := by
  induction l generalizing x y z with
  --> ⊢ amp [] x = c * amp [] y + k * amp [] z
  | nil => exact e 0 0
  --> c : Move
  --> ih : ∀ {x y z : Vec}, (∀ (g a : ℕ), x g a = c✝ * y g a + k * z g a) → amp l x = c✝ * amp l y + k * amp l z
  --> e : ∀ (g a : ℕ), x g a = c✝ * y g a + k * z g a
  --> ⊢ amp (c :: l) x = c✝ * amp (c :: l) y + k * amp (c :: l) z
  | cons c l ih => exact ih (dag_eq ▸ pulled_add (i := ⟨c.u, c.e, c.p⟩) e)

theorem sq_le_gained (h : Front.Path σ l) (hm : Main σ) (m x) : amp l x ^ 2 ≤ gained σ (m, fun _ => 1) x := by
  induction l generalizing σ m x with rw [gained_eq]
  | nil =>
    --> h : Front.Path σ []
    --> ⊢ amp [] x ^ 2 ≤ ↑(dag.start 0 σ - 1) * gain (m, fun x => 1) * x 0 0 ^ 2 + ∑ i ∈ choices σ, gained (dag.src σ i.fst) (label (m, fun x => 1) σ i) (pulled σ i x)
    refine le_add_of_le_of_nonneg (le_mul_of_one_le_left (sq_nonneg _) ?_) (sum_nonneg fun _ _ => gained_nonneg ..)
    --> ⊢ 1 ≤ ↑(dag.start 0 σ - 1) * gain (m, fun x => 1)
    simpa [gain, fgain_mem, dag_eq] using Nat.le_sub_one_of_lt h
  | cons c l ih =>
    --> c : Move
    --> ih : ∀ {σ : ℕ}, Front.Path σ l → Main σ → ∀ (m : ℕ) (x : ℕ → ℕ → ℝ), amp l x ^ 2 ≤ gained σ (m, fun x => 1) x
    --> h : Front.Path σ (c :: l)
    --> ⊢ amp (c :: l) x ^ 2 ≤ ↑(dag.start 0 σ - 1) * gain (m, fun x => 1) * x 0 0 ^ 2 + ∑ i ∈ choices σ, gained (dag.src σ i.fst) (label (m, fun x => 1) σ i) (pulled σ i x)
    obtain ⟨rfl, v, h⟩ := h
    --> hm : Main c.s;  v : c.Valid;  h : Front.Path c.src l
    --> ⊢ amp (c :: l) x ^ 2 ≤ ↑(dag.start 0 c.s - 1) * gain (m, fun x => 1) * x 0 0 ^ 2 + ∑ i ∈ choices c.s, gained (dag.src c.s i.fst) (label (m, fun x => 1) c.s i) (pulled c.s i x)
    replace v := (valid_iff (i := ⟨c.u, c.e, c.p⟩) hm).1 v
    --> v : ⟨c.u, ⟨c.e, c.p⟩⟩ ∈ choices c.s
    exact le_add_of_nonneg_of_le (prize_nonneg ..) ((single_le_sum (fun _ _ => gained_nonneg ..) v).trans' (by simpa only [pulled, dag_eq] using! ih h (dag_eq ▸ (of_choice v).2 :) ..))

def size (σ : ℕ) (x : Vec) : ℝ := ∑ g ∈ range (fgroups σ), ∑ c ∈ range (sDim σ g), 2 ^ (sScale σ g c - 512 : ℤ) * |x g c|

theorem amp_le (h : Front.Path σ l) (hm : Main σ) (k x y) : |amp l x - k * amp l y| ≤ size σ fun g c => x g c - k * y g c := by
  have le := (sq_le_gained h hm 0 fun g c => x g c - k * y g c).trans <| (gained_le_total σ hm ..).trans <|
    normed total (fun σ h x => by simp only [total_eq h, slices, sum_sigma, le_refl]) σ (hm.1.trans asserted.2.2.1) _
  --> le : (amp l fun g c => x g c - k * y g c) ^ 2 ≤ (∑ g ∈ range (dag.groups σ), ∑ c ∈ range (sDim σ g), 2 ^ (↑(sScale σ g c) - 512) * |x g c - k * y g c|) ^ 2
  rw [amp_add (c := 1) (k := -k) (y := x) (z := y) fun _ _ => by ring, dag_eq, one_mul, neg_mul] at le
  --> le : (amp l x + -(k * amp l y)) ^ 2 ≤ (∑ g ∈ range (Front.dag.groups σ), …) ^ 2
  exact abs_le_of_sq_le_sq le (by unfold size; /-> ⊢ 0 ≤ ∑ g ∈ range (fgroups σ), ∑ c ∈ range (sDim σ g), 2 ^ (↑(sScale σ g c) - 512) * |(fun g c => x g c - k * y g c) g c| -/ positivity)

variable [Layout]

def stored (i k s g c : ℕ) : ℝ := if g < yWide i s then sNum (min (sAmp (cell i k + stateAt s g + c)) full) else 0

theorem yWide_mem (i s) : 0 < yWide i s ∧ yWide i s ≤ fgroups s := by
  rw [yWide_eq]; split
  --> h✝ : i % 2 = 0  ⊢ 0 < 1 ∧ 1 ≤ fgroups s
  exacts [⟨one_pos, (fgroups_mem s).1⟩, ⟨(fgroups_mem s).1, le_rfl⟩]

theorem cost_spec (v : Legal c) (ok : okPlan y c = 1) (small : cost i k y (yS c) (yR c) < 17592186044416) :
    size (yR c) (fun h a => stored i (k + 1) (yR c) h a - 1 * Front.dag.pull (yS c) (yU c) (yE c) (c % 64) (stored i k (yS c)) h a) ≤
      cost i k y (yS c) (yR c) * sTwo 455 := by
  have fits := (ite_ne_right_iff.1 small.ne).1
  --> fits : given ≤ cell i (k + 1) ∧ ∑ g ∈ range (yWide i (yS c)), (cell i k + stateAt (yS c) g + sDim (yS c) g - cell i (k + 1)) = 0
  rw [cost, if_pos fits] at small ⊢
  --> small : ∑ h ∈ range (yWide i (yR c)), (fun h => have first := start (256 * y + 16 * h); have terms := start (256 * y + 16 * h + yWide i (yS c)) - first; have x := cell i (k + 1) + stateAt (yR c) h; ∑ a ∈ range (sDim (yR c) h), yCost (job (x + a)) a terms first (cell i k) (sAmp (x + a)) (sScale (yR c) h a)) h < 17592186044416
  --> ⊢ … ≤ ↑(∑ h ∈ range (yWide i (yR c)), (fun h => have first := start (256 * y + 16 * h); have terms := start (256 * y + 16 * h + yWide i (yS c)) - first; have x := cell i (k + 1) + stateAt (yR c) h; ∑ a ∈ range (sDim (yR c) h), yCost (job (x + a)) a terms first (cell i k) (sAmp (x + a)) (sScale (yR c) h a)) h) * sTwo 455
  simp only [Nat.cast_sum, sum_mul, one_mul]
  --> ⊢ (size (yR c) fun h a => stored i (k + 1) (yR c) h a - …) ≤ ∑ x ∈ range (yWide i (yR c)), ∑ i_1 ∈ range (sDim (yR c) x), ↑(yCost (job (cell i (k + 1) + stateAt (yR c) x + i_1)) i_1 (start (256 * y + 16 * x + yWide i (yS c)) - start (256 * y + 16 * x)) (start (256 * y + 16 * x)) (cell i k) (sAmp (cell i (k + 1) + stateAt (yR c) x + i_1)) (sScale (yR c) x i_1)) * sTwo 455
  rw [size, ← sum_subset (range_mono (yWide_mem i _).2) fun h hh far => ?_]
  swap
  --> h : ℕ;  hh : h ∈ range (fgroups (yR c));  far : h ∉ range (yWide i (yR c))
  --> ⊢ ∑ c_1 ∈ range (sDim (yR c) h), 2 ^ (↑(sScale (yR c) h c_1) - 512) * |stored i (k + 1) (yR c) h c_1 - Front.dag.pull (yS c) (yU c) (yE c) (c % 64) (stored i k (yS c)) h c_1| = 0
  · refine sum_eq_zero fun a _ => ?_
    --> a : ℕ;  x✝ : a ∈ range (sDim (yR c) h)
    --> ⊢ 2 ^ (↑(sScale (yR c) h a) - 512) * |stored i (k + 1) (yR c) h a - Front.dag.pull (yS c) (yU c) (yE c) (c % 64) (stored i k (yS c)) h a| = 0
    rw [mem_range] at hh far
    --> hh : h < fgroups (yR c);  far : ¬h < yWide i (yR c)
    have e (s) : yWide i s = 1 := (yWide_eq ..).trans (if_pos (by_contra fun k => far (by rwa [yWide_eq, if_neg k])))
    have z : fnlink (yS c) (yU c) (yE c) h 0 = 0 := Nat.eq_zero_of_not_pos fun k => far <| e _ ▸
      (group_spec h (hh.trans_le (fgroups_mem _).2)).2.2.2.2 (Nat.le_zero.1 ((of_fnlink v.spec.1.1 k).1.trans_eq (fmu_eq 0)))
    rw [stored, if_neg far, Engine.Dag.pull, sum_eq_zero fun g _ => by cases g <;> simp [stored, e, Engine.Dag.amp, z]]
    --> ⊢ 2 ^ (↑(sScale (yR c) h a) - 512) * |0 - if h < Front.dag.groups (Front.dag.src (yS c) (yU c)) ∧ a < Front.dag.bond then 0 else 0| = 0
    simp
  --> ⊢ ∑ x ∈ range (yWide i (yR c)), ∑ c_1 ∈ range (sDim (yR c) x), 2 ^ (↑(sScale (yR c) x c_1) - 512) * |stored i (k + 1) (yR c) x c_1 - Front.dag.pull (yS c) (yU c) (yE c) (c % 64) (stored i k (yS c)) x c_1| ≤ …
  refine sum_le_sum fun h hh => sum_le_sum fun a ha => ?_
  --> h : ℕ;  hh : h ∈ range (yWide i (yR c));  a : ℕ;  ha : a ∈ range (sDim (yR c) h)
  --> ⊢ 2 ^ (↑(sScale (yR c) h a) - 512) * |stored i (k + 1) (yR c) h a - Front.dag.pull (yS c) (yU c) (yE c) (c % 64) (stored i k (yS c)) h a| ≤ ↑(yCost (job (cell i (k + 1) + stateAt (yR c) h + a)) a (start (256 * y + 16 * h + yWide i (yS c)) - start (256 * y + 16 * h)) (start (256 * y + 16 * h)) (cell i k) (sAmp (cell i (k + 1) + stateAt (yR c) h + a)) (sScale (yR c) h a)) * sTwo 455
  have part {s i n} {f : ℕ → ℕ} (h : i ∈ s) (k : ∑ i ∈ s, f i < n) : f i < n := (single_le_sum_of_canonicallyOrdered h).trans_lt k
  replace small := part ha (part hh small)
  --> small : yCost (job (cell i (k + 1) + stateAt (yR c) h + a)) a (… - start (256 * y + 16 * h)) (start (256 * y + 16 * h)) (cell i k) (sAmp (cell i (k + 1) + stateAt (yR c) h + a)) (sScale (yR c) h a) < 17592186044416
  rw [mem_range] at hh ha
  --> hh : h < yWide i (yR c);  ha : a < sDim (yR c) h
  rw [yCost_eq] at small ⊢
  have e := (ite_ne_right_iff.1 small.ne).1
  rw [if_pos e] at small ⊢
  --> small : (512 / sPower (sAmp … / 2048 % 64) + … + 18) * sPower (sError … + sScale (yR c) h a - 959) < 17592186044416
  --> ⊢ … ≤ ↑((512 / sPower (sAmp … / 2048 % 64) + … + 18) * sPower (sError … + sScale (yR c) h a - 959)) * sTwo 455
  rw [stored, if_pos hh]
  --> ⊢ 2 ^ (↑(sScale (yR c) h a) - 512) * |sNum (min … 18446744073709551615) - Front.dag.pull (yS c) (yU c) (yE c) (c % 64) (stored i k (yS c)) h a| ≤ ↑((512 / sPower (sAmp (cell i (k + 1) + stateAt (yR c) h + a) / 2048 % 64) + (start (256 * y + 16 * h + yWide i (yS c)) - start (256 * y + 16 * h)) + 18) * sPower (sError (sAmp (cell i (k + 1) + stateAt (yR c) h + a)) + sScale (yR c) h a - 959)) * sTwo 455
  have le : cell i (k + 1) ≤ cell i (k + 1) + stateAt (yR c) h + a := le_add_right le_self_add
  generalize _ + a = x at le e small ⊢
  --> x : ℕ;  le : cell i (k + 1) ≤ x
  --> e : job x % 256 = a ∧ job x / 65536 % 32 = start (256 * y + 16 * h + yWide i (yS c)) - start (256 * y + 16 * h) ∧ job x / 2097152 % 262144 = start (256 * y + 16 * h) ∧ job x / 549755813888 = cell i k ∧ sError (sAmp x) + sScale (yR c) h a < 995
  --> small : (512 / sPower (sAmp x / 2048 % 64) + … + 18) * sPower (sError (sAmp x) + sScale (yR c) h a - 959) < 17592186044416
  --> ⊢ 2 ^ (↑(sScale (yR c) h a) - 512) * |sNum (min (sAmp x) 18446744073709551615) - …| ≤ ↑((512 / sPower (sAmp x / 2048 % 64) + … + 18) * sPower (sError (sAmp x) + sScale (yR c) h a - 959)) * sTwo 455
  let _ : Job := ⟨cut sAmp x, job x, tiny x⟩
  have eq : state 0 = sAmp x := by rw [sAmp_eq, if_neg (fits.1.trans le).not_gt, funext fun i => if_congr earlier_iff (Eq.refl (sAmp i)) (Eq.refl 0)]; /-> ⊢ state 0 = state 0 -/ rfl
  have near := state_spec (z := fun g a => sNum (min (sAmp (cell i k + stateAt (yS c) g + a)) full)) v ok (hh.trans_le (yWide_mem ..).2) (e.1.trans_lt ha)
    (yWide_mem i _).2 e.2.1 e.2.2.1 fun g hg a ha => by
      --> ha✝ : a✝ < sDim (yR c) h
      --> e : job x % 256 = a✝ ∧ … ∧ … ∧ job x / 549755813888 = cell i k ∧ sError (sAmp x) + sScale (yR c) h a✝ < 995
      --> small : … * sPower (sError (sAmp x) + sScale (yR c) h a✝ - 959) < 17592186044416;  g : ℕ
      --> hg : g < yWide i (yS c);  ha : a < sDim (yS c) g
      --> ⊢ sNum (min (sAmp (cell i k + stateAt (yS c) g + a)) 18446744073709551615) = sNum (min (fetch (order / 549755813888 + stateAt (yS c) g + a)) 18446744073709551615)
      rw [show order = job x from rfl, e.2.2.2.1]
      --> ⊢ … = sNum (min (fetch (cell i k + stateAt (yS c) g + a)) 18446744073709551615)
      exact congrArg (sNum <| min · _) (if_pos ((Nat.add_lt_add_left ha _).trans_le ((Nat.le_of_sub_eq_zero (sum_eq_zero_iff.1 fits.2 g (mem_range.2 hg))).trans le))).symm
  --> near : Sharp (Front.dag.pull (yS c) (yU c) (yE c) (c % 64) (fun g k_1 => if g < yWide i (yS c) then sNum (min (sAmp (cell i k + stateAt (yS c) g + k_1)) 18446744073709551615) else 0) h (order % 256)) (state 0) (order / 65536 % 32)
  rw [eq, show order = job x from rfl, e.1, e.2.1] at near
  --> near : Sharp (Front.dag.pull (yS c) (yU c) (yE c) (c % 64) … h a) (sAmp x) (start (256 * y + 16 * h + yWide i (yS c)) - start (256 * y + 16 * h))
  unfold stored
  --> ⊢ 2 ^ (↑(sScale (yR c) h a) - 512) * |… - Front.dag.pull (yS c) (yU c) (yE c) (c % 64) (fun g c_1 => if g < yWide i (yS c) then sNum (min (sAmp (cell i k + stateAt (yS c) g + c_1)) 18446744073709551615) else 0) h a| ≤ …
  grw [near ((Nat.lt_of_add_right_lt e.2.2.2.2).trans (by decide)), Nat.cast_mul, ← mul_assoc, mul_comm, mul_assoc]
  --> ⊢ ↑… * (2 ^ (↑(sScale (yR c) h a) - 512) * 2 ^ (↑(sError (sAmp x)) - 515)) ≤ ↑(512 / sPower (sAmp x / 2048 % 64) + (start (256 * y + 16 * h + yWide i (yS c)) - start (256 * y + 16 * h)) + 18) * (↑(sPower …) * sTwo 455)
  refine mul_le_mul_of_nonneg_left ?_ (Nat.cast_nonneg _)
  --> ⊢ 2 ^ (↑(sScale (yR c) h a) - 512) * 2 ^ (↑(sError (sAmp x)) - 515) ≤ … * sTwo 455
  rw [sPower_eq, sTwo_spec, Nat.cast_pow, Nat.cast_two, ← zpow_natCast, ← zpow_add₀ two_ne_zero, ← zpow_add₀ two_ne_zero]
  --> ⊢ 2 ^ (↑(sScale (yR c) h a) - 512 + (↑(sError (sAmp x)) - 515)) ≤ 2 ^ (↑… + (↑455 - 523))
  exact zpow_le_zpow_right₀ one_le_two (by clear * - a; /-> ⊢ ↑(sScale (yR c) h a) - 512 + (↑(sError (sAmp x)) - 515) ≤ … + (↑455 - 523) -/ omega)

structure Walks (j : ℕ) : Prop where
  moves : ∀ k < steps, yS (step j k) = node j k ∧ Legal (step j k) ∧ okPlan (plan j k) (step j k) = 1
  ends : 1 < fstart 0 (node j steps)

abbrev word (j : ℕ) : ℕ → List Move := seg steps fun k => decode (step j k)

theorem Walks.path (h : Walks j) (hk : k ≤ steps) : Front.Path (node j k) (word j k) := by
  induction hk using Nat.decreasingInduction with
  --> ⊢ Front.Path (node j steps) (word j steps)
  | self => rw [word, seg, Nat.sub_self]; /-> ⊢ Front.Path (node j steps) (List.map (fun k => decode (step j k)) (List.range' steps 0)) -/ exact h.2
  | of_succ k hk ih =>
    --> hk : k < steps;  ih : Front.Path (node j (k + 1)) (word j (k + 1))
    obtain ⟨e, v, -⟩ := h.1 k hk
    --> e : yS (step j k) = node j k;  v : Legal (step j k)
    rw [word, seg_cons hk]
    --> ⊢ Front.Path (node j k) (decode (step j k) :: seg steps (fun k => decode (step j k)) (k + 1))
    exact ⟨e, v.spec.1, v.spec.2.1 ▸ ih⟩

theorem Walks.final (h : Walks j) (hj : i / 2 = j) (ok : okChain i (node j 0) = 1) : |final i - amp (word j 0) (axis (4 * (i % 2)))| ≤ error i * sTwo 455 := by
  obtain ⟨small, ok⟩ := of_check rfl ok
  --> small : error i < 17592186044416
  --> ok : (∏ g ∈ range (yWide i (node j 0)), ∏ c ∈ range (sDim (node j 0) g), if sAmp (cell i 0 + stateAt (node j 0) g + c) = if g = 4 * (i % 2) ∧ c = 0 then 9223372036854775808 + 460 else 0 then 1 else 0) = 1
  simp only [error, Sym.final, hj] at small ⊢
  --> small : ∑ x ∈ range steps, cost i x (plan j x) (node j x) (node j (x + 1)) < 17592186044416
  --> ⊢ |sNum (min (sAmp (cell i steps + stateAt (node j steps) 0)) 18446744073709551615) * yUnit - amp (word j 0) (axis (4 * (i % 2)))| ≤ ↑(∑ x ∈ range steps, cost i x (plan j x) (node j x) (node j (x + 1))) * sTwo 455
  have le (k) (hk : k ≤ steps) (hm : Main (node j k)) : |stored i steps (node j steps) 0 0 - amp (word j k) (stored i k (node j k))| ≤
      (∑ k ∈ Ico k steps, cost i k (plan j k) (node j k) (node j (k + 1)) : ℕ) * sTwo 455 := by
    induction hk using Nat.decreasingInduction with
    --> hm : Main (node j steps)
    --> ⊢ |stored i steps (node j steps) 0 0 - amp (word j steps) (stored i steps (node j steps))| ≤ ↑(∑ k ∈ Ico steps steps, …) * sTwo 455
    | self => simp [seg, amp]
    | of_succ k hk ih =>
      --> hk : k < steps
      --> ih : Main (node j (k + 1)) → |stored i steps (node j steps) 0 0 - amp (word j (k + 1)) (stored i (k + 1) (node j (k + 1)))| ≤ ↑(∑ k ∈ Ico (k + 1) steps, cost i k (plan j k) (node j k) (node j (k + 1))) * sTwo 455
      obtain ⟨e, v, ok⟩ := h.1 k hk
      --> e : yS (step j k) = node j k;  v : Legal (step j k);  ok : okPlan (plan j k) (step j k) = 1
      replace small := (single_le_sum_of_canonicallyOrdered (mem_range.2 hk)).trans_lt small
      --> small : cost i k (plan j k) (node j k) (node j (k + 1)) < 17592186044416
      rw [word, seg_cons hk, sum_eq_sum_Ico_succ_bot hk, Nat.cast_add, add_mul, add_comm (_ * _)]
      --> ⊢ |stored i steps (node j steps) 0 0 - amp (decode (step j k) :: seg steps (fun k => decode (step j k)) (k + 1)) (stored i k (node j k))| ≤ ↑(∑ k ∈ Ico (k + 1) steps, …) * sTwo 455 + ↑(cost i k (plan j k) (node j k) (node j (k + 1))) * sTwo 455
      rw [← e] at hm small ⊢
      --> hm : Main (yS (step j k))
      --> small : cost i k (plan j k) (yS (step j k)) (node j (k + 1)) < 17592186044416
      --> ⊢ |stored i steps (node j steps) 0 0 - amp … (stored i k (yS (step j k)))| ≤ … + ↑(cost i k (plan j k) (yS (step j k)) (node j (k + 1))) * sTwo 455
      replace hm : Main (yR (step j k)) := by simpa only [dag_eq, dag_src, v.spec] using (of_choice ((valid_iff (i := ⟨_, _, _⟩) hm).1 v.spec.1)).2
      exact (abs_sub_le ..).trans (add_le_add (ih hm) (.trans (by rw [one_mul]; rfl) ((amp_le (h.path hk) hm ..).trans (cost_spec v ok small))))
  have hm : Main (node j 0) := main_top
  have e := (amp_le (h.path steps.zero_le) hm (sNum (9223372036854775808 + 460)) (stored i 0 (node j 0)) (axis (4 * (i % 2)))).trans_eq <|
    sum_eq_zero fun g hg => sum_eq_zero fun c hc => mul_eq_zero_of_right _ <| abs_eq_zero.2 <| sub_eq_zero.2 <| by
      --> g : ℕ;  hg : g ∈ range (fgroups (node j 0));  c : ℕ;  hc : c ∈ range (sDim (node j 0) g)
      --> ⊢ stored i 0 (node j 0) g c = sNum (9223372036854775808 + 460) * axis (4 * (i % 2)) g c
      rw [stored, axis, mul_boole]; split
      --> h✝ : g < yWide i (node j 0)
      --> ⊢ sNum (min (sAmp (cell i 0 + stateAt (node j 0) g + c)) 18446744073709551615) = if g = 4 * (i % 2) ∧ c = 0 then sNum (9223372036854775808 + 460) else 0
      · rw [of_check rfl (of_prod (of_prod ok ‹_›) (mem_range.1 hc) :)]; split
        --> h✝ : g = 4 * (i % 2) ∧ c = 0
        --> ⊢ sNum (min (9223372036854775808 + 460) 18446744073709551615) = sNum (9223372036854775808 + 460)
        exacts [congrArg sNum (by decide), by rw [Nat.zero_min, sNum_spec, Nat.cast_zero (R := ℝ), mul_zero]]
      --> h✝ : ¬g < yWide i (node j 0)
      --> ⊢ 0 = if g = 4 * (i % 2) ∧ c = 0 then sNum (9223372036854775808 + 460) else 0
      · rw [mem_range] at hg
        --> hg : g < fgroups (node j 0)
        rw [if_neg]; /-> ⊢ ¬(g = 4 * (i % 2) ∧ c = 0) -/ grind only [yWide_eq]
  --> e : |amp (word j 0) (stored i 0 (node j 0)) - sNum (9223372036854775808 + 460) * amp (word j 0) (axis (4 * (i % 2)))| ≤ 0
  have one : 1 ≤ sNum (9223372036854775808 + 460) := by rw [sNum_spec, neg_one_pow_eq_pow_mod_two]; /-> ⊢ 1 ≤ (-1) ^ ((9223372036854775808 + 460) / 1024 % 2) * 2 ^ (↑((9223372036854775808 + 460) % 1024) - 523) * ↑(9223372036854775808 + 460) -/ norm_num
  refine .trans ?_ (range_eq_Ico steps ▸ le 0 steps.zero_le hm)
  --> ⊢ … ≤ |stored i steps (node j steps) 0 0 - amp (word j 0) (stored i 0 (node j 0))|
  rw [eq_of_abs_sub_nonpos e, stored, if_pos (yWide_mem ..).1, yUnit_eq, fone_eq, fblur_spec one_ne_zero, mul_one_div, div_sub' (one_pos.trans_le one).ne', abs_div]
  --> ⊢ |… - sNum (9223372036854775808 + 460) * amp (word j 0) (axis (4 * (i % 2)))| / |sNum (9223372036854775808 + 460)| ≤ |sNum (min (sAmp (cell i steps + stateAt (node j steps) 0 + 0)) 18446744073709551615) - sNum (9223372036854775808 + 460) * amp (word j 0) (axis (4 * (i % 2)))|
  exact div_le_self (abs_nonneg _) (one.trans (le_abs_self _))

end Sample.Prog.Sym

end
end

section -- Sym.Lower
/-! `Gain.lower`, after a combination of words that consists of commutators is subtracted from the residual. -/

open Finset
set_option maxHeartbeats 200000

namespace Engine.Dag
open Polynomial

variable {D : Dag} {main : ℕ → Prop} {rank : ℕ → ℕ}

theorem Ranked.exists_exact_coeffs (h : D.Ranked main rank) {Q : ℕ → ℕ → (ℕ → ℕ → ℝ) → ℝ} {q : (σ u e p : ℕ) → ℕ} {next gain G} {label : ℕ → ℕ}
    (hQ : ∀ k σ, main σ → ∀ x, Q k σ x = (D.start 0 σ - 1 : ℕ) * x 0 0 ^ 2 +
      ∑ i ∈ D.slices σ, q σ i.1 i.2.1 i.2.2 ^ k * Q k (D.src σ i.1) (D.pull σ i.1 i.2.1 i.2.2 x))
    (hG : D.Solves main next gain G) (h0 : ∀ m, 0 ≤ gain m) (hl : ∀ m σ u e p, next (label m) σ u e p = label (m * q σ u e p))
    (s : Finset (ℕ × ℕ)) (hs : ∀ i ∈ s, main i.2) (t : Finset ℕ) : ∃ (n : ℕ) (c : Fin n → ℝ), (∀ x, 1 - gain (label x) ≤ ∑ k, c k * x ^ k.1) ∧
      (∀ x ∈ t, ∑ k, c k * x ^ k.1 = 1 - gain (label x)) ∧
      ∀ i ∈ s, ∀ x, ∀ θ ≤ 1, ∑ k, c k * (i.1 ^ k.1 * Q k i.2 x) ≤ Q 0 i.2 x - θ * G (label i.1) i.2 x := …  -- left out, as it's much like another proof

end Engine.Dag

namespace Front
open SU2 Fock Fock.Word
open scoped RealInnerProductSpace
noncomputable section

variable [Prog] {n : ℕ} {ι : Type} {I : Finset ι} {w : ι → List Move} {z : ι → ℝ} {W : List Move → ℝ}

def code (q : ℕ → ℕ → ℕ → ℕ) (l : List Move) : ℕ := (l.map (·.factor q)).prod

def saving (W : List Move → ℝ) (l : List Move) (z : ℝ) : ℝ := 2 * z * (W l * amp l hamiltonian - amp l (axis 0) / fgamma 0) - W l * z ^ 2

structure Null (I : Finset ι) (w : ι → List Move) (z : ι → ℝ) : Prop where
  path : ∀ i ∈ I, Path (fsrc froot 0) (w i)
  inj : Set.InjOn w I
  lies [Cut] : Lies true (fsrc froot 0) (∑ i ∈ I, z i • bra (w i))

def Saves (W : List Move → ℝ) (b : ℝ) : Prop := ∃ (ι : Type) (I : Finset ι) (w : _) (z : _), Null I w z ∧ b ≤ ∑ i ∈ I, saving W (w i) (z i)

variable [Spec]

theorem Null.profit [Cut] (h : Null I w z) {q} {y : Fin n → _} {γ : Fin n → ℝ} (hy : ∀ k, Scales (fun e l p => (q e l p : ℕ) ^ k.1) (y k))
    (h0 : fgamma 0 ≠ 0) (h1 : fgamma 1 = 1) (h2 : fshift 1 = 0) (hW : ∀ i ∈ I, ∑ k, γ k * code q (w i) ^ k.1 = W (w i)) :
    Word.profit (fgamma 0 * γ ·) y final ((∑ i ∈ I, z i • bra (w i)) 0) = fgamma 0 * ∑ i ∈ I, saving W (w i) (z i) := by
  have sum {v} {f : ι → ℝ} (h : ∀ i ∈ I, ⟪bra (w i) 0, v⟫ = f i) : ⟪(∑ i ∈ I, z i • bra (w i)) 0, v⟫ = ∑ i ∈ I, z i * f i := by
    simp +contextual only [Finset.sum_apply, Pi.smul_apply, sum_inner, real_inner_smul_left, h]
  have pow (k : ℕ) (l : List Move) : (l.map (·.factor fun e l p => (q e l p : ℝ) ^ k)).prod = code q l ^ k := by
    induction l <;> simp_all only [code, List.map, List.prod_cons, List.prod_nil, Nat.cast_mul, Move.factor, Nat.cast_ite, Nat.cast_one, mul_pow, ite_pow, one_pow]
  have a (k) : ⟪_, wt (y k) (final .H)⟫ = _ := sum (f := fun i => code q (w i) ^ k.1 * amp (w i) hamiltonian) fun i hi => by
    --> k : Fin n;  i : ι;  hi : i ∈ I
    --> ⊢ ⟪bra (w i) 0, (wt (y k)) (final Ch.H)⟫ = ↑(code q (w i)) ^ ↑k * amp (w i) hamiltonian
    rw [← pow, ← (hy k).dot_comb (h.1 i hi), dot_zero top_spec.2.1, (comb_top h1 h2).1]
  --> a : ∀ (k : Fin n), ⟪(∑ i ∈ I, z i • bra (w i)) 0, (wt (y k)) (final Ch.H)⟫ = ∑ i ∈ I, z i * (↑(code q (w i)) ^ ↑k * amp (w i) hamiltonian)
  have b (k) : ⟪_, wt (y k) ((∑ i ∈ I, z i • bra (w i)) 0)⟫ = _ := sum (f := fun i => z i * code q (w i) ^ k.1) fun i hi => by
    --> k : Fin n;  i : ι;  hi : i ∈ I
    --> ⊢ ⟪bra (w i) 0, (wt (y k)) ((∑ i ∈ I, z i • bra (w i)) 0)⟫ = z i * ↑(code q (w i)) ^ ↑k
    classical
    simp +contextual only [Finset.sum_apply, Pi.smul_apply, map_sum, map_smul, inner_sum, inner_smul_right, ← dot_zero (X := bra _) (Z := bra _) top_spec.2.1,
      (hy k).dot_bra, h.1, hi, h.2.eq_iff, mem_coe, mul_ite, mul_zero, sum_ite_eq', if_true, pow]
  --> b : ∀ (k : Fin n), ⟪(∑ i ∈ I, z i • bra (w i)) 0, (wt (y k)) ((∑ i ∈ I, z i • bra (w i)) 0)⟫ = ∑ i ∈ I, z i * (z i * ↑(code q (w i)) ^ ↑k)
  have c : ⟪_, final .S⟫ = _ := sum (f := fun i => amp (w i) (axis 0)) fun i hi => by
    --> i : ι;  hi : i ∈ I  ⊢ ⟪bra (w i) 0, final Ch.S⟫ = amp (w i) (axis 0)
    simpa [dot_zero top_spec.2.1, comb_top h1 h2, Move.factor] using (Scales.of_eigen (Y := 1) (y := .id) (by simp)).dot_comb (x := axis 0) (h.1 i hi)
  --> c : ⟪(∑ i ∈ I, z i • bra (w i)) 0, final Ch.S⟫ = ∑ i ∈ I, z i * amp (w i) (axis 0)
  simp only [Word.profit, a, b, c]
  --> ⊢ ∑ x, fgamma 0 * γ x * (2 * ∑ i ∈ I, z i * (↑(code q (w i)) ^ ↑x * amp (w i) hamiltonian) - ∑ i ∈ I, z i * (z i * ↑(code q (w i)) ^ ↑x)) - 2 * ∑ i ∈ I, z i * amp (w i) (axis 0) = …
  simp only [mul_sum, ← sum_sub_distrib, sum_comm (t := I)]
  --> ⊢ ∑ x ∈ I, (∑ x_1, fgamma 0 * γ x_1 * (2 * (z x * (↑(code q (w x)) ^ ↑x_1 * amp (w x) hamiltonian)) - z x * (z x * ↑(code q (w x)) ^ ↑x_1)) - 2 * (z x * amp (w x) (axis 0))) = ∑ i ∈ I, fgamma 0 * saving W (w i) (z i)
  refine sum_congr rfl fun i hi => ?_
  --> i : ι;  hi : i ∈ I
  --> ⊢ ∑ x, fgamma 0 * γ x * (2 * (z i * (↑(code q (w i)) ^ ↑x * amp (w i) hamiltonian)) - z i * (z i * ↑(code q (w i)) ^ ↑x)) - 2 * (z i * amp (w i) (axis 0)) = fgamma 0 * saving W (w i) (z i)
  rw [sum_congr rfl (g := fun k => fgamma 0 * z i * (2 * amp (w i) hamiltonian - z i) * (γ k * code q (w i) ^ k.1)) fun _ _ => by ring, ← mul_sum, hW i hi, saving]
  --> ⊢ fgamma 0 * z i * (2 * amp (w i) hamiltonian - z i) * W (w i) - 2 * (z i * amp (w i) (axis 0)) = fgamma 0 * (2 * z i * (W (w i) * amp (w i) hamiltonian - amp (w i) (axis 0) / fgamma 0) - W (w i) * z i ^ 2)
  field_simp; /-> ⊢ z i * (fgamma 0 * (2 * amp (w i) hamiltonian - z i) * W (w i) - 2 * amp (w i) (axis 0)) = z i * (2 * (fgamma 0 * amp (w i) hamiltonian * W (w i) - amp (w i) (axis 0)) - fgamma 0 * z i * W (w i)) -/ ring1

theorem lower_saves {b b' c : ℝ} {next gain} {label : ℕ → ℕ} {q : ℕ → ℕ → ℕ → ℕ} (h : dag.Bounded 0 b)
    (h' : ∀ G, dag.Above next gain G → Saves (fun l => 1 - gain (label (code q l))) (b' - G 0 (fsrc froot 0) hamiltonian))
    (lt : b < fgamma 0 * b') (g : LowerGoal) (pos : 0 < fpasses) (g1 : fgamma 1 = 1) (h0 : ∀ m, 0 ≤ gain m) (l1 : label 1 = 0)
    (hl : ∀ m σ u e p, next (label m) σ u e p = label (m * if fkind (fstep σ) = 0 then q (fstep σ / 256) (fell σ u e) p else 1))
    (hq : ∀ e l p, n ≤ l ∨ n ≤ p → q e l p = q 0 n n) (h1 : ∀ e < znel, fnu e = 1 ∨ ∀ p < zpow e + 1, q e 0 p = 1) (hc : c ≤ -alpha - fvalue)
    (gap : ∀ Λ ≥ zedge znel, ∀ d (γ : Fin d → ℝ), (∀ x, fgamma 0 * (1 - gain (label x)) ≤ ∑ k, γ k * x ^ k.1) →
      AllGap (Fvec Λ 1) c γ fun k => scale Λ n (q · · · ^ k.1)) : Lower fvalue := by
  refine (sub_sub_cancel (-alpha) fvalue).ge.trans (le_value (Filter.Eventually.frequently ?_))
  --> ⊢ ∀ᶠ (x : ℝ) in Filter.atTop, CutBound x (-alpha - fvalue)
  filter_upwards [Filter.eventually_ge_atTop (zedge znel)] with Λ hΛ
  --> Λ : ℝ;  hΛ : zedge znel ≤ Λ  ⊢ CutBound Λ (-alpha - fvalue)
  let _ := cut hΛ
  have eig (k : ℕ) {e} (he) := scale_orbital (n := n) (e := e) (Y := (q · · · ^ k)) hΛ he fun l p h => by rw [hq e l p h]
  --> eig : ∀ (k : ℕ) {e : ℕ}, e < znel → ∀ (p l m : ℕ), (scale Λ n fun x1 x2 x3 => ↑(q x1 x2 x3) ^ k) (orbital Λ (fleft e) (fright e) (zpow e) (fsig e) p l m) = ↑(q e l p) ^ k • orbital Λ (fleft e) (fright e) (zpow e) (fsig e) p l m
  obtain ⟨G, hG⟩ := Engine.Dag.Ranked.exists_solves (D := dag) (fun n hn i hi => (of_mem_slices hn i hi).imp_left (·.1)) next gain
  --> G : ℕ → ℕ → (ℕ → ℕ → ℝ) → ℝ;  hG : dag.Solves (fun n => n < froot) next gain G
  obtain ⟨ι, I, w, z, null, h'⟩ := h' G fun m σ hσ x => by simpa only [Engine.Dag.slices, sum_sigma] using (hG m σ hσ x).ge
  --> ι : Type;  I : Finset ι;  w : ι → List Move;  z : ι → ℝ;  null : Null I w z
  --> h' : b' - G 0 (fsrc froot 0) hamiltonian ≤ ∑ i ∈ I, saving (fun l => 1 - gain (label (code q l))) (w i) (z i)
  have mem := null.lies 0
  --> mem : (∑ i ∈ I, z i • bra (w i)) 0 ∈ spelled shells.letters true (fstep (fsrc froot 0) / 256) (fstep (fsrc froot 0) / 8 % 32)
  rw [(root_src 0).2.1, if_neg zero_ne_one, add_zero, ← Nat.mod_mul_right_div_self, Nat.mul_mod_right, Nat.mul_div_right _ (by decide)] at mem
  --> mem : (∑ i ∈ I, z i • bra (w i)) 0 ∈ spelled shells.letters true znel (0 / 8)
  obtain ⟨d, γ, a, exact, k⟩ := Engine.Dag.Ranked.exists_exact_coeffs (D := dag) (main := IsMain) (Q := fun k => form 0 (scale Λ n (q · · · ^ k)))
    (fun n hn i hi => (of_mem_slices hn.1 i hi).imp_left (.imp id (·.trans hn.2)))
    (fun k σ hσ x => ((Scales.of_eigen fun _ => eig k).form_eq hσ.1 hσ.2 g.gamma).trans (by simp)) (fun m σ h => hG m σ h.1) h0 hl
    {(1, fsrc froot 0), (q 0 n n, fsrc froot 2), (q 0 n n ^ 2, fsrc froot 0)} (by simp [isMain_root]) (I.image fun i => code q (w i))
  --> d : ℕ;  γ : Fin d → ℝ;  a : ∀ (x : ℕ), 1 - gain (label x) ≤ ∑ k, γ k * ↑x ^ ↑k
  --> exact : ∀ x ∈ image (fun i => code q (w i)) I, ∑ k, γ k * ↑x ^ ↑k = 1 - gain (label x)
  --> k : ∀ i ∈ {(1, fsrc froot 0), (q 0 n n, fsrc froot 2), (q 0 n n ^ 2, fsrc froot 0)}, ∀ (x : ℕ → ℕ → ℝ), ∀ θ ≤ 1, ∑ k, γ k * (↑i.1 ^ ↑k * form 0 (scale Λ n fun x1 x2 x3 => ↑(q x1 x2 x3) ^ ↑k) i.2 x) ≤ form 0 (scale Λ n fun x1 x2 x3 => ↑(q x1 x2 x3) ^ 0) i.2 x - θ * G (label i.1) i.2 x
  refine good.cutBound_all_sub (y := fun k : Fin d => scale Λ n (q · · · ^ k.1)) (z := fun k => q 0 n n ^ k.1) (γ := (fgamma 0 * γ ·)) mem tiles zedge_pos hΛ
    (fun w e he => ⟨map_diagOp inner_shell_left fun i => shell_orbital he i.e.2 .., (h1 e he).imp (by simp +contextual) fun k => ?_⟩)
    (fun w j => diagOp_of_orth fun i => ?_) (fun _ => inner_diagOp_left)
    (fun D _ _ _ A => (gap Λ hΛ d _ (by simpa [mul_assoc, ← mul_sum, g.gamma] using a) D A).mono hc fun _ => le_rfl) fun t t0 t1 => ?_
  --> null : Null I w✝ z
  --> h' : b' - G 0 (fsrc froot 0) hamiltonian ≤ ∑ i ∈ I, saving (fun l => 1 - gain (label (code q l))) (w✝ i) (z i)
  --> mem : (∑ i ∈ I, z i • bra (w✝ i)) 0 ∈ spelled shells.letters true znel (0 / 8)
  --> exact : ∀ x ∈ image (fun i => code q (w✝ i)) I, ∑ k, γ k * ↑x ^ ↑k = 1 - gain (label x);  w : Fin d
  --> e : ℕ;  he : e < shells.n;  k : ∀ p < zpow e + 1, q e 0 p = 1
  --> ⊢ (scale Λ n fun x1 x2 x3 => ↑(q x1 x2 x3) ^ ↑w) (shellf Λ (shells.lo e) (shells.hi e)) = shellf Λ (shells.lo e) (shells.hi e)
  · rw [← opY_zero (shellf ..), shells_lo, shells_hi, (isShell he).opY_shellf (fsig_mod e 0) three_pos (Nat.lt_succ_self _), map_smul, map_sum]
    --> ⊢ (sd (0 % 2))⁻¹ • ∑ x ∈ range (zpow e + 0 / 2).succ, … (radF (fleft e) (fright e) (zpow e) 0 x • orbital Λ (fleft e) (fright e) (zpow e) (fsig e) x (0 % 2) 0) = (sd (0 % 2))⁻¹ • ∑ p ∈ range (zpow e + 0 / 2).succ, radF (fleft e) (fright e) (zpow e) 0 p • orbital Λ (fleft e) (fright e) (zpow e) (fsig e) p (0 % 2) 0
    exact congrArg _ (sum_congr rfl fun p hp => by
      --> p : ℕ;  hp : p ∈ range (zpow e + 0 / 2).succ
      --> ⊢ … (… • …) = radF (fleft e) (fright e) (zpow e) 0 p • orbital Λ (fleft e) (fright e) (zpow e) (fsig e) p (0 % 2) 0
      rw [map_smul]; /-> ⊢ … • (scale Λ n fun x1 x2 x3 => ↑(q x1 x2 x3) ^ ↑w) (orbital Λ (fleft e) (fright e) (zpow e) (fsig e) p (0 % 2) 0) = … -/ exact congrArg _ ((eig w he ..).trans (by simp [k p (mem_range.1 hp)])))
  --> null : Null I w✝ z
  --> h' : b' - G 0 (fsrc froot 0) hamiltonian ≤ ∑ i ∈ I, saving (fun l => 1 - gain (label (code q l))) (w✝ i) (z i)
  --> mem : (∑ i ∈ I, z i • bra (w✝ i)) 0 ∈ spelled shells.letters true znel (0 / 8)
  --> exact : ∀ x ∈ image (fun i => code q (w✝ i)) I, ∑ k, γ k * ↑x ^ ↑k = 1 - gain (label x);  w : Fin d
  --> j : Fin 3;  i : Low shells.n n  ⊢ ⟪shells.low Λ zpow fsig n i, (mom j) (shellf Λ (zedge znel) Λ)⟫ = 0
  · obtain ⟨u, hu⟩ := (isShell i.e.2).orbital_mem (Λ := Λ) (p := i.p) (σ := fsig i.e) i.l i.m
    --> u : Dom Λ ℝ
    --> hu : (shell (fleft ↑i.e) (fright ↑i.e)) u = orbital Λ (fleft ↑i.e) (fright ↑i.e) (zpow ↑i.e) (fsig ↑i.e) ↑i.p ↑i.l ↑i.m
    obtain ⟨v, hv⟩ := @shellf_mem Λ (zedge znel) Λ
    --> v : Dom Λ ℝ;  hv : (shell (zedge znel) Λ) v = shellf Λ (zedge znel) Λ
    refine (congrArg₂ (⟪·, mom j ·⟫) hu hv).symm.trans ?_
    --> ⊢ ⟪(shell (fleft ↑i.e) (fright ↑i.e)) u, (mom j) ((shell (zedge znel) Λ) v)⟫ = 0
    rw [mom_shell, inner_shell_left, shell_shell, shell_empty _ (min_le_of_left_le (le_max_of_le_right (fright_le i.e.2))), inner_zero_right]
  --> t : ℝ;  t0 : 0 ≤ t;  t1 : t ≤ (zedge znel)⁻¹ / 2
  --> ⊢ ∑ w, fgamma 0 * γ w * resid (scale Λ n fun x1 x2 x3 => ↑(q x1 x2 x3) ^ ↑w) final (↑(q 0 n n) ^ ↑w * t) < ⟪final Ch.S, final Ch.H⟫ + profit (fun x => fgamma 0 * γ x) (fun k => scale Λ n fun x1 x2 x3 => ↑(q x1 x2 x3) ^ ↑k) final ((∑ i ∈ I, z i • bra (w i)) 0)
  replace h := temple_zero h g pos t0 t1
  --> h : fgamma 0 * resid LinearMap.id final t ≤ b + ⟪final Ch.S, final Ch.H⟫
  rw [null.profit (W := fun l => 1 - gain (label (code q l))) (fun k => .of_eigen fun _ => eig k) g.gamma.ne' g1 (by simp [g.shift]) (forall_mem_image.1 exact)]
  --> ⊢ … < ⟪final Ch.S, final Ch.H⟫ + fgamma 0 * ∑ i ∈ I, saving (fun l => 1 - gain (label (code q l))) (w i) (z i)
  suffices ∑ k, γ k * resid (scale Λ n (q · · · ^ k.1)) final (q 0 n n ^ k.1 * t) ≤ resid .id final t - G 0 (fsrc froot 0) hamiltonian by
    --> this : ∑ k, γ k * resid (scale Λ n fun x1 x2 x3 => ↑(q x1 x2 x3) ^ ↑k) final (↑(q 0 n n) ^ ↑k * t) ≤ resid LinearMap.id final t - G 0 (fsrc froot 0) hamiltonian
    simp only [mul_assoc, ← mul_sum]
    --> ⊢ fgamma 0 * ∑ i, γ i * resid (scale Λ n fun x1 x2 x3 => ↑(q x1 x2 x3) ^ ↑i) final (↑(q 0 n n) ^ ↑i * t) < …
    exact (mul_le_mul_of_nonneg_left this g.gamma.le).trans_lt (by linarith only [h, lt, mul_le_mul_of_nonneg_left h' g.gamma.le])
  unfold hamiltonian axis
  --> ⊢ … ≤ resid LinearMap.id final t - G 0 (fsrc froot 0) (dag.pull froot 0 1 0 fun g c => if g = 0 ∧ c = 0 then 1 else 0)
  simp only [mem_insert, mem_singleton, forall_eq_or_imp, forall_eq] at k
  simp only [resid, form_root g.gamma g1 (by simp [g.shift])]
  have a := k.1 (dag.pull froot 0 1 0 fun g c => if g = 0 ∧ c = 0 then 1 else 0) 1 le_rfl
  --> a : ∑ x, γ x * (↑1 ^ ↑x * form 0 (scale Λ n fun x1 x2 x3 => ↑(q x1 x2 x3) ^ ↑x) (fsrc froot 0) (dag.pull froot 0 1 0 fun g c => if g = 0 ∧ c = 0 then 1 else 0)) ≤ form 0 (scale Λ n fun x1 x2 x3 => ↑(q x1 x2 x3) ^ 0) (fsrc froot 0) (dag.pull froot 0 1 0 fun g c => if g = 0 ∧ c = 0 then 1 else 0) - 1 * G (label 1) (fsrc froot 0) (dag.pull froot 0 1 0 fun g c => if g = 0 ∧ c = 0 then 1 else 0)
  --> ⊢ (long)
  have b := mul_le_mul_of_nonneg_left (k.2.1 (fun g c => if c = 0 ∧ g = 1 then 1 else 0) 0 zero_le_one) t0
  --> lt : b✝ < fgamma 0 * b';  h : fgamma 0 * resid LinearMap.id final t ≤ b✝ + ⟪final Ch.S, final Ch.H⟫
  --> b : t * ∑ x, γ x * (↑(q 0 n n) ^ ↑x * form 0 (scale Λ n fun x1 x2 x3 => ↑(q x1 x2 x3) ^ ↑x) (fsrc froot 2) fun g c => if c = 0 ∧ g = 1 then 1 else 0) ≤ t * ((form 0 (scale Λ n fun x1 x2 x3 => ↑(q x1 x2 x3) ^ 0) (fsrc froot 2) fun g c => if c = 0 ∧ g = 1 then 1 else 0) - 0 * G (label (q 0 n n)) (fsrc froot 2) fun g c => if c = 0 ∧ g = 1 then 1 else 0)
  --> ⊢ (long)
  have c := mul_le_mul_of_nonneg_left (k.2.2 (fun g c => if c = 0 ∧ g = 0 then 1 else 0) 0 zero_le_one) (sq_nonneg t)
  --> hc : c✝ ≤ -alpha - fvalue
  --> gap : ∀ Λ ≥ zedge znel, ∀ (d : ℕ) (γ : Fin d → ℝ), … → AllGap (Fvec Λ 1) c✝ γ …
  --> c : t ^ 2 * ∑ x, γ x * (↑(q 0 n n ^ 2) ^ ↑x * form 0 (scale Λ n fun x1 x2 x3 => ↑(q x1 x2 x3) ^ ↑x) (fsrc froot 0) fun g c => if c = 0 ∧ g = 0 then 1 else 0) ≤ t ^ 2 * ((form 0 (scale Λ n fun x1 x2 x3 => ↑(q x1 x2 x3) ^ 0) (fsrc froot 0) fun g c => if c = 0 ∧ g = 0 then 1 else 0) - 0 * G (label (q 0 n n ^ 2)) (fsrc froot 0) fun g c => if c = 0 ∧ g = 0 then 1 else 0)
  --> ⊢ (long)
  simp only [show scale Λ n (q · · · ^ 0) = .id by simp [scale, diagOp_one], l1] at a b c
  --> a : … ≤ form 0 LinearMap.id (fsrc froot 0) … - 1 * G 0 (fsrc froot 0) …
  --> b : … ≤ t * ((form 0 LinearMap.id (fsrc froot 2) …) - …)
  --> c : … ≤ t ^ 2 * ((form 0 LinearMap.id (fsrc froot 0) …) - …)  ⊢ (long)
  refine (le_of_eq ?_).trans ((add_le_add (add_le_add a (nsmul_le_nsmul_right b 12)) (nsmul_le_nsmul_right c 6)).trans (le_of_eq (by ring1)))
  simp only [mul_sum, smul_sum, ← sum_add_distrib]
  exact sum_congr rfl fun _ _ => by push_cast; ring

end
end Front

namespace Gain
open Fock Front

variable [Prog] [Vars] [Eqs] [Spec]

theorem lower_sym {b b' x : ℝ} (h : dag.Bounded 0 b) (h' : ∀ G, dag.Above fnext fgain G → Saves (fun l => 1 - fgain (label (code gclass l))) (b' - G 0 (fsrc froot 0) hamiltonian))
    (lt : b < fgamma 0 * b') (sos : Gap.SOS gL gK gnm gV gb gG)
    {Y : ℕ → ℕ → ℕ → ℕ} {z : ℕ} (hq : gclass = fun e l p => if l < gN ∧ p < gN then Y e l p else z) (hy : fy 0 = fun _ _ _ => 65536)
    (hs : fshift = fun w => if w = 0 then -1 / (2 * fgamma 0) else 0) (hd : fdelta = fun w => if w = 0 then 1 / (4 * fgamma 0) else 0)
    (hx : fvalue = x) (hb : x ≤ -2.27975) : Lower x := …  -- left out, as it's much like another proof

end Gain
end

section -- Sym.Block
/-! A block that passes its checks is a null vector, which saves at least `value` times its share of the residual. -/

open Finset
open Front hiding Prog Spec Vec dag final weight slices cut
open Gram.Base (stateAt)

noncomputable section

namespace Sample.Prog.Sym

set_option maxHeartbeats 200000

variable [Vars] [Prog] [Front.Prog] [Gain.Vars] [Gram.Base] [Gram.Index] [Eqs] [Spec] [Front.Spec] [Gram.Base.Spec] [Gram.Index.Spec] {i j f a b : ℕ}

theorem yInv_spec (n) : yInv n = (n.factorial : ℝ)⁻¹ := by rw [yInv_eq, fblur_spec two_ne_zero, one_div]

theorem yFac_spec (n) : yFac n = n.factorial := by rw [yFac_eq, yInv_spec, one_div, inv_inv]

theorem yDel_spec (a b c) : yDel a b c = SU2.del a b c :=
  (yDel_eq ..).trans (if_congr (by simp [yTri_eq, SU2.Tri]) (by simp only [yFac_spec, yInv_spec, div_eq_mul_inv]) rfl)

theorem ySix_spec (a b c d e f) : ySix a b c d e f = SU2.sixj a b c d e f := by
  simp only [ySix_eq, yDel_spec, SU2.sixj]
  refine congrArg _ (((sum_congr rfl fun k hk => ?_).trans (sum_Ico_eq_sum_range (SU2.racah a b c d e f) ..).symm).trans (SU2.sum_eq_of_support fun z h => ?_))
  --> k : ℕ
  --> hk : k ∈ range (min (min (b + c + e + f) (a + c + d + f)) (a + b + d + e) + 1 - max (max (a + b + c) (a + e + f)) (max (d + b + f) (d + e + c)))
  --> ⊢ (long)
  · rw [mem_range, Nat.lt_sub_iff_add_lt'] at hk
    --> hk : … + k < min (min (b + c + e + f) (a + c + d + f)) (a + b + d + e) + 1  ⊢ (long)
    generalize e : _ + k = z at hk ⊢
    --> z : ℕ;  e : max (max (a + b + c) (a + e✝ + f)) (max (d + b + f) (d + e✝ + c)) + k = z
    --> hk : z < min (min (b + c + e✝ + f) (a + c + d + f)) (a + b + d + e✝) + 1
    --> ⊢ (-1) ^ z * yFac (z + 1) * (yInv (z - (a + b + c)) * yInv (z - (a + e✝ + f)) * yInv (z - (d + b + f)) * yInv (z - (d + e✝ + c)) * yInv (b + c + e✝ + f - z) * yInv (a + c + d + f - z) * yInv (a + b + d + e✝ - z)) = SU2.racah a b c d e✝ f z
    replace e := Nat.le.intro e
    --> e : max (max (a + b + c) (a + e✝ + f)) (max (d + b + f) (d + e✝ + c)) ≤ z
    simp only [max_le_iff, Nat.lt_succ_iff, le_min_iff] at e hk
    --> e : (a + b + c ≤ z ∧ a + e✝ + f ≤ z) ∧ d + b + f ≤ z ∧ d + e✝ + c ≤ z
    --> hk : (z ≤ b + c + e✝ + f ∧ z ≤ a + c + d + f) ∧ z ≤ a + b + d + e✝
    simp only [SU2.racah, yFac_spec, yInv_spec, ← SU2.ifac_nat, Nat.cast_sub, e, hk, Nat.cast_add]
  --> z : ℕ;  h : SU2.racah a b c d e f z ≠ 0
  --> ⊢ z ∈ Ico (max (max (a + b + c) (a + e + f)) (max (d + b + f) (d + e + c))) (min (min (b + c + e + f) (a + c + d + f)) (a + b + d + e) + 1) ↔ z ∈ range (a + b + c + (d + e + f + 1))
  · replace h := SU2.racah_support h
    --> h : a + b + c ≤ z ∧ a + e + f ≤ z ∧ d + b + f ≤ z ∧ d + e + c ≤ z ∧ z ≤ b + c + e + f ∧ z ≤ a + c + d + f ∧ z ≤ a + b + d + e
    exact iff_of_true (by simp only [mem_Ico, max_le_iff, Nat.lt_succ_iff, le_min_iff, h, and_self]) (mem_range.2 (by linarith only [h.2.2.2.2.1, (a + d).zero_le]))

theorem yExchange_spec (a b c d e f) : yExchange a b c d e f = recouple a b c d e f := by
  simp [yExchange_eq, fone_eq, fblur_spec, ySix_spec, recouple, SU2.sd]

def keyOf (l : List Move) : ℕ → ℕ := cut (sSameKey_eq l.length fun k => (l.map encode).getD k 0).choose 128

abbrev weightOf (l : List Move) : ℝ := 1 - Gain.fgain (Gain.label (code Gain.gclass l))

variable [Layout]

def coefficient (j : ℕ) : ℝ := ∑ f ∈ range flips, (load f j - ∑ i ∈ range members, load f i * flip f i j)

theorem differ_zero : differ i j a b = 0 ↔ ∀ k < steps, step i k = step j k ∨ a ≤ k ∧ k ≤ b := by
  simp only [differ, sum_eq_zero_iff, mem_range, zero_ne_one.ite_eq_left_iff]

variable (hp : ∏ y ∈ range plans, okPlan y (move y) = 1) (hm : ∏ j ∈ range members, okMember j = 1)
include hp hm

theorem of_member (hj : j < members) : Walks j ∧ code Gain.gclass (word j 0) = number ∧ keyOf (word j 0) = cut key 128 := by
  obtain ⟨moves, e, start, product, same⟩ := of_check rfl (of_check rfl (of_prod hm hj :)).1
  --> moves : ∏ k ∈ range steps, okMove j k (step j k) = 1;  e : node j steps = 0;  start : 1 < fstart 0 0
  --> product : Sym.product j = number;  same : okKey j = 1
  have w : Walks j := ⟨fun k hk => have ⟨lt, e, v⟩ := of_check rfl (of_prod moves hk :); ⟨e, v, (of_prod hp lt :)⟩, e.symm ▸ start⟩
  refine ⟨w, .trans ?_ product, cut_congr fun i hi => ?_⟩
  --> ⊢ code Gain.gclass (word j 0) = Sym.product j
  · simp only [Sym.product, yClass_eq, yKind_eq, yL_eq, code, seg, List.map_map, ← List.range_eq_range']; /-> ⊢ (List.map ((fun x => Move.factor Gain.gclass x) ∘ fun k => decode (step j k)) (List.range (steps - 0))).prod = ∏ x ∈ range steps, if fkind (fstep (yS (step j x))) = 0 then Gain.gclass (fstep (yS (step j x)) / 256) (fell (yS (step j x)) (yU (step j x)) (yE (step j x))) (step j x % 64) else 1 -/ rfl
  --> i : ℕ;  hi : i < 128  ⊢ ⋯.choose i = key i
  refine of_check rfl (of_prod (((sSameKey_eq ..).choose_spec key).symm.trans (.trans (congrArg₂ (sSameKey key · · 0) ?_ (funext fun k => ?_)) same)) hi :)
  --> ⊢ (word j 0).length = steps
  · simp [seg]
  --> k : ℕ  ⊢ (List.map encode (word j 0)).getD k 0 = if k < steps then move (plan j k) else 0
  · split <;> simp [seg, ← step.eq_1, ‹_›, fun h => (w.1 k h).2.1.encode]

theorem of_flip (hf : f < flips) (hj : j < members) : letI a := place f; letI b := place (f + 1); letI w k := decode (step j k)
    a < b ∧ b < steps ∧ Adjacent w a b ∧ ∀ n, SU2.Tri (fsec (w b).src / 2) (w a).L n → SU2.Tri n (w b).L (fsec (w a).s / 2) →
      #{i ∈ {i ∈ range members | swapped j i a b = 1} | fsec (decode (step i a)).src / 2 = n} = 1 := by
  obtain ⟨ha, hb, kind, spin⟩ := of_check rfl (of_prod (of_check rfl (of_prod hm hj :)).2.2.1 hf :)
  --> ha : place f < place (f + 1);  hb : place (f + 1) < steps
  --> kind : ∏ k ∈ range (place (f + 1) + 1 - place f), (fun k n => if if k = place f ∨ k = place (f + 1) then n = 0 else n = 1 ∨ n = 2 then 1 else 0) (place f + k) (yKind (step j (place f + k))) = 1
  --> spin : ∏ n ∈ range (ySpin (yR (step j (place (f + 1)))) + yL (step j (place f)) + 1), (fun c e n => if yTri (ySpin (yR c)) (yL e) n = 0 ∨ yTri n (yL c) (ySpin (yS e)) = 0 ∨ (∑ j_1 ∈ range members, if between f j j_1 = n + 1 then 1 else 0) = 1 then 1 else 0) (step j (place (f + 1))) (step j (place f)) n = 1
  refine ⟨ha, hb, fun k p q => ?_, fun n p q => ?_⟩
  --> k : ℕ;  p : place f ≤ k;  q : k ≤ place (f + 1)
  --> ⊢ if k = place f ∨ k = place (f + 1) then fkind (fstep ((fun k => decode (step j k)) k).s) = 0 else fkind (fstep ((fun k => decode (step j k)) k).s) = 1 ∨ fkind (fstep ((fun k => decode (step j k)) k).s) = 2
  · simpa only [Nat.add_sub_cancel' p, yKind_eq] using of_check rfl (of_prod kind (Nat.sub_lt_sub_right p (Nat.lt_succ_of_le q)) :)
  --> n : ℕ
  --> p : SU2.Tri (fsec ((fun k => decode (step j k)) (place (f + 1))).src / 2) ((fun k => decode (step j k)) (place f)).L n
  --> q : SU2.Tri n ((fun k => decode (step j k)) (place (f + 1))).L (fsec ((fun k => decode (step j k)) (place f)).s / 2)
  have src {j k} (hj) (hk) := ((of_member hp hm (j := j) hj).1.1 k hk).2.1.spec.2.1
  --> src : ∀ {j k : ℕ}, j < members → k < steps → yR (step j k) = (decode (step j k)).src
  replace spin := of_check rfl (of_prod (i := n) spin (Nat.lt_succ_of_le (by rw [ySpin_eq, yL_eq, src hj hb]; exact p.2.2)) :)
  --> spin : yTri (ySpin (yR (step j (place (f + 1))))) (yL (step j (place f))) n = 0 ∨ yTri n (yL (step j (place (f + 1)))) (ySpin (yS (step j (place f)))) = 0 ∨ …
  simp only [yTri_eq, ySpin_eq, yL_eq, src hj hb, if_pos p, if_pos q, one_ne_zero, false_or] at spin
  --> spin : (∑ j_1 ∈ range members, if between f j j_1 = n + 1 then 1 else 0) = 1
  rw [filter_filter, card_filter]
  --> ⊢ (∑ i ∈ range members, if … ∧ … then 1 else 0) = 1
  refine (sum_congr rfl fun i hi => if_congr ?_ rfl rfl).trans spin
  --> i : ℕ;  hi : i ∈ range members  ⊢ … ↔ between f j i = n + 1
  rw [between, ySpin_eq, src (mem_range.1 hi) (ha.trans hb)]
  --> ⊢ … ↔ (if swapped j i (place f) (place (f + 1)) = 1 then fsec (decode (step i (place f))).src / 2 + 1 else 0) = n + 1
  split_ifs with h <;> simp [h]

theorem flip_lies [Cut] (hf : f < flips) (hi : i < members) : Lies true (fsrc froot 0) (bra (word i 0) - ∑ j ∈ range members, flip f i j • bra (word j 0)) := by
  obtain ⟨ha, hb, A, once⟩ := of_flip hp hm hf hi
  --> ha : place f < place (f + 1);  hb : place (f + 1) < steps
  --> A : Adjacent (fun k => decode (step i k)) (place f) (place (f + 1))
  --> once : ∀ (n : ℕ), SU2.Tri (fsec ((fun k => decode (step i k)) (place (f + 1))).src / 2) ((fun k => decode (step i k)) (place f)).L n → SU2.Tri n ((fun k => decode (step i k)) (place (f + 1))).L (fsec ((fun k => decode (step i k)) (place f)).s / 2) → #({i ∈ {i_1 ∈ range members | swapped i i_1 (place f) (place (f + 1)) = 1} | fsec (decode (step i (place f))).src / 2 = n}) = 1
  have w {j} (hj : j ∈ range members) := (of_member hp hm (mem_range.1 hj)).1
  --> w : ∀ {j : ℕ}, j ∈ range members → Walks j
  rw [← mem_range] at hi
  --> hi : i ∈ range members
  refine (congrArg (Lies _ _ <| _ - ·) ((sum_filter ..).trans (sum_congr rfl fun j hj => ?_))).mp
    (((w hi).path steps.zero_le).flip (Nat.zero_le _) ha hb A (fun j hj => ?_) once fun j hj => (w (mem_filter.1 hj).1).path steps.zero_le)
  --> j : ℕ;  hj : j ∈ range members
  --> ⊢ (if swapped i j (place f) (place (f + 1)) = 1 then recouple (fsec (decode (step i (place (f + 1)))).src / 2) (decode (step i (place (f + 1)))).L (decode (step i (place f))).L (fsec (decode (step i (place f))).s / 2) (fsec (decode (step i (place f))).src / 2) (fsec (decode (step j (place f))).src / 2) • bra (seg steps (fun k => decode (step j k)) 0) else 0) = flip f i j • bra (word j 0)
  · have src {j} (hj) := ((w (j := j) hj).1 _ (ha.trans hb)).2.1.spec.2.1
    --> src : ∀ {j : ℕ}, j ∈ range members → yR (step j (place f)) = (decode (step j (place f))).src
    split_ifs with h <;> simp [flip, between, h, exchange, yExchange_spec, ySpin_eq, yL_eq, src hi, src hj, ((w hi).1 _ hb).2.1.spec]
  --> j : ℕ;  hj : j ∈ {a ∈ range members | swapped i a (place f) (place (f + 1)) = 1}  ⊢ (long)
  rw [mem_filter, mem_range] at hj
  --> hj : j < members ∧ swapped i j (place f) (place (f + 1)) = 1  ⊢ (long)
  obtain ⟨p, q, r⟩ := of_check rfl hj.2
  --> p : yAlike (step i (place f)) (step j (place (f + 1))) = 1
  --> q : yAlike (step i (place (f + 1))) (step j (place f)) = 1
  --> r : differ i j (place f) (place (f + 1)) = 0  ⊢ (long)
  exact ⟨(of_flip hp hm hf hj.1).2.2.1, by simpa only [yL_eq] using And.intro (of_check (yAlike_eq ..) p) (of_check (yAlike_eq ..) q),
    fun k hk => (differ_zero.1 r k hk).imp_left (congrArg decode)⟩

theorem null : Null (range members) (word · 0) coefficient := by
  have w {j} (hj : j ∈ range members) := (of_member hp hm (mem_range.1 hj)).1
  --> w : ∀ {j : ℕ}, j ∈ range members → Walks j
  have le {i j} (hi : i ∈ range members) (hj : j ∈ range members) (e : word i 0 = word j 0) : j ≤ i := not_lt.1 fun lt => by
    --> i j : ℕ;  hi : i ∈ range members;  hj : j ∈ range members;  e : word i 0 = word j 0;  lt : i < j
    --> ⊢ False
    have h := of_prod (of_check rfl (of_prod hm (mem_range.1 hj) :)).2.1 lt
    --> h : min 1 (differ i j 1 0) = 1
    rw [differ_zero.2 fun k hk => .inl (by rw [← ((w hi).1 k hk).2.1.encode, (seg_eq steps.zero_le).1 e k k.zero_le hk, ((w hj).1 k hk).2.1.encode])] at h
    --> h : min 1 0 = 1
    cases h
  refine ⟨fun j hj => (w hj).path steps.zero_le, fun i hi j hj e => (le hj hi e.symm).antisymm (le hi hj e), fun M => ?_⟩
  --> M : ℕ
  --> ⊢ (∑ i ∈ range members, coefficient i • bra (word i 0)) M ∈ Fock.Word.spelled shells.letters true (fstep (fsrc froot 0) / 256) (fstep (fsrc froot 0) / 8 % 32)
  convert sum_mem fun f hf => sum_mem fun i hi => Submodule.smul_mem _ (load f i) (flip_lies hp hm (mem_range.1 hf) (mem_range.1 hi) M)
  --> ⊢ … = ∑ c ∈ range flips, ∑ c_1 ∈ range members, load c c_1 • (bra (word c_1 0) - ∑ j ∈ range members, flip c c_1 j • bra (word j 0)) M
  simp only [coefficient, Finset.sum_apply, Pi.smul_apply, Pi.sub_apply, sum_smul]
  --> ⊢ ∑ x ∈ range members, ∑ x_1 ∈ range flips, (load x_1 x - ∑ i ∈ range members, load x_1 i * flip x_1 i x) • bra (word x 0) M = ∑ x ∈ range flips, ∑ x_1 ∈ range members, load x x_1 • (bra (word x_1 0) M - ∑ x_2 ∈ range members, flip x x_1 x_2 • bra (word x_2 0) M)
  refine sum_comm.trans (sum_congr rfl fun f _ => ?_)
  --> f : ℕ;  x✝ : f ∈ range flips
  --> ⊢ ∑ x ∈ range members, (load f x - ∑ i ∈ range members, load f i * flip f i x) • bra (word x 0) M = ∑ x ∈ range members, load f x • (bra (word x 0) M - ∑ x_1 ∈ range members, flip f x x_1 • bra (word x_1 0) M)
  simp only [sub_smul, smul_sub, sum_sub_distrib, sum_smul, smul_sum, mul_smul]
  --> ⊢ ∑ x ∈ range members, load f x • bra (word x 0) M - ∑ x ∈ range members, ∑ x_1 ∈ range members, load f x_1 • flip f x_1 x • bra (word x 0) M = ∑ x ∈ range members, load f x • bra (word x 0) M - ∑ x ∈ range members, ∑ x_1 ∈ range members, load f x • flip f x x_1 • bra (word x_1 0) M
  rw [sum_comm]

theorem profit_le [Gain.Eqs] (shift : fshift 1 = 0) (hn : 0 < number ∧ number ≤ full) (hj : j < members) :
    profit j ≤ saving weightOf (word j 0) (coefficient j) ∧ amp (word j 0) hamiltonian ^ 2 ≤ (|residual j| + residualError j) ^ 2 := by
  obtain ⟨w, e, -⟩ := of_member hp hm hj
  --> w : Walks j;  e : code Gain.gclass (word j 0) = number
  obtain ⟨a, b⟩ := (of_check rfl (of_prod hm hj :)).2.2.2
  --> a : okChain (2 * j) (node j 0) = 1;  b : okChain (2 * j + 1) (node j 0) = 1
  replace a := w.final (j.mul_div_right two_pos) a
  --> a : |final (2 * j) - amp (word j 0) (axis (4 * (2 * j % 2)))| ≤ ↑(error (2 * j)) * sTwo 455
  replace b := w.final (Nat.mul_add_div two_pos ..) b
  --> b : |final (2 * j + 1) - amp (word j 0) (axis (4 * ((2 * j + 1) % 2)))| ≤ ↑(error (2 * j + 1)) * sTwo 455
  rw [Nat.mul_mod_right] at a
  --> a : |final (2 * j) - amp (word j 0) (axis (4 * 0))| ≤ ↑(error (2 * j)) * sTwo 455
  rw [Nat.mul_add_mod] at b
  --> b : |final (2 * j + 1) - amp (word j 0) (axis (4 * (1 % 2)))| ≤ ↑(error (2 * j + 1)) * sTwo 455
  replace b : |residual j - amp (word j 0) hamiltonian| ≤ residualError j := by
    refine (congrArg abs ?_).trans_le ((abs_add_le ..).trans (add_le_add b (abs_mul_le le_rfl a)))
    --> ⊢ … = final (2 * j + 1) - amp (word j 0) (axis (4 * (1 % 2))) + yConst * (final (2 * j) - amp (word j 0) (axis (4 * 0)))
    rw [amp_add (hamiltonian_eq Gain.gfacts.2.2.2.2.1 shift), residual, psi, yConst_eq, ftrim_spec]; /-> ⊢ final (2 * j + 1) + fconst * final (2 * j) - (1 * amp (word j 0) (axis 4) + fconst * amp (word j 0) (axis 0)) = … + fconst * … -/ ring1
  refine ⟨?_, sq_le_sq.2 (le_trans ((norm_le_insert (E := ℝ) ..).trans (add_le_add_right b _)) (le_abs_self _))⟩
  --> ⊢ profit j ≤ saving weightOf (word j 0) (coefficient j)
  have p : 0 ≤ weight := by rw [weight, ftrim_spec, ← Eqs.same.2.2.2.2.2]; /-> ⊢ 0 ≤ 1 - fgain (number - 1) -/ exact sub_nonneg.2 (fgain_mem _).2
  replace e : weightOf (word j 0) = weight := by simp only [weightOf, e, Gain.label, Gain.gtop_eq, if_pos hn, weight, ftrim_spec]
  have l := le_of_abs_le (abs_mul_le (le_refl |coefficient j|) ((abs_sub ..).trans (add_le_add (abs_mul_le (abs_of_nonneg p).le b) (abs_mul_le (le_refl |lever|) a))))
  --> l : coefficient j * (weight * (residual j - amp (word j 0) hamiltonian) - lever * (final (2 * j) - amp (word j 0) (axis (4 * 0)))) ≤ |coefficient j| * (weight * residualError j + |lever| * (↑(error (2 * j)) * sTwo 455))
  rw [saving, e, profit, ← coefficient, psiError, psi, div_eq_mul_one_div, ← fblur_spec one_ne_zero, ← fone_eq, ← lever]
  --> ⊢ 2 * (coefficient j * (weight * residual j - lever * final (2 * j)) - |coefficient j| * (weight * residualError j + |lever| * (↑(error (2 * j)) * sTwo 455))) - weight * coefficient j ^ 2 ≤ 2 * coefficient j * (weight * amp (word j 0) hamiltonian - amp (word j 0) (axis 0) * lever) - weight * coefficient j ^ 2
  linear_combination 2 * l

end Sample.Prog.Sym

end
end

section -- Sym.Walk
/-! Sample.Walk, with a reward that depends on the path so far, and on the next roll. -/

open Finset MeasureTheory Chance

noncomputable section

namespace Sample.Prog.Sym

variable [Prog] [Vars] (F : List ℕ → ℝ) {ρ τ w v : ℕ → ℕ} {n r old new : ℕ}

def taken (w : ℕ → ℕ) (x : ℕ) : ℕ := letI y := w (x + 5446); yMove (w (x + 2)) (y / 4294967296) (y / 256 % 16777216) (y % 256)

def future (w : ℕ → ℕ) (t : ℕ) (l : List ℕ) : ℝ := F ((List.range t).map (fun k => taken w (k * 5445)) ++ l)

def paid (w : ℕ → ℕ) (x : ℕ) (g : ℝ) : ℝ :=
  if 0 < w (x + 5444) ∧ 1 < dag.start 0 (w (x + 2)) then (dag.start 0 (w (x + 2)) - 1 : ℕ) * g * sNum (min (w (x + 68)) full) ^ 2 else 0

def reward (w : ℕ → ℕ) (x : ℕ) : ℝ := paid w x (gain (w (x + 3), F))

def prize (w : ℕ → ℕ) (t dice : ℕ) : ℝ := paid w (t * 5445) (sGain t (w (t * 5445 + 3)) dice (cut (fun k => taken w (k * 5445)) t) 0)

def Covers : Prop := ∀ t past key, sBlock t past (cut key 128) 0 ≤ max 0 (F ((List.range t).map past))

def potential (w : ℕ → ℕ) (t : ℕ) : ℝ := if 0 < w (t + 5444) then worth (w (t + 5444)) (gained (w (t + 2)) (w (t + 3), F) (vec w t)) else 0

theorem state_congr (h : ∀ i < n * 5445 + 5445, w i = v i) :
    prize w n = prize v n ∧ future F w n = future F v n ∧ ∀ F, potential F w (n * 5445) = potential F v (n * 5445) := by
  have past (k) (hk : k < n) : taken w (k * 5445) = taken v (k * 5445) := by
    rw [taken, taken, h, h] <;> linear_combination 5445 * Nat.add_one_le_iff.2 hk
  replace h (i) (hi : i < 5445) := h _ (Nat.add_lt_add_left hi _)
  --> h : ∀ i < 5445, w (n * 5445 + i) = v (n * 5445 + i)
  have e : vec w (n * 5445) = vec v (n * 5445) := funext₂ fun g c => ite_congr rfl (fun k => by rw [h _ (Nat.lt_add_right 2 (place_lt k))]) fun _ => rfl
  refine ⟨funext fun _ => ?_, funext fun l => ?_, fun F => ?_⟩
  on_goal 2 => rw [future, future, List.map_congr_left fun k hk => past k (List.mem_range.1 hk)]
  --> ⊢ prize w n x✝ = prize v n x✝
  all_goals simp (disch := decide) only [prize, paid, potential, cut_congr past, e, h]

variable [Spec]

theorem step_spec {s : ℕ} (hs : v (old + 2) = s) (hn : new = old + 5445) (hw : ∀ j < 5445, w (new + j) = slot (cut w (new + j)) r j new old (new + j))
    (same : ∀ i < new, w i = v i) (alive : 0 < w (new + 5444)) : 0 < v (old + 5444) ∧ sPick r (fun i => cut v new (old + i)) 0 = w new ∧ w new ≠ 0 ∧
    ∃ i ∈ choices s, sIndex s i.1 i.2.1 i.2.2 = w new / 4294967296 ∧ ∃ k : ℝ, k * (w new % 4294967296 : ℕ) ≤ 1073741824 ∧ potential (fun l => F (taken w old :: l)) w new ≤
      k * ((1 + slack (v (old + 5444))) * gained (dag.src s i.1) (label (v (old + 3), F) s i) (pulled s i (vec v old))) + slack (v (old + 5444)) * sTwo (sLog + 11) ^ 2 := …  -- left out, as it's much like another proof

theorem potential_nonneg (w n) : 0 ≤ potential F w n :=
  ite_nonneg (add_nonneg (mul_nonneg (add_nonneg zero_le_one (slack_nonneg _)) (gained_nonneg ..)) (mul_nonneg (slack_nonneg _) (sq_nonneg _))) le_rfl

theorem step_mean {w : ℕ → ℕ → ℕ} (hn : new = old + 5445) (hw : ∀ r, ∀ j < 5445, w r (new + j) = slot (cut (w r) (new + j)) r j new old (new + j))
    (same : ∀ r, ∀ i < new, w r i = v i) : ∑ r ∈ range 1073741824, potential (fun l => F (taken (w r) old :: l)) (w r) new ≤
      (1073741824 : ℕ) * (potential F v old - reward F v old) := by
  have step r := step_spec F rfl hn (hw r) (same r)
  by_cases alive : 0 < v (old + 5444)
  swap
  --> alive : ¬0 < v (old + 5444)
  · rw [potential, reward, paid, if_neg alive, if_neg (alive ·.1), sub_self, mul_zero]
    --> ⊢ ∑ r ∈ range 1073741824, potential (fun l => F (taken (w r) old :: l)) (w r) new ≤ 0
    exact sum_nonpos fun r _ => (if_neg fun h => alive (step r h).1).le
  --> alive : 0 < v (old + 5444)
  obtain ⟨lo, len, within⟩ := exists_intervals fun i => cut v new (old + i)
  --> lo len : ℕ → ℕ
  --> within : ∀ (r : ℕ), sPick r (fun i => cut v new (old + i)) 0 ≠ 0 → ∀ (i : ℕ), i = sPick r (fun i => cut v new (old + i)) 0 / 4294967296 → r ∈ Ico (lo i) (lo i + len i) ∧ sPick r (fun i => cut v new (old + i)) 0 % 4294967296 = len i
  let index (i : Slice) := sIndex (v (old + 2)) i.1 i.2.1 i.2.2
  have p := slack_nonneg (v (old + 5444))
  --> p : 0 ≤ slack (v (old + 5444))
  refine (sum_rolls (S := choices (v (old + 2))) (C := slack (v (old + 5444)) * sTwo (sLog + 11) ^ 2) (fun i => lo (index i)) (fun i => len (index i))
    (fun i => mul_nonneg (add_nonneg zero_le_one p) (gained_nonneg (dag.src (v (old + 2)) i.1) (label (v (old + 3), F) (v (old + 2)) i) (pulled (v (old + 2)) i (vec v old))))
    fun r hr => ?_).trans (mul_le_mul_of_nonneg_left ?_ (Nat.cast_nonneg _))
  --> r : ℕ
  --> hr : slack (v (old + 5444)) * sTwo (sLog + 11) ^ 2 < potential (fun l => F (taken (w r) old :: l)) (w r) new
  --> ⊢ ∃ i ∈ choices (v (old + 2)), r ∈ Ico (lo (index i)) (lo (index i) + len (index i)) ∧ ∃ k, k * ↑(len (index i)) ≤ ↑1073741824 ∧ … ≤ k * ((1 + slack (v (old + 5444))) * gained (dag.src (v (old + 2)) i.fst) (label (v (old + 3), F) (v (old + 2)) i) (pulled (v (old + 2)) i (vec v old))) + slack (v (old + 5444)) * sTwo (sLog + 11) ^ 2
  · obtain ⟨-, e, picked, i, hi, hx, l⟩ := step r (ite_ne_right_iff.1 ((mul_nonneg p (sq_nonneg _)).trans_lt hr).ne').1
    --> e : sPick r (fun i => cut v new (old + i)) 0 = w r new;  picked : w r new ≠ 0;  i : Slice
    --> hi : i ∈ choices (v (old + 2))
    --> hx : sIndex (v (old + 2)) i.fst i.snd.fst i.snd.snd = w r new / 4294967296
    --> l : ∃ k, k * ↑(w r new % 4294967296) ≤ 1073741824 ∧ potential (fun l => F (taken (w r) old :: l)) (w r) new ≤ k * ((1 + slack (v (old + 5444))) * gained (dag.src (v (old + 2)) i.fst) (label (v (old + 3), F) (v (old + 2)) i) (pulled (v (old + 2)) i (vec v old))) + slack (v (old + 5444)) * sTwo (sLog + 11) ^ 2
    have k := (e ▸ within r) picked _ hx
    --> k : r ∈ Ico (lo (sIndex (v (old + 2)) i.fst i.snd.fst i.snd.snd)) (lo (sIndex (v (old + 2)) i.fst i.snd.fst i.snd.snd) + len (sIndex (v (old + 2)) i.fst i.snd.fst i.snd.snd)) ∧ w r new % 4294967296 = len (sIndex (v (old + 2)) i.fst i.snd.fst i.snd.snd)
    exact ⟨i, hi, k.1, k.2 ▸ l⟩
  --> ⊢ ∑ i ∈ choices (v (old + 2)), (1 + slack (v (old + 5444))) * gained (dag.src (v (old + 2)) i.fst) (label (v (old + 3), F) (v (old + 2)) i) (pulled (v (old + 2)) i (vec v old)) + slack (v (old + 5444)) * sTwo (sLog + 11) ^ 2 ≤ potential F v old - reward F v old
  have prize := prize_nonneg (dag.start 0 (v (old + 2)) - 1) (v (old + 3), F) (vec v old 0 0)
  --> prize : 0 ≤ ↑(dag.start 0 (v (old + 2)) - 1) * gain (v (old + 3), F) * vec v old 0 0 ^ 2
  have l : reward F v old ≤ _ := (ite_le_sup ..).trans (sup_eq_left.2 prize).le
  --> l : reward F v old ≤ ↑(dag.start 0 (v (old + 2)) - 1) * gain (v (old + 3), F) * vec v old 0 0 ^ 2
  rw [potential, if_pos alive, worth, gained_eq, ← mul_sum]
  --> ⊢ (1 + slack (v (old + 5444))) * ∑ i ∈ choices (v (old + 2)), … + … ≤ (1 + slack (v (old + 5444))) * (↑(dag.start 0 (v (old + 2)) - 1) * gain (v (old + 3), F) * vec v old 0 0 ^ 2 + ∑ i ∈ choices (v (old + 2)), gained (dag.src (v (old + 2)) i.fst) (label (v (old + 3), F) (v (old + 2)) i) (pulled (v (old + 2)) i (vec v old))) + slack (v (old + 5444)) * sTwo (sLog + 11) ^ 2 - reward F v old
  linear_combination l + mul_nonneg p prize

theorem potential_start (hw : IsWalk ρ w)
    (small : gained (dag.src dag.root 0) (0, fun l => F (yMove dag.root 0 1 0 :: l)) (dag.pull dag.root 0 1 0 fun g c => if g = 0 ∧ c = 0 then 1 else 0) ≤ sGoal) : potential F w 0 ≤ sPrice := …  -- left out, as it's much like another proof

variable [Front.Prog] [Gain.Vars] [Gram.Base] [Gram.Index] [Eqs]

theorem prize_spec (w t) : (∀ r, 0 ≤ prize w t r) ∧
    (Covers F → ∑ r ∈ range 1073741824, prize w t r ≤ (1073741824 : ℕ) * reward (future F w t) w (t * 5445)) := by
  obtain ⟨key, rate, x, e⟩ := sGain_eq t (w (t * 5445 + 3)) (cut (fun k => taken w (k * 5445)) t)
  --> key : ℕ → ℕ;  rate : ℕ;  x : ℝ
  obtain ⟨h0, h1⟩ := fgain_mem (w (t * 5445 + 3))
  --> h0 : 0 ≤ fgain (w (t * 5445 + 3));  h1 : fgain (w (t * 5445 + 3)) ≤ 1
  replace h1 := sub_nonneg.2 h1
  --> h1 : 0 ≤ 1 - fgain (w (t * 5445 + 3))
  simp only [prize, reward, paid, e, show (1073741824 : ℝ) = (1073741824 : ℕ) from rfl]
  have pos : 0 < 1073741824 := by decide
  generalize (1073741824 : ℕ) = R at pos ⊢
  --> R : ℕ;  pos : 0 < R  ⊢ (long)
  refine ⟨fun r => ite_nonneg (mul_nonneg (mul_nonneg (Nat.cast_nonneg _) (add_nonneg (sub_nonneg.2 ?_) (by positivity))) (sq_nonneg _)) le_rfl, fun c => ?_⟩
  --> r : ℕ
  --> ⊢ (if r < rate then min (fgain (w (t * 5445 + 3))) (max 0 x) else 0) ≤ if r < rate then fgain (w (t * 5445 + 3)) + min (1 - fgain (w (t * 5445 + 3))) (max 0 (sBlock t (cut (fun k => taken w (k * 5445)) t) (fun i => if i < 128 then key i else 0) 0)) * ↑R / ↑rate else fgain (w (t * 5445 + 3))
  · split_ifs
    --> h✝ : r < rate
    --> ⊢ min (fgain (w (t * 5445 + 3))) (max 0 x) ≤ fgain (w (t * 5445 + 3)) + min (1 - fgain (w (t * 5445 + 3))) (max 0 (sBlock t (cut (fun k => taken w (k * 5445)) t) (fun i => if i < 128 then key i else 0) 0)) * ↑R / ↑rate
    exacts [le_add_of_le_of_nonneg (min_le_left ..) (by positivity), h0]
  --> c : Covers F  ⊢ (long)
  split_ifs
  swap
  --> h✝ : ¬(0 < w (t * 5445 + 5444) ∧ 1 < dag.start 0 (w (t * 5445 + 2)))  ⊢ ∑ x ∈ range R, 0 ≤ ↑R * 0
  · rw [sum_const_zero, mul_zero]
  --> h✝ : 0 < w (t * 5445 + 5444) ∧ 1 < dag.start 0 (w (t * 5445 + 2))  ⊢ (long)
  have repaid (d : ℝ) : ∑ r ∈ range R, (if r < rate then d else 0) = ∑ _ ∈ range R, d * (min R rate : ℕ) / R := by
    simp only [← mem_range (n := rate), sum_ite_mem, range_inter_range, sum_const, card_range, nsmul_eq_mul]
    --> ⊢ ↑(min R rate) * d = ↑R * (d * ↑(min R rate) / ↑R)
    field_simp
  --> repaid : ∀ (d : ℝ), (∑ r ∈ range R, if r < rate then d else 0) = ∑ x ∈ range R, d * ↑(min R rate) / ↑R
  --> ⊢ (long)
  rw [← sum_mul, ← mul_sum, ← mul_assoc, mul_left_comm, sum_add_distrib, sum_sub_distrib, repaid, sub_add_cancel]
  gcongr
  --> ⊢ (∑ x ∈ range R, if x < rate then fgain (w (t * 5445 + 3)) + min (1 - fgain (w (t * 5445 + 3))) (max 0 (sBlock t (cut (fun k => taken w (k * 5445)) t) (fun i => if i < 128 then key i else 0) 0)) * ↑R / ↑rate else fgain (w (t * 5445 + 3))) ≤ ↑R * gain (w (t * 5445 + 3), future F w t)
  have mean {a b c : ℝ} (p : 0 ≤ b) (h : b ≤ c) : ∑ r ∈ range R, (if r < rate then a + b * R / rate else a) ≤ R * (a + c) := by
    simpa [add_comm] using sum_rolls (S := {()}) 0 (fun _ => rate) (C := a) (R := R) (F := fun r => if r < rate then a + b * R / rate else a) (fun _ => p.trans h) fun r k =>
      have k := (ite_ne_right_iff.1 k.ne').1
      ⟨(), by simp, by simpa, R / rate, by simp [k.pos.ne'], by rw [if_pos k]; /-> r : ℕ;  k✝ : a < if r < rate then a + b * ↑R / ↑rate else a;  k : r < rate  ⊢ a + b * ↑R / ↑rate ≤ ↑R / ↑rate * c + a -/ linear_combination (R / rate : ℝ) * h⟩
  refine mean (by positivity) (min_le_min_left _ (max_le (le_max_left ..) ((c ..).trans_eq ?_)))
  --> ⊢ max 0 (F (List.map … (List.range t))) = max 0 ((w (t * 5445 + 3), future F w t).2 [])
  exact congrArg (max 0 <| F ·) ((List.map_congr_left fun k hk => if_pos (List.mem_range.1 hk)).trans (List.append_nil _).symm)

theorem mean_trial (c : Covers F) (start : ∀ ρ w, IsWalk ρ w → potential F w 0 ≤ sPrice) : Measurable sTrial ∧ ∫⁻ d, .ofReal (sTrial d) ∂law ≤ .ofReal sPrice := by
  choose W hW using exists_walk
  --> W : (ℕ → ℕ) → ℕ → ℕ;  hW : ∀ (ρ : ℕ → ℕ), IsWalk ρ (W ρ)
  let won (n : ℕ) (ρ : ℕ → ℕ) := ∑ t ∈ range n, prize (W ρ) t (ρ (t + 1))
  have state {n ρ τ} (h : ∀ i ≤ n, ρ i = τ i) := state_congr F ((hW ρ).unique (hW τ) h)
  --> state : ∀ {n : ℕ} {ρ τ : ℕ → ℕ}, (∀ i ≤ n, ρ i = τ i) → prize (W ρ) n = prize (W τ) n ∧ future F (W ρ) n = future F (W τ) n ∧ ∀ (F : List ℕ → ℝ), potential F (W ρ) (n * 5445) = potential F (W τ) (n * 5445)
  have same (n) : Reads n (won n) := fun ρ τ h => sum_congr rfl fun t ht => by
    --> n : ℕ;  ρ τ : ℕ → ℕ;  h : ∀ i ≤ n, ρ i = τ i;  t : ℕ;  ht : t ∈ range n
    --> ⊢ prize (W ρ) t (ρ (t + 1)) = prize (W τ) t (τ (t + 1))
    rw [(state fun i hi => h i (hi.trans (mem_range_le ht))).1, h (t + 1) (mem_range.1 ht)]
  have e (d) : sTrial d = won sSteps (randint d · 1073741824) := (sTrial_eq d).trans <| sum_congr rfl fun t _ => congrFun
    (state_congr F (IsWalk.unique (w := sWalk d) (n := t) (by simpa only [earlier_iff, ← cut.eq_1] using! sWalk_eq d) (hW (randint d · 1073741824)) fun _ _ => rfl)).1 _
  rw [funext e]
  --> ⊢ (Measurable fun x => won sSteps fun x_1 => randint x x_1 1073741824) ∧ ∫⁻ (d : Draw), ENNReal.ofReal ((fun x => won sSteps fun x_1 => randint x x_1 1073741824) d) ∂law ≤ ENNReal.ofReal sPrice
  refine ⟨(same _).measurable _, ?_⟩
  --> ⊢ ∫⁻ (d : Draw), ENNReal.ofReal ((fun x => won sSteps fun x_1 => randint x x_1 1073741824) d) ∂law ≤ ENNReal.ofReal sPrice
  refine .trans (lintegral_mono fun d => ENNReal.ofReal_le_ofReal (le_add_of_nonneg_right (potential_nonneg ..))) <|
    lintegral_walk (M := fun n ρ => won n ρ + potential (future F (W ρ) n) (W ρ) (n * 5445)) (by decide)
      (fun n ρ τ h => by simp only [same n ρ τ h, state h])
      (fun _ _ => add_nonneg (sum_nonneg fun _ _ => (prize_spec F ..).1 _) (potential_nonneg ..))
      (fun ρ => (zero_add _).trans_le (start ρ _ (hW ρ))) (fun n ρ => ?_) sSteps
  --> n : ℕ;  ρ : ℕ → ℕ
  --> ⊢ ∑ r ∈ range 1073741824, (won (n + 1) (Function.update ρ (n + 1) r) + potential (future F (W (Function.update ρ (n + 1) r)) (n + 1)) (W (Function.update ρ (n + 1) r)) ((n + 1) * 5445)) ≤ ↑1073741824 * (won n ρ + potential (future F (W ρ) n) (W ρ) (n * 5445))
  have past (r i) (hi : i ≤ n) : Function.update ρ (n + 1) r i = ρ i := Function.update_of_ne (Nat.lt_succ_of_le hi).ne ..
  have l := step_mean (future F (W ρ) n) (w := fun r => W (Function.update ρ (n + 1) r)) (v := W ρ) (n.add_one_mul 5445)
    (fun r j hj => by rw [hW, (div_mod_of_lt _ hj).1, (div_mod_of_lt _ hj).2, Function.update_self, Nat.sub_eq_of_eq_add (n.add_one_mul 5445)])
    fun r i hi => (hW _).unique (hW _) (past r) i (hi.trans_eq (n.add_one_mul _))
  --> l : ∑ r ∈ range 1073741824, potential (fun l => future F (W ρ) n (taken (W (Function.update ρ (n + 1) r)) (n * 5445) :: l)) (W (Function.update ρ (n + 1) r)) ((n + 1) * 5445) ≤ ↑1073741824 * (potential (future F (W ρ) n) (W ρ) (n * 5445) - reward (future F (W ρ) n) (W ρ) (n * 5445))
  refine (le_of_eq ?_).trans ((add_le_add (add_le_add (le_refl (∑ _ ∈ range 1073741824, won n ρ)) ((prize_spec F (W ρ) n).2 c)) l).trans_eq ?_)
  --> ⊢ … = ∑ x ∈ range 1073741824, won n ρ + ∑ r ∈ range 1073741824, prize (W ρ) n r + ∑ r ∈ range 1073741824, potential (fun l => future F (W ρ) n (taken (W (Function.update ρ (n + 1) r)) (n * 5445) :: l)) (W (Function.update ρ (n + 1) r)) ((n + 1) * 5445)
  · rw [← sum_add_distrib, ← sum_add_distrib]
    --> ⊢ … = ∑ x ∈ range 1073741824, (won n ρ + prize (W ρ) n x + potential (fun l => future F (W ρ) n (taken (W (Function.update ρ (n + 1) x)) (n * 5445) :: l)) (W (Function.update ρ (n + 1) x)) ((n + 1) * 5445))
    refine sum_congr rfl fun r _ => congrArg₂ _ ((sum_range_succ ..).trans (congrArg₂ _ (same n _ _ (past r)) ?_)) (congrArg (potential · _ _) (funext fun l => ?_))
    --> r : ℕ;  x✝ : r ∈ range 1073741824
    --> ⊢ prize (W (Function.update ρ (n + 1) r)) n (Function.update ρ (n + 1) r (n + 1)) = prize (W ρ) n r
    · rw [(state (past r)).1, Function.update_self]
    --> r : ℕ;  x✝ : r ∈ range 1073741824;  l : List ℕ
    --> ⊢ future F (W (Function.update ρ (n + 1) r)) (n + 1) l = future F (W ρ) n (taken (W (Function.update ρ (n + 1) r)) (n * 5445) :: l)
    · rw [← (state (past r)).2.1, future, List.range_succ, List.map_append, List.append_assoc]; /-> ⊢ F (List.map (fun k => taken (W (Function.update ρ (n + 1) r)) (k * 5445)) (List.range n) ++ (List.map (fun k => taken (W (Function.update ρ (n + 1) r)) (k * 5445)) [n] ++ l)) = future F (W (Function.update ρ (n + 1) r)) n … -/ rfl
  --> ⊢ ∑ x ∈ range 1073741824, won n ρ + ↑1073741824 * reward (future F (W ρ) n) (W ρ) (n * 5445) + ↑1073741824 * (… - reward (future F (W ρ) n) (W ρ) (n * 5445)) = ↑1073741824 * (won n ρ + potential (future F (W ρ) n) (W ρ) (n * 5445))
  rw [sum_const, card_range, nsmul_eq_mul, ← mul_add, ← mul_add, add_add_sub_cancel]

theorem gains (c : Covers F) (h : (1 : ℝ) / 10 ^ 9 < law.real {d | 1000000000 ≤ sWealth d sBatches ∧ True}) :
    sGoal ≤ gained (dag.src dag.root 0) (0, fun l => F (yMove dag.root 0 1 0 :: l)) (dag.pull dag.root 0 1 0 fun g c => if g = 0 ∧ c = 0 then 1 else 0) := by
  refine le_of_not_ge fun small => h.not_ge ?_
  --> small : gained (dag.src dag.root 0) (0, fun l => F (yMove dag.root 0 1 0 :: l)) (dag.pull dag.root 0 1 0 fun g c => if g = 0 ∧ c = 0 then 1 else 0) ≤ sGoal
  --> ⊢ law.real {d | 1000000000 ≤ sWealth d sBatches ∧ True} ≤ 1 / 10 ^ 9
  have start ρ w hw := potential_start (ρ := ρ) (w := w) F hw small
  --> start : ∀ (ρ w : ℕ → ℕ), IsWalk ρ w → potential F w 0 ≤ sPrice
  obtain ⟨hm, mean⟩ := mean_trial F c start
  --> hm : Measurable sTrial;  mean : ∫⁻ (d : Draw), ENNReal.ofReal (sTrial d) ∂law ≤ ENNReal.ofReal sPrice
  obtain ⟨goal, h0, h1⟩ := asserted.2.2.2.2.2.2.2.2.2
  --> goal : 0 ≤ sGoal;  h0 : 0 ≤ sStake;  h1 : sStake ≤ 1
  have fair := fair_bet hm (fun d => sTrial_eq d ▸ sum_nonneg fun t _ => (prize_spec F (sWalk d) t).1 _) mean (by rw [sPrice_eq]; positivity) h0 h1
  --> fair : Fair fun d => 1 - sStake + sStake * sTrial d / sPrice
  simp only [and_true]
  --> ⊢ law.real {d | 1000000000 ≤ sWealth d sBatches} ≤ 1 / 10 ^ 9
  exact (((fair.batch sBatch).wealth (stop := (1000000000 ≤ ·)) (w := fun n d => sWealth d n) measurableSet_Ici (fun d => (sWealth_eq d 0).trans (if_pos (.inl rfl)))
    (fun n d => (sWealth_eq ..).trans (if_congr (or_iff_right n.succ_ne_zero) rfl rfl)) _).markov Nat.ofNat_pos).trans (by norm_num)

end Sample.Prog.Sym

end
end

section -- Sym.Main
/-! Each word lies in at most one block, so the blocks' null vectors add up. -/

open Finset
open Front hiding Prog Spec Vec dag final weight slices cut
open Gram.Base (stateAt)

noncomputable section

namespace Sample.Prog.Sym

set_option maxHeartbeats 200000

variable [Vars] [Prog] [Front.Prog] [Gain.Vars] [Gram.Base] [Gram.Index] [Eqs] [Spec] [Front.Spec] [Gram.Base.Spec] [Gram.Index.Spec]

theorem exists_paths {G} (hG : dag.Above fnext fgain G) : ∀ σ, Main σ → ∀ m (F : List Move → ℝ) x,
    ∃ S, gained σ (m, fun l => F (l.map decode)) x ≤ G m σ x + ∑ l ∈ S, max 0 (F l) * amp l x ^ 2 := by
  refine choices_induction fun σ ih hm m F x => ?_
  --> σ : ℕ
  --> ih : ∀ i ∈ choices σ, Main (dag.src σ i.fst) → ∀ (m : ℕ) (F : List Move → ℝ) (x : Vec), ∃ S, gained (dag.src σ i.fst) (m, fun l => F (List.map decode l)) x ≤ G m (dag.src σ i.fst) x + ∑ l ∈ S, max 0 (F l) * amp l x ^ 2
  --> hm : Main σ;  m : ℕ;  F : List Move → ℝ;  x : Vec
  let c (i : Slice) : Move := ⟨σ, i.1, i.2.1, i.2.2⟩
  choose! S le using fun i hi => ih i hi (of_choice hi).2 (fnext m σ i.1 i.2.1 i.2.2) (F <| c i :: ·) (pulled σ i x)
  --> S : Slice → Finset (List Move)
  --> le : ∀ i ∈ choices σ, gained (dag.src σ i.fst) (fnext m σ i.fst i.snd.fst i.snd.snd, fun l => F (c i :: List.map decode l)) (pulled σ i x) ≤ G (fnext m σ i.fst i.snd.fst i.snd.snd) (dag.src σ i.fst) (pulled σ i x) + ∑ l ∈ S i, max 0 (F (c i :: l)) * amp l (pulled σ i x) ^ 2
  use insert [] (((choices σ).sigma S).image fun i => c i.1 :: i.2)
  --> ⊢ … ≤ G m σ x + ∑ l ∈ insert [] (image (fun i => c i.fst :: i.snd) ((choices σ).sigma S)), max 0 (F l) * amp l x ^ 2
  have e : choices σ = slices σ := (if_neg hm.1.ne).trans (if_pos hm)
  grw [← hG m σ hm.1, gained_eq, sum_insert (by simp), sum_image (by rintro ⟨⟨_, _, _⟩, _⟩ - ⟨⟨_, _, _⟩, _⟩ - ⟨⟩; rfl), sum_sigma, add_add_add_comm]
  refine add_le_add ?_ ((sum_le_sum fun i hi => le_of_eq_of_le ?_ (le i hi)).trans_eq ?_)
  --> ⊢ ↑(dag.start 0 σ - 1) * gain (m, fun l => F (List.map decode l)) * x 0 0 ^ 2 ≤ ↑(dag.start 0 σ - 1) * fgain m * x 0 0 ^ 2 + max 0 (F []) * amp [] x ^ 2
  · have : dag.start 0 σ - 1 ≤ 1 := by rw [dag_eq, dag_start, fstart_eq]; /-> ⊢ (if σ = froot ∨ 1 < fstep σ ∨ 0 < fsec σ then 1 else if fstep σ = 0 ∧ 0 < fgamma 0 then 2 else 0) - 1 ≤ 1 -/ split_ifs <;> decide
    grw [gain, min_le_right, mul_add, add_mul]
    --> ⊢ ↑(dag.start 0 σ - 1) * fgain (m, fun l => F (List.map decode l)).1 * x 0 0 ^ 2 + ↑(dag.start 0 σ - 1) * max 0 ((m, fun l => F (List.map decode l)).2 []) * x 0 0 ^ 2 ≤ …
    exact add_le_add_right (mul_le_mul_of_nonneg_right (mul_le_of_le_one_left (le_max_left ..) (Nat.cast_le_one.2 this)) (sq_nonneg _)) _
  --> i : Slice;  hi : i ∈ choices σ
  --> ⊢ gained (dag.src σ i.fst) (label (m, fun l => F (List.map decode l)) σ i) (pulled σ i x) = gained (dag.src σ i.fst) (fnext m σ i.fst i.snd.fst i.snd.snd, fun l => F (c i :: List.map decode l)) (pulled σ i x)
  · simp only [label, Prog.label, min_eq_left (a := 1) (Nat.sub_pos_of_lt hm.1), mul_one, List.map_cons, decode_encode ((valid_iff hm).2 hi), c]
  --> ⊢ ∑ i ∈ choices σ, (G (fnext m σ i.fst i.snd.fst i.snd.snd) (dag.src σ i.fst) (pulled σ i x) + ∑ l ∈ S i, max 0 (F (c i :: l)) * amp l (pulled σ i x) ^ 2) = ∑ u ∈ range (dag.nsrc σ), ∑ e ∈ range (dag.nedge σ u), ∑ p ∈ range (dag.np σ u e), G (fnext m σ u e p) (dag.src σ u) (dag.pull σ u e p x) + ∑ a ∈ choices σ, ∑ s ∈ S a, max 0 (F (c ⟨a, s⟩.fst :: ⟨a, s⟩.snd)) * amp (c ⟨a, s⟩.fst :: ⟨a, s⟩.snd) x ^ 2
  · simp only [sum_add_distrib, e, slices, sum_sigma, amp, ← dag_eq, c]

variable [Gain.Eqs] (shift : fshift 1 = 0)
include shift

theorem exists_block (k) : ∃ (I : Finset ℕ) (w : _) (z : _), ∃ v ≥ 0, Null I w z ∧ (∀ j ∈ I, keyOf (w j) = k) ∧
    ∑ j ∈ I, v * amp (w j) hamiltonian ^ 2 ≤ ∑ j ∈ I, saving weightOf (w j) (z j) ∧
    ∀ t past, cut k 128 = k → 0 < sBlock t past k 0 → sBlock t past k 0 = v ∧ ((List.range t).map past).tail.map decode ∈ I.image w := by
  by_cases! h : ∀ t past, cut k 128 = k → sBlock t past k 0 ≤ 0
  --> h : ∀ (t : ℕ) (past : ℕ → ℕ), cut k 128 = k → sBlock t past k 0 ≤ 0
  · exact ⟨∅, default, 0, 0, le_rfl, ⟨by simp, by simp, fun _ => zero_mem _⟩, by simp, le_rfl, fun _ _ e l => (l.not_ge (h _ _ e)).elim⟩
  --> h : ∃ t past, cut k 128 = k ∧ 0 < sBlock t past k 0
  obtain ⟨t, past, short, pos⟩ := h
  --> t : ℕ;  past : ℕ → ℕ;  short : cut k 128 = k;  pos : 0 < sBlock t past k 0
  obtain ⟨_, rfl, check, e, e'⟩ := sBlock_eq k
  --> w✝ : Layout;  short : cut key 128 = key;  pos : 0 < sBlock t past key 0;  check : ℕ → (ℕ → ℕ) → ℝ
  --> e : ∀ (t : ℕ) (past : ℕ → ℕ), sBlock t past key 0 = if 0 < members then check t past else 0
  --> e' : ∀ (t : ℕ) (past : ℕ → ℕ), check t past = value past t
  --> ⊢ ∃ I w z, ∃ v ≥ 0, Null I w z ∧ (∀ j ∈ I, keyOf (w j) = key) ∧ … ∧ ∀ (t : ℕ) (past : ℕ → ℕ), cut key 128 = key → 0 < sBlock t past key 0 → sBlock t past key 0 = v ∧ …
  replace e {t past} (h : 0 < sBlock t past key 0) := (e t past).trans ((if_pos (ite_ne_right_iff.1 (e .. ▸ h.ne')).1).trans (e' ..))
  --> e : ∀ {t : ℕ} {past : ℕ → ℕ}, 0 < sBlock t past key 0 → sBlock t past key 0 = value past t
  have ok {t past} (h) := (ite_ne_right_iff.1 ((@e t past h).symm.trans_ne h.ne')).1
  --> ok : ∀ {t : ℕ} {past : ℕ → ℕ}, 0 < sBlock t past key 0 → 0 < number ∧ number ≤ 18446744073709551615 ∧ ∏ y ∈ range plans, okPlan y (move y) = 1 ∧ ∏ j ∈ range members, okMember j = 1 ∧ t = steps + 1 ∧ (∑ j ∈ range members, ∏ k ∈ range steps, if step j k = past (k + 1) then 1 else 0) = 1
  replace e {t past} (h) := (@e t past h).trans (if_pos (ok h))
  --> e : ∀ {t : ℕ} {past : ℕ → ℕ}, 0 < sBlock t past key 0 → sBlock t past key 0 = (∑ j ∈ range members, profit j) / ∑ j ∈ range members, (|residual j| + residualError j) ^ 2
  obtain ⟨n0, n1, hp, hm, -⟩ := ok pos
  --> n0 : 0 < number;  n1 : number ≤ 18446744073709551615;  hp : ∏ y ∈ range plans, okPlan y (move y) = 1
  --> hm : ∏ j ∈ range members, okMember j = 1
  have le (j hj) := profit_le hp hm shift ⟨n0, n1⟩ (j := j) (mem_range.1 hj)
  --> le : ∀ j ∈ range members, profit j ≤ saving weightOf (word j 0) (coefficient j) ∧ amp (word j 0) hamiltonian ^ 2 ≤ (|residual j| + residualError j) ^ 2
  rw [e pos] at pos
  --> pos : 0 < (∑ j ∈ range members, profit j) / ∑ j ∈ range members, (|residual j| + residualError j) ^ 2
  refine ⟨_, _, _, _, pos.le, null hp hm, fun j hj => (of_member hp hm (mem_range.1 hj)).2.2.trans short, ?_, fun t past _ h => ⟨e h, ?_⟩⟩
  --> ⊢ ∑ j ∈ range members, ((∑ j ∈ range members, profit j) / ∑ j ∈ range members, (|residual j| + residualError j) ^ 2) * amp (word j 0) hamiltonian ^ 2 ≤ ∑ j ∈ range members, saving weightOf (word j 0) (coefficient j)
  · grw [← mul_sum, sum_le_sum fun j hj => (le j hj).2, div_mul_cancel₀ _ (div_ne_zero_iff.1 pos.ne').2]
    --> ⊢ ∑ j ∈ range members, profit j ≤ ∑ j ∈ range members, saving weightOf (word j 0) (coefficient j)
    exact sum_le_sum fun j hj => (le j hj).1
  --> h : 0 < sBlock t past key 0
  --> ⊢ List.map decode (List.map past (List.range t)).tail ∈ image (fun x => word x 0) (range members)
  obtain ⟨rfl, one⟩ := (ok h).2.2.2.2
  --> one : (∑ j ∈ range members, ∏ k ∈ range steps, if step j k = past (k + 1) then 1 else 0) = 1
  --> h : 0 < sBlock (steps + 1) past key 0
  --> ⊢ List.map decode (List.map past (List.range (steps + 1))).tail ∈ image (fun x => word x 0) (range members)
  obtain ⟨j, hj, ne⟩ := exists_ne_zero_of_sum_ne_zero (one.trans_ne one_ne_zero)
  --> j : ℕ;  hj : j ∈ range members
  --> ne : (∏ k ∈ range steps, if step j k = past (k + 1) then 1 else 0) ≠ 0
  refine mem_image.2 ⟨j, hj, ?_⟩
  --> ⊢ word j 0 = List.map decode (List.map past (List.range (steps + 1))).tail
  simp only [seg, ← List.range_eq_range', List.range_succ_eq_map, List.map_cons, List.tail_cons, List.map_map]
  --> ⊢ List.map (fun k => decode (step j k)) (List.range (steps - 0)) = List.map (decode ∘ past ∘ Nat.succ) (List.range steps)
  exact List.map_congr_left fun k hk => congrArg decode (ite_ne_right_iff.1 (prod_ne_zero_iff.1 ne k hk)).1

theorem saves (h : (1 : ℝ) / 10 ^ 9 < Chance.law.real {d | 1000000000 ≤ sWealth d sBatches ∧ True}) (G) (hG : Front.dag.Above Gain.fnext Gain.fgain G) :
    Saves weightOf (sGoal - G 0 (fsrc froot 0) hamiltonian) := by
  classical
  choose I w z v pos null same le block using exists_block shift
  --> I : (ℕ → ℕ) → Finset ℕ;  w : (ℕ → ℕ) → ℕ → List Move;  z : (ℕ → ℕ) → ℕ → ℝ;  v : (ℕ → ℕ) → ℝ
  --> pos : ∀ (k : ℕ → ℕ), v k ≥ 0;  null : ∀ (k : ℕ → ℕ), Null (I k) (w k) (z k)
  --> same : ∀ (k : ℕ → ℕ), ∀ j ∈ I k, keyOf (w k j) = k
  --> le : ∀ (k : ℕ → ℕ), ∑ j ∈ I k, v k * amp (w k j) hamiltonian ^ 2 ≤ ∑ j ∈ I k, saving weightOf (w k j) (z k j)
  --> block : ∀ (k : ℕ → ℕ) (t : ℕ) (past : ℕ → ℕ), cut k 128 = k → 0 < sBlock t past k 0 → sBlock t past k 0 = v k ∧ List.map decode (List.map past (List.range t)).tail ∈ image (w k) (I k)
  let F (l) := if l ∈ (I (keyOf l)).image (w (keyOf l)) then v (keyOf l) else 0
  have F0 (l) : 0 ≤ F l := ite_nonneg (pos _) le_rfl
  have Fw (k) : ∀ l ∈ (I k).image (w k), F l = v k := fun l h => by
    --> k : ℕ → ℕ;  l : List Move;  h : l ∈ image (w k) (I k)  ⊢ F l = v k
    obtain rfl : keyOf l = k := (mem_image.1 h).elim fun j h => h.2 ▸ same k j h.1
    --> ⊢ F l = v (keyOf l)
    exact if_pos h
  replace h := gains (fun l => F (l.tail.map decode)) (fun t past k => le_max_iff.2 <| (le_or_gt ..).imp_right fun h =>
    have ⟨e, h⟩ := block _ t past (cut_congr fun _ h => if_pos h) h
    (e.trans (Fw _ _ h).symm).le) h
  --> h : sGoal ≤ gained (dag.src dag.root 0) (0, fun l => F (List.map decode (yMove dag.root 0 1 0 :: l).tail)) (dag.pull dag.root 0 1 0 fun g c => if g = 0 ∧ c = 0 then 1 else 0)
  obtain ⟨S, k⟩ := exists_paths (G := G) (by simpa only [dag_eq, index_same]) _ main_top 0 F hamiltonian
  --> S : Finset (List Move)
  --> k : gained (fsrc froot 0) (0, fun l => F (List.map decode l)) hamiltonian ≤ G 0 (fsrc froot 0) hamiltonian + ∑ l ∈ S, max 0 (F l) * amp l hamiltonian ^ 2
  rw [dag_eq] at h
  --> h : sGoal ≤ gained (Front.dag.src Front.dag.root 0) (0, fun l => F (List.map decode (yMove Front.dag.root 0 1 0 :: l).tail)) (Front.dag.pull Front.dag.root 0 1 0 …)
  let J := (S.image keyOf).sigma I
  have inj : Set.InjOn (fun i : Σ _, _ => w i.1 i.2) J := fun ⟨k, i⟩ hi ⟨l, j⟩ hj e => by
    --> x✝¹ x✝ : (_ : ℕ → ℕ) × ℕ;  k : ℕ → ℕ;  i : ℕ;  hi : ⟨k, i⟩ ∈ ↑J;  l : ℕ → ℕ;  j : ℕ;  hj : ⟨l, j⟩ ∈ ↑J
    --> e : (fun i => w i.fst i.snd) ⟨k, i⟩ = (fun i => w i.fst i.snd) ⟨l, j⟩  ⊢ ⟨k, i⟩ = ⟨l, j⟩
    replace hi := (mem_sigma.1 hi).2
    --> hi : ⟨k, i⟩.snd ∈ I ⟨k, i⟩.fst
    replace hj := (mem_sigma.1 hj).2
    --> hj : ⟨l, j⟩.snd ∈ I ⟨l, j⟩.fst
    obtain rfl := (same k i hi).symm.trans ((congrArg _ e).trans (same l j hj))
    --> e : (fun i => w i.fst i.snd) ⟨k, i⟩ = (fun i => w i.fst i.snd) ⟨k, j⟩;  hj : ⟨k, j⟩.snd ∈ I ⟨k, j⟩.fst
    --> ⊢ ⟨k, i⟩ = ⟨k, j⟩
    exact congrArg _ ((null k).2 hi hj e)
  --> inj : Set.InjOn (fun i => w i.fst i.snd) ↑J
  refine ⟨_, J, _, fun i => z i.1 i.2, ⟨fun i hi => (null _).1 _ (mem_sigma.1 hi).2, inj, fun M => ?_⟩, (sub_le_iff_le_add'.2 (h.trans k)).trans ?_⟩
  --> M : ℕ
  --> ⊢ (∑ i ∈ J, z i.fst i.snd • bra (w i.fst i.snd)) M ∈ Fock.Word.spelled shells.letters true (fstep (fsrc froot 0) / 256) (fstep (fsrc froot 0) / 8 % 32)
  · rw [sum_sigma, Finset.sum_apply]
    --> ⊢ ∑ c ∈ image keyOf S, (∑ s ∈ I c, z ⟨c, s⟩.fst ⟨c, s⟩.snd • bra (w ⟨c, s⟩.fst ⟨c, s⟩.snd)) M ∈ …
    exact sum_mem fun k _ => (null k).lies M
  --> ⊢ ∑ l ∈ S, max 0 (F l) * amp l hamiltonian ^ 2 ≤ ∑ i ∈ J, saving weightOf (w i.fst i.snd) ((fun i => z i.fst i.snd) i)
  rw [← sum_filter_ne_zero]
  --> ⊢ ∑ x ∈ S with max 0 (F x) * amp x hamiltonian ^ 2 ≠ 0, max 0 (F x) * amp x hamiltonian ^ 2 ≤ …
  refine (sum_le_sum_of_subset_of_nonneg (fun l h => ?_) fun _ _ _ => by positivity).trans ((sum_image inj).trans_le ?_)
  --> l : List Move;  h : l ∈ {x ∈ S | max 0 (F x) * amp x hamiltonian ^ 2 ≠ 0}
  --> ⊢ l ∈ image (fun i => w i.fst i.snd) J
  · rw [mem_filter, max_eq_right (F0 l)] at h
    --> h : l ∈ S ∧ F l * amp l hamiltonian ^ 2 ≠ 0
    obtain ⟨j, hj, e⟩ := mem_image.1 (ite_ne_right_iff.1 (left_ne_zero_of_mul h.2)).1
    --> j : ℕ;  hj : j ∈ I (keyOf l);  e : w (keyOf l) j = l
    exact mem_image.2 ⟨⟨_, j⟩, mem_sigma.2 ⟨mem_image_of_mem _ h.1, hj⟩, e⟩
  --> ⊢ ∑ x ∈ J, max 0 (F (w x.fst x.snd)) * amp (w x.fst x.snd) hamiltonian ^ 2 ≤ …
  rw [sum_sigma, sum_sigma]
  --> ⊢ ∑ a ∈ image keyOf S, ∑ s ∈ I a, max 0 (F (w ⟨a, s⟩.fst ⟨a, s⟩.snd)) * amp (w ⟨a, s⟩.fst ⟨a, s⟩.snd) hamiltonian ^ 2 ≤ ∑ a ∈ image keyOf S, ∑ s ∈ I a, saving weightOf (w ⟨a, s⟩.fst ⟨a, s⟩.snd) ((fun i => z i.fst i.snd) ⟨a, s⟩)
  exact sum_le_sum fun k _ => (sum_congr rfl fun j hj => by rw [max_eq_right (F0 _), Fw k _ (mem_image_of_mem _ hj)]).trans_le (le k)

end Sample.Prog.Sym

end
end
```
